# BeBS⁺ in a magnetic field: bounds proved in Lean

## Problem

I want rigorous lower and upper bounds on the ground-state energy of the ion BeBS⁺ (SMILES [Be+][B]=S) in a magnetic field, in hartree. The field is uniform, along z, and of strength 1.3 in atomic units (one unit is 235,052 tesla). It acts on the electrons' motion and on their spins, with g = 2, and the energy is the lowest over all spin states. Otherwise the Hamiltonian is the nonrelativistic Coulomb one, with fixed point nuclei, and the energy includes their repulsion. The Lean file below gives their positions in bohr.

## Result

The exact value is between -448.3991 and -440.6797. The bounds differ by 1.7% of the size of the lower one.

## The claim in Lean 4

```lean
import Mathlib

open MeasureTheory

abbrev Space := EuclideanSpace ℝ (Fin 3)

/-- `N` quantum particles: their masses, their potential energy, and a condition on their wave function. -/
structure Particles (N : ℕ) where
  mass : Fin N → ℝ
  potential : (Fin N → Space) → ℝ
  Allowed : ((Fin N → Space) → ℝ) → Prop

def Particles.IsState {N : ℕ} (S : Particles N) (ψ : (Fin N → Space) → ℝ) : Prop :=
  ContDiff ℝ (⊤ : ℕ∞) ψ ∧ HasCompactSupport ψ ∧ S.Allowed ψ ∧ ∫ x, ψ x ^ 2 = 1

noncomputable def kinetic {N : ℕ} (mass : Fin N → ℝ) (ψ : (Fin N → Space) → ℝ)
    (x : Fin N → Space) : ℝ :=
  ∑ i, ∑ k, fderiv ℝ ψ x (Pi.single i (EuclideanSpace.single k 1)) ^ 2 / (2 * mass i)

noncomputable def Particles.energy {N : ℕ} (S : Particles N) (ψ : (Fin N → Space) → ℝ) : ℝ :=
  ∫ x, (kinetic S.mass ψ x + S.potential x * ψ x ^ 2)

noncomputable def Particles.groundEnergy {N : ℕ} (S : Particles N) : ℝ :=
  sInf (S.energy '' {ψ | S.IsState ψ})

/-- The Pauli principle for electrons, of which the first `up` have spin up and the rest spin down. -/
def Pauli {N : ℕ} (up : ℕ) (ψ : (Fin N → Space) → ℝ) : Prop :=
  ∀ i j : Fin N, i ≠ j → (i.val < up ↔ j.val < up) → ∀ x, ψ (x ∘ Equiv.swap i j) = -ψ x

/-- The Coulomb energy of electrons at `x`, among nuclei given as (charge, position). -/
noncomputable def coulomb {N : ℕ} (nuclei : List (ℝ × Space)) (x : Fin N → Space) : ℝ :=
  ∑ i, ((∑ j ∈ Finset.Iio i, 1 / ‖x i - x j‖) - (nuclei.map fun n => n.1 / ‖x i - n.2‖).sum)

/-- The Coulomb repulsion of the nuclei, with each pair counted once. -/
noncomputable def nuclearRepulsion : List (ℝ × Space) → ℝ
  | [] => 0
  | n :: rest => (rest.map fun m => n.1 * m.1 / ‖n.2 - m.2‖).sum + nuclearRepulsion rest

/-- `N` electrons, `up` of them with spin up, among fixed nuclei. -/
noncomputable def molecule (N up : ℕ) (nuclei : List (ℝ × Space)) : Particles N where
  mass _ := 1
  potential x := coulomb nuclei x + nuclearRepulsion nuclei
  Allowed := Pauli up

/-- The same particles, with a further condition on their wave function. -/
def Particles.restrict {N : ℕ} (S : Particles N) (P : ((Fin N → Space) → ℝ) → Prop) : Particles N :=
  { S with Allowed := fun ψ => S.Allowed ψ ∧ P ψ }

/-- The same particles, with `V` added to their potential energy. -/
def Particles.perturb {N : ℕ} (S : Particles N) (V : (Fin N → Space) → ℝ) : Particles N :=
  { S with potential := fun x => S.potential x + V x }

/-- The energy levels, by the min-max principle. They are counted from 0, with multiplicity. -/
noncomputable def Particles.level {N : ℕ} (S : Particles N) (k : ℕ) : ℝ :=
  sInf {E | ∃ ψ : Fin (k + 1) → (Fin N → Space) → ℝ, ∀ c : Fin (k + 1) → ℝ, ∑ a, c a ^ 2 = 1 →
    S.IsState (∑ a, c a • ψ a) ∧ S.energy (∑ a, c a • ψ a) ≤ E}

noncomputable def mean {N : ℕ} (f ψ : (Fin N → Space) → ℝ) : ℝ :=
  ∫ x, f x * ψ x ^ 2

/-- The value of `A` in the ground state, or its least value if there are several: the lower limit of
`A ψ` as the energy of `ψ` tends to the lowest. -/
noncomputable def Particles.groundValue {N : ℕ} (S : Particles N) (A : ((Fin N → Space) → ℝ) → ℝ) : ℝ :=
  sSup {a | ∃ ε > 0, ∀ ψ, S.IsState ψ → S.energy ψ ≤ S.groundEnergy + ε → a ≤ A ψ}

/-- The lowest energy of particles of charge -1 in a magnetic field with vector potential `A`, without
their spins' energy. The wave function is complex. -/
noncomputable def Particles.magneticEnergy {N : ℕ} (S : Particles N) (A : Space → Space) : ℝ :=
  sInf {E | ∃ ψ : (Fin N → Space) → ℂ, ContDiff ℝ (⊤ : ℕ∞) ψ ∧ HasCompactSupport ψ ∧
    S.Allowed (fun x => (ψ x).re) ∧ S.Allowed (fun x => (ψ x).im) ∧ (∫ x, ‖ψ x‖ ^ 2) = 1 ∧
    E = ∫ x, ((∑ i, ∑ k, ‖fderiv ℝ ψ x (Pi.single i (EuclideanSpace.single k 1)) +
      Complex.I * (A (x i) k : ℝ) * ψ x‖ ^ 2 / (2 * S.mass i)) + S.potential x * ‖ψ x‖ ^ 2)}

/-- The lowest energy in a uniform field `B` along z, if `up` of the `N` electrons have spin along it. -/
noncomputable def energyInField (B : ℝ) (N up : ℕ) (nuclei : List (ℝ × Space)) : ℝ :=
  (molecule N up nuclei).magneticEnergy (fun r => !₂[-B * r 1 / 2, B * r 0 / 2, 0]) +
    B * ((up : ℝ) - (N : ℝ) / 2)

noncomputable def nuclei : List (ℝ × Space) :=
  [(4, !₂[-4.769, 0, 0]), (5, !₂[-1.4, 0, 0]), (16, !₂[1.63, 0, 0])]

noncomputable def quantity : ℝ :=
  ⨅ up : Fin 25, energyInField 1.3 24 up.val nuclei

def Claim (bound : ℝ) : Prop :=
  bound ≤ quantity
```

## Numerical facts

These assertions were checked in ball arithmetic. The proof assumes them, as the proposition `Facts` about exact real numbers, with their definitions in the namespace `Numerics`. A body of `...` stands for an array in the certificate.

```python
def pos(x:Real)->Real: return max(x,1/2**60/2**60)
def sg(d:Nat)->Real: return -1 if d==1 else 1
def sn(n:Nat,x:Real)->Real: return x if n%2==0 else -x
def cen(x:Real,d:Nat)->Real: return x if d==0 else 0
def kd(i:Nat,j:Nat)->Real: return real(1) if i==j else 0
def Ha(n:Nat,k:Nat,x:Real,y:Real,d:Real,v:Real)->Real: return x if n==0 else Ha(n-1,k+1,d*x+k*(v*y),x,d,v)
def He(n:Nat,d:Real,v:Real)->Real: return 1 if n==0 else Ha(n-1,1,d,1,d,v)
def g0(d:Nat,a:Real,b:Real)->Real: return sqrt(pi/a)*exp(sg(d)*b*b/(4*a))
def vr(d:Nat,a:Real)->Real: return sg(d)/(2*a)
def mo1(d:Nat,a:Real,b:Real,n:Nat)->Real: return g0(d,a,b)*He(n,vr(d,a)*b,vr(d,a))
@table(32,32)
def bin(n:Nat,k:Nat)->Real: return choose(n,k)
def hs(r:Real,x:Real,v:Real,y:Real,w:Real,n:Nat,m:Nat)->Real: return sum(bin(m,k)*r**k*He(m-k,y,w)*He(n+k,x,v) for k in range(m+1))
def kp(d:Nat,x1:Real,p:Real,b1:Real,x2:Real,q:Real,b2:Real,al:Real,be:Real,xw:Real,j:Nat)->Real:
    e=cen(x1-x2,d)
    f=cen((x1+x2)/2-xw,d)
    a2=q+al+be/4
    r=(al-be/4)/a2
    a=p+al+be/4-r*r*a2
    c=b2+2*al*e-be*f
    b=b1-2*al*e-be*f+r*c
    return r if j==0 else vr(d,a)*b if j==1 else vr(d,a) if j==2 else vr(d,a2)*c if j==3 else vr(d,a2) if j==4 else exp(-al*e*e-be*f*f)*g0(d,a,b)*g0(d,a2,c)
def k2(d:Nat,x1:Real,p:Real,b1:Real,x2:Real,q:Real,b2:Real,al:Real,be:Real,xw:Real,n:Nat,m:Nat)->Real:
    e=cen(x1-x2,d)
    f=cen((x1+x2)/2-xw,d)
    a2=q+al+be/4
    r=(al-be/4)/a2
    a=p+al+be/4-r*r*a2
    c=b2+2*al*e-be*f
    b=b1-2*al*e-be*f+r*c
    return exp(-al*e*e-be*f*f)*g0(d,a,b)*g0(d,a2,c)*hs(r,vr(d,a)*b,vr(d,a),vr(d,a2)*c,vr(d,a2),n,m)
def ZN(j:Nat)->Real: return 4 if j==0 else 5 if j==1 else real(16)
def XN(j:Nat)->Real: return -4.769 if j==0 else -1.4 if j==1 else 1.63
def one(t:Nat,j:Nat)->Real: return real(1) if j==3 else 0
def nul(d:Nat)->Real: return 0
def cnv(p:Real,q:Real,al:Real,be:Real)->Real: return min(q+al+be/4,p*q+(p+q)*(al+be/4)+al*be)
def nShD()->Nat: ...
def nSh0D()->Nat: ...
def nPrD()->Nat: ...
nSh=nShD()
nSh0=nSh0D()
nPr=nPrD()
def shX(s:Nat)->Real: ...
def shL(s:Nat)->Nat: ...
def shA(s:Nat,d:Nat)->Real: ...
def psh(p:Nat)->Nat: ...
def pw(p:Nat,d:Nat)->Nat: ...
@table(nSh,3)
def ex(s:Nat,d:Nat)->Real: return pos(shA(s,d))
def ph(s:Nat,d:Nat)->Real: return -0.65*shX(s) if d==1 else 0
@table(nSh,nSh,3)
def pa(s:Nat,t:Nat,d:Nat)->Real: return ex(s,d)+ex(t,d)
@table(nSh,nSh,3)
def pb(s:Nat,t:Nat,d:Nat)->Real: return (shX(s)-shX(t))*(-2*ex(t,0) if d==0 else 0.65 if d==1 else 0)
@table(nSh,nSh,12)
def klo(s:Nat,t:Nat,m:Nat)->Nat: return m if shX(s)==shX(t) else 0
@table(nSh,nSh,12,12)
def bx(s:Nat,t:Nat,m:Nat,k:Nat)->Real: return bin(m,k)*(shX(s)-shX(t))**(m-k)*exp(-ex(t,0)*(shX(s)-shX(t))**2)
@table(2*nPr,10,3)
def tw(p:Nat,j:Nat,d:Nat)->Nat:
    return pw(p,d)-2 if j==2*d+1 else pw(p,d)+2 if j==2*d+2 else pw(p,d) if j<7 or d==2 else pw(p,d)-1 if j+d==8 else pw(p,d)+1
@table(2*nPr,10)
def tco(p:Nat,j:Nat)->Real:
    def a(d:Nat)->Real: return ex(psh(p),d)
    def n(d:Nat)->Real: return pw(p,d)
    return a(0)*(2*n(0)+1)+a(1)*(2*n(1)+1)+a(2)*(2*n(2)+1) if j==0 else -n(0)*(n(0)-1)/2 if j==1 else 0.21125-2*a(0)**2 if j==2 else n(1)*(n(1)-1)/2 if j==3 else 2*a(1)**2-0.21125 if j==4 else -n(2)*(n(2)-1)/2 if j==5 else -2*a(2)**2 if j==6 else 0.65*n(1) if j==7 else 0.65*n(0) if j==8 else 1.3*(a(1)-a(0))
def Hb(n:Nat,k:Nat,xr:Real,xi:Real,yr:Real,yi:Real,dr:Real,di:Real,v:Real,o:Nat)->Real:
    return (xr if o==0 else xi) if n==0 else Hb(n-1,k+1,dr*xr-di*xi+k*v*yr,dr*xi+di*xr+k*v*yi,xr,xi,dr,di,v,o)
def cgi(d:Nat,a:Real,br:Real,bi:Real,gr:Real,gi:Real,n:Nat,o:Nat)->Real:
    r=sqrt(pi/a)*exp(gr+(br*br-bi*bi)/(4*a))
    t=gi+br*bi/(2*a)
    return Hb(n,0,r*cos(t),r*sin(t),0,0,(-bi if d==1 else br)/(2*a),(br if d==1 else bi)/(2*a),vr(d,a),o)
def hkA(t:Real)->Real: return 0.65*exp(0.65*t)/(exp(0.65*t)**2-1)/pi/sqrt(2*pi*t)
def hka(t:Real)->Real: return 0.325+0.65/(exp(0.65*t)**2-1)
def hkz(t:Real)->Real: return 0.5/t
def nEvD()->Nat: ...
nEv=nEvD()
def zlo(p:Nat)->Nat: return 0 if p<nEv else nEv
def zhi(p:Nat)->Nat: return nEv if p<nEv else nPr
def idn(p:Nat)->Nat: return p

@table(1, 3)
def w_O_P_a(u: Nat, d: Nat) -> Real:
    return one(u, d) + one(u, d) + one(u, d)
@table(nSh, 1)
def w_O_P_b(s: Nat, u: Nat) -> Real:
    return 2 * one(u, 0) * (one(u, 4) - shX(s)) + 2 * one(u, 0) * (one(u, 4) - shX(s)) + 2 * one(u, 0) * (one(u, 4) - shX(s))
@table(nSh, 1)
def w_O_P_c(s: Nat, u: Nat) -> Real:
    return one(u, 3) * one(u, 3) * one(u, 3) * exp(-one(u, 0) * (shX(s) - one(u, 4)) ** 2 + -one(u, 0) * (shX(s) - one(u, 4)) ** 2 + -one(u, 0) * (shX(s) - one(u, 4)) ** 2)
w_O_P_ns_ = nSh0 if 1 < 24 else nSh0 - 10 if 100 < 1 and 1 < 200 else 0
def w_O_P_pre_0(s: Nat, t: Nat, u: Nat) -> Real:
    return w_O_P_c(s, u) * g0(0, pa(s, t, 0) + w_O_P_a(u, 0), pb(s, t, 0) + w_O_P_b(s, u)) * g0(1, pa(s, t, 1) + w_O_P_a(u, 1), pb(s, t, 1)) * sqrt(pi / (pa(s, t, 2) + w_O_P_a(u, 2)))
def w_O_P_pre_1(s:Nat,t:Nat,u:Nat)->Real: return w_O_P_pre_0(s,t,u) if s < w_O_P_ns_ and t < w_O_P_ns_ else 0
@table(w_O_P_ns_,w_O_P_ns_,1)
def w_O_P_pre_t(s:Nat,t:Nat,u:Nat)->Real: return w_O_P_pre_1(s,t,u)
def w_O_P_pre(s:Nat,t:Nat,u:Nat)->Real: return w_O_P_pre_t(s,t,u) if (s < w_O_P_ns_ and t < w_O_P_ns_) else w_O_P_pre_0(s,t,u)
def w_O_P_v(s: Nat, t: Nat, d: Nat, u: Nat) -> Real:
    return vr(d, pa(s, t, d) + w_O_P_a(u, d))
def w_O_P_h_0(s: Nat, t: Nat, d: Nat, n: Nat, u: Nat) -> Real:
    return w_O_P_pre(s, t, u) * He(n, w_O_P_v(s, t, d, u) * (pb(s, t, d) + w_O_P_b(s, u)), w_O_P_v(s, t, d, u)) if d == 0 else 0 if d == 2 and n % 2 == 1 else He(n, w_O_P_v(s, t, d, u) * pb(s, t, d), w_O_P_v(s, t, d, u))
def w_O_P_h_1(s:Nat,t:Nat,d:Nat,n:Nat,u:Nat)->Real: return w_O_P_h_0(s,t,d,n,u) if s < w_O_P_ns_ and t < w_O_P_ns_ and (n < shL(s) + shL(t) + 3) else 0
@table(w_O_P_ns_,w_O_P_ns_,3,19,1)
def w_O_P_h_t(s:Nat,t:Nat,d:Nat,n:Nat,u:Nat)->Real: return w_O_P_h_1(s,t,d,n,u)
def w_O_P_h(s:Nat,t:Nat,d:Nat,n:Nat,u:Nat)->Real: return w_O_P_h_t(s,t,d,n,u) if (s < w_O_P_ns_ and t < w_O_P_ns_ and (n < shL(s) + shL(t) + 3)) else w_O_P_h_0(s,t,d,n,u)
def w_O_P_nm_D()->Nat: ...
w_O_P_nm_=w_O_P_nm_D()
def w_O_P_mom_0(s: Nat, t: Nat, i: Nat, j: Nat, k: Nat) -> Real:
    return sum((w_O_P_h(s, t, 0, i, u) * w_O_P_h(s, t, 1, j, u) * w_O_P_h(s, t, 2, k, u) for u in range(1)))
def w_O_P_mom_1(s:Nat,t:Nat,i:Nat,j:Nat,k:Nat)->Real: return w_O_P_mom_0(s,t,i,j,k) if s < w_O_P_nm_ and t < w_O_P_nm_ and (i < 12) and (j < 14) and (k < 11) and (k % 2 == 0) and (i + j + k <= shL(s) + shL(t) + (4 if 1 == 1 else 2)) else 0
@table(w_O_P_nm_,w_O_P_nm_,12,14,11)
def w_O_P_mom_t(s:Nat,t:Nat,i:Nat,j:Nat,k:Nat)->Real: return w_O_P_mom_1(s,t,i,j,k)
def w_O_P_mom(s:Nat,t:Nat,i:Nat,j:Nat,k:Nat)->Real: return w_O_P_mom_t(s,t,i,j,k) if (s < w_O_P_nm_ and t < w_O_P_nm_ and (i < 12) and (j < 14) and (k < 11) and (k % 2 == 0) and (i + j + k <= shL(s) + shL(t) + (4 if 1 == 1 else 2))) else w_O_P_mom_0(s,t,i,j,k)
def w_O_P_el(s: Nat, i: Nat, j: Nat, k: Nat, t: Nat, x: Nat, y: Nat, z: Nat) -> Real:
    return 0 if (k + z) % 2 == 1 else sn(j, sum((bx(s, t, x, klo(s, t, x) + l) * w_O_P_mom(s, t, i + (klo(s, t, x) + l), j + y, k + z) for l in range(x + 1 - klo(s, t, x)))))
def w_O_P_e(p: Nat, q: Nat) -> Real:
    return w_O_P_el(psh(p), pw(p, 0), pw(p, 1), pw(p, 2), psh(q), pw(q, 0), pw(q, 1), pw(q, 2))
def w_O_P_te(p: Nat, q: Nat) -> Real:
    return sum((tco(p, j) * w_O_P_el(psh(p), tw(p, j, 0), tw(p, j, 1), tw(p, j, 2), psh(q), pw(q, 0), pw(q, 1), pw(q, 2)) for j in range(10)))
def w_O_P_tet(p: Nat, q: Nat) -> Real:
    return sum((tco(p, j) * sum((tco(q, k) * w_O_P_el(psh(p), tw(p, j, 0), tw(p, j, 1), tw(p, j, 2), psh(q), tw(q, k, 0), tw(q, k, 1), tw(q, k, 2)) for k in range(10))) for j in range(10)))
def w_O_S_0(p: Nat, q: Nat) -> Real:
    return w_O_P_e(p, q)
def w_O_S_1(p:Nat,q:Nat)->Real: return w_O_S_0(p,q) if p < nPr and q < nPr else 0
@table(nPr,nPr)
def w_O_S_t(p:Nat,q:Nat)->Real: return w_O_S_1(p,q)
def w_O_S(p:Nat,q:Nat)->Real: return w_O_S_t(p,q) if (p < nPr and q < nPr) else w_O_S_0(p,q)
def w_O_e2(d: Nat, s: Nat, t: Nat, u: Nat, v: Nat, w: Real, al: Real, be: Real, xw: Real, n: Nat, m: Nat) -> Real:
    return k2(d, shX(s), pa(s, t, d) + w, pb(s, t, d), shX(u), pa(u, v, d) + w, pb(u, v, d), al, be, xw, n, m)
def w_O_e2x(s: Nat, t: Nat, u: Nat, v: Nat, w: Real, al: Real, be: Real, xw: Real, a: Nat, b: Nat, c: Nat, d: Nat) -> Real:
    return sum((bx(s, t, b, klo(s, t, b) + k) * sum((bx(u, v, d, klo(u, v, d) + l) * w_O_e2(0, s, t, u, v, w, al, be, xw, a + (klo(s, t, b) + k), c + (klo(u, v, d) + l)) for l in range(d + 1 - klo(u, v, d)))) for k in range(b + 1 - klo(s, t, b))))
def w_O_eri(p: Nat, q: Nat, r: Nat, s: Nat, w: Real, al: Real, be: Real, xw: Real) -> Real:
    return sn(pw(p, 1) + pw(r, 1), w_O_e2x(psh(p), psh(q), psh(r), psh(s), w, al, be, xw, pw(p, 0), pw(q, 0), pw(r, 0), pw(s, 0)) * w_O_e2(1, psh(p), psh(q), psh(r), psh(s), w, al, be, xw, pw(p, 1) + pw(q, 1), pw(r, 1) + pw(s, 1)) * w_O_e2(2, psh(p), psh(q), psh(r), psh(s), w, al, be, xw, pw(p, 2) + pw(q, 2), pw(r, 2) + pw(s, 2)))
def w_U_K_nD()->Nat: ...
w_U_K_n=w_U_K_nD()
def w_U_K_c0D()->Real: ...
w_U_K_c0=w_U_K_c0D()
def w_U_K_c_(k: Nat) -> Real:
    ...
def w_U_K_a_(k: Nat) -> Real:
    ...
@table(w_U_K_n)
def w_U_K_c(k: Nat) -> Real:
    return pos(w_U_K_c_(k))
@table(w_U_K_n)
def w_U_K_a(k: Nat) -> Real:
    return pos(w_U_K_a_(k))
def w_U_K_val(r: Real) -> Real:
    return w_U_K_c0 + sum((w_U_K_c(k) * exp(-w_U_K_a(k) * r ** 2) for k in range(w_U_K_n)))
def w_U_K_ND()->Nat: ...
w_U_K_N=w_U_K_ND()
def w_U_K_r_D()->Real: ...
w_U_K_r_=w_U_K_r_D()
@table(w_U_K_N + 1)
def w_U_K_rr(j: Nat) -> Real:
    return pos(w_U_K_r_ * 1.0005 ** j)
def w_U_KH_epsD()->Real: ...
w_U_KH_eps=w_U_KH_epsD()
assert w_U_K_rr(0) <= w_U_KH_eps and 1 / w_U_K_rr(w_U_K_N) <= w_U_K_c0 # w_U_KH ends
def w_U_KH_tan(m: Real, s: Real) -> Real:
    return w_U_K_c0 + sum((w_U_K_c(k) * (exp(-w_U_K_a(k) * m) * (1 - w_U_K_a(k) * (s - m))) for k in range(w_U_K_n))) + w_U_KH_eps * ((2 * m - s) / m ** 2)
assert all((1 / w_U_K_rr(j + e) <= w_U_KH_tan(w_U_K_rr(j) ** 2, w_U_K_rr(j + e) ** 2) for j in range(w_U_K_N) for e in range(2))) # w_U_KH mid
def w_U_N_nD()->Nat: ...
w_U_N_n=w_U_N_nD()
def w_U_N_c0D()->Real: ...
w_U_N_c0=w_U_N_c0D()
def w_U_N_c_(k: Nat) -> Real:
    ...
def w_U_N_a_(k: Nat) -> Real:
    ...
@table(w_U_N_n)
def w_U_N_c(k: Nat) -> Real:
    return pos(w_U_N_c_(k))
@table(w_U_N_n)
def w_U_N_a(k: Nat) -> Real:
    return pos(w_U_N_a_(k))
def w_U_N_val(r: Real) -> Real:
    return w_U_N_c0 + sum((w_U_N_c(k) * exp(-w_U_N_a(k) * r ** 2) for k in range(w_U_N_n)))
def w_U_N_ND()->Nat: ...
w_U_N_N=w_U_N_ND()
def w_U_N_r_D()->Real: ...
w_U_N_r_=w_U_N_r_D()
@table(w_U_N_N + 1)
def w_U_N_rr(j: Nat) -> Real:
    return pos(w_U_N_r_ * 1.0005 ** j)
assert w_U_N_val(0) <= 1 / w_U_N_rr(0) and w_U_N_val(w_U_N_rr(w_U_N_N)) <= 0 # w_U_NL ends
assert all((w_U_N_val(w_U_N_rr(j + e)) <= 3 / (2 * w_U_N_rr(j)) - w_U_N_rr(j + e) ** 2 / (2 * w_U_N_rr(j) ** 3) for j in range(w_U_N_N) for e in range(2))) # w_U_NL mid
def w_U_V_A_nD()->Nat: ...
w_U_V_A_n=w_U_V_A_nD()
def w_U_V_A_ndD()->Nat: ...
w_U_V_A_nd=w_U_V_A_ndD()
assert w_U_N_n == w_U_V_A_n + w_U_V_A_nd # w_U_V_A tot
def w_U_V_A_f(t: Nat, j: Nat) -> Real:
    return w_U_N_a(t) if j < 3 else -ZN(0) * w_U_N_c(t) if j == 3 else XN(0)
def w_U_V_A_fd(t: Nat, j: Nat) -> Real:
    return w_U_N_a(w_U_V_A_n + t) if j < 3 else ZN(0) * w_U_N_c(w_U_V_A_n + t) if j == 3 else XN(0)
def w_U_V_B_nD()->Nat: ...
w_U_V_B_n=w_U_V_B_nD()
def w_U_V_B_ndD()->Nat: ...
w_U_V_B_nd=w_U_V_B_ndD()
assert w_U_N_n == w_U_V_B_n + w_U_V_B_nd # w_U_V_B tot
def w_U_V_B_f(t: Nat, j: Nat) -> Real:
    return w_U_N_a(t) if j < 3 else -ZN(1) * w_U_N_c(t) if j == 3 else XN(1)
def w_U_V_B_fd(t: Nat, j: Nat) -> Real:
    return w_U_N_a(w_U_V_B_n + t) if j < 3 else ZN(1) * w_U_N_c(w_U_V_B_n + t) if j == 3 else XN(1)
def w_U_V_C_nD()->Nat: ...
w_U_V_C_n=w_U_V_C_nD()
def w_U_V_C_ndD()->Nat: ...
w_U_V_C_nd=w_U_V_C_ndD()
assert w_U_N_n == w_U_V_C_n + w_U_V_C_nd # w_U_V_C tot
def w_U_V_C_f(t: Nat, j: Nat) -> Real:
    return w_U_N_a(t) if j < 3 else -ZN(2) * w_U_N_c(t) if j == 3 else XN(2)
def w_U_V_C_fd(t: Nat, j: Nat) -> Real:
    return w_U_N_a(w_U_V_C_n + t) if j < 3 else ZN(2) * w_U_N_c(w_U_V_C_n + t) if j == 3 else XN(2)
w_U_V_U1_n = w_U_V_A_n + w_U_V_B_n
@table(w_U_V_U1_n, 5)
def w_U_V_U1_f(t: Nat, j: Nat) -> Real:
    return w_U_V_A_f(t, j) if t < w_U_V_A_n else w_U_V_B_f(t - w_U_V_A_n, j)
w_U_V_U_n = w_U_V_U1_n + w_U_V_C_n
@table(w_U_V_U_n, 5)
def w_U_V_U_f(t: Nat, j: Nat) -> Real:
    return w_U_V_U1_f(t, j) if t < w_U_V_U1_n else w_U_V_C_f(t - w_U_V_U1_n, j)
w_U_V_D1_n = w_U_V_A_nd + w_U_V_B_nd
@table(w_U_V_D1_n, 5)
def w_U_V_D1_f(t: Nat, j: Nat) -> Real:
    return w_U_V_A_fd(t, j) if t < w_U_V_A_nd else w_U_V_B_fd(t - w_U_V_A_nd, j)
w_U_V_D_n = w_U_V_D1_n + w_U_V_C_nd
@table(w_U_V_D_n, 5)
def w_U_V_D_f(t: Nat, j: Nat) -> Real:
    return w_U_V_D1_f(t, j) if t < w_U_V_D1_n else w_U_V_C_fd(t - w_U_V_D1_n, j)
w_U_V_c0 = -(4 * w_U_N_c0 + 5 * w_U_N_c0 + 16 * w_U_N_c0)
@table(w_U_V_U_n, 3)
def w_U_P_a(u: Nat, d: Nat) -> Real:
    return w_U_V_U_f(u, d) + one(u, d) + one(u, d)
@table(nSh, w_U_V_U_n)
def w_U_P_b(s: Nat, u: Nat) -> Real:
    return 2 * w_U_V_U_f(u, 0) * (w_U_V_U_f(u, 4) - shX(s)) + 2 * one(u, 0) * (one(u, 4) - shX(s)) + 2 * one(u, 0) * (one(u, 4) - shX(s))
@table(nSh, w_U_V_U_n)
def w_U_P_c(s: Nat, u: Nat) -> Real:
    return w_U_V_U_f(u, 3) * one(u, 3) * one(u, 3) * exp(-w_U_V_U_f(u, 0) * (shX(s) - w_U_V_U_f(u, 4)) ** 2 + -one(u, 0) * (shX(s) - one(u, 4)) ** 2 + -one(u, 0) * (shX(s) - one(u, 4)) ** 2)
w_U_P_ns_ = nSh0 if w_U_V_U_n < 24 else nSh0 - 10 if 100 < w_U_V_U_n and w_U_V_U_n < 200 else 0
def w_U_P_pre_0(s: Nat, t: Nat, u: Nat) -> Real:
    return w_U_P_c(s, u) * g0(0, pa(s, t, 0) + w_U_P_a(u, 0), pb(s, t, 0) + w_U_P_b(s, u)) * g0(1, pa(s, t, 1) + w_U_P_a(u, 1), pb(s, t, 1)) * sqrt(pi / (pa(s, t, 2) + w_U_P_a(u, 2)))
def w_U_P_pre_1(s:Nat,t:Nat,u:Nat)->Real: return w_U_P_pre_0(s,t,u) if s < w_U_P_ns_ and t < w_U_P_ns_ else 0
@table(w_U_P_ns_,w_U_P_ns_,w_U_V_U_n)
def w_U_P_pre_t(s:Nat,t:Nat,u:Nat)->Real: return w_U_P_pre_1(s,t,u)
def w_U_P_pre(s:Nat,t:Nat,u:Nat)->Real: return w_U_P_pre_t(s,t,u) if (s < w_U_P_ns_ and t < w_U_P_ns_) else w_U_P_pre_0(s,t,u)
def w_U_P_v(s: Nat, t: Nat, d: Nat, u: Nat) -> Real:
    return vr(d, pa(s, t, d) + w_U_P_a(u, d))
def w_U_P_h_0(s: Nat, t: Nat, d: Nat, n: Nat, u: Nat) -> Real:
    return w_U_P_pre(s, t, u) * He(n, w_U_P_v(s, t, d, u) * (pb(s, t, d) + w_U_P_b(s, u)), w_U_P_v(s, t, d, u)) if d == 0 else 0 if d == 2 and n % 2 == 1 else He(n, w_U_P_v(s, t, d, u) * pb(s, t, d), w_U_P_v(s, t, d, u))
def w_U_P_h_1(s:Nat,t:Nat,d:Nat,n:Nat,u:Nat)->Real: return w_U_P_h_0(s,t,d,n,u) if s < w_U_P_ns_ and t < w_U_P_ns_ and (n < shL(s) + shL(t) + 3) else 0
@table(w_U_P_ns_,w_U_P_ns_,3,19,w_U_V_U_n)
def w_U_P_h_t(s:Nat,t:Nat,d:Nat,n:Nat,u:Nat)->Real: return w_U_P_h_1(s,t,d,n,u)
def w_U_P_h(s:Nat,t:Nat,d:Nat,n:Nat,u:Nat)->Real: return w_U_P_h_t(s,t,d,n,u) if (s < w_U_P_ns_ and t < w_U_P_ns_ and (n < shL(s) + shL(t) + 3)) else w_U_P_h_0(s,t,d,n,u)
def w_U_P_nm_D()->Nat: ...
w_U_P_nm_=w_U_P_nm_D()
def w_U_P_mom_0(s: Nat, t: Nat, i: Nat, j: Nat, k: Nat) -> Real:
    return sum((w_U_P_h(s, t, 0, i, u) * w_U_P_h(s, t, 1, j, u) * w_U_P_h(s, t, 2, k, u) for u in range(w_U_V_U_n)))
def w_U_P_mom_1(s:Nat,t:Nat,i:Nat,j:Nat,k:Nat)->Real: return w_U_P_mom_0(s,t,i,j,k) if s < w_U_P_nm_ and t < w_U_P_nm_ and (i < 12) and (j < 14) and (k < 11) and (k % 2 == 0) and (i + j + k <= shL(s) + shL(t) + (4 if w_U_V_U_n == 1 else 2)) else 0
@table(w_U_P_nm_,w_U_P_nm_,12,14,11)
def w_U_P_mom_t(s:Nat,t:Nat,i:Nat,j:Nat,k:Nat)->Real: return w_U_P_mom_1(s,t,i,j,k)
def w_U_P_mom(s:Nat,t:Nat,i:Nat,j:Nat,k:Nat)->Real: return w_U_P_mom_t(s,t,i,j,k) if (s < w_U_P_nm_ and t < w_U_P_nm_ and (i < 12) and (j < 14) and (k < 11) and (k % 2 == 0) and (i + j + k <= shL(s) + shL(t) + (4 if w_U_V_U_n == 1 else 2))) else w_U_P_mom_0(s,t,i,j,k)
def w_U_P_el(s: Nat, i: Nat, j: Nat, k: Nat, t: Nat, x: Nat, y: Nat, z: Nat) -> Real:
    return 0 if (k + z) % 2 == 1 else sn(j, sum((bx(s, t, x, klo(s, t, x) + l) * w_U_P_mom(s, t, i + (klo(s, t, x) + l), j + y, k + z) for l in range(x + 1 - klo(s, t, x)))))
def w_U_P_e(p: Nat, q: Nat) -> Real:
    return w_U_P_el(psh(p), pw(p, 0), pw(p, 1), pw(p, 2), psh(q), pw(q, 0), pw(q, 1), pw(q, 2))
def w_U_P_te(p: Nat, q: Nat) -> Real:
    return sum((tco(p, j) * w_U_P_el(psh(p), tw(p, j, 0), tw(p, j, 1), tw(p, j, 2), psh(q), pw(q, 0), pw(q, 1), pw(q, 2)) for j in range(10)))
def w_U_P_tet(p: Nat, q: Nat) -> Real:
    return sum((tco(p, j) * sum((tco(q, k) * w_U_P_el(psh(p), tw(p, j, 0), tw(p, j, 1), tw(p, j, 2), psh(q), tw(q, k, 0), tw(q, k, 1), tw(q, k, 2)) for k in range(10))) for j in range(10)))
def w_U_m_npD()->Nat: ...
w_U_m_np=w_U_m_npD()
def w_U_m_gp(p: Nat) -> Nat:
    ...
@table(w_U_m_np, w_U_m_np)
def w_U_m_S(p: Nat, q: Nat) -> Real:
    return w_O_S(w_U_m_gp(p), w_U_m_gp(q))
def w_U_m_B_nvD()->Nat: ...
w_U_m_B_nv=w_U_m_B_nvD()
def w_U_m_B_ncD()->Nat: ...
w_U_m_B_nc=w_U_m_B_ncD()
def w_U_m_B_wd_D()->Nat: ...
w_U_m_B_wd_=w_U_m_B_wd_D()
def w_U_m_B_cn(c: Nat) -> Nat:
    ...
def w_U_m_B_p0(c: Nat) -> Nat:
    ...
def w_U_m_B_cp(c: Nat) -> Nat:
    ...
def w_U_m_B_bs(c: Nat) -> Nat:
    ...
def w_U_m_B_rc(r: Nat) -> Nat:
    ...
def w_U_m_B_ri(r: Nat) -> Nat:
    ...
def w_U_m_B_x(c: Nat, i: Nat, k: Nat) -> Real:
    ...
def w_U_m_B_xs_0(c: Nat, i: Nat, l: Nat) -> Real:
    return sum((w_U_m_B_x(c, i, k) * w_U_m_S(w_U_m_B_p0(c) + k, w_U_m_B_p0(c) + l) for k in range(w_U_m_B_cp(c))))
def w_U_m_B_xs_1(c:Nat,i:Nat,l:Nat)->Real: return w_U_m_B_xs_0(c,i,l) if i < w_U_m_B_cn(c) and l < w_U_m_B_cp(c) else 0
@table(w_U_m_B_nc,w_U_m_B_wd_,w_U_m_B_wd_)
def w_U_m_B_xs_t(c:Nat,i:Nat,l:Nat)->Real: return w_U_m_B_xs_1(c,i,l)
def w_U_m_B_xs(c:Nat,i:Nat,l:Nat)->Real: return w_U_m_B_xs_t(c,i,l) if (i < w_U_m_B_cn(c) and l < w_U_m_B_cp(c)) else w_U_m_B_xs_0(c,i,l)
def w_U_m_B_G_0(c: Nat, i: Nat, j: Nat) -> Real:
    return sum((w_U_m_B_x(c, i, l) * w_U_m_B_xs(c, j, l) for l in range(w_U_m_B_cp(c))))
def w_U_m_B_G_1(c:Nat,i:Nat,j:Nat)->Real: return w_U_m_B_G_0(c,i,j) if i < w_U_m_B_cn(c) and j <= i else 0
@table(w_U_m_B_nc,w_U_m_B_wd_,w_U_m_B_wd_)
def w_U_m_B_G_t(c:Nat,i:Nat,j:Nat)->Real: return w_U_m_B_G_1(c,i,j)
def w_U_m_B_G(c:Nat,i:Nat,j:Nat)->Real: return w_U_m_B_G_t(c,i,j) if (i < w_U_m_B_cn(c) and j <= i) else w_U_m_B_G_0(c,i,j)
@table(w_U_m_B_nc, w_U_m_B_wd_, w_U_m_B_wd_)
def w_U_m_B_L(c: Nat, i: Nat, j: Nat) -> Real:
    return 0 if w_U_m_B_cn(c) <= i or i < j else (w_U_m_B_G(c, i, j) - sum((w_U_m_B_L(c, j, k) * w_U_m_B_L(c, i, k) for k in range(j)))) / w_U_m_B_L(c, j, j) if j < i else sqrt(w_U_m_B_G(c, i, j) - sum((w_U_m_B_L(c, i, k) * w_U_m_B_L(c, i, k) for k in range(j))))
assert all((0 < w_U_m_B_L(c, i, i) for c in range(w_U_m_B_nc) for i in range(w_U_m_B_cn(c)))) # w_U_m_B Lpos
@table(w_U_m_B_nc, w_U_m_B_wd_, w_U_m_B_wd_)
def w_U_m_B_y(c: Nat, i: Nat, l: Nat) -> Real:
    return (w_U_m_B_x(c, i, l) - sum((w_U_m_B_L(c, i, k) * w_U_m_B_y(c, k, l) for k in range(i)))) / w_U_m_B_L(c, i, i) if i < w_U_m_B_cn(c) and l < w_U_m_B_cp(c) else 0
@table(w_U_m_B_nv)
def w_U_m_B_lo(r: Nat) -> Nat:
    return w_U_m_B_p0(w_U_m_B_rc(r))
def w_U_m_B_hi(r: Nat) -> Nat:
    return w_U_m_B_p0(w_U_m_B_rc(r)) + w_U_m_B_cp(w_U_m_B_rc(r))
@table(w_U_m_B_nv)
def w_U_m_B_sp(r: Nat) -> Nat:
    return w_U_m_B_bs(w_U_m_B_rc(r))
@table(w_U_m_B_nv, w_U_m_np)
def w_U_m_B_O(r: Nat, p: Nat) -> Real:
    return w_U_m_B_y(w_U_m_B_rc(r), w_U_m_B_ri(r), p - w_U_m_B_lo(r)) if w_U_m_B_lo(r) <= p and p < w_U_m_B_hi(r) else 0
assert all((w_U_m_B_rc(r) < w_U_m_B_nc and w_U_m_B_ri(r) < w_U_m_B_cn(w_U_m_B_rc(r)) and (w_U_m_B_hi(r) <= w_U_m_np) and (w_U_m_B_sp(r) < 2) for r in range(w_U_m_B_nv))) # w_U_m_B ok
assert all((r == s or w_U_m_B_rc(r) != w_U_m_B_rc(s) or w_U_m_B_ri(r) != w_U_m_B_ri(s) for r in range(w_U_m_B_nv) for s in range(w_U_m_B_nv))) # w_U_m_B inj
assert all((c == d or w_U_m_B_bs(c) != w_U_m_B_bs(d) or w_U_m_S(w_U_m_B_p0(c) + k, w_U_m_B_p0(d) + l) == 0 for c in range(w_U_m_B_nc) for d in range(w_U_m_B_nc) for k in range(w_U_m_B_cp(c)) for l in range(w_U_m_B_cp(d)))) # w_U_m_B orth
@table(w_U_m_B_nv, w_U_m_np)
def w_U_m_SO(r: Nat, q: Nat) -> Real:
    return sum((w_U_m_B_O(r, w_U_m_B_lo(r) + p) * w_U_m_S(w_U_m_B_lo(r) + p, q) for p in range(w_U_m_B_hi(r) - w_U_m_B_lo(r))))
def w_U_C_nAD()->Nat: ...
w_U_C_nA=w_U_C_nAD()
def w_U_C_naD()->Nat: ...
w_U_C_na=w_U_C_naD()
def w_U_C_nyD()->Nat: ...
w_U_C_ny=w_U_C_nyD()
def w_U_C_oc(p: Nat) -> Nat:
    ...
def w_U_C_ih(p: Nat) -> Nat:
    ...
def w_U_C_hl(k: Nat) -> Nat:
    ...
def w_U_C_ti(p: Nat) -> Nat:
    ...
def w_U_C_t_(i: Nat, j: Nat, a: Nat, b: Nat) -> Real:
    ...
def w_U_C_pc(p: Nat, q: Nat, e: Nat) -> Nat:
    ...
def w_U_C_vg(c: Nat, u: Nat, e: Nat) -> Nat:
    ...
def w_U_C_yi(p: Nat, q: Nat) -> Nat:
    ...
def w_U_C_yp(y: Nat, e: Nat) -> Nat:
    ...
def w_U_C_cm(p: Nat) -> Nat:
    ...
def w_U_C_ca(a: Nat) -> Nat:
    ...
def w_U_C_mo(a: Nat, e: Nat) -> Nat:
    ...
def w_U_C_xo(c: Nat, d: Nat) -> Nat:
    ...
assert all((w_U_C_hl(k) < w_U_m_B_nv and w_U_C_oc(w_U_C_hl(k)) == 1 and (w_U_C_ih(w_U_C_hl(k)) == k) and (w_U_m_B_sp(w_U_C_hl(k)) == (0 if k < 7 else 1)) for k in range(24))) # w_U_C h1
assert all((w_U_C_oc(p) == 0 or (w_U_C_oc(p) == 1 and w_U_C_ih(p) < 24 and (w_U_C_hl(w_U_C_ih(p)) == p)) for p in range(w_U_m_B_nv))) # w_U_C h2
def w_U_C_t(i: Nat, j: Nat, a: Nat, b: Nat) -> Real:
    return w_U_C_t_(w_U_C_ti(i), w_U_C_ti(j), w_U_C_ti(a), w_U_C_ti(b))
def w_U_C_W0(p: Nat, q: Nat, r: Nat, s: Nat) -> Real:
    return ((w_U_C_t(p, q, r, s) if w_U_C_oc(q) == 1 else w_U_C_t(r, p, q, s) if w_U_C_oc(r) == 1 else w_U_C_t(p, s, q, r)) if w_U_C_oc(p) == 1 else w_U_C_t(r, s, p, q) if w_U_C_oc(q) == 0 else w_U_C_t(q, r, p, s) if w_U_C_oc(r) == 1 else w_U_C_t(s, q, p, r)) if w_U_C_oc(p) + w_U_C_oc(q) + w_U_C_oc(r) + w_U_C_oc(s) == 2 else 0
def w_U_C_W(p: Nat, q: Nat, r: Nat, s: Nat) -> Real:
    return w_U_C_W0(p, q, r, s) if p < w_U_C_nA and q < w_U_C_nA and (r < w_U_C_nA) and (s < w_U_C_nA) else 0
assert all((w_U_C_W0(p, q, r, s) == -w_U_C_W0(q, p, r, s) and w_U_C_W0(p, q, r, s) == -w_U_C_W0(p, r, q, s) and (w_U_C_W0(p, q, r, s) == -w_U_C_W0(p, q, s, r)) for p in range(w_U_C_nA) for q in range(w_U_C_nA) for r in range(w_U_C_nA) for s in range(w_U_C_nA))) # w_U_C wa
def w_U_C_ch(p: Nat, s: Nat) -> Real:
    return kd(w_U_m_B_sp(p), s) if w_U_C_oc(p) == 0 else -kd(w_U_m_B_sp(p), s)
assert all((w_U_C_W0(p, q, u, v) == 0 or (w_U_C_pc(p, q, 0) == w_U_C_pc(u, v, 1) and w_U_C_vg(w_U_C_pc(p, q, 0), u, 0) <= v and (v < w_U_C_vg(w_U_C_pc(p, q, 0), u, 1)) and all((w_U_C_ch(p, s) + w_U_C_ch(q, s) + w_U_C_ch(u, s) + w_U_C_ch(v, s) == 0 for s in range(2)))) for p in range(w_U_C_nA) for q in range(w_U_C_nA) for u in range(w_U_C_nA) for v in range(w_U_C_nA))) # w_U_C wz
def w_U_C_B2(p: Nat, q: Nat, r: Nat, s: Nat) -> Real:
    return sum((sum((w_U_C_W(p, q, u, w_U_C_vg(w_U_C_pc(p, q, 0), u, 0) + v) * w_U_C_W(r, s, u, w_U_C_vg(w_U_C_pc(p, q, 0), u, 0) + v) for v in range(min(w_U_C_vg(w_U_C_pc(p, q, 0), u, 1), w_U_m_B_nv) - w_U_C_vg(w_U_C_pc(p, q, 0), u, 0)))) for u in range(w_U_m_B_nv))) / 2 if w_U_C_pc(p, q, 0) == w_U_C_pc(r, s, 0) else 0
@table(w_U_m_B_nv, w_U_m_B_nv)
def w_U_C_B1(p: Nat, q: Nat) -> Real:
    return sum((w_U_C_B2(p, r, q, r) for r in range(w_U_m_B_nv))) / 3
w_U_C_N = show(1 + sum((w_U_C_B1(p, p) for p in range(w_U_m_B_nv))) / 4)
assert 0 < w_U_C_N # w_U_C np0
def w_U_C_gz(p: Nat, q: Nat) -> Real:
    return kd(p, q) if w_U_C_oc(p) == 1 and w_U_C_oc(q) == 1 else 0
def w_U_C_dl(p: Nat, q: Nat) -> Real:
    return (w_U_C_B1(p, q) if w_U_C_oc(p) == 0 else -w_U_C_B1(p, q)) if w_U_C_oc(p) == w_U_C_oc(q) else 0
def w_U_C_g(e: Nat, p: Nat, q: Nat) -> Real:
    return w_U_C_gz(p, q) if e == 0 else w_U_C_N / 2 * w_U_C_gz(p, q) + w_U_C_dl(p, q) if e == 1 else w_U_C_N * w_U_C_gz(p, q) + w_U_C_dl(p, q)
@table(3, w_U_m_B_nv, w_U_m_np)
def w_U_C_DO(e: Nat, p: Nat, b: Nat) -> Real:
    return sum((kd(w_U_m_B_sp(p), w_U_m_B_sp(q)) * w_U_C_g(e, p, q) * w_U_m_B_O(q, b) for q in range(w_U_m_B_nv)))
@table(3, 3, w_U_m_np, w_U_m_np)
def w_U_C_D(e: Nat, s: Nat, a: Nat, b: Nat) -> Real:
    return sum(((1 - kd(w_U_m_B_sp(p), s)) * w_U_m_B_O(p, a) * w_U_C_DO(e, p, b) for p in range(w_U_m_B_nv)))
def w_U_C_L_0(p: Nat, q: Nat, r: Nat, s: Nat) -> Real:
    return ((w_U_C_B2(p, r, q, s) if w_U_C_oc(p) == w_U_C_oc(r) else -w_U_C_B2(p, s, q, r)) if w_U_C_oc(r) == w_U_C_oc(s) else 0) if w_U_C_oc(p) == w_U_C_oc(q) else 0 if w_U_C_oc(r) == w_U_C_oc(s) else w_U_C_W(p, q, r, s) if w_U_C_oc(p) == w_U_C_oc(r) else -w_U_C_B2(p, q, r, s)
def w_U_C_L_1(p:Nat,q:Nat,r:Nat,s:Nat)->Real: return w_U_C_L_0(p,q,r,s) if p < w_U_C_nA else 0
@table(w_U_C_ny,w_U_C_ny)
def w_U_C_L_t(z1:Nat,z2:Nat)->Real: return w_U_C_L_1(w_U_C_yp(z1, 0),w_U_C_yp(z1, 1),w_U_C_yp(z2, 0),w_U_C_yp(z2, 1))
def w_U_C_L(p:Nat,q:Nat,r:Nat,s:Nat)->Real: return w_U_C_L_t(w_U_C_yi(p, q),w_U_C_yi(r, s)) if (p < w_U_C_nA) and (w_U_C_yp(w_U_C_yi(p, q), 0))==p and (w_U_C_yp(w_U_C_yi(p, q), 1))==q and (w_U_C_yp(w_U_C_yi(r, s), 0))==r and (w_U_C_yp(w_U_C_yi(r, s), 1))==s else w_U_C_L_0(p,q,r,s)
assert all((w_U_m_B_sp(p) != w_U_m_B_sp(q) or all((w_U_m_B_sp(r) != w_U_m_B_sp(s) or w_U_C_xo(w_U_C_cm(p), w_U_C_cm(q)) == w_U_C_xo(w_U_C_cm(r), w_U_C_cm(s)) or w_U_C_L(p, q, r, s) == 0 for r in range(w_U_C_nA) for s in range(w_U_C_nA))) for p in range(w_U_C_nA) for q in range(w_U_C_nA))) # w_U_C lz
assert all((w_U_C_mo(a, 1) <= w_U_m_B_nv and all((w_U_C_mo(a, 0) + p < w_U_C_nA and w_U_C_cm(w_U_C_mo(a, 0) + p) == w_U_C_ca(a) for p in range(w_U_C_mo(a, 1) - w_U_C_mo(a, 0)))) and all((w_U_C_mo(a, 0) <= p and p < w_U_C_mo(a, 1) or w_U_m_B_O(p, a) == 0 for p in range(w_U_C_nA))) for a in range(w_U_m_np))) # w_U_C oz
def w_U_C_Y_0(p: Nat, q: Nat, c: Nat, d: Nat) -> Real:
    return sum((w_U_m_B_O(w_U_C_mo(c, 0) + r, c) * sum((w_U_m_B_O(w_U_C_mo(d, 0) + s, d) * w_U_C_L(p, q, w_U_C_mo(c, 0) + r, w_U_C_mo(d, 0) + s) if w_U_m_B_sp(w_U_C_mo(c, 0) + r) == w_U_m_B_sp(w_U_C_mo(d, 0) + s) else 0 for s in range(w_U_C_mo(d, 1) - w_U_C_mo(d, 0)))) for r in range(w_U_C_mo(c, 1) - w_U_C_mo(c, 0)))) if w_U_C_xo(w_U_C_cm(p), w_U_C_cm(q)) == w_U_C_xo(w_U_C_ca(c), w_U_C_ca(d)) else 0
def w_U_C_Y_1(p:Nat,q:Nat,c:Nat,d:Nat)->Real: return w_U_C_Y_0(p,q,c,d) if w_U_C_xo(w_U_C_cm(p), w_U_C_cm(q)) == w_U_C_xo(w_U_C_ca(c), w_U_C_ca(d)) else 0
@table(w_U_C_ny,w_U_C_na,w_U_C_na)
def w_U_C_Y_t(z1:Nat,z2:Nat,z3:Nat)->Real: return w_U_C_Y_1(w_U_C_yp(z1, 0),w_U_C_yp(z1, 1),z2,z3)
def w_U_C_Y(p:Nat,q:Nat,c:Nat,d:Nat)->Real: return w_U_C_Y_t(w_U_C_yi(p, q),c,d) if (w_U_C_xo(w_U_C_cm(p), w_U_C_cm(q)) == w_U_C_xo(w_U_C_ca(c), w_U_C_ca(d))) and (w_U_C_yp(w_U_C_yi(p, q), 0))==p and (w_U_C_yp(w_U_C_yi(p, q), 1))==q else w_U_C_Y_0(p,q,c,d)
def w_U_C_Z(a: Nat, b: Nat, c: Nat, d: Nat) -> Real:
    return sum((w_U_m_B_O(w_U_C_mo(a, 0) + p, a) * sum((w_U_m_B_O(w_U_C_mo(b, 0) + q, b) * w_U_C_Y(w_U_C_mo(a, 0) + p, w_U_C_mo(b, 0) + q, c, d) if w_U_m_B_sp(w_U_C_mo(a, 0) + p) == w_U_m_B_sp(w_U_C_mo(b, 0) + q) else 0 for q in range(w_U_C_mo(b, 1) - w_U_C_mo(b, 0)))) for p in range(w_U_C_mo(a, 1) - w_U_C_mo(a, 0)))) if w_U_C_xo(w_U_C_ca(a), w_U_C_ca(b)) == w_U_C_xo(w_U_C_ca(c), w_U_C_ca(d)) else 0
def w_U_C_G(a: Nat, b: Nat, c: Nat, d: Nat) -> Real:
    return w_U_C_D(0, 2, a, b) * w_U_C_D(1, 2, c, d) + w_U_C_D(1, 2, a, b) * w_U_C_D(0, 2, c, d) - (w_U_C_D(0, 0, a, d) * w_U_C_D(1, 0, c, b) + w_U_C_D(0, 1, a, d) * w_U_C_D(1, 1, c, b)) - (w_U_C_D(1, 0, a, d) * w_U_C_D(0, 0, c, b) + w_U_C_D(1, 1, a, d) * w_U_C_D(0, 1, c, b)) + w_U_C_Z(a, b, c, d)
def w_U_nsD()->Nat: ...
w_U_ns=w_U_nsD()
def w_U_o(s: Nat) -> Nat:
    ...
def w_U_sh(s: Nat) -> Nat:
    ...
def w_U_mx(s: Nat, d: Nat) -> Nat:
    ...
def w_U_wt(s: Nat, t: Nat, u: Nat, v: Nat) -> Nat:
    ...
assert w_U_V_D_n == 0 # w_U ok
assert w_U_o(0) == 0 and w_U_o(w_U_ns) == w_U_m_np and all((w_U_o(s) <= w_U_o(s + 1) and all((psh(w_U_m_gp(w_U_o(s) + p)) == w_U_sh(s) for p in range(w_U_o(s + 1) - w_U_o(s)))) for s in range(w_U_ns))) # w_U os
assert all((w_U_o(s + 1) <= w_U_m_np for s in range(w_U_ns))) # w_U ol
assert all((w_U_wt(s, t, u, v) + w_U_wt(u, v, s, t) + (w_U_wt(t, s, v, u) + w_U_wt(v, u, t, s)) == 4 for s in range(w_U_ns) for t in range(w_U_ns) for u in range(w_U_ns) for v in range(w_U_ns))) # w_U w4
@table(w_U_m_np, 3)
def w_U_n(p: Nat, d: Nat) -> Nat:
    return pw(w_U_m_gp(p), d)
def w_U_Q(s: Nat, t: Nat, u: Nat, v: Nat) -> Real:

    @table(3, w_U_K_n, 6)
    def f(d: Nat, k: Nat, j: Nat) -> Real:
        return kp(d, shX(w_U_sh(s)), pa(w_U_sh(s), w_U_sh(t), d) + 0, pb(w_U_sh(s), w_U_sh(t), d), shX(w_U_sh(u)), pa(w_U_sh(u), w_U_sh(v), d) + 0, pb(w_U_sh(u), w_U_sh(v), d), w_U_K_a(k), 0, 0, j)
    mm = max(w_U_mx(u, 0) + w_U_mx(v, 0), max(w_U_mx(u, 1) + w_U_mx(v, 1), w_U_mx(u, 2) + w_U_mx(v, 2))) + 1

    @table(3, max(w_U_mx(s, 0) + w_U_mx(t, 0), max(w_U_mx(s, 1) + w_U_mx(t, 1), w_U_mx(s, 2) + w_U_mx(t, 2))) + mm, w_U_K_n)
    def hx(d: Nat, i: Nat, k: Nat) -> Real:
        return He(i, f(d, k, 1), f(d, k, 2))

    @table(3, mm, w_U_K_n)
    def hy(d: Nat, i: Nat, k: Nat) -> Real:
        return He(i, f(d, k, 3), f(d, k, 4))

    @table(3, mm, w_U_K_n)
    def hr(d: Nat, i: Nat, k: Nat) -> Real:
        return f(d, k, 0) ** i

    def e(d: Nat, i: Nat, j: Nat, k: Nat) -> Real:
        return f(d, k, 5) * sum((bin(j, l) * hr(d, l, k) * hy(d, j - l, k) * hx(d, i + l, k) for l in range(j + 1)))

    @table(w_U_mx(s, 0) + w_U_mx(t, 0) + 1, w_U_mx(u, 0) + w_U_mx(v, 0) + 1, w_U_K_n)
    def e0(i: Nat, j: Nat, k: Nat) -> Real:
        return e(0, i, j, k)

    @table(w_U_mx(s, 1) + w_U_mx(t, 1) + 1, w_U_mx(u, 1) + w_U_mx(v, 1) + 1, w_U_K_n)
    def y(i: Nat, j: Nat, k: Nat) -> Real:
        return e(1, i, j, k)

    @table(w_U_mx(s, 2) + w_U_mx(t, 2) + 1, w_U_mx(u, 2) + w_U_mx(v, 2) + 1, w_U_K_n)
    def z(i: Nat, j: Nat, k: Nat) -> Real:
        return w_U_K_c(k) * e(2, i, j, k)

    @table(w_U_mx(s, 0) + 1, w_U_mx(t, 0) + 1, w_U_mx(u, 0) + 1, w_U_mx(v, 0) + 1, w_U_K_n)
    def x(a: Nat, b: Nat, c: Nat, d: Nat, k: Nat) -> Real:
        return sum((bx(w_U_sh(s), w_U_sh(t), b, klo(w_U_sh(s), w_U_sh(t), b) + i) * sum((bx(w_U_sh(u), w_U_sh(v), d, klo(w_U_sh(u), w_U_sh(v), d) + j) * e0(a + (klo(w_U_sh(s), w_U_sh(t), b) + i), c + (klo(w_U_sh(u), w_U_sh(v), d) + j), k) for j in range(d + 1 - klo(w_U_sh(u), w_U_sh(v), d)))) for i in range(b + 1 - klo(w_U_sh(s), w_U_sh(t), b))))

    @table(w_U_mx(s, 1) + w_U_mx(t, 1) + 1, w_U_mx(u, 1) + w_U_mx(v, 1) + 1, w_U_mx(s, 2) + w_U_mx(t, 2) + 1, w_U_mx(u, 2) + w_U_mx(v, 2) + 1, w_U_K_n)
    def yz(a: Nat, b: Nat, c: Nat, d: Nat, k: Nat) -> Real:
        return y(a, b, k) * z(c, d, k)

    def R(a: Nat, b: Nat, c: Nat, d: Nat, a1: Nat, b1: Nat, c1: Nat, d1: Nat) -> Real:
        return sum((x(a, b, c, d, k) * yz(a1, b1, c1, d1, k) for k in range(w_U_K_n)))
    return sum((0 if (w_U_n(w_U_o(s) + a, 2) + w_U_n(w_U_o(t) + b, 2) + (w_U_n(w_U_o(u) + c, 2) + w_U_n(w_U_o(v) + d, 2))) % 2 == 1 else w_U_C_G(w_U_o(s) + a, w_U_o(t) + b, w_U_o(u) + c, w_U_o(v) + d) * sn(w_U_n(w_U_o(s) + a, 1) + w_U_n(w_U_o(u) + c, 1), R(w_U_n(w_U_o(s) + a, 0), w_U_n(w_U_o(t) + b, 0), w_U_n(w_U_o(u) + c, 0), w_U_n(w_U_o(v) + d, 0), w_U_n(w_U_o(s) + a, 1) + w_U_n(w_U_o(t) + b, 1), w_U_n(w_U_o(u) + c, 1) + w_U_n(w_U_o(v) + d, 1), w_U_n(w_U_o(s) + a, 2) + w_U_n(w_U_o(t) + b, 2), w_U_n(w_U_o(u) + c, 2) + w_U_n(w_U_o(v) + d, 2))) for a in range(w_U_o(s + 1) - w_U_o(s)) for b in range(w_U_o(t + 1) - w_U_o(t)) for c in range(w_U_o(u + 1) - w_U_o(u)) for d in range(w_U_o(v + 1) - w_U_o(v))))
w_U_E2 = show(sum((sum((0 if w_U_wt(z // w_U_ns, z % w_U_ns, u, v) == 0 else w_U_wt(z // w_U_ns, z % w_U_ns, u, v) * w_U_Q(z // w_U_ns, z % w_U_ns, u, v) for u in range(w_U_ns) for v in range(w_U_ns))) for z in range(w_U_ns * w_U_ns))))
w_U_ET = show(sum((w_U_C_D(2, 2, p, q) * w_O_P_te(w_U_m_gp(p), w_U_m_gp(q)) for p in range(w_U_m_np) for q in range(w_U_m_np))))
w_U_EV = show(sum((w_U_C_D(2, 2, p, q) * w_U_P_e(w_U_m_gp(p), w_U_m_gp(q)) for p in range(w_U_m_np) for q in range(w_U_m_np))))
w_U_E = ((1 + 192 * w_U_KH_eps) * w_U_ET + w_U_EV + w_U_E2 / 2) / w_U_C_N + 24 * w_U_V_c0 + 276 * w_U_K_c0
def w_M_K_nD()->Nat: ...
w_M_K_n=w_M_K_nD()
def w_M_K_c0D()->Real: ...
w_M_K_c0=w_M_K_c0D()
def w_M_K_c_(k: Nat) -> Real:
    ...
def w_M_K_a_(k: Nat) -> Real:
    ...
@table(w_M_K_n)
def w_M_K_c(k: Nat) -> Real:
    return pos(w_M_K_c_(k))
@table(w_M_K_n)
def w_M_K_a(k: Nat) -> Real:
    return pos(w_M_K_a_(k))
def w_M_K_val(r: Real) -> Real:
    return w_M_K_c0 + sum((w_M_K_c(k) * exp(-w_M_K_a(k) * r ** 2) for k in range(w_M_K_n)))
def w_M_K_ND()->Nat: ...
w_M_K_N=w_M_K_ND()
def w_M_K_r_D()->Real: ...
w_M_K_r_=w_M_K_r_D()
@table(w_M_K_N + 1)
def w_M_K_rr(j: Nat) -> Real:
    return pos(w_M_K_r_ * 1.0005 ** j)
assert w_M_K_val(0) <= 1 / w_M_K_rr(0) and w_M_K_val(w_M_K_rr(w_M_K_N)) <= 0 # w_M_KL ends
assert all((w_M_K_val(w_M_K_rr(j + e)) <= 3 / (2 * w_M_K_rr(j)) - w_M_K_rr(j + e) ** 2 / (2 * w_M_K_rr(j) ** 3) for j in range(w_M_K_N) for e in range(2))) # w_M_KL mid
def w_M_Q_w_(k: Nat, d: Nat) -> Real:
    ...
def w_M_Q_X(k: Nat) -> Real:
    ...
def w_M_Q_w(k: Nat, d: Nat) -> Real:
    return abs(w_M_Q_w_(k, d))
assert w_M_K_n == 16 and all((w_M_Q_w(k, 1) == w_M_Q_w(k, 0) and w_M_Q_w(k, 2) == w_M_Q_w(k, 0) and (w_M_Q_X(k) == w_M_Q_X(0)) for k in range(3))) # w_M_Q ok
def w_M_Q_ka(k: Nat) -> Real:
    return w_M_K_c(k) / sqrt(pi / (4 * w_M_K_a(k))) ** 3
def w_M_Q_sp(k: Nat, h: Nat, j: Nat) -> Real:
    return (h + 1) * w_M_Q_w(k, j) * (4 * w_M_K_a(k)) / ((h + 1) * w_M_Q_w(k, j) + 4 * w_M_K_a(k)) if j < 3 else sn(h, bin(5, h + 1)) * w_M_Q_ka(k) * prod((sqrt(pi / ((h + 1) * w_M_Q_w(k, d) + 4 * w_M_K_a(k))) for d in range(3))) if j == 3 else w_M_Q_X(k)
@table(4, 6)
def w_M_Q_gc(g: Nat, h: Nat) -> Real:
    return w_M_K_c(10 + h) if g == 3 else w_M_K_c(g) if h == 0 else -w_M_Q_sp(g, h - 1, 3)
def w_M_Q_ga(g: Nat, h: Nat) -> Real:
    return w_M_K_a(10 + h if g == 3 else g)
@table(4, 6)
def w_M_Q_gb(g: Nat, h: Nat) -> Real:
    return 0 if g == 3 or h == 0 else w_M_Q_sp(g, h - 1, 0)
def w_M_R_nD()->Nat: ...
w_M_R_n=w_M_R_nD()
def w_M_R_sc(I: Nat) -> Nat:
    ...
def w_M_R_t0(I: Nat) -> Nat:
    ...
def w_M_R_co(t: Nat) -> Real:
    ...
def w_M_R_ky(t: Nat) -> Nat:
    ...
def w_M_R_p1(t: Nat) -> Nat:
    ...
def w_M_R_p2(t: Nat) -> Nat:
    ...
def w_M_R_kg(k: Nat) -> Nat:
    ...
def w_M_R_km_(k: Nat) -> Real:
    ...
def w_M_R_mm(s: Nat) -> Real:
    return 1 if s == 1 else 0.5
assert all((w_M_R_sc(I) < 3 and all((w_M_R_kg(w_M_R_ky(w_M_R_t0(I) + t)) < 4 for t in range(w_M_R_t0(I + 1) - w_M_R_t0(I)))) for I in range(w_M_R_n))) # w_M_R ok
def w_M_R_tt(t: Nat, u: Nat) -> Real:
    return sum((w_M_R_co(t) * w_M_R_co(u) * w_M_Q_gc(w_M_R_kg(w_M_R_ky(t)), h) * w_O_eri(w_M_R_p1(t), w_M_R_p1(u), w_M_R_p2(t), w_M_R_p2(u), 0, abs(w_M_R_km_(w_M_R_ky(t))) + abs(w_M_R_km_(w_M_R_ky(u))) + w_M_Q_ga(w_M_R_kg(w_M_R_ky(t)), h), w_M_Q_gb(w_M_R_kg(w_M_R_ky(t)), h), w_M_Q_X(0)) for h in range(6))) if w_M_R_kg(w_M_R_ky(t)) == w_M_R_kg(w_M_R_ky(u)) else 0
@table(w_M_R_n, w_M_R_n)
def w_M_R_wt(I: Nat, J: Nat) -> Real:
    return w_M_R_mm(w_M_R_sc(I)) * sum((w_M_R_tt(w_M_R_t0(I) + t, w_M_R_t0(J) + u) for t in range(w_M_R_t0(I + 1) - w_M_R_t0(I)) for u in range(w_M_R_t0(J + 1) - w_M_R_t0(J)))) if w_M_R_sc(I) == w_M_R_sc(J) else 0
def w_M_M0(s: Nat, p: Nat, q: Nat) -> Real:
    return 0
w_M_z0 = real(0)
def w_M_A_m_npD()->Nat: ...
w_M_A_m_np=w_M_A_m_npD()
def w_M_A_m_gp(p: Nat) -> Nat:
    ...
@table(w_M_A_m_np, w_M_A_m_np)
def w_M_A_m_S(p: Nat, q: Nat) -> Real:
    return w_O_S(w_M_A_m_gp(p), w_M_A_m_gp(q))
def w_M_A_m_B_nvD()->Nat: ...
w_M_A_m_B_nv=w_M_A_m_B_nvD()
def w_M_A_m_B_ncD()->Nat: ...
w_M_A_m_B_nc=w_M_A_m_B_ncD()
def w_M_A_m_B_wd_D()->Nat: ...
w_M_A_m_B_wd_=w_M_A_m_B_wd_D()
def w_M_A_m_B_cn(c: Nat) -> Nat:
    ...
def w_M_A_m_B_p0(c: Nat) -> Nat:
    ...
def w_M_A_m_B_cp(c: Nat) -> Nat:
    ...
def w_M_A_m_B_bs(c: Nat) -> Nat:
    ...
def w_M_A_m_B_rc(r: Nat) -> Nat:
    ...
def w_M_A_m_B_ri(r: Nat) -> Nat:
    ...
def w_M_A_m_B_x(c: Nat, i: Nat, k: Nat) -> Real:
    ...
def w_M_A_m_B_xs_0(c: Nat, i: Nat, l: Nat) -> Real:
    return sum((w_M_A_m_B_x(c, i, k) * w_M_A_m_S(w_M_A_m_B_p0(c) + k, w_M_A_m_B_p0(c) + l) for k in range(w_M_A_m_B_cp(c))))
def w_M_A_m_B_xs_1(c:Nat,i:Nat,l:Nat)->Real: return w_M_A_m_B_xs_0(c,i,l) if i < w_M_A_m_B_cn(c) and l < w_M_A_m_B_cp(c) else 0
@table(w_M_A_m_B_nc,w_M_A_m_B_wd_,w_M_A_m_B_wd_)
def w_M_A_m_B_xs_t(c:Nat,i:Nat,l:Nat)->Real: return w_M_A_m_B_xs_1(c,i,l)
def w_M_A_m_B_xs(c:Nat,i:Nat,l:Nat)->Real: return w_M_A_m_B_xs_t(c,i,l) if (i < w_M_A_m_B_cn(c) and l < w_M_A_m_B_cp(c)) else w_M_A_m_B_xs_0(c,i,l)
def w_M_A_m_B_G_0(c: Nat, i: Nat, j: Nat) -> Real:
    return sum((w_M_A_m_B_x(c, i, l) * w_M_A_m_B_xs(c, j, l) for l in range(w_M_A_m_B_cp(c))))
def w_M_A_m_B_G_1(c:Nat,i:Nat,j:Nat)->Real: return w_M_A_m_B_G_0(c,i,j) if i < w_M_A_m_B_cn(c) and j <= i else 0
@table(w_M_A_m_B_nc,w_M_A_m_B_wd_,w_M_A_m_B_wd_)
def w_M_A_m_B_G_t(c:Nat,i:Nat,j:Nat)->Real: return w_M_A_m_B_G_1(c,i,j)
def w_M_A_m_B_G(c:Nat,i:Nat,j:Nat)->Real: return w_M_A_m_B_G_t(c,i,j) if (i < w_M_A_m_B_cn(c) and j <= i) else w_M_A_m_B_G_0(c,i,j)
@table(w_M_A_m_B_nc, w_M_A_m_B_wd_, w_M_A_m_B_wd_)
def w_M_A_m_B_L(c: Nat, i: Nat, j: Nat) -> Real:
    return 0 if w_M_A_m_B_cn(c) <= i or i < j else (w_M_A_m_B_G(c, i, j) - sum((w_M_A_m_B_L(c, j, k) * w_M_A_m_B_L(c, i, k) for k in range(j)))) / w_M_A_m_B_L(c, j, j) if j < i else sqrt(w_M_A_m_B_G(c, i, j) - sum((w_M_A_m_B_L(c, i, k) * w_M_A_m_B_L(c, i, k) for k in range(j))))
assert all((0 < w_M_A_m_B_L(c, i, i) for c in range(w_M_A_m_B_nc) for i in range(w_M_A_m_B_cn(c)))) # w_M_A_m_B Lpos
@table(w_M_A_m_B_nc, w_M_A_m_B_wd_, w_M_A_m_B_wd_)
def w_M_A_m_B_y(c: Nat, i: Nat, l: Nat) -> Real:
    return (w_M_A_m_B_x(c, i, l) - sum((w_M_A_m_B_L(c, i, k) * w_M_A_m_B_y(c, k, l) for k in range(i)))) / w_M_A_m_B_L(c, i, i) if i < w_M_A_m_B_cn(c) and l < w_M_A_m_B_cp(c) else 0
@table(w_M_A_m_B_nv)
def w_M_A_m_B_lo(r: Nat) -> Nat:
    return w_M_A_m_B_p0(w_M_A_m_B_rc(r))
def w_M_A_m_B_hi(r: Nat) -> Nat:
    return w_M_A_m_B_p0(w_M_A_m_B_rc(r)) + w_M_A_m_B_cp(w_M_A_m_B_rc(r))
@table(w_M_A_m_B_nv)
def w_M_A_m_B_sp(r: Nat) -> Nat:
    return w_M_A_m_B_bs(w_M_A_m_B_rc(r))
@table(w_M_A_m_B_nv, w_M_A_m_np)
def w_M_A_m_B_O(r: Nat, p: Nat) -> Real:
    return w_M_A_m_B_y(w_M_A_m_B_rc(r), w_M_A_m_B_ri(r), p - w_M_A_m_B_lo(r)) if w_M_A_m_B_lo(r) <= p and p < w_M_A_m_B_hi(r) else 0
assert all((w_M_A_m_B_rc(r) < w_M_A_m_B_nc and w_M_A_m_B_ri(r) < w_M_A_m_B_cn(w_M_A_m_B_rc(r)) and (w_M_A_m_B_hi(r) <= w_M_A_m_np) and (w_M_A_m_B_sp(r) < 2) for r in range(w_M_A_m_B_nv))) # w_M_A_m_B ok
assert all((r == s or w_M_A_m_B_rc(r) != w_M_A_m_B_rc(s) or w_M_A_m_B_ri(r) != w_M_A_m_B_ri(s) for r in range(w_M_A_m_B_nv) for s in range(w_M_A_m_B_nv))) # w_M_A_m_B inj
assert all((c == d or w_M_A_m_B_bs(c) != w_M_A_m_B_bs(d) or w_M_A_m_S(w_M_A_m_B_p0(c) + k, w_M_A_m_B_p0(d) + l) == 0 for c in range(w_M_A_m_B_nc) for d in range(w_M_A_m_B_nc) for k in range(w_M_A_m_B_cp(c)) for l in range(w_M_A_m_B_cp(d)))) # w_M_A_m_B orth
@table(w_M_A_m_B_nv, w_M_A_m_np)
def w_M_A_m_SO(r: Nat, q: Nat) -> Real:
    return sum((w_M_A_m_B_O(r, w_M_A_m_B_lo(r) + p) * w_M_A_m_S(w_M_A_m_B_lo(r) + p, q) for p in range(w_M_A_m_B_hi(r) - w_M_A_m_B_lo(r))))
def w_M_A_noD()->Nat: ...
w_M_A_no=w_M_A_noD()
def w_M_A_nqD()->Nat: ...
w_M_A_nq=w_M_A_nqD()
def w_M_A_wdD()->Nat: ...
w_M_A_wd=w_M_A_wdD()
def w_M_A_nwD()->Nat: ...
w_M_A_nw=w_M_A_nwD()
def w_M_A_zD()->Real: ...
w_M_A_z=w_M_A_zD()
def w_M_A_L1D()->Real: ...
w_M_A_L1=w_M_A_L1D()
def w_M_A_L2D()->Real: ...
w_M_A_L2=w_M_A_L2D()
def w_M_A_cls(r: Nat) -> Nat:
    ...
def w_M_A_bl(i: Nat, j: Nat, a: Nat) -> Nat:
    ...
def w_M_A_bu(i: Nat, j: Nat, a: Nat) -> Nat:
    ...
def w_M_A_p1(u: Nat) -> Nat:
    ...
def w_M_A_p2(u: Nat) -> Nat:
    ...
def w_M_A_hi(I: Nat) -> Nat:
    ...
def w_M_A_hj(I: Nat) -> Nat:
    ...
def w_M_A_ir(i: Nat, j: Nat, e: Nat) -> Nat:
    ...
def w_M_A_ig(P: Nat) -> Nat:
    ...
def w_M_A_W1_XD()->Real: ...
w_M_A_W1_X=w_M_A_W1_XD()
def w_M_A_W1_npD()->Nat: ...
w_M_A_W1_np=w_M_A_W1_npD()
def w_M_A_W1_w_(d: Nat) -> Real:
    ...
def w_M_A_W1_mp(p: Nat) -> Nat:
    ...
def w_M_A_W1_kl(r: Nat) -> Nat:
    ...
def w_M_A_W1_ku(r: Nat) -> Nat:
    ...
def w_M_A_W1_w(d: Nat) -> Real:
    return abs(w_M_A_W1_w_(d))
def w_M_A_W1_om(t: Nat, j: Nat) -> Real:
    return -w_M_A_W1_w(j) if j < 3 else 1 if j == 3 else w_M_A_W1_X
@table(1, 3)
def w_M_A_W1_P_a(u: Nat, d: Nat) -> Real:
    return w_M_A_W1_om(u, d) + one(u, d) + one(u, d)
@table(nSh, 1)
def w_M_A_W1_P_b(s: Nat, u: Nat) -> Real:
    return 2 * w_M_A_W1_om(u, 0) * (w_M_A_W1_om(u, 4) - shX(s)) + 2 * one(u, 0) * (one(u, 4) - shX(s)) + 2 * one(u, 0) * (one(u, 4) - shX(s))
@table(nSh, 1)
def w_M_A_W1_P_c(s: Nat, u: Nat) -> Real:
    return w_M_A_W1_om(u, 3) * one(u, 3) * one(u, 3) * exp(-w_M_A_W1_om(u, 0) * (shX(s) - w_M_A_W1_om(u, 4)) ** 2 + -one(u, 0) * (shX(s) - one(u, 4)) ** 2 + -one(u, 0) * (shX(s) - one(u, 4)) ** 2)
w_M_A_W1_P_ns_ = nSh0 if 1 < 24 else nSh0 - 10 if 100 < 1 and 1 < 200 else 0
def w_M_A_W1_P_pre_0(s: Nat, t: Nat, u: Nat) -> Real:
    return w_M_A_W1_P_c(s, u) * g0(0, pa(s, t, 0) + w_M_A_W1_P_a(u, 0), pb(s, t, 0) + w_M_A_W1_P_b(s, u)) * g0(1, pa(s, t, 1) + w_M_A_W1_P_a(u, 1), pb(s, t, 1)) * sqrt(pi / (pa(s, t, 2) + w_M_A_W1_P_a(u, 2)))
def w_M_A_W1_P_pre_1(s:Nat,t:Nat,u:Nat)->Real: return w_M_A_W1_P_pre_0(s,t,u) if s < w_M_A_W1_P_ns_ and t < w_M_A_W1_P_ns_ else 0
@table(w_M_A_W1_P_ns_,w_M_A_W1_P_ns_,1)
def w_M_A_W1_P_pre_t(s:Nat,t:Nat,u:Nat)->Real: return w_M_A_W1_P_pre_1(s,t,u)
def w_M_A_W1_P_pre(s:Nat,t:Nat,u:Nat)->Real: return w_M_A_W1_P_pre_t(s,t,u) if (s < w_M_A_W1_P_ns_ and t < w_M_A_W1_P_ns_) else w_M_A_W1_P_pre_0(s,t,u)
def w_M_A_W1_P_v(s: Nat, t: Nat, d: Nat, u: Nat) -> Real:
    return vr(d, pa(s, t, d) + w_M_A_W1_P_a(u, d))
def w_M_A_W1_P_h_0(s: Nat, t: Nat, d: Nat, n: Nat, u: Nat) -> Real:
    return w_M_A_W1_P_pre(s, t, u) * He(n, w_M_A_W1_P_v(s, t, d, u) * (pb(s, t, d) + w_M_A_W1_P_b(s, u)), w_M_A_W1_P_v(s, t, d, u)) if d == 0 else 0 if d == 2 and n % 2 == 1 else He(n, w_M_A_W1_P_v(s, t, d, u) * pb(s, t, d), w_M_A_W1_P_v(s, t, d, u))
def w_M_A_W1_P_h_1(s:Nat,t:Nat,d:Nat,n:Nat,u:Nat)->Real: return w_M_A_W1_P_h_0(s,t,d,n,u) if s < w_M_A_W1_P_ns_ and t < w_M_A_W1_P_ns_ and (n < shL(s) + shL(t) + 3) else 0
@table(w_M_A_W1_P_ns_,w_M_A_W1_P_ns_,3,19,1)
def w_M_A_W1_P_h_t(s:Nat,t:Nat,d:Nat,n:Nat,u:Nat)->Real: return w_M_A_W1_P_h_1(s,t,d,n,u)
def w_M_A_W1_P_h(s:Nat,t:Nat,d:Nat,n:Nat,u:Nat)->Real: return w_M_A_W1_P_h_t(s,t,d,n,u) if (s < w_M_A_W1_P_ns_ and t < w_M_A_W1_P_ns_ and (n < shL(s) + shL(t) + 3)) else w_M_A_W1_P_h_0(s,t,d,n,u)
def w_M_A_W1_P_nm_D()->Nat: ...
w_M_A_W1_P_nm_=w_M_A_W1_P_nm_D()
def w_M_A_W1_P_mom_0(s: Nat, t: Nat, i: Nat, j: Nat, k: Nat) -> Real:
    return sum((w_M_A_W1_P_h(s, t, 0, i, u) * w_M_A_W1_P_h(s, t, 1, j, u) * w_M_A_W1_P_h(s, t, 2, k, u) for u in range(1)))
def w_M_A_W1_P_mom_1(s:Nat,t:Nat,i:Nat,j:Nat,k:Nat)->Real: return w_M_A_W1_P_mom_0(s,t,i,j,k) if s < w_M_A_W1_P_nm_ and t < w_M_A_W1_P_nm_ and (i < 12) and (j < 14) and (k < 11) and (k % 2 == 0) and (i + j + k <= shL(s) + shL(t) + (4 if 1 == 1 else 2)) else 0
@table(w_M_A_W1_P_nm_,w_M_A_W1_P_nm_,12,14,11)
def w_M_A_W1_P_mom_t(s:Nat,t:Nat,i:Nat,j:Nat,k:Nat)->Real: return w_M_A_W1_P_mom_1(s,t,i,j,k)
def w_M_A_W1_P_mom(s:Nat,t:Nat,i:Nat,j:Nat,k:Nat)->Real: return w_M_A_W1_P_mom_t(s,t,i,j,k) if (s < w_M_A_W1_P_nm_ and t < w_M_A_W1_P_nm_ and (i < 12) and (j < 14) and (k < 11) and (k % 2 == 0) and (i + j + k <= shL(s) + shL(t) + (4 if 1 == 1 else 2))) else w_M_A_W1_P_mom_0(s,t,i,j,k)
def w_M_A_W1_P_el(s: Nat, i: Nat, j: Nat, k: Nat, t: Nat, x: Nat, y: Nat, z: Nat) -> Real:
    return 0 if (k + z) % 2 == 1 else sn(j, sum((bx(s, t, x, klo(s, t, x) + l) * w_M_A_W1_P_mom(s, t, i + (klo(s, t, x) + l), j + y, k + z) for l in range(x + 1 - klo(s, t, x)))))
def w_M_A_W1_P_e(p: Nat, q: Nat) -> Real:
    return w_M_A_W1_P_el(psh(p), pw(p, 0), pw(p, 1), pw(p, 2), psh(q), pw(q, 0), pw(q, 1), pw(q, 2))
def w_M_A_W1_P_te(p: Nat, q: Nat) -> Real:
    return sum((tco(p, j) * w_M_A_W1_P_el(psh(p), tw(p, j, 0), tw(p, j, 1), tw(p, j, 2), psh(q), pw(q, 0), pw(q, 1), pw(q, 2)) for j in range(10)))
def w_M_A_W1_P_tet(p: Nat, q: Nat) -> Real:
    return sum((tco(p, j) * sum((tco(q, k) * w_M_A_W1_P_el(psh(p), tw(p, j, 0), tw(p, j, 1), tw(p, j, 2), psh(q), tw(q, k, 0), tw(q, k, 1), tw(q, k, 2)) for k in range(10))) for j in range(10)))
@table(w_M_A_W1_np, w_M_A_W1_np)
def w_M_A_W1_S(p: Nat, q: Nat) -> Real:
    return w_M_A_W1_P_e(w_M_A_m_gp(w_M_A_W1_mp(p)), w_M_A_m_gp(w_M_A_W1_mp(q)))
def w_M_A_W1_B_nvD()->Nat: ...
w_M_A_W1_B_nv=w_M_A_W1_B_nvD()
def w_M_A_W1_B_ncD()->Nat: ...
w_M_A_W1_B_nc=w_M_A_W1_B_ncD()
def w_M_A_W1_B_wd_D()->Nat: ...
w_M_A_W1_B_wd_=w_M_A_W1_B_wd_D()
def w_M_A_W1_B_cn(c: Nat) -> Nat:
    ...
def w_M_A_W1_B_p0(c: Nat) -> Nat:
    ...
def w_M_A_W1_B_cp(c: Nat) -> Nat:
    ...
def w_M_A_W1_B_bs(c: Nat) -> Nat:
    ...
def w_M_A_W1_B_rc(r: Nat) -> Nat:
    ...
def w_M_A_W1_B_ri(r: Nat) -> Nat:
    ...
def w_M_A_W1_B_x(c: Nat, i: Nat, k: Nat) -> Real:
    ...
def w_M_A_W1_B_xs_0(c: Nat, i: Nat, l: Nat) -> Real:
    return sum((w_M_A_W1_B_x(c, i, k) * w_M_A_W1_S(w_M_A_W1_B_p0(c) + k, w_M_A_W1_B_p0(c) + l) for k in range(w_M_A_W1_B_cp(c))))
def w_M_A_W1_B_xs_1(c:Nat,i:Nat,l:Nat)->Real: return w_M_A_W1_B_xs_0(c,i,l) if i < w_M_A_W1_B_cn(c) and l < w_M_A_W1_B_cp(c) else 0
@table(w_M_A_W1_B_nc,w_M_A_W1_B_wd_,w_M_A_W1_B_wd_)
def w_M_A_W1_B_xs_t(c:Nat,i:Nat,l:Nat)->Real: return w_M_A_W1_B_xs_1(c,i,l)
def w_M_A_W1_B_xs(c:Nat,i:Nat,l:Nat)->Real: return w_M_A_W1_B_xs_t(c,i,l) if (i < w_M_A_W1_B_cn(c) and l < w_M_A_W1_B_cp(c)) else w_M_A_W1_B_xs_0(c,i,l)
def w_M_A_W1_B_G_0(c: Nat, i: Nat, j: Nat) -> Real:
    return sum((w_M_A_W1_B_x(c, i, l) * w_M_A_W1_B_xs(c, j, l) for l in range(w_M_A_W1_B_cp(c))))
def w_M_A_W1_B_G_1(c:Nat,i:Nat,j:Nat)->Real: return w_M_A_W1_B_G_0(c,i,j) if i < w_M_A_W1_B_cn(c) and j <= i else 0
@table(w_M_A_W1_B_nc,w_M_A_W1_B_wd_,w_M_A_W1_B_wd_)
def w_M_A_W1_B_G_t(c:Nat,i:Nat,j:Nat)->Real: return w_M_A_W1_B_G_1(c,i,j)
def w_M_A_W1_B_G(c:Nat,i:Nat,j:Nat)->Real: return w_M_A_W1_B_G_t(c,i,j) if (i < w_M_A_W1_B_cn(c) and j <= i) else w_M_A_W1_B_G_0(c,i,j)
@table(w_M_A_W1_B_nc, w_M_A_W1_B_wd_, w_M_A_W1_B_wd_)
def w_M_A_W1_B_L(c: Nat, i: Nat, j: Nat) -> Real:
    return 0 if w_M_A_W1_B_cn(c) <= i or i < j else (w_M_A_W1_B_G(c, i, j) - sum((w_M_A_W1_B_L(c, j, k) * w_M_A_W1_B_L(c, i, k) for k in range(j)))) / w_M_A_W1_B_L(c, j, j) if j < i else sqrt(w_M_A_W1_B_G(c, i, j) - sum((w_M_A_W1_B_L(c, i, k) * w_M_A_W1_B_L(c, i, k) for k in range(j))))
assert all((0 < w_M_A_W1_B_L(c, i, i) for c in range(w_M_A_W1_B_nc) for i in range(w_M_A_W1_B_cn(c)))) # w_M_A_W1_B Lpos
@table(w_M_A_W1_B_nc, w_M_A_W1_B_wd_, w_M_A_W1_B_wd_)
def w_M_A_W1_B_y(c: Nat, i: Nat, l: Nat) -> Real:
    return (w_M_A_W1_B_x(c, i, l) - sum((w_M_A_W1_B_L(c, i, k) * w_M_A_W1_B_y(c, k, l) for k in range(i)))) / w_M_A_W1_B_L(c, i, i) if i < w_M_A_W1_B_cn(c) and l < w_M_A_W1_B_cp(c) else 0
@table(w_M_A_W1_B_nv)
def w_M_A_W1_B_lo(r: Nat) -> Nat:
    return w_M_A_W1_B_p0(w_M_A_W1_B_rc(r))
def w_M_A_W1_B_hi(r: Nat) -> Nat:
    return w_M_A_W1_B_p0(w_M_A_W1_B_rc(r)) + w_M_A_W1_B_cp(w_M_A_W1_B_rc(r))
@table(w_M_A_W1_B_nv)
def w_M_A_W1_B_sp(r: Nat) -> Nat:
    return w_M_A_W1_B_bs(w_M_A_W1_B_rc(r))
@table(w_M_A_W1_B_nv, w_M_A_W1_np)
def w_M_A_W1_B_O(r: Nat, p: Nat) -> Real:
    return w_M_A_W1_B_y(w_M_A_W1_B_rc(r), w_M_A_W1_B_ri(r), p - w_M_A_W1_B_lo(r)) if w_M_A_W1_B_lo(r) <= p and p < w_M_A_W1_B_hi(r) else 0
assert all((w_M_A_W1_B_rc(r) < w_M_A_W1_B_nc and w_M_A_W1_B_ri(r) < w_M_A_W1_B_cn(w_M_A_W1_B_rc(r)) and (w_M_A_W1_B_hi(r) <= w_M_A_W1_np) and (w_M_A_W1_B_sp(r) < 2) for r in range(w_M_A_W1_B_nv))) # w_M_A_W1_B ok
assert all((r == s or w_M_A_W1_B_rc(r) != w_M_A_W1_B_rc(s) or w_M_A_W1_B_ri(r) != w_M_A_W1_B_ri(s) for r in range(w_M_A_W1_B_nv) for s in range(w_M_A_W1_B_nv))) # w_M_A_W1_B inj
assert all((c == d or w_M_A_W1_B_bs(c) != w_M_A_W1_B_bs(d) or w_M_A_W1_S(w_M_A_W1_B_p0(c) + k, w_M_A_W1_B_p0(d) + l) == 0 for c in range(w_M_A_W1_B_nc) for d in range(w_M_A_W1_B_nc) for k in range(w_M_A_W1_B_cp(c)) for l in range(w_M_A_W1_B_cp(d)))) # w_M_A_W1_B orth
assert all((w_M_A_W1_mp(p) < w_M_A_m_np and all((w_M_A_W1_w(d) < 2 * ex(psh(w_M_A_m_gp(w_M_A_W1_mp(p))), d) for d in range(3))) for p in range(w_M_A_W1_np))) # w_M_A_W1 ok
assert all((w_M_A_W1_B_sp(k) == 0 for k in range(w_M_A_W1_B_nv))) and all((sum((1 if w_M_A_m_B_sp(r) == s else 0 for r in range(w_M_A_m_B_nv))) == w_M_A_m_np for s in range(2))) # w_M_A_W1 cnt
@table(w_M_A_m_B_nv, w_M_A_W1_B_nv)
def w_M_A_W1_T(r: Nat, k: Nat) -> Real:
    return sum((w_M_A_W1_B_O(k, w_M_A_W1_B_lo(k) + p) * w_M_A_m_SO(r, w_M_A_W1_mp(w_M_A_W1_B_lo(k) + p)) for p in range(w_M_A_W1_B_hi(k) - w_M_A_W1_B_lo(k))))
assert all((w_M_A_W1_ku(i) <= w_M_A_W1_B_nv and all((w_M_A_W1_kl(i) <= l and l < w_M_A_W1_ku(i) or w_M_A_W1_T(i, l) == 0 for l in range(w_M_A_W1_B_nv))) for i in range(w_M_A_m_B_nv))) # w_M_A_W1_TT za
assert all((w_M_A_W1_kl(j) <= l and l < w_M_A_W1_ku(j) or w_M_A_W1_T(j, l) == 0 for j in range(w_M_A_m_B_nv) for l in range(w_M_A_W1_B_nv))) # w_M_A_W1_TT zb
@table(w_M_A_m_B_nv, w_M_A_m_B_nv)
def w_M_A_W1_TT_C(i: Nat, j: Nat) -> Real:
    o = max(w_M_A_W1_kl(i), w_M_A_W1_kl(j))
    return sum((w_M_A_W1_T(i, o + l) * w_M_A_W1_T(j, o + l) for l in range(min(w_M_A_W1_ku(i), w_M_A_W1_ku(j)) - o)))
# Left out here: 123 repetitive lines, which define w_M_A_W2_XD, w_M_A_W2_npD, w_M_A_W2_w_, w_M_A_W2_mp, w_M_A_W2_kl, w_M_A_W2_ku, w_M_A_W2_w, w_M_A_W2_om, w_M_A_W2_P_a, w_M_A_W2_P_b, w_M_A_W2_P_c, w_M_A_W2_P_pre_0 and more.

def w_M_A_C_nkwD()->Nat: ...
w_M_A_C_nkw=w_M_A_C_nkwD()
def w_M_A_C_nkuD()->Nat: ...
w_M_A_C_nku=w_M_A_C_nkuD()
def w_M_A_C_nhD()->Nat: ...
w_M_A_C_nh=w_M_A_C_nhD()
def w_M_A_C_nbD()->Nat: ...
w_M_A_C_nb=w_M_A_C_nbD()
def w_M_A_C_ngD()->Nat: ...
w_M_A_C_ng=w_M_A_C_ngD()
w_M_A_C_nk = w_M_A_C_nkw + w_M_A_C_nku
w_M_A_C_na = w_M_A_C_nb + w_M_A_C_nh
def w_M_A_C_sk(b: Nat) -> Nat:
    ...
def w_M_A_C_X(b: Nat) -> Real:
    ...
def w_M_A_C_a_(b: Nat, d: Nat) -> Real:
    ...
def w_M_A_C_n(b: Nat, d: Nat) -> Nat:
    ...
def w_M_A_C_la_(h: Nat) -> Real:
    ...
def w_M_A_C_Ga(g: Nat, b: Nat) -> Real:
    ...
def w_M_A_C_sp(g: Nat) -> Nat:
    ...
@table(w_M_A_C_na, 3)
def w_M_A_C_a(b: Nat, d: Nat) -> Real:
    return pos(w_M_A_C_a_(b, d))
def w_M_A_C_la(b: Nat) -> Real:
    return 0 if b < w_M_A_C_nb else w_M_A_C_la_(b - w_M_A_C_nb)
assert all((w_M_A_C_sk(b) < w_M_A_C_nk and all((w_M_Q_w(0 + w_M_A_C_sk(b), d) < 2 * w_M_A_C_a(b, d) for d in range(3))) for b in range(w_M_A_C_na))) # w_M_A_C ok
assert all((w_M_A_C_n(w_M_A_C_nb + h, d) == 0 for h in range(w_M_A_C_nh) for d in range(3))) and all((w_M_Q_w(0 + (w_M_A_C_nkw + k), d) == 0 for k in range(w_M_A_C_nku) for d in range(3))) # w_M_A_C zr
assert all((w_M_A_C_n(b, 1) % 2 == w_M_A_C_sp(g) % 2 or w_M_A_C_Ga(g, b) == 0 for g in range(w_M_A_C_ng) for b in range(w_M_A_C_na))) # w_M_A_C par
def w_M_A_C_gm(b: Nat, c: Nat, k: Nat, t: Real) -> Real:
    return sum((sn(w_M_A_C_n(b, 1), bin(w_M_A_C_n(c, 0), l) * (w_M_A_C_X(b) - w_M_A_C_X(c)) ** (w_M_A_C_n(c, 0) - l) * exp(-w_M_A_C_a(c, 0) * (w_M_A_C_X(b) - w_M_A_C_X(c)) ** 2) * exp(-(t * w_M_Q_w(k, 0)) * (w_M_A_C_X(b) - w_M_Q_X(k)) ** 2)) * (mo1(0, w_M_A_C_a(b, 0) + w_M_A_C_a(c, 0) + t * w_M_Q_w(k, 0), 2 * w_M_A_C_a(c, 0) * (w_M_A_C_X(c) - w_M_A_C_X(b)) + 2 * (t * w_M_Q_w(k, 0)) * (w_M_Q_X(k) - w_M_A_C_X(b)), w_M_A_C_n(b, 0) + l) * mo1(1, w_M_A_C_a(b, 1) + w_M_A_C_a(c, 1) + t * w_M_Q_w(k, 1), 0, w_M_A_C_n(b, 1) + w_M_A_C_n(c, 1)) * mo1(2, w_M_A_C_a(b, 2) + w_M_A_C_a(c, 2) + t * w_M_Q_w(k, 2), 0, w_M_A_C_n(b, 2) + w_M_A_C_n(c, 2))) for l in range(w_M_A_C_n(c, 0) + 1)))
@table(w_M_A_C_na, w_M_A_C_na)
def w_M_A_C_Gm(b: Nat, c: Nat) -> Real:
    return w_M_Q_ka(0 + w_M_A_C_sk(b)) * sum(((-0.2 if j == 3 else 0.2 * (j + 1)) * w_M_A_C_gm(b, c, 0 + w_M_A_C_sk(b), real(j) - 1) for j in range(4))) if w_M_A_C_sk(b) == w_M_A_C_sk(c) else 0
@table(w_M_A_C_na)
def w_M_A_C_Gl(b: Nat) -> Real:
    return sum(((w_M_A_C_Gm(b, c) + w_M_A_C_Gm(c, b)) / 2 * w_M_A_C_la(c) for c in range(w_M_A_C_na)))
def w_M_A_C_cg(g: Nat) -> Real:
    return sum((w_M_A_C_Ga(g, b) * w_M_A_C_Gl(b) for b in range(w_M_A_C_na)))
assert all((w_M_A_C_sp(g) == 0 or w_M_A_C_cg(g) == 0 for g in range(w_M_A_C_ng))) # w_M_A_C cz
@table(w_M_A_C_ng, w_M_A_C_na)
def w_M_A_C_GG(g: Nat, b: Nat) -> Real:
    return sum((w_M_A_C_Ga(g, c) * w_M_A_C_Gm(b, c) for c in range(w_M_A_C_na)))
assert psd(w_M_A_C_ng, lambda g, h: kd(g, h) - sum((w_M_A_C_Ga(g, b) * w_M_A_C_GG(h, b) for b in range(w_M_A_C_na)))) # w_M_A_C pG
def w_M_A_C_fh(h: Nat, j: Nat) -> Real:
    e = 2 * w_M_K_a(0 + w_M_A_C_sk(w_M_A_C_nb + h))
    return w_M_A_C_a(w_M_A_C_nb + h, j) * e / (w_M_A_C_a(w_M_A_C_nb + h, j) + e) if j < 3 else w_M_A_C_la_(h) * w_M_Q_ka(0 + w_M_A_C_sk(w_M_A_C_nb + h)) * prod((sqrt(pi / (w_M_A_C_a(w_M_A_C_nb + h, d) + e)) for d in range(3))) if j == 3 else w_M_A_C_X(w_M_A_C_nb + h)
w_M_A_C_n5 = w_M_A_C_nkw * 5
def w_M_A_C_f5(t: Nat, j: Nat) -> Real:
    return w_M_Q_sp(0 + t // 5, t % 5, j)
def w_M_A_C_fs(t: Nat, j: Nat) -> Real:
    return -0.5 * w_M_A_C_f5(t, j) if j == 3 else w_M_A_C_f5(t, j)
w_M_A_C_u0 = sum((w_M_Q_sp(0 + (w_M_A_C_nkw + k), h, 3) for k in range(w_M_A_C_nku) for h in range(5)))
def w_M_A_C_fu(t: Nat, j: Nat) -> Real:
    return w_M_A_C_u0 * one(t, j) if j == 3 else one(t, j)
w_M_A_C_U_n = w_M_A_C_nh + w_M_A_C_n5
@table(w_M_A_C_U_n, 5)
def w_M_A_C_U_f(t: Nat, j: Nat) -> Real:
    return w_M_A_C_fh(t, j) if t < w_M_A_C_nh else w_M_A_C_fs(t - w_M_A_C_nh, j)
w_M_A_C_W_n = w_M_A_C_n5 + 1
@table(w_M_A_C_W_n, 5)
def w_M_A_C_W_f(t: Nat, j: Nat) -> Real:
    return w_M_A_C_f5(t, j) if t < w_M_A_C_n5 else w_M_A_C_fu(t - w_M_A_C_n5, j)
w_M_A_C_cst = -sum((w_M_A_C_Gm(b, c) * (w_M_A_C_la(b) * w_M_A_C_la(c)) for b in range(w_M_A_C_na) for c in range(w_M_A_C_na))) / 2 - 12 * w_M_A_C_u0
def w_M_A_B_L(e: Nat, g: Nat, r: Nat, i: Nat) -> Real:
    ...
def w_M_A_B_x_(e: Nat, g: Nat, r: Nat, a: Nat) -> Real:
    ...
def w_M_A_B_xl(g: Nat, i: Nat) -> Nat:
    ...
def w_M_A_B_xu(g: Nat, i: Nat) -> Nat:
    ...
def w_M_A_B_el(i: Nat, a: Nat) -> Nat:
    ...
def w_M_A_B_eh(i: Nat, a: Nat) -> Nat:
    ...
def w_M_A_B_x(e: Nat, g: Nat, r: Nat, a: Nat) -> Real:
    return w_M_A_B_x_(e, g, r, a - w_M_A_B_xl(g, r)) if w_M_A_no <= a and w_M_A_B_xl(g, r) <= a and (a < w_M_A_B_xu(g, r)) and (w_M_A_B_el(r, a) <= g) and (g < w_M_A_B_eh(r, a)) else 0
@table(w_M_A_C_ng, w_M_A_no, w_M_A_m_B_nv)
def w_M_A_B_et(g: Nat, i: Nat, a: Nat) -> Real:
    return sum((w_M_A_B_L(e, g, r, i) * w_M_A_B_x(e, g, r, a) for e in range(2) for r in range(w_M_A_no)))
assert all((w_M_A_B_xu(g, i) <= w_M_A_m_B_nv for g in range(w_M_A_C_ng) for i in range(w_M_A_no))) and all((w_M_A_B_eh(i, a) <= w_M_A_C_ng for i in range(w_M_A_no) for a in range(w_M_A_m_B_nv))) # w_M_A_B ok
assert all((w_M_A_B_xl(g, i) <= a and a < w_M_A_B_xu(g, i) and (w_M_A_B_el(i, a) <= g) and (g < w_M_A_B_eh(i, a)) or w_M_A_B_et(g, i, a) == 0 for g in range(w_M_A_C_ng) for i in range(w_M_A_no) for a in range(w_M_A_m_B_nv))) # w_M_A_B ez
def w_M_A_B_U(i: Nat, j: Nat, a: Nat, b: Nat) -> Real:
    o = max(w_M_A_B_el(i, a), w_M_A_B_el(j, b))
    return 2 * sum((sn(w_M_A_C_sp(o + g), w_M_A_B_et(o + g, i, a) * w_M_A_B_et(o + g, j, b)) for g in range(min(w_M_A_B_eh(i, a), w_M_A_B_eh(j, b)) - o)))
@table(w_M_A_C_ng)
def w_M_A_B_nb(g: Nat) -> Real:
    return sum((sum((w_M_A_B_L(0, g, r, i) ** 2 for i in range(w_M_A_no))) for r in range(w_M_A_no))) + sum((sum((w_M_A_B_x(1, g, r, a) ** 2 for a in range(w_M_A_m_B_nv))) for r in range(w_M_A_no)))
def w_M_A_B_Mp(p: Nat, q: Nat) -> Real:
    return sum((w_M_A_B_et(max(w_M_A_B_el(i, p), w_M_A_B_el(i, q)) + g, i, p) * w_M_A_B_et(max(w_M_A_B_el(i, p), w_M_A_B_el(i, q)) + g, i, q) / 2 - w_M_A_B_nb(max(w_M_A_B_el(i, p), w_M_A_B_el(i, q)) + g) * (w_M_A_B_x(0, max(w_M_A_B_el(i, p), w_M_A_B_el(i, q)) + g, i, p) * w_M_A_B_x(0, max(w_M_A_B_el(i, p), w_M_A_B_el(i, q)) + g, i, q)) for i in range(w_M_A_no) for g in range(min(w_M_A_B_eh(i, p), w_M_A_B_eh(i, q)) - max(w_M_A_B_el(i, p), w_M_A_B_el(i, q)))))
@table(w_M_A_no, w_M_A_no)
def w_M_A_B_Mh(p: Nat, q: Nat) -> Real:
    return sum((w_M_A_B_nb(g) * sum((w_M_A_B_L(1, g, r, p) * w_M_A_B_L(1, g, r, q) for r in range(w_M_A_no))) - 0.5 * sum((w_M_A_B_et(g, p, a) * w_M_A_B_et(g, q, a) for a in range(w_M_A_m_B_nv))) for g in range(w_M_A_C_ng)))
def w_M_A_B_M(p: Nat, q: Nat) -> Real:
    return w_M_A_B_Mp(p, q) + (w_M_A_B_Mh(p, q) if p < w_M_A_no and q < w_M_A_no else 0)
w_M_A_B_cst = -sum((w_M_A_B_nb(g) * sum((w_M_A_B_L(1, g, r, i) ** 2 for r in range(w_M_A_no) for i in range(w_M_A_no))) for g in range(w_M_A_C_ng)))
def w_M_A_G_lamD()->Real: ...
w_M_A_G_lam=w_M_A_G_lamD()
def w_M_A_G_n1_D()->Nat: ...
w_M_A_G_n1_=w_M_A_G_n1_D()
def w_M_A_G_n2_D()->Nat: ...
w_M_A_G_n2_=w_M_A_G_n2_D()
def w_M_A_G_tw_D()->Nat: ...
w_M_A_G_tw_=w_M_A_G_tw_D()
def w_M_A_G_fp(p: Nat, d: Nat) -> Nat:
    ...
def w_M_A_G_rp(d: Nat, i: Nat) -> Nat:
    ...
def w_M_A_G_fa(b: Nat, d: Nat) -> Nat:
    ...
def w_M_A_G_ra(d: Nat, i: Nat) -> Nat:
    ...
def w_M_A_G_qr(p: Nat, b: Nat, e: Nat) -> Nat:
    ...
def w_M_A_G_yr(j: Nat, b: Nat, e: Nat) -> Nat:
    ...
def w_M_A_G_gr(b: Nat, e: Nat) -> Nat:
    ...
def w_M_A_G_br(g: Nat, e: Nat) -> Nat:
    ...
assert 0 < w_M_A_G_lam and w_M_A_no <= w_M_A_m_B_nv and all((w_M_A_m_B_sp(i) == w_M_A_m_B_sp(a) or w_M_A_B_et(g, i, a) == 0 for g in range(w_M_A_C_ng) for i in range(w_M_A_no) for a in range(w_M_A_m_B_nv))) # w_M_A_G ok
assert all((psh(w_M_A_G_rp(d, w_M_A_G_fp(p, d))) == psh(w_M_A_m_gp(p)) and pw(w_M_A_G_rp(d, w_M_A_G_fp(p, d)), d) == pw(w_M_A_m_gp(p), d) for p in range(w_M_A_m_np) for d in range(3))) # w_M_A_G hp
assert all((w_M_A_C_sk(w_M_A_G_ra(d, w_M_A_G_fa(b, d))) == w_M_A_C_sk(b) and w_M_A_C_X(w_M_A_G_ra(d, w_M_A_G_fa(b, d))) == w_M_A_C_X(b) and (w_M_A_C_a_(w_M_A_G_ra(d, w_M_A_G_fa(b, d)), d) == w_M_A_C_a_(b, d)) and (w_M_A_C_n(w_M_A_G_ra(d, w_M_A_G_fa(b, d)), d) == w_M_A_C_n(b, d)) for b in range(w_M_A_C_na) for d in range(3))) # w_M_A_G hb
assert all((w_M_A_G_gr(b, 0) <= g and g < w_M_A_G_gr(b, 1) and (w_M_A_G_br(g, 0) <= b) and (b < w_M_A_G_br(g, 1)) or w_M_A_C_Ga(g, b) == 0 for g in range(w_M_A_C_ng) for b in range(w_M_A_C_na))) # w_M_A_G gz
def w_M_A_G_e1(d: Nat, p: Nat, b: Nat, q: Nat) -> Real:
    s = psh(p)
    t = psh(q)

    def f(i: Nat) -> Real:
        return k2(d, shX(s), pa(s, t, d) + -w_M_A_W1_w(d), pb(s, t, d) + cen(2 * -w_M_A_W1_w(0) * (w_M_A_W1_X - shX(s)), d), w_M_A_C_X(b), w_M_A_C_a(b, d), 0, 2 * w_M_K_a(0 + w_M_A_C_sk(b)), 0, 0, pw(p, d) + i, w_M_A_C_n(b, d))
    return w_M_Q_ka(0 + w_M_A_C_sk(b)) * exp(w_M_A_W1_w(0) * (shX(s) - w_M_A_W1_X) ** 2) * sum((bx(s, t, pw(q, d), klo(s, t, pw(q, d)) + l) * f(klo(s, t, pw(q, d)) + l) for l in range(pw(q, d) + 1 - klo(s, t, pw(q, d))))) if d == 0 else sn(pw(p, d), f(pw(q, d))) if d == 1 else f(pw(q, d))
def w_M_A_G_nd_(d: Nat, e: Nat) -> Nat:
    ...
def w_M_A_G_t1_0(d: Nat, i: Nat, h: Nat, j: Nat) -> Real:
    return w_M_A_G_e1(d, w_M_A_G_rp(d, i), w_M_A_G_ra(d, h), w_M_A_G_rp(d, j))
def w_M_A_G_t1_1(d:Nat,i:Nat,h:Nat,j:Nat)->Real: return w_M_A_G_t1_0(d,i,h,j) if max(i, j) < w_M_A_G_nd_(d, 0) and h < w_M_A_G_nd_(d, 1) else 0
@table(3,w_M_A_G_n1_,w_M_A_G_n2_,w_M_A_G_n1_)
def w_M_A_G_t1_t(d:Nat,i:Nat,h:Nat,j:Nat)->Real: return w_M_A_G_t1_1(d,i,h,j)
def w_M_A_G_t1(d:Nat,i:Nat,h:Nat,j:Nat)->Real: return w_M_A_G_t1_t(d,i,h,j) if (max(i, j) < w_M_A_G_nd_(d, 0) and h < w_M_A_G_nd_(d, 1)) else w_M_A_G_t1_0(d,i,h,j)
def w_M_A_G_tri_0(p: Nat, b: Nat, q: Nat) -> Real:
    return w_M_A_G_t1(2, w_M_A_G_fp(w_M_A_W1_mp(p), 2), w_M_A_G_fa(b, 2), w_M_A_G_fp(q, 2)) * w_M_A_G_t1(1, w_M_A_G_fp(w_M_A_W1_mp(p), 1), w_M_A_G_fa(b, 1), w_M_A_G_fp(q, 1)) * w_M_A_G_t1(0, w_M_A_G_fp(w_M_A_W1_mp(p), 0), w_M_A_G_fa(b, 0), w_M_A_G_fp(q, 0))
def w_M_A_G_tri_1(p:Nat,b:Nat,q:Nat)->Real: return w_M_A_G_tri_0(p,b,q) if 0 < w_M_A_G_tw_ and q < w_M_A_G_qr(p, b, 1) else 0
@table(w_M_A_W1_np,w_M_A_C_na,w_M_A_G_tw_)
def w_M_A_G_tri_t(p:Nat,b:Nat,q:Nat)->Real: return w_M_A_G_tri_1(p,b,q+(w_M_A_G_qr(p, b, 0)))
def w_M_A_G_tri(p:Nat,b:Nat,q:Nat)->Real:
    oo=w_M_A_G_qr(p, b, 0)
    return w_M_A_G_tri_t(p,b,q-(oo)) if (0 < w_M_A_G_tw_ and q < w_M_A_G_qr(p, b, 1)) and (q - oo + oo)==q else w_M_A_G_tri_0(p,b,q)
assert all((w_M_A_G_qr(p, b, 1) <= w_M_A_m_np and all((w_M_A_G_qr(p, b, 0) <= q and q < w_M_A_G_qr(p, b, 1) or w_M_A_G_tri(p, b, q) == 0 for q in range(w_M_A_m_np))) for p in range(w_M_A_W1_np) for b in range(w_M_A_C_na))) # w_M_A_G tz
@table(w_M_A_no, w_M_A_m_np, w_M_A_C_ng)
def w_M_A_G_Y0(j: Nat, q: Nat, g: Nat) -> Real:
    return sn(w_M_A_C_sp(g), sum((w_M_A_B_et(g, j, w_M_A_B_xl(g, j) + a) * w_M_A_m_B_O(w_M_A_B_xl(g, j) + a, q) for a in range(w_M_A_B_xu(g, j) - w_M_A_B_xl(g, j)))))
@table(w_M_A_no, w_M_A_C_na, w_M_A_m_np)
def w_M_A_G_Y(j: Nat, b: Nat, q: Nat) -> Real:
    return sum((w_M_A_C_Ga(w_M_A_G_gr(b, 0) + g, b) * w_M_A_G_Y0(j, q, w_M_A_G_gr(b, 0) + g) for g in range(min(w_M_A_G_gr(b, 1), w_M_A_C_ng) - w_M_A_G_gr(b, 0))))
assert all((w_M_A_G_yr(j, b, 0) <= q and q < w_M_A_G_yr(j, b, 1) or w_M_A_G_Y(j, b, q) == 0 for j in range(w_M_A_no) for b in range(w_M_A_C_na) for q in range(w_M_A_m_np))) # w_M_A_G yz
@table(w_M_A_W1_np, w_M_A_no, w_M_A_C_na)
def w_M_A_G_H0(p: Nat, i: Nat, b: Nat) -> Real:
    o = max(w_M_A_G_qr(p, b, 0), w_M_A_m_B_lo(i))
    return sum((w_M_A_G_tri(p, b, o + q) * w_M_A_m_B_O(i, o + q) for q in range(min(w_M_A_G_qr(p, b, 1), w_M_A_m_B_hi(i)) - o)))
@table(w_M_A_W1_np, w_M_A_no, w_M_A_C_ng)
def w_M_A_G_H1(p: Nat, i: Nat, g: Nat) -> Real:
    return sum((w_M_A_C_Ga(g, w_M_A_G_br(g, 0) + b) * w_M_A_G_H0(p, i, w_M_A_G_br(g, 0) + b) for b in range(min(w_M_A_G_br(g, 1), w_M_A_C_na) - w_M_A_G_br(g, 0))))
def w_M_A_G_H2(p: Nat, j: Nat, b: Nat) -> Real:
    o = max(w_M_A_G_qr(p, b, 0), w_M_A_G_yr(j, b, 0))
    return sum((w_M_A_G_tri(p, b, o + q) * w_M_A_G_Y(j, b, o + q) for q in range(min(w_M_A_G_qr(p, b, 1), w_M_A_G_yr(j, b, 1)) - o)))
@table(w_M_A_W1_np, w_M_A_m_B_nv)
def w_M_A_G_cp(p: Nat, j: Nat) -> Real:
    return (sum((w_M_A_G_H2(p, j, b) for b in range(w_M_A_C_na))) if j < w_M_A_no else 0) - sum((w_M_A_B_et(w_M_A_B_el(i, j) + g, i, j) * w_M_A_G_H1(p, i, w_M_A_B_el(i, j) + g) for i in range(w_M_A_no) for g in range(w_M_A_B_eh(i, j) - w_M_A_B_el(i, j))))
@table(w_M_A_m_B_nv, w_M_A_W1_B_nv)
def w_M_A_G_c(j: Nat, k: Nat) -> Real:
    return sum((w_M_A_W1_B_O(k, w_M_A_W1_B_lo(k) + p) * w_M_A_G_cp(w_M_A_W1_B_lo(k) + p, j) for p in range(w_M_A_W1_B_hi(k) - w_M_A_W1_B_lo(k))))
w_M_A_G_nW = w_M_A_C_n5 if w_M_A_C_nku == 0 else w_M_A_C_W_n
@table(w_M_A_G_nW, 3)
def w_M_A_G_P_a(u: Nat, d: Nat) -> Real:
    return w_M_A_C_W_f(u, d) + one(u, d) + w_M_A_W1_om(u, d)
@table(nSh, w_M_A_G_nW)
def w_M_A_G_P_b(s: Nat, u: Nat) -> Real:
    return 2 * w_M_A_C_W_f(u, 0) * (w_M_A_C_W_f(u, 4) - shX(s)) + 2 * one(u, 0) * (one(u, 4) - shX(s)) + 2 * w_M_A_W1_om(u, 0) * (w_M_A_W1_om(u, 4) - shX(s))
@table(nSh, w_M_A_G_nW)
def w_M_A_G_P_c(s: Nat, u: Nat) -> Real:
    return w_M_A_C_W_f(u, 3) * one(u, 3) * w_M_A_W1_om(u, 3) * exp(-w_M_A_C_W_f(u, 0) * (shX(s) - w_M_A_C_W_f(u, 4)) ** 2 + -one(u, 0) * (shX(s) - one(u, 4)) ** 2 + -w_M_A_W1_om(u, 0) * (shX(s) - w_M_A_W1_om(u, 4)) ** 2)
w_M_A_G_P_ns_ = nSh0 if w_M_A_G_nW < 24 else nSh0 - 10 if 100 < w_M_A_G_nW and w_M_A_G_nW < 200 else 0
def w_M_A_G_P_pre_0(s: Nat, t: Nat, u: Nat) -> Real:
    return w_M_A_G_P_c(s, u) * g0(0, pa(s, t, 0) + w_M_A_G_P_a(u, 0), pb(s, t, 0) + w_M_A_G_P_b(s, u)) * g0(1, pa(s, t, 1) + w_M_A_G_P_a(u, 1), pb(s, t, 1)) * sqrt(pi / (pa(s, t, 2) + w_M_A_G_P_a(u, 2)))
def w_M_A_G_P_pre_1(s:Nat,t:Nat,u:Nat)->Real: return w_M_A_G_P_pre_0(s,t,u) if s < w_M_A_G_P_ns_ and t < w_M_A_G_P_ns_ else 0
@table(w_M_A_G_P_ns_,w_M_A_G_P_ns_,w_M_A_G_nW)
def w_M_A_G_P_pre_t(s:Nat,t:Nat,u:Nat)->Real: return w_M_A_G_P_pre_1(s,t,u)
def w_M_A_G_P_pre(s:Nat,t:Nat,u:Nat)->Real: return w_M_A_G_P_pre_t(s,t,u) if (s < w_M_A_G_P_ns_ and t < w_M_A_G_P_ns_) else w_M_A_G_P_pre_0(s,t,u)
def w_M_A_G_P_v(s: Nat, t: Nat, d: Nat, u: Nat) -> Real:
    return vr(d, pa(s, t, d) + w_M_A_G_P_a(u, d))
def w_M_A_G_P_h_0(s: Nat, t: Nat, d: Nat, n: Nat, u: Nat) -> Real:
    return w_M_A_G_P_pre(s, t, u) * He(n, w_M_A_G_P_v(s, t, d, u) * (pb(s, t, d) + w_M_A_G_P_b(s, u)), w_M_A_G_P_v(s, t, d, u)) if d == 0 else 0 if d == 2 and n % 2 == 1 else He(n, w_M_A_G_P_v(s, t, d, u) * pb(s, t, d), w_M_A_G_P_v(s, t, d, u))
def w_M_A_G_P_h_1(s:Nat,t:Nat,d:Nat,n:Nat,u:Nat)->Real: return w_M_A_G_P_h_0(s,t,d,n,u) if s < w_M_A_G_P_ns_ and t < w_M_A_G_P_ns_ and (n < shL(s) + shL(t) + 3) else 0
@table(w_M_A_G_P_ns_,w_M_A_G_P_ns_,3,19,w_M_A_G_nW)
def w_M_A_G_P_h_t(s:Nat,t:Nat,d:Nat,n:Nat,u:Nat)->Real: return w_M_A_G_P_h_1(s,t,d,n,u)
def w_M_A_G_P_h(s:Nat,t:Nat,d:Nat,n:Nat,u:Nat)->Real: return w_M_A_G_P_h_t(s,t,d,n,u) if (s < w_M_A_G_P_ns_ and t < w_M_A_G_P_ns_ and (n < shL(s) + shL(t) + 3)) else w_M_A_G_P_h_0(s,t,d,n,u)
def w_M_A_G_P_nm_D()->Nat: ...
w_M_A_G_P_nm_=w_M_A_G_P_nm_D()
def w_M_A_G_P_mom_0(s: Nat, t: Nat, i: Nat, j: Nat, k: Nat) -> Real:
    return sum((w_M_A_G_P_h(s, t, 0, i, u) * w_M_A_G_P_h(s, t, 1, j, u) * w_M_A_G_P_h(s, t, 2, k, u) for u in range(w_M_A_G_nW)))
def w_M_A_G_P_mom_1(s:Nat,t:Nat,i:Nat,j:Nat,k:Nat)->Real: return w_M_A_G_P_mom_0(s,t,i,j,k) if s < w_M_A_G_P_nm_ and t < w_M_A_G_P_nm_ and (i < 12) and (j < 14) and (k < 11) and (k % 2 == 0) and (i + j + k <= shL(s) + shL(t) + (4 if w_M_A_G_nW == 1 else 2)) else 0
@table(w_M_A_G_P_nm_,w_M_A_G_P_nm_,12,14,11)
def w_M_A_G_P_mom_t(s:Nat,t:Nat,i:Nat,j:Nat,k:Nat)->Real: return w_M_A_G_P_mom_1(s,t,i,j,k)
def w_M_A_G_P_mom(s:Nat,t:Nat,i:Nat,j:Nat,k:Nat)->Real: return w_M_A_G_P_mom_t(s,t,i,j,k) if (s < w_M_A_G_P_nm_ and t < w_M_A_G_P_nm_ and (i < 12) and (j < 14) and (k < 11) and (k % 2 == 0) and (i + j + k <= shL(s) + shL(t) + (4 if w_M_A_G_nW == 1 else 2))) else w_M_A_G_P_mom_0(s,t,i,j,k)
def w_M_A_G_P_el(s: Nat, i: Nat, j: Nat, k: Nat, t: Nat, x: Nat, y: Nat, z: Nat) -> Real:
    return 0 if (k + z) % 2 == 1 else sn(j, sum((bx(s, t, x, klo(s, t, x) + l) * w_M_A_G_P_mom(s, t, i + (klo(s, t, x) + l), j + y, k + z) for l in range(x + 1 - klo(s, t, x)))))
def w_M_A_G_P_e(p: Nat, q: Nat) -> Real:
    return w_M_A_G_P_el(psh(p), pw(p, 0), pw(p, 1), pw(p, 2), psh(q), pw(q, 0), pw(q, 1), pw(q, 2))
def w_M_A_G_P_te(p: Nat, q: Nat) -> Real:
    return sum((tco(p, j) * w_M_A_G_P_el(psh(p), tw(p, j, 0), tw(p, j, 1), tw(p, j, 2), psh(q), pw(q, 0), pw(q, 1), pw(q, 2)) for j in range(10)))
def w_M_A_G_P_tet(p: Nat, q: Nat) -> Real:
    return sum((tco(p, j) * sum((tco(q, k) * w_M_A_G_P_el(psh(p), tw(p, j, 0), tw(p, j, 1), tw(p, j, 2), psh(q), tw(q, k, 0), tw(q, k, 1), tw(q, k, 2)) for k in range(10))) for j in range(10)))
assert all((w_M_A_C_ng == 0 or w_M_A_W1_w(d) < pa(psh(w_M_A_m_gp(w_M_A_W1_mp(p))), psh(w_M_A_m_gp(q)), d) for p in range(w_M_A_W1_np) for q in range(w_M_A_m_np) for d in range(3))) # w_M_A_G wk
assert all((w_M_A_C_ng == 0 or w_M_A_W1_w(d) < pa(psh(w_M_A_m_gp(p)), psh(w_M_A_m_gp(q)), d) + w_M_A_C_W_f(u, d) for p in range(w_M_A_m_np) for q in range(w_M_A_m_np) for u in range(w_M_A_G_nW) for d in range(3))) # w_M_A_G wl
def w_M_A_G_W0_0(p: Nat, q: Nat) -> Real:
    return w_M_A_G_P_e(w_M_A_m_gp(p), w_M_A_m_gp(q))
def w_M_A_G_W0_1(p:Nat,q:Nat)->Real: return w_M_A_G_W0_0(p,q) if 0 < w_M_A_C_ng else 0
@table(w_M_A_m_np,w_M_A_m_np)
def w_M_A_G_W0_t(p:Nat,q:Nat)->Real: return w_M_A_G_W0_1(p,q)
def w_M_A_G_W0(p:Nat,q:Nat)->Real: return w_M_A_G_W0_t(p,q) if (0 < w_M_A_C_ng) else w_M_A_G_W0_0(p,q)
def w_M_A_G_nq_D()->Nat: ...
w_M_A_G_nq_=w_M_A_G_nq_D()
def w_M_A_G_W1_0(s: Nat, p: Nat) -> Real:
    return sum((w_M_A_m_B_O(s, w_M_A_m_B_lo(s) + q) * w_M_A_G_W0(p, w_M_A_m_B_lo(s) + q) for q in range(w_M_A_m_B_hi(s) - w_M_A_m_B_lo(s))))
def w_M_A_G_W1_1(s:Nat,p:Nat)->Real: return w_M_A_G_W1_0(s,p) if 0 < w_M_A_C_ng and s < w_M_A_G_nq_ else 0
@table(w_M_A_G_nq_,w_M_A_m_np)
def w_M_A_G_W1_t(s:Nat,p:Nat)->Real: return w_M_A_G_W1_1(s,p)
def w_M_A_G_W1(s:Nat,p:Nat)->Real: return w_M_A_G_W1_t(s,p) if (0 < w_M_A_C_ng and s < w_M_A_G_nq_) else w_M_A_G_W1_0(s,p)
def w_M_A_G_Wm_0(r: Nat, s: Nat) -> Real:
    return sum((w_M_A_m_B_O(r, w_M_A_m_B_lo(r) + p) * w_M_A_G_W1(s, w_M_A_m_B_lo(r) + p) for p in range(w_M_A_m_B_hi(r) - w_M_A_m_B_lo(r))))
def w_M_A_G_Wm_1(r:Nat,s:Nat)->Real: return w_M_A_G_Wm_0(r,s) if 0 < w_M_A_C_ng and r < w_M_A_G_nq_ and (s < w_M_A_G_nq_) else 0
@table(w_M_A_G_nq_,w_M_A_G_nq_)
def w_M_A_G_Wm_t(r:Nat,s:Nat)->Real: return w_M_A_G_Wm_1(r,s)
def w_M_A_G_Wm(r:Nat,s:Nat)->Real: return w_M_A_G_Wm_t(r,s) if (0 < w_M_A_C_ng and r < w_M_A_G_nq_ and (s < w_M_A_G_nq_)) else w_M_A_G_Wm_0(r,s)
def w_M_A_G_WX_0(g: Nat, r: Nat, l: Nat) -> Real:
    return (sn(w_M_A_C_sp(g), sum((w_M_A_B_et(g, l, w_M_A_B_xl(g, l) + a) * w_M_A_G_Wm(r, w_M_A_B_xl(g, l) + a) for a in range(w_M_A_B_xu(g, l) - w_M_A_B_xl(g, l))))) if l < w_M_A_no else 0) - sum((w_M_A_B_et(g, i, l) * w_M_A_G_Wm(r, i) for i in range(w_M_A_no)))
def w_M_A_G_WX_1(g:Nat,r:Nat,l:Nat)->Real: return w_M_A_G_WX_0(g,r,l) if r < w_M_A_no else 0
@table(w_M_A_C_ng,w_M_A_no,w_M_A_m_B_nv)
def w_M_A_G_WX_t(g:Nat,r:Nat,l:Nat)->Real: return w_M_A_G_WX_1(g,r,l)
def w_M_A_G_WX(g:Nat,r:Nat,l:Nat)->Real: return w_M_A_G_WX_t(g,r,l) if (r < w_M_A_no) else w_M_A_G_WX_0(g,r,l)
def w_M_A_G_WY_0(g: Nat, r: Nat, l: Nat) -> Real:
    return w_M_A_G_WX(g, r, l)
def w_M_A_G_WY_1(g:Nat,r:Nat,l:Nat)->Real: return w_M_A_G_WY_0(g,r,l) if l < w_M_A_no and r < w_M_A_G_nq_ else 0
@table(w_M_A_C_ng,w_M_A_G_nq_,w_M_A_no)
def w_M_A_G_WY_t(g:Nat,r:Nat,l:Nat)->Real: return w_M_A_G_WY_1(g,r,l)
def w_M_A_G_WY(g:Nat,r:Nat,l:Nat)->Real: return w_M_A_G_WY_t(g,r,l) if (l < w_M_A_no and r < w_M_A_G_nq_) else w_M_A_G_WY_0(g,r,l)
def w_M_A_G_FF(j: Nat, l: Nat) -> Real:
    return (sum((sn(w_M_A_C_sp(g), sum((w_M_A_B_et(g, j, w_M_A_B_xl(g, j) + a) * w_M_A_G_WY(g, w_M_A_B_xl(g, j) + a, l) for a in range(w_M_A_B_xu(g, j) - w_M_A_B_xl(g, j))))) for g in range(w_M_A_C_ng))) if j < w_M_A_no else 0) - sum((w_M_A_B_et(w_M_A_B_el(i, j) + g, i, j) * w_M_A_G_WY(w_M_A_B_el(i, j) + g, i, l) for i in range(w_M_A_no) for g in range(w_M_A_B_eh(i, j) - w_M_A_B_el(i, j))))
def w_M_A_G_M(r: Nat, j: Nat) -> Real:
    return sum((w_M_A_W1_T(r, w_M_A_W1_kl(r) + k) * w_M_A_G_c(j, w_M_A_W1_kl(r) + k) for k in range(w_M_A_W1_ku(r) - w_M_A_W1_kl(r)))) - (0 if r < j else (2 - kd(r, j)) * (w_M_A_G_FF(r, j) - sum((w_M_A_G_c(r, k) * w_M_A_G_c(j, k) for k in range(w_M_A_W1_B_nv))))) / (4 * w_M_A_G_lam) if w_M_A_m_B_sp(r) == w_M_A_m_B_sp(j) else 0
def w_M_A_D1_nD()->Nat: ...
w_M_A_D1_n=w_M_A_D1_nD()
def w_M_A_D1_k0D()->Nat: ...
w_M_A_D1_k0=w_M_A_D1_k0D()
def w_M_A_D1_nkD()->Nat: ...
w_M_A_D1_nk=w_M_A_D1_nkD()
def w_M_A_D1_n1D()->Nat: ...
w_M_A_D1_n1=w_M_A_D1_n1D()
def w_M_A_D1_wd_D()->Nat: ...
w_M_A_D1_wd_=w_M_A_D1_wd_D()
def w_M_A_D1_fi(p: Nat, d: Nat) -> Nat:
    ...
def w_M_A_D1_fs(i: Nat) -> Nat:
    ...
def w_M_A_D1_fw(i: Nat) -> Nat:
    ...
def w_M_A_D1_ks(k: Nat, e: Nat) -> Nat:
    ...
def w_M_A_D1_lp(p: Nat) -> Nat:
    ...
def w_M_A_D1_lr(r: Nat) -> Nat:
    ...
def w_M_A_D1_ok(I: Nat, x: Nat, y: Nat) -> Nat:
    ...
def w_M_A_D1_st_(I: Nat, x: Nat, e: Nat) -> Nat:
    ...
def w_M_A_D1_la_(I: Nat) -> Real:
    ...
def w_M_A_D1_re_(r: Nat) -> Nat:
    ...
def w_M_A_D1_rd_(I: Nat, r: Nat) -> Nat:
    ...
@table(w_M_A_W1_np)
def w_M_A_D1_gp(p: Nat) -> Nat:
    return w_M_A_m_gp(w_M_A_W1_mp(p))
w_M_A_D1_d0 = 0 if w_M_A_W1_X == w_M_Q_X(0) else 1
assert w_M_A_D1_n == 0 or (all((w_M_A_W1_w(d) == w_M_A_W1_w(0) for d in range(3))) and all((shX(psh(w_M_A_D1_gp(p))) == w_M_A_W1_X and all((w_M_A_D1_fi(p, d) + e < w_M_A_D1_n1 and w_M_A_D1_fs(w_M_A_D1_fi(p, d) + e) == psh(w_M_A_D1_gp(p)) and (w_M_A_D1_fw(w_M_A_D1_fi(p, d) + e) == pw(w_M_A_D1_gp(p), d) + e) for d in range(3) for e in range(2))) for p in range(w_M_A_W1_np)))) # w_M_A_D1 hp
assert all((w_M_A_D1_k0 <= w_M_R_ky(w_M_R_t0(0 + I) + t) and w_M_R_ky(w_M_R_t0(0 + I) + t) - w_M_A_D1_k0 < w_M_A_D1_nk and (w_M_A_D1_ks(w_M_R_ky(w_M_R_t0(0 + I) + t) - w_M_A_D1_k0, 0) == psh(w_M_R_p1(w_M_R_t0(0 + I) + t))) and (w_M_A_D1_ks(w_M_R_ky(w_M_R_t0(0 + I) + t) - w_M_A_D1_k0, 1) == psh(w_M_R_p2(w_M_R_t0(0 + I) + t))) and (shX(psh(w_M_R_p1(w_M_R_t0(0 + I) + t))) == w_M_A_W1_X) and (shX(psh(w_M_R_p2(w_M_R_t0(0 + I) + t))) == w_M_A_W1_X) and all((pw(w_M_R_p1(w_M_R_t0(0 + I) + t), d) < 2 and pw(w_M_R_p2(w_M_R_t0(0 + I) + t), d) < 2 for d in range(3))) for I in range(w_M_A_D1_n) for t in range(w_M_R_t0(0 + I + 1) - w_M_R_t0(0 + I)))) # w_M_A_D1 ht
assert all((w_M_A_D1_lp(w_M_A_W1_B_lo(k) + p) == w_M_A_D1_lp(k) for k in range(w_M_A_W1_B_nv) for p in range(w_M_A_W1_B_hi(k) - w_M_A_W1_B_lo(k)))) and all((w_M_A_D1_lp(w_M_A_W1_kl(r) + k) == w_M_A_D1_lr(r) for r in range(w_M_A_m_B_nv) for k in range(w_M_A_W1_ku(r) - w_M_A_W1_kl(r)))) # w_M_A_D1 hl
def w_M_A_D1_od(t: Nat, p: Nat, q: Nat, d: Nat) -> Nat:
    return (w_M_A_D1_fw(w_M_A_D1_fi(p, d) + pw(w_M_R_p1(t), d)) + w_M_A_D1_fw(w_M_A_D1_fi(q, d) + pw(w_M_R_p2(t), d))) % 2
assert all((w_M_A_D1_ok(I, w_M_A_D1_lp(p), w_M_A_D1_lp(q)) == 1 or all((w_M_A_D1_od(w_M_R_t0(0 + I) + t, p, q, 2) == 1 or w_M_A_D1_od(w_M_R_t0(0 + I) + t, p, q, 1) == 1 or (w_M_A_D1_d0 == 0 and w_M_A_D1_od(w_M_R_t0(0 + I) + t, p, q, 0) == 1) for t in range(w_M_R_t0(0 + I + 1) - w_M_R_t0(0 + I)))) for p in range(w_M_A_W1_np) for q in range(w_M_A_W1_np) for I in range(w_M_A_D1_n))) # w_M_A_D1 ho
def w_M_A_D1_al(k: Nat, h: Nat) -> Real:
    return abs(w_M_R_km_(k)) + w_M_Q_ga(w_M_R_kg(k), h)
assert all((0 < cnv(pa(w_M_A_D1_fs(i), w_M_A_D1_ks(k, 0), d) + -w_M_A_W1_w(0), pa(w_M_A_D1_fs(j), w_M_A_D1_ks(k, 1), d) + -w_M_A_W1_w(0), w_M_A_D1_al(w_M_A_D1_k0 + k, h), w_M_Q_gb(w_M_R_kg(w_M_A_D1_k0 + k), h)) for k in range(w_M_A_D1_nk) for d in range(3) for i in range(w_M_A_D1_n1) for j in range(w_M_A_D1_n1) for h in range(6))) # w_M_A_D1 cv
@table(w_M_A_D1_nk, 3, w_M_A_D1_n1, w_M_A_D1_n1, 6)
def w_M_A_D1_e1(k: Nat, d: Nat, i: Nat, j: Nat, h: Nat) -> Real:
    return 0 if (w_M_A_D1_fw(i) + w_M_A_D1_fw(j)) % 2 == 1 and w_M_A_D1_d0 <= d else (w_M_Q_gc(w_M_R_kg(w_M_A_D1_k0 + k), h) if d == 0 else 1) * k2(d, w_M_A_W1_X, pa(w_M_A_D1_fs(i), w_M_A_D1_ks(k, 0), d) + -w_M_A_W1_w(0), 0, w_M_A_W1_X, pa(w_M_A_D1_fs(j), w_M_A_D1_ks(k, 1), d) + -w_M_A_W1_w(0), 0, w_M_A_D1_al(w_M_A_D1_k0 + k, h), w_M_Q_gb(w_M_R_kg(w_M_A_D1_k0 + k), h), w_M_Q_X(0), w_M_A_D1_fw(i), w_M_A_D1_fw(j))
def w_M_A_D1_r1(t: Nat, p: Nat, q: Nat) -> Real:

    def f(k: Nat, a0: Nat, b0: Nat, a1: Nat, b1: Nat, a2: Nat, b2: Nat) -> Real:
        return sum((w_M_A_D1_e1(k, 0, a0, b0, h) * w_M_A_D1_e1(k, 1, a1, b1, h) * w_M_A_D1_e1(k, 2, a2, b2, h) for h in range(6)))
    return sn(pw(w_M_A_D1_gp(p), 1) + pw(w_M_A_D1_gp(q), 1), w_M_R_co(t)) * f(w_M_R_ky(t) - w_M_A_D1_k0, w_M_A_D1_fi(p, 0) + pw(w_M_R_p1(t), 0), w_M_A_D1_fi(q, 0) + pw(w_M_R_p2(t), 0), w_M_A_D1_fi(p, 1) + pw(w_M_R_p1(t), 1), w_M_A_D1_fi(q, 1) + pw(w_M_R_p2(t), 1), w_M_A_D1_fi(p, 2) + pw(w_M_R_p1(t), 2), w_M_A_D1_fi(q, 2) + pw(w_M_R_p2(t), 2))
def w_M_A_D1_raw_0(I: Nat, p: Nat, q: Nat) -> Real:
    return sum((w_M_A_D1_r1(w_M_R_t0(0 + I) + t, p, q) for t in range(w_M_R_t0(0 + I + 1) - w_M_R_t0(0 + I)))) if w_M_A_D1_ok(I, w_M_A_D1_lp(p), w_M_A_D1_lp(q)) == 1 else 0
def w_M_A_D1_raw_1(I:Nat,p:Nat,q:Nat)->Real: return w_M_A_D1_raw_0(I,p,q) if q < w_M_A_W1_np and w_M_A_D1_ok(I, w_M_A_D1_lp(p), w_M_A_D1_lp(q)) == 1 else 0
@table(w_M_A_D1_n,w_M_A_W1_np,w_M_A_D1_wd_)
def w_M_A_D1_raw_t(I:Nat,p:Nat,q:Nat)->Real: return w_M_A_D1_raw_1(I,p,q+(w_M_A_D1_st_(I, w_M_A_D1_lp(p), 0)))
def w_M_A_D1_raw(I:Nat,p:Nat,q:Nat)->Real:
    oo=w_M_A_D1_st_(I, w_M_A_D1_lp(p), 0)
    return w_M_A_D1_raw_t(I,p,q-(oo)) if (q < w_M_A_W1_np and w_M_A_D1_ok(I, w_M_A_D1_lp(p), w_M_A_D1_lp(q)) == 1) and (q - oo + oo)==q else w_M_A_D1_raw_0(I,p,q)
def w_M_A_D1_c1_0(I: Nat, k: Nat, q: Nat) -> Real:
    return sum((w_M_A_W1_B_O(k, w_M_A_W1_B_lo(k) + p) * w_M_A_D1_raw(I, w_M_A_W1_B_lo(k) + p, q) for p in range(w_M_A_W1_B_hi(k) - w_M_A_W1_B_lo(k)))) if w_M_A_D1_ok(I, w_M_A_D1_lp(k), w_M_A_D1_lp(q)) == 1 else 0
def w_M_A_D1_c1_1(I:Nat,k:Nat,q:Nat)->Real: return w_M_A_D1_c1_0(I,k,q) if q < w_M_A_W1_np and w_M_A_D1_ok(I, w_M_A_D1_lp(k), w_M_A_D1_lp(q)) == 1 else 0
@table(w_M_A_D1_n,w_M_A_W1_B_nv,w_M_A_D1_wd_)
def w_M_A_D1_c1_t(I:Nat,k:Nat,q:Nat)->Real: return w_M_A_D1_c1_1(I,k,q+(w_M_A_D1_st_(I, w_M_A_D1_lp(k), 0)))
def w_M_A_D1_c1(I:Nat,k:Nat,q:Nat)->Real:
    oo=w_M_A_D1_st_(I, w_M_A_D1_lp(k), 0)
    return w_M_A_D1_c1_t(I,k,q-(oo)) if (q < w_M_A_W1_np and w_M_A_D1_ok(I, w_M_A_D1_lp(k), w_M_A_D1_lp(q)) == 1) and (q - oo + oo)==q else w_M_A_D1_c1_0(I,k,q)
def w_M_A_D1_c_0(I: Nat, k: Nat, l: Nat) -> Real:
    return sum((w_M_A_W1_B_O(l, w_M_A_W1_B_lo(l) + q) * w_M_A_D1_c1(I, k, w_M_A_W1_B_lo(l) + q) for q in range(w_M_A_W1_B_hi(l) - w_M_A_W1_B_lo(l)))) if w_M_A_D1_ok(I, w_M_A_D1_lp(k), w_M_A_D1_lp(l)) == 1 else 0
def w_M_A_D1_c_1(I:Nat,k:Nat,l:Nat)->Real: return w_M_A_D1_c_0(I,k,l) if l < w_M_A_W1_B_nv and w_M_A_D1_ok(I, w_M_A_D1_lp(k), w_M_A_D1_lp(l)) == 1 else 0
@table(w_M_A_D1_n,w_M_A_W1_B_nv,w_M_A_D1_wd_)
def w_M_A_D1_c_t(I:Nat,k:Nat,l:Nat)->Real: return w_M_A_D1_c_1(I,k,l+(w_M_A_D1_st_(I, w_M_A_D1_lp(k), 0)))
def w_M_A_D1_c(I:Nat,k:Nat,l:Nat)->Real:
    oo=w_M_A_D1_st_(I, w_M_A_D1_lp(k), 0)
    return w_M_A_D1_c_t(I,k,l-(oo)) if (l < w_M_A_W1_B_nv and w_M_A_D1_ok(I, w_M_A_D1_lp(k), w_M_A_D1_lp(l)) == 1) and (l - oo + oo)==l else w_M_A_D1_c_0(I,k,l)
def w_M_A_D1_u1_0(I: Nat, r: Nat, l: Nat) -> Real:
    return sum((w_M_A_W1_T(r, w_M_A_W1_kl(r) + k) * w_M_A_D1_c(I, w_M_A_W1_kl(r) + k, l) for k in range(w_M_A_W1_ku(r) - w_M_A_W1_kl(r)))) if w_M_A_D1_ok(I, w_M_A_D1_lr(r), w_M_A_D1_lp(l)) == 1 else 0
def w_M_A_D1_u1_1(I:Nat,r:Nat,l:Nat)->Real: return w_M_A_D1_u1_0(I,r,l) if w_M_A_m_B_sp(r) == (w_M_R_sc(0 + I) + 1) // 2 and l < w_M_A_W1_B_nv and (w_M_A_D1_ok(I, w_M_A_D1_lr(r), w_M_A_D1_lp(l)) == 1) else 0
@table(w_M_A_D1_n,w_M_A_m_np,w_M_A_D1_wd_)
def w_M_A_D1_u1_t(z1:Nat,z2:Nat,z3:Nat)->Real: return w_M_A_D1_u1_1(z1,w_M_A_D1_rd_(z1, z2),z3 + w_M_A_D1_st_(z1, w_M_A_D1_lr(w_M_A_D1_rd_(z1, z2)), 0))
def w_M_A_D1_u1(I:Nat,r:Nat,l:Nat)->Real: return w_M_A_D1_u1_t(I,w_M_A_D1_re_(r),l - w_M_A_D1_st_(I, w_M_A_D1_lr(r), 0)) if (w_M_A_m_B_sp(r) == (w_M_R_sc(0 + I) + 1) // 2 and l < w_M_A_W1_B_nv and (w_M_A_D1_ok(I, w_M_A_D1_lr(r), w_M_A_D1_lp(l)) == 1)) and (w_M_A_D1_rd_(I, w_M_A_D1_re_(r)))==r and (l - w_M_A_D1_st_(I, w_M_A_D1_lr(r), 0) + w_M_A_D1_st_(I, w_M_A_D1_lr(w_M_A_D1_rd_(I, w_M_A_D1_re_(r))), 0))==l else w_M_A_D1_u1_0(I,r,l)
def w_M_A_D1_u(I: Nat, r: Nat, s: Nat) -> Real:
    return (sum((w_M_A_W1_T(s, w_M_A_W1_kl(s) + l) * w_M_A_D1_u1(I, r, w_M_A_W1_kl(s) + l) for l in range(w_M_A_W1_ku(s) - w_M_A_W1_kl(s)))) if w_M_A_D1_ok(I, w_M_A_D1_lr(r), w_M_A_D1_lr(s)) == 1 else 0) if w_M_A_m_B_sp(r) == (w_M_R_sc(0 + I) + 1) // 2 and w_M_A_m_B_sp(s) == w_M_R_sc(0 + I) // 2 else 0
assert all((0 < cnv(pa(psh(w_M_R_p1(w_M_R_t0(0 + I) + t)), psh(w_M_R_p1(w_M_R_t0(0 + I) + v)), d) + -w_M_A_W1_w(0), pa(psh(w_M_R_p2(w_M_R_t0(0 + I) + t)), psh(w_M_R_p2(w_M_R_t0(0 + I) + v)), d) + -w_M_A_W1_w(0), w_M_A_D1_al(w_M_R_ky(w_M_R_t0(0 + I) + t), h) + w_M_A_D1_al(w_M_R_ky(w_M_R_t0(0 + I) + v), e), w_M_Q_gb(w_M_R_kg(w_M_R_ky(w_M_R_t0(0 + I) + t)), h) + w_M_Q_gb(w_M_R_kg(w_M_R_ky(w_M_R_t0(0 + I) + v)), e)) for I in range(w_M_A_D1_n) for t in range(w_M_R_t0(0 + I + 1) - w_M_R_t0(0 + I)) for h in range(6) for v in range(w_M_R_t0(0 + I + 1) - w_M_R_t0(0 + I)) for e in range(6) for d in range(3))) # w_M_A_D1 cu
def w_M_A_D1_uu(I: Nat) -> Real:
    return sum((w_M_R_co(w_M_R_t0(0 + I) + t) * w_M_Q_gc(w_M_R_kg(w_M_R_ky(w_M_R_t0(0 + I) + t)), h) * (w_M_R_co(w_M_R_t0(0 + I) + v) * w_M_Q_gc(w_M_R_kg(w_M_R_ky(w_M_R_t0(0 + I) + v)), e)) * w_O_eri(w_M_R_p1(w_M_R_t0(0 + I) + t), w_M_R_p1(w_M_R_t0(0 + I) + v), w_M_R_p2(w_M_R_t0(0 + I) + t), w_M_R_p2(w_M_R_t0(0 + I) + v), -w_M_A_W1_w(0), w_M_A_D1_al(w_M_R_ky(w_M_R_t0(0 + I) + t), h) + w_M_A_D1_al(w_M_R_ky(w_M_R_t0(0 + I) + v), e), w_M_Q_gb(w_M_R_kg(w_M_R_ky(w_M_R_t0(0 + I) + t)), h) + w_M_Q_gb(w_M_R_kg(w_M_R_ky(w_M_R_t0(0 + I) + v)), e), w_M_Q_X(0)) for t in range(w_M_R_t0(0 + I + 1) - w_M_R_t0(0 + I)) for h in range(6) for v in range(w_M_R_t0(0 + I + 1) - w_M_R_t0(0 + I)) for e in range(6)))
w_M_A_D1_tl = show(sum((2 * w_M_R_mm(w_M_R_sc(0 + I)) * ((w_M_A_D1_uu(I) - sum((w_M_A_D1_c(I, k, l) ** 2 for k in range(w_M_A_W1_B_nv) for l in range(w_M_A_W1_B_nv)))) / (4 * pos(w_M_A_D1_la_(I)))) for I in range(w_M_A_D1_n))))
def w_M_A_D1_ls(s: Nat) -> Real:
    return sum((2 * w_M_R_mm(w_M_R_sc(0 + I)) * pos(w_M_A_D1_la_(I)) * (kd((w_M_R_sc(0 + I) + 1) // 2, s) + kd(w_M_R_sc(0 + I) // 2, s)) for I in range(w_M_A_D1_n)))
w_M_A_i1 = 0 + w_M_A_D1_n
def w_M_A_D2_nD()->Nat: ...
w_M_A_D2_n=w_M_A_D2_nD()
def w_M_A_D2_k0D()->Nat: ...
w_M_A_D2_k0=w_M_A_D2_k0D()
def w_M_A_D2_nkD()->Nat: ...
w_M_A_D2_nk=w_M_A_D2_nkD()
def w_M_A_D2_n1D()->Nat: ...
w_M_A_D2_n1=w_M_A_D2_n1D()
def w_M_A_D2_wd_D()->Nat: ...
w_M_A_D2_wd_=w_M_A_D2_wd_D()
def w_M_A_D2_fi(p: Nat, d: Nat) -> Nat:
    ...
def w_M_A_D2_fs(i: Nat) -> Nat:
    ...
def w_M_A_D2_fw(i: Nat) -> Nat:
    ...
def w_M_A_D2_ks(k: Nat, e: Nat) -> Nat:
    ...
def w_M_A_D2_lp(p: Nat) -> Nat:
    ...
def w_M_A_D2_lr(r: Nat) -> Nat:
    ...
def w_M_A_D2_ok(I: Nat, x: Nat, y: Nat) -> Nat:
    ...
def w_M_A_D2_st_(I: Nat, x: Nat, e: Nat) -> Nat:
    ...
def w_M_A_D2_la_(I: Nat) -> Real:
    ...
def w_M_A_D2_re_(r: Nat) -> Nat:
    ...
def w_M_A_D2_rd_(I: Nat, r: Nat) -> Nat:
    ...
@table(w_M_A_W2_np)
def w_M_A_D2_gp(p: Nat) -> Nat:
    return w_M_A_m_gp(w_M_A_W2_mp(p))
w_M_A_D2_d0 = 0 if w_M_A_W2_X == w_M_Q_X(0) else 1
assert w_M_A_D2_n == 0 or (all((w_M_A_W2_w(d) == w_M_A_W2_w(0) for d in range(3))) and all((shX(psh(w_M_A_D2_gp(p))) == w_M_A_W2_X and all((w_M_A_D2_fi(p, d) + e < w_M_A_D2_n1 and w_M_A_D2_fs(w_M_A_D2_fi(p, d) + e) == psh(w_M_A_D2_gp(p)) and (w_M_A_D2_fw(w_M_A_D2_fi(p, d) + e) == pw(w_M_A_D2_gp(p), d) + e) for d in range(3) for e in range(2))) for p in range(w_M_A_W2_np)))) # w_M_A_D2 hp
assert all((w_M_A_D2_k0 <= w_M_R_ky(w_M_R_t0(w_M_A_i1 + I) + t) and w_M_R_ky(w_M_R_t0(w_M_A_i1 + I) + t) - w_M_A_D2_k0 < w_M_A_D2_nk and (w_M_A_D2_ks(w_M_R_ky(w_M_R_t0(w_M_A_i1 + I) + t) - w_M_A_D2_k0, 0) == psh(w_M_R_p1(w_M_R_t0(w_M_A_i1 + I) + t))) and (w_M_A_D2_ks(w_M_R_ky(w_M_R_t0(w_M_A_i1 + I) + t) - w_M_A_D2_k0, 1) == psh(w_M_R_p2(w_M_R_t0(w_M_A_i1 + I) + t))) and (shX(psh(w_M_R_p1(w_M_R_t0(w_M_A_i1 + I) + t))) == w_M_A_W2_X) and (shX(psh(w_M_R_p2(w_M_R_t0(w_M_A_i1 + I) + t))) == w_M_A_W2_X) and all((pw(w_M_R_p1(w_M_R_t0(w_M_A_i1 + I) + t), d) < 2 and pw(w_M_R_p2(w_M_R_t0(w_M_A_i1 + I) + t), d) < 2 for d in range(3))) for I in range(w_M_A_D2_n) for t in range(w_M_R_t0(w_M_A_i1 + I + 1) - w_M_R_t0(w_M_A_i1 + I)))) # w_M_A_D2 ht
assert all((w_M_A_D2_lp(w_M_A_W2_B_lo(k) + p) == w_M_A_D2_lp(k) for k in range(w_M_A_W2_B_nv) for p in range(w_M_A_W2_B_hi(k) - w_M_A_W2_B_lo(k)))) and all((w_M_A_D2_lp(w_M_A_W2_kl(r) + k) == w_M_A_D2_lr(r) for r in range(w_M_A_m_B_nv) for k in range(w_M_A_W2_ku(r) - w_M_A_W2_kl(r)))) # w_M_A_D2 hl
def w_M_A_D2_od(t: Nat, p: Nat, q: Nat, d: Nat) -> Nat:
    return (w_M_A_D2_fw(w_M_A_D2_fi(p, d) + pw(w_M_R_p1(t), d)) + w_M_A_D2_fw(w_M_A_D2_fi(q, d) + pw(w_M_R_p2(t), d))) % 2
assert all((w_M_A_D2_ok(I, w_M_A_D2_lp(p), w_M_A_D2_lp(q)) == 1 or all((w_M_A_D2_od(w_M_R_t0(w_M_A_i1 + I) + t, p, q, 2) == 1 or w_M_A_D2_od(w_M_R_t0(w_M_A_i1 + I) + t, p, q, 1) == 1 or (w_M_A_D2_d0 == 0 and w_M_A_D2_od(w_M_R_t0(w_M_A_i1 + I) + t, p, q, 0) == 1) for t in range(w_M_R_t0(w_M_A_i1 + I + 1) - w_M_R_t0(w_M_A_i1 + I)))) for p in range(w_M_A_W2_np) for q in range(w_M_A_W2_np) for I in range(w_M_A_D2_n))) # w_M_A_D2 ho
# Left out here: 11 repetitive lines, which define w_M_A_D2_al, w_M_A_D2_e1, w_M_A_D2_r1.

def w_M_A_D2_raw_0(I: Nat, p: Nat, q: Nat) -> Real:
    return sum((w_M_A_D2_r1(w_M_R_t0(w_M_A_i1 + I) + t, p, q) for t in range(w_M_R_t0(w_M_A_i1 + I + 1) - w_M_R_t0(w_M_A_i1 + I)))) if w_M_A_D2_ok(I, w_M_A_D2_lp(p), w_M_A_D2_lp(q)) == 1 else 0
# Left out here: 24 repetitive lines, which define w_M_A_D2_raw_1, w_M_A_D2_raw_t, w_M_A_D2_raw, w_M_A_D2_c1_0, w_M_A_D2_c1_1, w_M_A_D2_c1_t, w_M_A_D2_c1, w_M_A_D2_c_0, w_M_A_D2_c_1, w_M_A_D2_c_t, w_M_A_D2_c, w_M_A_D2_u1_0.

def w_M_A_D2_u1_1(I:Nat,r:Nat,l:Nat)->Real: return w_M_A_D2_u1_0(I,r,l) if w_M_A_m_B_sp(r) == (w_M_R_sc(w_M_A_i1 + I) + 1) // 2 and l < w_M_A_W2_B_nv and (w_M_A_D2_ok(I, w_M_A_D2_lr(r), w_M_A_D2_lp(l)) == 1) else 0
@table(w_M_A_D2_n,w_M_A_m_np,w_M_A_D2_wd_)
def w_M_A_D2_u1_t(z1:Nat,z2:Nat,z3:Nat)->Real: return w_M_A_D2_u1_1(z1,w_M_A_D2_rd_(z1, z2),z3 + w_M_A_D2_st_(z1, w_M_A_D2_lr(w_M_A_D2_rd_(z1, z2)), 0))
def w_M_A_D2_u1(I:Nat,r:Nat,l:Nat)->Real: return w_M_A_D2_u1_t(I,w_M_A_D2_re_(r),l - w_M_A_D2_st_(I, w_M_A_D2_lr(r), 0)) if (w_M_A_m_B_sp(r) == (w_M_R_sc(w_M_A_i1 + I) + 1) // 2 and l < w_M_A_W2_B_nv and (w_M_A_D2_ok(I, w_M_A_D2_lr(r), w_M_A_D2_lp(l)) == 1)) and (w_M_A_D2_rd_(I, w_M_A_D2_re_(r)))==r and (l - w_M_A_D2_st_(I, w_M_A_D2_lr(r), 0) + w_M_A_D2_st_(I, w_M_A_D2_lr(w_M_A_D2_rd_(I, w_M_A_D2_re_(r))), 0))==l else w_M_A_D2_u1_0(I,r,l)
def w_M_A_D2_u(I: Nat, r: Nat, s: Nat) -> Real:
    return (sum((w_M_A_W2_T(s, w_M_A_W2_kl(s) + l) * w_M_A_D2_u1(I, r, w_M_A_W2_kl(s) + l) for l in range(w_M_A_W2_ku(s) - w_M_A_W2_kl(s)))) if w_M_A_D2_ok(I, w_M_A_D2_lr(r), w_M_A_D2_lr(s)) == 1 else 0) if w_M_A_m_B_sp(r) == (w_M_R_sc(w_M_A_i1 + I) + 1) // 2 and w_M_A_m_B_sp(s) == w_M_R_sc(w_M_A_i1 + I) // 2 else 0
assert all((0 < cnv(pa(psh(w_M_R_p1(w_M_R_t0(w_M_A_i1 + I) + t)), psh(w_M_R_p1(w_M_R_t0(w_M_A_i1 + I) + v)), d) + -w_M_A_W2_w(0), pa(psh(w_M_R_p2(w_M_R_t0(w_M_A_i1 + I) + t)), psh(w_M_R_p2(w_M_R_t0(w_M_A_i1 + I) + v)), d) + -w_M_A_W2_w(0), w_M_A_D2_al(w_M_R_ky(w_M_R_t0(w_M_A_i1 + I) + t), h) + w_M_A_D2_al(w_M_R_ky(w_M_R_t0(w_M_A_i1 + I) + v), e), w_M_Q_gb(w_M_R_kg(w_M_R_ky(w_M_R_t0(w_M_A_i1 + I) + t)), h) + w_M_Q_gb(w_M_R_kg(w_M_R_ky(w_M_R_t0(w_M_A_i1 + I) + v)), e)) for I in range(w_M_A_D2_n) for t in range(w_M_R_t0(w_M_A_i1 + I + 1) - w_M_R_t0(w_M_A_i1 + I)) for h in range(6) for v in range(w_M_R_t0(w_M_A_i1 + I + 1) - w_M_R_t0(w_M_A_i1 + I)) for e in range(6) for d in range(3))) # w_M_A_D2 cu
def w_M_A_D2_uu(I: Nat) -> Real:
    return sum((w_M_R_co(w_M_R_t0(w_M_A_i1 + I) + t) * w_M_Q_gc(w_M_R_kg(w_M_R_ky(w_M_R_t0(w_M_A_i1 + I) + t)), h) * (w_M_R_co(w_M_R_t0(w_M_A_i1 + I) + v) * w_M_Q_gc(w_M_R_kg(w_M_R_ky(w_M_R_t0(w_M_A_i1 + I) + v)), e)) * w_O_eri(w_M_R_p1(w_M_R_t0(w_M_A_i1 + I) + t), w_M_R_p1(w_M_R_t0(w_M_A_i1 + I) + v), w_M_R_p2(w_M_R_t0(w_M_A_i1 + I) + t), w_M_R_p2(w_M_R_t0(w_M_A_i1 + I) + v), -w_M_A_W2_w(0), w_M_A_D2_al(w_M_R_ky(w_M_R_t0(w_M_A_i1 + I) + t), h) + w_M_A_D2_al(w_M_R_ky(w_M_R_t0(w_M_A_i1 + I) + v), e), w_M_Q_gb(w_M_R_kg(w_M_R_ky(w_M_R_t0(w_M_A_i1 + I) + t)), h) + w_M_Q_gb(w_M_R_kg(w_M_R_ky(w_M_R_t0(w_M_A_i1 + I) + v)), e), w_M_Q_X(0)) for t in range(w_M_R_t0(w_M_A_i1 + I + 1) - w_M_R_t0(w_M_A_i1 + I)) for h in range(6) for v in range(w_M_R_t0(w_M_A_i1 + I + 1) - w_M_R_t0(w_M_A_i1 + I)) for e in range(6)))
w_M_A_D2_tl = show(sum((2 * w_M_R_mm(w_M_R_sc(w_M_A_i1 + I)) * ((w_M_A_D2_uu(I) - sum((w_M_A_D2_c(I, k, l) ** 2 for k in range(w_M_A_W2_B_nv) for l in range(w_M_A_W2_B_nv)))) / (4 * pos(w_M_A_D2_la_(I)))) for I in range(w_M_A_D2_n))))
def w_M_A_D2_ls(s: Nat) -> Real:
    return sum((2 * w_M_R_mm(w_M_R_sc(w_M_A_i1 + I)) * pos(w_M_A_D2_la_(I)) * (kd((w_M_R_sc(w_M_A_i1 + I) + 1) // 2, s) + kd(w_M_R_sc(w_M_A_i1 + I) // 2, s)) for I in range(w_M_A_D2_n)))
w_M_A_nI = w_M_A_D1_n + w_M_A_D2_n
assert 0 <= w_M_A_z and (w_M_A_nw == 2 or (w_M_A_nw == 1 and w_M_A_L2 == 0)) and all((w_M_A_G_lam + w_M_A_D1_ls(s) <= w_M_A_L1 and w_M_A_D2_ls(s) <= w_M_A_L2 for s in range(2))) # w_M_A ok
assert all((w_M_A_hi(I) < w_M_A_no and w_M_A_hj(I) < w_M_A_hi(I) and (w_M_A_ir(w_M_A_hi(I), w_M_A_hj(I), 0) <= I) and (I < w_M_A_ir(w_M_A_hi(I), w_M_A_hj(I), 1)) for I in range(w_M_A_nI))) # w_M_A hI
def w_M_A_UD(I: Nat, p: Nat, q: Nat) -> Real:
    return 2 * w_M_R_mm(w_M_R_sc(0 + I)) * (w_M_A_D1_u(I, p, q) if I < w_M_A_D1_n else w_M_A_D2_u(I - w_M_A_D1_n, p, q)) - (sum((w_M_R_wt(0 + I, 0 + J) if w_M_A_hi(J) == p and w_M_A_hj(J) == q else 0 for J in range(w_M_A_nI))) if p < w_M_A_no and q < w_M_A_no else 0)
def w_M_A_U(i: Nat, j: Nat, p: Nat, q: Nat) -> Real:
    return w_M_A_B_U(i, j, p, q) + sum((w_M_A_UD(w_M_A_ir(i, j, 0) + I, p, q) if w_M_A_hi(w_M_A_ir(i, j, 0) + I) == i and w_M_A_hj(w_M_A_ir(i, j, 0) + I) == j else 0 for I in range(min(w_M_A_ir(i, j, 1), w_M_A_nI) - w_M_A_ir(i, j, 0))))
assert all((w_M_A_bl(i, j, w_M_A_no + p) <= w_M_A_no + q and w_M_A_no + q < w_M_A_bu(i, j, w_M_A_no + p) or w_M_A_U(i, j, w_M_A_no + p, w_M_A_no + q) == 0 for p in range(w_M_A_m_B_nv - w_M_A_no) for i in range(w_M_A_no) for j in range(i) for q in range(w_M_A_m_B_nv - w_M_A_no))) # w_M_A uz
def w_M_A_T_nkD()->Nat: ...
w_M_A_T_nk=w_M_A_T_nkD()
def w_M_A_T_ep_(p: Nat) -> Real:
    ...
def w_M_A_T_X_(i: Nat, j: Nat, a: Nat) -> Nat:
    ...
def w_M_A_T_y_(i: Nat, j: Nat, k: Nat) -> Real:
    ...
def w_M_A_T_th_(i: Nat, j: Nat, k: Nat) -> Real:
    ...
def w_M_A_T_d_(i: Nat, j: Nat) -> Real:
    ...
def w_M_A_T_fl(i: Nat, j: Nat) -> Nat:
    ...
def w_M_A_T_fc(i: Nat, j: Nat, k: Nat) -> Nat:
    ...
@table(w_M_A_m_B_nv)
def w_M_A_T_ep(p: Nat) -> Real:
    return pos(w_M_A_T_ep_(p))
@table(256)
def w_M_A_T_lg(k: Nat) -> Real:
    return pos(0.84 ** k)
def w_M_A_T_X(i: Nat, j: Nat, a: Nat) -> Real:
    return w_M_A_T_lg(w_M_A_T_X_(i, j, a))
assert all((w_M_A_no <= w_M_A_bl(i, j, w_M_A_no + a) and w_M_A_bu(i, j, w_M_A_no + a) <= w_M_A_m_B_nv and all((w_M_A_bl(i, j, w_M_A_bl(i, j, w_M_A_no + a) + b) <= w_M_A_no + a and w_M_A_no + a < w_M_A_bu(i, j, w_M_A_bl(i, j, w_M_A_no + a) + b) and (w_M_A_cls(w_M_A_bl(i, j, w_M_A_no + a) + b) == w_M_A_cls(w_M_A_bl(i, j, w_M_A_no + a))) for b in range(w_M_A_bu(i, j, w_M_A_no + a) - w_M_A_bl(i, j, w_M_A_no + a)))) for i in range(w_M_A_no) for j in range(i) for a in range(w_M_A_m_B_nv - w_M_A_no))) # w_M_A_T mask
def w_M_A_T_t_0(i: Nat, j: Nat, a: Nat, b: Nat) -> Real:
    return (w_M_A_U(i, j, a, b) - w_M_A_U(i, j, b, a)) / (2 * (w_M_A_T_ep(i) + w_M_A_T_ep(j) + w_M_A_T_ep(a) + w_M_A_T_ep(b))) if w_M_A_bl(i, j, a) <= b and b < w_M_A_bu(i, j, a) else 0
def w_M_A_T_t_1(i:Nat,j:Nat,a:Nat,b:Nat)->Real: return w_M_A_T_t_0(i,j,a,b) if j < i and b < w_M_A_bu(i, j, a) else 0
@table(w_M_A_no,w_M_A_no - 1,w_M_A_nq,w_M_A_wd)
def w_M_A_T_t_t(i:Nat,j:Nat,a:Nat,b:Nat)->Real: return w_M_A_T_t_1(i,j,a,b+(w_M_A_bl(i, j, a)))
def w_M_A_T_t(i:Nat,j:Nat,a:Nat,b:Nat)->Real:
    oo=w_M_A_bl(i, j, a)
    return w_M_A_T_t_t(i,j,a,b-(oo)) if (j < i and b < w_M_A_bu(i, j, a)) and (b - oo + oo)==b else w_M_A_T_t_0(i,j,a,b)
@table(w_M_A_no, w_M_A_m_B_nv)
def w_M_A_T_X1(i: Nat, a: Nat) -> Real:
    return sum((w_M_A_T_X(i, j, a) for j in range(w_M_A_no)))
@table(w_M_A_no, w_M_A_no)
def w_M_A_T_X2(i: Nat, j: Nat) -> Real:
    return sum((w_M_A_T_X(i, j, w_M_A_no + a) for a in range(w_M_A_m_B_nv - w_M_A_no)))
def w_M_A_T_la(i: Nat, j: Nat, a: Nat) -> Real:
    return (w_M_A_T_ep(a) + w_M_A_T_ep(i)) * w_M_A_T_X1(i, a) / w_M_A_T_X(i, j, a) + w_M_A_T_ep(i) / 4 * w_M_A_T_X2(i, j) / w_M_A_T_X(i, j, a) - w_M_A_T_ep(a) / 2 - w_M_A_T_ep(i)
@table(w_M_A_no, w_M_A_no, w_M_A_m_B_nv)
def w_M_A_T_lam(i: Nat, j: Nat, a: Nat) -> Real:
    return w_M_A_T_la(i, j, a) + w_M_A_T_la(j, i, a)
def w_M_A_T_E4(i: Nat, j: Nat, k: Nat, l: Nat) -> Real:
    return sum((w_M_A_T_ep(w_M_A_no + a) * sum((w_M_A_T_t(i, j, w_M_A_no + a, max(w_M_A_bl(i, j, w_M_A_no + a), w_M_A_bl(k, l, w_M_A_no + a)) + b) * w_M_A_T_t(k, l, w_M_A_no + a, max(w_M_A_bl(i, j, w_M_A_no + a), w_M_A_bl(k, l, w_M_A_no + a)) + b) for b in range(min(w_M_A_bu(i, j, w_M_A_no + a), w_M_A_bu(k, l, w_M_A_no + a)) - max(w_M_A_bl(i, j, w_M_A_no + a), w_M_A_bl(k, l, w_M_A_no + a))))) for a in range(w_M_A_m_B_nv - w_M_A_no)))
w_M_A_T_c2 = show(sum(((w_M_A_T_ep(i) + w_M_A_T_ep(j)) / 2 * sum((w_M_A_T_t(i, j, w_M_A_no + a, w_M_A_bl(i, j, w_M_A_no + a) + b) ** 2 for a in range(w_M_A_m_B_nv - w_M_A_no) for b in range(w_M_A_bu(i, j, w_M_A_no + a) - w_M_A_bl(i, j, w_M_A_no + a)))) for i in range(w_M_A_no) for j in range(i))))
@table(w_M_A_no, w_M_A_no, w_M_A_no, w_M_A_no)
def w_M_A_T_O(i: Nat, j: Nat, k: Nat, l: Nat) -> Real:
    return w_M_A_U(i, j, k, l) - (w_M_A_T_E4(i, j, k, l) if l < k else 0) if j < i else 0
def w_M_A_T_OA(i: Nat, j: Nat, k: Nat, l: Nat) -> Real:
    return (w_M_A_T_O(i, j, k, l) - w_M_A_T_O(j, i, k, l) - w_M_A_T_O(i, j, l, k) + w_M_A_T_O(j, i, l, k)) / 4
assert psd(w_M_A_no * w_M_A_no, lambda p, q: w_M_A_T_OA(p // w_M_A_no, p % w_M_A_no, q // w_M_A_no, q % w_M_A_no) + kd(p, q) * ((pos(w_M_A_T_d_(p // w_M_A_no, p % w_M_A_no)) + pos(w_M_A_T_d_(p % w_M_A_no, p // w_M_A_no))) / 2)) # w_M_A_T hh
def w_M_A_T_f_0(i: Nat, j: Nat, k: Nat, a: Nat) -> Real:
    return w_M_A_U(i, j, a, k) - w_M_A_U(i, j, k, a)
def w_M_A_T_f_1(i:Nat,j:Nat,k:Nat,a:Nat)->Real: return w_M_A_T_f_0(i,j,k,a) if j < i and k < w_M_A_T_nk and (w_M_A_no <= a) else 0
@table(w_M_A_no,w_M_A_no,w_M_A_T_nk,w_M_A_m_B_nv)
def w_M_A_T_f_t(i:Nat,j:Nat,k:Nat,a:Nat)->Real: return w_M_A_T_f_1(i,j,k,a)
def w_M_A_T_f(i:Nat,j:Nat,k:Nat,a:Nat)->Real: return w_M_A_T_f_t(i,j,k,a) if (j < i and k < w_M_A_T_nk and (w_M_A_no <= a)) else w_M_A_T_f_0(i,j,k,a)
assert w_M_A_T_nk <= w_M_A_no and all((k < w_M_A_T_nk and w_M_A_cls(w_M_A_no + a) == w_M_A_T_fc(i, j, k) or w_M_A_T_f(i, j, k, w_M_A_no + a) == 0 for i in range(w_M_A_no) for j in range(i) for k in range(w_M_A_no) for a in range(w_M_A_m_B_nv - w_M_A_no))) # w_M_A_T fz
@table(w_M_A_no, w_M_A_no, w_M_A_T_nk)
def w_M_A_T_w1(i: Nat, j: Nat, k: Nat) -> Real:
    return min(pos(w_M_A_T_th_(i, j, k)), 1) / pos(w_M_A_T_y_(i, j, k)) / 2
def w_M_A_T_w2_0(i: Nat, j: Nat, k: Nat) -> Real:
    return (1 - min(pos(w_M_A_T_th_(i, j, k)), 1)) / pos(w_M_A_T_y_(i, j, k)) / 2 * sum((w_M_A_T_f(i, j, k, w_M_A_no + a) ** 2 for a in range(w_M_A_m_B_nv - w_M_A_no)))
def w_M_A_T_w2_1(i:Nat,j:Nat,k:Nat)->Real: return w_M_A_T_w2_0(i,j,k) if j < i else 0
@table(w_M_A_no,w_M_A_no,w_M_A_T_nk)
def w_M_A_T_w2_t(i:Nat,j:Nat,k:Nat)->Real: return w_M_A_T_w2_1(i,j,k)
def w_M_A_T_w2(i:Nat,j:Nat,k:Nat)->Real: return w_M_A_T_w2_t(i,j,k) if (j < i) else w_M_A_T_w2_0(i,j,k)
def w_M_A_T_d3(h: Nat) -> Real:
    return sum((kd(k, h) * (pos(w_M_A_T_y_(i, j, k)) / 2) + kd(i if w_M_A_T_fl(i, j) == 0 else j, h) * w_M_A_T_w2(i, j, k) for i in range(w_M_A_no) for j in range(i) for k in range(w_M_A_T_nk)))
def w_M_A_T_Nh(j: Nat, l: Nat) -> Real:
    return 4 * sum((w_M_A_T_OA(i, j, i, l) for i in range(w_M_A_no))) + kd(j, l) * (w_M_A_T_ep(j) + sum((pos(w_M_A_T_d_(j, i)) for i in range(w_M_A_no))) + w_M_A_T_d3(j))
def w_M_A_T_Mx(h: Nat, a: Nat) -> Real:
    return sum(((kd(i, h) * kd(k, j) - kd(j, h) * kd(k, i)) * w_M_A_T_f(i, j, k, a) for i in range(w_M_A_no) for j in range(i) for k in range(w_M_A_T_nk)))
def w_M_A_T_P1(b: Nat, c: Nat) -> Real:
    return sum((w_M_A_T_lam(i, j, w_M_A_bl(i, j, b) + a) * (w_M_A_T_t(i, j, b, w_M_A_bl(i, j, b) + a) * w_M_A_T_t(i, j, c, w_M_A_bl(i, j, b) + a)) for i in range(w_M_A_no) for j in range(i) for a in range(w_M_A_bu(i, j, b) - w_M_A_bl(i, j, b))))
def w_M_A_T_P2(b: Nat, c: Nat) -> Real:
    return sum((w_M_A_T_w1(i, j, k) * (w_M_A_T_f(i, j, k, b) * w_M_A_T_f(i, j, k, c)) for i in range(w_M_A_no) for j in range(i) for k in range(w_M_A_T_nk)))
@table(w_M_A_m_B_nv, w_M_A_m_B_nv)
def w_M_A_T_M(p: Nat, q: Nat) -> Real:
    return (w_M_A_T_Nh(p, q) if q < w_M_A_no else w_M_A_T_Mx(p, q)) if p < w_M_A_no else 0 if q < w_M_A_no or p < q or w_M_A_cls(p) != w_M_A_cls(q) else -((2 - kd(p, q)) * (w_M_A_T_P1(p, q) + w_M_A_T_P2(p, q)) + kd(p, q) * w_M_A_T_ep(p))
w_M_A_T_cst = show(2 * sum((w_M_A_T_OA(i, j, i, j) for i in range(w_M_A_no) for j in range(w_M_A_no))) - sum((w_M_A_T_Nh(i, i) for i in range(w_M_A_no))) - w_M_A_T_c2)
@table(w_M_A_m_B_nv, w_M_A_m_B_nv)
def w_M_A_Mm(r: Nat, s: Nat) -> Real:
    return w_M_A_T_M(r, s) + w_M_A_B_M(r, s) + w_M_A_G_M(r, s) + w_M_A_L1 * (kd(w_M_A_m_B_sp(r), w_M_A_m_B_sp(s)) * w_M_A_W1_TT_C(r, s)) + w_M_A_L2 * (kd(w_M_A_m_B_sp(r), w_M_A_m_B_sp(s)) * w_M_A_W2_TT_C(r, s)) + w_M_A_z * (kd(r, s) * kd(w_M_A_m_B_sp(r), 0))
assert all((w_M_A_m_B_sp(r) == w_M_A_m_B_sp(s) or w_M_A_Mm(r, s) == 0 for r in range(w_M_A_m_B_nv) for s in range(w_M_A_m_B_nv))) # w_M_A mz
@table(w_M_A_m_np, w_M_A_m_B_nv)
def w_M_A_Y(q: Nat, r: Nat) -> Real:
    return sum((w_M_A_m_B_O(s, q) * w_M_A_Mm(r, s) if w_M_A_m_B_sp(r) == w_M_A_m_B_sp(s) and w_M_A_m_B_lo(s) <= q and (q < w_M_A_m_B_hi(s)) else 0 for s in range(w_M_A_m_B_nv)))
@table(2, w_M_A_m_np, w_M_A_m_np)
def w_M_A_ML(s: Nat, p: Nat, q: Nat) -> Real:
    return sum((w_M_A_m_B_O(r, p) * w_M_A_Y(q, r) if w_M_A_m_B_sp(r) == s and w_M_A_m_B_lo(r) <= p and (p < w_M_A_m_B_hi(r)) else 0 for r in range(w_M_A_m_B_nv)))
assert all((w_M_A_m_gp(p) < nPr and w_M_A_ig(w_M_A_m_gp(p)) == p for p in range(w_M_A_m_np))) and all((w_M_A_m_np <= w_M_A_ig(P) or w_M_A_m_gp(w_M_A_ig(P)) == P for P in range(nPr))) # w_M_A hg
def w_M_A_M(s: Nat, p: Nat, q: Nat) -> Real:
    return w_M_M0(s, p, q) + ((w_M_A_ML(s, w_M_A_ig(p), w_M_A_ig(q)) if w_M_A_ig(q) < w_M_A_m_np else 0) if w_M_A_ig(p) < w_M_A_m_np else 0)
def w_M_A_fw(t: Nat, j: Nat) -> Real:
    return (w_M_A_W1_w(j) if j < 3 else -w_M_A_L1 if j == 3 else w_M_A_W1_X) if t == 0 else w_M_A_W2_w(j) if j < 3 else -w_M_A_L2 if j == 3 else w_M_A_W2_X
w_M_A_F1_n = w_M_A_C_U_n + w_M_A_nw
@table(w_M_A_F1_n, 5)
def w_M_A_F1_f(t: Nat, j: Nat) -> Real:
    return w_M_A_C_U_f(t, j) if t < w_M_A_C_U_n else w_M_A_fw(t - w_M_A_C_U_n, j)
w_M_A_F_n = 0 + w_M_A_F1_n
@table(w_M_A_F_n, 5)
def w_M_A_F_f(t: Nat, j: Nat) -> Real:
    return one(t, j) if t < 0 else w_M_A_F1_f(t - 0, j)
w_M_A_k1 = 0 + w_M_A_C_nk
w_M_A_i2 = 0 + w_M_A_nI
w_M_A_z1 = w_M_z0 + w_M_A_z
w_M_A_cst = show(w_M_z0 + w_M_A_C_cst + w_M_A_B_cst + w_M_A_T_cst - w_M_A_D1_tl - w_M_A_D2_tl - show(sum((abs(w_M_R_wt(I, 0 + J) + w_M_R_wt(0 + J, I)) for I in range(0) for J in range(w_M_A_nI)))))
w_M_kA = w_M_A_k1
w_M_iA = w_M_A_i2
w_M_zA = w_M_A_z1
w_M_cA = w_M_A_cst
w_M_nA = w_M_A_F_n
def w_M_fA(t: Nat, j: Nat) -> Real:
    return w_M_A_F_f(t, j)
def w_M_MA(s: Nat, p: Nat, q: Nat) -> Real:
    return w_M_A_M(s, p, q)
def w_M_B_m_npD()->Nat: ...
w_M_B_m_np=w_M_B_m_npD()
def w_M_B_m_gp(p: Nat) -> Nat:
    ...
@table(w_M_B_m_np, w_M_B_m_np)
def w_M_B_m_S(p: Nat, q: Nat) -> Real:
    return w_O_S(w_M_B_m_gp(p), w_M_B_m_gp(q))
def w_M_B_m_B_nvD()->Nat: ...
w_M_B_m_B_nv=w_M_B_m_B_nvD()
def w_M_B_m_B_ncD()->Nat: ...
w_M_B_m_B_nc=w_M_B_m_B_ncD()
def w_M_B_m_B_wd_D()->Nat: ...
w_M_B_m_B_wd_=w_M_B_m_B_wd_D()
def w_M_B_m_B_cn(c: Nat) -> Nat:
    ...
def w_M_B_m_B_p0(c: Nat) -> Nat:
    ...
def w_M_B_m_B_cp(c: Nat) -> Nat:
    ...
def w_M_B_m_B_bs(c: Nat) -> Nat:
    ...
def w_M_B_m_B_rc(r: Nat) -> Nat:
    ...
def w_M_B_m_B_ri(r: Nat) -> Nat:
    ...
def w_M_B_m_B_x(c: Nat, i: Nat, k: Nat) -> Real:
    ...
def w_M_B_m_B_xs_0(c: Nat, i: Nat, l: Nat) -> Real:
    return sum((w_M_B_m_B_x(c, i, k) * w_M_B_m_S(w_M_B_m_B_p0(c) + k, w_M_B_m_B_p0(c) + l) for k in range(w_M_B_m_B_cp(c))))
def w_M_B_m_B_xs_1(c:Nat,i:Nat,l:Nat)->Real: return w_M_B_m_B_xs_0(c,i,l) if i < w_M_B_m_B_cn(c) and l < w_M_B_m_B_cp(c) else 0
@table(w_M_B_m_B_nc,w_M_B_m_B_wd_,w_M_B_m_B_wd_)
def w_M_B_m_B_xs_t(c:Nat,i:Nat,l:Nat)->Real: return w_M_B_m_B_xs_1(c,i,l)
def w_M_B_m_B_xs(c:Nat,i:Nat,l:Nat)->Real: return w_M_B_m_B_xs_t(c,i,l) if (i < w_M_B_m_B_cn(c) and l < w_M_B_m_B_cp(c)) else w_M_B_m_B_xs_0(c,i,l)
def w_M_B_m_B_G_0(c: Nat, i: Nat, j: Nat) -> Real:
    return sum((w_M_B_m_B_x(c, i, l) * w_M_B_m_B_xs(c, j, l) for l in range(w_M_B_m_B_cp(c))))
def w_M_B_m_B_G_1(c:Nat,i:Nat,j:Nat)->Real: return w_M_B_m_B_G_0(c,i,j) if i < w_M_B_m_B_cn(c) and j <= i else 0
@table(w_M_B_m_B_nc,w_M_B_m_B_wd_,w_M_B_m_B_wd_)
def w_M_B_m_B_G_t(c:Nat,i:Nat,j:Nat)->Real: return w_M_B_m_B_G_1(c,i,j)
def w_M_B_m_B_G(c:Nat,i:Nat,j:Nat)->Real: return w_M_B_m_B_G_t(c,i,j) if (i < w_M_B_m_B_cn(c) and j <= i) else w_M_B_m_B_G_0(c,i,j)
@table(w_M_B_m_B_nc, w_M_B_m_B_wd_, w_M_B_m_B_wd_)
def w_M_B_m_B_L(c: Nat, i: Nat, j: Nat) -> Real:
    return 0 if w_M_B_m_B_cn(c) <= i or i < j else (w_M_B_m_B_G(c, i, j) - sum((w_M_B_m_B_L(c, j, k) * w_M_B_m_B_L(c, i, k) for k in range(j)))) / w_M_B_m_B_L(c, j, j) if j < i else sqrt(w_M_B_m_B_G(c, i, j) - sum((w_M_B_m_B_L(c, i, k) * w_M_B_m_B_L(c, i, k) for k in range(j))))
assert all((0 < w_M_B_m_B_L(c, i, i) for c in range(w_M_B_m_B_nc) for i in range(w_M_B_m_B_cn(c)))) # w_M_B_m_B Lpos
@table(w_M_B_m_B_nc, w_M_B_m_B_wd_, w_M_B_m_B_wd_)
def w_M_B_m_B_y(c: Nat, i: Nat, l: Nat) -> Real:
    return (w_M_B_m_B_x(c, i, l) - sum((w_M_B_m_B_L(c, i, k) * w_M_B_m_B_y(c, k, l) for k in range(i)))) / w_M_B_m_B_L(c, i, i) if i < w_M_B_m_B_cn(c) and l < w_M_B_m_B_cp(c) else 0
@table(w_M_B_m_B_nv)
def w_M_B_m_B_lo(r: Nat) -> Nat:
    return w_M_B_m_B_p0(w_M_B_m_B_rc(r))
def w_M_B_m_B_hi(r: Nat) -> Nat:
    return w_M_B_m_B_p0(w_M_B_m_B_rc(r)) + w_M_B_m_B_cp(w_M_B_m_B_rc(r))
@table(w_M_B_m_B_nv)
def w_M_B_m_B_sp(r: Nat) -> Nat:
    return w_M_B_m_B_bs(w_M_B_m_B_rc(r))
@table(w_M_B_m_B_nv, w_M_B_m_np)
def w_M_B_m_B_O(r: Nat, p: Nat) -> Real:
    return w_M_B_m_B_y(w_M_B_m_B_rc(r), w_M_B_m_B_ri(r), p - w_M_B_m_B_lo(r)) if w_M_B_m_B_lo(r) <= p and p < w_M_B_m_B_hi(r) else 0
assert all((w_M_B_m_B_rc(r) < w_M_B_m_B_nc and w_M_B_m_B_ri(r) < w_M_B_m_B_cn(w_M_B_m_B_rc(r)) and (w_M_B_m_B_hi(r) <= w_M_B_m_np) and (w_M_B_m_B_sp(r) < 2) for r in range(w_M_B_m_B_nv))) # w_M_B_m_B ok
assert all((r == s or w_M_B_m_B_rc(r) != w_M_B_m_B_rc(s) or w_M_B_m_B_ri(r) != w_M_B_m_B_ri(s) for r in range(w_M_B_m_B_nv) for s in range(w_M_B_m_B_nv))) # w_M_B_m_B inj
assert all((c == d or w_M_B_m_B_bs(c) != w_M_B_m_B_bs(d) or w_M_B_m_S(w_M_B_m_B_p0(c) + k, w_M_B_m_B_p0(d) + l) == 0 for c in range(w_M_B_m_B_nc) for d in range(w_M_B_m_B_nc) for k in range(w_M_B_m_B_cp(c)) for l in range(w_M_B_m_B_cp(d)))) # w_M_B_m_B orth
@table(w_M_B_m_B_nv, w_M_B_m_np)
def w_M_B_m_SO(r: Nat, q: Nat) -> Real:
    return sum((w_M_B_m_B_O(r, w_M_B_m_B_lo(r) + p) * w_M_B_m_S(w_M_B_m_B_lo(r) + p, q) for p in range(w_M_B_m_B_hi(r) - w_M_B_m_B_lo(r))))
def w_M_B_noD()->Nat: ...
w_M_B_no=w_M_B_noD()
def w_M_B_nqD()->Nat: ...
w_M_B_nq=w_M_B_nqD()
def w_M_B_wdD()->Nat: ...
w_M_B_wd=w_M_B_wdD()
def w_M_B_nwD()->Nat: ...
w_M_B_nw=w_M_B_nwD()
def w_M_B_zD()->Real: ...
w_M_B_z=w_M_B_zD()
def w_M_B_L1D()->Real: ...
w_M_B_L1=w_M_B_L1D()
def w_M_B_L2D()->Real: ...
w_M_B_L2=w_M_B_L2D()
def w_M_B_cls(r: Nat) -> Nat:
    ...
def w_M_B_bl(i: Nat, j: Nat, a: Nat) -> Nat:
    ...
def w_M_B_bu(i: Nat, j: Nat, a: Nat) -> Nat:
    ...
def w_M_B_p1(u: Nat) -> Nat:
    ...
def w_M_B_p2(u: Nat) -> Nat:
    ...
def w_M_B_hi(I: Nat) -> Nat:
    ...
def w_M_B_hj(I: Nat) -> Nat:
    ...
def w_M_B_ir(i: Nat, j: Nat, e: Nat) -> Nat:
    ...
def w_M_B_ig(P: Nat) -> Nat:
    ...
def w_M_B_W1_XD()->Real: ...
w_M_B_W1_X=w_M_B_W1_XD()
def w_M_B_W1_npD()->Nat: ...
w_M_B_W1_np=w_M_B_W1_npD()
def w_M_B_W1_w_(d: Nat) -> Real:
    ...
def w_M_B_W1_mp(p: Nat) -> Nat:
    ...
def w_M_B_W1_kl(r: Nat) -> Nat:
    ...
def w_M_B_W1_ku(r: Nat) -> Nat:
    ...
def w_M_B_W1_w(d: Nat) -> Real:
    return abs(w_M_B_W1_w_(d))
def w_M_B_W1_om(t: Nat, j: Nat) -> Real:
    return -w_M_B_W1_w(j) if j < 3 else 1 if j == 3 else w_M_B_W1_X
@table(1, 3)
def w_M_B_W1_P_a(u: Nat, d: Nat) -> Real:
    return w_M_B_W1_om(u, d) + one(u, d) + one(u, d)
@table(nSh, 1)
def w_M_B_W1_P_b(s: Nat, u: Nat) -> Real:
    return 2 * w_M_B_W1_om(u, 0) * (w_M_B_W1_om(u, 4) - shX(s)) + 2 * one(u, 0) * (one(u, 4) - shX(s)) + 2 * one(u, 0) * (one(u, 4) - shX(s))
@table(nSh, 1)
def w_M_B_W1_P_c(s: Nat, u: Nat) -> Real:
    return w_M_B_W1_om(u, 3) * one(u, 3) * one(u, 3) * exp(-w_M_B_W1_om(u, 0) * (shX(s) - w_M_B_W1_om(u, 4)) ** 2 + -one(u, 0) * (shX(s) - one(u, 4)) ** 2 + -one(u, 0) * (shX(s) - one(u, 4)) ** 2)
w_M_B_W1_P_ns_ = nSh0 if 1 < 24 else nSh0 - 10 if 100 < 1 and 1 < 200 else 0
def w_M_B_W1_P_pre_0(s: Nat, t: Nat, u: Nat) -> Real:
    return w_M_B_W1_P_c(s, u) * g0(0, pa(s, t, 0) + w_M_B_W1_P_a(u, 0), pb(s, t, 0) + w_M_B_W1_P_b(s, u)) * g0(1, pa(s, t, 1) + w_M_B_W1_P_a(u, 1), pb(s, t, 1)) * sqrt(pi / (pa(s, t, 2) + w_M_B_W1_P_a(u, 2)))
def w_M_B_W1_P_pre_1(s:Nat,t:Nat,u:Nat)->Real: return w_M_B_W1_P_pre_0(s,t,u) if s < w_M_B_W1_P_ns_ and t < w_M_B_W1_P_ns_ else 0
@table(w_M_B_W1_P_ns_,w_M_B_W1_P_ns_,1)
def w_M_B_W1_P_pre_t(s:Nat,t:Nat,u:Nat)->Real: return w_M_B_W1_P_pre_1(s,t,u)
def w_M_B_W1_P_pre(s:Nat,t:Nat,u:Nat)->Real: return w_M_B_W1_P_pre_t(s,t,u) if (s < w_M_B_W1_P_ns_ and t < w_M_B_W1_P_ns_) else w_M_B_W1_P_pre_0(s,t,u)
def w_M_B_W1_P_v(s: Nat, t: Nat, d: Nat, u: Nat) -> Real:
    return vr(d, pa(s, t, d) + w_M_B_W1_P_a(u, d))
def w_M_B_W1_P_h_0(s: Nat, t: Nat, d: Nat, n: Nat, u: Nat) -> Real:
    return w_M_B_W1_P_pre(s, t, u) * He(n, w_M_B_W1_P_v(s, t, d, u) * (pb(s, t, d) + w_M_B_W1_P_b(s, u)), w_M_B_W1_P_v(s, t, d, u)) if d == 0 else 0 if d == 2 and n % 2 == 1 else He(n, w_M_B_W1_P_v(s, t, d, u) * pb(s, t, d), w_M_B_W1_P_v(s, t, d, u))
def w_M_B_W1_P_h_1(s:Nat,t:Nat,d:Nat,n:Nat,u:Nat)->Real: return w_M_B_W1_P_h_0(s,t,d,n,u) if s < w_M_B_W1_P_ns_ and t < w_M_B_W1_P_ns_ and (n < shL(s) + shL(t) + 3) else 0
@table(w_M_B_W1_P_ns_,w_M_B_W1_P_ns_,3,19,1)
def w_M_B_W1_P_h_t(s:Nat,t:Nat,d:Nat,n:Nat,u:Nat)->Real: return w_M_B_W1_P_h_1(s,t,d,n,u)
def w_M_B_W1_P_h(s:Nat,t:Nat,d:Nat,n:Nat,u:Nat)->Real: return w_M_B_W1_P_h_t(s,t,d,n,u) if (s < w_M_B_W1_P_ns_ and t < w_M_B_W1_P_ns_ and (n < shL(s) + shL(t) + 3)) else w_M_B_W1_P_h_0(s,t,d,n,u)
def w_M_B_W1_P_nm_D()->Nat: ...
w_M_B_W1_P_nm_=w_M_B_W1_P_nm_D()
def w_M_B_W1_P_mom_0(s: Nat, t: Nat, i: Nat, j: Nat, k: Nat) -> Real:
    return sum((w_M_B_W1_P_h(s, t, 0, i, u) * w_M_B_W1_P_h(s, t, 1, j, u) * w_M_B_W1_P_h(s, t, 2, k, u) for u in range(1)))
def w_M_B_W1_P_mom_1(s:Nat,t:Nat,i:Nat,j:Nat,k:Nat)->Real: return w_M_B_W1_P_mom_0(s,t,i,j,k) if s < w_M_B_W1_P_nm_ and t < w_M_B_W1_P_nm_ and (i < 12) and (j < 14) and (k < 11) and (k % 2 == 0) and (i + j + k <= shL(s) + shL(t) + (4 if 1 == 1 else 2)) else 0
@table(w_M_B_W1_P_nm_,w_M_B_W1_P_nm_,12,14,11)
def w_M_B_W1_P_mom_t(s:Nat,t:Nat,i:Nat,j:Nat,k:Nat)->Real: return w_M_B_W1_P_mom_1(s,t,i,j,k)
def w_M_B_W1_P_mom(s:Nat,t:Nat,i:Nat,j:Nat,k:Nat)->Real: return w_M_B_W1_P_mom_t(s,t,i,j,k) if (s < w_M_B_W1_P_nm_ and t < w_M_B_W1_P_nm_ and (i < 12) and (j < 14) and (k < 11) and (k % 2 == 0) and (i + j + k <= shL(s) + shL(t) + (4 if 1 == 1 else 2))) else w_M_B_W1_P_mom_0(s,t,i,j,k)
def w_M_B_W1_P_el(s: Nat, i: Nat, j: Nat, k: Nat, t: Nat, x: Nat, y: Nat, z: Nat) -> Real:
    return 0 if (k + z) % 2 == 1 else sn(j, sum((bx(s, t, x, klo(s, t, x) + l) * w_M_B_W1_P_mom(s, t, i + (klo(s, t, x) + l), j + y, k + z) for l in range(x + 1 - klo(s, t, x)))))
def w_M_B_W1_P_e(p: Nat, q: Nat) -> Real:
    return w_M_B_W1_P_el(psh(p), pw(p, 0), pw(p, 1), pw(p, 2), psh(q), pw(q, 0), pw(q, 1), pw(q, 2))
def w_M_B_W1_P_te(p: Nat, q: Nat) -> Real:
    return sum((tco(p, j) * w_M_B_W1_P_el(psh(p), tw(p, j, 0), tw(p, j, 1), tw(p, j, 2), psh(q), pw(q, 0), pw(q, 1), pw(q, 2)) for j in range(10)))
def w_M_B_W1_P_tet(p: Nat, q: Nat) -> Real:
    return sum((tco(p, j) * sum((tco(q, k) * w_M_B_W1_P_el(psh(p), tw(p, j, 0), tw(p, j, 1), tw(p, j, 2), psh(q), tw(q, k, 0), tw(q, k, 1), tw(q, k, 2)) for k in range(10))) for j in range(10)))
@table(w_M_B_W1_np, w_M_B_W1_np)
def w_M_B_W1_S(p: Nat, q: Nat) -> Real:
    return w_M_B_W1_P_e(w_M_B_m_gp(w_M_B_W1_mp(p)), w_M_B_m_gp(w_M_B_W1_mp(q)))
def w_M_B_W1_B_nvD()->Nat: ...
w_M_B_W1_B_nv=w_M_B_W1_B_nvD()
def w_M_B_W1_B_ncD()->Nat: ...
w_M_B_W1_B_nc=w_M_B_W1_B_ncD()
def w_M_B_W1_B_wd_D()->Nat: ...
w_M_B_W1_B_wd_=w_M_B_W1_B_wd_D()
def w_M_B_W1_B_cn(c: Nat) -> Nat:
    ...
def w_M_B_W1_B_p0(c: Nat) -> Nat:
    ...
def w_M_B_W1_B_cp(c: Nat) -> Nat:
    ...
def w_M_B_W1_B_bs(c: Nat) -> Nat:
    ...
def w_M_B_W1_B_rc(r: Nat) -> Nat:
    ...
def w_M_B_W1_B_ri(r: Nat) -> Nat:
    ...
def w_M_B_W1_B_x(c: Nat, i: Nat, k: Nat) -> Real:
    ...
def w_M_B_W1_B_xs_0(c: Nat, i: Nat, l: Nat) -> Real:
    return sum((w_M_B_W1_B_x(c, i, k) * w_M_B_W1_S(w_M_B_W1_B_p0(c) + k, w_M_B_W1_B_p0(c) + l) for k in range(w_M_B_W1_B_cp(c))))
def w_M_B_W1_B_xs_1(c:Nat,i:Nat,l:Nat)->Real: return w_M_B_W1_B_xs_0(c,i,l) if i < w_M_B_W1_B_cn(c) and l < w_M_B_W1_B_cp(c) else 0
@table(w_M_B_W1_B_nc,w_M_B_W1_B_wd_,w_M_B_W1_B_wd_)
def w_M_B_W1_B_xs_t(c:Nat,i:Nat,l:Nat)->Real: return w_M_B_W1_B_xs_1(c,i,l)
def w_M_B_W1_B_xs(c:Nat,i:Nat,l:Nat)->Real: return w_M_B_W1_B_xs_t(c,i,l) if (i < w_M_B_W1_B_cn(c) and l < w_M_B_W1_B_cp(c)) else w_M_B_W1_B_xs_0(c,i,l)
def w_M_B_W1_B_G_0(c: Nat, i: Nat, j: Nat) -> Real:
    return sum((w_M_B_W1_B_x(c, i, l) * w_M_B_W1_B_xs(c, j, l) for l in range(w_M_B_W1_B_cp(c))))
def w_M_B_W1_B_G_1(c:Nat,i:Nat,j:Nat)->Real: return w_M_B_W1_B_G_0(c,i,j) if i < w_M_B_W1_B_cn(c) and j <= i else 0
@table(w_M_B_W1_B_nc,w_M_B_W1_B_wd_,w_M_B_W1_B_wd_)
def w_M_B_W1_B_G_t(c:Nat,i:Nat,j:Nat)->Real: return w_M_B_W1_B_G_1(c,i,j)
def w_M_B_W1_B_G(c:Nat,i:Nat,j:Nat)->Real: return w_M_B_W1_B_G_t(c,i,j) if (i < w_M_B_W1_B_cn(c) and j <= i) else w_M_B_W1_B_G_0(c,i,j)
@table(w_M_B_W1_B_nc, w_M_B_W1_B_wd_, w_M_B_W1_B_wd_)
def w_M_B_W1_B_L(c: Nat, i: Nat, j: Nat) -> Real:
    return 0 if w_M_B_W1_B_cn(c) <= i or i < j else (w_M_B_W1_B_G(c, i, j) - sum((w_M_B_W1_B_L(c, j, k) * w_M_B_W1_B_L(c, i, k) for k in range(j)))) / w_M_B_W1_B_L(c, j, j) if j < i else sqrt(w_M_B_W1_B_G(c, i, j) - sum((w_M_B_W1_B_L(c, i, k) * w_M_B_W1_B_L(c, i, k) for k in range(j))))
assert all((0 < w_M_B_W1_B_L(c, i, i) for c in range(w_M_B_W1_B_nc) for i in range(w_M_B_W1_B_cn(c)))) # w_M_B_W1_B Lpos
@table(w_M_B_W1_B_nc, w_M_B_W1_B_wd_, w_M_B_W1_B_wd_)
def w_M_B_W1_B_y(c: Nat, i: Nat, l: Nat) -> Real:
    return (w_M_B_W1_B_x(c, i, l) - sum((w_M_B_W1_B_L(c, i, k) * w_M_B_W1_B_y(c, k, l) for k in range(i)))) / w_M_B_W1_B_L(c, i, i) if i < w_M_B_W1_B_cn(c) and l < w_M_B_W1_B_cp(c) else 0
@table(w_M_B_W1_B_nv)
def w_M_B_W1_B_lo(r: Nat) -> Nat:
    return w_M_B_W1_B_p0(w_M_B_W1_B_rc(r))
def w_M_B_W1_B_hi(r: Nat) -> Nat:
    return w_M_B_W1_B_p0(w_M_B_W1_B_rc(r)) + w_M_B_W1_B_cp(w_M_B_W1_B_rc(r))
@table(w_M_B_W1_B_nv)
def w_M_B_W1_B_sp(r: Nat) -> Nat:
    return w_M_B_W1_B_bs(w_M_B_W1_B_rc(r))
@table(w_M_B_W1_B_nv, w_M_B_W1_np)
def w_M_B_W1_B_O(r: Nat, p: Nat) -> Real:
    return w_M_B_W1_B_y(w_M_B_W1_B_rc(r), w_M_B_W1_B_ri(r), p - w_M_B_W1_B_lo(r)) if w_M_B_W1_B_lo(r) <= p and p < w_M_B_W1_B_hi(r) else 0
assert all((w_M_B_W1_B_rc(r) < w_M_B_W1_B_nc and w_M_B_W1_B_ri(r) < w_M_B_W1_B_cn(w_M_B_W1_B_rc(r)) and (w_M_B_W1_B_hi(r) <= w_M_B_W1_np) and (w_M_B_W1_B_sp(r) < 2) for r in range(w_M_B_W1_B_nv))) # w_M_B_W1_B ok
assert all((r == s or w_M_B_W1_B_rc(r) != w_M_B_W1_B_rc(s) or w_M_B_W1_B_ri(r) != w_M_B_W1_B_ri(s) for r in range(w_M_B_W1_B_nv) for s in range(w_M_B_W1_B_nv))) # w_M_B_W1_B inj
assert all((c == d or w_M_B_W1_B_bs(c) != w_M_B_W1_B_bs(d) or w_M_B_W1_S(w_M_B_W1_B_p0(c) + k, w_M_B_W1_B_p0(d) + l) == 0 for c in range(w_M_B_W1_B_nc) for d in range(w_M_B_W1_B_nc) for k in range(w_M_B_W1_B_cp(c)) for l in range(w_M_B_W1_B_cp(d)))) # w_M_B_W1_B orth
assert all((w_M_B_W1_mp(p) < w_M_B_m_np and all((w_M_B_W1_w(d) < 2 * ex(psh(w_M_B_m_gp(w_M_B_W1_mp(p))), d) for d in range(3))) for p in range(w_M_B_W1_np))) # w_M_B_W1 ok
assert all((w_M_B_W1_B_sp(k) == 0 for k in range(w_M_B_W1_B_nv))) and all((sum((1 if w_M_B_m_B_sp(r) == s else 0 for r in range(w_M_B_m_B_nv))) == w_M_B_m_np for s in range(2))) # w_M_B_W1 cnt
@table(w_M_B_m_B_nv, w_M_B_W1_B_nv)
def w_M_B_W1_T(r: Nat, k: Nat) -> Real:
    return sum((w_M_B_W1_B_O(k, w_M_B_W1_B_lo(k) + p) * w_M_B_m_SO(r, w_M_B_W1_mp(w_M_B_W1_B_lo(k) + p)) for p in range(w_M_B_W1_B_hi(k) - w_M_B_W1_B_lo(k))))
assert all((w_M_B_W1_ku(i) <= w_M_B_W1_B_nv and all((w_M_B_W1_kl(i) <= l and l < w_M_B_W1_ku(i) or w_M_B_W1_T(i, l) == 0 for l in range(w_M_B_W1_B_nv))) for i in range(w_M_B_m_B_nv))) # w_M_B_W1_TT za
assert all((w_M_B_W1_kl(j) <= l and l < w_M_B_W1_ku(j) or w_M_B_W1_T(j, l) == 0 for j in range(w_M_B_m_B_nv) for l in range(w_M_B_W1_B_nv))) # w_M_B_W1_TT zb
@table(w_M_B_m_B_nv, w_M_B_m_B_nv)
def w_M_B_W1_TT_C(i: Nat, j: Nat) -> Real:
    o = max(w_M_B_W1_kl(i), w_M_B_W1_kl(j))
    return sum((w_M_B_W1_T(i, o + l) * w_M_B_W1_T(j, o + l) for l in range(min(w_M_B_W1_ku(i), w_M_B_W1_ku(j)) - o)))
# Left out here: 123 repetitive lines, which define w_M_B_W2_XD, w_M_B_W2_npD, w_M_B_W2_w_, w_M_B_W2_mp, w_M_B_W2_kl, w_M_B_W2_ku, w_M_B_W2_w, w_M_B_W2_om, w_M_B_W2_P_a, w_M_B_W2_P_b, w_M_B_W2_P_c, w_M_B_W2_P_pre_0 and more.

def w_M_B_C_nkwD()->Nat: ...
w_M_B_C_nkw=w_M_B_C_nkwD()
def w_M_B_C_nkuD()->Nat: ...
w_M_B_C_nku=w_M_B_C_nkuD()
def w_M_B_C_nhD()->Nat: ...
w_M_B_C_nh=w_M_B_C_nhD()
def w_M_B_C_nbD()->Nat: ...
w_M_B_C_nb=w_M_B_C_nbD()
def w_M_B_C_ngD()->Nat: ...
w_M_B_C_ng=w_M_B_C_ngD()
w_M_B_C_nk = w_M_B_C_nkw + w_M_B_C_nku
w_M_B_C_na = w_M_B_C_nb + w_M_B_C_nh
def w_M_B_C_sk(b: Nat) -> Nat:
    ...
def w_M_B_C_X(b: Nat) -> Real:
    ...
def w_M_B_C_a_(b: Nat, d: Nat) -> Real:
    ...
def w_M_B_C_n(b: Nat, d: Nat) -> Nat:
    ...
def w_M_B_C_la_(h: Nat) -> Real:
    ...
def w_M_B_C_Ga(g: Nat, b: Nat) -> Real:
    ...
def w_M_B_C_sp(g: Nat) -> Nat:
    ...
@table(w_M_B_C_na, 3)
def w_M_B_C_a(b: Nat, d: Nat) -> Real:
    return pos(w_M_B_C_a_(b, d))
def w_M_B_C_la(b: Nat) -> Real:
    return 0 if b < w_M_B_C_nb else w_M_B_C_la_(b - w_M_B_C_nb)
assert all((w_M_B_C_sk(b) < w_M_B_C_nk and all((w_M_Q_w(w_M_kA + w_M_B_C_sk(b), d) < 2 * w_M_B_C_a(b, d) for d in range(3))) for b in range(w_M_B_C_na))) # w_M_B_C ok
assert all((w_M_B_C_n(w_M_B_C_nb + h, d) == 0 for h in range(w_M_B_C_nh) for d in range(3))) and all((w_M_Q_w(w_M_kA + (w_M_B_C_nkw + k), d) == 0 for k in range(w_M_B_C_nku) for d in range(3))) # w_M_B_C zr
assert all((w_M_B_C_n(b, 1) % 2 == w_M_B_C_sp(g) % 2 or w_M_B_C_Ga(g, b) == 0 for g in range(w_M_B_C_ng) for b in range(w_M_B_C_na))) # w_M_B_C par
def w_M_B_C_gm(b: Nat, c: Nat, k: Nat, t: Real) -> Real:
    return sum((sn(w_M_B_C_n(b, 1), bin(w_M_B_C_n(c, 0), l) * (w_M_B_C_X(b) - w_M_B_C_X(c)) ** (w_M_B_C_n(c, 0) - l) * exp(-w_M_B_C_a(c, 0) * (w_M_B_C_X(b) - w_M_B_C_X(c)) ** 2) * exp(-(t * w_M_Q_w(k, 0)) * (w_M_B_C_X(b) - w_M_Q_X(k)) ** 2)) * (mo1(0, w_M_B_C_a(b, 0) + w_M_B_C_a(c, 0) + t * w_M_Q_w(k, 0), 2 * w_M_B_C_a(c, 0) * (w_M_B_C_X(c) - w_M_B_C_X(b)) + 2 * (t * w_M_Q_w(k, 0)) * (w_M_Q_X(k) - w_M_B_C_X(b)), w_M_B_C_n(b, 0) + l) * mo1(1, w_M_B_C_a(b, 1) + w_M_B_C_a(c, 1) + t * w_M_Q_w(k, 1), 0, w_M_B_C_n(b, 1) + w_M_B_C_n(c, 1)) * mo1(2, w_M_B_C_a(b, 2) + w_M_B_C_a(c, 2) + t * w_M_Q_w(k, 2), 0, w_M_B_C_n(b, 2) + w_M_B_C_n(c, 2))) for l in range(w_M_B_C_n(c, 0) + 1)))
@table(w_M_B_C_na, w_M_B_C_na)
def w_M_B_C_Gm(b: Nat, c: Nat) -> Real:
    return w_M_Q_ka(w_M_kA + w_M_B_C_sk(b)) * sum(((-0.2 if j == 3 else 0.2 * (j + 1)) * w_M_B_C_gm(b, c, w_M_kA + w_M_B_C_sk(b), real(j) - 1) for j in range(4))) if w_M_B_C_sk(b) == w_M_B_C_sk(c) else 0
@table(w_M_B_C_na)
def w_M_B_C_Gl(b: Nat) -> Real:
    return sum(((w_M_B_C_Gm(b, c) + w_M_B_C_Gm(c, b)) / 2 * w_M_B_C_la(c) for c in range(w_M_B_C_na)))
def w_M_B_C_cg(g: Nat) -> Real:
    return sum((w_M_B_C_Ga(g, b) * w_M_B_C_Gl(b) for b in range(w_M_B_C_na)))
assert all((w_M_B_C_sp(g) == 0 or w_M_B_C_cg(g) == 0 for g in range(w_M_B_C_ng))) # w_M_B_C cz
@table(w_M_B_C_ng, w_M_B_C_na)
def w_M_B_C_GG(g: Nat, b: Nat) -> Real:
    return sum((w_M_B_C_Ga(g, c) * w_M_B_C_Gm(b, c) for c in range(w_M_B_C_na)))
assert psd(w_M_B_C_ng, lambda g, h: kd(g, h) - sum((w_M_B_C_Ga(g, b) * w_M_B_C_GG(h, b) for b in range(w_M_B_C_na)))) # w_M_B_C pG
def w_M_B_C_fh(h: Nat, j: Nat) -> Real:
    e = 2 * w_M_K_a(w_M_kA + w_M_B_C_sk(w_M_B_C_nb + h))
    return w_M_B_C_a(w_M_B_C_nb + h, j) * e / (w_M_B_C_a(w_M_B_C_nb + h, j) + e) if j < 3 else w_M_B_C_la_(h) * w_M_Q_ka(w_M_kA + w_M_B_C_sk(w_M_B_C_nb + h)) * prod((sqrt(pi / (w_M_B_C_a(w_M_B_C_nb + h, d) + e)) for d in range(3))) if j == 3 else w_M_B_C_X(w_M_B_C_nb + h)
w_M_B_C_n5 = w_M_B_C_nkw * 5
def w_M_B_C_f5(t: Nat, j: Nat) -> Real:
    return w_M_Q_sp(w_M_kA + t // 5, t % 5, j)
def w_M_B_C_fs(t: Nat, j: Nat) -> Real:
    return -0.5 * w_M_B_C_f5(t, j) if j == 3 else w_M_B_C_f5(t, j)
w_M_B_C_u0 = sum((w_M_Q_sp(w_M_kA + (w_M_B_C_nkw + k), h, 3) for k in range(w_M_B_C_nku) for h in range(5)))
def w_M_B_C_fu(t: Nat, j: Nat) -> Real:
    return w_M_B_C_u0 * one(t, j) if j == 3 else one(t, j)
w_M_B_C_U_n = w_M_B_C_nh + w_M_B_C_n5
@table(w_M_B_C_U_n, 5)
def w_M_B_C_U_f(t: Nat, j: Nat) -> Real:
    return w_M_B_C_fh(t, j) if t < w_M_B_C_nh else w_M_B_C_fs(t - w_M_B_C_nh, j)
w_M_B_C_W_n = w_M_B_C_n5 + 1
@table(w_M_B_C_W_n, 5)
def w_M_B_C_W_f(t: Nat, j: Nat) -> Real:
    return w_M_B_C_f5(t, j) if t < w_M_B_C_n5 else w_M_B_C_fu(t - w_M_B_C_n5, j)
w_M_B_C_cst = -sum((w_M_B_C_Gm(b, c) * (w_M_B_C_la(b) * w_M_B_C_la(c)) for b in range(w_M_B_C_na) for c in range(w_M_B_C_na))) / 2 - 12 * w_M_B_C_u0
def w_M_B_B_L(e: Nat, g: Nat, r: Nat, i: Nat) -> Real:
    ...
def w_M_B_B_x_(e: Nat, g: Nat, r: Nat, a: Nat) -> Real:
    ...
def w_M_B_B_xl(g: Nat, i: Nat) -> Nat:
    ...
def w_M_B_B_xu(g: Nat, i: Nat) -> Nat:
    ...
def w_M_B_B_el(i: Nat, a: Nat) -> Nat:
    ...
def w_M_B_B_eh(i: Nat, a: Nat) -> Nat:
    ...
def w_M_B_B_x(e: Nat, g: Nat, r: Nat, a: Nat) -> Real:
    return w_M_B_B_x_(e, g, r, a - w_M_B_B_xl(g, r)) if w_M_B_no <= a and w_M_B_B_xl(g, r) <= a and (a < w_M_B_B_xu(g, r)) and (w_M_B_B_el(r, a) <= g) and (g < w_M_B_B_eh(r, a)) else 0
@table(w_M_B_C_ng, w_M_B_no, w_M_B_m_B_nv)
def w_M_B_B_et(g: Nat, i: Nat, a: Nat) -> Real:
    return sum((w_M_B_B_L(e, g, r, i) * w_M_B_B_x(e, g, r, a) for e in range(2) for r in range(w_M_B_no)))
assert all((w_M_B_B_xu(g, i) <= w_M_B_m_B_nv for g in range(w_M_B_C_ng) for i in range(w_M_B_no))) and all((w_M_B_B_eh(i, a) <= w_M_B_C_ng for i in range(w_M_B_no) for a in range(w_M_B_m_B_nv))) # w_M_B_B ok
assert all((w_M_B_B_xl(g, i) <= a and a < w_M_B_B_xu(g, i) and (w_M_B_B_el(i, a) <= g) and (g < w_M_B_B_eh(i, a)) or w_M_B_B_et(g, i, a) == 0 for g in range(w_M_B_C_ng) for i in range(w_M_B_no) for a in range(w_M_B_m_B_nv))) # w_M_B_B ez
def w_M_B_B_U(i: Nat, j: Nat, a: Nat, b: Nat) -> Real:
    o = max(w_M_B_B_el(i, a), w_M_B_B_el(j, b))
    return 2 * sum((sn(w_M_B_C_sp(o + g), w_M_B_B_et(o + g, i, a) * w_M_B_B_et(o + g, j, b)) for g in range(min(w_M_B_B_eh(i, a), w_M_B_B_eh(j, b)) - o)))
@table(w_M_B_C_ng)
def w_M_B_B_nb(g: Nat) -> Real:
    return sum((sum((w_M_B_B_L(0, g, r, i) ** 2 for i in range(w_M_B_no))) for r in range(w_M_B_no))) + sum((sum((w_M_B_B_x(1, g, r, a) ** 2 for a in range(w_M_B_m_B_nv))) for r in range(w_M_B_no)))
def w_M_B_B_Mp(p: Nat, q: Nat) -> Real:
    return sum((w_M_B_B_et(max(w_M_B_B_el(i, p), w_M_B_B_el(i, q)) + g, i, p) * w_M_B_B_et(max(w_M_B_B_el(i, p), w_M_B_B_el(i, q)) + g, i, q) / 2 - w_M_B_B_nb(max(w_M_B_B_el(i, p), w_M_B_B_el(i, q)) + g) * (w_M_B_B_x(0, max(w_M_B_B_el(i, p), w_M_B_B_el(i, q)) + g, i, p) * w_M_B_B_x(0, max(w_M_B_B_el(i, p), w_M_B_B_el(i, q)) + g, i, q)) for i in range(w_M_B_no) for g in range(min(w_M_B_B_eh(i, p), w_M_B_B_eh(i, q)) - max(w_M_B_B_el(i, p), w_M_B_B_el(i, q)))))
@table(w_M_B_no, w_M_B_no)
def w_M_B_B_Mh(p: Nat, q: Nat) -> Real:
    return sum((w_M_B_B_nb(g) * sum((w_M_B_B_L(1, g, r, p) * w_M_B_B_L(1, g, r, q) for r in range(w_M_B_no))) - 0.5 * sum((w_M_B_B_et(g, p, a) * w_M_B_B_et(g, q, a) for a in range(w_M_B_m_B_nv))) for g in range(w_M_B_C_ng)))
def w_M_B_B_M(p: Nat, q: Nat) -> Real:
    return w_M_B_B_Mp(p, q) + (w_M_B_B_Mh(p, q) if p < w_M_B_no and q < w_M_B_no else 0)
w_M_B_B_cst = -sum((w_M_B_B_nb(g) * sum((w_M_B_B_L(1, g, r, i) ** 2 for r in range(w_M_B_no) for i in range(w_M_B_no))) for g in range(w_M_B_C_ng)))
def w_M_B_G_lamD()->Real: ...
w_M_B_G_lam=w_M_B_G_lamD()
def w_M_B_G_n1_D()->Nat: ...
w_M_B_G_n1_=w_M_B_G_n1_D()
def w_M_B_G_n2_D()->Nat: ...
w_M_B_G_n2_=w_M_B_G_n2_D()
def w_M_B_G_tw_D()->Nat: ...
w_M_B_G_tw_=w_M_B_G_tw_D()
def w_M_B_G_fp(p: Nat, d: Nat) -> Nat:
    ...
def w_M_B_G_rp(d: Nat, i: Nat) -> Nat:
    ...
def w_M_B_G_fa(b: Nat, d: Nat) -> Nat:
    ...
def w_M_B_G_ra(d: Nat, i: Nat) -> Nat:
    ...
def w_M_B_G_qr(p: Nat, b: Nat, e: Nat) -> Nat:
    ...
def w_M_B_G_yr(j: Nat, b: Nat, e: Nat) -> Nat:
    ...
def w_M_B_G_gr(b: Nat, e: Nat) -> Nat:
    ...
def w_M_B_G_br(g: Nat, e: Nat) -> Nat:
    ...
assert 0 < w_M_B_G_lam and w_M_B_no <= w_M_B_m_B_nv and all((w_M_B_m_B_sp(i) == w_M_B_m_B_sp(a) or w_M_B_B_et(g, i, a) == 0 for g in range(w_M_B_C_ng) for i in range(w_M_B_no) for a in range(w_M_B_m_B_nv))) # w_M_B_G ok
assert all((psh(w_M_B_G_rp(d, w_M_B_G_fp(p, d))) == psh(w_M_B_m_gp(p)) and pw(w_M_B_G_rp(d, w_M_B_G_fp(p, d)), d) == pw(w_M_B_m_gp(p), d) for p in range(w_M_B_m_np) for d in range(3))) # w_M_B_G hp
assert all((w_M_B_C_sk(w_M_B_G_ra(d, w_M_B_G_fa(b, d))) == w_M_B_C_sk(b) and w_M_B_C_X(w_M_B_G_ra(d, w_M_B_G_fa(b, d))) == w_M_B_C_X(b) and (w_M_B_C_a_(w_M_B_G_ra(d, w_M_B_G_fa(b, d)), d) == w_M_B_C_a_(b, d)) and (w_M_B_C_n(w_M_B_G_ra(d, w_M_B_G_fa(b, d)), d) == w_M_B_C_n(b, d)) for b in range(w_M_B_C_na) for d in range(3))) # w_M_B_G hb
assert all((w_M_B_G_gr(b, 0) <= g and g < w_M_B_G_gr(b, 1) and (w_M_B_G_br(g, 0) <= b) and (b < w_M_B_G_br(g, 1)) or w_M_B_C_Ga(g, b) == 0 for g in range(w_M_B_C_ng) for b in range(w_M_B_C_na))) # w_M_B_G gz
def w_M_B_G_e1(d: Nat, p: Nat, b: Nat, q: Nat) -> Real:
    s = psh(p)
    t = psh(q)

    def f(i: Nat) -> Real:
        return k2(d, shX(s), pa(s, t, d) + -w_M_B_W1_w(d), pb(s, t, d) + cen(2 * -w_M_B_W1_w(0) * (w_M_B_W1_X - shX(s)), d), w_M_B_C_X(b), w_M_B_C_a(b, d), 0, 2 * w_M_K_a(w_M_kA + w_M_B_C_sk(b)), 0, 0, pw(p, d) + i, w_M_B_C_n(b, d))
    return w_M_Q_ka(w_M_kA + w_M_B_C_sk(b)) * exp(w_M_B_W1_w(0) * (shX(s) - w_M_B_W1_X) ** 2) * sum((bx(s, t, pw(q, d), klo(s, t, pw(q, d)) + l) * f(klo(s, t, pw(q, d)) + l) for l in range(pw(q, d) + 1 - klo(s, t, pw(q, d))))) if d == 0 else sn(pw(p, d), f(pw(q, d))) if d == 1 else f(pw(q, d))
def w_M_B_G_nd_(d: Nat, e: Nat) -> Nat:
    ...
def w_M_B_G_t1_0(d: Nat, i: Nat, h: Nat, j: Nat) -> Real:
    return w_M_B_G_e1(d, w_M_B_G_rp(d, i), w_M_B_G_ra(d, h), w_M_B_G_rp(d, j))
def w_M_B_G_t1_1(d:Nat,i:Nat,h:Nat,j:Nat)->Real: return w_M_B_G_t1_0(d,i,h,j) if max(i, j) < w_M_B_G_nd_(d, 0) and h < w_M_B_G_nd_(d, 1) else 0
@table(3,w_M_B_G_n1_,w_M_B_G_n2_,w_M_B_G_n1_)
def w_M_B_G_t1_t(d:Nat,i:Nat,h:Nat,j:Nat)->Real: return w_M_B_G_t1_1(d,i,h,j)
def w_M_B_G_t1(d:Nat,i:Nat,h:Nat,j:Nat)->Real: return w_M_B_G_t1_t(d,i,h,j) if (max(i, j) < w_M_B_G_nd_(d, 0) and h < w_M_B_G_nd_(d, 1)) else w_M_B_G_t1_0(d,i,h,j)
def w_M_B_G_tri_0(p: Nat, b: Nat, q: Nat) -> Real:
    return w_M_B_G_t1(2, w_M_B_G_fp(w_M_B_W1_mp(p), 2), w_M_B_G_fa(b, 2), w_M_B_G_fp(q, 2)) * w_M_B_G_t1(1, w_M_B_G_fp(w_M_B_W1_mp(p), 1), w_M_B_G_fa(b, 1), w_M_B_G_fp(q, 1)) * w_M_B_G_t1(0, w_M_B_G_fp(w_M_B_W1_mp(p), 0), w_M_B_G_fa(b, 0), w_M_B_G_fp(q, 0))
def w_M_B_G_tri_1(p:Nat,b:Nat,q:Nat)->Real: return w_M_B_G_tri_0(p,b,q) if 0 < w_M_B_G_tw_ and q < w_M_B_G_qr(p, b, 1) else 0
@table(w_M_B_W1_np,w_M_B_C_na,w_M_B_G_tw_)
def w_M_B_G_tri_t(p:Nat,b:Nat,q:Nat)->Real: return w_M_B_G_tri_1(p,b,q+(w_M_B_G_qr(p, b, 0)))
def w_M_B_G_tri(p:Nat,b:Nat,q:Nat)->Real:
    oo=w_M_B_G_qr(p, b, 0)
    return w_M_B_G_tri_t(p,b,q-(oo)) if (0 < w_M_B_G_tw_ and q < w_M_B_G_qr(p, b, 1)) and (q - oo + oo)==q else w_M_B_G_tri_0(p,b,q)
assert all((w_M_B_G_qr(p, b, 1) <= w_M_B_m_np and all((w_M_B_G_qr(p, b, 0) <= q and q < w_M_B_G_qr(p, b, 1) or w_M_B_G_tri(p, b, q) == 0 for q in range(w_M_B_m_np))) for p in range(w_M_B_W1_np) for b in range(w_M_B_C_na))) # w_M_B_G tz
@table(w_M_B_no, w_M_B_m_np, w_M_B_C_ng)
def w_M_B_G_Y0(j: Nat, q: Nat, g: Nat) -> Real:
    return sn(w_M_B_C_sp(g), sum((w_M_B_B_et(g, j, w_M_B_B_xl(g, j) + a) * w_M_B_m_B_O(w_M_B_B_xl(g, j) + a, q) for a in range(w_M_B_B_xu(g, j) - w_M_B_B_xl(g, j)))))
@table(w_M_B_no, w_M_B_C_na, w_M_B_m_np)
def w_M_B_G_Y(j: Nat, b: Nat, q: Nat) -> Real:
    return sum((w_M_B_C_Ga(w_M_B_G_gr(b, 0) + g, b) * w_M_B_G_Y0(j, q, w_M_B_G_gr(b, 0) + g) for g in range(min(w_M_B_G_gr(b, 1), w_M_B_C_ng) - w_M_B_G_gr(b, 0))))
assert all((w_M_B_G_yr(j, b, 0) <= q and q < w_M_B_G_yr(j, b, 1) or w_M_B_G_Y(j, b, q) == 0 for j in range(w_M_B_no) for b in range(w_M_B_C_na) for q in range(w_M_B_m_np))) # w_M_B_G yz
@table(w_M_B_W1_np, w_M_B_no, w_M_B_C_na)
def w_M_B_G_H0(p: Nat, i: Nat, b: Nat) -> Real:
    o = max(w_M_B_G_qr(p, b, 0), w_M_B_m_B_lo(i))
    return sum((w_M_B_G_tri(p, b, o + q) * w_M_B_m_B_O(i, o + q) for q in range(min(w_M_B_G_qr(p, b, 1), w_M_B_m_B_hi(i)) - o)))
@table(w_M_B_W1_np, w_M_B_no, w_M_B_C_ng)
def w_M_B_G_H1(p: Nat, i: Nat, g: Nat) -> Real:
    return sum((w_M_B_C_Ga(g, w_M_B_G_br(g, 0) + b) * w_M_B_G_H0(p, i, w_M_B_G_br(g, 0) + b) for b in range(min(w_M_B_G_br(g, 1), w_M_B_C_na) - w_M_B_G_br(g, 0))))
def w_M_B_G_H2(p: Nat, j: Nat, b: Nat) -> Real:
    o = max(w_M_B_G_qr(p, b, 0), w_M_B_G_yr(j, b, 0))
    return sum((w_M_B_G_tri(p, b, o + q) * w_M_B_G_Y(j, b, o + q) for q in range(min(w_M_B_G_qr(p, b, 1), w_M_B_G_yr(j, b, 1)) - o)))
@table(w_M_B_W1_np, w_M_B_m_B_nv)
def w_M_B_G_cp(p: Nat, j: Nat) -> Real:
    return (sum((w_M_B_G_H2(p, j, b) for b in range(w_M_B_C_na))) if j < w_M_B_no else 0) - sum((w_M_B_B_et(w_M_B_B_el(i, j) + g, i, j) * w_M_B_G_H1(p, i, w_M_B_B_el(i, j) + g) for i in range(w_M_B_no) for g in range(w_M_B_B_eh(i, j) - w_M_B_B_el(i, j))))
@table(w_M_B_m_B_nv, w_M_B_W1_B_nv)
def w_M_B_G_c(j: Nat, k: Nat) -> Real:
    return sum((w_M_B_W1_B_O(k, w_M_B_W1_B_lo(k) + p) * w_M_B_G_cp(w_M_B_W1_B_lo(k) + p, j) for p in range(w_M_B_W1_B_hi(k) - w_M_B_W1_B_lo(k))))
w_M_B_G_nW = w_M_B_C_n5 if w_M_B_C_nku == 0 else w_M_B_C_W_n
@table(w_M_B_G_nW, 3)
def w_M_B_G_P_a(u: Nat, d: Nat) -> Real:
    return w_M_B_C_W_f(u, d) + one(u, d) + w_M_B_W1_om(u, d)
@table(nSh, w_M_B_G_nW)
def w_M_B_G_P_b(s: Nat, u: Nat) -> Real:
    return 2 * w_M_B_C_W_f(u, 0) * (w_M_B_C_W_f(u, 4) - shX(s)) + 2 * one(u, 0) * (one(u, 4) - shX(s)) + 2 * w_M_B_W1_om(u, 0) * (w_M_B_W1_om(u, 4) - shX(s))
@table(nSh, w_M_B_G_nW)
def w_M_B_G_P_c(s: Nat, u: Nat) -> Real:
    return w_M_B_C_W_f(u, 3) * one(u, 3) * w_M_B_W1_om(u, 3) * exp(-w_M_B_C_W_f(u, 0) * (shX(s) - w_M_B_C_W_f(u, 4)) ** 2 + -one(u, 0) * (shX(s) - one(u, 4)) ** 2 + -w_M_B_W1_om(u, 0) * (shX(s) - w_M_B_W1_om(u, 4)) ** 2)
w_M_B_G_P_ns_ = nSh0 if w_M_B_G_nW < 24 else nSh0 - 10 if 100 < w_M_B_G_nW and w_M_B_G_nW < 200 else 0
def w_M_B_G_P_pre_0(s: Nat, t: Nat, u: Nat) -> Real:
    return w_M_B_G_P_c(s, u) * g0(0, pa(s, t, 0) + w_M_B_G_P_a(u, 0), pb(s, t, 0) + w_M_B_G_P_b(s, u)) * g0(1, pa(s, t, 1) + w_M_B_G_P_a(u, 1), pb(s, t, 1)) * sqrt(pi / (pa(s, t, 2) + w_M_B_G_P_a(u, 2)))
def w_M_B_G_P_pre_1(s:Nat,t:Nat,u:Nat)->Real: return w_M_B_G_P_pre_0(s,t,u) if s < w_M_B_G_P_ns_ and t < w_M_B_G_P_ns_ else 0
@table(w_M_B_G_P_ns_,w_M_B_G_P_ns_,w_M_B_G_nW)
def w_M_B_G_P_pre_t(s:Nat,t:Nat,u:Nat)->Real: return w_M_B_G_P_pre_1(s,t,u)
def w_M_B_G_P_pre(s:Nat,t:Nat,u:Nat)->Real: return w_M_B_G_P_pre_t(s,t,u) if (s < w_M_B_G_P_ns_ and t < w_M_B_G_P_ns_) else w_M_B_G_P_pre_0(s,t,u)
def w_M_B_G_P_v(s: Nat, t: Nat, d: Nat, u: Nat) -> Real:
    return vr(d, pa(s, t, d) + w_M_B_G_P_a(u, d))
def w_M_B_G_P_h_0(s: Nat, t: Nat, d: Nat, n: Nat, u: Nat) -> Real:
    return w_M_B_G_P_pre(s, t, u) * He(n, w_M_B_G_P_v(s, t, d, u) * (pb(s, t, d) + w_M_B_G_P_b(s, u)), w_M_B_G_P_v(s, t, d, u)) if d == 0 else 0 if d == 2 and n % 2 == 1 else He(n, w_M_B_G_P_v(s, t, d, u) * pb(s, t, d), w_M_B_G_P_v(s, t, d, u))
def w_M_B_G_P_h_1(s:Nat,t:Nat,d:Nat,n:Nat,u:Nat)->Real: return w_M_B_G_P_h_0(s,t,d,n,u) if s < w_M_B_G_P_ns_ and t < w_M_B_G_P_ns_ and (n < shL(s) + shL(t) + 3) else 0
@table(w_M_B_G_P_ns_,w_M_B_G_P_ns_,3,19,w_M_B_G_nW)
def w_M_B_G_P_h_t(s:Nat,t:Nat,d:Nat,n:Nat,u:Nat)->Real: return w_M_B_G_P_h_1(s,t,d,n,u)
def w_M_B_G_P_h(s:Nat,t:Nat,d:Nat,n:Nat,u:Nat)->Real: return w_M_B_G_P_h_t(s,t,d,n,u) if (s < w_M_B_G_P_ns_ and t < w_M_B_G_P_ns_ and (n < shL(s) + shL(t) + 3)) else w_M_B_G_P_h_0(s,t,d,n,u)
def w_M_B_G_P_nm_D()->Nat: ...
w_M_B_G_P_nm_=w_M_B_G_P_nm_D()
def w_M_B_G_P_mom_0(s: Nat, t: Nat, i: Nat, j: Nat, k: Nat) -> Real:
    return sum((w_M_B_G_P_h(s, t, 0, i, u) * w_M_B_G_P_h(s, t, 1, j, u) * w_M_B_G_P_h(s, t, 2, k, u) for u in range(w_M_B_G_nW)))
def w_M_B_G_P_mom_1(s:Nat,t:Nat,i:Nat,j:Nat,k:Nat)->Real: return w_M_B_G_P_mom_0(s,t,i,j,k) if s < w_M_B_G_P_nm_ and t < w_M_B_G_P_nm_ and (i < 12) and (j < 14) and (k < 11) and (k % 2 == 0) and (i + j + k <= shL(s) + shL(t) + (4 if w_M_B_G_nW == 1 else 2)) else 0
@table(w_M_B_G_P_nm_,w_M_B_G_P_nm_,12,14,11)
def w_M_B_G_P_mom_t(s:Nat,t:Nat,i:Nat,j:Nat,k:Nat)->Real: return w_M_B_G_P_mom_1(s,t,i,j,k)
def w_M_B_G_P_mom(s:Nat,t:Nat,i:Nat,j:Nat,k:Nat)->Real: return w_M_B_G_P_mom_t(s,t,i,j,k) if (s < w_M_B_G_P_nm_ and t < w_M_B_G_P_nm_ and (i < 12) and (j < 14) and (k < 11) and (k % 2 == 0) and (i + j + k <= shL(s) + shL(t) + (4 if w_M_B_G_nW == 1 else 2))) else w_M_B_G_P_mom_0(s,t,i,j,k)
def w_M_B_G_P_el(s: Nat, i: Nat, j: Nat, k: Nat, t: Nat, x: Nat, y: Nat, z: Nat) -> Real:
    return 0 if (k + z) % 2 == 1 else sn(j, sum((bx(s, t, x, klo(s, t, x) + l) * w_M_B_G_P_mom(s, t, i + (klo(s, t, x) + l), j + y, k + z) for l in range(x + 1 - klo(s, t, x)))))
def w_M_B_G_P_e(p: Nat, q: Nat) -> Real:
    return w_M_B_G_P_el(psh(p), pw(p, 0), pw(p, 1), pw(p, 2), psh(q), pw(q, 0), pw(q, 1), pw(q, 2))
def w_M_B_G_P_te(p: Nat, q: Nat) -> Real:
    return sum((tco(p, j) * w_M_B_G_P_el(psh(p), tw(p, j, 0), tw(p, j, 1), tw(p, j, 2), psh(q), pw(q, 0), pw(q, 1), pw(q, 2)) for j in range(10)))
def w_M_B_G_P_tet(p: Nat, q: Nat) -> Real:
    return sum((tco(p, j) * sum((tco(q, k) * w_M_B_G_P_el(psh(p), tw(p, j, 0), tw(p, j, 1), tw(p, j, 2), psh(q), tw(q, k, 0), tw(q, k, 1), tw(q, k, 2)) for k in range(10))) for j in range(10)))
assert all((w_M_B_C_ng == 0 or w_M_B_W1_w(d) < pa(psh(w_M_B_m_gp(w_M_B_W1_mp(p))), psh(w_M_B_m_gp(q)), d) for p in range(w_M_B_W1_np) for q in range(w_M_B_m_np) for d in range(3))) # w_M_B_G wk
assert all((w_M_B_C_ng == 0 or w_M_B_W1_w(d) < pa(psh(w_M_B_m_gp(p)), psh(w_M_B_m_gp(q)), d) + w_M_B_C_W_f(u, d) for p in range(w_M_B_m_np) for q in range(w_M_B_m_np) for u in range(w_M_B_G_nW) for d in range(3))) # w_M_B_G wl
def w_M_B_G_W0_0(p: Nat, q: Nat) -> Real:
    return w_M_B_G_P_e(w_M_B_m_gp(p), w_M_B_m_gp(q))
def w_M_B_G_W0_1(p:Nat,q:Nat)->Real: return w_M_B_G_W0_0(p,q) if 0 < w_M_B_C_ng else 0
@table(w_M_B_m_np,w_M_B_m_np)
def w_M_B_G_W0_t(p:Nat,q:Nat)->Real: return w_M_B_G_W0_1(p,q)
def w_M_B_G_W0(p:Nat,q:Nat)->Real: return w_M_B_G_W0_t(p,q) if (0 < w_M_B_C_ng) else w_M_B_G_W0_0(p,q)
def w_M_B_G_nq_D()->Nat: ...
w_M_B_G_nq_=w_M_B_G_nq_D()
def w_M_B_G_W1_0(s: Nat, p: Nat) -> Real:
    return sum((w_M_B_m_B_O(s, w_M_B_m_B_lo(s) + q) * w_M_B_G_W0(p, w_M_B_m_B_lo(s) + q) for q in range(w_M_B_m_B_hi(s) - w_M_B_m_B_lo(s))))
def w_M_B_G_W1_1(s:Nat,p:Nat)->Real: return w_M_B_G_W1_0(s,p) if 0 < w_M_B_C_ng and s < w_M_B_G_nq_ else 0
@table(w_M_B_G_nq_,w_M_B_m_np)
def w_M_B_G_W1_t(s:Nat,p:Nat)->Real: return w_M_B_G_W1_1(s,p)
def w_M_B_G_W1(s:Nat,p:Nat)->Real: return w_M_B_G_W1_t(s,p) if (0 < w_M_B_C_ng and s < w_M_B_G_nq_) else w_M_B_G_W1_0(s,p)
def w_M_B_G_Wm_0(r: Nat, s: Nat) -> Real:
    return sum((w_M_B_m_B_O(r, w_M_B_m_B_lo(r) + p) * w_M_B_G_W1(s, w_M_B_m_B_lo(r) + p) for p in range(w_M_B_m_B_hi(r) - w_M_B_m_B_lo(r))))
def w_M_B_G_Wm_1(r:Nat,s:Nat)->Real: return w_M_B_G_Wm_0(r,s) if 0 < w_M_B_C_ng and r < w_M_B_G_nq_ and (s < w_M_B_G_nq_) else 0
@table(w_M_B_G_nq_,w_M_B_G_nq_)
def w_M_B_G_Wm_t(r:Nat,s:Nat)->Real: return w_M_B_G_Wm_1(r,s)
def w_M_B_G_Wm(r:Nat,s:Nat)->Real: return w_M_B_G_Wm_t(r,s) if (0 < w_M_B_C_ng and r < w_M_B_G_nq_ and (s < w_M_B_G_nq_)) else w_M_B_G_Wm_0(r,s)
def w_M_B_G_WX_0(g: Nat, r: Nat, l: Nat) -> Real:
    return (sn(w_M_B_C_sp(g), sum((w_M_B_B_et(g, l, w_M_B_B_xl(g, l) + a) * w_M_B_G_Wm(r, w_M_B_B_xl(g, l) + a) for a in range(w_M_B_B_xu(g, l) - w_M_B_B_xl(g, l))))) if l < w_M_B_no else 0) - sum((w_M_B_B_et(g, i, l) * w_M_B_G_Wm(r, i) for i in range(w_M_B_no)))
def w_M_B_G_WX_1(g:Nat,r:Nat,l:Nat)->Real: return w_M_B_G_WX_0(g,r,l) if r < w_M_B_no else 0
@table(w_M_B_C_ng,w_M_B_no,w_M_B_m_B_nv)
def w_M_B_G_WX_t(g:Nat,r:Nat,l:Nat)->Real: return w_M_B_G_WX_1(g,r,l)
def w_M_B_G_WX(g:Nat,r:Nat,l:Nat)->Real: return w_M_B_G_WX_t(g,r,l) if (r < w_M_B_no) else w_M_B_G_WX_0(g,r,l)
def w_M_B_G_WY_0(g: Nat, r: Nat, l: Nat) -> Real:
    return w_M_B_G_WX(g, r, l)
def w_M_B_G_WY_1(g:Nat,r:Nat,l:Nat)->Real: return w_M_B_G_WY_0(g,r,l) if l < w_M_B_no and r < w_M_B_G_nq_ else 0
@table(w_M_B_C_ng,w_M_B_G_nq_,w_M_B_no)
def w_M_B_G_WY_t(g:Nat,r:Nat,l:Nat)->Real: return w_M_B_G_WY_1(g,r,l)
def w_M_B_G_WY(g:Nat,r:Nat,l:Nat)->Real: return w_M_B_G_WY_t(g,r,l) if (l < w_M_B_no and r < w_M_B_G_nq_) else w_M_B_G_WY_0(g,r,l)
def w_M_B_G_FF(j: Nat, l: Nat) -> Real:
    return (sum((sn(w_M_B_C_sp(g), sum((w_M_B_B_et(g, j, w_M_B_B_xl(g, j) + a) * w_M_B_G_WY(g, w_M_B_B_xl(g, j) + a, l) for a in range(w_M_B_B_xu(g, j) - w_M_B_B_xl(g, j))))) for g in range(w_M_B_C_ng))) if j < w_M_B_no else 0) - sum((w_M_B_B_et(w_M_B_B_el(i, j) + g, i, j) * w_M_B_G_WY(w_M_B_B_el(i, j) + g, i, l) for i in range(w_M_B_no) for g in range(w_M_B_B_eh(i, j) - w_M_B_B_el(i, j))))
def w_M_B_G_M(r: Nat, j: Nat) -> Real:
    return sum((w_M_B_W1_T(r, w_M_B_W1_kl(r) + k) * w_M_B_G_c(j, w_M_B_W1_kl(r) + k) for k in range(w_M_B_W1_ku(r) - w_M_B_W1_kl(r)))) - (0 if r < j else (2 - kd(r, j)) * (w_M_B_G_FF(r, j) - sum((w_M_B_G_c(r, k) * w_M_B_G_c(j, k) for k in range(w_M_B_W1_B_nv))))) / (4 * w_M_B_G_lam) if w_M_B_m_B_sp(r) == w_M_B_m_B_sp(j) else 0
def w_M_B_D1_nD()->Nat: ...
w_M_B_D1_n=w_M_B_D1_nD()
def w_M_B_D1_k0D()->Nat: ...
w_M_B_D1_k0=w_M_B_D1_k0D()
def w_M_B_D1_nkD()->Nat: ...
w_M_B_D1_nk=w_M_B_D1_nkD()
def w_M_B_D1_n1D()->Nat: ...
w_M_B_D1_n1=w_M_B_D1_n1D()
def w_M_B_D1_wd_D()->Nat: ...
w_M_B_D1_wd_=w_M_B_D1_wd_D()
def w_M_B_D1_fi(p: Nat, d: Nat) -> Nat:
    ...
def w_M_B_D1_fs(i: Nat) -> Nat:
    ...
def w_M_B_D1_fw(i: Nat) -> Nat:
    ...
def w_M_B_D1_ks(k: Nat, e: Nat) -> Nat:
    ...
def w_M_B_D1_lp(p: Nat) -> Nat:
    ...
def w_M_B_D1_lr(r: Nat) -> Nat:
    ...
def w_M_B_D1_ok(I: Nat, x: Nat, y: Nat) -> Nat:
    ...
def w_M_B_D1_st_(I: Nat, x: Nat, e: Nat) -> Nat:
    ...
def w_M_B_D1_la_(I: Nat) -> Real:
    ...
def w_M_B_D1_re_(r: Nat) -> Nat:
    ...
def w_M_B_D1_rd_(I: Nat, r: Nat) -> Nat:
    ...
@table(w_M_B_W1_np)
def w_M_B_D1_gp(p: Nat) -> Nat:
    return w_M_B_m_gp(w_M_B_W1_mp(p))
w_M_B_D1_d0 = 0 if w_M_B_W1_X == w_M_Q_X(0) else 1
assert w_M_B_D1_n == 0 or (all((w_M_B_W1_w(d) == w_M_B_W1_w(0) for d in range(3))) and all((shX(psh(w_M_B_D1_gp(p))) == w_M_B_W1_X and all((w_M_B_D1_fi(p, d) + e < w_M_B_D1_n1 and w_M_B_D1_fs(w_M_B_D1_fi(p, d) + e) == psh(w_M_B_D1_gp(p)) and (w_M_B_D1_fw(w_M_B_D1_fi(p, d) + e) == pw(w_M_B_D1_gp(p), d) + e) for d in range(3) for e in range(2))) for p in range(w_M_B_W1_np)))) # w_M_B_D1 hp
assert all((w_M_B_D1_k0 <= w_M_R_ky(w_M_R_t0(w_M_iA + I) + t) and w_M_R_ky(w_M_R_t0(w_M_iA + I) + t) - w_M_B_D1_k0 < w_M_B_D1_nk and (w_M_B_D1_ks(w_M_R_ky(w_M_R_t0(w_M_iA + I) + t) - w_M_B_D1_k0, 0) == psh(w_M_R_p1(w_M_R_t0(w_M_iA + I) + t))) and (w_M_B_D1_ks(w_M_R_ky(w_M_R_t0(w_M_iA + I) + t) - w_M_B_D1_k0, 1) == psh(w_M_R_p2(w_M_R_t0(w_M_iA + I) + t))) and (shX(psh(w_M_R_p1(w_M_R_t0(w_M_iA + I) + t))) == w_M_B_W1_X) and (shX(psh(w_M_R_p2(w_M_R_t0(w_M_iA + I) + t))) == w_M_B_W1_X) and all((pw(w_M_R_p1(w_M_R_t0(w_M_iA + I) + t), d) < 2 and pw(w_M_R_p2(w_M_R_t0(w_M_iA + I) + t), d) < 2 for d in range(3))) for I in range(w_M_B_D1_n) for t in range(w_M_R_t0(w_M_iA + I + 1) - w_M_R_t0(w_M_iA + I)))) # w_M_B_D1 ht
assert all((w_M_B_D1_lp(w_M_B_W1_B_lo(k) + p) == w_M_B_D1_lp(k) for k in range(w_M_B_W1_B_nv) for p in range(w_M_B_W1_B_hi(k) - w_M_B_W1_B_lo(k)))) and all((w_M_B_D1_lp(w_M_B_W1_kl(r) + k) == w_M_B_D1_lr(r) for r in range(w_M_B_m_B_nv) for k in range(w_M_B_W1_ku(r) - w_M_B_W1_kl(r)))) # w_M_B_D1 hl
def w_M_B_D1_od(t: Nat, p: Nat, q: Nat, d: Nat) -> Nat:
    return (w_M_B_D1_fw(w_M_B_D1_fi(p, d) + pw(w_M_R_p1(t), d)) + w_M_B_D1_fw(w_M_B_D1_fi(q, d) + pw(w_M_R_p2(t), d))) % 2
assert all((w_M_B_D1_ok(I, w_M_B_D1_lp(p), w_M_B_D1_lp(q)) == 1 or all((w_M_B_D1_od(w_M_R_t0(w_M_iA + I) + t, p, q, 2) == 1 or w_M_B_D1_od(w_M_R_t0(w_M_iA + I) + t, p, q, 1) == 1 or (w_M_B_D1_d0 == 0 and w_M_B_D1_od(w_M_R_t0(w_M_iA + I) + t, p, q, 0) == 1) for t in range(w_M_R_t0(w_M_iA + I + 1) - w_M_R_t0(w_M_iA + I)))) for p in range(w_M_B_W1_np) for q in range(w_M_B_W1_np) for I in range(w_M_B_D1_n))) # w_M_B_D1 ho
def w_M_B_D1_al(k: Nat, h: Nat) -> Real:
    return abs(w_M_R_km_(k)) + w_M_Q_ga(w_M_R_kg(k), h)
assert all((0 < cnv(pa(w_M_B_D1_fs(i), w_M_B_D1_ks(k, 0), d) + -w_M_B_W1_w(0), pa(w_M_B_D1_fs(j), w_M_B_D1_ks(k, 1), d) + -w_M_B_W1_w(0), w_M_B_D1_al(w_M_B_D1_k0 + k, h), w_M_Q_gb(w_M_R_kg(w_M_B_D1_k0 + k), h)) for k in range(w_M_B_D1_nk) for d in range(3) for i in range(w_M_B_D1_n1) for j in range(w_M_B_D1_n1) for h in range(6))) # w_M_B_D1 cv
@table(w_M_B_D1_nk, 3, w_M_B_D1_n1, w_M_B_D1_n1, 6)
def w_M_B_D1_e1(k: Nat, d: Nat, i: Nat, j: Nat, h: Nat) -> Real:
    return 0 if (w_M_B_D1_fw(i) + w_M_B_D1_fw(j)) % 2 == 1 and w_M_B_D1_d0 <= d else (w_M_Q_gc(w_M_R_kg(w_M_B_D1_k0 + k), h) if d == 0 else 1) * k2(d, w_M_B_W1_X, pa(w_M_B_D1_fs(i), w_M_B_D1_ks(k, 0), d) + -w_M_B_W1_w(0), 0, w_M_B_W1_X, pa(w_M_B_D1_fs(j), w_M_B_D1_ks(k, 1), d) + -w_M_B_W1_w(0), 0, w_M_B_D1_al(w_M_B_D1_k0 + k, h), w_M_Q_gb(w_M_R_kg(w_M_B_D1_k0 + k), h), w_M_Q_X(0), w_M_B_D1_fw(i), w_M_B_D1_fw(j))
def w_M_B_D1_r1(t: Nat, p: Nat, q: Nat) -> Real:

    def f(k: Nat, a0: Nat, b0: Nat, a1: Nat, b1: Nat, a2: Nat, b2: Nat) -> Real:
        return sum((w_M_B_D1_e1(k, 0, a0, b0, h) * w_M_B_D1_e1(k, 1, a1, b1, h) * w_M_B_D1_e1(k, 2, a2, b2, h) for h in range(6)))
    return sn(pw(w_M_B_D1_gp(p), 1) + pw(w_M_B_D1_gp(q), 1), w_M_R_co(t)) * f(w_M_R_ky(t) - w_M_B_D1_k0, w_M_B_D1_fi(p, 0) + pw(w_M_R_p1(t), 0), w_M_B_D1_fi(q, 0) + pw(w_M_R_p2(t), 0), w_M_B_D1_fi(p, 1) + pw(w_M_R_p1(t), 1), w_M_B_D1_fi(q, 1) + pw(w_M_R_p2(t), 1), w_M_B_D1_fi(p, 2) + pw(w_M_R_p1(t), 2), w_M_B_D1_fi(q, 2) + pw(w_M_R_p2(t), 2))
def w_M_B_D1_raw_0(I: Nat, p: Nat, q: Nat) -> Real:
    return sum((w_M_B_D1_r1(w_M_R_t0(w_M_iA + I) + t, p, q) for t in range(w_M_R_t0(w_M_iA + I + 1) - w_M_R_t0(w_M_iA + I)))) if w_M_B_D1_ok(I, w_M_B_D1_lp(p), w_M_B_D1_lp(q)) == 1 else 0
def w_M_B_D1_raw_1(I:Nat,p:Nat,q:Nat)->Real: return w_M_B_D1_raw_0(I,p,q) if q < w_M_B_W1_np and w_M_B_D1_ok(I, w_M_B_D1_lp(p), w_M_B_D1_lp(q)) == 1 else 0
@table(w_M_B_D1_n,w_M_B_W1_np,w_M_B_D1_wd_)
def w_M_B_D1_raw_t(I:Nat,p:Nat,q:Nat)->Real: return w_M_B_D1_raw_1(I,p,q+(w_M_B_D1_st_(I, w_M_B_D1_lp(p), 0)))
def w_M_B_D1_raw(I:Nat,p:Nat,q:Nat)->Real:
    oo=w_M_B_D1_st_(I, w_M_B_D1_lp(p), 0)
    return w_M_B_D1_raw_t(I,p,q-(oo)) if (q < w_M_B_W1_np and w_M_B_D1_ok(I, w_M_B_D1_lp(p), w_M_B_D1_lp(q)) == 1) and (q - oo + oo)==q else w_M_B_D1_raw_0(I,p,q)
def w_M_B_D1_c1_0(I: Nat, k: Nat, q: Nat) -> Real:
    return sum((w_M_B_W1_B_O(k, w_M_B_W1_B_lo(k) + p) * w_M_B_D1_raw(I, w_M_B_W1_B_lo(k) + p, q) for p in range(w_M_B_W1_B_hi(k) - w_M_B_W1_B_lo(k)))) if w_M_B_D1_ok(I, w_M_B_D1_lp(k), w_M_B_D1_lp(q)) == 1 else 0
def w_M_B_D1_c1_1(I:Nat,k:Nat,q:Nat)->Real: return w_M_B_D1_c1_0(I,k,q) if q < w_M_B_W1_np and w_M_B_D1_ok(I, w_M_B_D1_lp(k), w_M_B_D1_lp(q)) == 1 else 0
@table(w_M_B_D1_n,w_M_B_W1_B_nv,w_M_B_D1_wd_)
def w_M_B_D1_c1_t(I:Nat,k:Nat,q:Nat)->Real: return w_M_B_D1_c1_1(I,k,q+(w_M_B_D1_st_(I, w_M_B_D1_lp(k), 0)))
def w_M_B_D1_c1(I:Nat,k:Nat,q:Nat)->Real:
    oo=w_M_B_D1_st_(I, w_M_B_D1_lp(k), 0)
    return w_M_B_D1_c1_t(I,k,q-(oo)) if (q < w_M_B_W1_np and w_M_B_D1_ok(I, w_M_B_D1_lp(k), w_M_B_D1_lp(q)) == 1) and (q - oo + oo)==q else w_M_B_D1_c1_0(I,k,q)
def w_M_B_D1_c_0(I: Nat, k: Nat, l: Nat) -> Real:
    return sum((w_M_B_W1_B_O(l, w_M_B_W1_B_lo(l) + q) * w_M_B_D1_c1(I, k, w_M_B_W1_B_lo(l) + q) for q in range(w_M_B_W1_B_hi(l) - w_M_B_W1_B_lo(l)))) if w_M_B_D1_ok(I, w_M_B_D1_lp(k), w_M_B_D1_lp(l)) == 1 else 0
def w_M_B_D1_c_1(I:Nat,k:Nat,l:Nat)->Real: return w_M_B_D1_c_0(I,k,l) if l < w_M_B_W1_B_nv and w_M_B_D1_ok(I, w_M_B_D1_lp(k), w_M_B_D1_lp(l)) == 1 else 0
@table(w_M_B_D1_n,w_M_B_W1_B_nv,w_M_B_D1_wd_)
def w_M_B_D1_c_t(I:Nat,k:Nat,l:Nat)->Real: return w_M_B_D1_c_1(I,k,l+(w_M_B_D1_st_(I, w_M_B_D1_lp(k), 0)))
def w_M_B_D1_c(I:Nat,k:Nat,l:Nat)->Real:
    oo=w_M_B_D1_st_(I, w_M_B_D1_lp(k), 0)
    return w_M_B_D1_c_t(I,k,l-(oo)) if (l < w_M_B_W1_B_nv and w_M_B_D1_ok(I, w_M_B_D1_lp(k), w_M_B_D1_lp(l)) == 1) and (l - oo + oo)==l else w_M_B_D1_c_0(I,k,l)
def w_M_B_D1_u1_0(I: Nat, r: Nat, l: Nat) -> Real:
    return sum((w_M_B_W1_T(r, w_M_B_W1_kl(r) + k) * w_M_B_D1_c(I, w_M_B_W1_kl(r) + k, l) for k in range(w_M_B_W1_ku(r) - w_M_B_W1_kl(r)))) if w_M_B_D1_ok(I, w_M_B_D1_lr(r), w_M_B_D1_lp(l)) == 1 else 0
def w_M_B_D1_u1_1(I:Nat,r:Nat,l:Nat)->Real: return w_M_B_D1_u1_0(I,r,l) if w_M_B_m_B_sp(r) == (w_M_R_sc(w_M_iA + I) + 1) // 2 and l < w_M_B_W1_B_nv and (w_M_B_D1_ok(I, w_M_B_D1_lr(r), w_M_B_D1_lp(l)) == 1) else 0
@table(w_M_B_D1_n,w_M_B_m_np,w_M_B_D1_wd_)
def w_M_B_D1_u1_t(z1:Nat,z2:Nat,z3:Nat)->Real: return w_M_B_D1_u1_1(z1,w_M_B_D1_rd_(z1, z2),z3 + w_M_B_D1_st_(z1, w_M_B_D1_lr(w_M_B_D1_rd_(z1, z2)), 0))
def w_M_B_D1_u1(I:Nat,r:Nat,l:Nat)->Real: return w_M_B_D1_u1_t(I,w_M_B_D1_re_(r),l - w_M_B_D1_st_(I, w_M_B_D1_lr(r), 0)) if (w_M_B_m_B_sp(r) == (w_M_R_sc(w_M_iA + I) + 1) // 2 and l < w_M_B_W1_B_nv and (w_M_B_D1_ok(I, w_M_B_D1_lr(r), w_M_B_D1_lp(l)) == 1)) and (w_M_B_D1_rd_(I, w_M_B_D1_re_(r)))==r and (l - w_M_B_D1_st_(I, w_M_B_D1_lr(r), 0) + w_M_B_D1_st_(I, w_M_B_D1_lr(w_M_B_D1_rd_(I, w_M_B_D1_re_(r))), 0))==l else w_M_B_D1_u1_0(I,r,l)
def w_M_B_D1_u(I: Nat, r: Nat, s: Nat) -> Real:
    return (sum((w_M_B_W1_T(s, w_M_B_W1_kl(s) + l) * w_M_B_D1_u1(I, r, w_M_B_W1_kl(s) + l) for l in range(w_M_B_W1_ku(s) - w_M_B_W1_kl(s)))) if w_M_B_D1_ok(I, w_M_B_D1_lr(r), w_M_B_D1_lr(s)) == 1 else 0) if w_M_B_m_B_sp(r) == (w_M_R_sc(w_M_iA + I) + 1) // 2 and w_M_B_m_B_sp(s) == w_M_R_sc(w_M_iA + I) // 2 else 0
assert all((0 < cnv(pa(psh(w_M_R_p1(w_M_R_t0(w_M_iA + I) + t)), psh(w_M_R_p1(w_M_R_t0(w_M_iA + I) + v)), d) + -w_M_B_W1_w(0), pa(psh(w_M_R_p2(w_M_R_t0(w_M_iA + I) + t)), psh(w_M_R_p2(w_M_R_t0(w_M_iA + I) + v)), d) + -w_M_B_W1_w(0), w_M_B_D1_al(w_M_R_ky(w_M_R_t0(w_M_iA + I) + t), h) + w_M_B_D1_al(w_M_R_ky(w_M_R_t0(w_M_iA + I) + v), e), w_M_Q_gb(w_M_R_kg(w_M_R_ky(w_M_R_t0(w_M_iA + I) + t)), h) + w_M_Q_gb(w_M_R_kg(w_M_R_ky(w_M_R_t0(w_M_iA + I) + v)), e)) for I in range(w_M_B_D1_n) for t in range(w_M_R_t0(w_M_iA + I + 1) - w_M_R_t0(w_M_iA + I)) for h in range(6) for v in range(w_M_R_t0(w_M_iA + I + 1) - w_M_R_t0(w_M_iA + I)) for e in range(6) for d in range(3))) # w_M_B_D1 cu
def w_M_B_D1_uu(I: Nat) -> Real:
    return sum((w_M_R_co(w_M_R_t0(w_M_iA + I) + t) * w_M_Q_gc(w_M_R_kg(w_M_R_ky(w_M_R_t0(w_M_iA + I) + t)), h) * (w_M_R_co(w_M_R_t0(w_M_iA + I) + v) * w_M_Q_gc(w_M_R_kg(w_M_R_ky(w_M_R_t0(w_M_iA + I) + v)), e)) * w_O_eri(w_M_R_p1(w_M_R_t0(w_M_iA + I) + t), w_M_R_p1(w_M_R_t0(w_M_iA + I) + v), w_M_R_p2(w_M_R_t0(w_M_iA + I) + t), w_M_R_p2(w_M_R_t0(w_M_iA + I) + v), -w_M_B_W1_w(0), w_M_B_D1_al(w_M_R_ky(w_M_R_t0(w_M_iA + I) + t), h) + w_M_B_D1_al(w_M_R_ky(w_M_R_t0(w_M_iA + I) + v), e), w_M_Q_gb(w_M_R_kg(w_M_R_ky(w_M_R_t0(w_M_iA + I) + t)), h) + w_M_Q_gb(w_M_R_kg(w_M_R_ky(w_M_R_t0(w_M_iA + I) + v)), e), w_M_Q_X(0)) for t in range(w_M_R_t0(w_M_iA + I + 1) - w_M_R_t0(w_M_iA + I)) for h in range(6) for v in range(w_M_R_t0(w_M_iA + I + 1) - w_M_R_t0(w_M_iA + I)) for e in range(6)))
w_M_B_D1_tl = show(sum((2 * w_M_R_mm(w_M_R_sc(w_M_iA + I)) * ((w_M_B_D1_uu(I) - sum((w_M_B_D1_c(I, k, l) ** 2 for k in range(w_M_B_W1_B_nv) for l in range(w_M_B_W1_B_nv)))) / (4 * pos(w_M_B_D1_la_(I)))) for I in range(w_M_B_D1_n))))
def w_M_B_D1_ls(s: Nat) -> Real:
    return sum((2 * w_M_R_mm(w_M_R_sc(w_M_iA + I)) * pos(w_M_B_D1_la_(I)) * (kd((w_M_R_sc(w_M_iA + I) + 1) // 2, s) + kd(w_M_R_sc(w_M_iA + I) // 2, s)) for I in range(w_M_B_D1_n)))
w_M_B_i1 = w_M_iA + w_M_B_D1_n
def w_M_B_D2_nD()->Nat: ...
w_M_B_D2_n=w_M_B_D2_nD()
def w_M_B_D2_k0D()->Nat: ...
w_M_B_D2_k0=w_M_B_D2_k0D()
def w_M_B_D2_nkD()->Nat: ...
w_M_B_D2_nk=w_M_B_D2_nkD()
def w_M_B_D2_n1D()->Nat: ...
w_M_B_D2_n1=w_M_B_D2_n1D()
def w_M_B_D2_wd_D()->Nat: ...
w_M_B_D2_wd_=w_M_B_D2_wd_D()
def w_M_B_D2_fi(p: Nat, d: Nat) -> Nat:
    ...
def w_M_B_D2_fs(i: Nat) -> Nat:
    ...
def w_M_B_D2_fw(i: Nat) -> Nat:
    ...
def w_M_B_D2_ks(k: Nat, e: Nat) -> Nat:
    ...
def w_M_B_D2_lp(p: Nat) -> Nat:
    ...
def w_M_B_D2_lr(r: Nat) -> Nat:
    ...
def w_M_B_D2_ok(I: Nat, x: Nat, y: Nat) -> Nat:
    ...
def w_M_B_D2_st_(I: Nat, x: Nat, e: Nat) -> Nat:
    ...
def w_M_B_D2_la_(I: Nat) -> Real:
    ...
def w_M_B_D2_re_(r: Nat) -> Nat:
    ...
def w_M_B_D2_rd_(I: Nat, r: Nat) -> Nat:
    ...
@table(w_M_B_W2_np)
def w_M_B_D2_gp(p: Nat) -> Nat:
    return w_M_B_m_gp(w_M_B_W2_mp(p))
w_M_B_D2_d0 = 0 if w_M_B_W2_X == w_M_Q_X(0) else 1
assert w_M_B_D2_n == 0 or (all((w_M_B_W2_w(d) == w_M_B_W2_w(0) for d in range(3))) and all((shX(psh(w_M_B_D2_gp(p))) == w_M_B_W2_X and all((w_M_B_D2_fi(p, d) + e < w_M_B_D2_n1 and w_M_B_D2_fs(w_M_B_D2_fi(p, d) + e) == psh(w_M_B_D2_gp(p)) and (w_M_B_D2_fw(w_M_B_D2_fi(p, d) + e) == pw(w_M_B_D2_gp(p), d) + e) for d in range(3) for e in range(2))) for p in range(w_M_B_W2_np)))) # w_M_B_D2 hp
assert all((w_M_B_D2_k0 <= w_M_R_ky(w_M_R_t0(w_M_B_i1 + I) + t) and w_M_R_ky(w_M_R_t0(w_M_B_i1 + I) + t) - w_M_B_D2_k0 < w_M_B_D2_nk and (w_M_B_D2_ks(w_M_R_ky(w_M_R_t0(w_M_B_i1 + I) + t) - w_M_B_D2_k0, 0) == psh(w_M_R_p1(w_M_R_t0(w_M_B_i1 + I) + t))) and (w_M_B_D2_ks(w_M_R_ky(w_M_R_t0(w_M_B_i1 + I) + t) - w_M_B_D2_k0, 1) == psh(w_M_R_p2(w_M_R_t0(w_M_B_i1 + I) + t))) and (shX(psh(w_M_R_p1(w_M_R_t0(w_M_B_i1 + I) + t))) == w_M_B_W2_X) and (shX(psh(w_M_R_p2(w_M_R_t0(w_M_B_i1 + I) + t))) == w_M_B_W2_X) and all((pw(w_M_R_p1(w_M_R_t0(w_M_B_i1 + I) + t), d) < 2 and pw(w_M_R_p2(w_M_R_t0(w_M_B_i1 + I) + t), d) < 2 for d in range(3))) for I in range(w_M_B_D2_n) for t in range(w_M_R_t0(w_M_B_i1 + I + 1) - w_M_R_t0(w_M_B_i1 + I)))) # w_M_B_D2 ht
assert all((w_M_B_D2_lp(w_M_B_W2_B_lo(k) + p) == w_M_B_D2_lp(k) for k in range(w_M_B_W2_B_nv) for p in range(w_M_B_W2_B_hi(k) - w_M_B_W2_B_lo(k)))) and all((w_M_B_D2_lp(w_M_B_W2_kl(r) + k) == w_M_B_D2_lr(r) for r in range(w_M_B_m_B_nv) for k in range(w_M_B_W2_ku(r) - w_M_B_W2_kl(r)))) # w_M_B_D2 hl
def w_M_B_D2_od(t: Nat, p: Nat, q: Nat, d: Nat) -> Nat:
    return (w_M_B_D2_fw(w_M_B_D2_fi(p, d) + pw(w_M_R_p1(t), d)) + w_M_B_D2_fw(w_M_B_D2_fi(q, d) + pw(w_M_R_p2(t), d))) % 2
assert all((w_M_B_D2_ok(I, w_M_B_D2_lp(p), w_M_B_D2_lp(q)) == 1 or all((w_M_B_D2_od(w_M_R_t0(w_M_B_i1 + I) + t, p, q, 2) == 1 or w_M_B_D2_od(w_M_R_t0(w_M_B_i1 + I) + t, p, q, 1) == 1 or (w_M_B_D2_d0 == 0 and w_M_B_D2_od(w_M_R_t0(w_M_B_i1 + I) + t, p, q, 0) == 1) for t in range(w_M_R_t0(w_M_B_i1 + I + 1) - w_M_R_t0(w_M_B_i1 + I)))) for p in range(w_M_B_W2_np) for q in range(w_M_B_W2_np) for I in range(w_M_B_D2_n))) # w_M_B_D2 ho
# Left out here: 11 repetitive lines, which define w_M_B_D2_al, w_M_B_D2_e1, w_M_B_D2_r1.

def w_M_B_D2_raw_0(I: Nat, p: Nat, q: Nat) -> Real:
    return sum((w_M_B_D2_r1(w_M_R_t0(w_M_B_i1 + I) + t, p, q) for t in range(w_M_R_t0(w_M_B_i1 + I + 1) - w_M_R_t0(w_M_B_i1 + I)))) if w_M_B_D2_ok(I, w_M_B_D2_lp(p), w_M_B_D2_lp(q)) == 1 else 0
# Left out here: 24 repetitive lines, which define w_M_B_D2_raw_1, w_M_B_D2_raw_t, w_M_B_D2_raw, w_M_B_D2_c1_0, w_M_B_D2_c1_1, w_M_B_D2_c1_t, w_M_B_D2_c1, w_M_B_D2_c_0, w_M_B_D2_c_1, w_M_B_D2_c_t, w_M_B_D2_c, w_M_B_D2_u1_0.

def w_M_B_D2_u1_1(I:Nat,r:Nat,l:Nat)->Real: return w_M_B_D2_u1_0(I,r,l) if w_M_B_m_B_sp(r) == (w_M_R_sc(w_M_B_i1 + I) + 1) // 2 and l < w_M_B_W2_B_nv and (w_M_B_D2_ok(I, w_M_B_D2_lr(r), w_M_B_D2_lp(l)) == 1) else 0
@table(w_M_B_D2_n,w_M_B_m_np,w_M_B_D2_wd_)
def w_M_B_D2_u1_t(z1:Nat,z2:Nat,z3:Nat)->Real: return w_M_B_D2_u1_1(z1,w_M_B_D2_rd_(z1, z2),z3 + w_M_B_D2_st_(z1, w_M_B_D2_lr(w_M_B_D2_rd_(z1, z2)), 0))
def w_M_B_D2_u1(I:Nat,r:Nat,l:Nat)->Real: return w_M_B_D2_u1_t(I,w_M_B_D2_re_(r),l - w_M_B_D2_st_(I, w_M_B_D2_lr(r), 0)) if (w_M_B_m_B_sp(r) == (w_M_R_sc(w_M_B_i1 + I) + 1) // 2 and l < w_M_B_W2_B_nv and (w_M_B_D2_ok(I, w_M_B_D2_lr(r), w_M_B_D2_lp(l)) == 1)) and (w_M_B_D2_rd_(I, w_M_B_D2_re_(r)))==r and (l - w_M_B_D2_st_(I, w_M_B_D2_lr(r), 0) + w_M_B_D2_st_(I, w_M_B_D2_lr(w_M_B_D2_rd_(I, w_M_B_D2_re_(r))), 0))==l else w_M_B_D2_u1_0(I,r,l)
def w_M_B_D2_u(I: Nat, r: Nat, s: Nat) -> Real:
    return (sum((w_M_B_W2_T(s, w_M_B_W2_kl(s) + l) * w_M_B_D2_u1(I, r, w_M_B_W2_kl(s) + l) for l in range(w_M_B_W2_ku(s) - w_M_B_W2_kl(s)))) if w_M_B_D2_ok(I, w_M_B_D2_lr(r), w_M_B_D2_lr(s)) == 1 else 0) if w_M_B_m_B_sp(r) == (w_M_R_sc(w_M_B_i1 + I) + 1) // 2 and w_M_B_m_B_sp(s) == w_M_R_sc(w_M_B_i1 + I) // 2 else 0
assert all((0 < cnv(pa(psh(w_M_R_p1(w_M_R_t0(w_M_B_i1 + I) + t)), psh(w_M_R_p1(w_M_R_t0(w_M_B_i1 + I) + v)), d) + -w_M_B_W2_w(0), pa(psh(w_M_R_p2(w_M_R_t0(w_M_B_i1 + I) + t)), psh(w_M_R_p2(w_M_R_t0(w_M_B_i1 + I) + v)), d) + -w_M_B_W2_w(0), w_M_B_D2_al(w_M_R_ky(w_M_R_t0(w_M_B_i1 + I) + t), h) + w_M_B_D2_al(w_M_R_ky(w_M_R_t0(w_M_B_i1 + I) + v), e), w_M_Q_gb(w_M_R_kg(w_M_R_ky(w_M_R_t0(w_M_B_i1 + I) + t)), h) + w_M_Q_gb(w_M_R_kg(w_M_R_ky(w_M_R_t0(w_M_B_i1 + I) + v)), e)) for I in range(w_M_B_D2_n) for t in range(w_M_R_t0(w_M_B_i1 + I + 1) - w_M_R_t0(w_M_B_i1 + I)) for h in range(6) for v in range(w_M_R_t0(w_M_B_i1 + I + 1) - w_M_R_t0(w_M_B_i1 + I)) for e in range(6) for d in range(3))) # w_M_B_D2 cu
def w_M_B_D2_uu(I: Nat) -> Real:
    return sum((w_M_R_co(w_M_R_t0(w_M_B_i1 + I) + t) * w_M_Q_gc(w_M_R_kg(w_M_R_ky(w_M_R_t0(w_M_B_i1 + I) + t)), h) * (w_M_R_co(w_M_R_t0(w_M_B_i1 + I) + v) * w_M_Q_gc(w_M_R_kg(w_M_R_ky(w_M_R_t0(w_M_B_i1 + I) + v)), e)) * w_O_eri(w_M_R_p1(w_M_R_t0(w_M_B_i1 + I) + t), w_M_R_p1(w_M_R_t0(w_M_B_i1 + I) + v), w_M_R_p2(w_M_R_t0(w_M_B_i1 + I) + t), w_M_R_p2(w_M_R_t0(w_M_B_i1 + I) + v), -w_M_B_W2_w(0), w_M_B_D2_al(w_M_R_ky(w_M_R_t0(w_M_B_i1 + I) + t), h) + w_M_B_D2_al(w_M_R_ky(w_M_R_t0(w_M_B_i1 + I) + v), e), w_M_Q_gb(w_M_R_kg(w_M_R_ky(w_M_R_t0(w_M_B_i1 + I) + t)), h) + w_M_Q_gb(w_M_R_kg(w_M_R_ky(w_M_R_t0(w_M_B_i1 + I) + v)), e), w_M_Q_X(0)) for t in range(w_M_R_t0(w_M_B_i1 + I + 1) - w_M_R_t0(w_M_B_i1 + I)) for h in range(6) for v in range(w_M_R_t0(w_M_B_i1 + I + 1) - w_M_R_t0(w_M_B_i1 + I)) for e in range(6)))
w_M_B_D2_tl = show(sum((2 * w_M_R_mm(w_M_R_sc(w_M_B_i1 + I)) * ((w_M_B_D2_uu(I) - sum((w_M_B_D2_c(I, k, l) ** 2 for k in range(w_M_B_W2_B_nv) for l in range(w_M_B_W2_B_nv)))) / (4 * pos(w_M_B_D2_la_(I)))) for I in range(w_M_B_D2_n))))
def w_M_B_D2_ls(s: Nat) -> Real:
    return sum((2 * w_M_R_mm(w_M_R_sc(w_M_B_i1 + I)) * pos(w_M_B_D2_la_(I)) * (kd((w_M_R_sc(w_M_B_i1 + I) + 1) // 2, s) + kd(w_M_R_sc(w_M_B_i1 + I) // 2, s)) for I in range(w_M_B_D2_n)))
w_M_B_nI = w_M_B_D1_n + w_M_B_D2_n
assert 0 <= w_M_B_z and (w_M_B_nw == 2 or (w_M_B_nw == 1 and w_M_B_L2 == 0)) and all((w_M_B_G_lam + w_M_B_D1_ls(s) <= w_M_B_L1 and w_M_B_D2_ls(s) <= w_M_B_L2 for s in range(2))) # w_M_B ok
assert all((w_M_B_hi(I) < w_M_B_no and w_M_B_hj(I) < w_M_B_hi(I) and (w_M_B_ir(w_M_B_hi(I), w_M_B_hj(I), 0) <= I) and (I < w_M_B_ir(w_M_B_hi(I), w_M_B_hj(I), 1)) for I in range(w_M_B_nI))) # w_M_B hI
def w_M_B_UD(I: Nat, p: Nat, q: Nat) -> Real:
    return 2 * w_M_R_mm(w_M_R_sc(w_M_iA + I)) * (w_M_B_D1_u(I, p, q) if I < w_M_B_D1_n else w_M_B_D2_u(I - w_M_B_D1_n, p, q)) - (sum((w_M_R_wt(w_M_iA + I, w_M_iA + J) if w_M_B_hi(J) == p and w_M_B_hj(J) == q else 0 for J in range(w_M_B_nI))) if p < w_M_B_no and q < w_M_B_no else 0)
def w_M_B_U(i: Nat, j: Nat, p: Nat, q: Nat) -> Real:
    return w_M_B_B_U(i, j, p, q) + sum((w_M_B_UD(w_M_B_ir(i, j, 0) + I, p, q) if w_M_B_hi(w_M_B_ir(i, j, 0) + I) == i and w_M_B_hj(w_M_B_ir(i, j, 0) + I) == j else 0 for I in range(min(w_M_B_ir(i, j, 1), w_M_B_nI) - w_M_B_ir(i, j, 0))))
assert all((w_M_B_bl(i, j, w_M_B_no + p) <= w_M_B_no + q and w_M_B_no + q < w_M_B_bu(i, j, w_M_B_no + p) or w_M_B_U(i, j, w_M_B_no + p, w_M_B_no + q) == 0 for p in range(w_M_B_m_B_nv - w_M_B_no) for i in range(w_M_B_no) for j in range(i) for q in range(w_M_B_m_B_nv - w_M_B_no))) # w_M_B uz
def w_M_B_T_nkD()->Nat: ...
w_M_B_T_nk=w_M_B_T_nkD()
def w_M_B_T_ep_(p: Nat) -> Real:
    ...
def w_M_B_T_X_(i: Nat, j: Nat, a: Nat) -> Nat:
    ...
def w_M_B_T_y_(i: Nat, j: Nat, k: Nat) -> Real:
    ...
def w_M_B_T_th_(i: Nat, j: Nat, k: Nat) -> Real:
    ...
def w_M_B_T_d_(i: Nat, j: Nat) -> Real:
    ...
def w_M_B_T_fl(i: Nat, j: Nat) -> Nat:
    ...
def w_M_B_T_fc(i: Nat, j: Nat, k: Nat) -> Nat:
    ...
@table(w_M_B_m_B_nv)
def w_M_B_T_ep(p: Nat) -> Real:
    return pos(w_M_B_T_ep_(p))
@table(256)
def w_M_B_T_lg(k: Nat) -> Real:
    return pos(0.84 ** k)
def w_M_B_T_X(i: Nat, j: Nat, a: Nat) -> Real:
    return w_M_B_T_lg(w_M_B_T_X_(i, j, a))
assert all((w_M_B_no <= w_M_B_bl(i, j, w_M_B_no + a) and w_M_B_bu(i, j, w_M_B_no + a) <= w_M_B_m_B_nv and all((w_M_B_bl(i, j, w_M_B_bl(i, j, w_M_B_no + a) + b) <= w_M_B_no + a and w_M_B_no + a < w_M_B_bu(i, j, w_M_B_bl(i, j, w_M_B_no + a) + b) and (w_M_B_cls(w_M_B_bl(i, j, w_M_B_no + a) + b) == w_M_B_cls(w_M_B_bl(i, j, w_M_B_no + a))) for b in range(w_M_B_bu(i, j, w_M_B_no + a) - w_M_B_bl(i, j, w_M_B_no + a)))) for i in range(w_M_B_no) for j in range(i) for a in range(w_M_B_m_B_nv - w_M_B_no))) # w_M_B_T mask
def w_M_B_T_t_0(i: Nat, j: Nat, a: Nat, b: Nat) -> Real:
    return (w_M_B_U(i, j, a, b) - w_M_B_U(i, j, b, a)) / (2 * (w_M_B_T_ep(i) + w_M_B_T_ep(j) + w_M_B_T_ep(a) + w_M_B_T_ep(b))) if w_M_B_bl(i, j, a) <= b and b < w_M_B_bu(i, j, a) else 0
def w_M_B_T_t_1(i:Nat,j:Nat,a:Nat,b:Nat)->Real: return w_M_B_T_t_0(i,j,a,b) if j < i and b < w_M_B_bu(i, j, a) else 0
@table(w_M_B_no,w_M_B_no - 1,w_M_B_nq,w_M_B_wd)
def w_M_B_T_t_t(i:Nat,j:Nat,a:Nat,b:Nat)->Real: return w_M_B_T_t_1(i,j,a,b+(w_M_B_bl(i, j, a)))
def w_M_B_T_t(i:Nat,j:Nat,a:Nat,b:Nat)->Real:
    oo=w_M_B_bl(i, j, a)
    return w_M_B_T_t_t(i,j,a,b-(oo)) if (j < i and b < w_M_B_bu(i, j, a)) and (b - oo + oo)==b else w_M_B_T_t_0(i,j,a,b)
@table(w_M_B_no, w_M_B_m_B_nv)
def w_M_B_T_X1(i: Nat, a: Nat) -> Real:
    return sum((w_M_B_T_X(i, j, a) for j in range(w_M_B_no)))
@table(w_M_B_no, w_M_B_no)
def w_M_B_T_X2(i: Nat, j: Nat) -> Real:
    return sum((w_M_B_T_X(i, j, w_M_B_no + a) for a in range(w_M_B_m_B_nv - w_M_B_no)))
def w_M_B_T_la(i: Nat, j: Nat, a: Nat) -> Real:
    return (w_M_B_T_ep(a) + w_M_B_T_ep(i)) * w_M_B_T_X1(i, a) / w_M_B_T_X(i, j, a) + w_M_B_T_ep(i) / 4 * w_M_B_T_X2(i, j) / w_M_B_T_X(i, j, a) - w_M_B_T_ep(a) / 2 - w_M_B_T_ep(i)
@table(w_M_B_no, w_M_B_no, w_M_B_m_B_nv)
def w_M_B_T_lam(i: Nat, j: Nat, a: Nat) -> Real:
    return w_M_B_T_la(i, j, a) + w_M_B_T_la(j, i, a)
def w_M_B_T_E4(i: Nat, j: Nat, k: Nat, l: Nat) -> Real:
    return sum((w_M_B_T_ep(w_M_B_no + a) * sum((w_M_B_T_t(i, j, w_M_B_no + a, max(w_M_B_bl(i, j, w_M_B_no + a), w_M_B_bl(k, l, w_M_B_no + a)) + b) * w_M_B_T_t(k, l, w_M_B_no + a, max(w_M_B_bl(i, j, w_M_B_no + a), w_M_B_bl(k, l, w_M_B_no + a)) + b) for b in range(min(w_M_B_bu(i, j, w_M_B_no + a), w_M_B_bu(k, l, w_M_B_no + a)) - max(w_M_B_bl(i, j, w_M_B_no + a), w_M_B_bl(k, l, w_M_B_no + a))))) for a in range(w_M_B_m_B_nv - w_M_B_no)))
w_M_B_T_c2 = show(sum(((w_M_B_T_ep(i) + w_M_B_T_ep(j)) / 2 * sum((w_M_B_T_t(i, j, w_M_B_no + a, w_M_B_bl(i, j, w_M_B_no + a) + b) ** 2 for a in range(w_M_B_m_B_nv - w_M_B_no) for b in range(w_M_B_bu(i, j, w_M_B_no + a) - w_M_B_bl(i, j, w_M_B_no + a)))) for i in range(w_M_B_no) for j in range(i))))
@table(w_M_B_no, w_M_B_no, w_M_B_no, w_M_B_no)
def w_M_B_T_O(i: Nat, j: Nat, k: Nat, l: Nat) -> Real:
    return w_M_B_U(i, j, k, l) - (w_M_B_T_E4(i, j, k, l) if l < k else 0) if j < i else 0
def w_M_B_T_OA(i: Nat, j: Nat, k: Nat, l: Nat) -> Real:
    return (w_M_B_T_O(i, j, k, l) - w_M_B_T_O(j, i, k, l) - w_M_B_T_O(i, j, l, k) + w_M_B_T_O(j, i, l, k)) / 4
assert psd(w_M_B_no * w_M_B_no, lambda p, q: w_M_B_T_OA(p // w_M_B_no, p % w_M_B_no, q // w_M_B_no, q % w_M_B_no) + kd(p, q) * ((pos(w_M_B_T_d_(p // w_M_B_no, p % w_M_B_no)) + pos(w_M_B_T_d_(p % w_M_B_no, p // w_M_B_no))) / 2)) # w_M_B_T hh
def w_M_B_T_f_0(i: Nat, j: Nat, k: Nat, a: Nat) -> Real:
    return w_M_B_U(i, j, a, k) - w_M_B_U(i, j, k, a)
def w_M_B_T_f_1(i:Nat,j:Nat,k:Nat,a:Nat)->Real: return w_M_B_T_f_0(i,j,k,a) if j < i and k < w_M_B_T_nk and (w_M_B_no <= a) else 0
@table(w_M_B_no,w_M_B_no,w_M_B_T_nk,w_M_B_m_B_nv)
def w_M_B_T_f_t(i:Nat,j:Nat,k:Nat,a:Nat)->Real: return w_M_B_T_f_1(i,j,k,a)
def w_M_B_T_f(i:Nat,j:Nat,k:Nat,a:Nat)->Real: return w_M_B_T_f_t(i,j,k,a) if (j < i and k < w_M_B_T_nk and (w_M_B_no <= a)) else w_M_B_T_f_0(i,j,k,a)
assert w_M_B_T_nk <= w_M_B_no and all((k < w_M_B_T_nk and w_M_B_cls(w_M_B_no + a) == w_M_B_T_fc(i, j, k) or w_M_B_T_f(i, j, k, w_M_B_no + a) == 0 for i in range(w_M_B_no) for j in range(i) for k in range(w_M_B_no) for a in range(w_M_B_m_B_nv - w_M_B_no))) # w_M_B_T fz
@table(w_M_B_no, w_M_B_no, w_M_B_T_nk)
def w_M_B_T_w1(i: Nat, j: Nat, k: Nat) -> Real:
    return min(pos(w_M_B_T_th_(i, j, k)), 1) / pos(w_M_B_T_y_(i, j, k)) / 2
def w_M_B_T_w2_0(i: Nat, j: Nat, k: Nat) -> Real:
    return (1 - min(pos(w_M_B_T_th_(i, j, k)), 1)) / pos(w_M_B_T_y_(i, j, k)) / 2 * sum((w_M_B_T_f(i, j, k, w_M_B_no + a) ** 2 for a in range(w_M_B_m_B_nv - w_M_B_no)))
def w_M_B_T_w2_1(i:Nat,j:Nat,k:Nat)->Real: return w_M_B_T_w2_0(i,j,k) if j < i else 0
@table(w_M_B_no,w_M_B_no,w_M_B_T_nk)
def w_M_B_T_w2_t(i:Nat,j:Nat,k:Nat)->Real: return w_M_B_T_w2_1(i,j,k)
def w_M_B_T_w2(i:Nat,j:Nat,k:Nat)->Real: return w_M_B_T_w2_t(i,j,k) if (j < i) else w_M_B_T_w2_0(i,j,k)
def w_M_B_T_d3(h: Nat) -> Real:
    return sum((kd(k, h) * (pos(w_M_B_T_y_(i, j, k)) / 2) + kd(i if w_M_B_T_fl(i, j) == 0 else j, h) * w_M_B_T_w2(i, j, k) for i in range(w_M_B_no) for j in range(i) for k in range(w_M_B_T_nk)))
def w_M_B_T_Nh(j: Nat, l: Nat) -> Real:
    return 4 * sum((w_M_B_T_OA(i, j, i, l) for i in range(w_M_B_no))) + kd(j, l) * (w_M_B_T_ep(j) + sum((pos(w_M_B_T_d_(j, i)) for i in range(w_M_B_no))) + w_M_B_T_d3(j))
def w_M_B_T_Mx(h: Nat, a: Nat) -> Real:
    return sum(((kd(i, h) * kd(k, j) - kd(j, h) * kd(k, i)) * w_M_B_T_f(i, j, k, a) for i in range(w_M_B_no) for j in range(i) for k in range(w_M_B_T_nk)))
def w_M_B_T_P1(b: Nat, c: Nat) -> Real:
    return sum((w_M_B_T_lam(i, j, w_M_B_bl(i, j, b) + a) * (w_M_B_T_t(i, j, b, w_M_B_bl(i, j, b) + a) * w_M_B_T_t(i, j, c, w_M_B_bl(i, j, b) + a)) for i in range(w_M_B_no) for j in range(i) for a in range(w_M_B_bu(i, j, b) - w_M_B_bl(i, j, b))))
def w_M_B_T_P2(b: Nat, c: Nat) -> Real:
    return sum((w_M_B_T_w1(i, j, k) * (w_M_B_T_f(i, j, k, b) * w_M_B_T_f(i, j, k, c)) for i in range(w_M_B_no) for j in range(i) for k in range(w_M_B_T_nk)))
@table(w_M_B_m_B_nv, w_M_B_m_B_nv)
def w_M_B_T_M(p: Nat, q: Nat) -> Real:
    return (w_M_B_T_Nh(p, q) if q < w_M_B_no else w_M_B_T_Mx(p, q)) if p < w_M_B_no else 0 if q < w_M_B_no or p < q or w_M_B_cls(p) != w_M_B_cls(q) else -((2 - kd(p, q)) * (w_M_B_T_P1(p, q) + w_M_B_T_P2(p, q)) + kd(p, q) * w_M_B_T_ep(p))
w_M_B_T_cst = show(2 * sum((w_M_B_T_OA(i, j, i, j) for i in range(w_M_B_no) for j in range(w_M_B_no))) - sum((w_M_B_T_Nh(i, i) for i in range(w_M_B_no))) - w_M_B_T_c2)
@table(w_M_B_m_B_nv, w_M_B_m_B_nv)
def w_M_B_Mm(r: Nat, s: Nat) -> Real:
    return w_M_B_T_M(r, s) + w_M_B_B_M(r, s) + w_M_B_G_M(r, s) + w_M_B_L1 * (kd(w_M_B_m_B_sp(r), w_M_B_m_B_sp(s)) * w_M_B_W1_TT_C(r, s)) + w_M_B_L2 * (kd(w_M_B_m_B_sp(r), w_M_B_m_B_sp(s)) * w_M_B_W2_TT_C(r, s)) + w_M_B_z * (kd(r, s) * kd(w_M_B_m_B_sp(r), 0))
assert all((w_M_B_m_B_sp(r) == w_M_B_m_B_sp(s) or w_M_B_Mm(r, s) == 0 for r in range(w_M_B_m_B_nv) for s in range(w_M_B_m_B_nv))) # w_M_B mz
@table(w_M_B_m_np, w_M_B_m_B_nv)
def w_M_B_Y(q: Nat, r: Nat) -> Real:
    return sum((w_M_B_m_B_O(s, q) * w_M_B_Mm(r, s) if w_M_B_m_B_sp(r) == w_M_B_m_B_sp(s) and w_M_B_m_B_lo(s) <= q and (q < w_M_B_m_B_hi(s)) else 0 for s in range(w_M_B_m_B_nv)))
@table(2, w_M_B_m_np, w_M_B_m_np)
def w_M_B_ML(s: Nat, p: Nat, q: Nat) -> Real:
    return sum((w_M_B_m_B_O(r, p) * w_M_B_Y(q, r) if w_M_B_m_B_sp(r) == s and w_M_B_m_B_lo(r) <= p and (p < w_M_B_m_B_hi(r)) else 0 for r in range(w_M_B_m_B_nv)))
assert all((w_M_B_m_gp(p) < nPr and w_M_B_ig(w_M_B_m_gp(p)) == p for p in range(w_M_B_m_np))) and all((w_M_B_m_np <= w_M_B_ig(P) or w_M_B_m_gp(w_M_B_ig(P)) == P for P in range(nPr))) # w_M_B hg
def w_M_B_M(s: Nat, p: Nat, q: Nat) -> Real:
    return w_M_MA(s, p, q) + ((w_M_B_ML(s, w_M_B_ig(p), w_M_B_ig(q)) if w_M_B_ig(q) < w_M_B_m_np else 0) if w_M_B_ig(p) < w_M_B_m_np else 0)
def w_M_B_fw(t: Nat, j: Nat) -> Real:
    return (w_M_B_W1_w(j) if j < 3 else -w_M_B_L1 if j == 3 else w_M_B_W1_X) if t == 0 else w_M_B_W2_w(j) if j < 3 else -w_M_B_L2 if j == 3 else w_M_B_W2_X
w_M_B_F1_n = w_M_B_C_U_n + w_M_B_nw
@table(w_M_B_F1_n, 5)
def w_M_B_F1_f(t: Nat, j: Nat) -> Real:
    return w_M_B_C_U_f(t, j) if t < w_M_B_C_U_n else w_M_B_fw(t - w_M_B_C_U_n, j)
w_M_B_F_n = w_M_nA + w_M_B_F1_n
@table(w_M_B_F_n, 5)
def w_M_B_F_f(t: Nat, j: Nat) -> Real:
    return w_M_fA(t, j) if t < w_M_nA else w_M_B_F1_f(t - w_M_nA, j)
w_M_B_k1 = w_M_kA + w_M_B_C_nk
w_M_B_i2 = w_M_iA + w_M_B_nI
w_M_B_z1 = w_M_zA + w_M_B_z
w_M_B_cst = show(w_M_cA + w_M_B_C_cst + w_M_B_B_cst + w_M_B_T_cst - w_M_B_D1_tl - w_M_B_D2_tl - show(sum((abs(w_M_R_wt(I, w_M_iA + J) + w_M_R_wt(w_M_iA + J, I)) for I in range(w_M_iA) for J in range(w_M_B_nI)))))
w_M_kB = w_M_B_k1
w_M_iB = w_M_B_i2
w_M_zB = w_M_B_z1
w_M_cB = w_M_B_cst
w_M_nB = w_M_B_F_n
def w_M_fB(t: Nat, j: Nat) -> Real:
    return w_M_B_F_f(t, j)
def w_M_MB(s: Nat, p: Nat, q: Nat) -> Real:
    return w_M_B_M(s, p, q)
def w_M_C_m_npD()->Nat: ...
w_M_C_m_np=w_M_C_m_npD()
def w_M_C_m_gp(p: Nat) -> Nat:
    ...
@table(w_M_C_m_np, w_M_C_m_np)
def w_M_C_m_S(p: Nat, q: Nat) -> Real:
    return w_O_S(w_M_C_m_gp(p), w_M_C_m_gp(q))
def w_M_C_m_B_nvD()->Nat: ...
w_M_C_m_B_nv=w_M_C_m_B_nvD()
def w_M_C_m_B_ncD()->Nat: ...
w_M_C_m_B_nc=w_M_C_m_B_ncD()
def w_M_C_m_B_wd_D()->Nat: ...
w_M_C_m_B_wd_=w_M_C_m_B_wd_D()
def w_M_C_m_B_cn(c: Nat) -> Nat:
    ...
def w_M_C_m_B_p0(c: Nat) -> Nat:
    ...
def w_M_C_m_B_cp(c: Nat) -> Nat:
    ...
def w_M_C_m_B_bs(c: Nat) -> Nat:
    ...
def w_M_C_m_B_rc(r: Nat) -> Nat:
    ...
def w_M_C_m_B_ri(r: Nat) -> Nat:
    ...
def w_M_C_m_B_x(c: Nat, i: Nat, k: Nat) -> Real:
    ...
def w_M_C_m_B_xs_0(c: Nat, i: Nat, l: Nat) -> Real:
    return sum((w_M_C_m_B_x(c, i, k) * w_M_C_m_S(w_M_C_m_B_p0(c) + k, w_M_C_m_B_p0(c) + l) for k in range(w_M_C_m_B_cp(c))))
def w_M_C_m_B_xs_1(c:Nat,i:Nat,l:Nat)->Real: return w_M_C_m_B_xs_0(c,i,l) if i < w_M_C_m_B_cn(c) and l < w_M_C_m_B_cp(c) else 0
@table(w_M_C_m_B_nc,w_M_C_m_B_wd_,w_M_C_m_B_wd_)
def w_M_C_m_B_xs_t(c:Nat,i:Nat,l:Nat)->Real: return w_M_C_m_B_xs_1(c,i,l)
def w_M_C_m_B_xs(c:Nat,i:Nat,l:Nat)->Real: return w_M_C_m_B_xs_t(c,i,l) if (i < w_M_C_m_B_cn(c) and l < w_M_C_m_B_cp(c)) else w_M_C_m_B_xs_0(c,i,l)
def w_M_C_m_B_G_0(c: Nat, i: Nat, j: Nat) -> Real:
    return sum((w_M_C_m_B_x(c, i, l) * w_M_C_m_B_xs(c, j, l) for l in range(w_M_C_m_B_cp(c))))
def w_M_C_m_B_G_1(c:Nat,i:Nat,j:Nat)->Real: return w_M_C_m_B_G_0(c,i,j) if i < w_M_C_m_B_cn(c) and j <= i else 0
@table(w_M_C_m_B_nc,w_M_C_m_B_wd_,w_M_C_m_B_wd_)
def w_M_C_m_B_G_t(c:Nat,i:Nat,j:Nat)->Real: return w_M_C_m_B_G_1(c,i,j)
def w_M_C_m_B_G(c:Nat,i:Nat,j:Nat)->Real: return w_M_C_m_B_G_t(c,i,j) if (i < w_M_C_m_B_cn(c) and j <= i) else w_M_C_m_B_G_0(c,i,j)
@table(w_M_C_m_B_nc, w_M_C_m_B_wd_, w_M_C_m_B_wd_)
def w_M_C_m_B_L(c: Nat, i: Nat, j: Nat) -> Real:
    return 0 if w_M_C_m_B_cn(c) <= i or i < j else (w_M_C_m_B_G(c, i, j) - sum((w_M_C_m_B_L(c, j, k) * w_M_C_m_B_L(c, i, k) for k in range(j)))) / w_M_C_m_B_L(c, j, j) if j < i else sqrt(w_M_C_m_B_G(c, i, j) - sum((w_M_C_m_B_L(c, i, k) * w_M_C_m_B_L(c, i, k) for k in range(j))))
assert all((0 < w_M_C_m_B_L(c, i, i) for c in range(w_M_C_m_B_nc) for i in range(w_M_C_m_B_cn(c)))) # w_M_C_m_B Lpos
@table(w_M_C_m_B_nc, w_M_C_m_B_wd_, w_M_C_m_B_wd_)
def w_M_C_m_B_y(c: Nat, i: Nat, l: Nat) -> Real:
    return (w_M_C_m_B_x(c, i, l) - sum((w_M_C_m_B_L(c, i, k) * w_M_C_m_B_y(c, k, l) for k in range(i)))) / w_M_C_m_B_L(c, i, i) if i < w_M_C_m_B_cn(c) and l < w_M_C_m_B_cp(c) else 0
@table(w_M_C_m_B_nv)
def w_M_C_m_B_lo(r: Nat) -> Nat:
    return w_M_C_m_B_p0(w_M_C_m_B_rc(r))
def w_M_C_m_B_hi(r: Nat) -> Nat:
    return w_M_C_m_B_p0(w_M_C_m_B_rc(r)) + w_M_C_m_B_cp(w_M_C_m_B_rc(r))
@table(w_M_C_m_B_nv)
def w_M_C_m_B_sp(r: Nat) -> Nat:
    return w_M_C_m_B_bs(w_M_C_m_B_rc(r))
@table(w_M_C_m_B_nv, w_M_C_m_np)
def w_M_C_m_B_O(r: Nat, p: Nat) -> Real:
    return w_M_C_m_B_y(w_M_C_m_B_rc(r), w_M_C_m_B_ri(r), p - w_M_C_m_B_lo(r)) if w_M_C_m_B_lo(r) <= p and p < w_M_C_m_B_hi(r) else 0
assert all((w_M_C_m_B_rc(r) < w_M_C_m_B_nc and w_M_C_m_B_ri(r) < w_M_C_m_B_cn(w_M_C_m_B_rc(r)) and (w_M_C_m_B_hi(r) <= w_M_C_m_np) and (w_M_C_m_B_sp(r) < 2) for r in range(w_M_C_m_B_nv))) # w_M_C_m_B ok
assert all((r == s or w_M_C_m_B_rc(r) != w_M_C_m_B_rc(s) or w_M_C_m_B_ri(r) != w_M_C_m_B_ri(s) for r in range(w_M_C_m_B_nv) for s in range(w_M_C_m_B_nv))) # w_M_C_m_B inj
assert all((c == d or w_M_C_m_B_bs(c) != w_M_C_m_B_bs(d) or w_M_C_m_S(w_M_C_m_B_p0(c) + k, w_M_C_m_B_p0(d) + l) == 0 for c in range(w_M_C_m_B_nc) for d in range(w_M_C_m_B_nc) for k in range(w_M_C_m_B_cp(c)) for l in range(w_M_C_m_B_cp(d)))) # w_M_C_m_B orth
@table(w_M_C_m_B_nv, w_M_C_m_np)
def w_M_C_m_SO(r: Nat, q: Nat) -> Real:
    return sum((w_M_C_m_B_O(r, w_M_C_m_B_lo(r) + p) * w_M_C_m_S(w_M_C_m_B_lo(r) + p, q) for p in range(w_M_C_m_B_hi(r) - w_M_C_m_B_lo(r))))
def w_M_C_noD()->Nat: ...
w_M_C_no=w_M_C_noD()
def w_M_C_nqD()->Nat: ...
w_M_C_nq=w_M_C_nqD()
def w_M_C_wdD()->Nat: ...
w_M_C_wd=w_M_C_wdD()
def w_M_C_nwD()->Nat: ...
w_M_C_nw=w_M_C_nwD()
def w_M_C_zD()->Real: ...
w_M_C_z=w_M_C_zD()
def w_M_C_L1D()->Real: ...
w_M_C_L1=w_M_C_L1D()
def w_M_C_L2D()->Real: ...
w_M_C_L2=w_M_C_L2D()
def w_M_C_cls(r: Nat) -> Nat:
    ...
def w_M_C_bl(i: Nat, j: Nat, a: Nat) -> Nat:
    ...
def w_M_C_bu(i: Nat, j: Nat, a: Nat) -> Nat:
    ...
def w_M_C_p1(u: Nat) -> Nat:
    ...
def w_M_C_p2(u: Nat) -> Nat:
    ...
def w_M_C_hi(I: Nat) -> Nat:
    ...
def w_M_C_hj(I: Nat) -> Nat:
    ...
def w_M_C_ir(i: Nat, j: Nat, e: Nat) -> Nat:
    ...
def w_M_C_ig(P: Nat) -> Nat:
    ...
def w_M_C_W1_XD()->Real: ...
w_M_C_W1_X=w_M_C_W1_XD()
def w_M_C_W1_npD()->Nat: ...
w_M_C_W1_np=w_M_C_W1_npD()
def w_M_C_W1_w_(d: Nat) -> Real:
    ...
def w_M_C_W1_mp(p: Nat) -> Nat:
    ...
def w_M_C_W1_kl(r: Nat) -> Nat:
    ...
def w_M_C_W1_ku(r: Nat) -> Nat:
    ...
def w_M_C_W1_w(d: Nat) -> Real:
    return abs(w_M_C_W1_w_(d))
def w_M_C_W1_om(t: Nat, j: Nat) -> Real:
    return -w_M_C_W1_w(j) if j < 3 else 1 if j == 3 else w_M_C_W1_X
@table(1, 3)
def w_M_C_W1_P_a(u: Nat, d: Nat) -> Real:
    return w_M_C_W1_om(u, d) + one(u, d) + one(u, d)
@table(nSh, 1)
def w_M_C_W1_P_b(s: Nat, u: Nat) -> Real:
    return 2 * w_M_C_W1_om(u, 0) * (w_M_C_W1_om(u, 4) - shX(s)) + 2 * one(u, 0) * (one(u, 4) - shX(s)) + 2 * one(u, 0) * (one(u, 4) - shX(s))
@table(nSh, 1)
def w_M_C_W1_P_c(s: Nat, u: Nat) -> Real:
    return w_M_C_W1_om(u, 3) * one(u, 3) * one(u, 3) * exp(-w_M_C_W1_om(u, 0) * (shX(s) - w_M_C_W1_om(u, 4)) ** 2 + -one(u, 0) * (shX(s) - one(u, 4)) ** 2 + -one(u, 0) * (shX(s) - one(u, 4)) ** 2)
w_M_C_W1_P_ns_ = nSh0 if 1 < 24 else nSh0 - 10 if 100 < 1 and 1 < 200 else 0
def w_M_C_W1_P_pre_0(s: Nat, t: Nat, u: Nat) -> Real:
    return w_M_C_W1_P_c(s, u) * g0(0, pa(s, t, 0) + w_M_C_W1_P_a(u, 0), pb(s, t, 0) + w_M_C_W1_P_b(s, u)) * g0(1, pa(s, t, 1) + w_M_C_W1_P_a(u, 1), pb(s, t, 1)) * sqrt(pi / (pa(s, t, 2) + w_M_C_W1_P_a(u, 2)))
def w_M_C_W1_P_pre_1(s:Nat,t:Nat,u:Nat)->Real: return w_M_C_W1_P_pre_0(s,t,u) if s < w_M_C_W1_P_ns_ and t < w_M_C_W1_P_ns_ else 0
@table(w_M_C_W1_P_ns_,w_M_C_W1_P_ns_,1)
def w_M_C_W1_P_pre_t(s:Nat,t:Nat,u:Nat)->Real: return w_M_C_W1_P_pre_1(s,t,u)
def w_M_C_W1_P_pre(s:Nat,t:Nat,u:Nat)->Real: return w_M_C_W1_P_pre_t(s,t,u) if (s < w_M_C_W1_P_ns_ and t < w_M_C_W1_P_ns_) else w_M_C_W1_P_pre_0(s,t,u)
def w_M_C_W1_P_v(s: Nat, t: Nat, d: Nat, u: Nat) -> Real:
    return vr(d, pa(s, t, d) + w_M_C_W1_P_a(u, d))
def w_M_C_W1_P_h_0(s: Nat, t: Nat, d: Nat, n: Nat, u: Nat) -> Real:
    return w_M_C_W1_P_pre(s, t, u) * He(n, w_M_C_W1_P_v(s, t, d, u) * (pb(s, t, d) + w_M_C_W1_P_b(s, u)), w_M_C_W1_P_v(s, t, d, u)) if d == 0 else 0 if d == 2 and n % 2 == 1 else He(n, w_M_C_W1_P_v(s, t, d, u) * pb(s, t, d), w_M_C_W1_P_v(s, t, d, u))
def w_M_C_W1_P_h_1(s:Nat,t:Nat,d:Nat,n:Nat,u:Nat)->Real: return w_M_C_W1_P_h_0(s,t,d,n,u) if s < w_M_C_W1_P_ns_ and t < w_M_C_W1_P_ns_ and (n < shL(s) + shL(t) + 3) else 0
@table(w_M_C_W1_P_ns_,w_M_C_W1_P_ns_,3,19,1)
def w_M_C_W1_P_h_t(s:Nat,t:Nat,d:Nat,n:Nat,u:Nat)->Real: return w_M_C_W1_P_h_1(s,t,d,n,u)
def w_M_C_W1_P_h(s:Nat,t:Nat,d:Nat,n:Nat,u:Nat)->Real: return w_M_C_W1_P_h_t(s,t,d,n,u) if (s < w_M_C_W1_P_ns_ and t < w_M_C_W1_P_ns_ and (n < shL(s) + shL(t) + 3)) else w_M_C_W1_P_h_0(s,t,d,n,u)
def w_M_C_W1_P_nm_D()->Nat: ...
w_M_C_W1_P_nm_=w_M_C_W1_P_nm_D()
def w_M_C_W1_P_mom_0(s: Nat, t: Nat, i: Nat, j: Nat, k: Nat) -> Real:
    return sum((w_M_C_W1_P_h(s, t, 0, i, u) * w_M_C_W1_P_h(s, t, 1, j, u) * w_M_C_W1_P_h(s, t, 2, k, u) for u in range(1)))
def w_M_C_W1_P_mom_1(s:Nat,t:Nat,i:Nat,j:Nat,k:Nat)->Real: return w_M_C_W1_P_mom_0(s,t,i,j,k) if s < w_M_C_W1_P_nm_ and t < w_M_C_W1_P_nm_ and (i < 12) and (j < 14) and (k < 11) and (k % 2 == 0) and (i + j + k <= shL(s) + shL(t) + (4 if 1 == 1 else 2)) else 0
@table(w_M_C_W1_P_nm_,w_M_C_W1_P_nm_,12,14,11)
def w_M_C_W1_P_mom_t(s:Nat,t:Nat,i:Nat,j:Nat,k:Nat)->Real: return w_M_C_W1_P_mom_1(s,t,i,j,k)
def w_M_C_W1_P_mom(s:Nat,t:Nat,i:Nat,j:Nat,k:Nat)->Real: return w_M_C_W1_P_mom_t(s,t,i,j,k) if (s < w_M_C_W1_P_nm_ and t < w_M_C_W1_P_nm_ and (i < 12) and (j < 14) and (k < 11) and (k % 2 == 0) and (i + j + k <= shL(s) + shL(t) + (4 if 1 == 1 else 2))) else w_M_C_W1_P_mom_0(s,t,i,j,k)
def w_M_C_W1_P_el(s: Nat, i: Nat, j: Nat, k: Nat, t: Nat, x: Nat, y: Nat, z: Nat) -> Real:
    return 0 if (k + z) % 2 == 1 else sn(j, sum((bx(s, t, x, klo(s, t, x) + l) * w_M_C_W1_P_mom(s, t, i + (klo(s, t, x) + l), j + y, k + z) for l in range(x + 1 - klo(s, t, x)))))
def w_M_C_W1_P_e(p: Nat, q: Nat) -> Real:
    return w_M_C_W1_P_el(psh(p), pw(p, 0), pw(p, 1), pw(p, 2), psh(q), pw(q, 0), pw(q, 1), pw(q, 2))
def w_M_C_W1_P_te(p: Nat, q: Nat) -> Real:
    return sum((tco(p, j) * w_M_C_W1_P_el(psh(p), tw(p, j, 0), tw(p, j, 1), tw(p, j, 2), psh(q), pw(q, 0), pw(q, 1), pw(q, 2)) for j in range(10)))
def w_M_C_W1_P_tet(p: Nat, q: Nat) -> Real:
    return sum((tco(p, j) * sum((tco(q, k) * w_M_C_W1_P_el(psh(p), tw(p, j, 0), tw(p, j, 1), tw(p, j, 2), psh(q), tw(q, k, 0), tw(q, k, 1), tw(q, k, 2)) for k in range(10))) for j in range(10)))
@table(w_M_C_W1_np, w_M_C_W1_np)
def w_M_C_W1_S(p: Nat, q: Nat) -> Real:
    return w_M_C_W1_P_e(w_M_C_m_gp(w_M_C_W1_mp(p)), w_M_C_m_gp(w_M_C_W1_mp(q)))
def w_M_C_W1_B_nvD()->Nat: ...
w_M_C_W1_B_nv=w_M_C_W1_B_nvD()
def w_M_C_W1_B_ncD()->Nat: ...
w_M_C_W1_B_nc=w_M_C_W1_B_ncD()
def w_M_C_W1_B_wd_D()->Nat: ...
w_M_C_W1_B_wd_=w_M_C_W1_B_wd_D()
def w_M_C_W1_B_cn(c: Nat) -> Nat:
    ...
def w_M_C_W1_B_p0(c: Nat) -> Nat:
    ...
def w_M_C_W1_B_cp(c: Nat) -> Nat:
    ...
def w_M_C_W1_B_bs(c: Nat) -> Nat:
    ...
def w_M_C_W1_B_rc(r: Nat) -> Nat:
    ...
def w_M_C_W1_B_ri(r: Nat) -> Nat:
    ...
def w_M_C_W1_B_x(c: Nat, i: Nat, k: Nat) -> Real:
    ...
def w_M_C_W1_B_xs_0(c: Nat, i: Nat, l: Nat) -> Real:
    return sum((w_M_C_W1_B_x(c, i, k) * w_M_C_W1_S(w_M_C_W1_B_p0(c) + k, w_M_C_W1_B_p0(c) + l) for k in range(w_M_C_W1_B_cp(c))))
def w_M_C_W1_B_xs_1(c:Nat,i:Nat,l:Nat)->Real: return w_M_C_W1_B_xs_0(c,i,l) if i < w_M_C_W1_B_cn(c) and l < w_M_C_W1_B_cp(c) else 0
@table(w_M_C_W1_B_nc,w_M_C_W1_B_wd_,w_M_C_W1_B_wd_)
def w_M_C_W1_B_xs_t(c:Nat,i:Nat,l:Nat)->Real: return w_M_C_W1_B_xs_1(c,i,l)
def w_M_C_W1_B_xs(c:Nat,i:Nat,l:Nat)->Real: return w_M_C_W1_B_xs_t(c,i,l) if (i < w_M_C_W1_B_cn(c) and l < w_M_C_W1_B_cp(c)) else w_M_C_W1_B_xs_0(c,i,l)
def w_M_C_W1_B_G_0(c: Nat, i: Nat, j: Nat) -> Real:
    return sum((w_M_C_W1_B_x(c, i, l) * w_M_C_W1_B_xs(c, j, l) for l in range(w_M_C_W1_B_cp(c))))
def w_M_C_W1_B_G_1(c:Nat,i:Nat,j:Nat)->Real: return w_M_C_W1_B_G_0(c,i,j) if i < w_M_C_W1_B_cn(c) and j <= i else 0
@table(w_M_C_W1_B_nc,w_M_C_W1_B_wd_,w_M_C_W1_B_wd_)
def w_M_C_W1_B_G_t(c:Nat,i:Nat,j:Nat)->Real: return w_M_C_W1_B_G_1(c,i,j)
def w_M_C_W1_B_G(c:Nat,i:Nat,j:Nat)->Real: return w_M_C_W1_B_G_t(c,i,j) if (i < w_M_C_W1_B_cn(c) and j <= i) else w_M_C_W1_B_G_0(c,i,j)
@table(w_M_C_W1_B_nc, w_M_C_W1_B_wd_, w_M_C_W1_B_wd_)
def w_M_C_W1_B_L(c: Nat, i: Nat, j: Nat) -> Real:
    return 0 if w_M_C_W1_B_cn(c) <= i or i < j else (w_M_C_W1_B_G(c, i, j) - sum((w_M_C_W1_B_L(c, j, k) * w_M_C_W1_B_L(c, i, k) for k in range(j)))) / w_M_C_W1_B_L(c, j, j) if j < i else sqrt(w_M_C_W1_B_G(c, i, j) - sum((w_M_C_W1_B_L(c, i, k) * w_M_C_W1_B_L(c, i, k) for k in range(j))))
assert all((0 < w_M_C_W1_B_L(c, i, i) for c in range(w_M_C_W1_B_nc) for i in range(w_M_C_W1_B_cn(c)))) # w_M_C_W1_B Lpos
@table(w_M_C_W1_B_nc, w_M_C_W1_B_wd_, w_M_C_W1_B_wd_)
def w_M_C_W1_B_y(c: Nat, i: Nat, l: Nat) -> Real:
    return (w_M_C_W1_B_x(c, i, l) - sum((w_M_C_W1_B_L(c, i, k) * w_M_C_W1_B_y(c, k, l) for k in range(i)))) / w_M_C_W1_B_L(c, i, i) if i < w_M_C_W1_B_cn(c) and l < w_M_C_W1_B_cp(c) else 0
@table(w_M_C_W1_B_nv)
def w_M_C_W1_B_lo(r: Nat) -> Nat:
    return w_M_C_W1_B_p0(w_M_C_W1_B_rc(r))
def w_M_C_W1_B_hi(r: Nat) -> Nat:
    return w_M_C_W1_B_p0(w_M_C_W1_B_rc(r)) + w_M_C_W1_B_cp(w_M_C_W1_B_rc(r))
@table(w_M_C_W1_B_nv)
def w_M_C_W1_B_sp(r: Nat) -> Nat:
    return w_M_C_W1_B_bs(w_M_C_W1_B_rc(r))
@table(w_M_C_W1_B_nv, w_M_C_W1_np)
def w_M_C_W1_B_O(r: Nat, p: Nat) -> Real:
    return w_M_C_W1_B_y(w_M_C_W1_B_rc(r), w_M_C_W1_B_ri(r), p - w_M_C_W1_B_lo(r)) if w_M_C_W1_B_lo(r) <= p and p < w_M_C_W1_B_hi(r) else 0
assert all((w_M_C_W1_B_rc(r) < w_M_C_W1_B_nc and w_M_C_W1_B_ri(r) < w_M_C_W1_B_cn(w_M_C_W1_B_rc(r)) and (w_M_C_W1_B_hi(r) <= w_M_C_W1_np) and (w_M_C_W1_B_sp(r) < 2) for r in range(w_M_C_W1_B_nv))) # w_M_C_W1_B ok
assert all((r == s or w_M_C_W1_B_rc(r) != w_M_C_W1_B_rc(s) or w_M_C_W1_B_ri(r) != w_M_C_W1_B_ri(s) for r in range(w_M_C_W1_B_nv) for s in range(w_M_C_W1_B_nv))) # w_M_C_W1_B inj
assert all((c == d or w_M_C_W1_B_bs(c) != w_M_C_W1_B_bs(d) or w_M_C_W1_S(w_M_C_W1_B_p0(c) + k, w_M_C_W1_B_p0(d) + l) == 0 for c in range(w_M_C_W1_B_nc) for d in range(w_M_C_W1_B_nc) for k in range(w_M_C_W1_B_cp(c)) for l in range(w_M_C_W1_B_cp(d)))) # w_M_C_W1_B orth
assert all((w_M_C_W1_mp(p) < w_M_C_m_np and all((w_M_C_W1_w(d) < 2 * ex(psh(w_M_C_m_gp(w_M_C_W1_mp(p))), d) for d in range(3))) for p in range(w_M_C_W1_np))) # w_M_C_W1 ok
assert all((w_M_C_W1_B_sp(k) == 0 for k in range(w_M_C_W1_B_nv))) and all((sum((1 if w_M_C_m_B_sp(r) == s else 0 for r in range(w_M_C_m_B_nv))) == w_M_C_m_np for s in range(2))) # w_M_C_W1 cnt
@table(w_M_C_m_B_nv, w_M_C_W1_B_nv)
def w_M_C_W1_T(r: Nat, k: Nat) -> Real:
    return sum((w_M_C_W1_B_O(k, w_M_C_W1_B_lo(k) + p) * w_M_C_m_SO(r, w_M_C_W1_mp(w_M_C_W1_B_lo(k) + p)) for p in range(w_M_C_W1_B_hi(k) - w_M_C_W1_B_lo(k))))
assert all((w_M_C_W1_ku(i) <= w_M_C_W1_B_nv and all((w_M_C_W1_kl(i) <= l and l < w_M_C_W1_ku(i) or w_M_C_W1_T(i, l) == 0 for l in range(w_M_C_W1_B_nv))) for i in range(w_M_C_m_B_nv))) # w_M_C_W1_TT za
assert all((w_M_C_W1_kl(j) <= l and l < w_M_C_W1_ku(j) or w_M_C_W1_T(j, l) == 0 for j in range(w_M_C_m_B_nv) for l in range(w_M_C_W1_B_nv))) # w_M_C_W1_TT zb
@table(w_M_C_m_B_nv, w_M_C_m_B_nv)
def w_M_C_W1_TT_C(i: Nat, j: Nat) -> Real:
    o = max(w_M_C_W1_kl(i), w_M_C_W1_kl(j))
    return sum((w_M_C_W1_T(i, o + l) * w_M_C_W1_T(j, o + l) for l in range(min(w_M_C_W1_ku(i), w_M_C_W1_ku(j)) - o)))
# Left out here: 123 repetitive lines, which define w_M_C_W2_XD, w_M_C_W2_npD, w_M_C_W2_w_, w_M_C_W2_mp, w_M_C_W2_kl, w_M_C_W2_ku, w_M_C_W2_w, w_M_C_W2_om, w_M_C_W2_P_a, w_M_C_W2_P_b, w_M_C_W2_P_c, w_M_C_W2_P_pre_0 and more.

def w_M_C_C_nkwD()->Nat: ...
w_M_C_C_nkw=w_M_C_C_nkwD()
def w_M_C_C_nkuD()->Nat: ...
w_M_C_C_nku=w_M_C_C_nkuD()
def w_M_C_C_nhD()->Nat: ...
w_M_C_C_nh=w_M_C_C_nhD()
def w_M_C_C_nbD()->Nat: ...
w_M_C_C_nb=w_M_C_C_nbD()
def w_M_C_C_ngD()->Nat: ...
w_M_C_C_ng=w_M_C_C_ngD()
w_M_C_C_nk = w_M_C_C_nkw + w_M_C_C_nku
w_M_C_C_na = w_M_C_C_nb + w_M_C_C_nh
def w_M_C_C_sk(b: Nat) -> Nat:
    ...
def w_M_C_C_X(b: Nat) -> Real:
    ...
def w_M_C_C_a_(b: Nat, d: Nat) -> Real:
    ...
def w_M_C_C_n(b: Nat, d: Nat) -> Nat:
    ...
def w_M_C_C_la_(h: Nat) -> Real:
    ...
def w_M_C_C_Ga(g: Nat, b: Nat) -> Real:
    ...
def w_M_C_C_sp(g: Nat) -> Nat:
    ...
@table(w_M_C_C_na, 3)
def w_M_C_C_a(b: Nat, d: Nat) -> Real:
    return pos(w_M_C_C_a_(b, d))
def w_M_C_C_la(b: Nat) -> Real:
    return 0 if b < w_M_C_C_nb else w_M_C_C_la_(b - w_M_C_C_nb)
assert all((w_M_C_C_sk(b) < w_M_C_C_nk and all((w_M_Q_w(w_M_kB + w_M_C_C_sk(b), d) < 2 * w_M_C_C_a(b, d) for d in range(3))) for b in range(w_M_C_C_na))) # w_M_C_C ok
assert all((w_M_C_C_n(w_M_C_C_nb + h, d) == 0 for h in range(w_M_C_C_nh) for d in range(3))) and all((w_M_Q_w(w_M_kB + (w_M_C_C_nkw + k), d) == 0 for k in range(w_M_C_C_nku) for d in range(3))) # w_M_C_C zr
assert all((w_M_C_C_n(b, 1) % 2 == w_M_C_C_sp(g) % 2 or w_M_C_C_Ga(g, b) == 0 for g in range(w_M_C_C_ng) for b in range(w_M_C_C_na))) # w_M_C_C par
def w_M_C_C_gm(b: Nat, c: Nat, k: Nat, t: Real) -> Real:
    return sum((sn(w_M_C_C_n(b, 1), bin(w_M_C_C_n(c, 0), l) * (w_M_C_C_X(b) - w_M_C_C_X(c)) ** (w_M_C_C_n(c, 0) - l) * exp(-w_M_C_C_a(c, 0) * (w_M_C_C_X(b) - w_M_C_C_X(c)) ** 2) * exp(-(t * w_M_Q_w(k, 0)) * (w_M_C_C_X(b) - w_M_Q_X(k)) ** 2)) * (mo1(0, w_M_C_C_a(b, 0) + w_M_C_C_a(c, 0) + t * w_M_Q_w(k, 0), 2 * w_M_C_C_a(c, 0) * (w_M_C_C_X(c) - w_M_C_C_X(b)) + 2 * (t * w_M_Q_w(k, 0)) * (w_M_Q_X(k) - w_M_C_C_X(b)), w_M_C_C_n(b, 0) + l) * mo1(1, w_M_C_C_a(b, 1) + w_M_C_C_a(c, 1) + t * w_M_Q_w(k, 1), 0, w_M_C_C_n(b, 1) + w_M_C_C_n(c, 1)) * mo1(2, w_M_C_C_a(b, 2) + w_M_C_C_a(c, 2) + t * w_M_Q_w(k, 2), 0, w_M_C_C_n(b, 2) + w_M_C_C_n(c, 2))) for l in range(w_M_C_C_n(c, 0) + 1)))
@table(w_M_C_C_na, w_M_C_C_na)
def w_M_C_C_Gm(b: Nat, c: Nat) -> Real:
    return w_M_Q_ka(w_M_kB + w_M_C_C_sk(b)) * sum(((-0.2 if j == 3 else 0.2 * (j + 1)) * w_M_C_C_gm(b, c, w_M_kB + w_M_C_C_sk(b), real(j) - 1) for j in range(4))) if w_M_C_C_sk(b) == w_M_C_C_sk(c) else 0
@table(w_M_C_C_na)
def w_M_C_C_Gl(b: Nat) -> Real:
    return sum(((w_M_C_C_Gm(b, c) + w_M_C_C_Gm(c, b)) / 2 * w_M_C_C_la(c) for c in range(w_M_C_C_na)))
def w_M_C_C_cg(g: Nat) -> Real:
    return sum((w_M_C_C_Ga(g, b) * w_M_C_C_Gl(b) for b in range(w_M_C_C_na)))
assert all((w_M_C_C_sp(g) == 0 or w_M_C_C_cg(g) == 0 for g in range(w_M_C_C_ng))) # w_M_C_C cz
@table(w_M_C_C_ng, w_M_C_C_na)
def w_M_C_C_GG(g: Nat, b: Nat) -> Real:
    return sum((w_M_C_C_Ga(g, c) * w_M_C_C_Gm(b, c) for c in range(w_M_C_C_na)))
assert psd(w_M_C_C_ng, lambda g, h: kd(g, h) - sum((w_M_C_C_Ga(g, b) * w_M_C_C_GG(h, b) for b in range(w_M_C_C_na)))) # w_M_C_C pG
def w_M_C_C_fh(h: Nat, j: Nat) -> Real:
    e = 2 * w_M_K_a(w_M_kB + w_M_C_C_sk(w_M_C_C_nb + h))
    return w_M_C_C_a(w_M_C_C_nb + h, j) * e / (w_M_C_C_a(w_M_C_C_nb + h, j) + e) if j < 3 else w_M_C_C_la_(h) * w_M_Q_ka(w_M_kB + w_M_C_C_sk(w_M_C_C_nb + h)) * prod((sqrt(pi / (w_M_C_C_a(w_M_C_C_nb + h, d) + e)) for d in range(3))) if j == 3 else w_M_C_C_X(w_M_C_C_nb + h)
w_M_C_C_n5 = w_M_C_C_nkw * 5
def w_M_C_C_f5(t: Nat, j: Nat) -> Real:
    return w_M_Q_sp(w_M_kB + t // 5, t % 5, j)
def w_M_C_C_fs(t: Nat, j: Nat) -> Real:
    return -0.5 * w_M_C_C_f5(t, j) if j == 3 else w_M_C_C_f5(t, j)
w_M_C_C_u0 = sum((w_M_Q_sp(w_M_kB + (w_M_C_C_nkw + k), h, 3) for k in range(w_M_C_C_nku) for h in range(5)))
def w_M_C_C_fu(t: Nat, j: Nat) -> Real:
    return w_M_C_C_u0 * one(t, j) if j == 3 else one(t, j)
w_M_C_C_U_n = w_M_C_C_nh + w_M_C_C_n5
@table(w_M_C_C_U_n, 5)
def w_M_C_C_U_f(t: Nat, j: Nat) -> Real:
    return w_M_C_C_fh(t, j) if t < w_M_C_C_nh else w_M_C_C_fs(t - w_M_C_C_nh, j)
w_M_C_C_W_n = w_M_C_C_n5 + 1
@table(w_M_C_C_W_n, 5)
def w_M_C_C_W_f(t: Nat, j: Nat) -> Real:
    return w_M_C_C_f5(t, j) if t < w_M_C_C_n5 else w_M_C_C_fu(t - w_M_C_C_n5, j)
w_M_C_C_cst = -sum((w_M_C_C_Gm(b, c) * (w_M_C_C_la(b) * w_M_C_C_la(c)) for b in range(w_M_C_C_na) for c in range(w_M_C_C_na))) / 2 - 12 * w_M_C_C_u0
def w_M_C_B_L(e: Nat, g: Nat, r: Nat, i: Nat) -> Real:
    ...
def w_M_C_B_x_(e: Nat, g: Nat, r: Nat, a: Nat) -> Real:
    ...
def w_M_C_B_xl(g: Nat, i: Nat) -> Nat:
    ...
def w_M_C_B_xu(g: Nat, i: Nat) -> Nat:
    ...
def w_M_C_B_el(i: Nat, a: Nat) -> Nat:
    ...
def w_M_C_B_eh(i: Nat, a: Nat) -> Nat:
    ...
def w_M_C_B_x(e: Nat, g: Nat, r: Nat, a: Nat) -> Real:
    return w_M_C_B_x_(e, g, r, a - w_M_C_B_xl(g, r)) if w_M_C_no <= a and w_M_C_B_xl(g, r) <= a and (a < w_M_C_B_xu(g, r)) and (w_M_C_B_el(r, a) <= g) and (g < w_M_C_B_eh(r, a)) else 0
@table(w_M_C_C_ng, w_M_C_no, w_M_C_m_B_nv)
def w_M_C_B_et(g: Nat, i: Nat, a: Nat) -> Real:
    return sum((w_M_C_B_L(e, g, r, i) * w_M_C_B_x(e, g, r, a) for e in range(2) for r in range(w_M_C_no)))
assert all((w_M_C_B_xu(g, i) <= w_M_C_m_B_nv for g in range(w_M_C_C_ng) for i in range(w_M_C_no))) and all((w_M_C_B_eh(i, a) <= w_M_C_C_ng for i in range(w_M_C_no) for a in range(w_M_C_m_B_nv))) # w_M_C_B ok
assert all((w_M_C_B_xl(g, i) <= a and a < w_M_C_B_xu(g, i) and (w_M_C_B_el(i, a) <= g) and (g < w_M_C_B_eh(i, a)) or w_M_C_B_et(g, i, a) == 0 for g in range(w_M_C_C_ng) for i in range(w_M_C_no) for a in range(w_M_C_m_B_nv))) # w_M_C_B ez
def w_M_C_B_U(i: Nat, j: Nat, a: Nat, b: Nat) -> Real:
    o = max(w_M_C_B_el(i, a), w_M_C_B_el(j, b))
    return 2 * sum((sn(w_M_C_C_sp(o + g), w_M_C_B_et(o + g, i, a) * w_M_C_B_et(o + g, j, b)) for g in range(min(w_M_C_B_eh(i, a), w_M_C_B_eh(j, b)) - o)))
@table(w_M_C_C_ng)
def w_M_C_B_nb(g: Nat) -> Real:
    return sum((sum((w_M_C_B_L(0, g, r, i) ** 2 for i in range(w_M_C_no))) for r in range(w_M_C_no))) + sum((sum((w_M_C_B_x(1, g, r, a) ** 2 for a in range(w_M_C_m_B_nv))) for r in range(w_M_C_no)))
def w_M_C_B_Mp(p: Nat, q: Nat) -> Real:
    return sum((w_M_C_B_et(max(w_M_C_B_el(i, p), w_M_C_B_el(i, q)) + g, i, p) * w_M_C_B_et(max(w_M_C_B_el(i, p), w_M_C_B_el(i, q)) + g, i, q) / 2 - w_M_C_B_nb(max(w_M_C_B_el(i, p), w_M_C_B_el(i, q)) + g) * (w_M_C_B_x(0, max(w_M_C_B_el(i, p), w_M_C_B_el(i, q)) + g, i, p) * w_M_C_B_x(0, max(w_M_C_B_el(i, p), w_M_C_B_el(i, q)) + g, i, q)) for i in range(w_M_C_no) for g in range(min(w_M_C_B_eh(i, p), w_M_C_B_eh(i, q)) - max(w_M_C_B_el(i, p), w_M_C_B_el(i, q)))))
@table(w_M_C_no, w_M_C_no)
def w_M_C_B_Mh(p: Nat, q: Nat) -> Real:
    return sum((w_M_C_B_nb(g) * sum((w_M_C_B_L(1, g, r, p) * w_M_C_B_L(1, g, r, q) for r in range(w_M_C_no))) - 0.5 * sum((w_M_C_B_et(g, p, a) * w_M_C_B_et(g, q, a) for a in range(w_M_C_m_B_nv))) for g in range(w_M_C_C_ng)))
def w_M_C_B_M(p: Nat, q: Nat) -> Real:
    return w_M_C_B_Mp(p, q) + (w_M_C_B_Mh(p, q) if p < w_M_C_no and q < w_M_C_no else 0)
w_M_C_B_cst = -sum((w_M_C_B_nb(g) * sum((w_M_C_B_L(1, g, r, i) ** 2 for r in range(w_M_C_no) for i in range(w_M_C_no))) for g in range(w_M_C_C_ng)))
def w_M_C_G_lamD()->Real: ...
w_M_C_G_lam=w_M_C_G_lamD()
def w_M_C_G_n1_D()->Nat: ...
w_M_C_G_n1_=w_M_C_G_n1_D()
def w_M_C_G_n2_D()->Nat: ...
w_M_C_G_n2_=w_M_C_G_n2_D()
def w_M_C_G_tw_D()->Nat: ...
w_M_C_G_tw_=w_M_C_G_tw_D()
def w_M_C_G_fp(p: Nat, d: Nat) -> Nat:
    ...
def w_M_C_G_rp(d: Nat, i: Nat) -> Nat:
    ...
def w_M_C_G_fa(b: Nat, d: Nat) -> Nat:
    ...
def w_M_C_G_ra(d: Nat, i: Nat) -> Nat:
    ...
def w_M_C_G_qr(p: Nat, b: Nat, e: Nat) -> Nat:
    ...
def w_M_C_G_yr(j: Nat, b: Nat, e: Nat) -> Nat:
    ...
def w_M_C_G_gr(b: Nat, e: Nat) -> Nat:
    ...
def w_M_C_G_br(g: Nat, e: Nat) -> Nat:
    ...
assert 0 < w_M_C_G_lam and w_M_C_no <= w_M_C_m_B_nv and all((w_M_C_m_B_sp(i) == w_M_C_m_B_sp(a) or w_M_C_B_et(g, i, a) == 0 for g in range(w_M_C_C_ng) for i in range(w_M_C_no) for a in range(w_M_C_m_B_nv))) # w_M_C_G ok
assert all((psh(w_M_C_G_rp(d, w_M_C_G_fp(p, d))) == psh(w_M_C_m_gp(p)) and pw(w_M_C_G_rp(d, w_M_C_G_fp(p, d)), d) == pw(w_M_C_m_gp(p), d) for p in range(w_M_C_m_np) for d in range(3))) # w_M_C_G hp
assert all((w_M_C_C_sk(w_M_C_G_ra(d, w_M_C_G_fa(b, d))) == w_M_C_C_sk(b) and w_M_C_C_X(w_M_C_G_ra(d, w_M_C_G_fa(b, d))) == w_M_C_C_X(b) and (w_M_C_C_a_(w_M_C_G_ra(d, w_M_C_G_fa(b, d)), d) == w_M_C_C_a_(b, d)) and (w_M_C_C_n(w_M_C_G_ra(d, w_M_C_G_fa(b, d)), d) == w_M_C_C_n(b, d)) for b in range(w_M_C_C_na) for d in range(3))) # w_M_C_G hb
assert all((w_M_C_G_gr(b, 0) <= g and g < w_M_C_G_gr(b, 1) and (w_M_C_G_br(g, 0) <= b) and (b < w_M_C_G_br(g, 1)) or w_M_C_C_Ga(g, b) == 0 for g in range(w_M_C_C_ng) for b in range(w_M_C_C_na))) # w_M_C_G gz
def w_M_C_G_e1(d: Nat, p: Nat, b: Nat, q: Nat) -> Real:
    s = psh(p)
    t = psh(q)

    def f(i: Nat) -> Real:
        return k2(d, shX(s), pa(s, t, d) + -w_M_C_W1_w(d), pb(s, t, d) + cen(2 * -w_M_C_W1_w(0) * (w_M_C_W1_X - shX(s)), d), w_M_C_C_X(b), w_M_C_C_a(b, d), 0, 2 * w_M_K_a(w_M_kB + w_M_C_C_sk(b)), 0, 0, pw(p, d) + i, w_M_C_C_n(b, d))
    return w_M_Q_ka(w_M_kB + w_M_C_C_sk(b)) * exp(w_M_C_W1_w(0) * (shX(s) - w_M_C_W1_X) ** 2) * sum((bx(s, t, pw(q, d), klo(s, t, pw(q, d)) + l) * f(klo(s, t, pw(q, d)) + l) for l in range(pw(q, d) + 1 - klo(s, t, pw(q, d))))) if d == 0 else sn(pw(p, d), f(pw(q, d))) if d == 1 else f(pw(q, d))
def w_M_C_G_nd_(d: Nat, e: Nat) -> Nat:
    ...
def w_M_C_G_t1_0(d: Nat, i: Nat, h: Nat, j: Nat) -> Real:
    return w_M_C_G_e1(d, w_M_C_G_rp(d, i), w_M_C_G_ra(d, h), w_M_C_G_rp(d, j))
def w_M_C_G_t1_1(d:Nat,i:Nat,h:Nat,j:Nat)->Real: return w_M_C_G_t1_0(d,i,h,j) if max(i, j) < w_M_C_G_nd_(d, 0) and h < w_M_C_G_nd_(d, 1) else 0
@table(3,w_M_C_G_n1_,w_M_C_G_n2_,w_M_C_G_n1_)
def w_M_C_G_t1_t(d:Nat,i:Nat,h:Nat,j:Nat)->Real: return w_M_C_G_t1_1(d,i,h,j)
def w_M_C_G_t1(d:Nat,i:Nat,h:Nat,j:Nat)->Real: return w_M_C_G_t1_t(d,i,h,j) if (max(i, j) < w_M_C_G_nd_(d, 0) and h < w_M_C_G_nd_(d, 1)) else w_M_C_G_t1_0(d,i,h,j)
def w_M_C_G_tri_0(p: Nat, b: Nat, q: Nat) -> Real:
    return w_M_C_G_t1(2, w_M_C_G_fp(w_M_C_W1_mp(p), 2), w_M_C_G_fa(b, 2), w_M_C_G_fp(q, 2)) * w_M_C_G_t1(1, w_M_C_G_fp(w_M_C_W1_mp(p), 1), w_M_C_G_fa(b, 1), w_M_C_G_fp(q, 1)) * w_M_C_G_t1(0, w_M_C_G_fp(w_M_C_W1_mp(p), 0), w_M_C_G_fa(b, 0), w_M_C_G_fp(q, 0))
def w_M_C_G_tri_1(p:Nat,b:Nat,q:Nat)->Real: return w_M_C_G_tri_0(p,b,q) if 0 < w_M_C_G_tw_ and q < w_M_C_G_qr(p, b, 1) else 0
@table(w_M_C_W1_np,w_M_C_C_na,w_M_C_G_tw_)
def w_M_C_G_tri_t(p:Nat,b:Nat,q:Nat)->Real: return w_M_C_G_tri_1(p,b,q+(w_M_C_G_qr(p, b, 0)))
def w_M_C_G_tri(p:Nat,b:Nat,q:Nat)->Real:
    oo=w_M_C_G_qr(p, b, 0)
    return w_M_C_G_tri_t(p,b,q-(oo)) if (0 < w_M_C_G_tw_ and q < w_M_C_G_qr(p, b, 1)) and (q - oo + oo)==q else w_M_C_G_tri_0(p,b,q)
assert all((w_M_C_G_qr(p, b, 1) <= w_M_C_m_np and all((w_M_C_G_qr(p, b, 0) <= q and q < w_M_C_G_qr(p, b, 1) or w_M_C_G_tri(p, b, q) == 0 for q in range(w_M_C_m_np))) for p in range(w_M_C_W1_np) for b in range(w_M_C_C_na))) # w_M_C_G tz
@table(w_M_C_no, w_M_C_m_np, w_M_C_C_ng)
def w_M_C_G_Y0(j: Nat, q: Nat, g: Nat) -> Real:
    return sn(w_M_C_C_sp(g), sum((w_M_C_B_et(g, j, w_M_C_B_xl(g, j) + a) * w_M_C_m_B_O(w_M_C_B_xl(g, j) + a, q) for a in range(w_M_C_B_xu(g, j) - w_M_C_B_xl(g, j)))))
@table(w_M_C_no, w_M_C_C_na, w_M_C_m_np)
def w_M_C_G_Y(j: Nat, b: Nat, q: Nat) -> Real:
    return sum((w_M_C_C_Ga(w_M_C_G_gr(b, 0) + g, b) * w_M_C_G_Y0(j, q, w_M_C_G_gr(b, 0) + g) for g in range(min(w_M_C_G_gr(b, 1), w_M_C_C_ng) - w_M_C_G_gr(b, 0))))
assert all((w_M_C_G_yr(j, b, 0) <= q and q < w_M_C_G_yr(j, b, 1) or w_M_C_G_Y(j, b, q) == 0 for j in range(w_M_C_no) for b in range(w_M_C_C_na) for q in range(w_M_C_m_np))) # w_M_C_G yz
@table(w_M_C_W1_np, w_M_C_no, w_M_C_C_na)
def w_M_C_G_H0(p: Nat, i: Nat, b: Nat) -> Real:
    o = max(w_M_C_G_qr(p, b, 0), w_M_C_m_B_lo(i))
    return sum((w_M_C_G_tri(p, b, o + q) * w_M_C_m_B_O(i, o + q) for q in range(min(w_M_C_G_qr(p, b, 1), w_M_C_m_B_hi(i)) - o)))
@table(w_M_C_W1_np, w_M_C_no, w_M_C_C_ng)
def w_M_C_G_H1(p: Nat, i: Nat, g: Nat) -> Real:
    return sum((w_M_C_C_Ga(g, w_M_C_G_br(g, 0) + b) * w_M_C_G_H0(p, i, w_M_C_G_br(g, 0) + b) for b in range(min(w_M_C_G_br(g, 1), w_M_C_C_na) - w_M_C_G_br(g, 0))))
def w_M_C_G_H2(p: Nat, j: Nat, b: Nat) -> Real:
    o = max(w_M_C_G_qr(p, b, 0), w_M_C_G_yr(j, b, 0))
    return sum((w_M_C_G_tri(p, b, o + q) * w_M_C_G_Y(j, b, o + q) for q in range(min(w_M_C_G_qr(p, b, 1), w_M_C_G_yr(j, b, 1)) - o)))
@table(w_M_C_W1_np, w_M_C_m_B_nv)
def w_M_C_G_cp(p: Nat, j: Nat) -> Real:
    return (sum((w_M_C_G_H2(p, j, b) for b in range(w_M_C_C_na))) if j < w_M_C_no else 0) - sum((w_M_C_B_et(w_M_C_B_el(i, j) + g, i, j) * w_M_C_G_H1(p, i, w_M_C_B_el(i, j) + g) for i in range(w_M_C_no) for g in range(w_M_C_B_eh(i, j) - w_M_C_B_el(i, j))))
@table(w_M_C_m_B_nv, w_M_C_W1_B_nv)
def w_M_C_G_c(j: Nat, k: Nat) -> Real:
    return sum((w_M_C_W1_B_O(k, w_M_C_W1_B_lo(k) + p) * w_M_C_G_cp(w_M_C_W1_B_lo(k) + p, j) for p in range(w_M_C_W1_B_hi(k) - w_M_C_W1_B_lo(k))))
w_M_C_G_nW = w_M_C_C_n5 if w_M_C_C_nku == 0 else w_M_C_C_W_n
@table(w_M_C_G_nW, 3)
def w_M_C_G_P_a(u: Nat, d: Nat) -> Real:
    return w_M_C_C_W_f(u, d) + one(u, d) + w_M_C_W1_om(u, d)
@table(nSh, w_M_C_G_nW)
def w_M_C_G_P_b(s: Nat, u: Nat) -> Real:
    return 2 * w_M_C_C_W_f(u, 0) * (w_M_C_C_W_f(u, 4) - shX(s)) + 2 * one(u, 0) * (one(u, 4) - shX(s)) + 2 * w_M_C_W1_om(u, 0) * (w_M_C_W1_om(u, 4) - shX(s))
@table(nSh, w_M_C_G_nW)
def w_M_C_G_P_c(s: Nat, u: Nat) -> Real:
    return w_M_C_C_W_f(u, 3) * one(u, 3) * w_M_C_W1_om(u, 3) * exp(-w_M_C_C_W_f(u, 0) * (shX(s) - w_M_C_C_W_f(u, 4)) ** 2 + -one(u, 0) * (shX(s) - one(u, 4)) ** 2 + -w_M_C_W1_om(u, 0) * (shX(s) - w_M_C_W1_om(u, 4)) ** 2)
w_M_C_G_P_ns_ = nSh0 if w_M_C_G_nW < 24 else nSh0 - 10 if 100 < w_M_C_G_nW and w_M_C_G_nW < 200 else 0
def w_M_C_G_P_pre_0(s: Nat, t: Nat, u: Nat) -> Real:
    return w_M_C_G_P_c(s, u) * g0(0, pa(s, t, 0) + w_M_C_G_P_a(u, 0), pb(s, t, 0) + w_M_C_G_P_b(s, u)) * g0(1, pa(s, t, 1) + w_M_C_G_P_a(u, 1), pb(s, t, 1)) * sqrt(pi / (pa(s, t, 2) + w_M_C_G_P_a(u, 2)))
def w_M_C_G_P_pre_1(s:Nat,t:Nat,u:Nat)->Real: return w_M_C_G_P_pre_0(s,t,u) if s < w_M_C_G_P_ns_ and t < w_M_C_G_P_ns_ else 0
@table(w_M_C_G_P_ns_,w_M_C_G_P_ns_,w_M_C_G_nW)
def w_M_C_G_P_pre_t(s:Nat,t:Nat,u:Nat)->Real: return w_M_C_G_P_pre_1(s,t,u)
def w_M_C_G_P_pre(s:Nat,t:Nat,u:Nat)->Real: return w_M_C_G_P_pre_t(s,t,u) if (s < w_M_C_G_P_ns_ and t < w_M_C_G_P_ns_) else w_M_C_G_P_pre_0(s,t,u)
def w_M_C_G_P_v(s: Nat, t: Nat, d: Nat, u: Nat) -> Real:
    return vr(d, pa(s, t, d) + w_M_C_G_P_a(u, d))
def w_M_C_G_P_h_0(s: Nat, t: Nat, d: Nat, n: Nat, u: Nat) -> Real:
    return w_M_C_G_P_pre(s, t, u) * He(n, w_M_C_G_P_v(s, t, d, u) * (pb(s, t, d) + w_M_C_G_P_b(s, u)), w_M_C_G_P_v(s, t, d, u)) if d == 0 else 0 if d == 2 and n % 2 == 1 else He(n, w_M_C_G_P_v(s, t, d, u) * pb(s, t, d), w_M_C_G_P_v(s, t, d, u))
def w_M_C_G_P_h_1(s:Nat,t:Nat,d:Nat,n:Nat,u:Nat)->Real: return w_M_C_G_P_h_0(s,t,d,n,u) if s < w_M_C_G_P_ns_ and t < w_M_C_G_P_ns_ and (n < shL(s) + shL(t) + 3) else 0
@table(w_M_C_G_P_ns_,w_M_C_G_P_ns_,3,19,w_M_C_G_nW)
def w_M_C_G_P_h_t(s:Nat,t:Nat,d:Nat,n:Nat,u:Nat)->Real: return w_M_C_G_P_h_1(s,t,d,n,u)
def w_M_C_G_P_h(s:Nat,t:Nat,d:Nat,n:Nat,u:Nat)->Real: return w_M_C_G_P_h_t(s,t,d,n,u) if (s < w_M_C_G_P_ns_ and t < w_M_C_G_P_ns_ and (n < shL(s) + shL(t) + 3)) else w_M_C_G_P_h_0(s,t,d,n,u)
def w_M_C_G_P_nm_D()->Nat: ...
w_M_C_G_P_nm_=w_M_C_G_P_nm_D()
def w_M_C_G_P_mom_0(s: Nat, t: Nat, i: Nat, j: Nat, k: Nat) -> Real:
    return sum((w_M_C_G_P_h(s, t, 0, i, u) * w_M_C_G_P_h(s, t, 1, j, u) * w_M_C_G_P_h(s, t, 2, k, u) for u in range(w_M_C_G_nW)))
def w_M_C_G_P_mom_1(s:Nat,t:Nat,i:Nat,j:Nat,k:Nat)->Real: return w_M_C_G_P_mom_0(s,t,i,j,k) if s < w_M_C_G_P_nm_ and t < w_M_C_G_P_nm_ and (i < 12) and (j < 14) and (k < 11) and (k % 2 == 0) and (i + j + k <= shL(s) + shL(t) + (4 if w_M_C_G_nW == 1 else 2)) else 0
@table(w_M_C_G_P_nm_,w_M_C_G_P_nm_,12,14,11)
def w_M_C_G_P_mom_t(s:Nat,t:Nat,i:Nat,j:Nat,k:Nat)->Real: return w_M_C_G_P_mom_1(s,t,i,j,k)
def w_M_C_G_P_mom(s:Nat,t:Nat,i:Nat,j:Nat,k:Nat)->Real: return w_M_C_G_P_mom_t(s,t,i,j,k) if (s < w_M_C_G_P_nm_ and t < w_M_C_G_P_nm_ and (i < 12) and (j < 14) and (k < 11) and (k % 2 == 0) and (i + j + k <= shL(s) + shL(t) + (4 if w_M_C_G_nW == 1 else 2))) else w_M_C_G_P_mom_0(s,t,i,j,k)
def w_M_C_G_P_el(s: Nat, i: Nat, j: Nat, k: Nat, t: Nat, x: Nat, y: Nat, z: Nat) -> Real:
    return 0 if (k + z) % 2 == 1 else sn(j, sum((bx(s, t, x, klo(s, t, x) + l) * w_M_C_G_P_mom(s, t, i + (klo(s, t, x) + l), j + y, k + z) for l in range(x + 1 - klo(s, t, x)))))
def w_M_C_G_P_e(p: Nat, q: Nat) -> Real:
    return w_M_C_G_P_el(psh(p), pw(p, 0), pw(p, 1), pw(p, 2), psh(q), pw(q, 0), pw(q, 1), pw(q, 2))
def w_M_C_G_P_te(p: Nat, q: Nat) -> Real:
    return sum((tco(p, j) * w_M_C_G_P_el(psh(p), tw(p, j, 0), tw(p, j, 1), tw(p, j, 2), psh(q), pw(q, 0), pw(q, 1), pw(q, 2)) for j in range(10)))
def w_M_C_G_P_tet(p: Nat, q: Nat) -> Real:
    return sum((tco(p, j) * sum((tco(q, k) * w_M_C_G_P_el(psh(p), tw(p, j, 0), tw(p, j, 1), tw(p, j, 2), psh(q), tw(q, k, 0), tw(q, k, 1), tw(q, k, 2)) for k in range(10))) for j in range(10)))
assert all((w_M_C_C_ng == 0 or w_M_C_W1_w(d) < pa(psh(w_M_C_m_gp(w_M_C_W1_mp(p))), psh(w_M_C_m_gp(q)), d) for p in range(w_M_C_W1_np) for q in range(w_M_C_m_np) for d in range(3))) # w_M_C_G wk
assert all((w_M_C_C_ng == 0 or w_M_C_W1_w(d) < pa(psh(w_M_C_m_gp(p)), psh(w_M_C_m_gp(q)), d) + w_M_C_C_W_f(u, d) for p in range(w_M_C_m_np) for q in range(w_M_C_m_np) for u in range(w_M_C_G_nW) for d in range(3))) # w_M_C_G wl
def w_M_C_G_W0_0(p: Nat, q: Nat) -> Real:
    return w_M_C_G_P_e(w_M_C_m_gp(p), w_M_C_m_gp(q))
def w_M_C_G_W0_1(p:Nat,q:Nat)->Real: return w_M_C_G_W0_0(p,q) if 0 < w_M_C_C_ng else 0
@table(w_M_C_m_np,w_M_C_m_np)
def w_M_C_G_W0_t(p:Nat,q:Nat)->Real: return w_M_C_G_W0_1(p,q)
def w_M_C_G_W0(p:Nat,q:Nat)->Real: return w_M_C_G_W0_t(p,q) if (0 < w_M_C_C_ng) else w_M_C_G_W0_0(p,q)
def w_M_C_G_nq_D()->Nat: ...
w_M_C_G_nq_=w_M_C_G_nq_D()
def w_M_C_G_W1_0(s: Nat, p: Nat) -> Real:
    return sum((w_M_C_m_B_O(s, w_M_C_m_B_lo(s) + q) * w_M_C_G_W0(p, w_M_C_m_B_lo(s) + q) for q in range(w_M_C_m_B_hi(s) - w_M_C_m_B_lo(s))))
def w_M_C_G_W1_1(s:Nat,p:Nat)->Real: return w_M_C_G_W1_0(s,p) if 0 < w_M_C_C_ng and s < w_M_C_G_nq_ else 0
@table(w_M_C_G_nq_,w_M_C_m_np)
def w_M_C_G_W1_t(s:Nat,p:Nat)->Real: return w_M_C_G_W1_1(s,p)
def w_M_C_G_W1(s:Nat,p:Nat)->Real: return w_M_C_G_W1_t(s,p) if (0 < w_M_C_C_ng and s < w_M_C_G_nq_) else w_M_C_G_W1_0(s,p)
def w_M_C_G_Wm_0(r: Nat, s: Nat) -> Real:
    return sum((w_M_C_m_B_O(r, w_M_C_m_B_lo(r) + p) * w_M_C_G_W1(s, w_M_C_m_B_lo(r) + p) for p in range(w_M_C_m_B_hi(r) - w_M_C_m_B_lo(r))))
def w_M_C_G_Wm_1(r:Nat,s:Nat)->Real: return w_M_C_G_Wm_0(r,s) if 0 < w_M_C_C_ng and r < w_M_C_G_nq_ and (s < w_M_C_G_nq_) else 0
@table(w_M_C_G_nq_,w_M_C_G_nq_)
def w_M_C_G_Wm_t(r:Nat,s:Nat)->Real: return w_M_C_G_Wm_1(r,s)
def w_M_C_G_Wm(r:Nat,s:Nat)->Real: return w_M_C_G_Wm_t(r,s) if (0 < w_M_C_C_ng and r < w_M_C_G_nq_ and (s < w_M_C_G_nq_)) else w_M_C_G_Wm_0(r,s)
def w_M_C_G_WX_0(g: Nat, r: Nat, l: Nat) -> Real:
    return (sn(w_M_C_C_sp(g), sum((w_M_C_B_et(g, l, w_M_C_B_xl(g, l) + a) * w_M_C_G_Wm(r, w_M_C_B_xl(g, l) + a) for a in range(w_M_C_B_xu(g, l) - w_M_C_B_xl(g, l))))) if l < w_M_C_no else 0) - sum((w_M_C_B_et(g, i, l) * w_M_C_G_Wm(r, i) for i in range(w_M_C_no)))
def w_M_C_G_WX_1(g:Nat,r:Nat,l:Nat)->Real: return w_M_C_G_WX_0(g,r,l) if r < w_M_C_no else 0
@table(w_M_C_C_ng,w_M_C_no,w_M_C_m_B_nv)
def w_M_C_G_WX_t(g:Nat,r:Nat,l:Nat)->Real: return w_M_C_G_WX_1(g,r,l)
def w_M_C_G_WX(g:Nat,r:Nat,l:Nat)->Real: return w_M_C_G_WX_t(g,r,l) if (r < w_M_C_no) else w_M_C_G_WX_0(g,r,l)
def w_M_C_G_WY_0(g: Nat, r: Nat, l: Nat) -> Real:
    return w_M_C_G_WX(g, r, l)
def w_M_C_G_WY_1(g:Nat,r:Nat,l:Nat)->Real: return w_M_C_G_WY_0(g,r,l) if l < w_M_C_no and r < w_M_C_G_nq_ else 0
@table(w_M_C_C_ng,w_M_C_G_nq_,w_M_C_no)
def w_M_C_G_WY_t(g:Nat,r:Nat,l:Nat)->Real: return w_M_C_G_WY_1(g,r,l)
def w_M_C_G_WY(g:Nat,r:Nat,l:Nat)->Real: return w_M_C_G_WY_t(g,r,l) if (l < w_M_C_no and r < w_M_C_G_nq_) else w_M_C_G_WY_0(g,r,l)
def w_M_C_G_FF(j: Nat, l: Nat) -> Real:
    return (sum((sn(w_M_C_C_sp(g), sum((w_M_C_B_et(g, j, w_M_C_B_xl(g, j) + a) * w_M_C_G_WY(g, w_M_C_B_xl(g, j) + a, l) for a in range(w_M_C_B_xu(g, j) - w_M_C_B_xl(g, j))))) for g in range(w_M_C_C_ng))) if j < w_M_C_no else 0) - sum((w_M_C_B_et(w_M_C_B_el(i, j) + g, i, j) * w_M_C_G_WY(w_M_C_B_el(i, j) + g, i, l) for i in range(w_M_C_no) for g in range(w_M_C_B_eh(i, j) - w_M_C_B_el(i, j))))
def w_M_C_G_M(r: Nat, j: Nat) -> Real:
    return sum((w_M_C_W1_T(r, w_M_C_W1_kl(r) + k) * w_M_C_G_c(j, w_M_C_W1_kl(r) + k) for k in range(w_M_C_W1_ku(r) - w_M_C_W1_kl(r)))) - (0 if r < j else (2 - kd(r, j)) * (w_M_C_G_FF(r, j) - sum((w_M_C_G_c(r, k) * w_M_C_G_c(j, k) for k in range(w_M_C_W1_B_nv))))) / (4 * w_M_C_G_lam) if w_M_C_m_B_sp(r) == w_M_C_m_B_sp(j) else 0
def w_M_C_D1_nD()->Nat: ...
w_M_C_D1_n=w_M_C_D1_nD()
def w_M_C_D1_k0D()->Nat: ...
w_M_C_D1_k0=w_M_C_D1_k0D()
def w_M_C_D1_nkD()->Nat: ...
w_M_C_D1_nk=w_M_C_D1_nkD()
def w_M_C_D1_n1D()->Nat: ...
w_M_C_D1_n1=w_M_C_D1_n1D()
def w_M_C_D1_wd_D()->Nat: ...
w_M_C_D1_wd_=w_M_C_D1_wd_D()
def w_M_C_D1_fi(p: Nat, d: Nat) -> Nat:
    ...
def w_M_C_D1_fs(i: Nat) -> Nat:
    ...
def w_M_C_D1_fw(i: Nat) -> Nat:
    ...
def w_M_C_D1_ks(k: Nat, e: Nat) -> Nat:
    ...
def w_M_C_D1_lp(p: Nat) -> Nat:
    ...
def w_M_C_D1_lr(r: Nat) -> Nat:
    ...
def w_M_C_D1_ok(I: Nat, x: Nat, y: Nat) -> Nat:
    ...
def w_M_C_D1_st_(I: Nat, x: Nat, e: Nat) -> Nat:
    ...
def w_M_C_D1_la_(I: Nat) -> Real:
    ...
def w_M_C_D1_re_(r: Nat) -> Nat:
    ...
def w_M_C_D1_rd_(I: Nat, r: Nat) -> Nat:
    ...
@table(w_M_C_W1_np)
def w_M_C_D1_gp(p: Nat) -> Nat:
    return w_M_C_m_gp(w_M_C_W1_mp(p))
w_M_C_D1_d0 = 0 if w_M_C_W1_X == w_M_Q_X(0) else 1
assert w_M_C_D1_n == 0 or (all((w_M_C_W1_w(d) == w_M_C_W1_w(0) for d in range(3))) and all((shX(psh(w_M_C_D1_gp(p))) == w_M_C_W1_X and all((w_M_C_D1_fi(p, d) + e < w_M_C_D1_n1 and w_M_C_D1_fs(w_M_C_D1_fi(p, d) + e) == psh(w_M_C_D1_gp(p)) and (w_M_C_D1_fw(w_M_C_D1_fi(p, d) + e) == pw(w_M_C_D1_gp(p), d) + e) for d in range(3) for e in range(2))) for p in range(w_M_C_W1_np)))) # w_M_C_D1 hp
assert all((w_M_C_D1_k0 <= w_M_R_ky(w_M_R_t0(w_M_iB + I) + t) and w_M_R_ky(w_M_R_t0(w_M_iB + I) + t) - w_M_C_D1_k0 < w_M_C_D1_nk and (w_M_C_D1_ks(w_M_R_ky(w_M_R_t0(w_M_iB + I) + t) - w_M_C_D1_k0, 0) == psh(w_M_R_p1(w_M_R_t0(w_M_iB + I) + t))) and (w_M_C_D1_ks(w_M_R_ky(w_M_R_t0(w_M_iB + I) + t) - w_M_C_D1_k0, 1) == psh(w_M_R_p2(w_M_R_t0(w_M_iB + I) + t))) and (shX(psh(w_M_R_p1(w_M_R_t0(w_M_iB + I) + t))) == w_M_C_W1_X) and (shX(psh(w_M_R_p2(w_M_R_t0(w_M_iB + I) + t))) == w_M_C_W1_X) and all((pw(w_M_R_p1(w_M_R_t0(w_M_iB + I) + t), d) < 2 and pw(w_M_R_p2(w_M_R_t0(w_M_iB + I) + t), d) < 2 for d in range(3))) for I in range(w_M_C_D1_n) for t in range(w_M_R_t0(w_M_iB + I + 1) - w_M_R_t0(w_M_iB + I)))) # w_M_C_D1 ht
assert all((w_M_C_D1_lp(w_M_C_W1_B_lo(k) + p) == w_M_C_D1_lp(k) for k in range(w_M_C_W1_B_nv) for p in range(w_M_C_W1_B_hi(k) - w_M_C_W1_B_lo(k)))) and all((w_M_C_D1_lp(w_M_C_W1_kl(r) + k) == w_M_C_D1_lr(r) for r in range(w_M_C_m_B_nv) for k in range(w_M_C_W1_ku(r) - w_M_C_W1_kl(r)))) # w_M_C_D1 hl
def w_M_C_D1_od(t: Nat, p: Nat, q: Nat, d: Nat) -> Nat:
    return (w_M_C_D1_fw(w_M_C_D1_fi(p, d) + pw(w_M_R_p1(t), d)) + w_M_C_D1_fw(w_M_C_D1_fi(q, d) + pw(w_M_R_p2(t), d))) % 2
assert all((w_M_C_D1_ok(I, w_M_C_D1_lp(p), w_M_C_D1_lp(q)) == 1 or all((w_M_C_D1_od(w_M_R_t0(w_M_iB + I) + t, p, q, 2) == 1 or w_M_C_D1_od(w_M_R_t0(w_M_iB + I) + t, p, q, 1) == 1 or (w_M_C_D1_d0 == 0 and w_M_C_D1_od(w_M_R_t0(w_M_iB + I) + t, p, q, 0) == 1) for t in range(w_M_R_t0(w_M_iB + I + 1) - w_M_R_t0(w_M_iB + I)))) for p in range(w_M_C_W1_np) for q in range(w_M_C_W1_np) for I in range(w_M_C_D1_n))) # w_M_C_D1 ho
def w_M_C_D1_al(k: Nat, h: Nat) -> Real:
    return abs(w_M_R_km_(k)) + w_M_Q_ga(w_M_R_kg(k), h)
assert all((0 < cnv(pa(w_M_C_D1_fs(i), w_M_C_D1_ks(k, 0), d) + -w_M_C_W1_w(0), pa(w_M_C_D1_fs(j), w_M_C_D1_ks(k, 1), d) + -w_M_C_W1_w(0), w_M_C_D1_al(w_M_C_D1_k0 + k, h), w_M_Q_gb(w_M_R_kg(w_M_C_D1_k0 + k), h)) for k in range(w_M_C_D1_nk) for d in range(3) for i in range(w_M_C_D1_n1) for j in range(w_M_C_D1_n1) for h in range(6))) # w_M_C_D1 cv
@table(w_M_C_D1_nk, 3, w_M_C_D1_n1, w_M_C_D1_n1, 6)
def w_M_C_D1_e1(k: Nat, d: Nat, i: Nat, j: Nat, h: Nat) -> Real:
    return 0 if (w_M_C_D1_fw(i) + w_M_C_D1_fw(j)) % 2 == 1 and w_M_C_D1_d0 <= d else (w_M_Q_gc(w_M_R_kg(w_M_C_D1_k0 + k), h) if d == 0 else 1) * k2(d, w_M_C_W1_X, pa(w_M_C_D1_fs(i), w_M_C_D1_ks(k, 0), d) + -w_M_C_W1_w(0), 0, w_M_C_W1_X, pa(w_M_C_D1_fs(j), w_M_C_D1_ks(k, 1), d) + -w_M_C_W1_w(0), 0, w_M_C_D1_al(w_M_C_D1_k0 + k, h), w_M_Q_gb(w_M_R_kg(w_M_C_D1_k0 + k), h), w_M_Q_X(0), w_M_C_D1_fw(i), w_M_C_D1_fw(j))
def w_M_C_D1_r1(t: Nat, p: Nat, q: Nat) -> Real:

    def f(k: Nat, a0: Nat, b0: Nat, a1: Nat, b1: Nat, a2: Nat, b2: Nat) -> Real:
        return sum((w_M_C_D1_e1(k, 0, a0, b0, h) * w_M_C_D1_e1(k, 1, a1, b1, h) * w_M_C_D1_e1(k, 2, a2, b2, h) for h in range(6)))
    return sn(pw(w_M_C_D1_gp(p), 1) + pw(w_M_C_D1_gp(q), 1), w_M_R_co(t)) * f(w_M_R_ky(t) - w_M_C_D1_k0, w_M_C_D1_fi(p, 0) + pw(w_M_R_p1(t), 0), w_M_C_D1_fi(q, 0) + pw(w_M_R_p2(t), 0), w_M_C_D1_fi(p, 1) + pw(w_M_R_p1(t), 1), w_M_C_D1_fi(q, 1) + pw(w_M_R_p2(t), 1), w_M_C_D1_fi(p, 2) + pw(w_M_R_p1(t), 2), w_M_C_D1_fi(q, 2) + pw(w_M_R_p2(t), 2))
def w_M_C_D1_raw_0(I: Nat, p: Nat, q: Nat) -> Real:
    return sum((w_M_C_D1_r1(w_M_R_t0(w_M_iB + I) + t, p, q) for t in range(w_M_R_t0(w_M_iB + I + 1) - w_M_R_t0(w_M_iB + I)))) if w_M_C_D1_ok(I, w_M_C_D1_lp(p), w_M_C_D1_lp(q)) == 1 else 0
def w_M_C_D1_raw_1(I:Nat,p:Nat,q:Nat)->Real: return w_M_C_D1_raw_0(I,p,q) if q < w_M_C_W1_np and w_M_C_D1_ok(I, w_M_C_D1_lp(p), w_M_C_D1_lp(q)) == 1 else 0
@table(w_M_C_D1_n,w_M_C_W1_np,w_M_C_D1_wd_)
def w_M_C_D1_raw_t(I:Nat,p:Nat,q:Nat)->Real: return w_M_C_D1_raw_1(I,p,q+(w_M_C_D1_st_(I, w_M_C_D1_lp(p), 0)))
def w_M_C_D1_raw(I:Nat,p:Nat,q:Nat)->Real:
    oo=w_M_C_D1_st_(I, w_M_C_D1_lp(p), 0)
    return w_M_C_D1_raw_t(I,p,q-(oo)) if (q < w_M_C_W1_np and w_M_C_D1_ok(I, w_M_C_D1_lp(p), w_M_C_D1_lp(q)) == 1) and (q - oo + oo)==q else w_M_C_D1_raw_0(I,p,q)
def w_M_C_D1_c1_0(I: Nat, k: Nat, q: Nat) -> Real:
    return sum((w_M_C_W1_B_O(k, w_M_C_W1_B_lo(k) + p) * w_M_C_D1_raw(I, w_M_C_W1_B_lo(k) + p, q) for p in range(w_M_C_W1_B_hi(k) - w_M_C_W1_B_lo(k)))) if w_M_C_D1_ok(I, w_M_C_D1_lp(k), w_M_C_D1_lp(q)) == 1 else 0
def w_M_C_D1_c1_1(I:Nat,k:Nat,q:Nat)->Real: return w_M_C_D1_c1_0(I,k,q) if q < w_M_C_W1_np and w_M_C_D1_ok(I, w_M_C_D1_lp(k), w_M_C_D1_lp(q)) == 1 else 0
@table(w_M_C_D1_n,w_M_C_W1_B_nv,w_M_C_D1_wd_)
def w_M_C_D1_c1_t(I:Nat,k:Nat,q:Nat)->Real: return w_M_C_D1_c1_1(I,k,q+(w_M_C_D1_st_(I, w_M_C_D1_lp(k), 0)))
def w_M_C_D1_c1(I:Nat,k:Nat,q:Nat)->Real:
    oo=w_M_C_D1_st_(I, w_M_C_D1_lp(k), 0)
    return w_M_C_D1_c1_t(I,k,q-(oo)) if (q < w_M_C_W1_np and w_M_C_D1_ok(I, w_M_C_D1_lp(k), w_M_C_D1_lp(q)) == 1) and (q - oo + oo)==q else w_M_C_D1_c1_0(I,k,q)
def w_M_C_D1_c_0(I: Nat, k: Nat, l: Nat) -> Real:
    return sum((w_M_C_W1_B_O(l, w_M_C_W1_B_lo(l) + q) * w_M_C_D1_c1(I, k, w_M_C_W1_B_lo(l) + q) for q in range(w_M_C_W1_B_hi(l) - w_M_C_W1_B_lo(l)))) if w_M_C_D1_ok(I, w_M_C_D1_lp(k), w_M_C_D1_lp(l)) == 1 else 0
def w_M_C_D1_c_1(I:Nat,k:Nat,l:Nat)->Real: return w_M_C_D1_c_0(I,k,l) if l < w_M_C_W1_B_nv and w_M_C_D1_ok(I, w_M_C_D1_lp(k), w_M_C_D1_lp(l)) == 1 else 0
@table(w_M_C_D1_n,w_M_C_W1_B_nv,w_M_C_D1_wd_)
def w_M_C_D1_c_t(I:Nat,k:Nat,l:Nat)->Real: return w_M_C_D1_c_1(I,k,l+(w_M_C_D1_st_(I, w_M_C_D1_lp(k), 0)))
def w_M_C_D1_c(I:Nat,k:Nat,l:Nat)->Real:
    oo=w_M_C_D1_st_(I, w_M_C_D1_lp(k), 0)
    return w_M_C_D1_c_t(I,k,l-(oo)) if (l < w_M_C_W1_B_nv and w_M_C_D1_ok(I, w_M_C_D1_lp(k), w_M_C_D1_lp(l)) == 1) and (l - oo + oo)==l else w_M_C_D1_c_0(I,k,l)
def w_M_C_D1_u1_0(I: Nat, r: Nat, l: Nat) -> Real:
    return sum((w_M_C_W1_T(r, w_M_C_W1_kl(r) + k) * w_M_C_D1_c(I, w_M_C_W1_kl(r) + k, l) for k in range(w_M_C_W1_ku(r) - w_M_C_W1_kl(r)))) if w_M_C_D1_ok(I, w_M_C_D1_lr(r), w_M_C_D1_lp(l)) == 1 else 0
def w_M_C_D1_u1_1(I:Nat,r:Nat,l:Nat)->Real: return w_M_C_D1_u1_0(I,r,l) if w_M_C_m_B_sp(r) == (w_M_R_sc(w_M_iB + I) + 1) // 2 and l < w_M_C_W1_B_nv and (w_M_C_D1_ok(I, w_M_C_D1_lr(r), w_M_C_D1_lp(l)) == 1) else 0
@table(w_M_C_D1_n,w_M_C_m_np,w_M_C_D1_wd_)
def w_M_C_D1_u1_t(z1:Nat,z2:Nat,z3:Nat)->Real: return w_M_C_D1_u1_1(z1,w_M_C_D1_rd_(z1, z2),z3 + w_M_C_D1_st_(z1, w_M_C_D1_lr(w_M_C_D1_rd_(z1, z2)), 0))
def w_M_C_D1_u1(I:Nat,r:Nat,l:Nat)->Real: return w_M_C_D1_u1_t(I,w_M_C_D1_re_(r),l - w_M_C_D1_st_(I, w_M_C_D1_lr(r), 0)) if (w_M_C_m_B_sp(r) == (w_M_R_sc(w_M_iB + I) + 1) // 2 and l < w_M_C_W1_B_nv and (w_M_C_D1_ok(I, w_M_C_D1_lr(r), w_M_C_D1_lp(l)) == 1)) and (w_M_C_D1_rd_(I, w_M_C_D1_re_(r)))==r and (l - w_M_C_D1_st_(I, w_M_C_D1_lr(r), 0) + w_M_C_D1_st_(I, w_M_C_D1_lr(w_M_C_D1_rd_(I, w_M_C_D1_re_(r))), 0))==l else w_M_C_D1_u1_0(I,r,l)
def w_M_C_D1_u(I: Nat, r: Nat, s: Nat) -> Real:
    return (sum((w_M_C_W1_T(s, w_M_C_W1_kl(s) + l) * w_M_C_D1_u1(I, r, w_M_C_W1_kl(s) + l) for l in range(w_M_C_W1_ku(s) - w_M_C_W1_kl(s)))) if w_M_C_D1_ok(I, w_M_C_D1_lr(r), w_M_C_D1_lr(s)) == 1 else 0) if w_M_C_m_B_sp(r) == (w_M_R_sc(w_M_iB + I) + 1) // 2 and w_M_C_m_B_sp(s) == w_M_R_sc(w_M_iB + I) // 2 else 0
assert all((0 < cnv(pa(psh(w_M_R_p1(w_M_R_t0(w_M_iB + I) + t)), psh(w_M_R_p1(w_M_R_t0(w_M_iB + I) + v)), d) + -w_M_C_W1_w(0), pa(psh(w_M_R_p2(w_M_R_t0(w_M_iB + I) + t)), psh(w_M_R_p2(w_M_R_t0(w_M_iB + I) + v)), d) + -w_M_C_W1_w(0), w_M_C_D1_al(w_M_R_ky(w_M_R_t0(w_M_iB + I) + t), h) + w_M_C_D1_al(w_M_R_ky(w_M_R_t0(w_M_iB + I) + v), e), w_M_Q_gb(w_M_R_kg(w_M_R_ky(w_M_R_t0(w_M_iB + I) + t)), h) + w_M_Q_gb(w_M_R_kg(w_M_R_ky(w_M_R_t0(w_M_iB + I) + v)), e)) for I in range(w_M_C_D1_n) for t in range(w_M_R_t0(w_M_iB + I + 1) - w_M_R_t0(w_M_iB + I)) for h in range(6) for v in range(w_M_R_t0(w_M_iB + I + 1) - w_M_R_t0(w_M_iB + I)) for e in range(6) for d in range(3))) # w_M_C_D1 cu
def w_M_C_D1_uu(I: Nat) -> Real:
    return sum((w_M_R_co(w_M_R_t0(w_M_iB + I) + t) * w_M_Q_gc(w_M_R_kg(w_M_R_ky(w_M_R_t0(w_M_iB + I) + t)), h) * (w_M_R_co(w_M_R_t0(w_M_iB + I) + v) * w_M_Q_gc(w_M_R_kg(w_M_R_ky(w_M_R_t0(w_M_iB + I) + v)), e)) * w_O_eri(w_M_R_p1(w_M_R_t0(w_M_iB + I) + t), w_M_R_p1(w_M_R_t0(w_M_iB + I) + v), w_M_R_p2(w_M_R_t0(w_M_iB + I) + t), w_M_R_p2(w_M_R_t0(w_M_iB + I) + v), -w_M_C_W1_w(0), w_M_C_D1_al(w_M_R_ky(w_M_R_t0(w_M_iB + I) + t), h) + w_M_C_D1_al(w_M_R_ky(w_M_R_t0(w_M_iB + I) + v), e), w_M_Q_gb(w_M_R_kg(w_M_R_ky(w_M_R_t0(w_M_iB + I) + t)), h) + w_M_Q_gb(w_M_R_kg(w_M_R_ky(w_M_R_t0(w_M_iB + I) + v)), e), w_M_Q_X(0)) for t in range(w_M_R_t0(w_M_iB + I + 1) - w_M_R_t0(w_M_iB + I)) for h in range(6) for v in range(w_M_R_t0(w_M_iB + I + 1) - w_M_R_t0(w_M_iB + I)) for e in range(6)))
w_M_C_D1_tl = show(sum((2 * w_M_R_mm(w_M_R_sc(w_M_iB + I)) * ((w_M_C_D1_uu(I) - sum((w_M_C_D1_c(I, k, l) ** 2 for k in range(w_M_C_W1_B_nv) for l in range(w_M_C_W1_B_nv)))) / (4 * pos(w_M_C_D1_la_(I)))) for I in range(w_M_C_D1_n))))
def w_M_C_D1_ls(s: Nat) -> Real:
    return sum((2 * w_M_R_mm(w_M_R_sc(w_M_iB + I)) * pos(w_M_C_D1_la_(I)) * (kd((w_M_R_sc(w_M_iB + I) + 1) // 2, s) + kd(w_M_R_sc(w_M_iB + I) // 2, s)) for I in range(w_M_C_D1_n)))
w_M_C_i1 = w_M_iB + w_M_C_D1_n
def w_M_C_D2_nD()->Nat: ...
w_M_C_D2_n=w_M_C_D2_nD()
def w_M_C_D2_k0D()->Nat: ...
w_M_C_D2_k0=w_M_C_D2_k0D()
def w_M_C_D2_nkD()->Nat: ...
w_M_C_D2_nk=w_M_C_D2_nkD()
def w_M_C_D2_n1D()->Nat: ...
w_M_C_D2_n1=w_M_C_D2_n1D()
def w_M_C_D2_wd_D()->Nat: ...
w_M_C_D2_wd_=w_M_C_D2_wd_D()
def w_M_C_D2_fi(p: Nat, d: Nat) -> Nat:
    ...
def w_M_C_D2_fs(i: Nat) -> Nat:
    ...
def w_M_C_D2_fw(i: Nat) -> Nat:
    ...
def w_M_C_D2_ks(k: Nat, e: Nat) -> Nat:
    ...
def w_M_C_D2_lp(p: Nat) -> Nat:
    ...
def w_M_C_D2_lr(r: Nat) -> Nat:
    ...
def w_M_C_D2_ok(I: Nat, x: Nat, y: Nat) -> Nat:
    ...
def w_M_C_D2_st_(I: Nat, x: Nat, e: Nat) -> Nat:
    ...
def w_M_C_D2_la_(I: Nat) -> Real:
    ...
def w_M_C_D2_re_(r: Nat) -> Nat:
    ...
def w_M_C_D2_rd_(I: Nat, r: Nat) -> Nat:
    ...
@table(w_M_C_W2_np)
def w_M_C_D2_gp(p: Nat) -> Nat:
    return w_M_C_m_gp(w_M_C_W2_mp(p))
w_M_C_D2_d0 = 0 if w_M_C_W2_X == w_M_Q_X(0) else 1
assert w_M_C_D2_n == 0 or (all((w_M_C_W2_w(d) == w_M_C_W2_w(0) for d in range(3))) and all((shX(psh(w_M_C_D2_gp(p))) == w_M_C_W2_X and all((w_M_C_D2_fi(p, d) + e < w_M_C_D2_n1 and w_M_C_D2_fs(w_M_C_D2_fi(p, d) + e) == psh(w_M_C_D2_gp(p)) and (w_M_C_D2_fw(w_M_C_D2_fi(p, d) + e) == pw(w_M_C_D2_gp(p), d) + e) for d in range(3) for e in range(2))) for p in range(w_M_C_W2_np)))) # w_M_C_D2 hp
assert all((w_M_C_D2_k0 <= w_M_R_ky(w_M_R_t0(w_M_C_i1 + I) + t) and w_M_R_ky(w_M_R_t0(w_M_C_i1 + I) + t) - w_M_C_D2_k0 < w_M_C_D2_nk and (w_M_C_D2_ks(w_M_R_ky(w_M_R_t0(w_M_C_i1 + I) + t) - w_M_C_D2_k0, 0) == psh(w_M_R_p1(w_M_R_t0(w_M_C_i1 + I) + t))) and (w_M_C_D2_ks(w_M_R_ky(w_M_R_t0(w_M_C_i1 + I) + t) - w_M_C_D2_k0, 1) == psh(w_M_R_p2(w_M_R_t0(w_M_C_i1 + I) + t))) and (shX(psh(w_M_R_p1(w_M_R_t0(w_M_C_i1 + I) + t))) == w_M_C_W2_X) and (shX(psh(w_M_R_p2(w_M_R_t0(w_M_C_i1 + I) + t))) == w_M_C_W2_X) and all((pw(w_M_R_p1(w_M_R_t0(w_M_C_i1 + I) + t), d) < 2 and pw(w_M_R_p2(w_M_R_t0(w_M_C_i1 + I) + t), d) < 2 for d in range(3))) for I in range(w_M_C_D2_n) for t in range(w_M_R_t0(w_M_C_i1 + I + 1) - w_M_R_t0(w_M_C_i1 + I)))) # w_M_C_D2 ht
assert all((w_M_C_D2_lp(w_M_C_W2_B_lo(k) + p) == w_M_C_D2_lp(k) for k in range(w_M_C_W2_B_nv) for p in range(w_M_C_W2_B_hi(k) - w_M_C_W2_B_lo(k)))) and all((w_M_C_D2_lp(w_M_C_W2_kl(r) + k) == w_M_C_D2_lr(r) for r in range(w_M_C_m_B_nv) for k in range(w_M_C_W2_ku(r) - w_M_C_W2_kl(r)))) # w_M_C_D2 hl
def w_M_C_D2_od(t: Nat, p: Nat, q: Nat, d: Nat) -> Nat:
    return (w_M_C_D2_fw(w_M_C_D2_fi(p, d) + pw(w_M_R_p1(t), d)) + w_M_C_D2_fw(w_M_C_D2_fi(q, d) + pw(w_M_R_p2(t), d))) % 2
assert all((w_M_C_D2_ok(I, w_M_C_D2_lp(p), w_M_C_D2_lp(q)) == 1 or all((w_M_C_D2_od(w_M_R_t0(w_M_C_i1 + I) + t, p, q, 2) == 1 or w_M_C_D2_od(w_M_R_t0(w_M_C_i1 + I) + t, p, q, 1) == 1 or (w_M_C_D2_d0 == 0 and w_M_C_D2_od(w_M_R_t0(w_M_C_i1 + I) + t, p, q, 0) == 1) for t in range(w_M_R_t0(w_M_C_i1 + I + 1) - w_M_R_t0(w_M_C_i1 + I)))) for p in range(w_M_C_W2_np) for q in range(w_M_C_W2_np) for I in range(w_M_C_D2_n))) # w_M_C_D2 ho
# Left out here: 11 repetitive lines, which define w_M_C_D2_al, w_M_C_D2_e1, w_M_C_D2_r1.

def w_M_C_D2_raw_0(I: Nat, p: Nat, q: Nat) -> Real:
    return sum((w_M_C_D2_r1(w_M_R_t0(w_M_C_i1 + I) + t, p, q) for t in range(w_M_R_t0(w_M_C_i1 + I + 1) - w_M_R_t0(w_M_C_i1 + I)))) if w_M_C_D2_ok(I, w_M_C_D2_lp(p), w_M_C_D2_lp(q)) == 1 else 0
# Left out here: 30 repetitive lines, which define w_M_C_D2_raw_1, w_M_C_D2_raw_t, w_M_C_D2_raw, w_M_C_D2_c1_0, w_M_C_D2_c1_1, w_M_C_D2_c1_t, w_M_C_D2_c1, w_M_C_D2_c_0, w_M_C_D2_c_1, w_M_C_D2_c_t, w_M_C_D2_c, w_M_C_D2_u1_0 and more.

assert all((0 < cnv(pa(psh(w_M_R_p1(w_M_R_t0(w_M_C_i1 + I) + t)), psh(w_M_R_p1(w_M_R_t0(w_M_C_i1 + I) + v)), d) + -w_M_C_W2_w(0), pa(psh(w_M_R_p2(w_M_R_t0(w_M_C_i1 + I) + t)), psh(w_M_R_p2(w_M_R_t0(w_M_C_i1 + I) + v)), d) + -w_M_C_W2_w(0), w_M_C_D2_al(w_M_R_ky(w_M_R_t0(w_M_C_i1 + I) + t), h) + w_M_C_D2_al(w_M_R_ky(w_M_R_t0(w_M_C_i1 + I) + v), e), w_M_Q_gb(w_M_R_kg(w_M_R_ky(w_M_R_t0(w_M_C_i1 + I) + t)), h) + w_M_Q_gb(w_M_R_kg(w_M_R_ky(w_M_R_t0(w_M_C_i1 + I) + v)), e)) for I in range(w_M_C_D2_n) for t in range(w_M_R_t0(w_M_C_i1 + I + 1) - w_M_R_t0(w_M_C_i1 + I)) for h in range(6) for v in range(w_M_R_t0(w_M_C_i1 + I + 1) - w_M_R_t0(w_M_C_i1 + I)) for e in range(6) for d in range(3))) # w_M_C_D2 cu
def w_M_C_D2_uu(I: Nat) -> Real:
    return sum((w_M_R_co(w_M_R_t0(w_M_C_i1 + I) + t) * w_M_Q_gc(w_M_R_kg(w_M_R_ky(w_M_R_t0(w_M_C_i1 + I) + t)), h) * (w_M_R_co(w_M_R_t0(w_M_C_i1 + I) + v) * w_M_Q_gc(w_M_R_kg(w_M_R_ky(w_M_R_t0(w_M_C_i1 + I) + v)), e)) * w_O_eri(w_M_R_p1(w_M_R_t0(w_M_C_i1 + I) + t), w_M_R_p1(w_M_R_t0(w_M_C_i1 + I) + v), w_M_R_p2(w_M_R_t0(w_M_C_i1 + I) + t), w_M_R_p2(w_M_R_t0(w_M_C_i1 + I) + v), -w_M_C_W2_w(0), w_M_C_D2_al(w_M_R_ky(w_M_R_t0(w_M_C_i1 + I) + t), h) + w_M_C_D2_al(w_M_R_ky(w_M_R_t0(w_M_C_i1 + I) + v), e), w_M_Q_gb(w_M_R_kg(w_M_R_ky(w_M_R_t0(w_M_C_i1 + I) + t)), h) + w_M_Q_gb(w_M_R_kg(w_M_R_ky(w_M_R_t0(w_M_C_i1 + I) + v)), e), w_M_Q_X(0)) for t in range(w_M_R_t0(w_M_C_i1 + I + 1) - w_M_R_t0(w_M_C_i1 + I)) for h in range(6) for v in range(w_M_R_t0(w_M_C_i1 + I + 1) - w_M_R_t0(w_M_C_i1 + I)) for e in range(6)))
w_M_C_D2_tl = show(sum((2 * w_M_R_mm(w_M_R_sc(w_M_C_i1 + I)) * ((w_M_C_D2_uu(I) - sum((w_M_C_D2_c(I, k, l) ** 2 for k in range(w_M_C_W2_B_nv) for l in range(w_M_C_W2_B_nv)))) / (4 * pos(w_M_C_D2_la_(I)))) for I in range(w_M_C_D2_n))))
def w_M_C_D2_ls(s: Nat) -> Real:
    return sum((2 * w_M_R_mm(w_M_R_sc(w_M_C_i1 + I)) * pos(w_M_C_D2_la_(I)) * (kd((w_M_R_sc(w_M_C_i1 + I) + 1) // 2, s) + kd(w_M_R_sc(w_M_C_i1 + I) // 2, s)) for I in range(w_M_C_D2_n)))
w_M_C_nI = w_M_C_D1_n + w_M_C_D2_n
assert 0 <= w_M_C_z and (w_M_C_nw == 2 or (w_M_C_nw == 1 and w_M_C_L2 == 0)) and all((w_M_C_G_lam + w_M_C_D1_ls(s) <= w_M_C_L1 and w_M_C_D2_ls(s) <= w_M_C_L2 for s in range(2))) # w_M_C ok
assert all((w_M_C_hi(I) < w_M_C_no and w_M_C_hj(I) < w_M_C_hi(I) and (w_M_C_ir(w_M_C_hi(I), w_M_C_hj(I), 0) <= I) and (I < w_M_C_ir(w_M_C_hi(I), w_M_C_hj(I), 1)) for I in range(w_M_C_nI))) # w_M_C hI
def w_M_C_UD(I: Nat, p: Nat, q: Nat) -> Real:
    return 2 * w_M_R_mm(w_M_R_sc(w_M_iB + I)) * (w_M_C_D1_u(I, p, q) if I < w_M_C_D1_n else w_M_C_D2_u(I - w_M_C_D1_n, p, q)) - (sum((w_M_R_wt(w_M_iB + I, w_M_iB + J) if w_M_C_hi(J) == p and w_M_C_hj(J) == q else 0 for J in range(w_M_C_nI))) if p < w_M_C_no and q < w_M_C_no else 0)
def w_M_C_U(i: Nat, j: Nat, p: Nat, q: Nat) -> Real:
    return w_M_C_B_U(i, j, p, q) + sum((w_M_C_UD(w_M_C_ir(i, j, 0) + I, p, q) if w_M_C_hi(w_M_C_ir(i, j, 0) + I) == i and w_M_C_hj(w_M_C_ir(i, j, 0) + I) == j else 0 for I in range(min(w_M_C_ir(i, j, 1), w_M_C_nI) - w_M_C_ir(i, j, 0))))
assert all((w_M_C_bl(i, j, w_M_C_no + p) <= w_M_C_no + q and w_M_C_no + q < w_M_C_bu(i, j, w_M_C_no + p) or w_M_C_U(i, j, w_M_C_no + p, w_M_C_no + q) == 0 for p in range(w_M_C_m_B_nv - w_M_C_no) for i in range(w_M_C_no) for j in range(i) for q in range(w_M_C_m_B_nv - w_M_C_no))) # w_M_C uz
def w_M_C_T_nkD()->Nat: ...
w_M_C_T_nk=w_M_C_T_nkD()
def w_M_C_T_ep_(p: Nat) -> Real:
    ...
def w_M_C_T_X_(i: Nat, j: Nat, a: Nat) -> Nat:
    ...
def w_M_C_T_y_(i: Nat, j: Nat, k: Nat) -> Real:
    ...
def w_M_C_T_th_(i: Nat, j: Nat, k: Nat) -> Real:
    ...
def w_M_C_T_d_(i: Nat, j: Nat) -> Real:
    ...
def w_M_C_T_fl(i: Nat, j: Nat) -> Nat:
    ...
def w_M_C_T_fc(i: Nat, j: Nat, k: Nat) -> Nat:
    ...
@table(w_M_C_m_B_nv)
def w_M_C_T_ep(p: Nat) -> Real:
    return pos(w_M_C_T_ep_(p))
@table(256)
def w_M_C_T_lg(k: Nat) -> Real:
    return pos(0.84 ** k)
def w_M_C_T_X(i: Nat, j: Nat, a: Nat) -> Real:
    return w_M_C_T_lg(w_M_C_T_X_(i, j, a))
assert all((w_M_C_no <= w_M_C_bl(i, j, w_M_C_no + a) and w_M_C_bu(i, j, w_M_C_no + a) <= w_M_C_m_B_nv and all((w_M_C_bl(i, j, w_M_C_bl(i, j, w_M_C_no + a) + b) <= w_M_C_no + a and w_M_C_no + a < w_M_C_bu(i, j, w_M_C_bl(i, j, w_M_C_no + a) + b) and (w_M_C_cls(w_M_C_bl(i, j, w_M_C_no + a) + b) == w_M_C_cls(w_M_C_bl(i, j, w_M_C_no + a))) for b in range(w_M_C_bu(i, j, w_M_C_no + a) - w_M_C_bl(i, j, w_M_C_no + a)))) for i in range(w_M_C_no) for j in range(i) for a in range(w_M_C_m_B_nv - w_M_C_no))) # w_M_C_T mask
def w_M_C_T_t_0(i: Nat, j: Nat, a: Nat, b: Nat) -> Real:
    return (w_M_C_U(i, j, a, b) - w_M_C_U(i, j, b, a)) / (2 * (w_M_C_T_ep(i) + w_M_C_T_ep(j) + w_M_C_T_ep(a) + w_M_C_T_ep(b))) if w_M_C_bl(i, j, a) <= b and b < w_M_C_bu(i, j, a) else 0
def w_M_C_T_t_1(i:Nat,j:Nat,a:Nat,b:Nat)->Real: return w_M_C_T_t_0(i,j,a,b) if j < i and b < w_M_C_bu(i, j, a) else 0
@table(w_M_C_no,w_M_C_no - 1,w_M_C_nq,w_M_C_wd)
def w_M_C_T_t_t(i:Nat,j:Nat,a:Nat,b:Nat)->Real: return w_M_C_T_t_1(i,j,a,b+(w_M_C_bl(i, j, a)))
def w_M_C_T_t(i:Nat,j:Nat,a:Nat,b:Nat)->Real:
    oo=w_M_C_bl(i, j, a)
    return w_M_C_T_t_t(i,j,a,b-(oo)) if (j < i and b < w_M_C_bu(i, j, a)) and (b - oo + oo)==b else w_M_C_T_t_0(i,j,a,b)
@table(w_M_C_no, w_M_C_m_B_nv)
def w_M_C_T_X1(i: Nat, a: Nat) -> Real:
    return sum((w_M_C_T_X(i, j, a) for j in range(w_M_C_no)))
@table(w_M_C_no, w_M_C_no)
def w_M_C_T_X2(i: Nat, j: Nat) -> Real:
    return sum((w_M_C_T_X(i, j, w_M_C_no + a) for a in range(w_M_C_m_B_nv - w_M_C_no)))
def w_M_C_T_la(i: Nat, j: Nat, a: Nat) -> Real:
    return (w_M_C_T_ep(a) + w_M_C_T_ep(i)) * w_M_C_T_X1(i, a) / w_M_C_T_X(i, j, a) + w_M_C_T_ep(i) / 4 * w_M_C_T_X2(i, j) / w_M_C_T_X(i, j, a) - w_M_C_T_ep(a) / 2 - w_M_C_T_ep(i)
@table(w_M_C_no, w_M_C_no, w_M_C_m_B_nv)
def w_M_C_T_lam(i: Nat, j: Nat, a: Nat) -> Real:
    return w_M_C_T_la(i, j, a) + w_M_C_T_la(j, i, a)
def w_M_C_T_E4(i: Nat, j: Nat, k: Nat, l: Nat) -> Real:
    return sum((w_M_C_T_ep(w_M_C_no + a) * sum((w_M_C_T_t(i, j, w_M_C_no + a, max(w_M_C_bl(i, j, w_M_C_no + a), w_M_C_bl(k, l, w_M_C_no + a)) + b) * w_M_C_T_t(k, l, w_M_C_no + a, max(w_M_C_bl(i, j, w_M_C_no + a), w_M_C_bl(k, l, w_M_C_no + a)) + b) for b in range(min(w_M_C_bu(i, j, w_M_C_no + a), w_M_C_bu(k, l, w_M_C_no + a)) - max(w_M_C_bl(i, j, w_M_C_no + a), w_M_C_bl(k, l, w_M_C_no + a))))) for a in range(w_M_C_m_B_nv - w_M_C_no)))
w_M_C_T_c2 = show(sum(((w_M_C_T_ep(i) + w_M_C_T_ep(j)) / 2 * sum((w_M_C_T_t(i, j, w_M_C_no + a, w_M_C_bl(i, j, w_M_C_no + a) + b) ** 2 for a in range(w_M_C_m_B_nv - w_M_C_no) for b in range(w_M_C_bu(i, j, w_M_C_no + a) - w_M_C_bl(i, j, w_M_C_no + a)))) for i in range(w_M_C_no) for j in range(i))))
@table(w_M_C_no, w_M_C_no, w_M_C_no, w_M_C_no)
def w_M_C_T_O(i: Nat, j: Nat, k: Nat, l: Nat) -> Real:
    return w_M_C_U(i, j, k, l) - (w_M_C_T_E4(i, j, k, l) if l < k else 0) if j < i else 0
def w_M_C_T_OA(i: Nat, j: Nat, k: Nat, l: Nat) -> Real:
    return (w_M_C_T_O(i, j, k, l) - w_M_C_T_O(j, i, k, l) - w_M_C_T_O(i, j, l, k) + w_M_C_T_O(j, i, l, k)) / 4
assert psd(w_M_C_no * w_M_C_no, lambda p, q: w_M_C_T_OA(p // w_M_C_no, p % w_M_C_no, q // w_M_C_no, q % w_M_C_no) + kd(p, q) * ((pos(w_M_C_T_d_(p // w_M_C_no, p % w_M_C_no)) + pos(w_M_C_T_d_(p % w_M_C_no, p // w_M_C_no))) / 2)) # w_M_C_T hh
def w_M_C_T_f_0(i: Nat, j: Nat, k: Nat, a: Nat) -> Real:
    return w_M_C_U(i, j, a, k) - w_M_C_U(i, j, k, a)
def w_M_C_T_f_1(i:Nat,j:Nat,k:Nat,a:Nat)->Real: return w_M_C_T_f_0(i,j,k,a) if j < i and k < w_M_C_T_nk and (w_M_C_no <= a) else 0
@table(w_M_C_no,w_M_C_no,w_M_C_T_nk,w_M_C_m_B_nv)
def w_M_C_T_f_t(i:Nat,j:Nat,k:Nat,a:Nat)->Real: return w_M_C_T_f_1(i,j,k,a)
def w_M_C_T_f(i:Nat,j:Nat,k:Nat,a:Nat)->Real: return w_M_C_T_f_t(i,j,k,a) if (j < i and k < w_M_C_T_nk and (w_M_C_no <= a)) else w_M_C_T_f_0(i,j,k,a)
assert w_M_C_T_nk <= w_M_C_no and all((k < w_M_C_T_nk and w_M_C_cls(w_M_C_no + a) == w_M_C_T_fc(i, j, k) or w_M_C_T_f(i, j, k, w_M_C_no + a) == 0 for i in range(w_M_C_no) for j in range(i) for k in range(w_M_C_no) for a in range(w_M_C_m_B_nv - w_M_C_no))) # w_M_C_T fz
@table(w_M_C_no, w_M_C_no, w_M_C_T_nk)
def w_M_C_T_w1(i: Nat, j: Nat, k: Nat) -> Real:
    return min(pos(w_M_C_T_th_(i, j, k)), 1) / pos(w_M_C_T_y_(i, j, k)) / 2
def w_M_C_T_w2_0(i: Nat, j: Nat, k: Nat) -> Real:
    return (1 - min(pos(w_M_C_T_th_(i, j, k)), 1)) / pos(w_M_C_T_y_(i, j, k)) / 2 * sum((w_M_C_T_f(i, j, k, w_M_C_no + a) ** 2 for a in range(w_M_C_m_B_nv - w_M_C_no)))
def w_M_C_T_w2_1(i:Nat,j:Nat,k:Nat)->Real: return w_M_C_T_w2_0(i,j,k) if j < i else 0
@table(w_M_C_no,w_M_C_no,w_M_C_T_nk)
def w_M_C_T_w2_t(i:Nat,j:Nat,k:Nat)->Real: return w_M_C_T_w2_1(i,j,k)
def w_M_C_T_w2(i:Nat,j:Nat,k:Nat)->Real: return w_M_C_T_w2_t(i,j,k) if (j < i) else w_M_C_T_w2_0(i,j,k)
def w_M_C_T_d3(h: Nat) -> Real:
    return sum((kd(k, h) * (pos(w_M_C_T_y_(i, j, k)) / 2) + kd(i if w_M_C_T_fl(i, j) == 0 else j, h) * w_M_C_T_w2(i, j, k) for i in range(w_M_C_no) for j in range(i) for k in range(w_M_C_T_nk)))
def w_M_C_T_Nh(j: Nat, l: Nat) -> Real:
    return 4 * sum((w_M_C_T_OA(i, j, i, l) for i in range(w_M_C_no))) + kd(j, l) * (w_M_C_T_ep(j) + sum((pos(w_M_C_T_d_(j, i)) for i in range(w_M_C_no))) + w_M_C_T_d3(j))
def w_M_C_T_Mx(h: Nat, a: Nat) -> Real:
    return sum(((kd(i, h) * kd(k, j) - kd(j, h) * kd(k, i)) * w_M_C_T_f(i, j, k, a) for i in range(w_M_C_no) for j in range(i) for k in range(w_M_C_T_nk)))
def w_M_C_T_P1(b: Nat, c: Nat) -> Real:
    return sum((w_M_C_T_lam(i, j, w_M_C_bl(i, j, b) + a) * (w_M_C_T_t(i, j, b, w_M_C_bl(i, j, b) + a) * w_M_C_T_t(i, j, c, w_M_C_bl(i, j, b) + a)) for i in range(w_M_C_no) for j in range(i) for a in range(w_M_C_bu(i, j, b) - w_M_C_bl(i, j, b))))
def w_M_C_T_P2(b: Nat, c: Nat) -> Real:
    return sum((w_M_C_T_w1(i, j, k) * (w_M_C_T_f(i, j, k, b) * w_M_C_T_f(i, j, k, c)) for i in range(w_M_C_no) for j in range(i) for k in range(w_M_C_T_nk)))
@table(w_M_C_m_B_nv, w_M_C_m_B_nv)
def w_M_C_T_M(p: Nat, q: Nat) -> Real:
    return (w_M_C_T_Nh(p, q) if q < w_M_C_no else w_M_C_T_Mx(p, q)) if p < w_M_C_no else 0 if q < w_M_C_no or p < q or w_M_C_cls(p) != w_M_C_cls(q) else -((2 - kd(p, q)) * (w_M_C_T_P1(p, q) + w_M_C_T_P2(p, q)) + kd(p, q) * w_M_C_T_ep(p))
w_M_C_T_cst = show(2 * sum((w_M_C_T_OA(i, j, i, j) for i in range(w_M_C_no) for j in range(w_M_C_no))) - sum((w_M_C_T_Nh(i, i) for i in range(w_M_C_no))) - w_M_C_T_c2)
@table(w_M_C_m_B_nv, w_M_C_m_B_nv)
def w_M_C_Mm(r: Nat, s: Nat) -> Real:
    return w_M_C_T_M(r, s) + w_M_C_B_M(r, s) + w_M_C_G_M(r, s) + w_M_C_L1 * (kd(w_M_C_m_B_sp(r), w_M_C_m_B_sp(s)) * w_M_C_W1_TT_C(r, s)) + w_M_C_L2 * (kd(w_M_C_m_B_sp(r), w_M_C_m_B_sp(s)) * w_M_C_W2_TT_C(r, s)) + w_M_C_z * (kd(r, s) * kd(w_M_C_m_B_sp(r), 0))
assert all((w_M_C_m_B_sp(r) == w_M_C_m_B_sp(s) or w_M_C_Mm(r, s) == 0 for r in range(w_M_C_m_B_nv) for s in range(w_M_C_m_B_nv))) # w_M_C mz
@table(w_M_C_m_np, w_M_C_m_B_nv)
def w_M_C_Y(q: Nat, r: Nat) -> Real:
    return sum((w_M_C_m_B_O(s, q) * w_M_C_Mm(r, s) if w_M_C_m_B_sp(r) == w_M_C_m_B_sp(s) and w_M_C_m_B_lo(s) <= q and (q < w_M_C_m_B_hi(s)) else 0 for s in range(w_M_C_m_B_nv)))
@table(2, w_M_C_m_np, w_M_C_m_np)
def w_M_C_ML(s: Nat, p: Nat, q: Nat) -> Real:
    return sum((w_M_C_m_B_O(r, p) * w_M_C_Y(q, r) if w_M_C_m_B_sp(r) == s and w_M_C_m_B_lo(r) <= p and (p < w_M_C_m_B_hi(r)) else 0 for r in range(w_M_C_m_B_nv)))
assert all((w_M_C_m_gp(p) < nPr and w_M_C_ig(w_M_C_m_gp(p)) == p for p in range(w_M_C_m_np))) and all((w_M_C_m_np <= w_M_C_ig(P) or w_M_C_m_gp(w_M_C_ig(P)) == P for P in range(nPr))) # w_M_C hg
def w_M_C_M(s: Nat, p: Nat, q: Nat) -> Real:
    return w_M_MB(s, p, q) + ((w_M_C_ML(s, w_M_C_ig(p), w_M_C_ig(q)) if w_M_C_ig(q) < w_M_C_m_np else 0) if w_M_C_ig(p) < w_M_C_m_np else 0)
def w_M_C_fw(t: Nat, j: Nat) -> Real:
    return (w_M_C_W1_w(j) if j < 3 else -w_M_C_L1 if j == 3 else w_M_C_W1_X) if t == 0 else w_M_C_W2_w(j) if j < 3 else -w_M_C_L2 if j == 3 else w_M_C_W2_X
w_M_C_F1_n = w_M_C_C_U_n + w_M_C_nw
@table(w_M_C_F1_n, 5)
def w_M_C_F1_f(t: Nat, j: Nat) -> Real:
    return w_M_C_C_U_f(t, j) if t < w_M_C_C_U_n else w_M_C_fw(t - w_M_C_C_U_n, j)
w_M_C_F_n = w_M_nB + w_M_C_F1_n
@table(w_M_C_F_n, 5)
def w_M_C_F_f(t: Nat, j: Nat) -> Real:
    return w_M_fB(t, j) if t < w_M_nB else w_M_C_F1_f(t - w_M_nB, j)
w_M_C_k1 = w_M_kB + w_M_C_C_nk
w_M_C_i2 = w_M_iB + w_M_C_nI
w_M_C_z1 = w_M_zB + w_M_C_z
w_M_C_cst = show(w_M_cB + w_M_C_C_cst + w_M_C_B_cst + w_M_C_T_cst - w_M_C_D1_tl - w_M_C_D2_tl - show(sum((abs(w_M_R_wt(I, w_M_iB + J) + w_M_R_wt(w_M_iB + J, I)) for I in range(w_M_iB) for J in range(w_M_C_nI)))))
w_M_kC = w_M_C_k1
w_M_iC = w_M_C_i2
w_M_zC = w_M_C_z1
w_M_cC = w_M_C_cst
w_M_nC = w_M_C_F_n
def w_M_fC(t: Nat, j: Nat) -> Real:
    return w_M_C_F_f(t, j)
def w_M_MC(s: Nat, p: Nat, q: Nat) -> Real:
    return w_M_C_M(s, p, q)
def w_M_D_m_npD()->Nat: ...
w_M_D_m_np=w_M_D_m_npD()
def w_M_D_m_gp(p: Nat) -> Nat:
    ...
@table(w_M_D_m_np, w_M_D_m_np)
def w_M_D_m_S(p: Nat, q: Nat) -> Real:
    return w_O_S(w_M_D_m_gp(p), w_M_D_m_gp(q))
def w_M_D_m_B_nvD()->Nat: ...
w_M_D_m_B_nv=w_M_D_m_B_nvD()
def w_M_D_m_B_ncD()->Nat: ...
w_M_D_m_B_nc=w_M_D_m_B_ncD()
def w_M_D_m_B_wd_D()->Nat: ...
w_M_D_m_B_wd_=w_M_D_m_B_wd_D()
def w_M_D_m_B_cn(c: Nat) -> Nat:
    ...
def w_M_D_m_B_p0(c: Nat) -> Nat:
    ...
def w_M_D_m_B_cp(c: Nat) -> Nat:
    ...
def w_M_D_m_B_bs(c: Nat) -> Nat:
    ...
def w_M_D_m_B_rc(r: Nat) -> Nat:
    ...
def w_M_D_m_B_ri(r: Nat) -> Nat:
    ...
def w_M_D_m_B_x(c: Nat, i: Nat, k: Nat) -> Real:
    ...
def w_M_D_m_B_xs_0(c: Nat, i: Nat, l: Nat) -> Real:
    return sum((w_M_D_m_B_x(c, i, k) * w_M_D_m_S(w_M_D_m_B_p0(c) + k, w_M_D_m_B_p0(c) + l) for k in range(w_M_D_m_B_cp(c))))
def w_M_D_m_B_xs_1(c:Nat,i:Nat,l:Nat)->Real: return w_M_D_m_B_xs_0(c,i,l) if i < w_M_D_m_B_cn(c) and l < w_M_D_m_B_cp(c) else 0
@table(w_M_D_m_B_nc,w_M_D_m_B_wd_,w_M_D_m_B_wd_)
def w_M_D_m_B_xs_t(c:Nat,i:Nat,l:Nat)->Real: return w_M_D_m_B_xs_1(c,i,l)
def w_M_D_m_B_xs(c:Nat,i:Nat,l:Nat)->Real: return w_M_D_m_B_xs_t(c,i,l) if (i < w_M_D_m_B_cn(c) and l < w_M_D_m_B_cp(c)) else w_M_D_m_B_xs_0(c,i,l)
def w_M_D_m_B_G_0(c: Nat, i: Nat, j: Nat) -> Real:
    return sum((w_M_D_m_B_x(c, i, l) * w_M_D_m_B_xs(c, j, l) for l in range(w_M_D_m_B_cp(c))))
def w_M_D_m_B_G_1(c:Nat,i:Nat,j:Nat)->Real: return w_M_D_m_B_G_0(c,i,j) if i < w_M_D_m_B_cn(c) and j <= i else 0
@table(w_M_D_m_B_nc,w_M_D_m_B_wd_,w_M_D_m_B_wd_)
def w_M_D_m_B_G_t(c:Nat,i:Nat,j:Nat)->Real: return w_M_D_m_B_G_1(c,i,j)
def w_M_D_m_B_G(c:Nat,i:Nat,j:Nat)->Real: return w_M_D_m_B_G_t(c,i,j) if (i < w_M_D_m_B_cn(c) and j <= i) else w_M_D_m_B_G_0(c,i,j)
@table(w_M_D_m_B_nc, w_M_D_m_B_wd_, w_M_D_m_B_wd_)
def w_M_D_m_B_L(c: Nat, i: Nat, j: Nat) -> Real:
    return 0 if w_M_D_m_B_cn(c) <= i or i < j else (w_M_D_m_B_G(c, i, j) - sum((w_M_D_m_B_L(c, j, k) * w_M_D_m_B_L(c, i, k) for k in range(j)))) / w_M_D_m_B_L(c, j, j) if j < i else sqrt(w_M_D_m_B_G(c, i, j) - sum((w_M_D_m_B_L(c, i, k) * w_M_D_m_B_L(c, i, k) for k in range(j))))
assert all((0 < w_M_D_m_B_L(c, i, i) for c in range(w_M_D_m_B_nc) for i in range(w_M_D_m_B_cn(c)))) # w_M_D_m_B Lpos
@table(w_M_D_m_B_nc, w_M_D_m_B_wd_, w_M_D_m_B_wd_)
def w_M_D_m_B_y(c: Nat, i: Nat, l: Nat) -> Real:
    return (w_M_D_m_B_x(c, i, l) - sum((w_M_D_m_B_L(c, i, k) * w_M_D_m_B_y(c, k, l) for k in range(i)))) / w_M_D_m_B_L(c, i, i) if i < w_M_D_m_B_cn(c) and l < w_M_D_m_B_cp(c) else 0
@table(w_M_D_m_B_nv)
def w_M_D_m_B_lo(r: Nat) -> Nat:
    return w_M_D_m_B_p0(w_M_D_m_B_rc(r))
def w_M_D_m_B_hi(r: Nat) -> Nat:
    return w_M_D_m_B_p0(w_M_D_m_B_rc(r)) + w_M_D_m_B_cp(w_M_D_m_B_rc(r))
@table(w_M_D_m_B_nv)
def w_M_D_m_B_sp(r: Nat) -> Nat:
    return w_M_D_m_B_bs(w_M_D_m_B_rc(r))
@table(w_M_D_m_B_nv, w_M_D_m_np)
def w_M_D_m_B_O(r: Nat, p: Nat) -> Real:
    return w_M_D_m_B_y(w_M_D_m_B_rc(r), w_M_D_m_B_ri(r), p - w_M_D_m_B_lo(r)) if w_M_D_m_B_lo(r) <= p and p < w_M_D_m_B_hi(r) else 0
assert all((w_M_D_m_B_rc(r) < w_M_D_m_B_nc and w_M_D_m_B_ri(r) < w_M_D_m_B_cn(w_M_D_m_B_rc(r)) and (w_M_D_m_B_hi(r) <= w_M_D_m_np) and (w_M_D_m_B_sp(r) < 2) for r in range(w_M_D_m_B_nv))) # w_M_D_m_B ok
assert all((r == s or w_M_D_m_B_rc(r) != w_M_D_m_B_rc(s) or w_M_D_m_B_ri(r) != w_M_D_m_B_ri(s) for r in range(w_M_D_m_B_nv) for s in range(w_M_D_m_B_nv))) # w_M_D_m_B inj
assert all((c == d or w_M_D_m_B_bs(c) != w_M_D_m_B_bs(d) or w_M_D_m_S(w_M_D_m_B_p0(c) + k, w_M_D_m_B_p0(d) + l) == 0 for c in range(w_M_D_m_B_nc) for d in range(w_M_D_m_B_nc) for k in range(w_M_D_m_B_cp(c)) for l in range(w_M_D_m_B_cp(d)))) # w_M_D_m_B orth
@table(w_M_D_m_B_nv, w_M_D_m_np)
def w_M_D_m_SO(r: Nat, q: Nat) -> Real:
    return sum((w_M_D_m_B_O(r, w_M_D_m_B_lo(r) + p) * w_M_D_m_S(w_M_D_m_B_lo(r) + p, q) for p in range(w_M_D_m_B_hi(r) - w_M_D_m_B_lo(r))))
def w_M_D_noD()->Nat: ...
w_M_D_no=w_M_D_noD()
def w_M_D_nqD()->Nat: ...
w_M_D_nq=w_M_D_nqD()
def w_M_D_wdD()->Nat: ...
w_M_D_wd=w_M_D_wdD()
def w_M_D_nwD()->Nat: ...
w_M_D_nw=w_M_D_nwD()
def w_M_D_zD()->Real: ...
w_M_D_z=w_M_D_zD()
def w_M_D_L1D()->Real: ...
w_M_D_L1=w_M_D_L1D()
def w_M_D_L2D()->Real: ...
w_M_D_L2=w_M_D_L2D()
def w_M_D_cls(r: Nat) -> Nat:
    ...
def w_M_D_bl(i: Nat, j: Nat, a: Nat) -> Nat:
    ...
def w_M_D_bu(i: Nat, j: Nat, a: Nat) -> Nat:
    ...
def w_M_D_p1(u: Nat) -> Nat:
    ...
def w_M_D_p2(u: Nat) -> Nat:
    ...
def w_M_D_hi(I: Nat) -> Nat:
    ...
def w_M_D_hj(I: Nat) -> Nat:
    ...
def w_M_D_ir(i: Nat, j: Nat, e: Nat) -> Nat:
    ...
def w_M_D_ig(P: Nat) -> Nat:
    ...
def w_M_D_W1_XD()->Real: ...
w_M_D_W1_X=w_M_D_W1_XD()
def w_M_D_W1_npD()->Nat: ...
w_M_D_W1_np=w_M_D_W1_npD()
def w_M_D_W1_w_(d: Nat) -> Real:
    ...
def w_M_D_W1_mp(p: Nat) -> Nat:
    ...
def w_M_D_W1_kl(r: Nat) -> Nat:
    ...
def w_M_D_W1_ku(r: Nat) -> Nat:
    ...
def w_M_D_W1_w(d: Nat) -> Real:
    return abs(w_M_D_W1_w_(d))
def w_M_D_W1_om(t: Nat, j: Nat) -> Real:
    return -w_M_D_W1_w(j) if j < 3 else 1 if j == 3 else w_M_D_W1_X
@table(1, 3)
def w_M_D_W1_P_a(u: Nat, d: Nat) -> Real:
    return w_M_D_W1_om(u, d) + one(u, d) + one(u, d)
@table(nSh, 1)
def w_M_D_W1_P_b(s: Nat, u: Nat) -> Real:
    return 2 * w_M_D_W1_om(u, 0) * (w_M_D_W1_om(u, 4) - shX(s)) + 2 * one(u, 0) * (one(u, 4) - shX(s)) + 2 * one(u, 0) * (one(u, 4) - shX(s))
@table(nSh, 1)
def w_M_D_W1_P_c(s: Nat, u: Nat) -> Real:
    return w_M_D_W1_om(u, 3) * one(u, 3) * one(u, 3) * exp(-w_M_D_W1_om(u, 0) * (shX(s) - w_M_D_W1_om(u, 4)) ** 2 + -one(u, 0) * (shX(s) - one(u, 4)) ** 2 + -one(u, 0) * (shX(s) - one(u, 4)) ** 2)
w_M_D_W1_P_ns_ = nSh0 if 1 < 24 else nSh0 - 10 if 100 < 1 and 1 < 200 else 0
def w_M_D_W1_P_pre_0(s: Nat, t: Nat, u: Nat) -> Real:
    return w_M_D_W1_P_c(s, u) * g0(0, pa(s, t, 0) + w_M_D_W1_P_a(u, 0), pb(s, t, 0) + w_M_D_W1_P_b(s, u)) * g0(1, pa(s, t, 1) + w_M_D_W1_P_a(u, 1), pb(s, t, 1)) * sqrt(pi / (pa(s, t, 2) + w_M_D_W1_P_a(u, 2)))
def w_M_D_W1_P_pre_1(s:Nat,t:Nat,u:Nat)->Real: return w_M_D_W1_P_pre_0(s,t,u) if s < w_M_D_W1_P_ns_ and t < w_M_D_W1_P_ns_ else 0
@table(w_M_D_W1_P_ns_,w_M_D_W1_P_ns_,1)
def w_M_D_W1_P_pre_t(s:Nat,t:Nat,u:Nat)->Real: return w_M_D_W1_P_pre_1(s,t,u)
def w_M_D_W1_P_pre(s:Nat,t:Nat,u:Nat)->Real: return w_M_D_W1_P_pre_t(s,t,u) if (s < w_M_D_W1_P_ns_ and t < w_M_D_W1_P_ns_) else w_M_D_W1_P_pre_0(s,t,u)
def w_M_D_W1_P_v(s: Nat, t: Nat, d: Nat, u: Nat) -> Real:
    return vr(d, pa(s, t, d) + w_M_D_W1_P_a(u, d))
def w_M_D_W1_P_h_0(s: Nat, t: Nat, d: Nat, n: Nat, u: Nat) -> Real:
    return w_M_D_W1_P_pre(s, t, u) * He(n, w_M_D_W1_P_v(s, t, d, u) * (pb(s, t, d) + w_M_D_W1_P_b(s, u)), w_M_D_W1_P_v(s, t, d, u)) if d == 0 else 0 if d == 2 and n % 2 == 1 else He(n, w_M_D_W1_P_v(s, t, d, u) * pb(s, t, d), w_M_D_W1_P_v(s, t, d, u))
def w_M_D_W1_P_h_1(s:Nat,t:Nat,d:Nat,n:Nat,u:Nat)->Real: return w_M_D_W1_P_h_0(s,t,d,n,u) if s < w_M_D_W1_P_ns_ and t < w_M_D_W1_P_ns_ and (n < shL(s) + shL(t) + 3) else 0
@table(w_M_D_W1_P_ns_,w_M_D_W1_P_ns_,3,19,1)
def w_M_D_W1_P_h_t(s:Nat,t:Nat,d:Nat,n:Nat,u:Nat)->Real: return w_M_D_W1_P_h_1(s,t,d,n,u)
def w_M_D_W1_P_h(s:Nat,t:Nat,d:Nat,n:Nat,u:Nat)->Real: return w_M_D_W1_P_h_t(s,t,d,n,u) if (s < w_M_D_W1_P_ns_ and t < w_M_D_W1_P_ns_ and (n < shL(s) + shL(t) + 3)) else w_M_D_W1_P_h_0(s,t,d,n,u)
def w_M_D_W1_P_nm_D()->Nat: ...
w_M_D_W1_P_nm_=w_M_D_W1_P_nm_D()
def w_M_D_W1_P_mom_0(s: Nat, t: Nat, i: Nat, j: Nat, k: Nat) -> Real:
    return sum((w_M_D_W1_P_h(s, t, 0, i, u) * w_M_D_W1_P_h(s, t, 1, j, u) * w_M_D_W1_P_h(s, t, 2, k, u) for u in range(1)))
def w_M_D_W1_P_mom_1(s:Nat,t:Nat,i:Nat,j:Nat,k:Nat)->Real: return w_M_D_W1_P_mom_0(s,t,i,j,k) if s < w_M_D_W1_P_nm_ and t < w_M_D_W1_P_nm_ and (i < 12) and (j < 14) and (k < 11) and (k % 2 == 0) and (i + j + k <= shL(s) + shL(t) + (4 if 1 == 1 else 2)) else 0
@table(w_M_D_W1_P_nm_,w_M_D_W1_P_nm_,12,14,11)
def w_M_D_W1_P_mom_t(s:Nat,t:Nat,i:Nat,j:Nat,k:Nat)->Real: return w_M_D_W1_P_mom_1(s,t,i,j,k)
def w_M_D_W1_P_mom(s:Nat,t:Nat,i:Nat,j:Nat,k:Nat)->Real: return w_M_D_W1_P_mom_t(s,t,i,j,k) if (s < w_M_D_W1_P_nm_ and t < w_M_D_W1_P_nm_ and (i < 12) and (j < 14) and (k < 11) and (k % 2 == 0) and (i + j + k <= shL(s) + shL(t) + (4 if 1 == 1 else 2))) else w_M_D_W1_P_mom_0(s,t,i,j,k)
def w_M_D_W1_P_el(s: Nat, i: Nat, j: Nat, k: Nat, t: Nat, x: Nat, y: Nat, z: Nat) -> Real:
    return 0 if (k + z) % 2 == 1 else sn(j, sum((bx(s, t, x, klo(s, t, x) + l) * w_M_D_W1_P_mom(s, t, i + (klo(s, t, x) + l), j + y, k + z) for l in range(x + 1 - klo(s, t, x)))))
def w_M_D_W1_P_e(p: Nat, q: Nat) -> Real:
    return w_M_D_W1_P_el(psh(p), pw(p, 0), pw(p, 1), pw(p, 2), psh(q), pw(q, 0), pw(q, 1), pw(q, 2))
def w_M_D_W1_P_te(p: Nat, q: Nat) -> Real:
    return sum((tco(p, j) * w_M_D_W1_P_el(psh(p), tw(p, j, 0), tw(p, j, 1), tw(p, j, 2), psh(q), pw(q, 0), pw(q, 1), pw(q, 2)) for j in range(10)))
def w_M_D_W1_P_tet(p: Nat, q: Nat) -> Real:
    return sum((tco(p, j) * sum((tco(q, k) * w_M_D_W1_P_el(psh(p), tw(p, j, 0), tw(p, j, 1), tw(p, j, 2), psh(q), tw(q, k, 0), tw(q, k, 1), tw(q, k, 2)) for k in range(10))) for j in range(10)))
@table(w_M_D_W1_np, w_M_D_W1_np)
def w_M_D_W1_S(p: Nat, q: Nat) -> Real:
    return w_M_D_W1_P_e(w_M_D_m_gp(w_M_D_W1_mp(p)), w_M_D_m_gp(w_M_D_W1_mp(q)))
def w_M_D_W1_B_nvD()->Nat: ...
w_M_D_W1_B_nv=w_M_D_W1_B_nvD()
def w_M_D_W1_B_ncD()->Nat: ...
w_M_D_W1_B_nc=w_M_D_W1_B_ncD()
def w_M_D_W1_B_wd_D()->Nat: ...
w_M_D_W1_B_wd_=w_M_D_W1_B_wd_D()
def w_M_D_W1_B_cn(c: Nat) -> Nat:
    ...
def w_M_D_W1_B_p0(c: Nat) -> Nat:
    ...
def w_M_D_W1_B_cp(c: Nat) -> Nat:
    ...
def w_M_D_W1_B_bs(c: Nat) -> Nat:
    ...
def w_M_D_W1_B_rc(r: Nat) -> Nat:
    ...
def w_M_D_W1_B_ri(r: Nat) -> Nat:
    ...
def w_M_D_W1_B_x(c: Nat, i: Nat, k: Nat) -> Real:
    ...
def w_M_D_W1_B_xs_0(c: Nat, i: Nat, l: Nat) -> Real:
    return sum((w_M_D_W1_B_x(c, i, k) * w_M_D_W1_S(w_M_D_W1_B_p0(c) + k, w_M_D_W1_B_p0(c) + l) for k in range(w_M_D_W1_B_cp(c))))
def w_M_D_W1_B_xs_1(c:Nat,i:Nat,l:Nat)->Real: return w_M_D_W1_B_xs_0(c,i,l) if i < w_M_D_W1_B_cn(c) and l < w_M_D_W1_B_cp(c) else 0
@table(w_M_D_W1_B_nc,w_M_D_W1_B_wd_,w_M_D_W1_B_wd_)
def w_M_D_W1_B_xs_t(c:Nat,i:Nat,l:Nat)->Real: return w_M_D_W1_B_xs_1(c,i,l)
def w_M_D_W1_B_xs(c:Nat,i:Nat,l:Nat)->Real: return w_M_D_W1_B_xs_t(c,i,l) if (i < w_M_D_W1_B_cn(c) and l < w_M_D_W1_B_cp(c)) else w_M_D_W1_B_xs_0(c,i,l)
def w_M_D_W1_B_G_0(c: Nat, i: Nat, j: Nat) -> Real:
    return sum((w_M_D_W1_B_x(c, i, l) * w_M_D_W1_B_xs(c, j, l) for l in range(w_M_D_W1_B_cp(c))))
def w_M_D_W1_B_G_1(c:Nat,i:Nat,j:Nat)->Real: return w_M_D_W1_B_G_0(c,i,j) if i < w_M_D_W1_B_cn(c) and j <= i else 0
@table(w_M_D_W1_B_nc,w_M_D_W1_B_wd_,w_M_D_W1_B_wd_)
def w_M_D_W1_B_G_t(c:Nat,i:Nat,j:Nat)->Real: return w_M_D_W1_B_G_1(c,i,j)
def w_M_D_W1_B_G(c:Nat,i:Nat,j:Nat)->Real: return w_M_D_W1_B_G_t(c,i,j) if (i < w_M_D_W1_B_cn(c) and j <= i) else w_M_D_W1_B_G_0(c,i,j)
@table(w_M_D_W1_B_nc, w_M_D_W1_B_wd_, w_M_D_W1_B_wd_)
def w_M_D_W1_B_L(c: Nat, i: Nat, j: Nat) -> Real:
    return 0 if w_M_D_W1_B_cn(c) <= i or i < j else (w_M_D_W1_B_G(c, i, j) - sum((w_M_D_W1_B_L(c, j, k) * w_M_D_W1_B_L(c, i, k) for k in range(j)))) / w_M_D_W1_B_L(c, j, j) if j < i else sqrt(w_M_D_W1_B_G(c, i, j) - sum((w_M_D_W1_B_L(c, i, k) * w_M_D_W1_B_L(c, i, k) for k in range(j))))
assert all((0 < w_M_D_W1_B_L(c, i, i) for c in range(w_M_D_W1_B_nc) for i in range(w_M_D_W1_B_cn(c)))) # w_M_D_W1_B Lpos
@table(w_M_D_W1_B_nc, w_M_D_W1_B_wd_, w_M_D_W1_B_wd_)
def w_M_D_W1_B_y(c: Nat, i: Nat, l: Nat) -> Real:
    return (w_M_D_W1_B_x(c, i, l) - sum((w_M_D_W1_B_L(c, i, k) * w_M_D_W1_B_y(c, k, l) for k in range(i)))) / w_M_D_W1_B_L(c, i, i) if i < w_M_D_W1_B_cn(c) and l < w_M_D_W1_B_cp(c) else 0
@table(w_M_D_W1_B_nv)
def w_M_D_W1_B_lo(r: Nat) -> Nat:
    return w_M_D_W1_B_p0(w_M_D_W1_B_rc(r))
def w_M_D_W1_B_hi(r: Nat) -> Nat:
    return w_M_D_W1_B_p0(w_M_D_W1_B_rc(r)) + w_M_D_W1_B_cp(w_M_D_W1_B_rc(r))
@table(w_M_D_W1_B_nv)
def w_M_D_W1_B_sp(r: Nat) -> Nat:
    return w_M_D_W1_B_bs(w_M_D_W1_B_rc(r))
@table(w_M_D_W1_B_nv, w_M_D_W1_np)
def w_M_D_W1_B_O(r: Nat, p: Nat) -> Real:
    return w_M_D_W1_B_y(w_M_D_W1_B_rc(r), w_M_D_W1_B_ri(r), p - w_M_D_W1_B_lo(r)) if w_M_D_W1_B_lo(r) <= p and p < w_M_D_W1_B_hi(r) else 0
assert all((w_M_D_W1_B_rc(r) < w_M_D_W1_B_nc and w_M_D_W1_B_ri(r) < w_M_D_W1_B_cn(w_M_D_W1_B_rc(r)) and (w_M_D_W1_B_hi(r) <= w_M_D_W1_np) and (w_M_D_W1_B_sp(r) < 2) for r in range(w_M_D_W1_B_nv))) # w_M_D_W1_B ok
assert all((r == s or w_M_D_W1_B_rc(r) != w_M_D_W1_B_rc(s) or w_M_D_W1_B_ri(r) != w_M_D_W1_B_ri(s) for r in range(w_M_D_W1_B_nv) for s in range(w_M_D_W1_B_nv))) # w_M_D_W1_B inj
assert all((c == d or w_M_D_W1_B_bs(c) != w_M_D_W1_B_bs(d) or w_M_D_W1_S(w_M_D_W1_B_p0(c) + k, w_M_D_W1_B_p0(d) + l) == 0 for c in range(w_M_D_W1_B_nc) for d in range(w_M_D_W1_B_nc) for k in range(w_M_D_W1_B_cp(c)) for l in range(w_M_D_W1_B_cp(d)))) # w_M_D_W1_B orth
assert all((w_M_D_W1_mp(p) < w_M_D_m_np and all((w_M_D_W1_w(d) < 2 * ex(psh(w_M_D_m_gp(w_M_D_W1_mp(p))), d) for d in range(3))) for p in range(w_M_D_W1_np))) # w_M_D_W1 ok
assert all((w_M_D_W1_B_sp(k) == 0 for k in range(w_M_D_W1_B_nv))) and all((sum((1 if w_M_D_m_B_sp(r) == s else 0 for r in range(w_M_D_m_B_nv))) == w_M_D_m_np for s in range(2))) # w_M_D_W1 cnt
@table(w_M_D_m_B_nv, w_M_D_W1_B_nv)
def w_M_D_W1_T(r: Nat, k: Nat) -> Real:
    return sum((w_M_D_W1_B_O(k, w_M_D_W1_B_lo(k) + p) * w_M_D_m_SO(r, w_M_D_W1_mp(w_M_D_W1_B_lo(k) + p)) for p in range(w_M_D_W1_B_hi(k) - w_M_D_W1_B_lo(k))))
assert all((w_M_D_W1_ku(i) <= w_M_D_W1_B_nv and all((w_M_D_W1_kl(i) <= l and l < w_M_D_W1_ku(i) or w_M_D_W1_T(i, l) == 0 for l in range(w_M_D_W1_B_nv))) for i in range(w_M_D_m_B_nv))) # w_M_D_W1_TT za
assert all((w_M_D_W1_kl(j) <= l and l < w_M_D_W1_ku(j) or w_M_D_W1_T(j, l) == 0 for j in range(w_M_D_m_B_nv) for l in range(w_M_D_W1_B_nv))) # w_M_D_W1_TT zb
@table(w_M_D_m_B_nv, w_M_D_m_B_nv)
def w_M_D_W1_TT_C(i: Nat, j: Nat) -> Real:
    o = max(w_M_D_W1_kl(i), w_M_D_W1_kl(j))
    return sum((w_M_D_W1_T(i, o + l) * w_M_D_W1_T(j, o + l) for l in range(min(w_M_D_W1_ku(i), w_M_D_W1_ku(j)) - o)))
# Left out here: 123 repetitive lines, which define w_M_D_W2_XD, w_M_D_W2_npD, w_M_D_W2_w_, w_M_D_W2_mp, w_M_D_W2_kl, w_M_D_W2_ku, w_M_D_W2_w, w_M_D_W2_om, w_M_D_W2_P_a, w_M_D_W2_P_b, w_M_D_W2_P_c, w_M_D_W2_P_pre_0 and more.

def w_M_D_C_nkwD()->Nat: ...
w_M_D_C_nkw=w_M_D_C_nkwD()
def w_M_D_C_nkuD()->Nat: ...
w_M_D_C_nku=w_M_D_C_nkuD()
def w_M_D_C_nhD()->Nat: ...
w_M_D_C_nh=w_M_D_C_nhD()
def w_M_D_C_nbD()->Nat: ...
w_M_D_C_nb=w_M_D_C_nbD()
def w_M_D_C_ngD()->Nat: ...
w_M_D_C_ng=w_M_D_C_ngD()
w_M_D_C_nk = w_M_D_C_nkw + w_M_D_C_nku
w_M_D_C_na = w_M_D_C_nb + w_M_D_C_nh
def w_M_D_C_sk(b: Nat) -> Nat:
    ...
def w_M_D_C_X(b: Nat) -> Real:
    ...
def w_M_D_C_a_(b: Nat, d: Nat) -> Real:
    ...
def w_M_D_C_n(b: Nat, d: Nat) -> Nat:
    ...
def w_M_D_C_la_(h: Nat) -> Real:
    ...
def w_M_D_C_Ga(g: Nat, b: Nat) -> Real:
    ...
def w_M_D_C_sp(g: Nat) -> Nat:
    ...
@table(w_M_D_C_na, 3)
def w_M_D_C_a(b: Nat, d: Nat) -> Real:
    return pos(w_M_D_C_a_(b, d))
def w_M_D_C_la(b: Nat) -> Real:
    return 0 if b < w_M_D_C_nb else w_M_D_C_la_(b - w_M_D_C_nb)
assert all((w_M_D_C_sk(b) < w_M_D_C_nk and all((w_M_Q_w(w_M_kC + w_M_D_C_sk(b), d) < 2 * w_M_D_C_a(b, d) for d in range(3))) for b in range(w_M_D_C_na))) # w_M_D_C ok
assert all((w_M_D_C_n(w_M_D_C_nb + h, d) == 0 for h in range(w_M_D_C_nh) for d in range(3))) and all((w_M_Q_w(w_M_kC + (w_M_D_C_nkw + k), d) == 0 for k in range(w_M_D_C_nku) for d in range(3))) # w_M_D_C zr
assert all((w_M_D_C_n(b, 1) % 2 == w_M_D_C_sp(g) % 2 or w_M_D_C_Ga(g, b) == 0 for g in range(w_M_D_C_ng) for b in range(w_M_D_C_na))) # w_M_D_C par
def w_M_D_C_gm(b: Nat, c: Nat, k: Nat, t: Real) -> Real:
    return sum((sn(w_M_D_C_n(b, 1), bin(w_M_D_C_n(c, 0), l) * (w_M_D_C_X(b) - w_M_D_C_X(c)) ** (w_M_D_C_n(c, 0) - l) * exp(-w_M_D_C_a(c, 0) * (w_M_D_C_X(b) - w_M_D_C_X(c)) ** 2) * exp(-(t * w_M_Q_w(k, 0)) * (w_M_D_C_X(b) - w_M_Q_X(k)) ** 2)) * (mo1(0, w_M_D_C_a(b, 0) + w_M_D_C_a(c, 0) + t * w_M_Q_w(k, 0), 2 * w_M_D_C_a(c, 0) * (w_M_D_C_X(c) - w_M_D_C_X(b)) + 2 * (t * w_M_Q_w(k, 0)) * (w_M_Q_X(k) - w_M_D_C_X(b)), w_M_D_C_n(b, 0) + l) * mo1(1, w_M_D_C_a(b, 1) + w_M_D_C_a(c, 1) + t * w_M_Q_w(k, 1), 0, w_M_D_C_n(b, 1) + w_M_D_C_n(c, 1)) * mo1(2, w_M_D_C_a(b, 2) + w_M_D_C_a(c, 2) + t * w_M_Q_w(k, 2), 0, w_M_D_C_n(b, 2) + w_M_D_C_n(c, 2))) for l in range(w_M_D_C_n(c, 0) + 1)))
@table(w_M_D_C_na, w_M_D_C_na)
def w_M_D_C_Gm(b: Nat, c: Nat) -> Real:
    return w_M_Q_ka(w_M_kC + w_M_D_C_sk(b)) * sum(((-0.2 if j == 3 else 0.2 * (j + 1)) * w_M_D_C_gm(b, c, w_M_kC + w_M_D_C_sk(b), real(j) - 1) for j in range(4))) if w_M_D_C_sk(b) == w_M_D_C_sk(c) else 0
@table(w_M_D_C_na)
def w_M_D_C_Gl(b: Nat) -> Real:
    return sum(((w_M_D_C_Gm(b, c) + w_M_D_C_Gm(c, b)) / 2 * w_M_D_C_la(c) for c in range(w_M_D_C_na)))
def w_M_D_C_cg(g: Nat) -> Real:
    return sum((w_M_D_C_Ga(g, b) * w_M_D_C_Gl(b) for b in range(w_M_D_C_na)))
assert all((w_M_D_C_sp(g) == 0 or w_M_D_C_cg(g) == 0 for g in range(w_M_D_C_ng))) # w_M_D_C cz
@table(w_M_D_C_ng, w_M_D_C_na)
def w_M_D_C_GG(g: Nat, b: Nat) -> Real:
    return sum((w_M_D_C_Ga(g, c) * w_M_D_C_Gm(b, c) for c in range(w_M_D_C_na)))
assert psd(w_M_D_C_ng, lambda g, h: kd(g, h) - sum((w_M_D_C_Ga(g, b) * w_M_D_C_GG(h, b) for b in range(w_M_D_C_na)))) # w_M_D_C pG
def w_M_D_C_fh(h: Nat, j: Nat) -> Real:
    e = 2 * w_M_K_a(w_M_kC + w_M_D_C_sk(w_M_D_C_nb + h))
    return w_M_D_C_a(w_M_D_C_nb + h, j) * e / (w_M_D_C_a(w_M_D_C_nb + h, j) + e) if j < 3 else w_M_D_C_la_(h) * w_M_Q_ka(w_M_kC + w_M_D_C_sk(w_M_D_C_nb + h)) * prod((sqrt(pi / (w_M_D_C_a(w_M_D_C_nb + h, d) + e)) for d in range(3))) if j == 3 else w_M_D_C_X(w_M_D_C_nb + h)
w_M_D_C_n5 = w_M_D_C_nkw * 5
def w_M_D_C_f5(t: Nat, j: Nat) -> Real:
    return w_M_Q_sp(w_M_kC + t // 5, t % 5, j)
def w_M_D_C_fs(t: Nat, j: Nat) -> Real:
    return -0.5 * w_M_D_C_f5(t, j) if j == 3 else w_M_D_C_f5(t, j)
w_M_D_C_u0 = sum((w_M_Q_sp(w_M_kC + (w_M_D_C_nkw + k), h, 3) for k in range(w_M_D_C_nku) for h in range(5)))
def w_M_D_C_fu(t: Nat, j: Nat) -> Real:
    return w_M_D_C_u0 * one(t, j) if j == 3 else one(t, j)
w_M_D_C_U_n = w_M_D_C_nh + w_M_D_C_n5
@table(w_M_D_C_U_n, 5)
def w_M_D_C_U_f(t: Nat, j: Nat) -> Real:
    return w_M_D_C_fh(t, j) if t < w_M_D_C_nh else w_M_D_C_fs(t - w_M_D_C_nh, j)
w_M_D_C_W_n = w_M_D_C_n5 + 1
@table(w_M_D_C_W_n, 5)
def w_M_D_C_W_f(t: Nat, j: Nat) -> Real:
    return w_M_D_C_f5(t, j) if t < w_M_D_C_n5 else w_M_D_C_fu(t - w_M_D_C_n5, j)
w_M_D_C_cst = -sum((w_M_D_C_Gm(b, c) * (w_M_D_C_la(b) * w_M_D_C_la(c)) for b in range(w_M_D_C_na) for c in range(w_M_D_C_na))) / 2 - 12 * w_M_D_C_u0
def w_M_D_B_L(e: Nat, g: Nat, r: Nat, i: Nat) -> Real:
    ...
def w_M_D_B_x_(e: Nat, g: Nat, r: Nat, a: Nat) -> Real:
    ...
def w_M_D_B_xl(g: Nat, i: Nat) -> Nat:
    ...
def w_M_D_B_xu(g: Nat, i: Nat) -> Nat:
    ...
def w_M_D_B_el(i: Nat, a: Nat) -> Nat:
    ...
def w_M_D_B_eh(i: Nat, a: Nat) -> Nat:
    ...
def w_M_D_B_x(e: Nat, g: Nat, r: Nat, a: Nat) -> Real:
    return w_M_D_B_x_(e, g, r, a - w_M_D_B_xl(g, r)) if w_M_D_no <= a and w_M_D_B_xl(g, r) <= a and (a < w_M_D_B_xu(g, r)) and (w_M_D_B_el(r, a) <= g) and (g < w_M_D_B_eh(r, a)) else 0
@table(w_M_D_C_ng, w_M_D_no, w_M_D_m_B_nv)
def w_M_D_B_et(g: Nat, i: Nat, a: Nat) -> Real:
    return sum((w_M_D_B_L(e, g, r, i) * w_M_D_B_x(e, g, r, a) for e in range(2) for r in range(w_M_D_no)))
assert all((w_M_D_B_xu(g, i) <= w_M_D_m_B_nv for g in range(w_M_D_C_ng) for i in range(w_M_D_no))) and all((w_M_D_B_eh(i, a) <= w_M_D_C_ng for i in range(w_M_D_no) for a in range(w_M_D_m_B_nv))) # w_M_D_B ok
assert all((w_M_D_B_xl(g, i) <= a and a < w_M_D_B_xu(g, i) and (w_M_D_B_el(i, a) <= g) and (g < w_M_D_B_eh(i, a)) or w_M_D_B_et(g, i, a) == 0 for g in range(w_M_D_C_ng) for i in range(w_M_D_no) for a in range(w_M_D_m_B_nv))) # w_M_D_B ez
def w_M_D_B_U(i: Nat, j: Nat, a: Nat, b: Nat) -> Real:
    o = max(w_M_D_B_el(i, a), w_M_D_B_el(j, b))
    return 2 * sum((sn(w_M_D_C_sp(o + g), w_M_D_B_et(o + g, i, a) * w_M_D_B_et(o + g, j, b)) for g in range(min(w_M_D_B_eh(i, a), w_M_D_B_eh(j, b)) - o)))
@table(w_M_D_C_ng)
def w_M_D_B_nb(g: Nat) -> Real:
    return sum((sum((w_M_D_B_L(0, g, r, i) ** 2 for i in range(w_M_D_no))) for r in range(w_M_D_no))) + sum((sum((w_M_D_B_x(1, g, r, a) ** 2 for a in range(w_M_D_m_B_nv))) for r in range(w_M_D_no)))
def w_M_D_B_Mp(p: Nat, q: Nat) -> Real:
    return sum((w_M_D_B_et(max(w_M_D_B_el(i, p), w_M_D_B_el(i, q)) + g, i, p) * w_M_D_B_et(max(w_M_D_B_el(i, p), w_M_D_B_el(i, q)) + g, i, q) / 2 - w_M_D_B_nb(max(w_M_D_B_el(i, p), w_M_D_B_el(i, q)) + g) * (w_M_D_B_x(0, max(w_M_D_B_el(i, p), w_M_D_B_el(i, q)) + g, i, p) * w_M_D_B_x(0, max(w_M_D_B_el(i, p), w_M_D_B_el(i, q)) + g, i, q)) for i in range(w_M_D_no) for g in range(min(w_M_D_B_eh(i, p), w_M_D_B_eh(i, q)) - max(w_M_D_B_el(i, p), w_M_D_B_el(i, q)))))
@table(w_M_D_no, w_M_D_no)
def w_M_D_B_Mh(p: Nat, q: Nat) -> Real:
    return sum((w_M_D_B_nb(g) * sum((w_M_D_B_L(1, g, r, p) * w_M_D_B_L(1, g, r, q) for r in range(w_M_D_no))) - 0.5 * sum((w_M_D_B_et(g, p, a) * w_M_D_B_et(g, q, a) for a in range(w_M_D_m_B_nv))) for g in range(w_M_D_C_ng)))
def w_M_D_B_M(p: Nat, q: Nat) -> Real:
    return w_M_D_B_Mp(p, q) + (w_M_D_B_Mh(p, q) if p < w_M_D_no and q < w_M_D_no else 0)
w_M_D_B_cst = -sum((w_M_D_B_nb(g) * sum((w_M_D_B_L(1, g, r, i) ** 2 for r in range(w_M_D_no) for i in range(w_M_D_no))) for g in range(w_M_D_C_ng)))
def w_M_D_G_lamD()->Real: ...
w_M_D_G_lam=w_M_D_G_lamD()
def w_M_D_G_n1_D()->Nat: ...
w_M_D_G_n1_=w_M_D_G_n1_D()
def w_M_D_G_n2_D()->Nat: ...
w_M_D_G_n2_=w_M_D_G_n2_D()
def w_M_D_G_tw_D()->Nat: ...
w_M_D_G_tw_=w_M_D_G_tw_D()
def w_M_D_G_fp(p: Nat, d: Nat) -> Nat:
    ...
def w_M_D_G_rp(d: Nat, i: Nat) -> Nat:
    ...
def w_M_D_G_fa(b: Nat, d: Nat) -> Nat:
    ...
def w_M_D_G_ra(d: Nat, i: Nat) -> Nat:
    ...
def w_M_D_G_qr(p: Nat, b: Nat, e: Nat) -> Nat:
    ...
def w_M_D_G_yr(j: Nat, b: Nat, e: Nat) -> Nat:
    ...
def w_M_D_G_gr(b: Nat, e: Nat) -> Nat:
    ...
def w_M_D_G_br(g: Nat, e: Nat) -> Nat:
    ...
assert 0 < w_M_D_G_lam and w_M_D_no <= w_M_D_m_B_nv and all((w_M_D_m_B_sp(i) == w_M_D_m_B_sp(a) or w_M_D_B_et(g, i, a) == 0 for g in range(w_M_D_C_ng) for i in range(w_M_D_no) for a in range(w_M_D_m_B_nv))) # w_M_D_G ok
assert all((psh(w_M_D_G_rp(d, w_M_D_G_fp(p, d))) == psh(w_M_D_m_gp(p)) and pw(w_M_D_G_rp(d, w_M_D_G_fp(p, d)), d) == pw(w_M_D_m_gp(p), d) for p in range(w_M_D_m_np) for d in range(3))) # w_M_D_G hp
assert all((w_M_D_C_sk(w_M_D_G_ra(d, w_M_D_G_fa(b, d))) == w_M_D_C_sk(b) and w_M_D_C_X(w_M_D_G_ra(d, w_M_D_G_fa(b, d))) == w_M_D_C_X(b) and (w_M_D_C_a_(w_M_D_G_ra(d, w_M_D_G_fa(b, d)), d) == w_M_D_C_a_(b, d)) and (w_M_D_C_n(w_M_D_G_ra(d, w_M_D_G_fa(b, d)), d) == w_M_D_C_n(b, d)) for b in range(w_M_D_C_na) for d in range(3))) # w_M_D_G hb
assert all((w_M_D_G_gr(b, 0) <= g and g < w_M_D_G_gr(b, 1) and (w_M_D_G_br(g, 0) <= b) and (b < w_M_D_G_br(g, 1)) or w_M_D_C_Ga(g, b) == 0 for g in range(w_M_D_C_ng) for b in range(w_M_D_C_na))) # w_M_D_G gz
def w_M_D_G_e1(d: Nat, p: Nat, b: Nat, q: Nat) -> Real:
    s = psh(p)
    t = psh(q)

    def f(i: Nat) -> Real:
        return k2(d, shX(s), pa(s, t, d) + -w_M_D_W1_w(d), pb(s, t, d) + cen(2 * -w_M_D_W1_w(0) * (w_M_D_W1_X - shX(s)), d), w_M_D_C_X(b), w_M_D_C_a(b, d), 0, 2 * w_M_K_a(w_M_kC + w_M_D_C_sk(b)), 0, 0, pw(p, d) + i, w_M_D_C_n(b, d))
    return w_M_Q_ka(w_M_kC + w_M_D_C_sk(b)) * exp(w_M_D_W1_w(0) * (shX(s) - w_M_D_W1_X) ** 2) * sum((bx(s, t, pw(q, d), klo(s, t, pw(q, d)) + l) * f(klo(s, t, pw(q, d)) + l) for l in range(pw(q, d) + 1 - klo(s, t, pw(q, d))))) if d == 0 else sn(pw(p, d), f(pw(q, d))) if d == 1 else f(pw(q, d))
def w_M_D_G_nd_(d: Nat, e: Nat) -> Nat:
    ...
def w_M_D_G_t1_0(d: Nat, i: Nat, h: Nat, j: Nat) -> Real:
    return w_M_D_G_e1(d, w_M_D_G_rp(d, i), w_M_D_G_ra(d, h), w_M_D_G_rp(d, j))
def w_M_D_G_t1_1(d:Nat,i:Nat,h:Nat,j:Nat)->Real: return w_M_D_G_t1_0(d,i,h,j) if max(i, j) < w_M_D_G_nd_(d, 0) and h < w_M_D_G_nd_(d, 1) else 0
@table(3,w_M_D_G_n1_,w_M_D_G_n2_,w_M_D_G_n1_)
def w_M_D_G_t1_t(d:Nat,i:Nat,h:Nat,j:Nat)->Real: return w_M_D_G_t1_1(d,i,h,j)
def w_M_D_G_t1(d:Nat,i:Nat,h:Nat,j:Nat)->Real: return w_M_D_G_t1_t(d,i,h,j) if (max(i, j) < w_M_D_G_nd_(d, 0) and h < w_M_D_G_nd_(d, 1)) else w_M_D_G_t1_0(d,i,h,j)
def w_M_D_G_tri_0(p: Nat, b: Nat, q: Nat) -> Real:
    return w_M_D_G_t1(2, w_M_D_G_fp(w_M_D_W1_mp(p), 2), w_M_D_G_fa(b, 2), w_M_D_G_fp(q, 2)) * w_M_D_G_t1(1, w_M_D_G_fp(w_M_D_W1_mp(p), 1), w_M_D_G_fa(b, 1), w_M_D_G_fp(q, 1)) * w_M_D_G_t1(0, w_M_D_G_fp(w_M_D_W1_mp(p), 0), w_M_D_G_fa(b, 0), w_M_D_G_fp(q, 0))
def w_M_D_G_tri_1(p:Nat,b:Nat,q:Nat)->Real: return w_M_D_G_tri_0(p,b,q) if 0 < w_M_D_G_tw_ and q < w_M_D_G_qr(p, b, 1) else 0
@table(w_M_D_W1_np,w_M_D_C_na,w_M_D_G_tw_)
def w_M_D_G_tri_t(p:Nat,b:Nat,q:Nat)->Real: return w_M_D_G_tri_1(p,b,q+(w_M_D_G_qr(p, b, 0)))
def w_M_D_G_tri(p:Nat,b:Nat,q:Nat)->Real:
    oo=w_M_D_G_qr(p, b, 0)
    return w_M_D_G_tri_t(p,b,q-(oo)) if (0 < w_M_D_G_tw_ and q < w_M_D_G_qr(p, b, 1)) and (q - oo + oo)==q else w_M_D_G_tri_0(p,b,q)
assert all((w_M_D_G_qr(p, b, 1) <= w_M_D_m_np and all((w_M_D_G_qr(p, b, 0) <= q and q < w_M_D_G_qr(p, b, 1) or w_M_D_G_tri(p, b, q) == 0 for q in range(w_M_D_m_np))) for p in range(w_M_D_W1_np) for b in range(w_M_D_C_na))) # w_M_D_G tz
@table(w_M_D_no, w_M_D_m_np, w_M_D_C_ng)
def w_M_D_G_Y0(j: Nat, q: Nat, g: Nat) -> Real:
    return sn(w_M_D_C_sp(g), sum((w_M_D_B_et(g, j, w_M_D_B_xl(g, j) + a) * w_M_D_m_B_O(w_M_D_B_xl(g, j) + a, q) for a in range(w_M_D_B_xu(g, j) - w_M_D_B_xl(g, j)))))
@table(w_M_D_no, w_M_D_C_na, w_M_D_m_np)
def w_M_D_G_Y(j: Nat, b: Nat, q: Nat) -> Real:
    return sum((w_M_D_C_Ga(w_M_D_G_gr(b, 0) + g, b) * w_M_D_G_Y0(j, q, w_M_D_G_gr(b, 0) + g) for g in range(min(w_M_D_G_gr(b, 1), w_M_D_C_ng) - w_M_D_G_gr(b, 0))))
assert all((w_M_D_G_yr(j, b, 0) <= q and q < w_M_D_G_yr(j, b, 1) or w_M_D_G_Y(j, b, q) == 0 for j in range(w_M_D_no) for b in range(w_M_D_C_na) for q in range(w_M_D_m_np))) # w_M_D_G yz
@table(w_M_D_W1_np, w_M_D_no, w_M_D_C_na)
def w_M_D_G_H0(p: Nat, i: Nat, b: Nat) -> Real:
    o = max(w_M_D_G_qr(p, b, 0), w_M_D_m_B_lo(i))
    return sum((w_M_D_G_tri(p, b, o + q) * w_M_D_m_B_O(i, o + q) for q in range(min(w_M_D_G_qr(p, b, 1), w_M_D_m_B_hi(i)) - o)))
@table(w_M_D_W1_np, w_M_D_no, w_M_D_C_ng)
def w_M_D_G_H1(p: Nat, i: Nat, g: Nat) -> Real:
    return sum((w_M_D_C_Ga(g, w_M_D_G_br(g, 0) + b) * w_M_D_G_H0(p, i, w_M_D_G_br(g, 0) + b) for b in range(min(w_M_D_G_br(g, 1), w_M_D_C_na) - w_M_D_G_br(g, 0))))
def w_M_D_G_H2(p: Nat, j: Nat, b: Nat) -> Real:
    o = max(w_M_D_G_qr(p, b, 0), w_M_D_G_yr(j, b, 0))
    return sum((w_M_D_G_tri(p, b, o + q) * w_M_D_G_Y(j, b, o + q) for q in range(min(w_M_D_G_qr(p, b, 1), w_M_D_G_yr(j, b, 1)) - o)))
@table(w_M_D_W1_np, w_M_D_m_B_nv)
def w_M_D_G_cp(p: Nat, j: Nat) -> Real:
    return (sum((w_M_D_G_H2(p, j, b) for b in range(w_M_D_C_na))) if j < w_M_D_no else 0) - sum((w_M_D_B_et(w_M_D_B_el(i, j) + g, i, j) * w_M_D_G_H1(p, i, w_M_D_B_el(i, j) + g) for i in range(w_M_D_no) for g in range(w_M_D_B_eh(i, j) - w_M_D_B_el(i, j))))
@table(w_M_D_m_B_nv, w_M_D_W1_B_nv)
def w_M_D_G_c(j: Nat, k: Nat) -> Real:
    return sum((w_M_D_W1_B_O(k, w_M_D_W1_B_lo(k) + p) * w_M_D_G_cp(w_M_D_W1_B_lo(k) + p, j) for p in range(w_M_D_W1_B_hi(k) - w_M_D_W1_B_lo(k))))
w_M_D_G_nW = w_M_D_C_n5 if w_M_D_C_nku == 0 else w_M_D_C_W_n
@table(w_M_D_G_nW, 3)
def w_M_D_G_P_a(u: Nat, d: Nat) -> Real:
    return w_M_D_C_W_f(u, d) + one(u, d) + w_M_D_W1_om(u, d)
@table(nSh, w_M_D_G_nW)
def w_M_D_G_P_b(s: Nat, u: Nat) -> Real:
    return 2 * w_M_D_C_W_f(u, 0) * (w_M_D_C_W_f(u, 4) - shX(s)) + 2 * one(u, 0) * (one(u, 4) - shX(s)) + 2 * w_M_D_W1_om(u, 0) * (w_M_D_W1_om(u, 4) - shX(s))
@table(nSh, w_M_D_G_nW)
def w_M_D_G_P_c(s: Nat, u: Nat) -> Real:
    return w_M_D_C_W_f(u, 3) * one(u, 3) * w_M_D_W1_om(u, 3) * exp(-w_M_D_C_W_f(u, 0) * (shX(s) - w_M_D_C_W_f(u, 4)) ** 2 + -one(u, 0) * (shX(s) - one(u, 4)) ** 2 + -w_M_D_W1_om(u, 0) * (shX(s) - w_M_D_W1_om(u, 4)) ** 2)
w_M_D_G_P_ns_ = nSh0 if w_M_D_G_nW < 24 else nSh0 - 10 if 100 < w_M_D_G_nW and w_M_D_G_nW < 200 else 0
def w_M_D_G_P_pre_0(s: Nat, t: Nat, u: Nat) -> Real:
    return w_M_D_G_P_c(s, u) * g0(0, pa(s, t, 0) + w_M_D_G_P_a(u, 0), pb(s, t, 0) + w_M_D_G_P_b(s, u)) * g0(1, pa(s, t, 1) + w_M_D_G_P_a(u, 1), pb(s, t, 1)) * sqrt(pi / (pa(s, t, 2) + w_M_D_G_P_a(u, 2)))
def w_M_D_G_P_pre_1(s:Nat,t:Nat,u:Nat)->Real: return w_M_D_G_P_pre_0(s,t,u) if s < w_M_D_G_P_ns_ and t < w_M_D_G_P_ns_ else 0
@table(w_M_D_G_P_ns_,w_M_D_G_P_ns_,w_M_D_G_nW)
def w_M_D_G_P_pre_t(s:Nat,t:Nat,u:Nat)->Real: return w_M_D_G_P_pre_1(s,t,u)
def w_M_D_G_P_pre(s:Nat,t:Nat,u:Nat)->Real: return w_M_D_G_P_pre_t(s,t,u) if (s < w_M_D_G_P_ns_ and t < w_M_D_G_P_ns_) else w_M_D_G_P_pre_0(s,t,u)
def w_M_D_G_P_v(s: Nat, t: Nat, d: Nat, u: Nat) -> Real:
    return vr(d, pa(s, t, d) + w_M_D_G_P_a(u, d))
def w_M_D_G_P_h_0(s: Nat, t: Nat, d: Nat, n: Nat, u: Nat) -> Real:
    return w_M_D_G_P_pre(s, t, u) * He(n, w_M_D_G_P_v(s, t, d, u) * (pb(s, t, d) + w_M_D_G_P_b(s, u)), w_M_D_G_P_v(s, t, d, u)) if d == 0 else 0 if d == 2 and n % 2 == 1 else He(n, w_M_D_G_P_v(s, t, d, u) * pb(s, t, d), w_M_D_G_P_v(s, t, d, u))
def w_M_D_G_P_h_1(s:Nat,t:Nat,d:Nat,n:Nat,u:Nat)->Real: return w_M_D_G_P_h_0(s,t,d,n,u) if s < w_M_D_G_P_ns_ and t < w_M_D_G_P_ns_ and (n < shL(s) + shL(t) + 3) else 0
@table(w_M_D_G_P_ns_,w_M_D_G_P_ns_,3,19,w_M_D_G_nW)
def w_M_D_G_P_h_t(s:Nat,t:Nat,d:Nat,n:Nat,u:Nat)->Real: return w_M_D_G_P_h_1(s,t,d,n,u)
def w_M_D_G_P_h(s:Nat,t:Nat,d:Nat,n:Nat,u:Nat)->Real: return w_M_D_G_P_h_t(s,t,d,n,u) if (s < w_M_D_G_P_ns_ and t < w_M_D_G_P_ns_ and (n < shL(s) + shL(t) + 3)) else w_M_D_G_P_h_0(s,t,d,n,u)
def w_M_D_G_P_nm_D()->Nat: ...
w_M_D_G_P_nm_=w_M_D_G_P_nm_D()
def w_M_D_G_P_mom_0(s: Nat, t: Nat, i: Nat, j: Nat, k: Nat) -> Real:
    return sum((w_M_D_G_P_h(s, t, 0, i, u) * w_M_D_G_P_h(s, t, 1, j, u) * w_M_D_G_P_h(s, t, 2, k, u) for u in range(w_M_D_G_nW)))
def w_M_D_G_P_mom_1(s:Nat,t:Nat,i:Nat,j:Nat,k:Nat)->Real: return w_M_D_G_P_mom_0(s,t,i,j,k) if s < w_M_D_G_P_nm_ and t < w_M_D_G_P_nm_ and (i < 12) and (j < 14) and (k < 11) and (k % 2 == 0) and (i + j + k <= shL(s) + shL(t) + (4 if w_M_D_G_nW == 1 else 2)) else 0
@table(w_M_D_G_P_nm_,w_M_D_G_P_nm_,12,14,11)
def w_M_D_G_P_mom_t(s:Nat,t:Nat,i:Nat,j:Nat,k:Nat)->Real: return w_M_D_G_P_mom_1(s,t,i,j,k)
def w_M_D_G_P_mom(s:Nat,t:Nat,i:Nat,j:Nat,k:Nat)->Real: return w_M_D_G_P_mom_t(s,t,i,j,k) if (s < w_M_D_G_P_nm_ and t < w_M_D_G_P_nm_ and (i < 12) and (j < 14) and (k < 11) and (k % 2 == 0) and (i + j + k <= shL(s) + shL(t) + (4 if w_M_D_G_nW == 1 else 2))) else w_M_D_G_P_mom_0(s,t,i,j,k)
def w_M_D_G_P_el(s: Nat, i: Nat, j: Nat, k: Nat, t: Nat, x: Nat, y: Nat, z: Nat) -> Real:
    return 0 if (k + z) % 2 == 1 else sn(j, sum((bx(s, t, x, klo(s, t, x) + l) * w_M_D_G_P_mom(s, t, i + (klo(s, t, x) + l), j + y, k + z) for l in range(x + 1 - klo(s, t, x)))))
def w_M_D_G_P_e(p: Nat, q: Nat) -> Real:
    return w_M_D_G_P_el(psh(p), pw(p, 0), pw(p, 1), pw(p, 2), psh(q), pw(q, 0), pw(q, 1), pw(q, 2))
def w_M_D_G_P_te(p: Nat, q: Nat) -> Real:
    return sum((tco(p, j) * w_M_D_G_P_el(psh(p), tw(p, j, 0), tw(p, j, 1), tw(p, j, 2), psh(q), pw(q, 0), pw(q, 1), pw(q, 2)) for j in range(10)))
def w_M_D_G_P_tet(p: Nat, q: Nat) -> Real:
    return sum((tco(p, j) * sum((tco(q, k) * w_M_D_G_P_el(psh(p), tw(p, j, 0), tw(p, j, 1), tw(p, j, 2), psh(q), tw(q, k, 0), tw(q, k, 1), tw(q, k, 2)) for k in range(10))) for j in range(10)))
assert all((w_M_D_C_ng == 0 or w_M_D_W1_w(d) < pa(psh(w_M_D_m_gp(w_M_D_W1_mp(p))), psh(w_M_D_m_gp(q)), d) for p in range(w_M_D_W1_np) for q in range(w_M_D_m_np) for d in range(3))) # w_M_D_G wk
assert all((w_M_D_C_ng == 0 or w_M_D_W1_w(d) < pa(psh(w_M_D_m_gp(p)), psh(w_M_D_m_gp(q)), d) + w_M_D_C_W_f(u, d) for p in range(w_M_D_m_np) for q in range(w_M_D_m_np) for u in range(w_M_D_G_nW) for d in range(3))) # w_M_D_G wl
def w_M_D_G_W0_0(p: Nat, q: Nat) -> Real:
    return w_M_D_G_P_e(w_M_D_m_gp(p), w_M_D_m_gp(q))
def w_M_D_G_W0_1(p:Nat,q:Nat)->Real: return w_M_D_G_W0_0(p,q) if 0 < w_M_D_C_ng else 0
@table(w_M_D_m_np,w_M_D_m_np)
def w_M_D_G_W0_t(p:Nat,q:Nat)->Real: return w_M_D_G_W0_1(p,q)
def w_M_D_G_W0(p:Nat,q:Nat)->Real: return w_M_D_G_W0_t(p,q) if (0 < w_M_D_C_ng) else w_M_D_G_W0_0(p,q)
def w_M_D_G_nq_D()->Nat: ...
w_M_D_G_nq_=w_M_D_G_nq_D()
def w_M_D_G_W1_0(s: Nat, p: Nat) -> Real:
    return sum((w_M_D_m_B_O(s, w_M_D_m_B_lo(s) + q) * w_M_D_G_W0(p, w_M_D_m_B_lo(s) + q) for q in range(w_M_D_m_B_hi(s) - w_M_D_m_B_lo(s))))
def w_M_D_G_W1_1(s:Nat,p:Nat)->Real: return w_M_D_G_W1_0(s,p) if 0 < w_M_D_C_ng and s < w_M_D_G_nq_ else 0
@table(w_M_D_G_nq_,w_M_D_m_np)
def w_M_D_G_W1_t(s:Nat,p:Nat)->Real: return w_M_D_G_W1_1(s,p)
def w_M_D_G_W1(s:Nat,p:Nat)->Real: return w_M_D_G_W1_t(s,p) if (0 < w_M_D_C_ng and s < w_M_D_G_nq_) else w_M_D_G_W1_0(s,p)
def w_M_D_G_Wm_0(r: Nat, s: Nat) -> Real:
    return sum((w_M_D_m_B_O(r, w_M_D_m_B_lo(r) + p) * w_M_D_G_W1(s, w_M_D_m_B_lo(r) + p) for p in range(w_M_D_m_B_hi(r) - w_M_D_m_B_lo(r))))
def w_M_D_G_Wm_1(r:Nat,s:Nat)->Real: return w_M_D_G_Wm_0(r,s) if 0 < w_M_D_C_ng and r < w_M_D_G_nq_ and (s < w_M_D_G_nq_) else 0
@table(w_M_D_G_nq_,w_M_D_G_nq_)
def w_M_D_G_Wm_t(r:Nat,s:Nat)->Real: return w_M_D_G_Wm_1(r,s)
def w_M_D_G_Wm(r:Nat,s:Nat)->Real: return w_M_D_G_Wm_t(r,s) if (0 < w_M_D_C_ng and r < w_M_D_G_nq_ and (s < w_M_D_G_nq_)) else w_M_D_G_Wm_0(r,s)
def w_M_D_G_WX_0(g: Nat, r: Nat, l: Nat) -> Real:
    return (sn(w_M_D_C_sp(g), sum((w_M_D_B_et(g, l, w_M_D_B_xl(g, l) + a) * w_M_D_G_Wm(r, w_M_D_B_xl(g, l) + a) for a in range(w_M_D_B_xu(g, l) - w_M_D_B_xl(g, l))))) if l < w_M_D_no else 0) - sum((w_M_D_B_et(g, i, l) * w_M_D_G_Wm(r, i) for i in range(w_M_D_no)))
def w_M_D_G_WX_1(g:Nat,r:Nat,l:Nat)->Real: return w_M_D_G_WX_0(g,r,l) if r < w_M_D_no else 0
@table(w_M_D_C_ng,w_M_D_no,w_M_D_m_B_nv)
def w_M_D_G_WX_t(g:Nat,r:Nat,l:Nat)->Real: return w_M_D_G_WX_1(g,r,l)
def w_M_D_G_WX(g:Nat,r:Nat,l:Nat)->Real: return w_M_D_G_WX_t(g,r,l) if (r < w_M_D_no) else w_M_D_G_WX_0(g,r,l)
def w_M_D_G_WY_0(g: Nat, r: Nat, l: Nat) -> Real:
    return w_M_D_G_WX(g, r, l)
def w_M_D_G_WY_1(g:Nat,r:Nat,l:Nat)->Real: return w_M_D_G_WY_0(g,r,l) if l < w_M_D_no and r < w_M_D_G_nq_ else 0
@table(w_M_D_C_ng,w_M_D_G_nq_,w_M_D_no)
def w_M_D_G_WY_t(g:Nat,r:Nat,l:Nat)->Real: return w_M_D_G_WY_1(g,r,l)
def w_M_D_G_WY(g:Nat,r:Nat,l:Nat)->Real: return w_M_D_G_WY_t(g,r,l) if (l < w_M_D_no and r < w_M_D_G_nq_) else w_M_D_G_WY_0(g,r,l)
def w_M_D_G_FF(j: Nat, l: Nat) -> Real:
    return (sum((sn(w_M_D_C_sp(g), sum((w_M_D_B_et(g, j, w_M_D_B_xl(g, j) + a) * w_M_D_G_WY(g, w_M_D_B_xl(g, j) + a, l) for a in range(w_M_D_B_xu(g, j) - w_M_D_B_xl(g, j))))) for g in range(w_M_D_C_ng))) if j < w_M_D_no else 0) - sum((w_M_D_B_et(w_M_D_B_el(i, j) + g, i, j) * w_M_D_G_WY(w_M_D_B_el(i, j) + g, i, l) for i in range(w_M_D_no) for g in range(w_M_D_B_eh(i, j) - w_M_D_B_el(i, j))))
def w_M_D_G_M(r: Nat, j: Nat) -> Real:
    return sum((w_M_D_W1_T(r, w_M_D_W1_kl(r) + k) * w_M_D_G_c(j, w_M_D_W1_kl(r) + k) for k in range(w_M_D_W1_ku(r) - w_M_D_W1_kl(r)))) - (0 if r < j else (2 - kd(r, j)) * (w_M_D_G_FF(r, j) - sum((w_M_D_G_c(r, k) * w_M_D_G_c(j, k) for k in range(w_M_D_W1_B_nv))))) / (4 * w_M_D_G_lam) if w_M_D_m_B_sp(r) == w_M_D_m_B_sp(j) else 0
def w_M_D_D1_nD()->Nat: ...
w_M_D_D1_n=w_M_D_D1_nD()
def w_M_D_D1_k0D()->Nat: ...
w_M_D_D1_k0=w_M_D_D1_k0D()
def w_M_D_D1_nkD()->Nat: ...
w_M_D_D1_nk=w_M_D_D1_nkD()
def w_M_D_D1_n1D()->Nat: ...
w_M_D_D1_n1=w_M_D_D1_n1D()
def w_M_D_D1_wd_D()->Nat: ...
w_M_D_D1_wd_=w_M_D_D1_wd_D()
def w_M_D_D1_fi(p: Nat, d: Nat) -> Nat:
    ...
def w_M_D_D1_fs(i: Nat) -> Nat:
    ...
def w_M_D_D1_fw(i: Nat) -> Nat:
    ...
def w_M_D_D1_ks(k: Nat, e: Nat) -> Nat:
    ...
def w_M_D_D1_lp(p: Nat) -> Nat:
    ...
def w_M_D_D1_lr(r: Nat) -> Nat:
    ...
def w_M_D_D1_ok(I: Nat, x: Nat, y: Nat) -> Nat:
    ...
def w_M_D_D1_st_(I: Nat, x: Nat, e: Nat) -> Nat:
    ...
def w_M_D_D1_la_(I: Nat) -> Real:
    ...
def w_M_D_D1_re_(r: Nat) -> Nat:
    ...
def w_M_D_D1_rd_(I: Nat, r: Nat) -> Nat:
    ...
@table(w_M_D_W1_np)
def w_M_D_D1_gp(p: Nat) -> Nat:
    return w_M_D_m_gp(w_M_D_W1_mp(p))
w_M_D_D1_d0 = 0 if w_M_D_W1_X == w_M_Q_X(0) else 1
assert w_M_D_D1_n == 0 or (all((w_M_D_W1_w(d) == w_M_D_W1_w(0) for d in range(3))) and all((shX(psh(w_M_D_D1_gp(p))) == w_M_D_W1_X and all((w_M_D_D1_fi(p, d) + e < w_M_D_D1_n1 and w_M_D_D1_fs(w_M_D_D1_fi(p, d) + e) == psh(w_M_D_D1_gp(p)) and (w_M_D_D1_fw(w_M_D_D1_fi(p, d) + e) == pw(w_M_D_D1_gp(p), d) + e) for d in range(3) for e in range(2))) for p in range(w_M_D_W1_np)))) # w_M_D_D1 hp
assert all((w_M_D_D1_k0 <= w_M_R_ky(w_M_R_t0(w_M_iC + I) + t) and w_M_R_ky(w_M_R_t0(w_M_iC + I) + t) - w_M_D_D1_k0 < w_M_D_D1_nk and (w_M_D_D1_ks(w_M_R_ky(w_M_R_t0(w_M_iC + I) + t) - w_M_D_D1_k0, 0) == psh(w_M_R_p1(w_M_R_t0(w_M_iC + I) + t))) and (w_M_D_D1_ks(w_M_R_ky(w_M_R_t0(w_M_iC + I) + t) - w_M_D_D1_k0, 1) == psh(w_M_R_p2(w_M_R_t0(w_M_iC + I) + t))) and (shX(psh(w_M_R_p1(w_M_R_t0(w_M_iC + I) + t))) == w_M_D_W1_X) and (shX(psh(w_M_R_p2(w_M_R_t0(w_M_iC + I) + t))) == w_M_D_W1_X) and all((pw(w_M_R_p1(w_M_R_t0(w_M_iC + I) + t), d) < 2 and pw(w_M_R_p2(w_M_R_t0(w_M_iC + I) + t), d) < 2 for d in range(3))) for I in range(w_M_D_D1_n) for t in range(w_M_R_t0(w_M_iC + I + 1) - w_M_R_t0(w_M_iC + I)))) # w_M_D_D1 ht
assert all((w_M_D_D1_lp(w_M_D_W1_B_lo(k) + p) == w_M_D_D1_lp(k) for k in range(w_M_D_W1_B_nv) for p in range(w_M_D_W1_B_hi(k) - w_M_D_W1_B_lo(k)))) and all((w_M_D_D1_lp(w_M_D_W1_kl(r) + k) == w_M_D_D1_lr(r) for r in range(w_M_D_m_B_nv) for k in range(w_M_D_W1_ku(r) - w_M_D_W1_kl(r)))) # w_M_D_D1 hl
def w_M_D_D1_od(t: Nat, p: Nat, q: Nat, d: Nat) -> Nat:
    return (w_M_D_D1_fw(w_M_D_D1_fi(p, d) + pw(w_M_R_p1(t), d)) + w_M_D_D1_fw(w_M_D_D1_fi(q, d) + pw(w_M_R_p2(t), d))) % 2
assert all((w_M_D_D1_ok(I, w_M_D_D1_lp(p), w_M_D_D1_lp(q)) == 1 or all((w_M_D_D1_od(w_M_R_t0(w_M_iC + I) + t, p, q, 2) == 1 or w_M_D_D1_od(w_M_R_t0(w_M_iC + I) + t, p, q, 1) == 1 or (w_M_D_D1_d0 == 0 and w_M_D_D1_od(w_M_R_t0(w_M_iC + I) + t, p, q, 0) == 1) for t in range(w_M_R_t0(w_M_iC + I + 1) - w_M_R_t0(w_M_iC + I)))) for p in range(w_M_D_W1_np) for q in range(w_M_D_W1_np) for I in range(w_M_D_D1_n))) # w_M_D_D1 ho
def w_M_D_D1_al(k: Nat, h: Nat) -> Real:
    return abs(w_M_R_km_(k)) + w_M_Q_ga(w_M_R_kg(k), h)
assert all((0 < cnv(pa(w_M_D_D1_fs(i), w_M_D_D1_ks(k, 0), d) + -w_M_D_W1_w(0), pa(w_M_D_D1_fs(j), w_M_D_D1_ks(k, 1), d) + -w_M_D_W1_w(0), w_M_D_D1_al(w_M_D_D1_k0 + k, h), w_M_Q_gb(w_M_R_kg(w_M_D_D1_k0 + k), h)) for k in range(w_M_D_D1_nk) for d in range(3) for i in range(w_M_D_D1_n1) for j in range(w_M_D_D1_n1) for h in range(6))) # w_M_D_D1 cv
@table(w_M_D_D1_nk, 3, w_M_D_D1_n1, w_M_D_D1_n1, 6)
def w_M_D_D1_e1(k: Nat, d: Nat, i: Nat, j: Nat, h: Nat) -> Real:
    return 0 if (w_M_D_D1_fw(i) + w_M_D_D1_fw(j)) % 2 == 1 and w_M_D_D1_d0 <= d else (w_M_Q_gc(w_M_R_kg(w_M_D_D1_k0 + k), h) if d == 0 else 1) * k2(d, w_M_D_W1_X, pa(w_M_D_D1_fs(i), w_M_D_D1_ks(k, 0), d) + -w_M_D_W1_w(0), 0, w_M_D_W1_X, pa(w_M_D_D1_fs(j), w_M_D_D1_ks(k, 1), d) + -w_M_D_W1_w(0), 0, w_M_D_D1_al(w_M_D_D1_k0 + k, h), w_M_Q_gb(w_M_R_kg(w_M_D_D1_k0 + k), h), w_M_Q_X(0), w_M_D_D1_fw(i), w_M_D_D1_fw(j))
def w_M_D_D1_r1(t: Nat, p: Nat, q: Nat) -> Real:

    def f(k: Nat, a0: Nat, b0: Nat, a1: Nat, b1: Nat, a2: Nat, b2: Nat) -> Real:
        return sum((w_M_D_D1_e1(k, 0, a0, b0, h) * w_M_D_D1_e1(k, 1, a1, b1, h) * w_M_D_D1_e1(k, 2, a2, b2, h) for h in range(6)))
    return sn(pw(w_M_D_D1_gp(p), 1) + pw(w_M_D_D1_gp(q), 1), w_M_R_co(t)) * f(w_M_R_ky(t) - w_M_D_D1_k0, w_M_D_D1_fi(p, 0) + pw(w_M_R_p1(t), 0), w_M_D_D1_fi(q, 0) + pw(w_M_R_p2(t), 0), w_M_D_D1_fi(p, 1) + pw(w_M_R_p1(t), 1), w_M_D_D1_fi(q, 1) + pw(w_M_R_p2(t), 1), w_M_D_D1_fi(p, 2) + pw(w_M_R_p1(t), 2), w_M_D_D1_fi(q, 2) + pw(w_M_R_p2(t), 2))
def w_M_D_D1_raw_0(I: Nat, p: Nat, q: Nat) -> Real:
    return sum((w_M_D_D1_r1(w_M_R_t0(w_M_iC + I) + t, p, q) for t in range(w_M_R_t0(w_M_iC + I + 1) - w_M_R_t0(w_M_iC + I)))) if w_M_D_D1_ok(I, w_M_D_D1_lp(p), w_M_D_D1_lp(q)) == 1 else 0
def w_M_D_D1_raw_1(I:Nat,p:Nat,q:Nat)->Real: return w_M_D_D1_raw_0(I,p,q) if q < w_M_D_W1_np and w_M_D_D1_ok(I, w_M_D_D1_lp(p), w_M_D_D1_lp(q)) == 1 else 0
@table(w_M_D_D1_n,w_M_D_W1_np,w_M_D_D1_wd_)
def w_M_D_D1_raw_t(I:Nat,p:Nat,q:Nat)->Real: return w_M_D_D1_raw_1(I,p,q+(w_M_D_D1_st_(I, w_M_D_D1_lp(p), 0)))
def w_M_D_D1_raw(I:Nat,p:Nat,q:Nat)->Real:
    oo=w_M_D_D1_st_(I, w_M_D_D1_lp(p), 0)
    return w_M_D_D1_raw_t(I,p,q-(oo)) if (q < w_M_D_W1_np and w_M_D_D1_ok(I, w_M_D_D1_lp(p), w_M_D_D1_lp(q)) == 1) and (q - oo + oo)==q else w_M_D_D1_raw_0(I,p,q)
def w_M_D_D1_c1_0(I: Nat, k: Nat, q: Nat) -> Real:
    return sum((w_M_D_W1_B_O(k, w_M_D_W1_B_lo(k) + p) * w_M_D_D1_raw(I, w_M_D_W1_B_lo(k) + p, q) for p in range(w_M_D_W1_B_hi(k) - w_M_D_W1_B_lo(k)))) if w_M_D_D1_ok(I, w_M_D_D1_lp(k), w_M_D_D1_lp(q)) == 1 else 0
def w_M_D_D1_c1_1(I:Nat,k:Nat,q:Nat)->Real: return w_M_D_D1_c1_0(I,k,q) if q < w_M_D_W1_np and w_M_D_D1_ok(I, w_M_D_D1_lp(k), w_M_D_D1_lp(q)) == 1 else 0
@table(w_M_D_D1_n,w_M_D_W1_B_nv,w_M_D_D1_wd_)
def w_M_D_D1_c1_t(I:Nat,k:Nat,q:Nat)->Real: return w_M_D_D1_c1_1(I,k,q+(w_M_D_D1_st_(I, w_M_D_D1_lp(k), 0)))
def w_M_D_D1_c1(I:Nat,k:Nat,q:Nat)->Real:
    oo=w_M_D_D1_st_(I, w_M_D_D1_lp(k), 0)
    return w_M_D_D1_c1_t(I,k,q-(oo)) if (q < w_M_D_W1_np and w_M_D_D1_ok(I, w_M_D_D1_lp(k), w_M_D_D1_lp(q)) == 1) and (q - oo + oo)==q else w_M_D_D1_c1_0(I,k,q)
def w_M_D_D1_c_0(I: Nat, k: Nat, l: Nat) -> Real:
    return sum((w_M_D_W1_B_O(l, w_M_D_W1_B_lo(l) + q) * w_M_D_D1_c1(I, k, w_M_D_W1_B_lo(l) + q) for q in range(w_M_D_W1_B_hi(l) - w_M_D_W1_B_lo(l)))) if w_M_D_D1_ok(I, w_M_D_D1_lp(k), w_M_D_D1_lp(l)) == 1 else 0
def w_M_D_D1_c_1(I:Nat,k:Nat,l:Nat)->Real: return w_M_D_D1_c_0(I,k,l) if l < w_M_D_W1_B_nv and w_M_D_D1_ok(I, w_M_D_D1_lp(k), w_M_D_D1_lp(l)) == 1 else 0
@table(w_M_D_D1_n,w_M_D_W1_B_nv,w_M_D_D1_wd_)
def w_M_D_D1_c_t(I:Nat,k:Nat,l:Nat)->Real: return w_M_D_D1_c_1(I,k,l+(w_M_D_D1_st_(I, w_M_D_D1_lp(k), 0)))
def w_M_D_D1_c(I:Nat,k:Nat,l:Nat)->Real:
    oo=w_M_D_D1_st_(I, w_M_D_D1_lp(k), 0)
    return w_M_D_D1_c_t(I,k,l-(oo)) if (l < w_M_D_W1_B_nv and w_M_D_D1_ok(I, w_M_D_D1_lp(k), w_M_D_D1_lp(l)) == 1) and (l - oo + oo)==l else w_M_D_D1_c_0(I,k,l)
def w_M_D_D1_u1_0(I: Nat, r: Nat, l: Nat) -> Real:
    return sum((w_M_D_W1_T(r, w_M_D_W1_kl(r) + k) * w_M_D_D1_c(I, w_M_D_W1_kl(r) + k, l) for k in range(w_M_D_W1_ku(r) - w_M_D_W1_kl(r)))) if w_M_D_D1_ok(I, w_M_D_D1_lr(r), w_M_D_D1_lp(l)) == 1 else 0
def w_M_D_D1_u1_1(I:Nat,r:Nat,l:Nat)->Real: return w_M_D_D1_u1_0(I,r,l) if w_M_D_m_B_sp(r) == (w_M_R_sc(w_M_iC + I) + 1) // 2 and l < w_M_D_W1_B_nv and (w_M_D_D1_ok(I, w_M_D_D1_lr(r), w_M_D_D1_lp(l)) == 1) else 0
@table(w_M_D_D1_n,w_M_D_m_np,w_M_D_D1_wd_)
def w_M_D_D1_u1_t(z1:Nat,z2:Nat,z3:Nat)->Real: return w_M_D_D1_u1_1(z1,w_M_D_D1_rd_(z1, z2),z3 + w_M_D_D1_st_(z1, w_M_D_D1_lr(w_M_D_D1_rd_(z1, z2)), 0))
def w_M_D_D1_u1(I:Nat,r:Nat,l:Nat)->Real: return w_M_D_D1_u1_t(I,w_M_D_D1_re_(r),l - w_M_D_D1_st_(I, w_M_D_D1_lr(r), 0)) if (w_M_D_m_B_sp(r) == (w_M_R_sc(w_M_iC + I) + 1) // 2 and l < w_M_D_W1_B_nv and (w_M_D_D1_ok(I, w_M_D_D1_lr(r), w_M_D_D1_lp(l)) == 1)) and (w_M_D_D1_rd_(I, w_M_D_D1_re_(r)))==r and (l - w_M_D_D1_st_(I, w_M_D_D1_lr(r), 0) + w_M_D_D1_st_(I, w_M_D_D1_lr(w_M_D_D1_rd_(I, w_M_D_D1_re_(r))), 0))==l else w_M_D_D1_u1_0(I,r,l)
def w_M_D_D1_u(I: Nat, r: Nat, s: Nat) -> Real:
    return (sum((w_M_D_W1_T(s, w_M_D_W1_kl(s) + l) * w_M_D_D1_u1(I, r, w_M_D_W1_kl(s) + l) for l in range(w_M_D_W1_ku(s) - w_M_D_W1_kl(s)))) if w_M_D_D1_ok(I, w_M_D_D1_lr(r), w_M_D_D1_lr(s)) == 1 else 0) if w_M_D_m_B_sp(r) == (w_M_R_sc(w_M_iC + I) + 1) // 2 and w_M_D_m_B_sp(s) == w_M_R_sc(w_M_iC + I) // 2 else 0
assert all((0 < cnv(pa(psh(w_M_R_p1(w_M_R_t0(w_M_iC + I) + t)), psh(w_M_R_p1(w_M_R_t0(w_M_iC + I) + v)), d) + -w_M_D_W1_w(0), pa(psh(w_M_R_p2(w_M_R_t0(w_M_iC + I) + t)), psh(w_M_R_p2(w_M_R_t0(w_M_iC + I) + v)), d) + -w_M_D_W1_w(0), w_M_D_D1_al(w_M_R_ky(w_M_R_t0(w_M_iC + I) + t), h) + w_M_D_D1_al(w_M_R_ky(w_M_R_t0(w_M_iC + I) + v), e), w_M_Q_gb(w_M_R_kg(w_M_R_ky(w_M_R_t0(w_M_iC + I) + t)), h) + w_M_Q_gb(w_M_R_kg(w_M_R_ky(w_M_R_t0(w_M_iC + I) + v)), e)) for I in range(w_M_D_D1_n) for t in range(w_M_R_t0(w_M_iC + I + 1) - w_M_R_t0(w_M_iC + I)) for h in range(6) for v in range(w_M_R_t0(w_M_iC + I + 1) - w_M_R_t0(w_M_iC + I)) for e in range(6) for d in range(3))) # w_M_D_D1 cu
def w_M_D_D1_uu(I: Nat) -> Real:
    return sum((w_M_R_co(w_M_R_t0(w_M_iC + I) + t) * w_M_Q_gc(w_M_R_kg(w_M_R_ky(w_M_R_t0(w_M_iC + I) + t)), h) * (w_M_R_co(w_M_R_t0(w_M_iC + I) + v) * w_M_Q_gc(w_M_R_kg(w_M_R_ky(w_M_R_t0(w_M_iC + I) + v)), e)) * w_O_eri(w_M_R_p1(w_M_R_t0(w_M_iC + I) + t), w_M_R_p1(w_M_R_t0(w_M_iC + I) + v), w_M_R_p2(w_M_R_t0(w_M_iC + I) + t), w_M_R_p2(w_M_R_t0(w_M_iC + I) + v), -w_M_D_W1_w(0), w_M_D_D1_al(w_M_R_ky(w_M_R_t0(w_M_iC + I) + t), h) + w_M_D_D1_al(w_M_R_ky(w_M_R_t0(w_M_iC + I) + v), e), w_M_Q_gb(w_M_R_kg(w_M_R_ky(w_M_R_t0(w_M_iC + I) + t)), h) + w_M_Q_gb(w_M_R_kg(w_M_R_ky(w_M_R_t0(w_M_iC + I) + v)), e), w_M_Q_X(0)) for t in range(w_M_R_t0(w_M_iC + I + 1) - w_M_R_t0(w_M_iC + I)) for h in range(6) for v in range(w_M_R_t0(w_M_iC + I + 1) - w_M_R_t0(w_M_iC + I)) for e in range(6)))
w_M_D_D1_tl = show(sum((2 * w_M_R_mm(w_M_R_sc(w_M_iC + I)) * ((w_M_D_D1_uu(I) - sum((w_M_D_D1_c(I, k, l) ** 2 for k in range(w_M_D_W1_B_nv) for l in range(w_M_D_W1_B_nv)))) / (4 * pos(w_M_D_D1_la_(I)))) for I in range(w_M_D_D1_n))))
def w_M_D_D1_ls(s: Nat) -> Real:
    return sum((2 * w_M_R_mm(w_M_R_sc(w_M_iC + I)) * pos(w_M_D_D1_la_(I)) * (kd((w_M_R_sc(w_M_iC + I) + 1) // 2, s) + kd(w_M_R_sc(w_M_iC + I) // 2, s)) for I in range(w_M_D_D1_n)))
w_M_D_i1 = w_M_iC + w_M_D_D1_n
def w_M_D_D2_nD()->Nat: ...
w_M_D_D2_n=w_M_D_D2_nD()
def w_M_D_D2_k0D()->Nat: ...
w_M_D_D2_k0=w_M_D_D2_k0D()
def w_M_D_D2_nkD()->Nat: ...
w_M_D_D2_nk=w_M_D_D2_nkD()
def w_M_D_D2_n1D()->Nat: ...
w_M_D_D2_n1=w_M_D_D2_n1D()
def w_M_D_D2_wd_D()->Nat: ...
w_M_D_D2_wd_=w_M_D_D2_wd_D()
def w_M_D_D2_fi(p: Nat, d: Nat) -> Nat:
    ...
def w_M_D_D2_fs(i: Nat) -> Nat:
    ...
def w_M_D_D2_fw(i: Nat) -> Nat:
    ...
def w_M_D_D2_ks(k: Nat, e: Nat) -> Nat:
    ...
def w_M_D_D2_lp(p: Nat) -> Nat:
    ...
def w_M_D_D2_lr(r: Nat) -> Nat:
    ...
def w_M_D_D2_ok(I: Nat, x: Nat, y: Nat) -> Nat:
    ...
def w_M_D_D2_st_(I: Nat, x: Nat, e: Nat) -> Nat:
    ...
def w_M_D_D2_la_(I: Nat) -> Real:
    ...
def w_M_D_D2_re_(r: Nat) -> Nat:
    ...
def w_M_D_D2_rd_(I: Nat, r: Nat) -> Nat:
    ...
@table(w_M_D_W2_np)
def w_M_D_D2_gp(p: Nat) -> Nat:
    return w_M_D_m_gp(w_M_D_W2_mp(p))
w_M_D_D2_d0 = 0 if w_M_D_W2_X == w_M_Q_X(0) else 1
assert w_M_D_D2_n == 0 or (all((w_M_D_W2_w(d) == w_M_D_W2_w(0) for d in range(3))) and all((shX(psh(w_M_D_D2_gp(p))) == w_M_D_W2_X and all((w_M_D_D2_fi(p, d) + e < w_M_D_D2_n1 and w_M_D_D2_fs(w_M_D_D2_fi(p, d) + e) == psh(w_M_D_D2_gp(p)) and (w_M_D_D2_fw(w_M_D_D2_fi(p, d) + e) == pw(w_M_D_D2_gp(p), d) + e) for d in range(3) for e in range(2))) for p in range(w_M_D_W2_np)))) # w_M_D_D2 hp
assert all((w_M_D_D2_k0 <= w_M_R_ky(w_M_R_t0(w_M_D_i1 + I) + t) and w_M_R_ky(w_M_R_t0(w_M_D_i1 + I) + t) - w_M_D_D2_k0 < w_M_D_D2_nk and (w_M_D_D2_ks(w_M_R_ky(w_M_R_t0(w_M_D_i1 + I) + t) - w_M_D_D2_k0, 0) == psh(w_M_R_p1(w_M_R_t0(w_M_D_i1 + I) + t))) and (w_M_D_D2_ks(w_M_R_ky(w_M_R_t0(w_M_D_i1 + I) + t) - w_M_D_D2_k0, 1) == psh(w_M_R_p2(w_M_R_t0(w_M_D_i1 + I) + t))) and (shX(psh(w_M_R_p1(w_M_R_t0(w_M_D_i1 + I) + t))) == w_M_D_W2_X) and (shX(psh(w_M_R_p2(w_M_R_t0(w_M_D_i1 + I) + t))) == w_M_D_W2_X) and all((pw(w_M_R_p1(w_M_R_t0(w_M_D_i1 + I) + t), d) < 2 and pw(w_M_R_p2(w_M_R_t0(w_M_D_i1 + I) + t), d) < 2 for d in range(3))) for I in range(w_M_D_D2_n) for t in range(w_M_R_t0(w_M_D_i1 + I + 1) - w_M_R_t0(w_M_D_i1 + I)))) # w_M_D_D2 ht
assert all((w_M_D_D2_lp(w_M_D_W2_B_lo(k) + p) == w_M_D_D2_lp(k) for k in range(w_M_D_W2_B_nv) for p in range(w_M_D_W2_B_hi(k) - w_M_D_W2_B_lo(k)))) and all((w_M_D_D2_lp(w_M_D_W2_kl(r) + k) == w_M_D_D2_lr(r) for r in range(w_M_D_m_B_nv) for k in range(w_M_D_W2_ku(r) - w_M_D_W2_kl(r)))) # w_M_D_D2 hl
def w_M_D_D2_od(t: Nat, p: Nat, q: Nat, d: Nat) -> Nat:
    return (w_M_D_D2_fw(w_M_D_D2_fi(p, d) + pw(w_M_R_p1(t), d)) + w_M_D_D2_fw(w_M_D_D2_fi(q, d) + pw(w_M_R_p2(t), d))) % 2
assert all((w_M_D_D2_ok(I, w_M_D_D2_lp(p), w_M_D_D2_lp(q)) == 1 or all((w_M_D_D2_od(w_M_R_t0(w_M_D_i1 + I) + t, p, q, 2) == 1 or w_M_D_D2_od(w_M_R_t0(w_M_D_i1 + I) + t, p, q, 1) == 1 or (w_M_D_D2_d0 == 0 and w_M_D_D2_od(w_M_R_t0(w_M_D_i1 + I) + t, p, q, 0) == 1) for t in range(w_M_R_t0(w_M_D_i1 + I + 1) - w_M_R_t0(w_M_D_i1 + I)))) for p in range(w_M_D_W2_np) for q in range(w_M_D_W2_np) for I in range(w_M_D_D2_n))) # w_M_D_D2 ho
# Left out here: 11 repetitive lines, which define w_M_D_D2_al, w_M_D_D2_e1, w_M_D_D2_r1.

def w_M_D_D2_raw_0(I: Nat, p: Nat, q: Nat) -> Real:
    return sum((w_M_D_D2_r1(w_M_R_t0(w_M_D_i1 + I) + t, p, q) for t in range(w_M_R_t0(w_M_D_i1 + I + 1) - w_M_R_t0(w_M_D_i1 + I)))) if w_M_D_D2_ok(I, w_M_D_D2_lp(p), w_M_D_D2_lp(q)) == 1 else 0
# Left out here: 24 repetitive lines, which define w_M_D_D2_raw_1, w_M_D_D2_raw_t, w_M_D_D2_raw, w_M_D_D2_c1_0, w_M_D_D2_c1_1, w_M_D_D2_c1_t, w_M_D_D2_c1, w_M_D_D2_c_0, w_M_D_D2_c_1, w_M_D_D2_c_t, w_M_D_D2_c, w_M_D_D2_u1_0.

def w_M_D_D2_u1_1(I:Nat,r:Nat,l:Nat)->Real: return w_M_D_D2_u1_0(I,r,l) if w_M_D_m_B_sp(r) == (w_M_R_sc(w_M_D_i1 + I) + 1) // 2 and l < w_M_D_W2_B_nv and (w_M_D_D2_ok(I, w_M_D_D2_lr(r), w_M_D_D2_lp(l)) == 1) else 0
@table(w_M_D_D2_n,w_M_D_m_np,w_M_D_D2_wd_)
def w_M_D_D2_u1_t(z1:Nat,z2:Nat,z3:Nat)->Real: return w_M_D_D2_u1_1(z1,w_M_D_D2_rd_(z1, z2),z3 + w_M_D_D2_st_(z1, w_M_D_D2_lr(w_M_D_D2_rd_(z1, z2)), 0))
def w_M_D_D2_u1(I:Nat,r:Nat,l:Nat)->Real: return w_M_D_D2_u1_t(I,w_M_D_D2_re_(r),l - w_M_D_D2_st_(I, w_M_D_D2_lr(r), 0)) if (w_M_D_m_B_sp(r) == (w_M_R_sc(w_M_D_i1 + I) + 1) // 2 and l < w_M_D_W2_B_nv and (w_M_D_D2_ok(I, w_M_D_D2_lr(r), w_M_D_D2_lp(l)) == 1)) and (w_M_D_D2_rd_(I, w_M_D_D2_re_(r)))==r and (l - w_M_D_D2_st_(I, w_M_D_D2_lr(r), 0) + w_M_D_D2_st_(I, w_M_D_D2_lr(w_M_D_D2_rd_(I, w_M_D_D2_re_(r))), 0))==l else w_M_D_D2_u1_0(I,r,l)
def w_M_D_D2_u(I: Nat, r: Nat, s: Nat) -> Real:
    return (sum((w_M_D_W2_T(s, w_M_D_W2_kl(s) + l) * w_M_D_D2_u1(I, r, w_M_D_W2_kl(s) + l) for l in range(w_M_D_W2_ku(s) - w_M_D_W2_kl(s)))) if w_M_D_D2_ok(I, w_M_D_D2_lr(r), w_M_D_D2_lr(s)) == 1 else 0) if w_M_D_m_B_sp(r) == (w_M_R_sc(w_M_D_i1 + I) + 1) // 2 and w_M_D_m_B_sp(s) == w_M_R_sc(w_M_D_i1 + I) // 2 else 0
assert all((0 < cnv(pa(psh(w_M_R_p1(w_M_R_t0(w_M_D_i1 + I) + t)), psh(w_M_R_p1(w_M_R_t0(w_M_D_i1 + I) + v)), d) + -w_M_D_W2_w(0), pa(psh(w_M_R_p2(w_M_R_t0(w_M_D_i1 + I) + t)), psh(w_M_R_p2(w_M_R_t0(w_M_D_i1 + I) + v)), d) + -w_M_D_W2_w(0), w_M_D_D2_al(w_M_R_ky(w_M_R_t0(w_M_D_i1 + I) + t), h) + w_M_D_D2_al(w_M_R_ky(w_M_R_t0(w_M_D_i1 + I) + v), e), w_M_Q_gb(w_M_R_kg(w_M_R_ky(w_M_R_t0(w_M_D_i1 + I) + t)), h) + w_M_Q_gb(w_M_R_kg(w_M_R_ky(w_M_R_t0(w_M_D_i1 + I) + v)), e)) for I in range(w_M_D_D2_n) for t in range(w_M_R_t0(w_M_D_i1 + I + 1) - w_M_R_t0(w_M_D_i1 + I)) for h in range(6) for v in range(w_M_R_t0(w_M_D_i1 + I + 1) - w_M_R_t0(w_M_D_i1 + I)) for e in range(6) for d in range(3))) # w_M_D_D2 cu
def w_M_D_D2_uu(I: Nat) -> Real:
    return sum((w_M_R_co(w_M_R_t0(w_M_D_i1 + I) + t) * w_M_Q_gc(w_M_R_kg(w_M_R_ky(w_M_R_t0(w_M_D_i1 + I) + t)), h) * (w_M_R_co(w_M_R_t0(w_M_D_i1 + I) + v) * w_M_Q_gc(w_M_R_kg(w_M_R_ky(w_M_R_t0(w_M_D_i1 + I) + v)), e)) * w_O_eri(w_M_R_p1(w_M_R_t0(w_M_D_i1 + I) + t), w_M_R_p1(w_M_R_t0(w_M_D_i1 + I) + v), w_M_R_p2(w_M_R_t0(w_M_D_i1 + I) + t), w_M_R_p2(w_M_R_t0(w_M_D_i1 + I) + v), -w_M_D_W2_w(0), w_M_D_D2_al(w_M_R_ky(w_M_R_t0(w_M_D_i1 + I) + t), h) + w_M_D_D2_al(w_M_R_ky(w_M_R_t0(w_M_D_i1 + I) + v), e), w_M_Q_gb(w_M_R_kg(w_M_R_ky(w_M_R_t0(w_M_D_i1 + I) + t)), h) + w_M_Q_gb(w_M_R_kg(w_M_R_ky(w_M_R_t0(w_M_D_i1 + I) + v)), e), w_M_Q_X(0)) for t in range(w_M_R_t0(w_M_D_i1 + I + 1) - w_M_R_t0(w_M_D_i1 + I)) for h in range(6) for v in range(w_M_R_t0(w_M_D_i1 + I + 1) - w_M_R_t0(w_M_D_i1 + I)) for e in range(6)))
w_M_D_D2_tl = show(sum((2 * w_M_R_mm(w_M_R_sc(w_M_D_i1 + I)) * ((w_M_D_D2_uu(I) - sum((w_M_D_D2_c(I, k, l) ** 2 for k in range(w_M_D_W2_B_nv) for l in range(w_M_D_W2_B_nv)))) / (4 * pos(w_M_D_D2_la_(I)))) for I in range(w_M_D_D2_n))))
def w_M_D_D2_ls(s: Nat) -> Real:
    return sum((2 * w_M_R_mm(w_M_R_sc(w_M_D_i1 + I)) * pos(w_M_D_D2_la_(I)) * (kd((w_M_R_sc(w_M_D_i1 + I) + 1) // 2, s) + kd(w_M_R_sc(w_M_D_i1 + I) // 2, s)) for I in range(w_M_D_D2_n)))
w_M_D_nI = w_M_D_D1_n + w_M_D_D2_n
assert 0 <= w_M_D_z and (w_M_D_nw == 2 or (w_M_D_nw == 1 and w_M_D_L2 == 0)) and all((w_M_D_G_lam + w_M_D_D1_ls(s) <= w_M_D_L1 and w_M_D_D2_ls(s) <= w_M_D_L2 for s in range(2))) # w_M_D ok
assert all((w_M_D_hi(I) < w_M_D_no and w_M_D_hj(I) < w_M_D_hi(I) and (w_M_D_ir(w_M_D_hi(I), w_M_D_hj(I), 0) <= I) and (I < w_M_D_ir(w_M_D_hi(I), w_M_D_hj(I), 1)) for I in range(w_M_D_nI))) # w_M_D hI
def w_M_D_UD(I: Nat, p: Nat, q: Nat) -> Real:
    return 2 * w_M_R_mm(w_M_R_sc(w_M_iC + I)) * (w_M_D_D1_u(I, p, q) if I < w_M_D_D1_n else w_M_D_D2_u(I - w_M_D_D1_n, p, q)) - (sum((w_M_R_wt(w_M_iC + I, w_M_iC + J) if w_M_D_hi(J) == p and w_M_D_hj(J) == q else 0 for J in range(w_M_D_nI))) if p < w_M_D_no and q < w_M_D_no else 0)
def w_M_D_U(i: Nat, j: Nat, p: Nat, q: Nat) -> Real:
    return w_M_D_B_U(i, j, p, q) + sum((w_M_D_UD(w_M_D_ir(i, j, 0) + I, p, q) if w_M_D_hi(w_M_D_ir(i, j, 0) + I) == i and w_M_D_hj(w_M_D_ir(i, j, 0) + I) == j else 0 for I in range(min(w_M_D_ir(i, j, 1), w_M_D_nI) - w_M_D_ir(i, j, 0))))
assert all((w_M_D_bl(i, j, w_M_D_no + p) <= w_M_D_no + q and w_M_D_no + q < w_M_D_bu(i, j, w_M_D_no + p) or w_M_D_U(i, j, w_M_D_no + p, w_M_D_no + q) == 0 for p in range(w_M_D_m_B_nv - w_M_D_no) for i in range(w_M_D_no) for j in range(i) for q in range(w_M_D_m_B_nv - w_M_D_no))) # w_M_D uz
def w_M_D_T_nkD()->Nat: ...
w_M_D_T_nk=w_M_D_T_nkD()
def w_M_D_T_ep_(p: Nat) -> Real:
    ...
def w_M_D_T_X_(i: Nat, j: Nat, a: Nat) -> Nat:
    ...
def w_M_D_T_y_(i: Nat, j: Nat, k: Nat) -> Real:
    ...
def w_M_D_T_th_(i: Nat, j: Nat, k: Nat) -> Real:
    ...
def w_M_D_T_d_(i: Nat, j: Nat) -> Real:
    ...
def w_M_D_T_fl(i: Nat, j: Nat) -> Nat:
    ...
def w_M_D_T_fc(i: Nat, j: Nat, k: Nat) -> Nat:
    ...
@table(w_M_D_m_B_nv)
def w_M_D_T_ep(p: Nat) -> Real:
    return pos(w_M_D_T_ep_(p))
@table(256)
def w_M_D_T_lg(k: Nat) -> Real:
    return pos(0.84 ** k)
def w_M_D_T_X(i: Nat, j: Nat, a: Nat) -> Real:
    return w_M_D_T_lg(w_M_D_T_X_(i, j, a))
assert all((w_M_D_no <= w_M_D_bl(i, j, w_M_D_no + a) and w_M_D_bu(i, j, w_M_D_no + a) <= w_M_D_m_B_nv and all((w_M_D_bl(i, j, w_M_D_bl(i, j, w_M_D_no + a) + b) <= w_M_D_no + a and w_M_D_no + a < w_M_D_bu(i, j, w_M_D_bl(i, j, w_M_D_no + a) + b) and (w_M_D_cls(w_M_D_bl(i, j, w_M_D_no + a) + b) == w_M_D_cls(w_M_D_bl(i, j, w_M_D_no + a))) for b in range(w_M_D_bu(i, j, w_M_D_no + a) - w_M_D_bl(i, j, w_M_D_no + a)))) for i in range(w_M_D_no) for j in range(i) for a in range(w_M_D_m_B_nv - w_M_D_no))) # w_M_D_T mask
def w_M_D_T_t_0(i: Nat, j: Nat, a: Nat, b: Nat) -> Real:
    return (w_M_D_U(i, j, a, b) - w_M_D_U(i, j, b, a)) / (2 * (w_M_D_T_ep(i) + w_M_D_T_ep(j) + w_M_D_T_ep(a) + w_M_D_T_ep(b))) if w_M_D_bl(i, j, a) <= b and b < w_M_D_bu(i, j, a) else 0
def w_M_D_T_t_1(i:Nat,j:Nat,a:Nat,b:Nat)->Real: return w_M_D_T_t_0(i,j,a,b) if j < i and b < w_M_D_bu(i, j, a) else 0
@table(w_M_D_no,w_M_D_no - 1,w_M_D_nq,w_M_D_wd)
def w_M_D_T_t_t(i:Nat,j:Nat,a:Nat,b:Nat)->Real: return w_M_D_T_t_1(i,j,a,b+(w_M_D_bl(i, j, a)))
def w_M_D_T_t(i:Nat,j:Nat,a:Nat,b:Nat)->Real:
    oo=w_M_D_bl(i, j, a)
    return w_M_D_T_t_t(i,j,a,b-(oo)) if (j < i and b < w_M_D_bu(i, j, a)) and (b - oo + oo)==b else w_M_D_T_t_0(i,j,a,b)
@table(w_M_D_no, w_M_D_m_B_nv)
def w_M_D_T_X1(i: Nat, a: Nat) -> Real:
    return sum((w_M_D_T_X(i, j, a) for j in range(w_M_D_no)))
@table(w_M_D_no, w_M_D_no)
def w_M_D_T_X2(i: Nat, j: Nat) -> Real:
    return sum((w_M_D_T_X(i, j, w_M_D_no + a) for a in range(w_M_D_m_B_nv - w_M_D_no)))
def w_M_D_T_la(i: Nat, j: Nat, a: Nat) -> Real:
    return (w_M_D_T_ep(a) + w_M_D_T_ep(i)) * w_M_D_T_X1(i, a) / w_M_D_T_X(i, j, a) + w_M_D_T_ep(i) / 4 * w_M_D_T_X2(i, j) / w_M_D_T_X(i, j, a) - w_M_D_T_ep(a) / 2 - w_M_D_T_ep(i)
@table(w_M_D_no, w_M_D_no, w_M_D_m_B_nv)
def w_M_D_T_lam(i: Nat, j: Nat, a: Nat) -> Real:
    return w_M_D_T_la(i, j, a) + w_M_D_T_la(j, i, a)
def w_M_D_T_E4(i: Nat, j: Nat, k: Nat, l: Nat) -> Real:
    return sum((w_M_D_T_ep(w_M_D_no + a) * sum((w_M_D_T_t(i, j, w_M_D_no + a, max(w_M_D_bl(i, j, w_M_D_no + a), w_M_D_bl(k, l, w_M_D_no + a)) + b) * w_M_D_T_t(k, l, w_M_D_no + a, max(w_M_D_bl(i, j, w_M_D_no + a), w_M_D_bl(k, l, w_M_D_no + a)) + b) for b in range(min(w_M_D_bu(i, j, w_M_D_no + a), w_M_D_bu(k, l, w_M_D_no + a)) - max(w_M_D_bl(i, j, w_M_D_no + a), w_M_D_bl(k, l, w_M_D_no + a))))) for a in range(w_M_D_m_B_nv - w_M_D_no)))
w_M_D_T_c2 = show(sum(((w_M_D_T_ep(i) + w_M_D_T_ep(j)) / 2 * sum((w_M_D_T_t(i, j, w_M_D_no + a, w_M_D_bl(i, j, w_M_D_no + a) + b) ** 2 for a in range(w_M_D_m_B_nv - w_M_D_no) for b in range(w_M_D_bu(i, j, w_M_D_no + a) - w_M_D_bl(i, j, w_M_D_no + a)))) for i in range(w_M_D_no) for j in range(i))))
@table(w_M_D_no, w_M_D_no, w_M_D_no, w_M_D_no)
def w_M_D_T_O(i: Nat, j: Nat, k: Nat, l: Nat) -> Real:
    return w_M_D_U(i, j, k, l) - (w_M_D_T_E4(i, j, k, l) if l < k else 0) if j < i else 0
def w_M_D_T_OA(i: Nat, j: Nat, k: Nat, l: Nat) -> Real:
    return (w_M_D_T_O(i, j, k, l) - w_M_D_T_O(j, i, k, l) - w_M_D_T_O(i, j, l, k) + w_M_D_T_O(j, i, l, k)) / 4
assert psd(w_M_D_no * w_M_D_no, lambda p, q: w_M_D_T_OA(p // w_M_D_no, p % w_M_D_no, q // w_M_D_no, q % w_M_D_no) + kd(p, q) * ((pos(w_M_D_T_d_(p // w_M_D_no, p % w_M_D_no)) + pos(w_M_D_T_d_(p % w_M_D_no, p // w_M_D_no))) / 2)) # w_M_D_T hh
def w_M_D_T_f_0(i: Nat, j: Nat, k: Nat, a: Nat) -> Real:
    return w_M_D_U(i, j, a, k) - w_M_D_U(i, j, k, a)
def w_M_D_T_f_1(i:Nat,j:Nat,k:Nat,a:Nat)->Real: return w_M_D_T_f_0(i,j,k,a) if j < i and k < w_M_D_T_nk and (w_M_D_no <= a) else 0
@table(w_M_D_no,w_M_D_no,w_M_D_T_nk,w_M_D_m_B_nv)
def w_M_D_T_f_t(i:Nat,j:Nat,k:Nat,a:Nat)->Real: return w_M_D_T_f_1(i,j,k,a)
def w_M_D_T_f(i:Nat,j:Nat,k:Nat,a:Nat)->Real: return w_M_D_T_f_t(i,j,k,a) if (j < i and k < w_M_D_T_nk and (w_M_D_no <= a)) else w_M_D_T_f_0(i,j,k,a)
assert w_M_D_T_nk <= w_M_D_no and all((k < w_M_D_T_nk and w_M_D_cls(w_M_D_no + a) == w_M_D_T_fc(i, j, k) or w_M_D_T_f(i, j, k, w_M_D_no + a) == 0 for i in range(w_M_D_no) for j in range(i) for k in range(w_M_D_no) for a in range(w_M_D_m_B_nv - w_M_D_no))) # w_M_D_T fz
@table(w_M_D_no, w_M_D_no, w_M_D_T_nk)
def w_M_D_T_w1(i: Nat, j: Nat, k: Nat) -> Real:
    return min(pos(w_M_D_T_th_(i, j, k)), 1) / pos(w_M_D_T_y_(i, j, k)) / 2
def w_M_D_T_w2_0(i: Nat, j: Nat, k: Nat) -> Real:
    return (1 - min(pos(w_M_D_T_th_(i, j, k)), 1)) / pos(w_M_D_T_y_(i, j, k)) / 2 * sum((w_M_D_T_f(i, j, k, w_M_D_no + a) ** 2 for a in range(w_M_D_m_B_nv - w_M_D_no)))
def w_M_D_T_w2_1(i:Nat,j:Nat,k:Nat)->Real: return w_M_D_T_w2_0(i,j,k) if j < i else 0
@table(w_M_D_no,w_M_D_no,w_M_D_T_nk)
def w_M_D_T_w2_t(i:Nat,j:Nat,k:Nat)->Real: return w_M_D_T_w2_1(i,j,k)
def w_M_D_T_w2(i:Nat,j:Nat,k:Nat)->Real: return w_M_D_T_w2_t(i,j,k) if (j < i) else w_M_D_T_w2_0(i,j,k)
def w_M_D_T_d3(h: Nat) -> Real:
    return sum((kd(k, h) * (pos(w_M_D_T_y_(i, j, k)) / 2) + kd(i if w_M_D_T_fl(i, j) == 0 else j, h) * w_M_D_T_w2(i, j, k) for i in range(w_M_D_no) for j in range(i) for k in range(w_M_D_T_nk)))
def w_M_D_T_Nh(j: Nat, l: Nat) -> Real:
    return 4 * sum((w_M_D_T_OA(i, j, i, l) for i in range(w_M_D_no))) + kd(j, l) * (w_M_D_T_ep(j) + sum((pos(w_M_D_T_d_(j, i)) for i in range(w_M_D_no))) + w_M_D_T_d3(j))
def w_M_D_T_Mx(h: Nat, a: Nat) -> Real:
    return sum(((kd(i, h) * kd(k, j) - kd(j, h) * kd(k, i)) * w_M_D_T_f(i, j, k, a) for i in range(w_M_D_no) for j in range(i) for k in range(w_M_D_T_nk)))
def w_M_D_T_P1(b: Nat, c: Nat) -> Real:
    return sum((w_M_D_T_lam(i, j, w_M_D_bl(i, j, b) + a) * (w_M_D_T_t(i, j, b, w_M_D_bl(i, j, b) + a) * w_M_D_T_t(i, j, c, w_M_D_bl(i, j, b) + a)) for i in range(w_M_D_no) for j in range(i) for a in range(w_M_D_bu(i, j, b) - w_M_D_bl(i, j, b))))
def w_M_D_T_P2(b: Nat, c: Nat) -> Real:
    return sum((w_M_D_T_w1(i, j, k) * (w_M_D_T_f(i, j, k, b) * w_M_D_T_f(i, j, k, c)) for i in range(w_M_D_no) for j in range(i) for k in range(w_M_D_T_nk)))
@table(w_M_D_m_B_nv, w_M_D_m_B_nv)
def w_M_D_T_M(p: Nat, q: Nat) -> Real:
    return (w_M_D_T_Nh(p, q) if q < w_M_D_no else w_M_D_T_Mx(p, q)) if p < w_M_D_no else 0 if q < w_M_D_no or p < q or w_M_D_cls(p) != w_M_D_cls(q) else -((2 - kd(p, q)) * (w_M_D_T_P1(p, q) + w_M_D_T_P2(p, q)) + kd(p, q) * w_M_D_T_ep(p))
w_M_D_T_cst = show(2 * sum((w_M_D_T_OA(i, j, i, j) for i in range(w_M_D_no) for j in range(w_M_D_no))) - sum((w_M_D_T_Nh(i, i) for i in range(w_M_D_no))) - w_M_D_T_c2)
@table(w_M_D_m_B_nv, w_M_D_m_B_nv)
def w_M_D_Mm(r: Nat, s: Nat) -> Real:
    return w_M_D_T_M(r, s) + w_M_D_B_M(r, s) + w_M_D_G_M(r, s) + w_M_D_L1 * (kd(w_M_D_m_B_sp(r), w_M_D_m_B_sp(s)) * w_M_D_W1_TT_C(r, s)) + w_M_D_L2 * (kd(w_M_D_m_B_sp(r), w_M_D_m_B_sp(s)) * w_M_D_W2_TT_C(r, s)) + w_M_D_z * (kd(r, s) * kd(w_M_D_m_B_sp(r), 0))
assert all((w_M_D_m_B_sp(r) == w_M_D_m_B_sp(s) or w_M_D_Mm(r, s) == 0 for r in range(w_M_D_m_B_nv) for s in range(w_M_D_m_B_nv))) # w_M_D mz
@table(w_M_D_m_np, w_M_D_m_B_nv)
def w_M_D_Y(q: Nat, r: Nat) -> Real:
    return sum((w_M_D_m_B_O(s, q) * w_M_D_Mm(r, s) if w_M_D_m_B_sp(r) == w_M_D_m_B_sp(s) and w_M_D_m_B_lo(s) <= q and (q < w_M_D_m_B_hi(s)) else 0 for s in range(w_M_D_m_B_nv)))
@table(2, w_M_D_m_np, w_M_D_m_np)
def w_M_D_ML(s: Nat, p: Nat, q: Nat) -> Real:
    return sum((w_M_D_m_B_O(r, p) * w_M_D_Y(q, r) if w_M_D_m_B_sp(r) == s and w_M_D_m_B_lo(r) <= p and (p < w_M_D_m_B_hi(r)) else 0 for r in range(w_M_D_m_B_nv)))
assert all((w_M_D_m_gp(p) < nPr and w_M_D_ig(w_M_D_m_gp(p)) == p for p in range(w_M_D_m_np))) and all((w_M_D_m_np <= w_M_D_ig(P) or w_M_D_m_gp(w_M_D_ig(P)) == P for P in range(nPr))) # w_M_D hg
def w_M_D_M(s: Nat, p: Nat, q: Nat) -> Real:
    return w_M_MC(s, p, q) + ((w_M_D_ML(s, w_M_D_ig(p), w_M_D_ig(q)) if w_M_D_ig(q) < w_M_D_m_np else 0) if w_M_D_ig(p) < w_M_D_m_np else 0)
def w_M_D_fw(t: Nat, j: Nat) -> Real:
    return (w_M_D_W1_w(j) if j < 3 else -w_M_D_L1 if j == 3 else w_M_D_W1_X) if t == 0 else w_M_D_W2_w(j) if j < 3 else -w_M_D_L2 if j == 3 else w_M_D_W2_X
w_M_D_F1_n = w_M_D_C_U_n + w_M_D_nw
@table(w_M_D_F1_n, 5)
def w_M_D_F1_f(t: Nat, j: Nat) -> Real:
    return w_M_D_C_U_f(t, j) if t < w_M_D_C_U_n else w_M_D_fw(t - w_M_D_C_U_n, j)
w_M_D_F_n = w_M_nC + w_M_D_F1_n
@table(w_M_D_F_n, 5)
def w_M_D_F_f(t: Nat, j: Nat) -> Real:
    return w_M_fC(t, j) if t < w_M_nC else w_M_D_F1_f(t - w_M_nC, j)
w_M_D_k1 = w_M_kC + w_M_D_C_nk
w_M_D_i2 = w_M_iC + w_M_D_nI
w_M_D_z1 = w_M_zC + w_M_D_z
w_M_D_cst = show(w_M_cC + w_M_D_C_cst + w_M_D_B_cst + w_M_D_T_cst - w_M_D_D1_tl - w_M_D_D2_tl - show(sum((abs(w_M_R_wt(I, w_M_iC + J) + w_M_R_wt(w_M_iC + J, I)) for I in range(w_M_iC) for J in range(w_M_D_nI)))))
w_M_kD = w_M_D_k1
w_M_iD = w_M_D_i2
w_M_zD = w_M_D_z1
w_M_cD = w_M_D_cst
w_M_nD = w_M_D_F_n
def w_M_fD(t: Nat, j: Nat) -> Real:
    return w_M_D_F_f(t, j)
def w_M_MD(s: Nat, p: Nat, q: Nat) -> Real:
    return w_M_D_M(s, p, q)
assert w_M_kD == 10 and w_M_iD == w_M_R_n and (w_M_zD <= 1.3) # w_M ok
def w_L_K0_nD()->Nat: ...
w_L_K0_n=w_L_K0_nD()
def w_L_K0_c0D()->Real: ...
w_L_K0_c0=w_L_K0_c0D()
def w_L_K0_c_(k: Nat) -> Real:
    ...
def w_L_K0_a_(k: Nat) -> Real:
    ...
@table(w_L_K0_n)
def w_L_K0_c(k: Nat) -> Real:
    return pos(w_L_K0_c_(k))
@table(w_L_K0_n)
def w_L_K0_a(k: Nat) -> Real:
    return pos(w_L_K0_a_(k))
def w_L_K0_val(r: Real) -> Real:
    return w_L_K0_c0 + sum((w_L_K0_c(k) * exp(-w_L_K0_a(k) * r ** 2) for k in range(w_L_K0_n)))
def w_L_K0_ND()->Nat: ...
w_L_K0_N=w_L_K0_ND()
def w_L_K0_r_D()->Real: ...
w_L_K0_r_=w_L_K0_r_D()
@table(w_L_K0_N + 1)
def w_L_K0_rr(j: Nat) -> Real:
    return pos(w_L_K0_r_ * 1.0005 ** j)
def w_L_K1_nD()->Nat: ...
w_L_K1_n=w_L_K1_nD()
def w_L_K1_c0D()->Real: ...
w_L_K1_c0=w_L_K1_c0D()
def w_L_K1_c_(k: Nat) -> Real:
    ...
def w_L_K1_a_(k: Nat) -> Real:
    ...
@table(w_L_K1_n)
def w_L_K1_c(k: Nat) -> Real:
    return pos(w_L_K1_c_(k))
@table(w_L_K1_n)
def w_L_K1_a(k: Nat) -> Real:
    return pos(w_L_K1_a_(k))
def w_L_K1_val(r: Real) -> Real:
    return w_L_K1_c0 + sum((w_L_K1_c(k) * exp(-w_L_K1_a(k) * r ** 2) for k in range(w_L_K1_n)))
def w_L_K1_ND()->Nat: ...
w_L_K1_N=w_L_K1_ND()
def w_L_K1_r_D()->Real: ...
w_L_K1_r_=w_L_K1_r_D()
@table(w_L_K1_N + 1)
def w_L_K1_rr(j: Nat) -> Real:
    return pos(w_L_K1_r_ * 1.0005 ** j)
def w_L_K2_nD()->Nat: ...
w_L_K2_n=w_L_K2_nD()
def w_L_K2_c0D()->Real: ...
w_L_K2_c0=w_L_K2_c0D()
def w_L_K2_c_(k: Nat) -> Real:
    ...
def w_L_K2_a_(k: Nat) -> Real:
    ...
@table(w_L_K2_n)
def w_L_K2_c(k: Nat) -> Real:
    return pos(w_L_K2_c_(k))
@table(w_L_K2_n)
def w_L_K2_a(k: Nat) -> Real:
    return pos(w_L_K2_a_(k))
def w_L_K2_val(r: Real) -> Real:
    return w_L_K2_c0 + sum((w_L_K2_c(k) * exp(-w_L_K2_a(k) * r ** 2) for k in range(w_L_K2_n)))
def w_L_K2_ND()->Nat: ...
w_L_K2_N=w_L_K2_ND()
def w_L_K2_r_D()->Real: ...
w_L_K2_r_=w_L_K2_r_D()
@table(w_L_K2_N + 1)
def w_L_K2_rr(j: Nat) -> Real:
    return pos(w_L_K2_r_ * 1.0005 ** j)
def w_L_H0_epsD()->Real: ...
w_L_H0_eps=w_L_H0_epsD()
assert w_L_K0_rr(0) <= w_L_H0_eps and 1 / w_L_K0_rr(w_L_K0_N) <= w_L_K0_c0 # w_L_H0 ends
def w_L_H0_tan(m: Real, s: Real) -> Real:
    return w_L_K0_c0 + sum((w_L_K0_c(k) * (exp(-w_L_K0_a(k) * m) * (1 - w_L_K0_a(k) * (s - m))) for k in range(w_L_K0_n))) + w_L_H0_eps * ((2 * m - s) / m ** 2)
assert all((1 / w_L_K0_rr(j + e) <= w_L_H0_tan(w_L_K0_rr(j) ** 2, w_L_K0_rr(j + e) ** 2) for j in range(w_L_K0_N) for e in range(2))) # w_L_H0 mid
def w_L_H1_epsD()->Real: ...
w_L_H1_eps=w_L_H1_epsD()
assert w_L_K1_rr(0) <= w_L_H1_eps and 1 / w_L_K1_rr(w_L_K1_N) <= w_L_K1_c0 # w_L_H1 ends
def w_L_H1_tan(m: Real, s: Real) -> Real:
    return w_L_K1_c0 + sum((w_L_K1_c(k) * (exp(-w_L_K1_a(k) * m) * (1 - w_L_K1_a(k) * (s - m))) for k in range(w_L_K1_n))) + w_L_H1_eps * ((2 * m - s) / m ** 2)
assert all((1 / w_L_K1_rr(j + e) <= w_L_H1_tan(w_L_K1_rr(j) ** 2, w_L_K1_rr(j + e) ** 2) for j in range(w_L_K1_N) for e in range(2))) # w_L_H1 mid
def w_L_H2_epsD()->Real: ...
w_L_H2_eps=w_L_H2_epsD()
assert w_L_K2_rr(0) <= w_L_H2_eps and 1 / w_L_K2_rr(w_L_K2_N) <= w_L_K2_c0 # w_L_H2 ends
def w_L_H2_tan(m: Real, s: Real) -> Real:
    return w_L_K2_c0 + sum((w_L_K2_c(k) * (exp(-w_L_K2_a(k) * m) * (1 - w_L_K2_a(k) * (s - m))) for k in range(w_L_K2_n))) + w_L_H2_eps * ((2 * m - s) / m ** 2)
assert all((1 / w_L_K2_rr(j + e) <= w_L_H2_tan(w_L_K2_rr(j) ** 2, w_L_K2_rr(j + e) ** 2) for j in range(w_L_K2_N) for e in range(2))) # w_L_H2 mid
def w_L_N_A_nD()->Nat: ...
w_L_N_A_n=w_L_N_A_nD()
def w_L_N_A_ndD()->Nat: ...
w_L_N_A_nd=w_L_N_A_ndD()
assert w_L_K0_n == w_L_N_A_n + w_L_N_A_nd # w_L_N_A tot
def w_L_N_A_f(t: Nat, j: Nat) -> Real:
    return w_L_K0_a(t) if j < 3 else -ZN(0) * w_L_K0_c(t) if j == 3 else XN(0)
def w_L_N_A_fd(t: Nat, j: Nat) -> Real:
    return w_L_K0_a(w_L_N_A_n + t) if j < 3 else ZN(0) * w_L_K0_c(w_L_N_A_n + t) if j == 3 else XN(0)
def w_L_N_B_nD()->Nat: ...
w_L_N_B_n=w_L_N_B_nD()
def w_L_N_B_ndD()->Nat: ...
w_L_N_B_nd=w_L_N_B_ndD()
assert w_L_K1_n == w_L_N_B_n + w_L_N_B_nd # w_L_N_B tot
def w_L_N_B_f(t: Nat, j: Nat) -> Real:
    return w_L_K1_a(t) if j < 3 else -ZN(1) * w_L_K1_c(t) if j == 3 else XN(1)
def w_L_N_B_fd(t: Nat, j: Nat) -> Real:
    return w_L_K1_a(w_L_N_B_n + t) if j < 3 else ZN(1) * w_L_K1_c(w_L_N_B_n + t) if j == 3 else XN(1)
def w_L_N_C_nD()->Nat: ...
w_L_N_C_n=w_L_N_C_nD()
def w_L_N_C_ndD()->Nat: ...
w_L_N_C_nd=w_L_N_C_ndD()
assert w_L_K2_n == w_L_N_C_n + w_L_N_C_nd # w_L_N_C tot
def w_L_N_C_f(t: Nat, j: Nat) -> Real:
    return w_L_K2_a(t) if j < 3 else -ZN(2) * w_L_K2_c(t) if j == 3 else XN(2)
def w_L_N_C_fd(t: Nat, j: Nat) -> Real:
    return w_L_K2_a(w_L_N_C_n + t) if j < 3 else ZN(2) * w_L_K2_c(w_L_N_C_n + t) if j == 3 else XN(2)
w_L_N_U1_n = w_L_N_A_n + w_L_N_B_n
@table(w_L_N_U1_n, 5)
def w_L_N_U1_f(t: Nat, j: Nat) -> Real:
    return w_L_N_A_f(t, j) if t < w_L_N_A_n else w_L_N_B_f(t - w_L_N_A_n, j)
w_L_N_U_n = w_L_N_U1_n + w_L_N_C_n
@table(w_L_N_U_n, 5)
def w_L_N_U_f(t: Nat, j: Nat) -> Real:
    return w_L_N_U1_f(t, j) if t < w_L_N_U1_n else w_L_N_C_f(t - w_L_N_U1_n, j)
w_L_N_D1_n = w_L_N_A_nd + w_L_N_B_nd
@table(w_L_N_D1_n, 5)
def w_L_N_D1_f(t: Nat, j: Nat) -> Real:
    return w_L_N_A_fd(t, j) if t < w_L_N_A_nd else w_L_N_B_fd(t - w_L_N_A_nd, j)
w_L_N_D_n = w_L_N_D1_n + w_L_N_C_nd
@table(w_L_N_D_n, 5)
def w_L_N_D_f(t: Nat, j: Nat) -> Real:
    return w_L_N_D1_f(t, j) if t < w_L_N_D1_n else w_L_N_C_fd(t - w_L_N_D1_n, j)
w_L_N_c0 = -(4 * w_L_K0_c0 + 5 * w_L_K1_c0 + 16 * w_L_K2_c0)
w_L_tau = 1 - 8 * (4 * w_L_H0_eps + 5 * w_L_H1_eps + 16 * w_L_H2_eps)
def w_L_cVD()->Real: ...
w_L_cV=w_L_cVD()
def w_L_fc(t: Nat, j: Nat) -> Real:
    return w_L_cV * one(t, j) if j == 3 else one(t, j)
w_L_V1_n = w_L_N_U_n + w_M_nD
@table(w_L_V1_n, 5)
def w_L_V1_f(t: Nat, j: Nat) -> Real:
    return w_L_N_U_f(t, j) if t < w_L_N_U_n else w_M_fD(t - w_L_N_U_n, j)
w_L_V_n = w_L_V1_n + 1
@table(w_L_V_n, 5)
def w_L_V_f(t: Nat, j: Nat) -> Real:
    return w_L_V1_f(t, j) if t < w_L_V1_n else w_L_fc(t - w_L_V1_n, j)
def w_L_X_W_lg(j: Nat) -> Real:
    ...
assert all((0 < w_L_X_W_lg(j) for j in range(4))) and all((w_L_X_W_lg(d) < 2 * ex(psh(idn(p)), d) for p in range(nPr) for d in range(3))) # w_L_X_W ok
def w_L_X_W_om(t: Nat, j: Nat) -> Real:
    return -w_L_X_W_lg(j) if j < 3 else 1 / w_L_X_W_lg(3) if j == 3 else w_L_X_W_lg(4)
@table(1, 3)
def w_L_X_W_W_a(u: Nat, d: Nat) -> Real:
    return w_L_X_W_om(u, d) + one(u, d) + one(u, d)
@table(nSh, 1)
def w_L_X_W_W_b(s: Nat, u: Nat) -> Real:
    return 2 * w_L_X_W_om(u, 0) * (w_L_X_W_om(u, 4) - shX(s)) + 2 * one(u, 0) * (one(u, 4) - shX(s)) + 2 * one(u, 0) * (one(u, 4) - shX(s))
@table(nSh, 1)
def w_L_X_W_W_c(s: Nat, u: Nat) -> Real:
    return w_L_X_W_om(u, 3) * one(u, 3) * one(u, 3) * exp(-w_L_X_W_om(u, 0) * (shX(s) - w_L_X_W_om(u, 4)) ** 2 + -one(u, 0) * (shX(s) - one(u, 4)) ** 2 + -one(u, 0) * (shX(s) - one(u, 4)) ** 2)
w_L_X_W_W_ns_ = nSh0 if 1 < 24 else nSh0 - 10 if 100 < 1 and 1 < 200 else 0
def w_L_X_W_W_pre_0(s: Nat, t: Nat, u: Nat) -> Real:
    return w_L_X_W_W_c(s, u) * g0(0, pa(s, t, 0) + w_L_X_W_W_a(u, 0), pb(s, t, 0) + w_L_X_W_W_b(s, u)) * g0(1, pa(s, t, 1) + w_L_X_W_W_a(u, 1), pb(s, t, 1)) * sqrt(pi / (pa(s, t, 2) + w_L_X_W_W_a(u, 2)))
def w_L_X_W_W_pre_1(s:Nat,t:Nat,u:Nat)->Real: return w_L_X_W_W_pre_0(s,t,u) if s < w_L_X_W_W_ns_ and t < w_L_X_W_W_ns_ else 0
@table(w_L_X_W_W_ns_,w_L_X_W_W_ns_,1)
def w_L_X_W_W_pre_t(s:Nat,t:Nat,u:Nat)->Real: return w_L_X_W_W_pre_1(s,t,u)
def w_L_X_W_W_pre(s:Nat,t:Nat,u:Nat)->Real: return w_L_X_W_W_pre_t(s,t,u) if (s < w_L_X_W_W_ns_ and t < w_L_X_W_W_ns_) else w_L_X_W_W_pre_0(s,t,u)
def w_L_X_W_W_v(s: Nat, t: Nat, d: Nat, u: Nat) -> Real:
    return vr(d, pa(s, t, d) + w_L_X_W_W_a(u, d))
def w_L_X_W_W_h_0(s: Nat, t: Nat, d: Nat, n: Nat, u: Nat) -> Real:
    return w_L_X_W_W_pre(s, t, u) * He(n, w_L_X_W_W_v(s, t, d, u) * (pb(s, t, d) + w_L_X_W_W_b(s, u)), w_L_X_W_W_v(s, t, d, u)) if d == 0 else 0 if d == 2 and n % 2 == 1 else He(n, w_L_X_W_W_v(s, t, d, u) * pb(s, t, d), w_L_X_W_W_v(s, t, d, u))
def w_L_X_W_W_h_1(s:Nat,t:Nat,d:Nat,n:Nat,u:Nat)->Real: return w_L_X_W_W_h_0(s,t,d,n,u) if s < w_L_X_W_W_ns_ and t < w_L_X_W_W_ns_ and (n < shL(s) + shL(t) + 3) else 0
@table(w_L_X_W_W_ns_,w_L_X_W_W_ns_,3,19,1)
def w_L_X_W_W_h_t(s:Nat,t:Nat,d:Nat,n:Nat,u:Nat)->Real: return w_L_X_W_W_h_1(s,t,d,n,u)
def w_L_X_W_W_h(s:Nat,t:Nat,d:Nat,n:Nat,u:Nat)->Real: return w_L_X_W_W_h_t(s,t,d,n,u) if (s < w_L_X_W_W_ns_ and t < w_L_X_W_W_ns_ and (n < shL(s) + shL(t) + 3)) else w_L_X_W_W_h_0(s,t,d,n,u)
def w_L_X_W_W_nm_D()->Nat: ...
w_L_X_W_W_nm_=w_L_X_W_W_nm_D()
def w_L_X_W_W_mom_0(s: Nat, t: Nat, i: Nat, j: Nat, k: Nat) -> Real:
    return sum((w_L_X_W_W_h(s, t, 0, i, u) * w_L_X_W_W_h(s, t, 1, j, u) * w_L_X_W_W_h(s, t, 2, k, u) for u in range(1)))
def w_L_X_W_W_mom_1(s:Nat,t:Nat,i:Nat,j:Nat,k:Nat)->Real: return w_L_X_W_W_mom_0(s,t,i,j,k) if s < w_L_X_W_W_nm_ and t < w_L_X_W_W_nm_ and (i < 12) and (j < 14) and (k < 11) and (k % 2 == 0) and (i + j + k <= shL(s) + shL(t) + (4 if 1 == 1 else 2)) else 0
@table(w_L_X_W_W_nm_,w_L_X_W_W_nm_,12,14,11)
def w_L_X_W_W_mom_t(s:Nat,t:Nat,i:Nat,j:Nat,k:Nat)->Real: return w_L_X_W_W_mom_1(s,t,i,j,k)
def w_L_X_W_W_mom(s:Nat,t:Nat,i:Nat,j:Nat,k:Nat)->Real: return w_L_X_W_W_mom_t(s,t,i,j,k) if (s < w_L_X_W_W_nm_ and t < w_L_X_W_W_nm_ and (i < 12) and (j < 14) and (k < 11) and (k % 2 == 0) and (i + j + k <= shL(s) + shL(t) + (4 if 1 == 1 else 2))) else w_L_X_W_W_mom_0(s,t,i,j,k)
def w_L_X_W_W_el(s: Nat, i: Nat, j: Nat, k: Nat, t: Nat, x: Nat, y: Nat, z: Nat) -> Real:
    return 0 if (k + z) % 2 == 1 else sn(j, sum((bx(s, t, x, klo(s, t, x) + l) * w_L_X_W_W_mom(s, t, i + (klo(s, t, x) + l), j + y, k + z) for l in range(x + 1 - klo(s, t, x)))))
def w_L_X_W_W_e(p: Nat, q: Nat) -> Real:
    return w_L_X_W_W_el(psh(p), pw(p, 0), pw(p, 1), pw(p, 2), psh(q), pw(q, 0), pw(q, 1), pw(q, 2))
def w_L_X_W_W_te(p: Nat, q: Nat) -> Real:
    return sum((tco(p, j) * w_L_X_W_W_el(psh(p), tw(p, j, 0), tw(p, j, 1), tw(p, j, 2), psh(q), pw(q, 0), pw(q, 1), pw(q, 2)) for j in range(10)))
def w_L_X_W_W_tet(p: Nat, q: Nat) -> Real:
    return sum((tco(p, j) * sum((tco(q, k) * w_L_X_W_W_el(psh(p), tw(p, j, 0), tw(p, j, 1), tw(p, j, 2), psh(q), tw(q, k, 0), tw(q, k, 1), tw(q, k, 2)) for k in range(10))) for j in range(10)))
@table(nPr, nPr)
def w_L_X_W_So(p: Nat, q: Nat) -> Real:
    return w_L_X_W_W_e(idn(p), idn(q))
@table(nPr, nPr)
def w_L_X_W_To(p: Nat, q: Nat) -> Real:
    return w_L_X_W_W_te(idn(q), idn(p))
@table(nPr, nPr)
def w_L_X_W_T0(p: Nat, q: Nat) -> Real:
    return w_L_X_W_W_tet(idn(p), idn(q)) if q <= p else w_O_P_te(idn(p), idn(q))
def w_L_X_W_TT(p: Nat, q: Nat) -> Real:
    return w_L_X_W_T0(p, q) if q <= p else w_L_X_W_T0(q, p)
def w_L_X_W_Te(p: Nat, q: Nat) -> Real:
    return w_L_X_W_T0(p, q) if p < q else w_L_X_W_T0(q, p) if q < p else w_O_P_te(idn(p), idn(q))
def w_L_X_fw(t: Nat, j: Nat) -> Real:
    return -1 * w_L_X_W_lg(j) if j == 3 else w_L_X_W_lg(j)
def w_L_X_d1(t: Nat, j: Nat) -> Real:
    return -5 * w_L_N_D_f(t, j) if j == 3 else w_L_N_D_f(t, j)
def w_L_X_d2(t: Nat, j: Nat) -> Real:
    return 1.25 * w_L_N_D_f(t, j) if j == 3 else w_L_N_D_f(t, j)
assert all((0 <= w_L_N_D_f(t, j) for t in range(w_L_N_D_n) for j in range(4))) # w_L_X ok
w_L_X_U_n = w_L_V_n + 1
@table(w_L_X_U_n, 5)
def w_L_X_U_f(t: Nat, j: Nat) -> Real:
    return w_L_V_f(t, j) if t < w_L_V_n else w_L_X_fw(t - w_L_V_n, j)
w_L_X_U1_n = w_L_X_U_n + w_L_N_D_n
@table(w_L_X_U1_n, 5)
def w_L_X_U1_f(t: Nat, j: Nat) -> Real:
    return w_L_X_U_f(t, j) if t < w_L_X_U_n else w_L_X_d1(t - w_L_X_U_n, j)
w_L_X_U2_n = w_L_X_U_n + w_L_N_D_n
@table(w_L_X_U2_n, 5)
def w_L_X_U2_f(t: Nat, j: Nat) -> Real:
    return w_L_X_U_f(t, j) if t < w_L_X_U_n else w_L_X_d2(t - w_L_X_U_n, j)
def w_L_X_A_C_nD()->Nat: ...
w_L_X_A_C_n=w_L_X_A_C_nD()
def w_L_X_A_C_nvD()->Nat: ...
w_L_X_A_C_nv=w_L_X_A_C_nvD()
def w_L_X_A_C_nkD()->Nat: ...
w_L_X_A_C_nk=w_L_X_A_C_nkD()
def w_L_X_A_C_ED()->Real: ...
w_L_X_A_C_E=w_L_X_A_C_ED()
def w_L_X_A_C_c(m: Nat, d: Nat) -> Real:
    ...
def w_L_X_A_C_lv(m: Nat) -> Nat:
    ...
def w_L_X_A_C_t_(l: Nat) -> Real:
    ...
def w_L_X_A_C_w_(m: Nat) -> Real:
    ...
def w_L_X_A_C_s(k: Nat) -> Real:
    ...
def w_L_X_A_C_t(m: Nat) -> Real:
    return pos(w_L_X_A_C_t_(w_L_X_A_C_lv(m)))
@table(w_L_X_A_C_n)
def w_L_X_A_C_a(m: Nat) -> Real:
    return hka(w_L_X_A_C_t(m))
@table(w_L_X_A_C_n)
def w_L_X_A_C_b(m: Nat) -> Real:
    return hkz(w_L_X_A_C_t(m))
@table(w_L_X_A_C_n)
def w_L_X_A_C_A(m: Nat) -> Real:
    return hkA(w_L_X_A_C_t(m))
assert w_L_X_A_C_E <= 0.65 and w_L_X_A_C_s(0) == 0 and all((w_L_X_A_C_s(k) <= w_L_X_A_C_s(k + 1) for k in range(w_L_X_A_C_nk))) and all((w_L_X_A_C_b(m) <= w_L_X_A_C_a(m) for m in range(w_L_X_A_C_n))) # w_L_X_A_C ok
def w_L_X_A_C_c1(m: Nat) -> Real:
    return pos(w_L_X_A_C_w_(m)) * (1 + 0.9 / w_L_X_A_C_a(m) + (1 + w_L_X_A_C_a(m) / 0.9) * 0.4225 / w_L_X_A_C_a(m) ** 2)
def w_L_X_A_C_c2(m: Nat) -> Real:
    return pos(w_L_X_A_C_w_(m)) * (w_L_X_A_C_b(m) - (1 + w_L_X_A_C_a(m) / 0.9) * 0.4225 / w_L_X_A_C_a(m))
@table(w_L_X_A_C_n)
def w_L_X_A_C_D(m: Nat) -> Real:
    return pos(w_L_X_A_C_w_(m)) * (w_L_X_A_C_b(m) / (sqrt(pi / w_L_X_A_C_a(m)) * (sqrt(pi / w_L_X_A_C_a(m)) * sqrt(pi / w_L_X_A_C_b(m))))) / (4 * w_L_X_A_C_A(m) ** 2)
def w_L_X_A_C_sk(k: Nat) -> Real:
    return w_L_X_A_C_s(k // 2) if k % 2 == 0 else (w_L_X_A_C_s(k // 2) + w_L_X_A_C_s(k // 2 + 1)) / 2
def w_L_X_A_C_wq(k: Nat) -> Real:
    return (w_L_X_A_C_s(k // 2) - w_L_X_A_C_s(k // 2 - 1)) / 6 + ((w_L_X_A_C_s(k // 2 + 1) - w_L_X_A_C_s(k // 2)) / 6 if k // 2 < w_L_X_A_C_nk else 10000) if k % 2 == 0 else 2 / 3 * (w_L_X_A_C_s(k // 2 + 1) - w_L_X_A_C_s(k // 2))
@table(w_L_X_A_C_nv, w_L_X_A_C_nv, 2 * w_L_X_A_C_nk + 1, 3)
def w_L_X_A_C_kt(l: Nat, o: Nat, k: Nat, j: Nat) -> Real:
    x = pos(w_L_X_A_C_t_(l)) + pos(w_L_X_A_C_t_(o)) + w_L_X_A_C_sk(k)
    return hka(x) if j == 0 else hkz(x) if j == 1 else w_L_X_A_C_wq(k) * exp(w_L_X_A_C_E * w_L_X_A_C_sk(k)) * hkA(x)
def w_L_X_A_C_ko_0(m: Nat, o: Nat, e: Nat, f: Nat) -> Real:
    r = (w_L_X_A_C_c(m, 0) - w_L_X_A_C_c(o, 0)) ** 2 + (w_L_X_A_C_c(m, 1) - sn(e, w_L_X_A_C_c(o, 1))) ** 2
    z = (w_L_X_A_C_c(m, 2) - sn(f, w_L_X_A_C_c(o, 2))) ** 2
    return sum((w_L_X_A_C_kt(w_L_X_A_C_lv(m), w_L_X_A_C_lv(o), k, 2) * exp(-(w_L_X_A_C_kt(w_L_X_A_C_lv(m), w_L_X_A_C_lv(o), k, 0) * r + w_L_X_A_C_kt(w_L_X_A_C_lv(m), w_L_X_A_C_lv(o), k, 1) * z)) for k in range(2 * w_L_X_A_C_nk + 1)))
def w_L_X_A_C_ko_1(m:Nat,o:Nat,e:Nat,f:Nat)->Real: return w_L_X_A_C_ko_0(m,o,e,f) if o <= m else 0
@table(w_L_X_A_C_n,w_L_X_A_C_n,2,2)
def w_L_X_A_C_ko_t(m:Nat,o:Nat,e:Nat,f:Nat)->Real: return w_L_X_A_C_ko_1(m,o,e,f)
def w_L_X_A_C_ko(m:Nat,o:Nat,e:Nat,f:Nat)->Real: return w_L_X_A_C_ko_t(m,o,e,f) if (o <= m) else w_L_X_A_C_ko_0(m,o,e,f)
def w_L_X_A_C_tg(i: Nat, j: Nat, e: Nat) -> Real:
    x = 0.65 * (sn(e, w_L_X_A_C_c(j // 2, 1)) * w_L_X_A_C_c(i // 2, 0) - w_L_X_A_C_c(j // 2, 0) * w_L_X_A_C_c(i // 2, 1))
    return sn(e * (j % 2), cos(x) if i % 2 == j % 2 else sn(j % 2, sin(x)))
def w_L_X_A_C_K(q: Nat, i: Nat, j: Nat) -> Real:
    return 4 * sum((w_L_X_A_C_tg(i, j, e) * sum((sn(q * f, w_L_X_A_C_ko(i // 2, j // 2, e, f)) for f in range(2))) for e in range(2)))
def w_L_X_A_C_F_0(m: Nat, h: Nat, d: Nat, k: Nat, o: Nat) -> Real:
    u = w_L_X_A_C_c(m, 0) - shX(h)
    return cgi(0, w_L_X_A_C_a(m) + ex(h, 0), 2 * w_L_X_A_C_a(m) * u, -0.65 * w_L_X_A_C_c(m, 1), -w_L_X_A_C_a(m) * u ** 2, -0.65 * w_L_X_A_C_c(m, 1) * shX(h), k, o) if d == 0 else cgi(1, w_L_X_A_C_a(m) + ex(h, 1), 2 * w_L_X_A_C_a(m) * w_L_X_A_C_c(m, 1), 0.65 * u, -w_L_X_A_C_a(m) * w_L_X_A_C_c(m, 1) ** 2, 0, k, o) if d == 1 else cgi(2, w_L_X_A_C_b(m) + ex(h, 2), 2 * w_L_X_A_C_b(m) * w_L_X_A_C_c(m, 2), 0, -w_L_X_A_C_b(m) * w_L_X_A_C_c(m, 2) ** 2, 0, k, o)
def w_L_X_A_C_F_1(m:Nat,h:Nat,d:Nat,k:Nat,o:Nat)->Real: return w_L_X_A_C_F_0(m,h,d,k,o) if k <= shL(h) else 0
@table(w_L_X_A_C_n,nSh0,3,9,2)
def w_L_X_A_C_F_t(m:Nat,h:Nat,d:Nat,k:Nat,o:Nat)->Real: return w_L_X_A_C_F_1(m,h,d,k,o)
def w_L_X_A_C_F(m:Nat,h:Nat,d:Nat,k:Nat,o:Nat)->Real: return w_L_X_A_C_F_t(m,h,d,k,o) if (k <= shL(h)) else w_L_X_A_C_F_0(m,h,d,k,o)
def w_L_X_A_C_g(i: Nat, p: Nat) -> Real:

    def x(d: Nat, o: Nat) -> Real:
        return w_L_X_A_C_F(i // 2, psh(p), d, pw(p, d), o)
    return 4 * w_L_X_A_C_A(i // 2) * x(2, 0) * (x(0, 0) * x(1, 0) - x(0, 1) * x(1, 1) if i % 2 == 0 else x(0, 0) * x(1, 1) + x(0, 1) * x(1, 0))
def w_L_X_A_rsD()->Real: ...
w_L_X_A_rs=w_L_X_A_rsD()
def w_L_X_A_nD()->Nat: ...
w_L_X_A_n=w_L_X_A_nD()
def w_L_X_A_r0D()->Nat: ...
w_L_X_A_r0=w_L_X_A_r0D()
def w_L_X_A_o1D()->Nat: ...
w_L_X_A_o1=w_L_X_A_o1D()
def w_L_X_A_o2D()->Nat: ...
w_L_X_A_o2=w_L_X_A_o2D()
w_L_X_A_np = w_L_X_A_o1 + nPr + w_L_X_A_o2
w_L_X_A_ne = w_L_X_A_o1 + nEv
def w_L_X_A_gp(p: Nat) -> Nat:
    return nPr + p if p < w_L_X_A_o1 else p - w_L_X_A_o1 if p < w_L_X_A_o1 + nPr else p
def w_L_X_A_W_lg(j: Nat) -> Real:
    ...
assert all((0 < w_L_X_A_W_lg(j) for j in range(4))) and all((w_L_X_A_W_lg(d) < 2 * ex(psh(w_L_X_A_gp(p)), d) for p in range(w_L_X_A_np) for d in range(3))) # w_L_X_A_W ok
def w_L_X_A_W_om(t: Nat, j: Nat) -> Real:
    return -w_L_X_A_W_lg(j) if j < 3 else 1 / w_L_X_A_W_lg(3) if j == 3 else w_L_X_A_W_lg(4)
@table(1, 3)
def w_L_X_A_W_W_a(u: Nat, d: Nat) -> Real:
    return w_L_X_A_W_om(u, d) + one(u, d) + one(u, d)
@table(nSh, 1)
def w_L_X_A_W_W_b(s: Nat, u: Nat) -> Real:
    return 2 * w_L_X_A_W_om(u, 0) * (w_L_X_A_W_om(u, 4) - shX(s)) + 2 * one(u, 0) * (one(u, 4) - shX(s)) + 2 * one(u, 0) * (one(u, 4) - shX(s))
@table(nSh, 1)
def w_L_X_A_W_W_c(s: Nat, u: Nat) -> Real:
    return w_L_X_A_W_om(u, 3) * one(u, 3) * one(u, 3) * exp(-w_L_X_A_W_om(u, 0) * (shX(s) - w_L_X_A_W_om(u, 4)) ** 2 + -one(u, 0) * (shX(s) - one(u, 4)) ** 2 + -one(u, 0) * (shX(s) - one(u, 4)) ** 2)
w_L_X_A_W_W_ns_ = nSh0 if 1 < 24 else nSh0 - 10 if 100 < 1 and 1 < 200 else 0
def w_L_X_A_W_W_pre_0(s: Nat, t: Nat, u: Nat) -> Real:
    return w_L_X_A_W_W_c(s, u) * g0(0, pa(s, t, 0) + w_L_X_A_W_W_a(u, 0), pb(s, t, 0) + w_L_X_A_W_W_b(s, u)) * g0(1, pa(s, t, 1) + w_L_X_A_W_W_a(u, 1), pb(s, t, 1)) * sqrt(pi / (pa(s, t, 2) + w_L_X_A_W_W_a(u, 2)))
def w_L_X_A_W_W_pre_1(s:Nat,t:Nat,u:Nat)->Real: return w_L_X_A_W_W_pre_0(s,t,u) if s < w_L_X_A_W_W_ns_ and t < w_L_X_A_W_W_ns_ else 0
@table(w_L_X_A_W_W_ns_,w_L_X_A_W_W_ns_,1)
def w_L_X_A_W_W_pre_t(s:Nat,t:Nat,u:Nat)->Real: return w_L_X_A_W_W_pre_1(s,t,u)
def w_L_X_A_W_W_pre(s:Nat,t:Nat,u:Nat)->Real: return w_L_X_A_W_W_pre_t(s,t,u) if (s < w_L_X_A_W_W_ns_ and t < w_L_X_A_W_W_ns_) else w_L_X_A_W_W_pre_0(s,t,u)
def w_L_X_A_W_W_v(s: Nat, t: Nat, d: Nat, u: Nat) -> Real:
    return vr(d, pa(s, t, d) + w_L_X_A_W_W_a(u, d))
def w_L_X_A_W_W_h_0(s: Nat, t: Nat, d: Nat, n: Nat, u: Nat) -> Real:
    return w_L_X_A_W_W_pre(s, t, u) * He(n, w_L_X_A_W_W_v(s, t, d, u) * (pb(s, t, d) + w_L_X_A_W_W_b(s, u)), w_L_X_A_W_W_v(s, t, d, u)) if d == 0 else 0 if d == 2 and n % 2 == 1 else He(n, w_L_X_A_W_W_v(s, t, d, u) * pb(s, t, d), w_L_X_A_W_W_v(s, t, d, u))
def w_L_X_A_W_W_h_1(s:Nat,t:Nat,d:Nat,n:Nat,u:Nat)->Real: return w_L_X_A_W_W_h_0(s,t,d,n,u) if s < w_L_X_A_W_W_ns_ and t < w_L_X_A_W_W_ns_ and (n < shL(s) + shL(t) + 3) else 0
@table(w_L_X_A_W_W_ns_,w_L_X_A_W_W_ns_,3,19,1)
def w_L_X_A_W_W_h_t(s:Nat,t:Nat,d:Nat,n:Nat,u:Nat)->Real: return w_L_X_A_W_W_h_1(s,t,d,n,u)
def w_L_X_A_W_W_h(s:Nat,t:Nat,d:Nat,n:Nat,u:Nat)->Real: return w_L_X_A_W_W_h_t(s,t,d,n,u) if (s < w_L_X_A_W_W_ns_ and t < w_L_X_A_W_W_ns_ and (n < shL(s) + shL(t) + 3)) else w_L_X_A_W_W_h_0(s,t,d,n,u)
def w_L_X_A_W_W_nm_D()->Nat: ...
w_L_X_A_W_W_nm_=w_L_X_A_W_W_nm_D()
def w_L_X_A_W_W_mom_0(s: Nat, t: Nat, i: Nat, j: Nat, k: Nat) -> Real:
    return sum((w_L_X_A_W_W_h(s, t, 0, i, u) * w_L_X_A_W_W_h(s, t, 1, j, u) * w_L_X_A_W_W_h(s, t, 2, k, u) for u in range(1)))
def w_L_X_A_W_W_mom_1(s:Nat,t:Nat,i:Nat,j:Nat,k:Nat)->Real: return w_L_X_A_W_W_mom_0(s,t,i,j,k) if s < w_L_X_A_W_W_nm_ and t < w_L_X_A_W_W_nm_ and (i < 12) and (j < 14) and (k < 11) and (k % 2 == 0) and (i + j + k <= shL(s) + shL(t) + (4 if 1 == 1 else 2)) else 0
@table(w_L_X_A_W_W_nm_,w_L_X_A_W_W_nm_,12,14,11)
def w_L_X_A_W_W_mom_t(s:Nat,t:Nat,i:Nat,j:Nat,k:Nat)->Real: return w_L_X_A_W_W_mom_1(s,t,i,j,k)
def w_L_X_A_W_W_mom(s:Nat,t:Nat,i:Nat,j:Nat,k:Nat)->Real: return w_L_X_A_W_W_mom_t(s,t,i,j,k) if (s < w_L_X_A_W_W_nm_ and t < w_L_X_A_W_W_nm_ and (i < 12) and (j < 14) and (k < 11) and (k % 2 == 0) and (i + j + k <= shL(s) + shL(t) + (4 if 1 == 1 else 2))) else w_L_X_A_W_W_mom_0(s,t,i,j,k)
def w_L_X_A_W_W_el(s: Nat, i: Nat, j: Nat, k: Nat, t: Nat, x: Nat, y: Nat, z: Nat) -> Real:
    return 0 if (k + z) % 2 == 1 else sn(j, sum((bx(s, t, x, klo(s, t, x) + l) * w_L_X_A_W_W_mom(s, t, i + (klo(s, t, x) + l), j + y, k + z) for l in range(x + 1 - klo(s, t, x)))))
def w_L_X_A_W_W_e(p: Nat, q: Nat) -> Real:
    return w_L_X_A_W_W_el(psh(p), pw(p, 0), pw(p, 1), pw(p, 2), psh(q), pw(q, 0), pw(q, 1), pw(q, 2))
def w_L_X_A_W_W_te(p: Nat, q: Nat) -> Real:
    return sum((tco(p, j) * w_L_X_A_W_W_el(psh(p), tw(p, j, 0), tw(p, j, 1), tw(p, j, 2), psh(q), pw(q, 0), pw(q, 1), pw(q, 2)) for j in range(10)))
def w_L_X_A_W_W_tet(p: Nat, q: Nat) -> Real:
    return sum((tco(p, j) * sum((tco(q, k) * w_L_X_A_W_W_el(psh(p), tw(p, j, 0), tw(p, j, 1), tw(p, j, 2), psh(q), tw(q, k, 0), tw(q, k, 1), tw(q, k, 2)) for k in range(10))) for j in range(10)))
@table(w_L_X_A_np, w_L_X_A_np)
def w_L_X_A_W_So(p: Nat, q: Nat) -> Real:
    return w_L_X_A_W_W_e(w_L_X_A_gp(p), w_L_X_A_gp(q))
@table(w_L_X_A_np, w_L_X_A_np)
def w_L_X_A_W_To(p: Nat, q: Nat) -> Real:
    return w_L_X_A_W_W_te(w_L_X_A_gp(q), w_L_X_A_gp(p))
@table(w_L_X_A_np, w_L_X_A_np)
def w_L_X_A_W_T0(p: Nat, q: Nat) -> Real:
    return w_L_X_A_W_W_tet(w_L_X_A_gp(p), w_L_X_A_gp(q)) if q <= p else w_O_P_te(w_L_X_A_gp(p), w_L_X_A_gp(q))
def w_L_X_A_W_TT(p: Nat, q: Nat) -> Real:
    return w_L_X_A_W_T0(p, q) if q <= p else w_L_X_A_W_T0(q, p)
def w_L_X_A_W_Te(p: Nat, q: Nat) -> Real:
    return w_L_X_A_W_T0(p, q) if p < q else w_L_X_A_W_T0(q, p) if q < p else w_O_P_te(w_L_X_A_gp(p), w_L_X_A_gp(q))
def w_L_X_A_th(r: Nat, p: Nat) -> Real:
    ...
def w_L_X_A_el(r: Nat, p: Nat) -> Real:
    ...
def w_L_X_A_be(r: Nat) -> Real:
    ...
def w_L_X_A_lo(r: Nat) -> Nat:
    return 0 if r < w_L_X_A_r0 else w_L_X_A_ne
def w_L_X_A_hi(r: Nat) -> Nat:
    return w_L_X_A_ne if r < w_L_X_A_r0 else w_L_X_A_np
def w_L_X_A_zl(p: Nat) -> Nat:
    return 0 if p < w_L_X_A_ne else w_L_X_A_ne
def w_L_X_A_zh(p: Nat) -> Nat:
    return w_L_X_A_ne if p < w_L_X_A_ne else w_L_X_A_np
assert 0 < w_L_X_A_rs and w_L_X_A_r0 <= w_L_X_A_n and all((pw(w_L_X_A_gp(p), 2) % 2 == (0 if p < w_L_X_A_ne else 1) for p in range(w_L_X_A_np))) # w_L_X_A ok
w_L_X_A_E = w_L_X_A_C_E - 0.0001
@table(w_L_X_A_n, w_L_X_A_np)
def w_L_X_A_x(r: Nat, p: Nat) -> Real:
    return w_L_X_A_E * w_L_X_A_th(r, p) + w_L_X_A_be(r) * (w_L_X_A_el(r, p - w_L_X_A_o1) if w_L_X_A_o1 <= p and p < w_L_X_A_o1 + nPr else 0)
@table(w_L_X_A_np, w_L_X_A_np)
def w_L_X_A_B(p: Nat, q: Nat) -> Real:
    return w_L_X_A_W_Te(p, q) - w_L_X_A_E * w_O_S(w_L_X_A_gp(p), w_L_X_A_gp(q)) + w_L_X_A_W_TT(p, q)
assert all((w_L_X_A_hi(i) <= w_L_X_A_np and all((w_L_X_A_lo(i) <= l and l < w_L_X_A_hi(i) or w_L_X_A_th(i, l) == 0 for l in range(w_L_X_A_np))) for i in range(w_L_X_A_n))) # w_L_X_A_R_Y1 za
assert all((w_L_X_A_zl(j) <= l and l < w_L_X_A_zh(j) or w_L_X_A_B(j, l) == 0 for j in range(w_L_X_A_np) for l in range(w_L_X_A_np))) # w_L_X_A_R_Y1 zb
@table(w_L_X_A_n, w_L_X_A_np)
def w_L_X_A_R_Y1_C(i: Nat, j: Nat) -> Real:
    o = max(w_L_X_A_lo(i), w_L_X_A_zl(j))
    return sum((w_L_X_A_th(i, o + l) * w_L_X_A_B(j, o + l) for l in range(min(w_L_X_A_hi(i), w_L_X_A_zh(j)) - o)))
assert all((w_L_X_A_hi(i) <= w_L_X_A_np and all((w_L_X_A_lo(i) <= l and l < w_L_X_A_hi(i) or w_L_X_A_th(i, l) == 0 for l in range(w_L_X_A_np))) for i in range(w_L_X_A_n))) # w_L_X_A_R_Y2 za
assert all((w_L_X_A_zl(j) <= l and l < w_L_X_A_zh(j) or w_L_X_A_W_To(j, l) == 0 for j in range(w_L_X_A_np) for l in range(w_L_X_A_np))) # w_L_X_A_R_Y2 zb
@table(w_L_X_A_n, w_L_X_A_np)
def w_L_X_A_R_Y2_C(i: Nat, j: Nat) -> Real:
    o = max(w_L_X_A_lo(i), w_L_X_A_zl(j))
    return sum((w_L_X_A_th(i, o + l) * w_L_X_A_W_To(j, o + l) for l in range(min(w_L_X_A_hi(i), w_L_X_A_zh(j)) - o)))
assert all((w_L_X_A_hi(i) <= w_L_X_A_np and all((w_L_X_A_lo(i) <= l and l < w_L_X_A_hi(i) or w_L_X_A_x(i, l) == 0 for l in range(w_L_X_A_np))) for i in range(w_L_X_A_n))) # w_L_X_A_R_Y3 za
assert all((w_L_X_A_zl(j) <= l and l < w_L_X_A_zh(j) or w_L_X_A_W_So(j, l) == 0 for j in range(w_L_X_A_np) for l in range(w_L_X_A_np))) # w_L_X_A_R_Y3 zb
@table(w_L_X_A_n, w_L_X_A_np)
def w_L_X_A_R_Y3_C(i: Nat, j: Nat) -> Real:
    o = max(w_L_X_A_lo(i), w_L_X_A_zl(j))
    return sum((w_L_X_A_x(i, o + l) * w_L_X_A_W_So(j, o + l) for l in range(min(w_L_X_A_hi(i), w_L_X_A_zh(j)) - o)))
@table(w_L_X_A_n, w_L_X_A_np)
def w_L_X_A_R_y(s: Nat, p: Nat) -> Real:
    return w_L_X_A_R_Y3_C(s, p) - 2 * w_L_X_A_R_Y2_C(s, p)
assert all((w_L_X_A_hi(i) <= w_L_X_A_np and all((w_L_X_A_lo(i) <= l and l < w_L_X_A_hi(i) or w_L_X_A_th(i, l) == 0 for l in range(w_L_X_A_np))) for i in range(w_L_X_A_n))) # w_L_X_A_R_G1 za
assert all((w_L_X_A_lo(j) <= l and l < w_L_X_A_hi(j) or w_L_X_A_R_Y1_C(j, l) == 0 for j in range(w_L_X_A_n) for l in range(w_L_X_A_np))) # w_L_X_A_R_G1 zb
@table(w_L_X_A_n, w_L_X_A_n)
def w_L_X_A_R_G1_C(i: Nat, j: Nat) -> Real:
    o = max(w_L_X_A_lo(i), w_L_X_A_lo(j))
    return sum((w_L_X_A_th(i, o + l) * w_L_X_A_R_Y1_C(j, o + l) for l in range(min(w_L_X_A_hi(i), w_L_X_A_hi(j)) - o)))
assert all((w_L_X_A_hi(i) <= w_L_X_A_np and all((w_L_X_A_lo(i) <= l and l < w_L_X_A_hi(i) or w_L_X_A_x(i, l) == 0 for l in range(w_L_X_A_np))) for i in range(w_L_X_A_n))) # w_L_X_A_R_G2 za
assert all((w_L_X_A_lo(j) <= l and l < w_L_X_A_hi(j) or w_L_X_A_R_y(j, l) == 0 for j in range(w_L_X_A_n) for l in range(w_L_X_A_np))) # w_L_X_A_R_G2 zb
@table(w_L_X_A_n, w_L_X_A_n)
def w_L_X_A_R_G2_C(i: Nat, j: Nat) -> Real:
    o = max(w_L_X_A_lo(i), w_L_X_A_lo(j))
    return sum((w_L_X_A_x(i, o + l) * w_L_X_A_R_y(j, o + l) for l in range(min(w_L_X_A_hi(i), w_L_X_A_hi(j)) - o)))
def w_L_X_A_R_G(r: Nat, s: Nat) -> Real:
    return w_L_X_A_R_G1_C(r, s) + w_L_X_A_R_G2_C(r, s)
assert psd(w_L_X_A_n, lambda r, s: kd(r, s) * (1 - w_L_X_A_be(r) ** 2) - w_L_X_A_R_G(r, s)) # w_L_X_A pN
@table(w_L_X_A_C_n * 2, w_L_X_A_np)
def w_L_X_A_g(i: Nat, p: Nat) -> Real:
    return w_L_X_A_C_g(i, w_L_X_A_gp(p))
@table(w_L_X_A_C_n * 2, w_L_X_A_n)
def w_L_X_A_G(i: Nat, r: Nat) -> Real:
    return sum((w_L_X_A_th(r, w_L_X_A_lo(r) + p) * w_L_X_A_g(i, w_L_X_A_lo(r) + p) for p in range(w_L_X_A_hi(r) - w_L_X_A_lo(r))))
assert all((psd(w_L_X_A_C_n * 2, lambda i, j: 0 if i < j else (2 - kd(i, j)) * (kd(i, j) * (1 / w_L_X_A_C_D(i // 2)) - w_L_X_A_C_K(q, i, j) + sum((w_L_X_A_G(i, q * w_L_X_A_r0 + r) * w_L_X_A_G(j, q * w_L_X_A_r0 + r) for r in range((w_L_X_A_r0 if q == 0 else w_L_X_A_n) - q * w_L_X_A_r0))))) for q in range(2))) # w_L_X_A pK
w_L_X_A_e1 = w_L_tau - w_L_X_A_rs
def w_L_X_A_c1(m: Nat) -> Real:
    return -w_L_X_A_rs * w_L_X_A_C_c1(m)
def w_L_X_A_K1_nlD()->Nat: ...
w_L_X_A_K1_nl=w_L_X_A_K1_nlD()
def w_L_X_A_K1_rtD()->Nat: ...
w_L_X_A_K1_rt=w_L_X_A_K1_rtD()
def w_L_X_A_K1_RD()->Real: ...
w_L_X_A_K1_R=w_L_X_A_K1_RD()
def w_L_X_A_K1_lo(i: Nat, d: Nat) -> Real:
    ...
def w_L_X_A_K1_hi(i: Nat, d: Nat) -> Real:
    ...
def w_L_X_A_K1_ch(i: Nat, e: Nat) -> Nat:
    ...
def w_L_X_A_K1_ng(l: Nat, d: Nat) -> Nat:
    ...
def w_L_X_A_K1_thr(l: Nat) -> Real:
    ...
w_L_X_A_K1_n = w_L_X_A_C_n + 0
@table(w_L_X_A_K1_n)
def w_L_X_A_K1_co(t: Nat) -> Real:
    return w_L_X_A_c1(t) / 2 if t < w_L_X_A_C_n else one(t - w_L_X_A_C_n, 3) / 8
@table(w_L_X_A_K1_n, 3)
def w_L_X_A_K1_a(t: Nat, d: Nat) -> Real:
    return (w_L_X_A_C_a(t) if d < 2 else w_L_X_A_C_b(t)) if t < w_L_X_A_C_n else one(t - w_L_X_A_C_n, d)
@table(w_L_X_A_K1_n, 3, 2)
def w_L_X_A_K1_cc(t: Nat, d: Nat, e: Nat) -> Real:
    return (w_L_X_A_C_c(t, d) if d == 0 else sn(e, w_L_X_A_C_c(t, d))) if t < w_L_X_A_C_n else cen(one(t - w_L_X_A_C_n, 4), d)
assert all((0 <= w_L_X_A_K1_a(t, d) for t in range(w_L_X_A_K1_n) for d in range(3))) # w_L_X_A_K1 apos
assert all((0 <= w_L_X_A_e1 + sum((min(w_L_X_A_K1_co(t), 0) * (4 * sum((exp(-w_L_X_A_K1_a(t, d) * max(0, w_L_X_A_K1_R - abs(w_L_X_A_K1_cc(t, d, e))) ** 2) for e in range(2)))) for t in range(w_L_X_A_K1_n))) for d in range(3))) # w_L_X_A_K1 outer
assert all((w_L_X_A_K1_lo(w_L_X_A_K1_rt, d) <= cen(-w_L_X_A_K1_R, d) and w_L_X_A_K1_R <= w_L_X_A_K1_hi(w_L_X_A_K1_rt, d) for d in range(3))) # w_L_X_A_K1 root
assert all((i < w_L_X_A_K1_nl or (w_L_X_A_K1_ch(i, 0) < i and w_L_X_A_K1_ch(i, 1) < i and all((w_L_X_A_K1_lo(w_L_X_A_K1_ch(i, 0), d) <= w_L_X_A_K1_lo(i, d) and w_L_X_A_K1_hi(i, d) <= w_L_X_A_K1_hi(w_L_X_A_K1_ch(i, 1), d) and (d == w_L_X_A_K1_ch(i, 2) and w_L_X_A_K1_lo(w_L_X_A_K1_ch(i, 1), d) <= w_L_X_A_K1_hi(w_L_X_A_K1_ch(i, 0), d) or (w_L_X_A_K1_lo(w_L_X_A_K1_ch(i, 1), d) <= w_L_X_A_K1_lo(i, d) and w_L_X_A_K1_hi(i, d) <= w_L_X_A_K1_hi(w_L_X_A_K1_ch(i, 0), d))) for d in range(3)))) for i in range(w_L_X_A_K1_rt + 1))) # w_L_X_A_K1 tree
def w_L_X_A_K1_bad(l: Nat) -> Nat:

    @table(w_L_X_A_K1_n)
    def sup(t: Nat) -> Real:
        return 8 * exp(sum((-w_L_X_A_K1_a(t, d) * max(0, min(max(w_L_X_A_K1_lo(l, d) - w_L_X_A_K1_cc(t, d, 0), w_L_X_A_K1_cc(t, d, 0) - w_L_X_A_K1_hi(l, d)), max(w_L_X_A_K1_lo(l, d) - w_L_X_A_K1_cc(t, d, 1), w_L_X_A_K1_cc(t, d, 1) - w_L_X_A_K1_hi(l, d)))) ** 2 for d in range(3))))

    @table(w_L_X_A_K1_n)
    def fl(t: Nat) -> Nat:
        return 1 if w_L_X_A_K1_thr(l) < abs(w_L_X_A_K1_co(t)) * sup(t) else 0

    @table(w_L_X_A_K1_n // 32 + 1)
    def cb(t: Nat) -> Nat:
        return sum((fl(u) for u in range(32 * t)))

    @table(w_L_X_A_K1_n + 1)
    def ct(t: Nat) -> Nat:
        return cb(t // 32) + sum((fl(t - 1 - u) for u in range(t % 32)))
    m = ct(w_L_X_A_K1_n)

    @table(m)
    def ix(k: Nat) -> Nat:
        return sum((1 if ct(t + 1) <= k else 0 for t in range(w_L_X_A_K1_n)))

    @table(3)
    def h(d: Nat) -> Real:
        return (w_L_X_A_K1_hi(l, d) - w_L_X_A_K1_lo(l, d)) / (real(w_L_X_A_K1_ng(l, d)) + 1)

    def q(e: Real, x: Real, t: Nat, d: Nat) -> Real:
        return exp(-e * x ** 2 + (e * h(d) ** 2 / 4 if w_L_X_A_K1_co(t) < 0 else -(e * h(d) * (2 * abs(x) + h(d))) ** 2 / 8))

    @table(3, max(w_L_X_A_K1_ng(l, 0), max(w_L_X_A_K1_ng(l, 1), w_L_X_A_K1_ng(l, 2))) + 2, m)
    def b(d: Nat, j: Nat, k: Nat) -> Real:
        return sum((q(w_L_X_A_K1_a(ix(k), d), w_L_X_A_K1_lo(l, d) + j * h(d) - w_L_X_A_K1_cc(ix(k), d, e), ix(k), d) for e in range(2))) if j < w_L_X_A_K1_ng(l, d) + 2 else 0
    base = w_L_X_A_e1 + sum((min(w_L_X_A_K1_co(t), 0) * sup(t) for t in range(w_L_X_A_K1_n))) - sum((min(w_L_X_A_K1_co(ix(k)), 0) * sup(ix(k)) for k in range(m)))

    @table(w_L_X_A_K1_ng(l, 0) + 2, w_L_X_A_K1_ng(l, 1) + 2, m)
    def xy(i: Nat, j: Nat, k: Nat) -> Real:
        return w_L_X_A_K1_co(ix(k)) * b(0, i, k) * b(1, j, k)
    return sum((0 if ix(k) < w_L_X_A_K1_n and (u == k or ix(u) != ix(k)) else 1 for k in range(m) for u in range(m))) + sum((0 if 0 <= base + sum((xy(i, j, k) * b(2, u, k) for k in range(m))) else 1 for i in range(w_L_X_A_K1_ng(l, 0) + 2) for j in range(w_L_X_A_K1_ng(l, 1) + 2) for u in range(w_L_X_A_K1_ng(l, 2) + 2)))
assert all((w_L_X_A_K1_bad(l) == 0 and all((w_L_X_A_K1_lo(l, d) < w_L_X_A_K1_hi(l, d) for d in range(3))) for l in range(w_L_X_A_K1_nl))) # w_L_X_A_K1 leaf
def w_L_X_A_f2(t: Nat, j: Nat) -> Real:
    return -w_L_X_A_rs * w_L_X_A_W_lg(j) if j == 3 else w_L_X_A_W_lg(j)
w_L_X_A_U_n = w_L_X_U1_n + 1
@table(w_L_X_A_U_n, 5)
def w_L_X_A_U_f(t: Nat, j: Nat) -> Real:
    return w_L_X_U1_f(t, j) if t < w_L_X_U1_n else w_L_X_A_f2(t - w_L_X_U1_n, j)
w_L_X_A_e2 = w_L_X_A_rs * w_L_X_A_E
def w_L_X_A_c2(m: Nat) -> Real:
    return w_L_X_A_rs * w_L_X_A_C_c2(m)
def w_L_X_A_K2_nlD()->Nat: ...
w_L_X_A_K2_nl=w_L_X_A_K2_nlD()
def w_L_X_A_K2_rtD()->Nat: ...
w_L_X_A_K2_rt=w_L_X_A_K2_rtD()
def w_L_X_A_K2_RD()->Real: ...
w_L_X_A_K2_R=w_L_X_A_K2_RD()
def w_L_X_A_K2_lo(i: Nat, d: Nat) -> Real:
    ...
def w_L_X_A_K2_hi(i: Nat, d: Nat) -> Real:
    ...
def w_L_X_A_K2_ch(i: Nat, e: Nat) -> Nat:
    ...
def w_L_X_A_K2_ng(l: Nat, d: Nat) -> Nat:
    ...
def w_L_X_A_K2_thr(l: Nat) -> Real:
    ...
w_L_X_A_K2_n = w_L_X_A_C_n + w_L_X_A_U_n
@table(w_L_X_A_K2_n)
def w_L_X_A_K2_co(t: Nat) -> Real:
    return w_L_X_A_c2(t) / 2 if t < w_L_X_A_C_n else w_L_X_A_U_f(t - w_L_X_A_C_n, 3) / 8
@table(w_L_X_A_K2_n, 3)
def w_L_X_A_K2_a(t: Nat, d: Nat) -> Real:
    return (w_L_X_A_C_a(t) if d < 2 else w_L_X_A_C_b(t)) if t < w_L_X_A_C_n else w_L_X_A_U_f(t - w_L_X_A_C_n, d)
@table(w_L_X_A_K2_n, 3, 2)
def w_L_X_A_K2_cc(t: Nat, d: Nat, e: Nat) -> Real:
    return (w_L_X_A_C_c(t, d) if d == 0 else sn(e, w_L_X_A_C_c(t, d))) if t < w_L_X_A_C_n else cen(w_L_X_A_U_f(t - w_L_X_A_C_n, 4), d)
# Left out here: 44 repetitive lines, which define w_L_X_A_K2_bad.

def w_L_X_B_p1(u: Nat) -> Nat:
    ...
def w_L_X_B_p2(u: Nat) -> Nat:
    ...
def w_L_X_B_B_(p: Nat, q: Nat) -> Real:
    ...
def w_L_X_B_u_(p: Nat) -> Real:
    ...
def w_L_X_B_tr(i: Nat) -> Nat:
    return sum((k + 1 for k in range(i)))
assert all((w_L_X_B_p1(w_L_X_U2_n + (w_L_X_B_tr(i) + j)) == i and w_L_X_B_p2(w_L_X_U2_n + (w_L_X_B_tr(i) + j)) == j for i in range(w_L_X_U_n) for j in range(i + 1))) # w_L_X_B pi12
w_L_X_B_nt = w_L_X_U2_n + w_L_X_B_tr(w_L_X_U_n)
def w_L_X_B_f1(u: Nat, j: Nat) -> Real:
    return w_L_X_U2_f(u, j) if u < w_L_X_U2_n else (2 - kd(w_L_X_B_p1(u), w_L_X_B_p2(u))) * w_L_X_U_f(w_L_X_B_p1(u), j) if j == 3 else w_L_X_U_f(w_L_X_B_p1(u), j)
def w_L_X_B_f2(u: Nat, j: Nat) -> Real:
    return one(u, j) if u < w_L_X_U2_n else w_L_X_U_f(w_L_X_B_p2(u), j)
def w_L_X_B_f3(u: Nat, j: Nat) -> Real:
    return one(u, j) if u < w_L_X_U2_n else w_L_X_W_om(u, j)
assert all((0 <= w_L_X_B_f1(u, d) and 0 <= w_L_X_B_f2(u, d) for u in range(w_L_X_B_nt) for d in range(3))) and all((0 <= w_L_X_U_f(u, d) for u in range(w_L_X_U_n) for d in range(3))) # w_L_X_B ok
@table(w_L_X_B_nt, 3)
def w_L_X_B_P_a(u: Nat, d: Nat) -> Real:
    return w_L_X_B_f1(u, d) + w_L_X_B_f2(u, d) + w_L_X_B_f3(u, d)
@table(nSh, w_L_X_B_nt)
def w_L_X_B_P_b(s: Nat, u: Nat) -> Real:
    return 2 * w_L_X_B_f1(u, 0) * (w_L_X_B_f1(u, 4) - shX(s)) + 2 * w_L_X_B_f2(u, 0) * (w_L_X_B_f2(u, 4) - shX(s)) + 2 * w_L_X_B_f3(u, 0) * (w_L_X_B_f3(u, 4) - shX(s))
@table(nSh, w_L_X_B_nt)
def w_L_X_B_P_c(s: Nat, u: Nat) -> Real:
    return w_L_X_B_f1(u, 3) * w_L_X_B_f2(u, 3) * w_L_X_B_f3(u, 3) * exp(-w_L_X_B_f1(u, 0) * (shX(s) - w_L_X_B_f1(u, 4)) ** 2 + -w_L_X_B_f2(u, 0) * (shX(s) - w_L_X_B_f2(u, 4)) ** 2 + -w_L_X_B_f3(u, 0) * (shX(s) - w_L_X_B_f3(u, 4)) ** 2)
w_L_X_B_P_ns_ = nSh0 if w_L_X_B_nt < 24 else nSh0 - 10 if 100 < w_L_X_B_nt and w_L_X_B_nt < 200 else 0
def w_L_X_B_P_pre_0(s: Nat, t: Nat, u: Nat) -> Real:
    return w_L_X_B_P_c(s, u) * g0(0, pa(s, t, 0) + w_L_X_B_P_a(u, 0), pb(s, t, 0) + w_L_X_B_P_b(s, u)) * g0(1, pa(s, t, 1) + w_L_X_B_P_a(u, 1), pb(s, t, 1)) * sqrt(pi / (pa(s, t, 2) + w_L_X_B_P_a(u, 2)))
def w_L_X_B_P_pre_1(s:Nat,t:Nat,u:Nat)->Real: return w_L_X_B_P_pre_0(s,t,u) if s < w_L_X_B_P_ns_ and t < w_L_X_B_P_ns_ else 0
@table(w_L_X_B_P_ns_,w_L_X_B_P_ns_,w_L_X_B_nt)
def w_L_X_B_P_pre_t(s:Nat,t:Nat,u:Nat)->Real: return w_L_X_B_P_pre_1(s,t,u)
def w_L_X_B_P_pre(s:Nat,t:Nat,u:Nat)->Real: return w_L_X_B_P_pre_t(s,t,u) if (s < w_L_X_B_P_ns_ and t < w_L_X_B_P_ns_) else w_L_X_B_P_pre_0(s,t,u)
def w_L_X_B_P_v(s: Nat, t: Nat, d: Nat, u: Nat) -> Real:
    return vr(d, pa(s, t, d) + w_L_X_B_P_a(u, d))
def w_L_X_B_P_h_0(s: Nat, t: Nat, d: Nat, n: Nat, u: Nat) -> Real:
    return w_L_X_B_P_pre(s, t, u) * He(n, w_L_X_B_P_v(s, t, d, u) * (pb(s, t, d) + w_L_X_B_P_b(s, u)), w_L_X_B_P_v(s, t, d, u)) if d == 0 else 0 if d == 2 and n % 2 == 1 else He(n, w_L_X_B_P_v(s, t, d, u) * pb(s, t, d), w_L_X_B_P_v(s, t, d, u))
def w_L_X_B_P_h_1(s:Nat,t:Nat,d:Nat,n:Nat,u:Nat)->Real: return w_L_X_B_P_h_0(s,t,d,n,u) if s < w_L_X_B_P_ns_ and t < w_L_X_B_P_ns_ and (n < shL(s) + shL(t) + 3) else 0
@table(w_L_X_B_P_ns_,w_L_X_B_P_ns_,3,19,w_L_X_B_nt)
def w_L_X_B_P_h_t(s:Nat,t:Nat,d:Nat,n:Nat,u:Nat)->Real: return w_L_X_B_P_h_1(s,t,d,n,u)
def w_L_X_B_P_h(s:Nat,t:Nat,d:Nat,n:Nat,u:Nat)->Real: return w_L_X_B_P_h_t(s,t,d,n,u) if (s < w_L_X_B_P_ns_ and t < w_L_X_B_P_ns_ and (n < shL(s) + shL(t) + 3)) else w_L_X_B_P_h_0(s,t,d,n,u)
def w_L_X_B_P_nm_D()->Nat: ...
w_L_X_B_P_nm_=w_L_X_B_P_nm_D()
def w_L_X_B_P_mom_0(s: Nat, t: Nat, i: Nat, j: Nat, k: Nat) -> Real:
    return sum((w_L_X_B_P_h(s, t, 0, i, u) * w_L_X_B_P_h(s, t, 1, j, u) * w_L_X_B_P_h(s, t, 2, k, u) for u in range(w_L_X_B_nt)))
def w_L_X_B_P_mom_1(s:Nat,t:Nat,i:Nat,j:Nat,k:Nat)->Real: return w_L_X_B_P_mom_0(s,t,i,j,k) if s < w_L_X_B_P_nm_ and t < w_L_X_B_P_nm_ and (i < 12) and (j < 14) and (k < 11) and (k % 2 == 0) and (i + j + k <= shL(s) + shL(t) + (4 if w_L_X_B_nt == 1 else 2)) else 0
@table(w_L_X_B_P_nm_,w_L_X_B_P_nm_,12,14,11)
def w_L_X_B_P_mom_t(s:Nat,t:Nat,i:Nat,j:Nat,k:Nat)->Real: return w_L_X_B_P_mom_1(s,t,i,j,k)
def w_L_X_B_P_mom(s:Nat,t:Nat,i:Nat,j:Nat,k:Nat)->Real: return w_L_X_B_P_mom_t(s,t,i,j,k) if (s < w_L_X_B_P_nm_ and t < w_L_X_B_P_nm_ and (i < 12) and (j < 14) and (k < 11) and (k % 2 == 0) and (i + j + k <= shL(s) + shL(t) + (4 if w_L_X_B_nt == 1 else 2))) else w_L_X_B_P_mom_0(s,t,i,j,k)
def w_L_X_B_P_el(s: Nat, i: Nat, j: Nat, k: Nat, t: Nat, x: Nat, y: Nat, z: Nat) -> Real:
    return 0 if (k + z) % 2 == 1 else sn(j, sum((bx(s, t, x, klo(s, t, x) + l) * w_L_X_B_P_mom(s, t, i + (klo(s, t, x) + l), j + y, k + z) for l in range(x + 1 - klo(s, t, x)))))
def w_L_X_B_P_e(p: Nat, q: Nat) -> Real:
    return w_L_X_B_P_el(psh(p), pw(p, 0), pw(p, 1), pw(p, 2), psh(q), pw(q, 0), pw(q, 1), pw(q, 2))
def w_L_X_B_P_te(p: Nat, q: Nat) -> Real:
    return sum((tco(p, j) * w_L_X_B_P_el(psh(p), tw(p, j, 0), tw(p, j, 1), tw(p, j, 2), psh(q), pw(q, 0), pw(q, 1), pw(q, 2)) for j in range(10)))
def w_L_X_B_P_tet(p: Nat, q: Nat) -> Real:
    return sum((tco(p, j) * sum((tco(q, k) * w_L_X_B_P_el(psh(p), tw(p, j, 0), tw(p, j, 1), tw(p, j, 2), psh(q), tw(q, k, 0), tw(q, k, 1), tw(q, k, 2)) for k in range(10))) for j in range(10)))
@table(w_L_X_U_n, 3)
def w_L_X_B_Q_a(u: Nat, d: Nat) -> Real:
    return w_L_X_U_f(u, d) + one(u, d) + w_L_X_W_om(u, d)
@table(nSh, w_L_X_U_n)
def w_L_X_B_Q_b(s: Nat, u: Nat) -> Real:
    return 2 * w_L_X_U_f(u, 0) * (w_L_X_U_f(u, 4) - shX(s)) + 2 * one(u, 0) * (one(u, 4) - shX(s)) + 2 * w_L_X_W_om(u, 0) * (w_L_X_W_om(u, 4) - shX(s))
@table(nSh, w_L_X_U_n)
def w_L_X_B_Q_c(s: Nat, u: Nat) -> Real:
    return w_L_X_U_f(u, 3) * one(u, 3) * w_L_X_W_om(u, 3) * exp(-w_L_X_U_f(u, 0) * (shX(s) - w_L_X_U_f(u, 4)) ** 2 + -one(u, 0) * (shX(s) - one(u, 4)) ** 2 + -w_L_X_W_om(u, 0) * (shX(s) - w_L_X_W_om(u, 4)) ** 2)
w_L_X_B_Q_ns_ = nSh0 if w_L_X_U_n < 24 else nSh0 - 10 if 100 < w_L_X_U_n and w_L_X_U_n < 200 else 0
def w_L_X_B_Q_pre_0(s: Nat, t: Nat, u: Nat) -> Real:
    return w_L_X_B_Q_c(s, u) * g0(0, pa(s, t, 0) + w_L_X_B_Q_a(u, 0), pb(s, t, 0) + w_L_X_B_Q_b(s, u)) * g0(1, pa(s, t, 1) + w_L_X_B_Q_a(u, 1), pb(s, t, 1)) * sqrt(pi / (pa(s, t, 2) + w_L_X_B_Q_a(u, 2)))
def w_L_X_B_Q_pre_1(s:Nat,t:Nat,u:Nat)->Real: return w_L_X_B_Q_pre_0(s,t,u) if s < w_L_X_B_Q_ns_ and t < w_L_X_B_Q_ns_ else 0
@table(w_L_X_B_Q_ns_,w_L_X_B_Q_ns_,w_L_X_U_n)
def w_L_X_B_Q_pre_t(s:Nat,t:Nat,u:Nat)->Real: return w_L_X_B_Q_pre_1(s,t,u)
def w_L_X_B_Q_pre(s:Nat,t:Nat,u:Nat)->Real: return w_L_X_B_Q_pre_t(s,t,u) if (s < w_L_X_B_Q_ns_ and t < w_L_X_B_Q_ns_) else w_L_X_B_Q_pre_0(s,t,u)
def w_L_X_B_Q_v(s: Nat, t: Nat, d: Nat, u: Nat) -> Real:
    return vr(d, pa(s, t, d) + w_L_X_B_Q_a(u, d))
def w_L_X_B_Q_h_0(s: Nat, t: Nat, d: Nat, n: Nat, u: Nat) -> Real:
    return w_L_X_B_Q_pre(s, t, u) * He(n, w_L_X_B_Q_v(s, t, d, u) * (pb(s, t, d) + w_L_X_B_Q_b(s, u)), w_L_X_B_Q_v(s, t, d, u)) if d == 0 else 0 if d == 2 and n % 2 == 1 else He(n, w_L_X_B_Q_v(s, t, d, u) * pb(s, t, d), w_L_X_B_Q_v(s, t, d, u))
def w_L_X_B_Q_h_1(s:Nat,t:Nat,d:Nat,n:Nat,u:Nat)->Real: return w_L_X_B_Q_h_0(s,t,d,n,u) if s < w_L_X_B_Q_ns_ and t < w_L_X_B_Q_ns_ and (n < shL(s) + shL(t) + 3) else 0
@table(w_L_X_B_Q_ns_,w_L_X_B_Q_ns_,3,19,w_L_X_U_n)
def w_L_X_B_Q_h_t(s:Nat,t:Nat,d:Nat,n:Nat,u:Nat)->Real: return w_L_X_B_Q_h_1(s,t,d,n,u)
def w_L_X_B_Q_h(s:Nat,t:Nat,d:Nat,n:Nat,u:Nat)->Real: return w_L_X_B_Q_h_t(s,t,d,n,u) if (s < w_L_X_B_Q_ns_ and t < w_L_X_B_Q_ns_ and (n < shL(s) + shL(t) + 3)) else w_L_X_B_Q_h_0(s,t,d,n,u)
def w_L_X_B_Q_nm_D()->Nat: ...
w_L_X_B_Q_nm_=w_L_X_B_Q_nm_D()
def w_L_X_B_Q_mom_0(s: Nat, t: Nat, i: Nat, j: Nat, k: Nat) -> Real:
    return sum((w_L_X_B_Q_h(s, t, 0, i, u) * w_L_X_B_Q_h(s, t, 1, j, u) * w_L_X_B_Q_h(s, t, 2, k, u) for u in range(w_L_X_U_n)))
def w_L_X_B_Q_mom_1(s:Nat,t:Nat,i:Nat,j:Nat,k:Nat)->Real: return w_L_X_B_Q_mom_0(s,t,i,j,k) if s < w_L_X_B_Q_nm_ and t < w_L_X_B_Q_nm_ and (i < 12) and (j < 14) and (k < 11) and (k % 2 == 0) and (i + j + k <= shL(s) + shL(t) + (4 if w_L_X_U_n == 1 else 2)) else 0
@table(w_L_X_B_Q_nm_,w_L_X_B_Q_nm_,12,14,11)
def w_L_X_B_Q_mom_t(s:Nat,t:Nat,i:Nat,j:Nat,k:Nat)->Real: return w_L_X_B_Q_mom_1(s,t,i,j,k)
def w_L_X_B_Q_mom(s:Nat,t:Nat,i:Nat,j:Nat,k:Nat)->Real: return w_L_X_B_Q_mom_t(s,t,i,j,k) if (s < w_L_X_B_Q_nm_ and t < w_L_X_B_Q_nm_ and (i < 12) and (j < 14) and (k < 11) and (k % 2 == 0) and (i + j + k <= shL(s) + shL(t) + (4 if w_L_X_U_n == 1 else 2))) else w_L_X_B_Q_mom_0(s,t,i,j,k)
def w_L_X_B_Q_el(s: Nat, i: Nat, j: Nat, k: Nat, t: Nat, x: Nat, y: Nat, z: Nat) -> Real:
    return 0 if (k + z) % 2 == 1 else sn(j, sum((bx(s, t, x, klo(s, t, x) + l) * w_L_X_B_Q_mom(s, t, i + (klo(s, t, x) + l), j + y, k + z) for l in range(x + 1 - klo(s, t, x)))))
def w_L_X_B_Q_e(p: Nat, q: Nat) -> Real:
    return w_L_X_B_Q_el(psh(p), pw(p, 0), pw(p, 1), pw(p, 2), psh(q), pw(q, 0), pw(q, 1), pw(q, 2))
def w_L_X_B_Q_te(p: Nat, q: Nat) -> Real:
    return sum((tco(p, j) * w_L_X_B_Q_el(psh(p), tw(p, j, 0), tw(p, j, 1), tw(p, j, 2), psh(q), pw(q, 0), pw(q, 1), pw(q, 2)) for j in range(10)))
def w_L_X_B_Q_tet(p: Nat, q: Nat) -> Real:
    return sum((tco(p, j) * sum((tco(q, k) * w_L_X_B_Q_el(psh(p), tw(p, j, 0), tw(p, j, 1), tw(p, j, 2), psh(q), tw(q, k, 0), tw(q, k, 1), tw(q, k, 2)) for k in range(10))) for j in range(10)))
@table(nPr, nPr)
def w_L_X_B_A(p: Nat, q: Nat) -> Real:
    return w_L_tau * w_L_X_W_To(p, q) + w_L_X_B_Q_e(p, q)
def w_L_X_B_blk(s: Nat, t: Nat) -> Real:
    L = shL(s) + shL(t)

    @table(3, w_L_X_B_nt)
    def v(d: Nat, u: Nat) -> Real:
        return w_L_X_B_P_v(s, t, d, u)

    @table(3, w_L_X_B_nt)
    def me(d: Nat, u: Nat) -> Real:
        return v(d, u) * (pb(s, t, d) + w_L_X_B_P_b(s, u)) if d == 0 else v(d, u) * pb(s, t, d)
    tp = 2 * pi

    @table(w_L_X_B_nt)
    def pre(u: Nat) -> Real:
        return w_L_X_B_P_c(s, u) * (sqrt(tp * v(0, u)) * sqrt(-tp * v(1, u)) * sqrt(tp * v(2, u))) * exp(0.5 * (me(0, u) * (pb(s, t, 0) + w_L_X_B_P_b(s, u)) + me(1, u) * pb(s, t, 1)))

    @table(3 if 2 <= L else 0, w_L_X_B_nt)
    def H2(d: Nat, u: Nat) -> Real:
        return me(d, u) * me(d, u) + 1 * (v(d, u) * 1)

    @table(3 if 3 <= L else 0, w_L_X_B_nt)
    def H3(d: Nat, u: Nat) -> Real:
        return me(d, u) * H2(d, u) + 2 * (v(d, u) * me(d, u))

    @table(3 if 4 <= L else 0, w_L_X_B_nt)
    def H4(d: Nat, u: Nat) -> Real:
        return me(d, u) * H3(d, u) + 3 * (v(d, u) * H2(d, u))

    @table(3 if 5 <= L else 0, w_L_X_B_nt)
    def H5(d: Nat, u: Nat) -> Real:
        return me(d, u) * H4(d, u) + 4 * (v(d, u) * H3(d, u))

    @table(3 if 6 <= L else 0, w_L_X_B_nt)
    def H6(d: Nat, u: Nat) -> Real:
        return me(d, u) * H5(d, u) + 5 * (v(d, u) * H4(d, u))

    @table(3 if 7 <= L else 0, w_L_X_B_nt)
    def H7(d: Nat, u: Nat) -> Real:
        … (17 more lines like those above)

    def HH(d: Nat, n: Nat, u: Nat) -> Real:
        return 1 if n == 0 else me(d, u) if n == 1 else H2(d, u) if n == 2 else H3(d, u) if n == 3 else H4(d, u) if n == 4 else H5(d, u) if n == 5 else H6(d, u) if n == 6 else H7(d, u) if n == 7 else H8(d, u) if n == 8 else H9(d, u) if n == 9 else H10(d, u) if n == 10 else H11(d, u) if n == 11 else He(n, me(d, u), v(d, u))

    @table(L + 1, w_L_X_B_nt)
    def h(n: Nat, u: Nat) -> Real:
        return pre(u) * HH(0, n, u)

    @table(L + 1, L // 2 + 1, w_L_X_B_nt)
    def yz(j: Nat, k: Nat, u: Nat) -> Real:
        return HH(1, j, u) * HH(2, 2 * k, u) if j + 2 * k <= L else 0

    @table(L + 3, L + 3, L + 3, 2)
    def m0(i: Nat, j: Nat, k: Nat, o: Nat) -> Real:
        return (w_L_X_B_Q_mom(s, t, i, j, k) if o == 1 else 0 if j % 2 == 1 and pb(s, t, 1) == 0 else sum((h(i, u) * yz(j, k // 2, u) for u in range(w_L_X_B_nt)))) if i + j + k <= L + 2 * o and k % 2 == 0 else 0

    def m(i: Nat, j: Nat, k: Nat, o: Nat) -> Real:
        return m0(i, j, k, o) if i + j + k <= L + 2 * o and k % 2 == 0 else w_L_X_B_Q_mom(s, t, i, j, k) if o == 1 else w_L_X_B_P_mom(s, t, i, j, k)

    def el(o: Nat, i: Nat, j: Nat, k: Nat, x: Nat, y: Nat, z: Nat) -> Real:
        return 0 if (k + z) % 2 == 1 else sn(j, sum((bx(s, t, x, klo(s, t, x) + l) * m(i + (klo(s, t, x) + l), j + y, k + z, o) for l in range(x + 1 - klo(s, t, x)))))

    def e(p: Nat, q: Nat) -> Real:
        return w_L_tau ** 2 * w_L_X_W_TT(p, q) + w_L_tau * w_L_X_W_Te(p, q) + el(0, pw(p, 0), pw(p, 1), pw(p, 2), pw(q, 0), pw(q, 1), pw(q, 2)) + w_L_tau * (sum((tco(p, j) * el(1, tw(p, j, 0), tw(p, j, 1), tw(p, j, 2), pw(q, 0), pw(q, 1), pw(q, 2)) for j in range(10))) + sum((tco(q, j) * el(1, pw(p, 0), pw(p, 1), pw(p, 2), tw(q, j, 0), tw(q, j, 1), tw(q, j, 2)) for j in range(10))))
    return sum((sum((((e(p, q) - w_L_X_B_B_(max(p, q), min(p, q))) / (pos(w_L_X_B_u_(p)) * pos(w_L_X_B_u_(q)))) ** 2 if psh(q) == t else 0 for q in range(nPr))) if psh(p) == s else 0 for p in range(nPr)))
def w_L_X_B_nsD()->Nat: ...
w_L_X_B_ns=w_L_X_B_nsD()
assert all((psh(p) < w_L_X_B_ns for p in range(nPr))) # w_L_X_B sh
assert show(sum((0 if z // w_L_X_B_ns < z % w_L_X_B_ns else (2 - kd(z // w_L_X_B_ns, z % w_L_X_B_ns)) * w_L_X_B_blk(z // w_L_X_B_ns, z % w_L_X_B_ns) for z in range(w_L_X_B_ns * w_L_X_B_ns)))) <= 1 # w_L_X_B fro
@table(nPr, nPr)
def w_L_X_B_B(p: Nat, q: Nat) -> Real:
    return w_L_X_B_B_(max(p, q), min(p, q)) + kd(p, q) * pos(w_L_X_B_u_(p)) ** 2
def w_L_X_c(r: Nat, p: Nat) -> Real:
    ...
def w_L_X_d(r: Nat, p: Nat) -> Real:
    ...
def w_L_X_hc(r: Nat) -> Nat:
    return r + 1
assert all((w_L_X_hc(i) <= nPr and all((zlo(i) <= l and l < w_L_X_hc(i) or w_L_X_c(i, l) == 0 for l in range(nPr))) for i in range(nPr))) # w_L_X_R_Y1 za
assert all((zlo(j) <= l and l < zhi(j) or w_L_X_B_B(j, l) == 0 for j in range(nPr) for l in range(nPr))) # w_L_X_R_Y1 zb
@table(nPr, nPr)
def w_L_X_R_Y1_C(i: Nat, j: Nat) -> Real:
    o = max(zlo(i), zlo(j))
    return sum((w_L_X_c(i, o + l) * w_L_X_B_B(j, o + l) for l in range(min(w_L_X_hc(i), zhi(j)) - o)))
assert all((w_L_X_hc(i) <= nPr and all((zlo(i) <= l and l < w_L_X_hc(i) or w_L_X_c(i, l) == 0 for l in range(nPr))) for i in range(nPr))) # w_L_X_R_Y2 za
assert all((zlo(j) <= l and l < zhi(j) or w_L_X_B_A(j, l) == 0 for j in range(nPr) for l in range(nPr))) # w_L_X_R_Y2 zb
@table(nPr, nPr)
def w_L_X_R_Y2_C(i: Nat, j: Nat) -> Real:
    o = max(zlo(i), zlo(j))
    return sum((w_L_X_c(i, o + l) * w_L_X_B_A(j, o + l) for l in range(min(w_L_X_hc(i), zhi(j)) - o)))
assert all((zhi(i) <= nPr and all((zlo(i) <= l and l < zhi(i) or w_L_X_d(i, l) == 0 for l in range(nPr))) for i in range(nPr))) # w_L_X_R_Y3 za
assert all((zlo(j) <= l and l < zhi(j) or w_L_X_W_So(j, l) == 0 for j in range(nPr) for l in range(nPr))) # w_L_X_R_Y3 zb
@table(nPr, nPr)
def w_L_X_R_Y3_C(i: Nat, j: Nat) -> Real:
    o = max(zlo(i), zlo(j))
    return sum((w_L_X_d(i, o + l) * w_L_X_W_So(j, o + l) for l in range(min(zhi(i), zhi(j)) - o)))
@table(nPr, nPr)
def w_L_X_R_y(s: Nat, p: Nat) -> Real:
    return w_L_X_R_Y3_C(s, p) - 2 * w_L_X_R_Y2_C(s, p)
assert all((w_L_X_hc(i) <= nPr and all((zlo(i) <= l and l < w_L_X_hc(i) or w_L_X_c(i, l) == 0 for l in range(nPr))) for i in range(nPr))) # w_L_X_R_G1 za
assert all((zlo(j) <= l and l < zhi(j) or w_L_X_R_Y1_C(j, l) == 0 for j in range(nPr) for l in range(nPr))) # w_L_X_R_G1 zb
@table(nPr, nPr)
def w_L_X_R_G1_C(i: Nat, j: Nat) -> Real:
    o = max(zlo(i), zlo(j))
    return sum((w_L_X_c(i, o + l) * w_L_X_R_Y1_C(j, o + l) for l in range(min(w_L_X_hc(i), zhi(j)) - o)))
assert all((zhi(i) <= nPr and all((zlo(i) <= l and l < zhi(i) or w_L_X_d(i, l) == 0 for l in range(nPr))) for i in range(nPr))) # w_L_X_R_G2 za
assert all((zlo(j) <= l and l < zhi(j) or w_L_X_R_y(j, l) == 0 for j in range(nPr) for l in range(nPr))) # w_L_X_R_G2 zb
@table(nPr, nPr)
def w_L_X_R_G2_C(i: Nat, j: Nat) -> Real:
    o = max(zlo(i), zlo(j))
    return sum((w_L_X_d(i, o + l) * w_L_X_R_y(j, o + l) for l in range(min(zhi(i), zhi(j)) - o)))
def w_L_X_R_G(r: Nat, s: Nat) -> Real:
    return w_L_X_R_G1_C(r, s) + w_L_X_R_G2_C(r, s)
def w_L_X_ll(r: Nat) -> Nat:
    return 0 if r < w_L_X_A_r0 else nEv
def w_L_X_lh(r: Nat) -> Nat:
    return nEv if r < w_L_X_A_r0 else nPr
assert all((w_L_X_lh(i) <= nPr and all((w_L_X_ll(i) <= l and l < w_L_X_lh(i) or w_L_X_A_el(i, l) == 0 for l in range(nPr))) for i in range(w_L_X_A_n))) # w_L_X_LS za
assert all((zlo(j) <= l and l < zhi(j) or w_O_S(j, l) == 0 for j in range(nPr) for l in range(nPr))) # w_L_X_LS zb
@table(w_L_X_A_n, nPr)
def w_L_X_LS_C(i: Nat, j: Nat) -> Real:
    o = max(w_L_X_ll(i), zlo(j))
    return sum((w_L_X_A_el(i, o + l) * w_O_S(j, o + l) for l in range(min(w_L_X_lh(i), zhi(j)) - o)))
assert all((w_L_X_hc(i) <= nPr and all((zlo(i) <= l and l < w_L_X_hc(i) or w_L_X_c(i, l) == 0 for l in range(nPr))) for i in range(nPr))) # w_L_X_Z za
assert all((w_L_X_ll(j) <= l and l < w_L_X_lh(j) or w_L_X_LS_C(j, l) == 0 for j in range(w_L_X_A_n) for l in range(nPr))) # w_L_X_Z zb
@table(nPr, w_L_X_A_n)
def w_L_X_Z_C(i: Nat, j: Nat) -> Real:
    o = max(zlo(i), w_L_X_ll(j))
    return sum((w_L_X_c(i, o + l) * w_L_X_LS_C(j, o + l) for l in range(min(w_L_X_hc(i), w_L_X_lh(j)) - o)))
def w_L_X_rl(p: Nat) -> Nat:
    return 0 if p < nEv else w_L_X_A_r0
def w_L_X_rh(p: Nat) -> Nat:
    return w_L_X_A_r0 if p < nEv else w_L_X_A_n
assert all((w_L_X_rh(i) <= w_L_X_A_n and all((w_L_X_rl(i) <= l and l < w_L_X_rh(i) or w_L_X_Z_C(i, l) == 0 for l in range(w_L_X_A_n))) for i in range(nPr))) # w_L_X_ZZ za
assert all((w_L_X_rl(j) <= l and l < w_L_X_rh(j) or w_L_X_Z_C(j, l) == 0 for j in range(nPr) for l in range(w_L_X_A_n))) # w_L_X_ZZ zb
@table(nPr, nPr)
def w_L_X_ZZ_C(i: Nat, j: Nat) -> Real:
    o = max(w_L_X_rl(i), w_L_X_rl(j))
    return sum((w_L_X_Z_C(i, o + l) * w_L_X_Z_C(j, o + l) for l in range(min(w_L_X_rh(i), w_L_X_rh(j)) - o)))
assert psd(nPr, lambda r, s: kd(r, s) - (w_L_X_R_G(r, s) + w_L_X_A_rs * w_L_X_ZZ_C(r, s))) # w_L_X pG
def w_L_X_lt(p: Nat, r: Nat) -> Real:
    return w_L_X_A_el(r, p)
assert all((w_L_X_rh(i) <= w_L_X_A_n and all((w_L_X_rl(i) <= l and l < w_L_X_rh(i) or w_L_X_Z_C(i, l) == 0 for l in range(w_L_X_A_n))) for i in range(nPr))) # w_L_X_ZL za
assert all((w_L_X_rl(j) <= l and l < w_L_X_rh(j) or w_L_X_lt(j, l) == 0 for j in range(nPr) for l in range(w_L_X_A_n))) # w_L_X_ZL zb
@table(nPr, nPr)
def w_L_X_ZL_C(i: Nat, j: Nat) -> Real:
    o = max(w_L_X_rl(i), w_L_X_rl(j))
    return sum((w_L_X_Z_C(i, o + l) * w_L_X_lt(j, o + l) for l in range(min(w_L_X_rh(i), w_L_X_rh(j)) - o)))
assert all((w_L_X_rh(i) <= w_L_X_A_n and all((w_L_X_rl(i) <= l and l < w_L_X_rh(i) or w_L_X_lt(i, l) == 0 for l in range(w_L_X_A_n))) for i in range(nPr))) # w_L_X_LL za
assert all((w_L_X_rl(j) <= l and l < w_L_X_rh(j) or w_L_X_lt(j, l) == 0 for j in range(nPr) for l in range(w_L_X_A_n))) # w_L_X_LL zb
@table(nPr, nPr)
def w_L_X_LL_C(i: Nat, j: Nat) -> Real:
    o = max(w_L_X_rl(i), w_L_X_rl(j))
    return sum((w_L_X_lt(i, o + l) * w_L_X_lt(j, o + l) for l in range(min(w_L_X_rh(i), w_L_X_rh(j)) - o)))
@table(nPr, nPr)
def w_L_X_kt(p: Nat, r: Nat) -> Real:
    return w_L_X_d(r, p) + w_L_X_A_rs * w_L_X_ZL_C(r, p)
assert all((zhi(i) <= nPr and all((zlo(i) <= l and l < zhi(i) or w_L_X_kt(i, l) == 0 for l in range(nPr))) for i in range(nPr))) # w_L_X_KK za
assert all((zlo(j) <= l and l < zhi(j) or w_L_X_kt(j, l) == 0 for j in range(nPr) for l in range(nPr))) # w_L_X_KK zb
@table(nPr, nPr)
def w_L_X_KK_C(i: Nat, j: Nat) -> Real:
    o = max(zlo(i), zlo(j))
    return sum((w_L_X_kt(i, o + l) * w_L_X_kt(j, o + l) for l in range(min(zhi(i), zhi(j)) - o)))
def w_L_X_M(p: Nat, q: Nat) -> Real:
    return w_L_X_A_rs * w_L_X_LL_C(p, q) - w_L_X_KK_C(p, q)
def w_L_nz(s: Nat) -> Nat:
    ...
def w_L_ze(s: Nat, p: Nat, r: Nat) -> Real:
    ...
assert all((psd(nPr, lambda p, q: w_M_MD(s, p, q) - w_L_X_M(p, q) + sum((w_L_ze(s, p, r) * w_L_ze(s, q, r) for r in range(w_L_nz(s))))) for s in range(2))) # w_L pz
w_L_cst = show(24 * (w_L_N_c0 - w_L_cV) - sum((sum((w_L_ze(s, p, r) * sum((w_L_ze(s, q, r) * w_O_S(p, q) for q in range(nPr))) for p in range(nPr))) for s in range(2) for r in range(w_L_nz(s)))))
w_lo = show(w_L_cst + w_M_cD + 276 * w_M_K_c0 + (20 / 3.369 + 64 / 6.399 + 80 / 3.03) - 15.6)
w_hi = show(w_U_E + (20 / 3.369 + 64 / 6.399 + 80 / 3.03) - 6.5)
assert -448.3991 <= w_lo and w_hi < -440.6797
```

## Proof

Comments that start with `-->` or `/->` are Lean's own output: what is new in the first goal and its hypotheses before the next tactic, apart from very long entries. In them, … is a subterm that hasn't changed since that goal or hypothesis was last shown.

```lean
/-! ## GKern -/
section
set_option autoImplicit false
set_option genInjectivity false
set_option genSizeOf false
set_option maxHeartbeats 2000000
set_option maxRecDepth 10000
structure Kern : Type where
  n : ℕ
  c0 : ℝ
  c_ : ℕ → ℝ
  a_ : ℕ → ℝ
  c : ℕ → ℝ
  c_eq : ∀ («k» : ℕ), c «k» = ((Numerics.«pos» (c_ «k»)))
  a : ℕ → ℝ
  a_eq : ∀ («k» : ℕ), a «k» = ((Numerics.«pos» (a_ «k»)))
  val : ℝ → ℝ
  val_eq : ∀ («r» : ℝ), val «r» = ((c0 + (∑ «k» ∈ Finset.range n, ((c «k») * (Real.exp ((-(a «k»)) * («r» ^ (2 : ℕ))))))))
  N : ℕ
  r_ : ℝ
  rr : ℕ → ℝ
  rr_eq : ∀ («j» : ℕ), rr «j» = ((Numerics.«pos» (r_ * ((1.0005 : ℝ) ^ «j»))))

structure KLo (K : Kern) : Type where
  ends : (((K.val (0 : ℝ)) ≤ ((1 : ℝ) / (K.rr (0 : ℕ)))) ∧ ((K.val (K.rr K.N)) ≤ (0 : ℝ)))
  mid : (∀ «j» : ℕ, «j» < K.N → (∀ «e» : ℕ, «e» < (2 : ℕ) → ((K.val (K.rr («j» + «e»))) ≤ (((3 : ℝ) / ((2 : ℝ) * (K.rr «j»))) - (((K.rr («j» + «e»)) ^ (2 : ℕ)) / ((2 : ℝ) * ((K.rr «j») ^ (3 : ℕ))))))))

structure KHi (K : Kern) : Type where
  eps : ℝ
  ends : (((K.rr (0 : ℕ)) ≤ eps) ∧ (((1 : ℝ) / (K.rr K.N)) ≤ K.c0))
  tan : ℝ → ℝ → ℝ
  tan_eq : ∀ («m» : ℝ) («s» : ℝ), tan «m» «s» = (((K.c0 + (∑ «k» ∈ Finset.range K.n, ((K.c «k») * ((Real.exp ((-(K.a «k»)) * «m»)) * ((1 : ℝ) - ((K.a «k») * («s» - «m»))))))) + (eps * ((((2 : ℝ) * «m») - «s») / («m» ^ (2 : ℕ))))))
  mid : (∀ «j» : ℕ, «j» < K.N → (∀ «e» : ℕ, «e» < (2 : ℕ) → (((1 : ℝ) / (K.rr («j» + «e»))) ≤ (tan ((K.rr «j») ^ (2 : ℕ)) ((K.rr («j» + «e»)) ^ (2 : ℕ))))))

structure Cat (n1 : ℕ) (f1 : ℕ → ℕ → ℝ) (n2 : ℕ) (f2 : ℕ → ℕ → ℝ) : Type where
  n : ℕ
  n_eq : n = (n1 + n2)
  f : ℕ → ℕ → ℝ
  f_eq : ∀ («t» : ℕ) («j» : ℕ), f «t» «j» = ((if («t» < n1) then (f1 «t» «j») else (f2 («t» - n1) «j»)))

structure Nuc (K : Kern) (A : ℕ) : Type where
  n : ℕ
  nd : ℕ
  tot : (K.n = (n + nd))
  f : ℕ → ℕ → ℝ
  f_eq : ∀ («t» : ℕ) («j» : ℕ), f «t» «j» = ((if («j» < (3 : ℕ)) then (K.a «t») else (if («j» = (3 : ℕ)) then ((-(Numerics.«ZN» A)) * (K.c «t»)) else (Numerics.«XN» A))))
  fd : ℕ → ℕ → ℝ
  fd_eq : ∀ («t» : ℕ) («j» : ℕ), fd «t» «j» = ((if («j» < (3 : ℕ)) then (K.a (n + «t»)) else (if («j» = (3 : ℕ)) then ((Numerics.«ZN» A) * (K.c (n + «t»))) else (Numerics.«XN» A))))

structure Nuc3 (K0 : Kern) (K1 : Kern) (K2 : Kern) : Type where
  A : Nuc K0 0
  B : Nuc K1 1
  C : Nuc K2 2
  U1 : Cat A.n A.f B.n B.f
  U : Cat U1.n U1.f C.n C.f
  D1 : Cat A.nd A.fd B.nd B.fd
  D : Cat D1.n D1.f C.nd C.fd
  c0 : ℝ
  c0_eq : c0 = (-((((4 : ℝ) * K0.c0) + ((5 : ℝ) * K1.c0)) + ((16 : ℝ) * K2.c0)))

-- Left out here: 25 repetitive declarations (NPot, Ovl, Blk, …, Low).

structure Whole : Type where
  O : Ovl 
  U : UB O
  M : Many O
  L : Low O M.nD M.fD M.MD
  lo : ℝ
  lo_eq : lo = (((((L.cst + M.cD) + ((276 : ℝ) * M.K.c0)) + ((((20 : ℝ) / (3.369 : ℝ)) + ((64 : ℝ) / (6.399 : ℝ))) + ((80 : ℝ) / (3.03 : ℝ)))) - (15.6 : ℝ)))
  hi : ℝ
  hi_eq : hi = (((U.E + ((((20 : ℝ) / (3.369 : ℝ)) + ((64 : ℝ) / (6.399 : ℝ))) + ((80 : ℝ) / (3.03 : ℝ)))) - (6.5 : ℝ)))

end
/-! ## Base -/
section
open MeasureTheory Finset Numerics
open scoped ComplexConjugate RealInnerProductSpace
noncomputable section

theorem all_Ico {a b : ℕ} {P : ℕ → Prop} : (∀ i ∈ Ico a b, P i) ↔ ∀ i, i < b - a → P (a + i) := by
  simp only [mem_Ico]
  --> ⊢ (∀ (i : ℕ), a ≤ i ∧ i < b → P i) ↔ ∀ i < b - a, P (a + i)
  exact ⟨fun h i hi => h _ (by omega), fun h i hi => by have := h (i - a) (by omega); /-> h : ∀ i < b - a, P (a + i);  i : ℕ;  hi : a ≤ i ∧ i < b;  this : P (a + (i - a))  ⊢ P i -/ rwa [Nat.add_sub_cancel' hi.1] at this⟩
theorem memo_eq {α : Type} {c : Prop} [Decidable c] {a b : α} (h : c → a = b) : (if c then a else b) = b := by
  split_ifs with hc; /-> hc : c  ⊢ a = b -/ exacts [h hc, rfl]
theorem pos_pos (x : ℝ) : 0 < pos x := by unfold pos; apply lt_max_of_lt_right; /-> ⊢ 0 < 1 / ↑(2 ^ 60) / ↑(2 ^ 60) -/ positivity
theorem ex_pos (s d : ℕ) : 0 < ex s d := pos_pos _
theorem sn_eq (n : ℕ) (x : ℝ) : sn n x = (-1) ^ n * x := by
  unfold sn; rw [neg_one_pow_eq_pow_mod_two]; rcases Nat.mod_two_eq_zero_or_one n with h | h <;> simp [h]

section HI
variable {α β F : Type*} [MeasureSpace α] [MeasureSpace β] [RCLike F]
/-- `f` is integrable, with integral `v`. -/
def HI (f : α → F) (v : F) : Prop := Integrable f ∧ ∫ x, f x = v
variable {f g : α → F} {v w : F}
theorem HI.cg (h : HI f v) (a : ∀ x, g x = f x) (b : w = v) : HI g w := by rwa [funext a, b]
theorem HI.add (h : HI f v) (k : HI g w) : HI (fun x => f x + g x) (v + w) :=
  ⟨h.1.add k.1, by rw [integral_add h.1 k.1, h.2, k.2]⟩
theorem HI.sub (h : HI f v) (k : HI g w) : HI (fun x => f x - g x) (v - w) :=
  ⟨h.1.sub k.1, by rw [integral_sub h.1 k.1, h.2, k.2]⟩
theorem HI.mul (h : HI f v) (c : F) : HI (fun x => c * f x) (c * v) :=
  ⟨h.1.const_mul c, by rw [integral_const_mul, h.2]⟩
theorem HI.zero : HI (fun _ : α => (0 : F)) 0 := by simp [HI]
theorem HI.sum {ι : Type*} (s : Finset ι) {f : ι → α → F} {v : ι → F} (h : ∀ i ∈ s, HI (f i) (v i)) :
    HI (fun x => ∑ i ∈ s, f i x) (∑ i ∈ s, v i) :=
  ⟨integrable_finset_sum _ fun i hi => (h i hi).1, by
    rw [integral_finset_sum _ fun i hi => (h i hi).1]; exact sum_congr rfl fun i hi => (h i hi).2⟩
theorem HI.re {f : α → ℂ} {v : ℂ} (h : HI f v) : HI (fun x => (f x).re) v.re :=
  ⟨h.1.re, by rw [← h.2]; exact integral_re h.1⟩
theorem HI.cj {f : α → ℂ} {v : ℂ} (h : HI f v) : HI (fun x => conj (f x)) (conj v) :=
  ⟨Complex.conjCLE.toContinuousLinearMap.integrable_comp h.1, by rw [integral_conj, h.2]⟩
theorem HI.le {f g : α → ℝ} {v w : ℝ} (h : HI f v) (k : HI g w) (l : ∀ x, f x ≤ g x) : v ≤ w := by
  rw [← h.2, ← k.2]; exact integral_mono h.1 k.1 l
theorem HI.eq (h : HI f v) (k : HI g w) (l : ∀ x, f x = g x) : v = w := by
  rw [← h.2, ← k.2, funext l]
theorem MeasureTheory.Integrable.hi (h : Integrable f) : HI f (∫ x, f x) := ⟨h, rfl⟩
theorem HI.equiv (e : β ≃ᵐ α) (he : MeasurePreserving e) : HI (fun x => f (e x)) v ↔ HI f v := by
  unfold HI; rw [he.integral_comp' f]; /-> ⊢ Integrable (fun x => f (e x)) volume ∧ ∫ (y : α), f y = v ↔ Integrable f volume ∧ ∫ (x : α), f x = v -/ exact and_congr (he.integrable_comp_emb e.measurableEmbedding) Iff.rfl
theorem HI.pi {ι : Type*} [Fintype ι] [SigmaFinite (volume : Measure α)] {f : ι → α → F} {v : ι → F} (h : ∀ i, HI (f i) (v i)) :
    HI (fun x : ι → α => ∏ i, f i (x i)) (∏ i, v i) :=
  ⟨Integrable.fintype_prod fun i => (h i).1, by rw [integral_fintype_prod_volume_eq_prod]; /-> ⊢ ∏ i, ∫ (x : α), f i x = ∏ i, v i -/ exact prod_congr rfl fun i _ => (h i).2⟩
theorem HI.pi3 [SigmaFinite (volume : Measure α)] {f g h : α → F} {a b c : F} (hf : HI f a) (hg : HI g b) (hh : HI h c) :
    HI (fun x : Fin 3 → α => f (x 0) * g (x 1) * h (x 2)) (a * b * c) := by
  have := HI.pi (f := ![f, g, h]) (v := ![a, b, c]) (fun i => by fin_cases i <;> assumption)
  --> this : HI (fun x => ∏ i, ![f, g, h] i (x i)) (∏ i, ![a, b, c] i)
  simpa [Fin.prod_univ_three] using this
def toSp : (Fin 3 → ℝ) ≃ᵐ Space := MeasurableEquiv.toLp 2 _
theorem toSp_mp : MeasurePreserving toSp := PiLp.volume_preserving_toLp _
theorem HI.sp {f g h : ℝ → F} {a b c : F} (hf : HI f a) (hg : HI g b) (hh : HI h c) :
    HI (fun x : Space => f (x 0) * g (x 1) * h (x 2)) (a * b * c) := (HI.equiv toSp toSp_mp).1 (hf.pi3 hg hh)
theorem HI.sp2 {f g h : ℝ × ℝ → F} {a b c : F} (hf : HI f a) (hg : HI g b) (hh : HI h c) :
    HI (fun x : Space × Space => f (x.1 0, x.2 0) * g (x.1 1, x.2 1) * h (x.1 2, x.2 2)) (a * b * c) :=
  (HI.equiv (toSp.prodCongr toSp) (toSp_mp.prod toSp_mp)).1 <|
    (HI.equiv _ (volume_measurePreserving_arrowProdEquivProdArrow ℝ ℝ (Fin 3))).1 (hf.pi3 hg hh)
end HI

section Dec
variable {E F G R : Type*} [NormedAddCommGroup E] [NormedAddCommGroup F] [NormedAddCommGroup G] [NormedField R]
/-- Continuous, of polynomial growth. -/
@[fun_prop] def Tame (f : E → F) : Prop := Continuous f ∧ ∃ (C : ℝ) (n : ℕ), 0 ≤ C ∧ ∀ x, ‖f x‖ ≤ C * (1 + ‖x‖) ^ n
/-- Continuous, of rapid decay. -/
def Dec (f : E → F) : Prop := Continuous f ∧ ∀ n : ℕ, ∃ C : ℝ, ∀ x, (1 + ‖x‖) ^ n * ‖f x‖ ≤ C
theorem Tame.bdd {f : E → F} (h : Continuous f) {C : ℝ} (k : ∀ x, ‖f x‖ ≤ C) : Tame f :=
  ⟨h, C, 0, (norm_nonneg _).trans (k 0), by simpa using k⟩
theorem Tame.mono {f : E → F} {g : E → G} (h : Tame f) (c : Continuous g) (k : ∀ x, ‖g x‖ ≤ ‖f x‖) : Tame g := by
  obtain ⟨_, C, n, h0, h⟩ := h; /-> left✝ : Continuous f;  C : ℝ;  n : ℕ;  h0 : 0 ≤ C;  h : ∀ (x : E), ‖f x‖ ≤ C * (1 + ‖x‖) ^ n -/ exact ⟨c, C, n, h0, fun x => (k x).trans (h x)⟩
@[fun_prop] theorem Tame.const (c : F) : Tame fun _ : E => c := Tame.bdd continuous_const fun _ => le_rfl
@[fun_prop] theorem Tame.id : Tame fun x : E => x := ⟨continuous_id, 1, 1, by simp, by simp⟩
@[fun_prop] theorem Tame.comp {f : F → G} {g : E → F} (h : Tame f) (k : Tame g) : Tame fun x => f (g x) := by
  obtain ⟨a, C, n, h0, h⟩ := h; obtain ⟨b, D, m, k0, k⟩ := k
  refine ⟨a.comp b, C * (1 + D) ^ n, m * n, by positivity, fun x => (h _).trans ?_⟩
  rw [pow_mul, mul_assoc, ← mul_pow]; gcongr
  have : 1 ≤ (1 + ‖x‖) ^ m := one_le_pow₀ (by simp)
  linarith [k x]
@[fun_prop] theorem Tame.add {f g : E → F} (h : Tame f) (k : Tame g) : Tame fun x => f x + g x := by
  obtain ⟨a, C, n, h0, h⟩ := h; obtain ⟨b, D, m, k0, k⟩ := k
  refine ⟨a.add b, C + D, n + m, by positivity, fun x => (norm_add_le_of_le (h x) (k x)).trans ?_⟩
  rw [add_mul]; gcongr <;> simp
@[fun_prop] theorem Tame.neg {f : E → F} (h : Tame f) : Tame fun x => -f x := h.mono h.1.neg (by simp)
@[fun_prop] theorem Tame.sub {f g : E → F} (h : Tame f) (k : Tame g) : Tame fun x => f x - g x := by
  simpa [sub_eq_add_neg] using h.add k.neg
@[fun_prop] theorem Tame.mul {f g : E → R} (h : Tame f) (k : Tame g) : Tame fun x => f x * g x := by
  obtain ⟨a, C, n, h0, h⟩ := h; obtain ⟨b, D, m, k0, k⟩ := k
  --> a : Continuous f;  C : ℝ;  n : ℕ;  h0 : 0 ≤ C;  h : ∀ (x : E), ‖f x‖ ≤ C * (1 + ‖x‖) ^ n
  --> b : Continuous g;  D : ℝ;  m : ℕ;  k0 : 0 ≤ D;  k : ∀ (x : E), ‖g x‖ ≤ D * (1 + ‖x‖) ^ m
  exact ⟨a.mul b, C * D, n + m, by positivity, fun x => (norm_mul_le_of_le (h x) (k x)).trans (le_of_eq (by ring))⟩
@[fun_prop] theorem Tame.div {f : E → R} (h : Tame f) (c : R) : Tame fun x => f x / c := by
  simpa [div_eq_mul_inv] using h.mul (.const c⁻¹)
@[fun_prop] theorem Tame.pow {f : E → R} (h : Tame f) (n : ℕ) : Tame fun x => f x ^ n := by
  induction n with
  --> ⊢ Tame fun x => f x ^ 0
  | zero => simpa using Tame.const 1
  --> ih : Tame fun x => f x ^ n  ⊢ Tame fun x => f x ^ (n + 1)
  | succ n ih => simpa [pow_succ] using ih.mul h
@[fun_prop] theorem Tame.sum {ι : Type*} (s : Finset ι) {f : ι → E → F} (h : ∀ i ∈ s, Tame (f i)) : Tame fun x => ∑ i ∈ s, f i x := by
  rw [← Finset.sum_fn]; exact sum_induction _ Tame (fun _ _ => Tame.add) (.const 0) h
@[fun_prop] theorem Tame.ofReal {f : E → ℝ} (h : Tame f) : Tame fun x => (f x : ℂ) := h.mono (by have := h.1; fun_prop) (by simp)
theorem Tame.cj {f : E → ℂ} (h : Tame f) : Tame fun x => conj (f x) := h.mono (by have := h.1; fun_prop) (by simp)
@[fun_prop] theorem Tame.norm {f : E → F} (h : Tame f) : Tame fun x => ‖f x‖ := h.mono h.1.norm (by simp)
@[fun_prop] theorem Tame.apply {ι : Type*} [Fintype ι] (i : ι) : Tame fun x : ι → E => x i := Tame.id.mono (by fun_prop) fun x => norm_le_pi_norm x i
@[fun_prop] theorem Tame.co {f : E → Space} (h : Tame f) (i : Fin 3) : Tame fun x => f x i := h.mono (by have := h.1; fun_prop) fun x => PiLp.norm_apply_le _ i
theorem Dec.bdd {f : E → F} (h : Dec f) : ∃ C, ∀ x, ‖f x‖ ≤ C := by simpa using h.2 0
theorem Dec.tame {f : E → F} (h : Dec f) : Tame f := Tame.bdd h.1 h.bdd.choose_spec
theorem Dec.mono {f : E → F} {g : E → G} (h : Dec f) (c : Continuous g) (k : ∀ x, ‖g x‖ ≤ ‖f x‖) : Dec g :=
  ⟨c, fun n => (h.2 n).imp fun C h x => le_trans (by gcongr; exact k x) (h x)⟩
theorem Dec.zero : Dec fun _ : E => (0 : F) := ⟨continuous_const, fun n => ⟨0, by simp⟩⟩
theorem Dec.add {f g : E → F} (h : Dec f) (k : Dec g) : Dec fun x => f x + g x := …  -- left out, as it's much like another proof
theorem Dec.neg {f : E → F} (h : Dec f) : Dec fun x => -f x := h.mono h.1.neg (by simp)
theorem Dec.sub {f g : E → F} (h : Dec f) (k : Dec g) : Dec fun x => f x - g x := by
  simpa [sub_eq_add_neg] using h.add k.neg
theorem Dec.mul {f g : E → R} (h : Dec f) (k : Tame g) : Dec fun x => g x * f x := by
  obtain ⟨b, D, m, k0, k⟩ := k
  --> b : Continuous g;  D : ℝ;  m : ℕ;  k0 : 0 ≤ D;  k : ∀ (x : E), ‖g x‖ ≤ D * (1 + ‖x‖) ^ m
  refine ⟨b.mul h.1, fun n => ?_⟩
  --> n : ℕ  ⊢ ∃ C, ∀ (x : E), (1 + ‖x‖) ^ n * ‖(fun x => g x * f x) x‖ ≤ C
  obtain ⟨C, h⟩ := h.2 (n + m)
  --> C : ℝ;  h : ∀ (x : E), (1 + ‖x‖) ^ (n + m) * ‖f x‖ ≤ C
  refine ⟨D * C, fun x => le_trans ?_ (mul_le_mul_of_nonneg_left (h x) k0)⟩
  --> x : E  ⊢ (1 + ‖x‖) ^ n * ‖(fun x => g x * f x) x‖ ≤ D * ((1 + ‖x‖) ^ (n + m) * ‖f x‖)
  rw [norm_mul]; grw [k x]; /-> ⊢ (1 + ‖x‖) ^ n * (D * (1 + ‖x‖) ^ m * ‖f x‖) ≤ D * ((1 + ‖x‖) ^ (n + m) * ‖f x‖) -/ exact le_of_eq (by ring)
theorem Dec.mul' {f g : E → R} (h : Dec f) (k : Tame g) : Dec fun x => f x * g x := by simpa [mul_comm] using h.mul k
theorem Dec.sum {ι : Type*} (s : Finset ι) {f : ι → E → F} (h : ∀ i ∈ s, Dec (f i)) : Dec fun x => ∑ i ∈ s, f i x := by
  rw [← Finset.sum_fn]; exact sum_induction _ Dec (fun _ _ => Dec.add) .zero h
theorem Dec.ofReal {f : E → ℝ} (h : Dec f) : Dec fun x => (f x : ℂ) := h.mono (by have := h.1; fun_prop) (by simp)
theorem Dec.cj {f : E → ℂ} (h : Dec f) : Dec fun x => conj (f x) := h.mono (by have := h.1; fun_prop) (by simp)
theorem Dec.re {f : E → ℂ} (h : Dec f) : Dec fun x => (f x).re := h.mono (by have := h.1; fun_prop) fun x => Complex.abs_re_le_norm _
theorem Dec.norm {f : E → F} (h : Dec f) : Dec fun x => ‖f x‖ := h.mono h.1.norm (by simp)
theorem Dec.sq {f : E → F} (h : Dec f) : Dec fun x => ‖f x‖ ^ 2 := by simpa [pow_two] using h.norm.mul h.norm.tame
theorem Dec.compact {f : E → F} (h : Continuous f) (k : HasCompactSupport f) : Dec f := by
  refine ⟨h, fun n => ?_⟩
  obtain ⟨C, hC⟩ := (by fun_prop : Continuous fun x => (1 + ‖x‖) ^ n * ‖f x‖).bounded_above_of_compact_support k.norm.mul_left
  exact ⟨C, fun x => (le_abs_self _).trans (hC x)⟩
theorem Dec.int [NormedSpace ℝ E] [FiniteDimensional ℝ E] [MeasureSpace E] [BorelSpace E] [(volume : Measure E).IsAddHaarMeasure]
    {f : E → F} (h : Dec f) : Integrable f := …  -- left out, as it's much like another proof
theorem Dec.prod {ι : Type*} [Fintype ι] {f : ι → F → R} (p : ι → E → F) (h : ∀ i, Dec (f i)) (c : ∀ i, Continuous (p i))
    (k : ∀ x, ‖x‖ ≤ ∑ i, ‖p i x‖) : Dec fun x => ∏ i, f i (p i x) := by
  classical
  refine ⟨continuous_finset_prod _ fun i _ => (h i).1.comp (c i), fun n => ?_⟩
  --> n : ℕ  ⊢ ∃ C, ∀ (x : E), (1 + ‖x‖) ^ n * ‖(fun x => ∏ i, f i (p i x)) x‖ ≤ C
  choose C hC using fun i => (h i).2 n
  --> C : ι → ℝ;  hC : ∀ (i : ι) (x : F), (1 + ‖x‖) ^ n * ‖f i x‖ ≤ C i
  refine ⟨∏ i, C i, fun x => le_trans ?_ (prod_le_prod (fun i _ => by positivity) fun i _ => hC i (p i x))⟩
  --> x : E  ⊢ (1 + ‖x‖) ^ n * ‖(fun x => ∏ i, f i (p i x)) x‖ ≤ ∏ i, (1 + ‖p i x‖) ^ n * ‖f i (p i x)‖
  rw [prod_mul_distrib, norm_prod, prod_pow]; gcongr
  --> ⊢ 1 + ‖x‖ ≤ ∏ x_1, (1 + ‖p x_1 x‖)
  have (s : Finset ι) : 1 + ∑ i ∈ s, ‖p i x‖ ≤ ∏ i ∈ s, (1 + ‖p i x‖) := by
    induction s using Finset.induction with
    --> ⊢ 1 + ∑ i ∈ ∅, ‖p i x‖ ≤ ∏ i ∈ ∅, (1 + ‖p i x‖)
    | empty => simp
    | insert i s hi ih =>
      --> i : ι;  hi : i ∉ s;  ih : 1 + ∑ i ∈ s, ‖p i x‖ ≤ ∏ i ∈ s, (1 + ‖p i x‖)
      --> ⊢ 1 + ∑ i ∈ insert i s, ‖p i x‖ ≤ ∏ i ∈ insert i s, (1 + ‖p i x‖)
      rw [sum_insert hi, prod_insert hi]
      --> ⊢ 1 + (‖p i x‖ + ∑ x_1 ∈ s, ‖p x_1 x‖) ≤ (1 + ‖p i x‖) * ∏ x_1 ∈ s, (1 + ‖p x_1 x‖)
      nlinarith [norm_nonneg (p i x), (by positivity : 0 ≤ ∑ i ∈ s, ‖p i x‖)]
  linarith [this univ, k x]
theorem Dec.sp {f g h : ℝ → R} (hf : Dec f) (hg : Dec g) (hh : Dec h) : Dec fun x : Space => f (x 0) * g (x 1) * h (x 2) := by
  have := Dec.prod (f := ![f, g, h]) (fun i (x : Space) => x i) (fun i => by fin_cases i <;> assumption) (by fun_prop) fun x => by
    --> x : Space  ⊢ ‖x‖ ≤ ∑ i, ‖x.ofLp i‖
    rw [EuclideanSpace.norm_eq]; /-> ⊢ √(∑ i, ‖x.ofLp i‖ ^ 2) ≤ ∑ i, ‖x.ofLp i‖ -/ exact Real.sqrt_le_iff.2 ⟨by positivity, sum_sq_le_sq_sum_of_nonneg fun _ _ => norm_nonneg _⟩
  --> this : Dec fun x => ∏ i, ![f, g, h] i (x.ofLp i)
  simpa [Fin.prod_univ_three] using this
theorem quad_le {a : ℝ} (h : 0 < a) (b t : ℝ) : -a * t ^ 2 + b * t ≤ b ^ 2 / (4 * a) := by
  rw [le_div_iff₀ (by positivity)]; nlinarith [sq_nonneg (2 * a * t - b)]
theorem Dec.gauss {a : ℝ} (h : 0 < a) (b : ℂ) (c : ℝ) : Dec fun t : ℝ => Complex.exp (-a * (t - c : ℝ) ^ 2 + b * (t - c : ℝ)) := by
  refine ⟨by fun_prop, fun n => ⟨Real.exp (n * |c| + (n + |b.re|) ^ 2 / (4 * a)), fun t => ?_⟩⟩
  --> n : ℕ;  t : ℝ  ⊢ (1 + ‖t‖) ^ n * ‖(fun t => …) t‖ ≤ Real.exp (↑n * |c| + (↑n + |b.re|) ^ 2 / (4 * a))
  have h1 : 1 + ‖t‖ ≤ Real.exp (|t - c| + |c|) := by
    have := abs_add_le (t - c) c; simp at this ⊢; /-> this : |t| ≤ |t - c| + |c|  ⊢ 1 + |t| ≤ Real.exp (|t - c| + |c|) -/ linarith [Real.add_one_le_exp (|t - c| + |c|)]
  grw [h1]; rw [Complex.norm_exp, ← Real.exp_nat_mul, ← Real.exp_add]; gcongr Real.exp ?_
  --> ⊢ ↑n * (|t - c| + |c|) + (-↑a * ↑(t - c) ^ 2 + b * ↑(t - c)).re ≤ ↑n * |c| + (↑n + |b.re|) ^ 2 / (4 * a)
  generalize t - c = u
  --> u : ℝ  ⊢ ↑n * (|u| + |c|) + (-↑a * ↑u ^ 2 + b * ↑u).re ≤ ↑n * |c| + (↑n + |b.re|) ^ 2 / (4 * a)
  have := quad_le h (n + |b.re|) |u|
  --> this : -a * |u| ^ 2 + (↑n + |b.re|) * |u| ≤ (↑n + |b.re|) ^ 2 / (4 * a)
  have h2 := le_abs_self (b.re * u)
  --> h2 : b.re * u ≤ |b.re * u|
  rw [abs_mul] at h2; rw [sq_abs] at this
  --> this : -a * u ^ 2 + (↑n + |b.re|) * |u| ≤ (↑n + |b.re|) ^ 2 / (4 * a);  h2 : b.re * u ≤ |b.re| * |u|
  simp [pow_two] at this ⊢; /-> this : (↑n + |b.re|) * |u| ≤ a * (u * u) + (↑n + |b.re|) * (↑n + |b.re|) / (4 * a)  ⊢ ↑n * (|u| + |c|) + (-(a * (u * u)) + b.re * u) ≤ ↑n * |c| + (↑n + |b.re|) * (↑n + |b.re|) / (4 * a) -/ linarith
end Dec

section PD
variable {E : Type*} [NormedAddCommGroup E] [NormedSpace ℝ E]
/-- `g` is the derivative of `f` along `v`. -/
def PD (v : E) (f g : E → ℂ) : Prop := ∀ x, HasDerivAt (fun t : ℝ => f (x + t • v)) (g x) 0
variable {v : E} {f g f' g' : E → ℂ}
theorem PD.cg (h : PD v f f') (a : ∀ x, g x = f x) (b : ∀ x, g' x = f' x) : PD v g g' := by rwa [funext a, funext b]
theorem PD.const (v : E) (c : ℂ) : PD v (fun _ => c) fun _ => 0 := fun _ => hasDerivAt_const _ _
theorem PD.add (h : PD v f f') (k : PD v g g') : PD v (fun x => f x + g x) fun x => f' x + g' x := fun x => (h x).add (k x)
theorem PD.sub (h : PD v f f') (k : PD v g g') : PD v (fun x => f x - g x) fun x => f' x - g' x := fun x => (h x).sub (k x)
theorem PD.mul (h : PD v f f') (k : PD v g g') : PD v (fun x => f x * g x) fun x => f' x * g x + f x * g' x := fun x => by
  simpa using (h x).fun_mul (k x)
theorem PD.smul (h : PD v f f') (c : ℂ) : PD v (fun x => c * f x) fun x => c * f' x := fun x => (h x).const_mul c
theorem PD.exp (h : PD v f f') : PD v (fun x => Complex.exp (f x)) fun x => Complex.exp (f x) * f' x := fun x => by
  simpa using (h x).cexp
theorem PD.cj (h : PD v f f') : PD v (fun x => conj (f x)) fun x => conj (f' x) := fun x => (h x).star
theorem PD.at (h : PD v f f') (x : E) (s : ℝ) : HasDerivAt (fun t : ℝ => f (x + t • v)) (f' (x + s • v)) s := by
  have := HasDerivAt.comp_sub_const s s (by simpa only [sub_self] using h (x + s • v) : HasDerivAt (fun t : ℝ => f (x + s • v + t • v)) _ (s - s))
  --> this : HasDerivAt (fun x_1 => f (x + s • v + (x_1 - s) • v)) (f' (x + s • v)) s
  simpa [sub_smul] using this
theorem PD.fderiv (h : Differentiable ℝ f) (v : E) : PD v f fun x => fderiv ℝ f x v := fun x => (h x).hasFDerivAt.hasLineDerivAt v
theorem PD.hi [FiniteDimensional ℝ E] [MeasureSpace E] [BorelSpace E] [(volume : Measure E).IsAddHaarMeasure]
    (h : PD v f f') (a : Dec f) (b : Dec f') : HI f' 0 := by
  refine ⟨b.int, ?_⟩
  --> ⊢ ∫ (x : E), f' x = 0
  have := integral_bilinear_hasLineDerivAt_right_eq_neg_left_of_integrable (μ := volume) (B := ContinuousLinearMap.mul ℝ ℂ) (v := v)
    (f := fun _ => 1) (f' := fun _ => 0) (g := f) (g' := f') (by simp) (by simpa using b.int) (by simpa using a.int)
    (by intros; exact PD.const v 1 (by assumption)) (by intros; /-> a✝ : x✝ ∈ tsupport fun x => 1  ⊢ HasLineDerivAt ℝ f (f' x✝) x✝ v -/ exact h _)
  --> this : ∫ (x : E), ((ContinuousLinearMap.mul ℝ ℂ) 1) (f' x) = -∫ (x : E), ((ContinuousLinearMap.mul ℝ ℂ) 0) (f x)
  simpa using this
end PD

section IP
variable {V : Type*} [SeminormedAddCommGroup V] [InnerProductSpace ℝ V]
theorem ip_sum {ι κ : Type*} (s : Finset ι) (t : Finset κ) (a : ι → ℝ) (b : κ → ℝ) (u : ι → V) (v : κ → V) :
    ⟪∑ i ∈ s, a i • u i, ∑ j ∈ t, b j • v j⟫ = ∑ i ∈ s, ∑ j ∈ t, a i * b j * ⟪u i, v j⟫ := …  -- left out, as it's much like another proof
theorem ip_amgm (u v : V) {l : ℝ} (h : 0 < l) : -(l * ‖u‖ ^ 2) - ‖v‖ ^ 2 / l ≤ 2 * ⟪u, v⟫ := by
  have := real_inner_self_nonneg (x := l • u + v)
  --> this : 0 ≤ ⟪l • u + v, l • u + v⟫
  simp only [real_inner_add_add_self, real_inner_smul_left, real_inner_smul_right] at this
  --> this : 0 ≤ l * (l * ⟪u, u⟫) + 2 * (l * ⟪u, v⟫) + ⟪v, v⟫
  simp only [real_inner_self_eq_norm_sq] at this
  --> this : 0 ≤ l * (l * ‖u‖ ^ 2) + 2 * (l * ⟪u, v⟫) + ‖v‖ ^ 2
  rw [sub_le_comm, le_div_iff₀ h]; /-> ⊢ (-(l * ‖u‖ ^ 2) - 2 * ⟪u, v⟫) * l ≤ ‖v‖ ^ 2 -/ linarith
end IP
/-- The bilinear pairing of two matrices. -/
def QF (n : ℕ) (M g : ℕ → ℕ → ℝ) : ℝ := ∑ p ∈ range n, ∑ q ∈ range n, M p q * g p q
theorem QF_add (n A B g) : QF n (fun p q => A p q + B p q) g = QF n A g + QF n B g := by simp [QF, add_mul, sum_add_distrib]
theorem QF_sub (n A B g) : QF n (fun p q => A p q - B p q) g = QF n A g - QF n B g := by simp [QF, sub_mul]
theorem QF_mul (n c A g) : QF n (fun p q => c * A p q) g = c * QF n A g := by simp [QF, mul_sum, mul_assoc]
theorem sum_rot {α β γ M : Type*} [AddCommMonoid M] {s : Finset α} {t : Finset β} {u : Finset γ} {f : α → β → γ → M} :
    ∑ a ∈ s, ∑ b ∈ t, ∑ c ∈ u, f a b c = ∑ c ∈ u, ∑ a ∈ s, ∑ b ∈ t, f a b c := sum_comm_cycle
theorem sum_22 {α β γ δ M : Type*} [AddCommMonoid M] {s : Finset α} {t : Finset β} {u : Finset γ} {v : Finset δ} {f : α → β → γ → δ → M} :
    ∑ a ∈ s, ∑ b ∈ t, ∑ c ∈ u, ∑ d ∈ v, f a b c d = ∑ c ∈ u, ∑ d ∈ v, ∑ a ∈ s, ∑ b ∈ t, f a b c d := by
  rw [sum_rot]; exact sum_congr rfl fun _ _ => sum_rot
theorem QF_sum {ι : Type*} (s : Finset ι) (n) (A : ι → ℕ → ℕ → ℝ) (g) : QF n (fun p q => ∑ i ∈ s, A i p q) g = ∑ i ∈ s, QF n (A i) g := by
  simp only [QF, sum_mul]; exact sum_rot
theorem sum_rng {M : Type*} [AddCommMonoid M] {a b n : ℕ} {f : ℕ → M} (h : b ≤ n) (k : ∀ i < n, ¬(a ≤ i ∧ i < b) → f i = 0) :
    ∑ i ∈ Ico a b, f i = ∑ i ∈ range n, f i :=
  sum_subset (fun i hi => by simp at hi ⊢; omega) fun i hi h => k i (mem_range.1 hi) (by simpa using h)
/-- Go under a sum on both sides. -/
syntax "sc" (ppSpace colGt ident)* : tactic
macro_rules
  | `(tactic| sc) => `(tactic| skip)
  | `(tactic| sc $i $r*) => do
    let h := Lean.mkIdent (Lean.Name.mkSimple ("h" ++ i.getId.toString))
    `(tactic| ((first | refine Finset.sum_congr rfl fun $i $h => ?_ | refine Finset.sum_le_sum fun $i $h => ?_); (try rw [Finset.mem_range] at $h:ident); sc $r*))
macro "sring" : tactic => `(tactic| ((repeat (with_reducible_and_instances refine Finset.sum_congr (by rfl) fun _ _ => ?_)); ring1))
end

end
/-! ## Gauss -/
section
open MeasureTheory Finset Numerics
open scoped ComplexConjugate RealInnerProductSpace
noncomputable section

def Hr (d v : ℝ) : ℕ → ℝ
  | 0 => 1
  | 1 => d
  | n + 2 => d * Hr d v (n + 1) + (n + 1) * (v * Hr d v n)
theorem He_eq (n d v) : He n d v = Hr d v n := by
  have (n k : ℕ) : Ha n (k + 1) (Hr d v (k + 1)) (Hr d v k) d v = Hr d v (n + k + 1) := by
    induction n generalizing k with
    --> ⊢ Ha 0 (k + 1) (Hr d v (k + 1)) (Hr d v k) d v = Hr d v (0 + k + 1)
    | zero => rw [Ha]; /-> ⊢ (if 0 = 0 then Hr d v (k + 1) else Ha (0 - 1) (k + 1 + 1) (d * Hr d v (k + 1) + ↑(k + 1) * (v * Hr d v k)) (Hr d v (k + 1)) d v) = Hr d v (0 + k + 1) -/ simp
    --> ih : ∀ (k : ℕ), Ha n (k + 1) (Hr d v (k + 1)) (Hr d v k) d v = Hr d v (n + k + 1)
    --> ⊢ Ha (n + 1) (k + 1) (Hr d v (k + 1)) (Hr d v k) d v = Hr d v (n + 1 + k + 1)
    | succ n ih => rw [Ha, show n + 1 + k + 1 = n + (k + 1) + 1 by ring, ← ih]; /-> ⊢ (if n + 1 = 0 then Hr d v (k + 1) else Ha (n + 1 - 1) (k + 1 + 1) (d * Hr d v (k + 1) + ↑(k + 1) * (v * Hr d v k)) (Hr d v (k + 1)) d v) = Ha n (k + 1 + 1) (Hr d v (k + 1 + 1)) (Hr d v (k + 1)) d v -/ simp [Hr]
  cases n with
  --> ⊢ He 0 d v = Hr d v 0
  | zero => simp [He, Hr]
  --> ⊢ He (n + 1) d v = Hr d v (n + 1)
  | succ n => simpa [He, Hr] using this n 0
theorem He_succ (n d v) : He (n + 1) d v = d * He n d v + n * (v * He (n - 1) d v) := by
  simp only [He_eq]; /-> ⊢ Hr d v (n + 1) = d * Hr d v n + ↑n * (v * Hr d v (n - 1)) -/ cases n <;> simp [Hr]
theorem He_odd {n : ℕ} (h : n % 2 = 1) (v) : He n 0 v = 0 := by
  induction n using Nat.strong_induction_on with | _ n ih =>
  --> ih : ∀ m < n, m % 2 = 1 → He m 0 v = 0
  rcases n with _ | _ | n
  --> ih : ∀ m < 0, m % 2 = 1 → He m 0 v = 0;  h : 0 % 2 = 1  ⊢ He 0 0 v = 0
  · simp at h
  --> ih : ∀ m < 0 + 1, m % 2 = 1 → He m 0 v = 0;  h : (0 + 1) % 2 = 1  ⊢ He (0 + 1) 0 v = 0
  · simp [He_succ]
  --> ih : ∀ m < n + 1 + 1, m % 2 = 1 → He m 0 v = 0;  h : (n + 1 + 1) % 2 = 1  ⊢ He (n + 1 + 1) 0 v = 0
  · rw [He_succ]; /-> ⊢ 0 * He (n + 1) 0 v + ↑(n + 1) * (v * He (n + 1 - 1) 0 v) = 0 -/ simp [ih n (by omega) (by omega)]
def kap (d : ℕ) : ℂ := if d = 1 then .I else 1
theorem kap_sq (d) : kap d ^ 2 = sg d := by unfold kap sg; split_ifs <;> simp
theorem sg_sq (d) : (sg d : ℂ) ^ 2 = 1 := by unfold sg; split_ifs <;> simp
/-- A monomial times a Gaussian, along axis `d`. -/
def g1 (d : ℕ) (c a b : ℝ) (n : ℕ) (t : ℝ) : ℂ := (kap d * (t - c : ℝ)) ^ n * Complex.exp (-a * (t - c : ℝ) ^ 2 + b * kap d * (t - c : ℝ))
theorem g1_dec {a : ℝ} (h : 0 < a) (d c b n) : Dec (g1 d c a b n) := (Dec.gauss h _ _).mul (by fun_prop)
@[fun_prop] theorem g1_smooth (d c a b n) {m} : ContDiff ℝ m (g1 d c a b n) := by
  have : ContDiff ℝ m fun t : ℝ => ((t - c : ℝ) : ℂ) := Complex.ofRealCLM.contDiff.comp (contDiff_id.sub contDiff_const)
  exact ((contDiff_const.mul this).pow n).mul ((contDiff_const.mul (this.pow 2)).add (contDiff_const.mul this)).cexp
@[fun_prop] theorem g1_cont (d c a b n) : Continuous (g1 d c a b n) := by unfold g1; /-> ⊢ Continuous fun t => (kap d * ↑(t - c)) ^ n * Complex.exp (-↑a * ↑(t - c) ^ 2 + ↑b * kap d * ↑(t - c)) -/ fun_prop
theorem g1_succ (d c a b n t) : g1 d c a b (n + 1) t = kap d * (t - c) * g1 d c a b n t := by unfold g1; push_cast; /-> ⊢ (kap d * (↑t - ↑c)) ^ (n + 1) * Complex.exp (-↑a * (↑t - ↑c) ^ 2 + ↑b * kap d * (↑t - ↑c)) = kap d * (↑t - ↑c) * ((kap d * (↑t - ↑c)) ^ n * Complex.exp (-↑a * (↑t - ↑c) ^ 2 + ↑b * kap d * (↑t - ↑c))) -/ ring
theorem g1_deriv (d c a b n t) : HasDerivAt (g1 d c a b n) (n * kap d * g1 d c a b (n - 1) t + (b * kap d - 2 * a * (t - c)) * g1 d c a b n t) t := by
  have h : HasDerivAt (fun t : ℝ => ((t - c : ℝ) : ℂ)) (1 : ℝ) t := ((hasDerivAt_id t).sub_const c).ofReal_comp
  refine (((h.const_mul (kap d)).fun_pow n).fun_mul (((h.fun_pow 2).const_mul (-a : ℂ)).fun_add (h.const_mul (b * kap d))).cexp).congr_deriv ?_
  --> ⊢ ↑n * (kap d * ↑(t - c)) ^ (n - 1) * (kap d * ↑1) * Complex.exp (-↑a * ↑(t - c) ^ 2 + ↑b * kap d * ↑(t - c)) + (kap d * ↑(t - c)) ^ n * (Complex.exp (-↑a * ↑(t - c) ^ 2 + ↑b * kap d * ↑(t - c)) * (-↑a * (↑2 * ↑(t - c) ^ (2 - 1) * ↑1) + ↑b * kap d * ↑1)) = ↑n * kap d * g1 d c a b (n - 1) t + …
  unfold g1; push_cast; ring
theorem g1_int {a : ℝ} (h : 0 < a) (d c b n) : HI (g1 d c a b n) (mo1 d a b n : ℂ) := by
  have ha : (a : ℂ) ≠ 0 := by simpa using h.ne'
  induction n using Nat.strong_induction_on with | _ n ih =>
  --> ih : ∀ m < n, HI (g1 d c a b m) ↑(mo1 d a b m)
  refine ⟨(g1_dec h ..).int, ?_⟩
  --> ⊢ ∫ (x : ℝ), g1 d c a b n x = ↑(mo1 d a b n)
  rcases n with _ | n
  --> ih : ∀ m < 0, HI (g1 d c a b m) ↑(mo1 d a b m)  ⊢ ∫ (x : ℝ), g1 d c a b 0 x = ↑(mo1 d a b 0)
  · have := integral_cexp_quadratic (b := -a) (by simpa using h) (b * kap d) 0
    --> this : ∫ (x : ℝ), Complex.exp (-↑a * ↑x ^ 2 + ↑b * kap d * ↑x + 0) = (↑Real.pi / - -↑a) ^ (1 / 2) * Complex.exp (0 - (↑b * kap d) ^ 2 / (4 * -↑a))
    rw [← integral_sub_right_eq_self _ c] at this
    --> this : ∫ (x : ℝ), Complex.exp (-↑a * ↑(x - c) ^ 2 + ↑b * kap d * ↑(x - c) + 0) ∂volume = …
    simp only [add_zero] at this
    --> this : ∫ (x : ℝ), Complex.exp (-↑a * ↑(x - c) ^ 2 + ↑b * kap d * ↑(x - c)) ∂volume = …
    simp only [g1, pow_zero, one_mul, this, mo1, He, g0, if_true, Real.sqrt_eq_rpow, mul_one, Complex.ofReal_mul]
    --> ⊢ (↑Real.pi / - -↑a) ^ (1 / 2) * Complex.exp (0 - (↑b * kap d) ^ 2 / (4 * -↑a)) = ↑((Real.pi / a) ^ (1 / 2)) * ↑(Real.exp (sg d * b * b / (4 * a)))
    rw [Complex.ofReal_cpow (by positivity)]; push_cast; rw [neg_neg, ← kap_sq]; congr 2; /-> ⊢ 0 - (↑b * kap d) ^ 2 / (4 * -↑a) = kap d ^ 2 * ↑b * ↑b / (4 * ↑a) -/ ring
  --> ih : ∀ m < n + 1, HI (g1 d c a b m) ↑(mo1 d a b m)
  --> ⊢ ∫ (x : ℝ), g1 d c a b (n + 1) x = ↑(mo1 d a b (n + 1))
  · have h1 := (((ih (n - 1) (by omega)).mul (n * kap d ^ 2)).add ((ih n (by omega)).mul (b * kap d ^ 2))).sub ((g1_dec h d c b (n + 1)).int.hi.mul (2 * a))
    --> h1 : HI (fun x => ↑n * kap d ^ 2 * g1 d c a b (n - 1) x + ↑b * kap d ^ 2 * g1 d c a b n x - 2 * ↑a * g1 d c a b (n + 1) x) (↑n * kap d ^ 2 * ↑(mo1 d a b (n - 1)) + ↑b * kap d ^ 2 * ↑(mo1 d a b n) - 2 * ↑a * ∫ (x : ℝ), g1 d c a b (n + 1) x)
    have h2 := integral_eq_zero_of_hasDerivAt_of_integrable (f := fun t => kap d * g1 d c a b n t)
      (fun t => ((g1_deriv d c a b n t).const_mul (kap d)).congr_deriv (by simp only [g1_succ]; ring)) h1.1 ((g1_dec h ..).int.const_mul _)
    --> h2 : ∫ (x : ℝ), ↑n * kap d ^ 2 * g1 d c a b (n - 1) x + ↑b * kap d ^ 2 * g1 d c a b n x - 2 * ↑a * g1 d c a b (n + 1) x = 0
    rw [h1.2, kap_sq, sub_eq_zero] at h2
    --> h2 : ↑n * ↑(sg d) * ↑(mo1 d a b (n - 1)) + ↑b * ↑(sg d) * ↑(mo1 d a b n) = 2 * ↑a * ∫ (x : ℝ), g1 d c a b (n + 1) x
    apply mul_left_cancel₀ (mul_ne_zero two_ne_zero ha)
    --> ⊢ 2 * ↑a * ∫ (x : ℝ), g1 d c a b (n + 1) x = 2 * ↑a * ↑(mo1 d a b (n + 1))
    rw [← h2]; simp only [mo1, He_succ]; generalize He n _ _ = x; generalize He (n - 1) _ _ = y
    --> x y : ℝ
    --> ⊢ ↑n * ↑(sg d) * ↑(g0 d a b * y) + ↑b * ↑(sg d) * ↑(g0 d a b * x) = 2 * ↑a * ↑(g0 d a b * (vr d a * b * x + ↑n * (vr d a * y)))
    simp only [vr]; push_cast; field_simp; /-> ⊢ ↑(sg d) * ↑(g0 d a b) * (↑n * ↑y + ↑b * ↑x) = ↑(sg d) * ↑(g0 d a b) * (↑b * ↑x + ↑n * ↑y) -/ ring
theorem g1_mul (d c a b n a' b' m t) : g1 d c a b n t * g1 d c a' b' m t = g1 d c (a + a') (b + b') (n + m) t := by
  unfold g1; rw [mul_mul_mul_comm, ← Complex.exp_add, ← pow_add]; congr 2; push_cast; /-> ⊢ -↑a * (↑t - ↑c) ^ 2 + ↑b * kap d * (↑t - ↑c) + (-↑a' * (↑t - ↑c) ^ 2 + ↑b' * kap d * (↑t - ↑c)) = -(↑a + ↑a') * (↑t - ↑c) ^ 2 + (↑b + ↑b') * kap d * (↑t - ↑c) -/ ring
theorem g1_conj (d c a b n t) : conj (g1 d c a b n t) = sg d ^ n * g1 d c a (sg d * b) n t := by
  have : conj (kap d) = sg d * kap d := by unfold kap sg; /-> ⊢ (starRingEnd ℂ) (if d = 1 then Complex.I else 1) = ↑(if d = 1 then -1 else 1) * if d = 1 then Complex.I else 1 -/ split_ifs <;> simp
  simp only [g1, map_mul, map_pow, ← Complex.exp_conj, map_add, map_neg, Complex.conj_ofReal, this, mul_pow, Complex.ofReal_mul]; /-> ⊢ ↑(sg d) ^ n * kap d ^ n * ↑(t - c) ^ n * Complex.exp (-↑a * ↑(t - c) ^ 2 + ↑b * (↑(sg d) * kap d) * ↑(t - c)) = ↑(sg d) ^ n * (kap d ^ n * ↑(t - c) ^ n * Complex.exp (-↑a * ↑(t - c) ^ 2 + ↑(sg d) * ↑b * kap d * ↑(t - c))) -/ ring_nf
theorem g1_shear {a a2 : ℝ} (h : 0 < a) (h2 : 0 < a2) (d c1 c2 b b2 r n m) :
    HI (fun x : ℝ × ℝ => g1 d c1 a b n x.1 * g1 d (c2 + r * (x.1 - c1)) a2 b2 m x.2) (mo1 d a b n * mo1 d a2 b2 m : ℂ) := by
  have mp : MeasurePreserving (fun x : ℝ × ℝ => (x.1, x.2 - r * (x.1 - c1))) :=
    (MeasurePreserving.id volume).skew_product (g := fun x y => y - r * (x - c1)) (by fun_prop) (.of_forall fun x => map_sub_right_eq_self _ _)
  have i : Integrable (fun x : ℝ × ℝ => g1 d c1 a b n x.1 * g1 d (c2 + r * (x.1 - c1)) a2 b2 m x.2) := by
    refine (mp.integrable_comp_of_integrable ((g1_int h d c1 b n).1.mul_prod (g1_int h2 d c2 b2 m).1)).congr (.of_forall fun x => ?_)
    --> x : ℝ × ℝ
    --> ⊢ ((fun z => g1 d c1 a b n z.1 * g1 d c2 a2 b2 m z.2) ∘ fun x => (x.1, x.2 - r * (x.1 - c1))) x = … x
    simp only [Function.comp, g1, sub_sub, add_comm c2]
  refine ⟨i, (integral_prod _ i).trans ?_⟩
  --> ⊢ ∫ (x : ℝ) (y : ℝ), g1 d c1 a b n (x, y).1 * g1 d (c2 + r * ((x, y).1 - c1)) a2 b2 m (x, y).2 = ↑(mo1 d a b n) * ↑(mo1 d a2 b2 m)
  simp only [integral_const_mul, (g1_int h2 _ _ _ _).2, integral_mul_const, (g1_int h _ _ _ _).2]
/-- The condition for a two-particle Gaussian integral to converge. -/
def Conv (p q al be : ℝ) : Prop := 0 < q + al + be / 4 ∧ 0 < p * q + (p + q) * (al + be / 4) + al * be
def ker1 (al be c t z : ℝ) : ℝ := Real.exp (-al * (t - z) ^ 2 - be * ((t + z) / 2 - c) ^ 2)
theorem k2_int {p q al be : ℝ} (h : Conv p q al be) (d x1 b1 x2 b2 xw n m) :
    HI (fun x : ℝ × ℝ => g1 d (cen x1 d) p b1 n x.1 * g1 d (cen x2 d) q b2 m x.2 * ker1 al be (cen xw d) x.1 x.2) (k2 d x1 p b1 x2 q b2 al be xw n m : ℂ) := by
  simp only [k2]
  obtain ⟨h2, h1⟩ := h
  --> h2 : 0 < q + al + be / 4;  h1 : 0 < p * q + (p + q) * (al + be / 4) + al * be  ⊢ (long)
  generalize ha2 : q + al + be / 4 = a2 at h2 ⊢
  --> a2 : ℝ;  ha2 : q + al + be / 4 = a2;  h2 : 0 < a2  ⊢ (long)
  generalize hr : (al - be / 4) / a2 = r
  --> r : ℝ;  hr : (al - be / 4) / a2 = r  ⊢ (long)
  rw [div_eq_iff h2.ne'] at hr
  --> hr : al - be / 4 = r * a2  ⊢ (long)
  generalize ha : p + al + be / 4 - r * r * a2 = a
  --> a : ℝ;  ha : p + al + be / 4 - r * r * a2 = a  ⊢ (long)
  obtain rfl : q = a2 - al - be / 4 := by linarith
  obtain rfl : p = a - al - be / 4 + r * r * a2 := by linarith
  obtain rfl : al = r * a2 + be / 4 := by linarith
  have h0 : 0 < a := pos_of_mul_pos_left (b := a2) (by linarith) h2.le
  set e := cen (x1 - x2) d with he; set f := cen ((x1 + x2) / 2 - xw) d with hf
  set c := b2 + 2 * (r * a2 + be / 4) * e - be * f with hc; set b := b1 - 2 * (r * a2 + be / 4) * e - be * f + r * c with hb
  --> ⊢ HI (fun x => g1 d (cen x1 d) (a - (r * a2 + be / 4) - be / 4 + r * r * a2) b1 n x.1 * g1 d (cen x2 d) (a2 - (r * a2 + be / 4) - be / 4) b2 m x.2 * ↑(ker1 (r * a2 + be / 4) be (cen xw d) x.1 x.2)) ↑(Real.exp (-(r * a2 + be / 4) * e * e - be * f * f) * g0 d a b * g0 d a2 c * hs r (vr d a * b) (vr d a) (vr d a2 * c) (vr d a2) n m)
  set E := Real.exp (-(r * a2 + be / 4) * e * e - be * f * f) with hE
  --> ⊢ HI … ↑(E * g0 d a b * g0 d a2 c * …)
  refine (HI.sum (range (m + 1)) fun k _ => (g1_shear h0 h2 d (cen x1 d) (cen x2 d) b c r (n + k) (m - k)).mul (E * bin m k * r ^ k)).cg (fun x => ?_) ?_
  --> x : ℝ × ℝ
  --> ⊢ … = ∑ i ∈ range (m + 1), ↑E * ↑(bin m i) * ↑r ^ i * (g1 d (cen x1 d) a b (n + i) x.1 * g1 d (cen x2 d + r * (x.1 - cen x1 d)) a2 c (m - i) x.2)
  · obtain ⟨t, z⟩ := x
    --> t z : ℝ
    --> ⊢ g1 d (cen x1 d) … b1 n (t, z).1 * g1 d (cen x2 d) (a2 - (r * a2 + be / 4) - be / 4) b2 m (t, z).2 * ↑(ker1 (r * a2 + be / 4) be (cen xw d) (t, z).1 (t, z).2) = ∑ i ∈ range (m + 1), ↑E * ↑(bin m i) * ↑r ^ i * (g1 d (cen x1 d) a b (n + i) (t, z).1 * g1 d (cen x2 d + r * ((t, z).1 - cen x1 d)) a2 c (m - i) (t, z).2)
    have k0 : g1 d (cen x1 d) (a - (r * a2 + be / 4) - be / 4 + r * r * a2) b1 0 t * g1 d (cen x2 d) (a2 - (r * a2 + be / 4) - be / 4) b2 0 z * ker1 (r * a2 + be / 4) be (cen xw d) t z =
        E * g1 d (cen x1 d) a b 0 t * g1 d (cen x2 d + r * (t - cen x1 d)) a2 c 0 z := by
      simp only [g1, ker1, hE, pow_zero, one_mul, Complex.ofReal_exp, ← Complex.exp_add, hb, hc, he, hf]; congr 1
      by_cases hd : d = 0
      --> hd : d = 0  ⊢ (long)
      · simp only [cen, kap, hd, if_true, zero_ne_one, if_false]; push_cast; ring
      --> hd : ¬d = 0  ⊢ (long)
      · simp only [cen, hd, if_false]; push_cast; ring
    have k1 (c a b n t) : g1 d c a b n t = (kap d * (t - c)) ^ n * g1 d c a b 0 t := by simp [g1]
    dsimp only
    --> ⊢ g1 d (cen x1 d) … b1 n t * g1 d (cen x2 d) (a2 - (r * a2 + be / 4) - be / 4) b2 m z * ↑(ker1 (r * a2 + be / 4) be (cen xw d) t z) = ∑ i ∈ range (m + 1), ↑E * ↑(bin m i) * ↑r ^ i * (g1 d (cen x1 d) a b (n + i) t * g1 d (cen x2 d + r * (t - cen x1 d)) a2 c (m - i) z)
    rw [k1 _ _ _ n, k1 _ _ _ m, show kap d * (z - cen x2 d) = r * (kap d * (t - cen x1 d)) + kap d * (z - (cen x2 d + r * (t - cen x1 d) : ℝ)) by push_cast; ring, add_pow]
    --> ⊢ (kap d * (↑t - ↑(cen x1 d))) ^ n * g1 d (cen x1 d) … b1 0 t * ((∑ m_1 ∈ range (m + 1), (↑r * (kap d * (↑t - ↑(cen x1 d)))) ^ m_1 * (kap d * (↑z - ↑(cen x2 d + r * (t - cen x1 d)))) ^ (m - m_1) * ↑(m.choose m_1)) * g1 d (cen x2 d) (a2 - (r * a2 + be / 4) - be / 4) b2 0 z) * … = …
    simp only [sum_mul, mul_sum]; sc k
    --> k : ℕ;  hk : k < m + 1
    --> ⊢ … * ((↑r * (kap d * (↑t - ↑(cen x1 d)))) ^ k * … ^ (m - k) * ↑(m.choose k) * …) * … = ↑E * ↑(bin m k) * ↑r ^ k * (g1 d (cen x1 d) a b (n + k) t * g1 d (cen x2 d + r * (t - cen x1 d)) a2 c (m - k) z)
    rw [k1 _ _ _ (n + k), k1 _ _ _ (m - k), bin]
    --> ⊢ … = ↑E * ↑↑(m.choose k) * ↑r ^ k * ((kap d * (↑t - ↑(cen x1 d))) ^ (n + k) * g1 d (cen x1 d) a b 0 t * ((kap d * (↑z - ↑(cen x2 d + r * (t - cen x1 d)))) ^ (m - k) * g1 d (cen x2 d + r * (t - cen x1 d)) a2 c 0 z))
    generalize kap d * (t - cen x1 d) = u; generalize kap d * (z - _) = w
    --> u w : ℂ
    --> ⊢ u ^ n * … * ((↑r * u) ^ k * w ^ (m - k) * ↑(m.choose k) * …) * … = ↑E * ↑↑(m.choose k) * ↑r ^ k * (u ^ (n + k) * g1 d (cen x1 d) a b 0 t * (w ^ (m - k) * …))
    push_cast; /-> ⊢ … = ↑E * ↑(m.choose k) * ↑r ^ k * … -/ linear_combination (u ^ n * (r * u) ^ k * w ^ (m - k) * m.choose k) * k0
  --> ⊢ … = ∑ i ∈ range (m + 1), ↑E * ↑(bin m i) * ↑r ^ i * (↑(mo1 d a b (n + i)) * ↑(mo1 d a2 c (m - i)))
  · simp only [hs, mo1, mul_sum]; push_cast; /-> ⊢ ∑ x ∈ range (m + 1), ↑E * ↑(g0 d a b) * ↑(g0 d a2 c) * (↑(bin m x) * ↑r ^ x * ↑(He (m - x) (vr d a2 * c) (vr d a2)) * ↑(He (n + x) (vr d a * b) (vr d a))) = ∑ x ∈ range (m + 1), ↑E * ↑(bin m x) * ↑r ^ x * (↑(g0 d a b) * ↑(He (n + x) (vr d a * b) (vr d a)) * (↑(g0 d a2 c) * ↑(He (m - x) (vr d a2 * c) (vr d a2)))) -/ sring
theorem cnv_pos {p q al be} (h : 0 < cnv p q al be) : Conv p q al be := lt_min_iff.1 h
theorem k2_kp (d x1 p b1 x2 q b2 al be xw n m) : k2 d x1 p b1 x2 q b2 al be xw n m =
    (fun f : ℕ → ℝ => f 5 * hs (f 0) (f 1) (f 2) (f 3) (f 4) n m) (kp d x1 p b1 x2 q b2 al be xw) := rfl
theorem k2_odd {d n m : ℕ} {x xw : ℝ} (h : (n + m) % 2 = 1) (k : d ≠ 0 ∨ x = xw) (p q al be) : k2 d x p 0 x q 0 al be xw n m = 0 := by
  have e1 : cen 0 d = 0 := by simp [cen]
  have e2 : cen (x - xw) d = 0 := by rcases k with k | k <;> simp [cen, k]
  simp [k2, kp, e1, e2]; right
  --> ⊢ hs ((al - be / 4) / (q + al + be / 4)) 0 (vr d (p + al + be / 4 - (al - be / 4) / (q + al + be / 4) * ((al - be / 4) / (q + al + be / 4)) * (q + al + be / 4))) 0 (vr d (q + al + be / 4)) n m = 0
  refine sum_eq_zero fun j hj => ?_
  --> j : ℕ;  hj : j ∈ range (m + 1)
  --> ⊢ bin m j * ((al - be / 4) / (q + al + be / 4)) ^ j * He (m - j) 0 (vr d (q + al + be / 4)) * He (n + j) 0 … = 0
  rw [mem_range] at hj
  --> hj : j < m + 1
  rcases (by omega : (m - j) % 2 = 1 ∨ (n + j) % 2 = 1) with h | h <;> simp [He_odd h]

def At (X : ℝ) (a b : ℕ → ℝ) (i j k : ℕ) (x : Space) : ℂ :=
  g1 0 X (a 0) (b 0) i (x 0) * g1 1 0 (a 1) (b 1) j (x 1) * g1 2 0 (a 2) (b 2) k (x 2)
def Gs (X : ℝ) (a : ℕ → ℝ) (x : Space) : ℝ := Real.exp (-(a 0 * (x 0 - X) ^ 2 + a 1 * x 1 ^ 2 + a 2 * x 2 ^ 2))
def Ker (al be X : ℝ) (x y : Space) : ℝ := ker1 al be X (x 0) (y 0) * ker1 al be 0 (x 1) (y 1) * ker1 al be 0 (x 2) (y 2)
theorem norm_sp (x : Space) : ‖x‖ ^ 2 = x 0 ^ 2 + x 1 ^ 2 + x 2 ^ 2 := by simp [EuclideanSpace.norm_sq_eq, Fin.sum_univ_three]
theorem Ker_zero (al X x y) : Ker al 0 X x y = Real.exp (-al * ‖x - y‖ ^ 2) := by
  simp only [Ker, ker1, ← Real.exp_add, norm_sp, PiLp.sub_apply]; congr 1; /-> ⊢ -al * (x.ofLp 0 - y.ofLp 0) ^ 2 - 0 * ((x.ofLp 0 + y.ofLp 0) / 2 - X) ^ 2 + (-al * (x.ofLp 1 - y.ofLp 1) ^ 2 - 0 * ((x.ofLp 1 + y.ofLp 1) / 2 - 0) ^ 2) + (-al * (x.ofLp 2 - y.ofLp 2) ^ 2 - 0 * ((x.ofLp 2 + y.ofLp 2) / 2 - 0) ^ 2) = -al * ((x.ofLp 0 - y.ofLp 0) ^ 2 + (x.ofLp 1 - y.ofLp 1) ^ 2 + (x.ofLp 2 - y.ofLp 2) ^ 2) -/ ring
@[fun_prop] theorem At_cont (X a b i j k) : Continuous (At X a b i j k) := by unfold At; /-> ⊢ Continuous fun x => g1 0 X (a 0) (b 0) i (x.ofLp 0) * g1 1 0 (a 1) (b 1) j (x.ofLp 1) * g1 2 0 (a 2) (b 2) k (x.ofLp 2) -/ fun_prop
@[fun_prop] theorem Gs_cont (X a) : Continuous (Gs X a) := by unfold Gs; /-> ⊢ Continuous fun x => Real.exp (-(a 0 * (x.ofLp 0 - X) ^ 2 + a 1 * x.ofLp 1 ^ 2 + a 2 * x.ofLp 2 ^ 2)) -/ fun_prop
theorem Gs_pos (X a x) : 0 < Gs X a x := Real.exp_pos _
theorem Gs_le {a : ℕ → ℝ} (h : ∀ d < 3, 0 ≤ a d) (X x) : Gs X a x ≤ 1 := by
  have := h 0 (by simp); have := h 1 (by simp); have := h 2 (by simp)
  --> this✝¹ : 0 ≤ a 0;  this✝ : 0 ≤ a 1;  this : 0 ≤ a 2
  rw [Gs, Real.exp_le_one_iff, neg_nonpos]; /-> ⊢ 0 ≤ a 0 * (x.ofLp 0 - X) ^ 2 + a 1 * x.ofLp 1 ^ 2 + a 2 * x.ofLp 2 ^ 2 -/ positivity
theorem Gs_tame {a : ℕ → ℝ} (h : ∀ d < 3, 0 ≤ a d) (X) : Tame (Gs X a) :=
  .bdd (by fun_prop) fun x => (abs_of_pos (Gs_pos ..)).le.trans (Gs_le h X x)
theorem At_dec {a : ℕ → ℝ} (h : ∀ d < 3, 0 < a d) (X b i j k) : Dec (At X a b i j k) :=
  Dec.sp (g1_dec (h 0 (by simp)) ..) (g1_dec (h 1 (by simp)) ..) (g1_dec (h 2 (by simp)) ..)
theorem At_int {a : ℕ → ℝ} (h : ∀ d < 3, 0 < a d) (X b i j k) :
    HI (At X a b i j k) ((mo1 0 (a 0) (b 0) i * mo1 1 (a 1) (b 1) j * mo1 2 (a 2) (b 2) k : ℝ) : ℂ) := by
  push_cast; /-> ⊢ HI (At X a b i j k) (↑(mo1 0 (a 0) (b 0) i) * ↑(mo1 1 (a 1) (b 1) j) * ↑(mo1 2 (a 2) (b 2) k)) -/ exact HI.sp (g1_int (h 0 (by simp)) ..) (g1_int (h 1 (by simp)) ..) (g1_int (h 2 (by simp)) ..)
theorem At_int2 {a a' : ℕ → ℝ} {al be : ℝ} (h : ∀ d < 3, Conv (a d) (a' d) al be) (X b i j k X' b' i' j' k' W) :
    HI (fun x : Space × Space => At X a b i j k x.1 * At X' a' b' i' j' k' x.2 * Ker al be W x.1 x.2)
      ((k2 0 X (a 0) (b 0) X' (a' 0) (b' 0) al be W i i' * k2 1 X (a 1) (b 1) X' (a' 1) (b' 1) al be W j j' * k2 2 X (a 2) (b 2) X' (a' 2) (b' 2) al be W k k' : ℝ) : ℂ) := by
  push_cast
  --> ⊢ HI … (↑(k2 0 X (a 0) (b 0) X' (a' 0) (b' 0) al be W i i') * ↑(k2 1 X (a 1) (b 1) X' (a' 1) (b' 1) al be W j j') * ↑(k2 2 X (a 2) (b 2) X' (a' 2) (b' 2) al be W k k'))
  refine (HI.sp2 (k2_int (h 0 (by simp)) ..) (k2_int (h 1 (by simp)) ..) (k2_int (h 2 (by simp)) ..)).cg (fun x => ?_) rfl
  --> x : Space × Space  ⊢ (long)
  simp [At, Ker, cen]; ring
theorem At_mul (X a b i j k a' b' i' j' k' x) : At X a b i j k x * At X a' b' i' j' k' x =
    At X (fun d => a d + a' d) (fun d => b d + b' d) (i + i') (j + j') (k + k') x := by
  simp only [At, ← g1_mul]; ring
theorem At_conj (X a b i j k x) : conj (At X a b i j k x) = (-1) ^ j * At X a (fun d => sg d * b d) i j k x := by
  simp only [At, map_mul, g1_conj]; simp [sg]; /-> ⊢ g1 0 X (a 0) (b 0) i (x.ofLp 0) * ((-1) ^ j * g1 1 0 (a 1) (-b 1) j (x.ofLp 1)) * g1 2 0 (a 2) (b 2) k (x.ofLp 2) = (-1) ^ j * (g1 0 X (a 0) (b 0) i (x.ofLp 0) * g1 1 0 (a 1) (-b 1) j (x.ofLp 1) * g1 2 0 (a 2) (b 2) k (x.ofLp 2)) -/ ring
theorem At_Gs (X a b i j k W w x) : At X a b i j k x * Gs W w x =
    (Real.exp (-w 0 * (X - W) ^ 2) : ℝ) * At X (fun d => a d + w d) (fun d => b d + cen (2 * w 0 * (W - X)) d) i j k x := by
  have := At_mul X a b i j k w (cen (2 * w 0 * (W - X))) 0 0 0 x
  --> this : At X a b i j k x * At X w (cen (2 * w 0 * (W - X))) 0 0 0 x = At X (fun d => a d + w d) (fun d => b d + cen (2 * w 0 * (W - X)) d) (i + 0) (j + 0) (k + 0) x
  simp only [add_zero] at this
  --> this : … = At X (fun d => a d + w d) … i j k x
  rw [← this, mul_left_comm]; congr 1
  --> ⊢ ↑(Gs W w x) = ↑(Real.exp (-w 0 * (X - W) ^ 2)) * At X w (cen (2 * w 0 * (W - X))) 0 0 0 x
  simp only [At, g1, Gs, pow_zero, one_mul, Complex.ofReal_exp, ← Complex.exp_add]; congr 1; simp [cen, kap]; /-> ⊢ -(↑(w 2) * ↑(x.ofLp 2) ^ 2) + (-(↑(w 1) * ↑(x.ofLp 1) ^ 2) + -(↑(w 0) * (↑(x.ofLp 0) - ↑W) ^ 2)) = -(↑(w 0) * (↑X - ↑W) ^ 2) + (-(↑(w 0) * (↑(x.ofLp 0) - ↑X) ^ 2) + 2 * ↑(w 0) * (↑W - ↑X) * (↑(x.ofLp 0) - ↑X) + -(↑(w 1) * ↑(x.ofLp 1) ^ 2) + -(↑(w 2) * ↑(x.ofLp 2) ^ 2)) -/ ring
/-- The primitive of shell `s` with the given powers. -/
def Pm (s i j k : ℕ) : Space → ℂ := At (shX s) (ex s) (ph s) i j k
def Pr (p : ℕ) : Space → ℂ := Pm (psh p) (pw p 0) (pw p 1) (pw p 2)
theorem Pm_dec (s i j k) : Dec (Pm s i j k) := At_dec (fun _ _ => ex_pos ..) ..
theorem Pr_dec (p) : Dec (Pr p) := Pm_dec ..
theorem Pm_Gs_dec {s : ℕ} {w : ℕ → ℝ} (h : ∀ d < 3, 0 < ex s d + w d) (W i j k) : Dec fun x => Pm s i j k x * Gs W w x := by
  simp only [Pm, At_Gs]; /-> ⊢ Dec fun x => ↑(Real.exp (-w 0 * (shX s - W) ^ 2)) * At (shX s) (fun d => ex s d + w d) (fun d => ph s d + cen (2 * w 0 * (W - shX s)) d) i j k x -/ exact (At_dec h ..).mul (.const _)
theorem Pm_pair (s i j k t i' j' k' x) : conj (Pm s i j k x) * Pm t i' j' k' x =
    (-1) ^ j * ∑ l ∈ Ico (klo s t i') (i' + 1), bx s t i' l * At (shX s) (pa s t) (pb s t) (i + l) (j + j') (k + k') x := by
  rw [sum_rng le_rfl (fun l h1 h2 => by
    --> l : ℕ;  h1 : l < i' + 1;  h2 : ¬(klo s t i' ≤ l ∧ l < i' + 1)
    --> ⊢ ↑(bx s t i' l) * At (shX s) (pa s t) (pb s t) (i + l) (j + j') (k + k') x = 0
    unfold klo at h2; split_ifs at h2 with h
    --> h : shX s = shX t;  h2 : ¬(i' ≤ l ∧ l < i' + 1)
    · simp [bx, h, show i' - l ≠ 0 by omega]
    --> h : ¬shX s = shX t;  h2 : ¬(0 ≤ l ∧ l < i' + 1)
    · omega)]
  --> ⊢ … = (-1) ^ j * ∑ i_1 ∈ range (i' + 1), ↑(bx s t i' i_1) * At (shX s) (pa s t) (pb s t) (i + i_1) (j + j') (k + k') x
  have h : Pm t i' j' k' x = ∑ l ∈ range (i' + 1), bx s t i' l * At (shX s) (ex t) (fun d => pb s t d - sg d * ph s d) l j' k' x := by
    have e1 : pb s t 1 - sg 1 * ph s 1 = ph t 1 := by simp [pb, sg, ph]; /-> ⊢ (shX s - shX t) * 0.65 - 0.65 * shX s = -(0.65 * shX t) -/ ring
    have e2 : pb s t 2 - sg 2 * ph s 2 = ph t 2 := by simp [pb, sg, ph]
    simp only [Pm, At, e1, e2, ← mul_assoc, ← sum_mul]; congr 2
    --> ⊢ g1 0 (shX t) (ex t 0) (ph t 0) i' (x.ofLp 0) = ∑ i ∈ range (i' + 1), ↑(bx s t i' i) * g1 0 (shX s) (ex t 0) (pb s t 0 - sg 0 * ph s 0) i (x.ofLp 0)
    have e3 : kap 0 * (x 0 - shX t : ℝ) = kap 0 * (x 0 - shX s : ℝ) + (shX s - shX t : ℝ) := by simp [kap]
    rw [g1, e3, add_pow, sum_mul]; sc l
    --> l : ℕ;  hl : l < i' + 1
    --> ⊢ (kap 0 * ↑(x.ofLp 0 - shX s)) ^ l * ↑(shX s - shX t) ^ (i' - l) * ↑(i'.choose l) * Complex.exp (-↑(ex t 0) * ↑(x.ofLp 0 - shX t) ^ 2 + ↑(ph t 0) * kap 0 * ↑(x.ofLp 0 - shX t)) = ↑(bx s t i' l) * g1 0 (shX s) (ex t 0) (pb s t 0 - sg 0 * ph s 0) l (x.ofLp 0)
    have e4 : -(ex t 0 : ℂ) * (x 0 - shX t : ℝ) ^ 2 + ph t 0 * kap 0 * (x 0 - shX t : ℝ) = (-ex t 0 * (shX s - shX t) ^ 2 : ℝ) +
        (-(ex t 0 : ℂ) * (x 0 - shX s : ℝ) ^ 2 + (pb s t 0 - sg 0 * ph s 0 : ℝ) * kap 0 * (x 0 - shX s : ℝ)) := by simp [pb, ph, kap]; /-> ⊢ -(↑(ex t 0) * (↑(x.ofLp 0) - ↑(shX t)) ^ 2) = -(↑(ex t 0) * (↑(shX s) - ↑(shX t)) ^ 2) + (-(↑(ex t 0) * (↑(x.ofLp 0) - ↑(shX s)) ^ 2) + -((↑(shX s) - ↑(shX t)) * (2 * ↑(ex t 0)) * (↑(x.ofLp 0) - ↑(shX s)))) -/ ring
    rw [e4, Complex.exp_add, g1, bx, bin]; push_cast; ring
  rw [h, mul_sum, mul_sum]; sc l
  --> l : ℕ;  hl : l < i' + 1
  --> ⊢ (starRingEnd ℂ) (Pm s i j k x) * (↑(bx s t i' l) * At (shX s) (ex t) (fun d => pb s t d - sg d * ph s d) l j' k' x) = (-1) ^ j * (↑(bx s t i' l) * At (shX s) (pa s t) (pb s t) (i + l) (j + j') (k + k') x)
  rw [Pm, At_conj, mul_mul_mul_comm, At_mul, mul_assoc]; simp only [add_sub_cancel]; /-> ⊢ (-1) ^ j * (↑(bx s t i' l) * At (shX s) (fun d => ex s d + ex t d) (fun d => pb s t d) (i + l) (j + j') (k + k') x) = … -/ rfl
end

end
/-! ## DS -/
section
open MeasureTheory Finset Numerics
open scoped ComplexConjugate RealInnerProductSpace
noncomputable section

theorem psd_vec {V : Type*} [SeminormedAddCommGroup V] [InnerProductSpace ℝ V] {n M} (h : psd n M) (v : ℕ → V) : 0 ≤ QF n M fun p q => ⟪v p, v q⟫ := by
  obtain ⟨m, w, hw⟩ := Matrix.posSemidef_iff_eq_sum_vecMulVec.1 (Matrix.posSemidef_gram ℝ fun i : Fin n => v i)
  --> m : ℕ;  w : Fin m → Fin n → ℝ
  --> hw : (Matrix.gram ℝ fun i => v ↑i) = ∑ i, Matrix.vecMulVec (w i) (star (w i))
  refine (sum_nonneg fun k (_ : k ∈ univ) => h fun i => if h : i < n then w k ⟨i, h⟩ else 0).trans (le_of_eq ?_)
  --> ⊢ (∑ i, ∑ i_1 ∈ range n, ∑ j ∈ range n, (if h : i_1 < n then w i ⟨i_1, h⟩ else 0) * M i_1 j * if h : j < n then w i ⟨j, h⟩ else 0) = QF n M fun p q => ⟪v p, v q⟫
  rw [← sum_rot, QF]; sc p q
  --> p : ℕ;  hp : p < n;  q : ℕ;  hq : q < n
  --> ⊢ (∑ c, (if h : p < n then w c ⟨p, h⟩ else 0) * M p q * if h : q < n then w c ⟨q, h⟩ else 0) = M p q * ⟪v p, v q⟫
  have := congrFun₂ hw ⟨p, hp⟩ ⟨q, hq⟩
  --> this : Matrix.gram ℝ (fun i => v ↑i) ⟨p, hp⟩ ⟨q, hq⟩ = (∑ i, Matrix.vecMulVec (w i) (star (w i))) ⟨p, hp⟩ ⟨q, hq⟩
  simp [Matrix.sum_apply, Matrix.vecMulVec_apply] at this
  --> this : ⟪v p, v q⟫ = ∑ c, w c ⟨p, hp⟩ * w c ⟨q, hq⟩
  simp only [this, hp, hq, dif_pos, mul_sum]; /-> ⊢ ∑ x, w x ⟨p, ⋯⟩ * M p q * w x ⟨q, ⋯⟩ = ∑ i, M p q * (w i ⟨p, hp⟩ * w i ⟨q, hq⟩) -/ sring
theorem QF_kd (n) (d : ℕ → ℝ) (g) : QF n (fun p q => kd p q * d p) g = ∑ p ∈ range n, d p * g p p := by
  unfold QF; sc p; /-> p : ℕ;  hp : p < n  ⊢ ∑ q ∈ range n, (fun p q => kd p q * d p) p q * g p q = d p * g p p -/ simp [kd, hp]
theorem QF_one (n g) : QF n (fun p q => kd p q) g = ∑ p ∈ range n, g p p := by simpa using QF_kd n (fun _ => 1) g
theorem QF_vec {V : Type*} [SeminormedAddCommGroup V] [InnerProductSpace ℝ V] (n) (a b : ℕ → ℝ) (v : ℕ → V) :
    QF n (fun p q => a p * b q) (fun p q => ⟪v p, v q⟫) = ⟪∑ p ∈ range n, a p • v p, ∑ p ∈ range n, b p • v p⟫ := (ip_sum ..).symm
theorem QF_congr {n A B} (h : ∀ p < n, ∀ q < n, A p q = B p q) (g) : QF n A g = QF n B g := by unfold QF; sc p q; /-> p : ℕ;  hp : p < n;  q : ℕ;  hq : q < n  ⊢ A p q * g p q = B p q * g p q -/ rw [h p hp q hq]
theorem QF_congr' {n g g'} (h : ∀ p < n, ∀ q < n, g p q = g' p q) (A) : QF n A g = QF n A g' := by unfold QF; sc p q; /-> p : ℕ;  hp : p < n;  q : ℕ;  hq : q < n  ⊢ A p q * g p q = A p q * g' p q -/ rw [h p hp q hq]
theorem QF_half {n A g} (h : ∀ p < n, ∀ q < n, A p q = A q p) (k : ∀ p q, g p q = g q p) :
    QF n (fun p q => if p < q then 0 else (2 - kd p q) * A p q) g = QF n A g := by
  rw [← sub_eq_zero, ← QF_sub, ← CharZero.eq_neg_self_iff, QF]
  --> ⊢ ∑ p ∈ range n, ∑ q ∈ range n, ((if p < q then 0 else (2 - kd p q) * A p q) - A p q) * g p q = -∑ p ∈ range n, ∑ q ∈ range n, ((if p < q then 0 else (2 - kd p q) * A p q) - A p q) * g p q
  conv_lhs => rw [sum_comm]
  --> ⊢ ∑ y ∈ range n, ∑ x ∈ range n, ((if x < y then 0 else (2 - kd x y) * A x y) - A x y) * g x y = …
  simp only [← sum_neg_distrib]; sc p q
  --> p : ℕ;  hp : p < n;  q : ℕ;  hq : q < n
  --> ⊢ ((if q < p then 0 else (2 - kd q p) * A q p) - A q p) * g q p = -(… * g p q)
  rw [h q hq p hp, k q p]; unfold kd; /-> ⊢ ((if q < p then 0 else (2 - if q = p then 1 else 0) * A p q) - A p q) * g p q = -(((if p < q then 0 else (2 - if p = q then 1 else 0) * A p q) - A p q) * g p q) -/ split_ifs <;> first | omega | ring
theorem lin_lin {V ι κ : Type*} [AddCommGroup V] [Module ℝ V] (s : Finset ι) (t : Finset κ) (a : ι → ℝ) (b : ι → κ → ℝ) (v : κ → V) :
    ∑ i ∈ s, a i • ∑ p ∈ t, b i p • v p = ∑ p ∈ t, (∑ i ∈ s, a i * b i p) • v p := by
  simp only [smul_sum, sum_smul, mul_smul]; /-> ⊢ ∑ x ∈ s, ∑ x_1 ∈ t, a x • b x x_1 • v x_1 = ∑ x ∈ t, ∑ x_1 ∈ s, a x_1 • b x_1 x • v x -/ exact sum_comm

def decSub : Submodule ℂ (Space → ℂ) := ⟨⟨⟨{f | Dec f}, Dec.add⟩, Dec.zero⟩, fun c _ h => Dec.mul h (.const c)⟩
/-- Continuous functions of rapid decay. -/
def DS : Type := decSub
instance : AddCommGroup DS := inferInstanceAs (AddCommGroup decSub)
instance : Module ℂ DS := inferInstanceAs (Module ℂ decSub)
namespace DS
def f (a : DS) : Space → ℂ := Subtype.val a
theorem dec (a : DS) : Dec a.f := Subtype.prop a
@[fun_prop] theorem tame (a : DS) : Tame a.f := a.dec.tame
@[fun_prop] theorem cont (a : DS) : Continuous a.f := a.dec.1
theorem ext {a b : DS} (h : ∀ x, a.f x = b.f x) : a = b := Subtype.ext (funext h)
def ev (x : Space) : DS →ₗ[ℂ] ℂ := ⟨⟨fun a => a.f x, fun _ _ => rfl⟩, fun _ _ => rfl⟩
@[simp] theorem f_add (a b : DS) (x) : (a + b).f x = a.f x + b.f x := rfl
@[simp] theorem f_sub (a b : DS) (x) : (a - b).f x = a.f x - b.f x := rfl
@[simp] theorem f_zero (x) : (0 : DS).f x = 0 := rfl
@[simp] theorem f_smul (c : ℂ) (a : DS) (x) : (c • a).f x = c * a.f x := rfl
@[simp] theorem f_sum {ι : Type*} (s : Finset ι) (a : ι → DS) (x) : (∑ i ∈ s, a i).f x = ∑ i ∈ s, (a i).f x := map_sum (ev x) _ _
open Classical in def mk (g : Space → ℂ) : DS := if h : Dec g then ⟨g, h⟩ else 0
theorem f_mk {g} (h : Dec g) : (mk g).f = g := congrArg f (dif_pos h : mk g = _)
instance core : PreInnerProductSpace.Core ℂ DS where
  inner a b := ∫ x, conj (a.f x) * b.f x
  conj_inner_symm a b := by simp [← integral_conj, mul_comm]
  re_inner_nonneg a := by
    --> ⊢ 0 ≤ RCLike.re (∫ (x : Space), (starRingEnd ℂ) (a.f x) * a.f x)
    simp only [Complex.conj_mul', ← Complex.ofReal_pow, integral_complex_ofReal, RCLike.re_to_complex, Complex.ofReal_re]; /-> ⊢ 0 ≤ ∫ (x : Space), ‖a.f x‖ ^ 2 -/ positivity
  add_left a b c := by simp only [f_add, map_add, add_mul]; /-> ⊢ ∫ (x : Space), (starRingEnd ℂ) (a.f x) * c.f x + (starRingEnd ℂ) (b.f x) * c.f x = (∫ (x : Space), (starRingEnd ℂ) (a.f x) * c.f x) + ∫ (x : Space), (starRingEnd ℂ) (b.f x) * c.f x -/ exact integral_add (c.dec.mul a.tame.cj).int (c.dec.mul b.tame.cj).int
  smul_left a b c := by simp only [f_smul, map_mul, mul_assoc, integral_const_mul]
instance : SeminormedAddCommGroup DS := InnerProductSpace.Core.toSeminormedAddCommGroup (𝕜 := ℂ)
instance : InnerProductSpace ℂ DS := InnerProductSpace.ofCore core
instance : InnerProductSpace ℝ DS := InnerProductSpace.complexToReal
@[simp] theorem f_rsmul (c : ℝ) (a : DS) (x) : (c • a).f x = c * a.f x := rfl
theorem rsmul (c : ℝ) (a : DS) : c • a = (c : ℂ) • a := rfl
theorem re_eq (a b : DS) : ⟪a, b⟫ = (inner ℂ a b).re := rfl
theorem hi (a b : DS) : HI (fun x => conj (a.f x) * b.f x) (inner ℂ a b) := (b.dec.mul a.tame.cj).int.hi
theorem hi2 (a : DS) : HI (fun x => ‖a.f x‖ ^ 2) (‖a‖ ^ 2) :=
  (a.hi a).re.cg (fun x => by rw [Complex.conj_mul']; norm_cast) (real_inner_self_eq_norm_sq a).symm
theorem ipl {ι : Type*} (s : Finset ι) (c : ι → ℝ) (u : ι → DS) (v : DS) (r : ι → ℝ) (h : ∀ i ∈ s, inner ℂ (u i) v = r i) :
    inner ℂ (∑ i ∈ s, c i • u i) v = (∑ i ∈ s, c i * r i : ℝ) := by
  rw [sum_inner]; push_cast; sc i; /-> i : ι;  hi : i ∈ s  ⊢ inner ℂ (c i • u i) v = ↑(c i) * ↑(r i) -/ rw [rsmul, inner_smul_left, h i hi, Complex.conj_ofReal]
theorem ipr {ι : Type*} (s : Finset ι) (c : ι → ℝ) (u : ι → DS) (v : DS) (r : ι → ℝ) (h : ∀ i ∈ s, inner ℂ v (u i) = r i) :
    inner ℂ v (∑ i ∈ s, c i • u i) = (∑ i ∈ s, c i * r i : ℝ) := by
  rw [inner_sum]; push_cast; sc i; /-> i : ι;  hi : i ∈ s  ⊢ inner ℂ v (c i • u i) = ↑(c i) * ↑(r i) -/ rw [rsmul, inner_smul_right, h i hi]
theorem ipc {u v : DS} {r : ℝ} (h : inner ℂ u v = r) : inner ℂ v u = r := by rw [← inner_conj_symm, h, Complex.conj_ofReal]
theorem ipq {n} {u v : ℕ → DS} {M : ℕ → ℕ → ℝ} (h : ∀ p < n, ∀ q < n, inner ℂ (u p) (v q) = M p q) (a b : ℕ → ℂ) :
    ⟪∑ p ∈ range n, a p • u p, ∑ p ∈ range n, b p • v p⟫ = QF n M fun p q => ⟪a p, b q⟫ := by
  rw [sum_inner, QF]; sc p; rw [inner_sum]; sc q
  --> p : ℕ;  hp : p < n;  q : ℕ;  hq : q < n  ⊢ ⟪a p • u p, b q • v q⟫ = M p q * ⟪a p, b q⟫
  rw [re_eq, inner_smul_left, inner_smul_right, h p hp q hq]; simp; /-> ⊢ (a p).re * ((b q).re * M p q) + (a p).im * ((b q).im * M p q) = M p q * ((b q).re * (a p).re + (b q).im * (a p).im) -/ ring
def mul {g : Space → ℂ} (h : Tame g) : DS →ₗ[ℂ] DS :=
  ⟨⟨fun a => ⟨fun x => g x * a.f x, a.dec.mul h⟩, fun _ _ => ext fun _ => mul_add ..⟩, fun _ _ => ext fun _ => mul_left_comm ..⟩
@[simp] theorem f_mul {g} (h : Tame g) (a x) : (mul h a).f x = g x * a.f x := rfl
end DS
def PrD (p : ℕ) : DS := ⟨Pr p, Pr_dec p⟩
@[simp] theorem PrD_f (p) : (PrD p).f = Pr p := rfl
/-- A sum of Gaussians. -/
def pv (n : ℕ) (f : ℕ → ℕ → ℝ) (x : Space) : ℝ := ∑ t ∈ range n, f t 3 * Gs (f t 4) (f t) x
@[fun_prop] theorem pv_cont (n f) : Continuous (pv n f) := by unfold pv; /-> ⊢ Continuous fun x => ∑ t ∈ range n, f t 3 * Gs (f t 4) (f t) x -/ fun_prop
@[simp] theorem pv_one (x) : pv 1 one x = 1 := by simp [pv, one, Gs]
@[simp] theorem Gs_nul (X x) : Gs X nul x = 1 := by simp [nul, Gs]
def ek (k : Fin 3) : Space := EuclideanSpace.single k 1
def Av (k : Fin 3) (x : Space) : ℝ := ![-0.65, 0, 0] k * x 1 + ![0, 0.65, 0] k * x 0
@[fun_prop] theorem Av_tame (k) : Tame (Av k) := by unfold Av; /-> ⊢ Tame fun x => ![-0.65, 0, 0] k * x.ofLp 1 + ![0, 0.65, 0] k * x.ofLp 0 -/ fun_prop
@[fun_prop] theorem Av_cont (k) : Continuous (Av k) := (Av_tame k).1
def Dk (k : Fin 3) (f : Space → ℂ) (x : Space) : ℂ := deriv (fun t : ℝ => f (x + t • ek k)) 0 + .I * Av k x * f x
def kden (f : Space → ℂ) (x : Space) : ℝ := ∑ k, ‖Dk k f x‖ ^ 2 / 2
theorem PD.lin {E : Type*} [NormedAddCommGroup E] [NormedSpace ℝ E] {v : E} {f : E → ℝ} {c : ℝ} (h : ∀ x (t : ℝ), f (x + t • v) = f x + t * c) :
    PD v (fun x => f x) fun _ => c := fun x => by
  --> ⊢ HasDerivAt (fun t => (fun x => ↑(f x)) (x + t • v)) ((fun x => ↑c) x) 0
  simp only [h]; /-> ⊢ HasDerivAt (fun t => ↑(f x + t * c)) (↑c) 0 -/ exact ((hasDerivAt_mul_const c).const_add (f x)).ofReal_comp
theorem ibp {E : Type*} [NormedAddCommGroup E] [NormedSpace ℝ E] [FiniteDimensional ℝ E] [MeasureSpace E] [BorelSpace E] [(volume : Measure E).IsAddHaarMeasure]
    {v : E} {f g : E → ℂ} {A F F' : E → ℝ} (h : PD v f fun x => g x - .I * A x * f x) (df : Dec f) (dg : Dec g)
    (k : PD v (fun x => F x) fun x => F' x) (t : Tame F) (t' : Tame F') : HI (fun x => F' x * ‖f x‖ ^ 2 + 2 * F x * ⟪f x, g x⟫) 0 := by
  have := ((k.mul (h.cj.mul h)).cg (g' := fun x => F' x * (conj (f x) * f x) + F x * (conj (g x) * f x + conj (f x) * g x)) (fun _ => rfl) (fun x => by simp; left; ring)).hi
    ((df.mul df.cj.tame).mul t.ofReal) (((df.mul df.cj.tame).mul t'.ofReal).add (((df.mul dg.cj.tame).add (dg.mul df.cj.tame)).mul t.ofReal))
  --> this : HI (fun x => ↑(F' x) * ((starRingEnd ℂ) (f x) * f x) + ↑(F x) * ((starRingEnd ℂ) (g x) * f x + (starRingEnd ℂ) (f x) * g x)) 0
  exact this.re.cg (fun x => by rw [← real_inner_self_eq_norm_sq, Complex.inner, Complex.inner]; simp; ring) rfl
theorem sq_cross (F : ℝ) (f g : ℂ) : 2 * F * ⟪f, g⟫ ≥ -(F ^ 2 * ‖f‖ ^ 2) - ‖g‖ ^ 2 := by
  have := ip_amgm (F • f) g one_pos
  --> this : -(1 * ‖F • f‖ ^ 2) - ‖g‖ ^ 2 / 1 ≤ 2 * ⟪F • f, g⟫
  rw [real_inner_smul_left, norm_smul, mul_pow, Real.norm_eq_abs, sq_abs] at this; /-> this : -(1 * (F ^ 2 * ‖f‖ ^ 2)) - ‖g‖ ^ 2 / 1 ≤ 2 * (F * ⟪f, g⟫) -/ linarith
/-- Bounded and continuous. -/
def BC {E : Type*} [TopologicalSpace E] (V : E → ℝ) : Prop := Continuous V ∧ ∃ C, ∀ x, ‖V x‖ ≤ C
section
variable {E F : Type*} [TopologicalSpace E] [TopologicalSpace F] {V W : E → ℝ}
theorem BC.const (c : ℝ) : BC fun _ : E => c := ⟨continuous_const, _, fun _ => le_rfl⟩
theorem BC.add (h : BC V) (k : BC W) : BC fun x => V x + W x := ⟨h.1.add k.1, _, fun x => norm_add_le_of_le (h.2.choose_spec x) (k.2.choose_spec x)⟩
theorem BC.sub (h : BC V) (k : BC W) : BC fun x => V x - W x := ⟨h.1.sub k.1, _, fun x => norm_sub_le_of_le (h.2.choose_spec x) (k.2.choose_spec x)⟩
theorem BC.mul (h : BC V) (k : BC W) : BC fun x => V x * W x := ⟨h.1.mul k.1, _, fun x => norm_mul_le_of_le (h.2.choose_spec x) (k.2.choose_spec x)⟩
theorem BC.smul (h : BC V) (c : ℝ) : BC fun x => c * V x := (BC.const c).mul h
theorem BC.comp (h : BC V) {g : F → E} (k : Continuous g) : BC fun x => V (g x) := ⟨h.1.comp k, _, fun _ => h.2.choose_spec _⟩
theorem BC.sum {ι : Type*} (s : Finset ι) {f : ι → E → ℝ} (h : ∀ i ∈ s, BC (f i)) : BC fun x => ∑ i ∈ s, f i x := by
  rw [← Finset.sum_fn]; exact sum_induction _ BC (fun _ _ => BC.add) (.const 0) h
theorem BC.exp (h : Continuous V) (k : ∀ x, V x ≤ 0) : BC fun x => Real.exp (V x) := ⟨by fun_prop, 1, by simpa using k⟩
theorem BC.hi [MeasureSpace E] [OpensMeasurableSpace E] (h : BC V) {f : E → ℝ} (k : Integrable f) : HI (fun x => V x * f x) (∫ x, V x * f x) :=
  (k.bdd_mul h.1.measurable.aestronglyMeasurable (.of_forall h.2.choose_spec)).hi
end
theorem BC.tame {E : Type*} [NormedAddCommGroup E] {V : E → ℝ} (h : BC V) : Tame V := .bdd h.1 h.2.choose_spec
theorem Gs_bc {a : ℕ → ℝ} (h : ∀ d < 3, 0 ≤ a d) (X) : BC (Gs X a) := ⟨by fun_prop, 1, fun x => (abs_of_pos (Gs_pos ..)).le.trans (Gs_le h X x)⟩
theorem pv_bc {n} {f : ℕ → ℕ → ℝ} (h : ∀ t < n, ∀ d < 3, 0 ≤ f t d) : BC (pv n f) := .sum _ fun t ht => (Gs_bc (h t (mem_range.1 ht)) _).smul _
theorem Ker_bc {al be : ℝ} (h : 0 ≤ al) (k : 0 ≤ be) (X) : BC fun x : Space × Space => Ker al be X x.1 x.2 := by
  have (c) (d : Fin 3) : BC fun x : Space × Space => ker1 al be c (x.1 d) (x.2 d) :=
    .exp (by fun_prop) fun x => by rw [neg_mul, ← neg_add', neg_nonpos]; /-> c : ℝ;  d : Fin 3;  x : Space × Space  ⊢ 0 ≤ al * (x.1.ofLp d - x.2.ofLp d) ^ 2 + be * ((x.1.ofLp d + x.2.ofLp d) / 2 - c) ^ 2 -/ positivity
  exact ((this _ _).mul (this _ _)).mul (this _ _)
theorem Ker_symm (al be X x y) : Ker al be X x y = Ker al be X y x := by simp only [Ker, ker1]; ring_nf
theorem sum_Iio {n} (f : Fin n → Fin n → ℝ) (h : ∀ i j, f i j = f j i) : ∑ i, ∑ j ∈ Iio i, f i j = (∑ i, ∑ j, f i j - ∑ i, f i i) / 2 := by
  have a : ∑ i, ∑ j, f i j = ∑ i, ∑ j, ((if j < i then f i j else 0) + (if i < j then f j i else 0) + if i = j then f i j else 0) := by
    sc i j; rw [h j i]; split_ifs <;> first | omega | ring
  simp only [sum_add_distrib, sum_ite_eq, mem_univ, if_true] at a
  rw [sum_comm (f := fun i j => if i < j then f j i else 0)] at a
  simp only [← sum_filter, filter_gt_eq_Iio] at a; linarith
def sgn {n} (p : Equiv.Perm (Fin n)) : ℝ := (Equiv.Perm.sign p : ℤ)
theorem sgn_mul {n} (p q : Equiv.Perm (Fin n)) : sgn (p * q) = sgn p * sgn q := by simp [sgn]
theorem sgn_sq {n} (p : Equiv.Perm (Fin n)) : sgn p ^ 2 = 1 := by rcases Int.units_eq_one_or (Equiv.Perm.sign p) with h | h <;> simp [sgn, h]
theorem sgn_swap {n} {i j : Fin n} (h : i ≠ j) : sgn (Equiv.swap i j) = -1 := by simp [sgn, h]
/-- A one-particle inequality. -/
def OB (τ : ℝ) (V : Space → ℝ) (M : ℕ → ℕ → ℝ) : Prop := ∀ f : DS, ContDiff ℝ (⊤ : ℕ∞) f.f → HasCompactSupport f.f →
  ∃ e, HI (fun x => τ * kden f.f x + V x * ‖f.f x‖ ^ 2) e ∧ 0 ≤ e + QF nPr M fun p q => ⟪inner ℂ (PrD p) f, inner ℂ (PrD q) f⟫
abbrev Conf := Fin 24 → Space
def DN (i : Fin 24) (k : Fin 3) (ψ : Conf → ℂ) (x : Conf) : ℂ := fderiv ℝ ψ x (Pi.single i (ek k)) + .I * Av k (x i) * ψ x
def kinN (ψ : Conf → ℂ) (x : Conf) : ℝ := ∑ i, ∑ k, ‖DN i k ψ x‖ ^ 2 / 2
def potN (V : Space → ℝ) (w : Space → Space → ℝ) (x : Conf) : ℝ := ∑ i, (∑ j ∈ Iio i, w (x i) (x j) + V (x i))
theorem potN_bc {V w} (h : BC V) (k : BC fun x : Space × Space => w x.1 x.2) : BC (potN V w) :=
  .sum _ fun i _ => (BC.sum _ fun j _ => k.comp (g := fun x : Conf => (x i, x j)) (by fun_prop)).add (h.comp (continuous_apply i))
structure Adm (up : ℕ) (ψ : Conf → ℂ) : Prop where
  smooth : ContDiff ℝ (⊤ : ℕ∞) ψ
  supp : HasCompactSupport ψ
  anti : ∀ i j : Fin 24, i ≠ j → (i.val < up ↔ j.val < up) → ∀ x, ψ (x ∘ Equiv.swap i j) = -ψ x
theorem Adm.dec {up ψ} (h : Adm up ψ) : Dec ψ := .compact h.smooth.continuous h.supp
theorem Adm.diff {up ψ} (h : Adm up ψ) : Differentiable ℝ ψ := h.smooth.differentiable (by simp)
theorem Adm.decD {up ψ} (h : Adm up ψ) (i k) : Dec (DN i k ψ) :=
  (Dec.compact ((h.smooth.continuous_fderiv (by simp)).clm_apply continuous_const) (h.supp.fderiv_apply ℝ _)).add (h.dec.mul (by fun_prop))
theorem Adm.kin {up ψ} (h : Adm up ψ) (i) : HI (fun x => ∑ k, ‖DN i k ψ x‖ ^ 2 / 2) (∫ x, ∑ k, ‖DN i k ψ x‖ ^ 2 / 2) :=
  (integrable_finset_sum _ fun k _ => (h.decD i k).sq.int.div_const 2).hi
end

end
/-! ## Fock -/
section
open MeasureTheory Finset Numerics
open scoped ComplexConjugate RealInnerProductSpace
noncomputable section

instance : MeasureSpace (Fin 2) := ⟨Measure.count⟩
instance : IsFiniteMeasure (volume : Measure (Fin 2)) := inferInstanceAs (IsFiniteMeasure Measure.count)
/-- Position and spin. -/
abbrev Sp := Space × Fin 2
instance spFin : SigmaFinite (volume : Measure Sp) := inferInstanceAs (SigmaFinite (Measure.prod _ _))
theorem HI.fin {α β F : Type*} [MeasureSpace α] [SigmaFinite (volume : Measure α)] [MeasureSpace β] [Fintype β] [MeasurableSingletonClass β]
    [IsFiniteMeasure (volume : Measure β)] [RCLike F] (hv : ∀ b : β, volume {b} = 1) {f : α × β → F} {v : β → F}
    (h : ∀ s, HI (fun x => f (x, s)) (v s)) : HI f (∑ s, v s) := by
  classical
  refine (HI.sum univ (f := fun s (x : α × β) => f (x.1, s) * if x.2 = s then 1 else 0) fun s _ => ?_).cg (by simp) rfl
  --> s : β;  x✝ : s ∈ univ  ⊢ HI (fun x => f (x.1, s) * if x.2 = s then 1 else 0) (v s)
  refine ⟨(h s).1.mul_prod (g := fun b => if b = s then 1 else 0) .of_finite, (integral_prod_mul (fun x => f (x, s)) fun b => if b = s then 1 else 0).trans ?_⟩
  --> ⊢ ((∫ (x : α), f (x, s)) * ∫ (y : β), if y = s then 1 else 0) = v s
  rw [(h s).2, integral_fintype .of_finite]; /-> ⊢ (v s * ∑ x, volume.real {x} • if x = s then 1 else 0) = v s -/ simp [Measure.real, hv]
theorem vol2 (b : Fin 2) : volume {b} = 1 := Measure.count_singleton b
def env (x : Sp) : ℝ := ((1 + ‖x.1‖) ^ 4)⁻¹
theorem env_pos (x) : 0 < env x := by unfold env; positivity
theorem env_le (x) : env x ≤ 1 := inv_le_one_of_one_le₀ (one_le_pow₀ (by simp))
theorem env_int : Integrable env := by
  refine ((integrable_one_add_norm (E := Space) (μ := volume) (r := (4 : ℕ)) (by norm_num)).comp_fst volume).congr (.of_forall fun x => ?_)
  --> x : Space × Fin 2  ⊢ (fun x => (1 + ‖x.1‖) ^ (-↑4)) x = env x
  dsimp only; /-> ⊢ (1 + ‖x.1‖) ^ (-↑4) = env x -/ rw [Real.rpow_neg (by positivity), Real.rpow_natCast, env]
def envs {n : ℕ} (v : Fin n → Sp) : ℝ := ∏ i, env (v i)
theorem envs_pos {n} (v : Fin n → Sp) : 0 < envs v := prod_pos fun _ _ => env_pos _
theorem envs_le {n} (v : Fin n → Sp) : envs v ≤ 1 := prod_le_one (fun _ _ => (env_pos _).le) fun _ _ => env_le _
theorem envs_int {n} : Integrable (@envs n) := Integrable.fintype_prod fun _ => env_int
theorem envs_cons {n} (x) (v : Fin n → Sp) : envs (Fin.cons x v : Fin (n + 1) → Sp) = env x * envs v := by simp [envs, Fin.prod_univ_succ]

section Dom
variable {T U : Type*} [MeasureSpace T] [MeasureSpace U]
def Dom (w : T → ℝ) (F : T → ℂ) : Prop := Measurable F ∧ ∃ C, 0 ≤ C ∧ ∀ t, ‖F t‖ ≤ C * w t
abbrev Bd (F : T → ℂ) : Prop := Dom (fun _ => 1) F
variable {w w' : T → ℝ} {F G : T → ℂ}
theorem Dom.mono (h : Dom w F) (k : ∀ t, w t ≤ w' t) : Dom w' F := by
  obtain ⟨m, C, c, h⟩ := h; /-> m : Measurable F;  C : ℝ;  c : 0 ≤ C;  h : ∀ (t : T), ‖F t‖ ≤ C * w t -/ exact ⟨m, C, c, fun t => by grw [h t, k t]⟩
theorem Dom.zero : Dom w fun _ => 0 := ⟨measurable_const, 0, le_rfl, by simp⟩
theorem Dom.const (c : ℂ) : Bd fun _ : T => c := ⟨measurable_const, ‖c‖, by simp, by simp⟩
theorem Dom.add (h : Dom w F) (k : Dom w G) : Dom w fun t => F t + G t := by
  obtain ⟨m, C, c, h⟩ := h; obtain ⟨n, D, d, k⟩ := k
  --> m : Measurable F;  C : ℝ;  c : 0 ≤ C;  h : ∀ (t : T), ‖F t‖ ≤ C * w t;  n : Measurable G;  D : ℝ
  --> d : 0 ≤ D;  k : ∀ (t : T), ‖G t‖ ≤ D * w t
  exact ⟨m.add n, C + D, by positivity, fun t => (norm_add_le_of_le (h t) (k t)).trans (le_of_eq (by ring))⟩
theorem Dom.mul (h : Dom w F) (k : Dom w' G) : Dom (fun t => w t * w' t) fun t => F t * G t := by
  obtain ⟨m, C, c, h⟩ := h; obtain ⟨n, D, d, k⟩ := k
  --> m : Measurable F;  C : ℝ;  c : 0 ≤ C;  h : ∀ (t : T), ‖F t‖ ≤ C * w t;  n : Measurable G;  D : ℝ
  --> d : 0 ≤ D;  k : ∀ (t : T), ‖G t‖ ≤ D * w' t
  exact ⟨m.mul n, C * D, by positivity, fun t => (norm_mul_le_of_le (h t) (k t)).trans (le_of_eq (by ring))⟩
theorem Dom.bmul (k : Dom w G) (h : Bd F) : Dom w fun t => F t * G t := (h.mul k).mono (by simp)
theorem Dom.cj (h : Dom w F) : Dom w fun t => conj (F t) := ⟨Complex.continuous_conj.measurable.comp h.1, by simpa using h.2⟩
theorem Dom.sum {ι : Type*} (s : Finset ι) {f : ι → T → ℂ} (h : ∀ i ∈ s, Dom w (f i)) : Dom w fun x => ∑ i ∈ s, f i x := by
  rw [← Finset.sum_fn]; exact sum_induction _ (Dom w) (fun _ _ => Dom.add) .zero h
theorem Dom.comp (h : Dom w F) {g : U → T} (m : Measurable g) : Dom (fun t => w (g t)) fun t => F (g t) :=
  ⟨h.1.comp m, h.2.imp fun _ h => ⟨h.1, fun _ => h.2 _⟩⟩
theorem Dom.int (h : Dom w F) (k : Integrable w) : Integrable F := by
  obtain ⟨m, C, c, h⟩ := h; exact (k.const_mul C).mono' m.aestronglyMeasurable (.of_forall h)
theorem Dom.integral [SFinite (volume : Measure U)] {u : U → ℝ} {F : T × U → ℂ} (h : Dom (fun t => w t.1 * u t.2) F) (k : Integrable u) (p : ∀ x, 0 < u x) :
    Dom w fun t => ∫ x, F (t, x) := by
  obtain ⟨m, C, c, h⟩ := h
  --> m : Measurable F;  C : ℝ;  c : 0 ≤ C;  h : ∀ (t : T × U), ‖F t‖ ≤ C * (fun t => w t.1 * u t.2) t
  refine ⟨m.stronglyMeasurable.integral_prod_right'.measurable, C * ∫ x, u x, mul_nonneg c (integral_nonneg fun x => (p x).le), fun t => ?_⟩
  --> t : T  ⊢ ‖(fun t => ∫ (x : U), F (t, x)) t‖ ≤ (C * ∫ (x : U), u x) * w t
  refine (norm_integral_le_of_norm_le ((k.const_mul (w t)).const_mul C) (.of_forall fun x => h (t, x))).trans (le_of_eq ?_)
  --> ⊢ ∫ (x : U), C * (w t * u x) = (C * ∫ (x : U), u x) * w t
  simp only [integral_const_mul]; /-> ⊢ C * (w t * ∫ (a : U), u a) = (C * ∫ (a : U), u a) * w t -/ ring
end Dom

def ins {n : ℕ} (i : Fin (n + 1)) : Sp × (Fin n → Sp) ≃ᵐ (Fin (n + 1) → Sp) := (MeasurableEquiv.piFinSuccAbove (fun _ => Sp) i).symm
theorem ins_mp {n : ℕ} (i : Fin (n + 1)) : MeasurePreserving (ins i) := (volume_preserving_piFinSuccAbove (fun _ => Sp) i).symm
theorem ins_zero {n : ℕ} : ⇑(ins (0 : Fin (n + 1))) = fun x => Fin.cons x.1 x.2 := funext fun x => Fin.insertNth_zero' x.1 x.2
theorem meas_cons {n : ℕ} : Measurable fun x : Sp × (Fin n → Sp) => (Fin.cons x.1 x.2 : Fin (n + 1) → Sp) := by rw [← ins_zero]; exact (ins 0).measurable
theorem HI.rem {F : Type*} [RCLike F] {n : ℕ} (i : Fin (n + 1)) {f : Sp × (Fin n → Sp) → F} {c} (h : HI f c) : HI (fun v : Fin (n + 1) → Sp => f (v i, i.removeNth v)) c :=
  (HI.equiv (ins i).symm (ins_mp i).symm).2 h
theorem HI.cons {F : Type*} [RCLike F] {n : ℕ} {f : (Fin (n + 1) → Sp) → F} {c} (h : HI f c) : HI (fun x : Sp × (Fin n → Sp) => f (Fin.cons x.1 x.2)) c := by
  simpa only [ins_zero] using (HI.equiv (ins 0) (ins_mp 0)).2 h
section
variable {α β F : Type*} [MeasureSpace α] [SigmaFinite (volume : Measure α)] [MeasureSpace β] [SigmaFinite (volume : Measure β)] [RCLike F] {f : α × β → F} {c : F}
theorem HI.fst (h : HI f c) : HI (fun x => ∫ y, f (x, y)) c := ⟨Integrable.integral_prod_left h.1, (integral_prod _ h.1).symm.trans h.2⟩
theorem HI.snd (h : HI f c) : HI (fun y => ∫ x, f (x, y)) c := ⟨Integrable.integral_prod_right h.1, (integral_prod_symm _ h.1).symm.trans h.2⟩
theorem HI.swap (h : HI f c) : HI (fun x : β × α => f (x.2, x.1)) c := ⟨Integrable.swap h.1, (integral_prod_swap _).trans h.2⟩
end

abbrev Raw := (n : ℕ) → (Fin n → Sp) → ℂ
def rpt (x : Sp) : Raw →ₗ[ℂ] Raw := ⟨⟨fun Ψ n v => Ψ (n + 1) (Fin.cons x v), fun _ _ => rfl⟩, fun _ _ => rfl⟩
theorem rpt_apply (x Ψ n v) : rpt x Ψ n v = Ψ (n + 1) (Fin.cons x v) := rfl
def rcre' (f : Sp → ℂ) (Ψ : Raw) : Raw
  | 0, _ => 0
  | n + 1, v => ∑ i : Fin (n + 1), (-1) ^ i.val * (f (v i) * Ψ n (i.removeNth v))
def rcre (f : Sp → ℂ) : Raw →ₗ[ℂ] Raw where
  toFun := rcre' f
  map_add' a b := by ext (_ | n) v <;> simp [rcre', mul_add, sum_add_distrib]
  map_smul' a b := by ext (_ | n) v <;> simp [rcre', mul_sum]; /-> n : ℕ;  v : Fin (n + 1) → Sp  ⊢ ∑ x, (-1) ^ ↑x * (f (v x) * (a * b n (x.removeNth v))) = ∑ i, a * ((-1) ^ ↑i * (f (v i) * b n (i.removeNth v))) -/ sring
def rann (f : Sp → ℂ) (Ψ : Raw) : Raw := fun n v => ∫ x, conj (f x) * rpt x Ψ n v
def rmul (g : Sp → ℂ) : Raw →ₗ[ℂ] Raw := LinearMap.mulLeft ℂ (fun _ v => ∑ i, g (v i) : Raw)
theorem rmul_apply (g Ψ n v) : rmul g Ψ n v = (∑ i, g (v i)) * Ψ n v := rfl
theorem rem_cons {n : ℕ} (i : Fin (n + 1)) (x : Sp) (v : Fin (n + 1) → Sp) :
    i.succ.removeNth (Fin.cons x v : Fin (n + 2) → Sp) = (Fin.cons x (i.removeNth v) : Fin (n + 1) → Sp) := by
  funext j; /-> j : Fin (n + 1)  ⊢ i.succ.removeNth (Fin.cons x v) j = Fin.cons x (i.removeNth v) j -/ refine Fin.cases ?_ (fun j => ?_) j <;> simp [Fin.removeNth]
theorem rpt_cre (x f Ψ) : rpt x (rcre f Ψ) = f x • Ψ - rcre f (rpt x Ψ) := by
  ext n v; change rcre' f Ψ (n + 1) _ = f x * Ψ n v - rcre' f _ n v
  --> n : ℕ;  v : Fin n → Sp  ⊢ rcre' f Ψ (n + 1) (Fin.cons x v) = f x * Ψ n v - rcre' f ((rpt x) Ψ) n v
  rw [rcre', Fin.sum_univ_succ]
  --> ⊢ (-1) ^ ↑0 * (f (Fin.cons x v 0) * Ψ n (Fin.removeNth 0 (Fin.cons x v))) + ∑ i, (-1) ^ ↑i.succ * (f (Fin.cons x v i.succ) * Ψ n (i.succ.removeNth (Fin.cons x v))) = …
  cases n <;> simp [rcre', rem_cons, rpt_apply, pow_succ, sub_eq_add_neg]
theorem rpt_mul (x g Ψ) : rpt x (rmul g Ψ) = g x • rpt x Ψ + rmul g (rpt x Ψ) := by
  ext n v; /-> n : ℕ;  v : Fin n → Sp  ⊢ (rpt x) ((rmul g) Ψ) n v = (g x • (rpt x) Ψ + (rmul g) ((rpt x) Ψ)) n v -/ simp [rpt_apply, rmul_apply, Fin.sum_univ_succ, add_mul]
def Anti : ℕ → Submodule ℂ Raw
  | 0 => ⨅ (x) (y), LinearMap.eqLocus (rpt x ∘ₗ rpt y) (-rpt y ∘ₗ rpt x)
  | k + 1 => ⨅ x, (Anti k).comap (rpt x)
theorem anti0 {Ψ} : Ψ ∈ Anti 0 ↔ ∀ x y, rpt x (rpt y Ψ) = -rpt y (rpt x Ψ) := by simp only [Anti, Submodule.mem_iInf]; /-> ⊢ (∀ (i i_1 : Sp), Ψ ∈ (rpt i ∘ₗ rpt i_1).eqLocus (-rpt i_1 ∘ₗ rpt i)) ↔ … -/ rfl
theorem antiS {Ψ k} : Ψ ∈ Anti (k + 1) ↔ ∀ x, rpt x Ψ ∈ Anti k := by simp only [Anti, Submodule.mem_iInf]; /-> ⊢ (∀ (i : Sp), Ψ ∈ Submodule.comap (rpt i) (Anti k)) ↔ ∀ (x : Sp), (rpt x) Ψ ∈ Anti k -/ rfl
theorem rpt_ann {Ψ} (h : Ψ ∈ Anti 0) (x f) : rpt x (rann f Ψ) = -rann f (rpt x Ψ) := by
  ext n v; change ∫ y, _ * rpt x (rpt y Ψ) n v = -∫ y, _
  --> n : ℕ;  v : Fin n → Sp
  --> ⊢ ∫ (y : Sp), (starRingEnd ℂ) (f y) * (rpt x) ((rpt y) Ψ) n v = -∫ (y : Sp), (starRingEnd ℂ) (f y) * (rpt y) ((rpt x) Ψ) n v
  simp only [anti0.1 h x, Pi.neg_apply, mul_neg, integral_neg]
theorem anti_rem {n : ℕ} {Ψ : Raw} (h : ∀ k, Ψ ∈ Anti k) (i : Fin (n + 1)) (v) : rpt (v i) Ψ n (i.removeNth v) = (-1) ^ i.val * Ψ (n + 1) v := by
  induction n generalizing Ψ with
  --> i : Fin (0 + 1);  v : Fin (0 + 1) → Sp  ⊢ (rpt (v i)) Ψ 0 (i.removeNth v) = (-1) ^ ↑i * Ψ (0 + 1) v
  | zero => obtain rfl : i = 0 := Fin.eq_zero i; /-> ⊢ (rpt (v 0)) Ψ 0 (Fin.removeNth 0 v) = (-1) ^ ↑0 * Ψ (0 + 1) v -/ simp [rpt_apply]
  | succ n ih =>
    --> ih : ∀ {Ψ : Raw}, (∀ (k : ℕ), Ψ ∈ Anti k) → ∀ (i : Fin (n + 1)) (v : Fin (n + 1) → Sp), (rpt (v i)) Ψ n (i.removeNth v) = (-1) ^ ↑i * Ψ (n + 1) v
    --> i : Fin (n + 1 + 1);  v : Fin (n + 1 + 1) → Sp
    --> ⊢ (rpt (v i)) Ψ (n + 1) (i.removeNth v) = (-1) ^ ↑i * Ψ (n + 1 + 1) v
    refine Fin.cases (by simp [rpt_apply]) (fun i => ?_) i
    --> i : Fin (n + 1)  ⊢ (rpt (v i.succ)) Ψ (n + 1) (i.succ.removeNth v) = (-1) ^ ↑i.succ * Ψ (n + 1 + 1) v
    refine Fin.consCases (fun x v => ?_) v
    --> x : Sp;  v : Fin (n + 1) → Sp
    --> ⊢ (rpt (Fin.cons x v i.succ)) Ψ (n + 1) (i.succ.removeNth (Fin.cons x v)) = (-1) ^ ↑i.succ * Ψ (n + 1 + 1) (Fin.cons x v)
    rw [rem_cons, Fin.cons_succ, ← rpt_apply x (rpt (v i) Ψ), anti0.1 (h 0), Pi.neg_apply, Pi.neg_apply, ih fun k => antiS.1 (h _) x]
    --> ⊢ -((-1) ^ ↑i * (rpt x) Ψ (n + 1) v) = (-1) ^ ↑i.succ * Ψ (n + 1 + 1) (Fin.cons x v)
    simp [rpt_apply, pow_succ]
def fockSub : Submodule ℂ Raw where
  carrier := {Ψ | (∀ k, Ψ ∈ Anti k) ∧ (∀ n, Dom envs (Ψ n)) ∧ ∃ K, ∀ n, K ≤ n → ∀ v, Ψ n v = 0}
  zero_mem' := ⟨fun _ => zero_mem _, fun _ => .zero, 0, by simp⟩
  add_mem' := fun ⟨a, b, K, c⟩ ⟨a', b', K', c'⟩ => ⟨fun k => add_mem (a k) (a' k), fun n => (b n).add (b' n), K + K', fun n h v => by simp [c n (by omega), c' n (by omega)]⟩
  smul_mem' := fun z _ ⟨a, b, K, c⟩ => ⟨fun k => Submodule.smul_mem _ _ (a k), fun n => (b n).bmul (.const z), K, fun n h v => by simp [c n h]⟩
/-- Fermionic Fock space: antisymmetric functions of finitely many particles. -/
def Fk : Type := fockSub
instance : AddCommGroup Fk := inferInstanceAs (AddCommGroup fockSub)
instance : Module ℂ Fk := inferInstanceAs (Module ℂ fockSub)
namespace Fk
def r (Ψ : Fk) : Raw := Subtype.val Ψ
theorem anti (Ψ : Fk) (k) : Ψ.r ∈ Anti k := (Subtype.prop Ψ).1 k
theorem dom (Ψ : Fk) (n) : Dom envs (Ψ.r n) := (Subtype.prop Ψ).2.1 n
theorem bd (Ψ : Fk) (n) : Bd (Ψ.r n) := (Ψ.dom n).mono envs_le
theorem fin (Ψ : Fk) : ∃ K, ∀ n, K ≤ n → ∀ v, Ψ.r n v = 0 := (Subtype.prop Ψ).2.2
theorem ext {a b : Fk} (h : a.r = b.r) : a = b := Subtype.ext h
theorem r_add (a b : Fk) : (a + b).r = a.r + b.r := rfl
theorem r_smul (c : ℂ) (a : Fk) : (c • a).r = c • a.r := rfl
theorem dom2 (Ψ : Fk) (n) : Dom (fun t : Sp × (Fin n → Sp) => env t.1 * envs t.2) fun t => rpt t.1 Ψ.r n t.2 :=
  ((Ψ.dom (n + 1)).comp meas_cons).mono fun _ => (envs_cons ..).le
theorem int1 (Ψ : Fk) {f : Sp → ℂ} (h : Bd f) (n v) : Integrable fun x => conj (f x) * rpt x Ψ.r n v :=
  (((Ψ.dom2 n).comp (measurable_prodMk_right (y := v))).bmul h.cj).int (env_int.mul_const (envs v))
def ip (a b : Fk) : ℂ := ∑' n : ℕ, (n.factorial : ℂ)⁻¹ * ∫ v, conj (a.r n v) * b.r n v
theorem ip_eq {a b : Fk} {K} (h : ∀ n, K ≤ n → ∀ v, b.r n v = 0) : ip a b = ∑ n ∈ range K, (n.factorial : ℂ)⁻¹ * ∫ v, conj (a.r n v) * b.r n v :=
  tsum_eq_sum fun n hn => by simp [h n (by simpa using hn)]
theorem int (a b : Fk) (n) : Integrable fun v => conj (a.r n v) * b.r n v := ((b.dom n).bmul (a.bd n).cj).int envs_int
instance core : PreInnerProductSpace.Core ℂ Fk where
  inner := ip
  conj_inner_symm a b := by simp [ip, Complex.conj_tsum, ← integral_conj, mul_comm]
  re_inner_nonneg a := by
    --> ⊢ 0 ≤ RCLike.re (a.ip a)
    obtain ⟨K, h⟩ := a.fin
    --> K : ℕ;  h : ∀ (n : ℕ), K ≤ n → ∀ (v : Fin n → Sp), a.r n v = 0
    simp only [ip_eq h, Complex.conj_mul', ← Complex.ofReal_pow, integral_complex_ofReal, ← Complex.ofReal_natCast, ← Complex.ofReal_inv, ← Complex.ofReal_mul, ← Complex.ofReal_sum, RCLike.re_to_complex, Complex.ofReal_re]
    --> ⊢ 0 ≤ ∑ i ∈ range K, (↑i.factorial)⁻¹ * ∫ (x : Fin i → Sp), ‖a.r i x‖ ^ 2
    positivity
  add_left a b c := by
    --> ⊢ (a + b).ip c = a.ip c + b.ip c
    obtain ⟨K, h⟩ := c.fin
    --> K : ℕ;  h : ∀ (n : ℕ), K ≤ n → ∀ (v : Fin n → Sp), c.r n v = 0
    simp [ip_eq h, r_add, add_mul, integral_add (int _ _ _) (int _ _ _), mul_add, sum_add_distrib]
  smul_left a b c := by simp only [ip, r_smul, Pi.smul_apply, smul_eq_mul, map_mul, mul_assoc, integral_const_mul, mul_left_comm _ (conj c), tsum_mul_left]
instance : SeminormedAddCommGroup Fk := InnerProductSpace.Core.toSeminormedAddCommGroup (𝕜 := ℂ)
instance : InnerProductSpace ℂ Fk := InnerProductSpace.ofCore core
instance : InnerProductSpace ℝ Fk := InnerProductSpace.complexToReal
theorem inner_eq {a b : Fk} {K} (h : ∀ n, K ≤ n → ∀ v, b.r n v = 0) : inner ℂ a b = ∑ n ∈ range K, (n.factorial : ℂ)⁻¹ * ∫ v, conj (a.r n v) * b.r n v := ip_eq h
theorem re_eq (a b : Fk) : ⟪a, b⟫ = (inner ℂ a b).re := rfl
def op (L : Raw →ₗ[ℂ] Raw) (h : ∀ Ψ : Fk, L Ψ.r ∈ fockSub) : Fk →ₗ[ℂ] Fk := L.restrict (p := fockSub) (q := fockSub) fun x hx => h ⟨x, hx⟩
def pt (x : Sp) : Fk →ₗ[ℂ] Fk := op (rpt x) fun Ψ => ⟨fun _ => antiS.1 (Ψ.anti _) x,
  fun n => ((Ψ.dom2 n).comp (measurable_prodMk_left (x := x))).mono fun v => mul_le_of_le_one_left (envs_pos v).le (env_le x),
  Ψ.fin.imp fun _ h n hn _ => h (n + 1) (by omega) _⟩
theorem r_pt (x Ψ) : (pt x Ψ).r = rpt x Ψ.r := rfl
variable {f g : Sp → ℂ}
def cre (h : Dom env f) : Fk →ₗ[ℂ] Fk := op (rcre f) fun Ψ => by
  --> ⊢ (rcre f) Ψ.r ∈ fockSub
  refine ⟨fun k => ?_, fun n => ?_, ?_⟩
  --> k : ℕ  ⊢ (rcre f) Ψ.r ∈ Anti k
  · induction k generalizing Ψ with
    --> ⊢ (rcre f) Ψ.r ∈ Anti 0
    | zero => refine anti0.2 fun x y => ?_; simp only [rpt_cre, map_sub, map_smul]; rw [anti0.1 (Ψ.anti 0) x y, map_neg]; /-> x y : Sp  ⊢ f y • (rpt x) Ψ.r - (f x • (rpt y) Ψ.r - -(rcre f) ((rpt y) ((rpt x) Ψ.r))) = -(f x • (rpt y) Ψ.r - (f y • (rpt x) Ψ.r - (rcre f) ((rpt y) ((rpt x) Ψ.r)))) -/ abel
    --> ih : ∀ (Ψ : Fk), (rcre f) Ψ.r ∈ Anti k  ⊢ (rcre f) Ψ.r ∈ Anti (k + 1)
    | succ k ih => exact antiS.2 fun x => by rw [rpt_cre]; /-> x : Sp  ⊢ f x • Ψ.r - (rcre f) ((rpt x) Ψ.r) ∈ Anti k -/ exact sub_mem (Submodule.smul_mem _ _ (Ψ.anti k)) (ih (pt x Ψ))
  --> n : ℕ  ⊢ Dom envs ((rcre f) Ψ.r n)
  · rcases n with _ | n
    --> ⊢ Dom envs ((rcre f) Ψ.r 0)
    · exact .zero
    --> ⊢ Dom envs ((rcre f) Ψ.r (n + 1))
    change Dom envs fun v : Fin (n + 1) → Sp => ∑ i : Fin (n + 1), (-1) ^ i.val * (f (v i) * Ψ.r n (i.removeNth v))
    refine Dom.sum _ fun i _ => Dom.bmul ?_ (.const _)
    --> i : Fin (n + 1);  x✝ : i ∈ univ  ⊢ Dom envs fun v => f (v i) * Ψ.r n (i.removeNth v)
    exact ((h.comp (measurable_pi_apply i)).mul ((Ψ.dom n).comp (ins i).symm.measurable.snd)).mono fun v => (Fin.prod_univ_succAbove (fun i => env (v i)) i).ge
  --> ⊢ ∃ K, ∀ (n : ℕ), K ≤ n → ∀ (v : Fin n → Sp), (rcre f) Ψ.r n v = 0
  · obtain ⟨K, k⟩ := Ψ.fin
    --> K : ℕ;  k : ∀ (n : ℕ), K ≤ n → ∀ (v : Fin n → Sp), Ψ.r n v = 0
    refine ⟨K + 1, ?_⟩; rintro (_ | n) hn v
    --> hn : K + 1 ≤ 0;  v : Fin 0 → Sp  ⊢ (rcre f) Ψ.r 0 v = 0
    · rfl
    --> n : ℕ;  hn : K + 1 ≤ n + 1;  v : Fin (n + 1) → Sp  ⊢ (rcre f) Ψ.r (n + 1) v = 0
    · simp [rcre, rcre', k n (by omega)]
def dG (h : Bd g) : Fk →ₗ[ℂ] Fk := op (rmul g) fun Ψ => by
  --> ⊢ (rmul g) Ψ.r ∈ fockSub
  refine ⟨fun k => ?_, fun n => (Ψ.dom n).bmul (Dom.sum (f := fun (i : Fin n) (v : Fin n → Sp) => g (v i)) univ fun i _ => h.comp (measurable_pi_apply i)), Ψ.fin.imp fun _ h n hn _ => by simp [rmul_apply, h n hn]⟩
  --> k : ℕ  ⊢ (rmul g) Ψ.r ∈ Anti k
  induction k generalizing Ψ with
  --> ⊢ (rmul g) Ψ.r ∈ Anti 0
  | zero => refine anti0.2 fun x y => ?_; simp only [rpt_mul, map_add, map_smul]; rw [anti0.1 (Ψ.anti 0) x y, map_neg]; /-> x y : Sp  ⊢ g y • -(rpt y) ((rpt x) Ψ.r) + (g x • -(rpt y) ((rpt x) Ψ.r) + -(rmul g) ((rpt y) ((rpt x) Ψ.r))) = -(g x • (rpt y) ((rpt x) Ψ.r) + (g y • (rpt y) ((rpt x) Ψ.r) + (rmul g) ((rpt y) ((rpt x) Ψ.r)))) -/ module
  --> ih : ∀ (Ψ : Fk), (rmul g) Ψ.r ∈ Anti k  ⊢ (rmul g) Ψ.r ∈ Anti (k + 1)
  | succ k ih => exact antiS.2 fun x => by rw [rpt_mul]; /-> x : Sp  ⊢ g x • (rpt x) Ψ.r + (rmul g) ((rpt x) Ψ.r) ∈ Anti k -/ exact add_mem (Submodule.smul_mem _ _ ((pt x Ψ).anti k)) (ih (pt x Ψ))
theorem ann_mem (h : Bd f) (Ψ : Fk) : rann f Ψ.r ∈ fockSub := by
  refine ⟨fun k => ?_, fun n => ?_, Ψ.fin.imp fun _ h n hn _ => by simp [rann, rpt_apply, h (n + 1) (by omega)]⟩
  --> k : ℕ  ⊢ rann f Ψ.r ∈ Anti k
  · induction k generalizing Ψ with
    | zero =>
      --> ⊢ rann f Ψ.r ∈ Anti 0
      refine anti0.2 fun x y => ?_
      --> x y : Sp  ⊢ (rpt x) ((rpt y) (rann f Ψ.r)) = -(rpt y) ((rpt x) (rann f Ψ.r))
      simp only [rpt_ann (Ψ.anti 0), map_neg, rpt_ann (antiS.1 (Ψ.anti 1) _), neg_neg]; rw [anti0.1 (Ψ.anti 0) x y]
      --> ⊢ rann f (-(rpt y) ((rpt x) Ψ.r)) = -rann f ((rpt y) ((rpt x) Ψ.r))
      ext n v; /-> n : ℕ;  v : Fin n → Sp  ⊢ rann f (-(rpt y) ((rpt x) Ψ.r)) n v = (-rann f ((rpt y) ((rpt x) Ψ.r))) n v -/ simp [rann, integral_neg]
    --> ih : ∀ (Ψ : Fk), rann f Ψ.r ∈ Anti k  ⊢ rann f Ψ.r ∈ Anti (k + 1)
    | succ k ih => exact antiS.2 fun x => by rw [rpt_ann (Ψ.anti 0)]; /-> x : Sp  ⊢ -rann f ((rpt x) Ψ.r) ∈ Anti k -/ exact neg_mem (ih (pt x Ψ))
  --> n : ℕ  ⊢ Dom envs (rann f Ψ.r n)
  · exact Dom.integral (w := envs) (u := env) ((((Ψ.dom2 n).bmul (h.cj.comp measurable_fst)).comp measurable_swap).mono fun _ => (mul_comm _ _).le) env_int env_pos
def ann (h : Bd f) : Fk →ₗ[ℂ] Fk where
  toFun Ψ := ⟨_, ann_mem h Ψ⟩
  map_add' a b := ext <| by ext n v; /-> n : ℕ;  v : Fin n → Sp  ⊢ r ⟨rann f (a + b).r, ⋯⟩ n v = (⟨rann f a.r, ⋯⟩ + ⟨rann f b.r, ⋯⟩).r n v -/ exact (((a.int1 h n v).hi.add (b.int1 h n v).hi).cg (fun x => mul_add _ _ _) rfl).2
  map_smul' c a := ext <| by ext n v; /-> n : ℕ;  v : Fin n → Sp  ⊢ r ⟨rann f (c • a).r, ⋯⟩ n v = ((RingHom.id ℂ) c • ⟨rann f a.r, ⋯⟩).r n v -/ exact (((a.int1 h n v).hi.mul c).cg (fun x => mul_left_comm _ _ _) rfl).2
theorem ann_hi (h : Bd f) (Ψ : Fk) (n v) : HI (fun x => conj (f x) * (pt x Ψ).r n v) ((ann h Ψ).r n v) := (Ψ.int1 h n v).hi
theorem pt_pt (x y Ψ) : pt x (pt y Ψ) = -pt y (pt x Ψ) := ext (anti0.1 (Ψ.anti 0) x y)
theorem pt_ann (h : Bd f) (x Ψ) : pt x (ann h Ψ) = -ann h (pt x Ψ) := ext (rpt_ann (Ψ.anti 0) x f)
theorem ann_ann (h : Bd f) (k : Bd g) (Ψ) : ann h (ann k Ψ) = -ann k (ann h Ψ) := ext <| by
  --> ⊢ ((ann h) ((ann k) Ψ)).r = (-(ann k) ((ann h) Ψ)).r
  ext n v
  --> n : ℕ;  v : Fin n → Sp  ⊢ ((ann h) ((ann k) Ψ)).r n v = (-(ann k) ((ann h) Ψ)).r n v
  have m : Measurable fun t : Sp × Sp => (t.2, (Fin.cons t.1 v : Fin (n + 1) → Sp)) := measurable_snd.prodMk (meas_cons.comp (measurable_fst.prodMk measurable_const))
  have i := (((((Ψ.dom2 (n + 1)).comp m).bmul (k.cj.comp measurable_snd)).bmul (h.cj.comp measurable_fst)).mono
    fun t => by rw [envs_cons]; exact le_of_eq (by ring)).int ((env_int.mul_prod env_int).mul_const (envs v)) |>.hi
  --> i : HI (fun t => (starRingEnd ℂ) (f t.1) * ((starRingEnd ℂ) (g t.2) * (rpt (t.2, Fin.cons t.1 v).1) Ψ.r (n + 1) (t.2, Fin.cons t.1 v).2)) (∫ (x : Sp × Sp), (starRingEnd ℂ) (f x.1) * ((starRingEnd ℂ) (g x.2) * (rpt (x.2, Fin.cons x.1 v).1) Ψ.r (n + 1) (x.2, Fin.cons x.1 v).2))
  refine ((ann_hi h _ n v).eq i.fst fun x => ?_).trans ((i.snd.eq ((ann_hi k (ann h Ψ) n v).mul (-1)) fun x => ?_).trans (neg_one_mul _))
  --> x : Sp
  --> ⊢ (starRingEnd ℂ) (f x) * ((pt x) ((ann k) Ψ)).r n v = ∫ (y : Sp), (starRingEnd ℂ) (f (x, y).1) * ((starRingEnd ℂ) (g (x, y).2) * (rpt ((x, y).2, Fin.cons (x, y).1 v).1) Ψ.r (n + 1) ((x, y).2, Fin.cons (x, y).1 v).2)
  · simp only [integral_const_mul]; /-> ⊢ … = (starRingEnd ℂ) (f x) * ∫ (a : Sp), (starRingEnd ℂ) (g a) * (rpt a) Ψ.r (n + 1) (Fin.cons x v) -/ rfl
  --> x : Sp
  --> ⊢ ∫ (x_1 : Sp), (starRingEnd ℂ) (f (x_1, x).1) * ((starRingEnd ℂ) (g (x_1, x).2) * (rpt ((x_1, x).2, Fin.cons (x_1, x).1 v).1) Ψ.r (n + 1) ((x_1, x).2, Fin.cons (x_1, x).1 v).2) = -1 * ((starRingEnd ℂ) (g x) * ((pt x) ((ann h) Ψ)).r n v)
  · simp only [mul_left_comm _ (conj (g x)), integral_const_mul, pt_ann, neg_one_mul]
    --> ⊢ (starRingEnd ℂ) (g x) * ∫ (a : Sp), (starRingEnd ℂ) (f a) * (rpt x) Ψ.r (n + 1) (Fin.cons a v) = (starRingEnd ℂ) (g x) * -(-(ann h) ((pt x) Ψ)).r n v
    congr 1; /-> ⊢ ∫ (a : Sp), (starRingEnd ℂ) (f a) * (rpt x) Ψ.r (n + 1) (Fin.cons a v) = -(-(ann h) ((pt x) Ψ)).r n v -/ exact (neg_neg _).symm
theorem ann_cre (h : Bd f) (k : Dom env g) (Ψ) : ann h (cre k Ψ) = (∫ x, conj (f x) * g x) • Ψ - cre k (ann h Ψ) := ext <| by
  --> ⊢ ((ann h) ((cre k) Ψ)).r = ((∫ (x : Sp), (starRingEnd ℂ) (f x) * g x) • Ψ - (cre k) ((ann h) Ψ)).r
  ext n v
  --> n : ℕ;  v : Fin n → Sp
  --> ⊢ ((ann h) ((cre k) Ψ)).r n v = ((∫ (x : Sp), (starRingEnd ℂ) (f x) * g x) • Ψ - (cre k) ((ann h) Ψ)).r n v
  have : HI (fun x => conj (f x) * rcre' g (pt x Ψ).r n v) (rcre' g (ann h Ψ).r n v) := by
    rcases n with _ | n
    --> v : Fin 0 → Sp
    --> ⊢ HI (fun x => (starRingEnd ℂ) (f x) * rcre' g ((pt x) Ψ).r 0 v) (rcre' g ((ann h) Ψ).r 0 v)
    · simpa [rcre'] using HI.zero
    --> v : Fin (n + 1) → Sp
    --> ⊢ HI (fun x => (starRingEnd ℂ) (f x) * rcre' g ((pt x) Ψ).r (n + 1) v) (rcre' g ((ann h) Ψ).r (n + 1) v)
    · refine (HI.sum univ fun i _ => ((ann_hi h Ψ n (i.removeNth v)).mul (g (v i))).mul ((-1) ^ i.val)).cg (fun x => ?_) rfl
      --> x : Sp  ⊢ … = ∑ i, (-1) ^ ↑i * (g (v i) * ((starRingEnd ℂ) (f x) * ((pt x) Ψ).r n (i.removeNth v)))
      rw [rcre', mul_sum]; /-> ⊢ ∑ i, (starRingEnd ℂ) (f x) * ((-1) ^ ↑i * (g (v i) * ((pt x) Ψ).r n (i.removeNth v))) = … -/ sring
  refine ((ann_hi h _ n v).eq ((((k.bmul h.cj).int env_int).hi.mul (Ψ.r n v)).sub this) fun x => ?_).trans (by rw [mul_comm]; /-> ⊢ … * Ψ.r n v - rcre' g ((ann h) Ψ).r n v = ((∫ (x : Sp), (starRingEnd ℂ) (f x) * g x) • Ψ - (cre k) ((ann h) Ψ)).r n v -/ rfl)
  --> x : Sp
  --> ⊢ (starRingEnd ℂ) (f x) * ((pt x) ((cre k) Ψ)).r n v = Ψ.r n v * ((starRingEnd ℂ) (f x) * g x) - (starRingEnd ℂ) (f x) * rcre' g ((pt x) Ψ).r n v
  change _ * rpt x (rcre g Ψ.r) n v = _ - _ * rcre g (rpt x Ψ.r) n v
  --> ⊢ (starRingEnd ℂ) (f x) * (rpt x) ((rcre g) Ψ.r) n v = … - (starRingEnd ℂ) (f x) * (rcre g) ((rpt x) Ψ.r) n v
  rw [rpt_cre]; simp only [Pi.sub_apply, Pi.smul_apply, smul_eq_mul]; /-> ⊢ (starRingEnd ℂ) (f x) * (g x * Ψ.r n v - (rcre g) ((rpt x) Ψ.r) n v) = … -/ ring
theorem cre_cre (h : Dom env f) (k : Dom env g) (Ψ) : cre h (cre k Ψ) = -cre k (cre h Ψ) := ext <| by
  --> ⊢ ((cre h) ((cre k) Ψ)).r = (-(cre k) ((cre h) Ψ)).r
  change rcre f (rcre g Ψ.r) = -rcre g (rcre f Ψ.r)
  generalize Ψ.r = Φ; funext n
  --> Φ : Raw;  n : ℕ  ⊢ (rcre f) ((rcre g) Φ) n = (-(rcre g) ((rcre f) Φ)) n
  induction n generalizing Φ with
  --> ⊢ (rcre f) ((rcre g) Φ) 0 = (-(rcre g) ((rcre f) Φ)) 0
  | zero => funext v; /-> v : Fin 0 → Sp  ⊢ (rcre f) ((rcre g) Φ) 0 v = (-(rcre g) ((rcre f) Φ)) 0 v -/ exact neg_zero.symm
  | succ n ih =>
    --> ih : ∀ (Φ : Raw), (rcre f) ((rcre g) Φ) n = (-(rcre g) ((rcre f) Φ)) n
    --> ⊢ (rcre f) ((rcre g) Φ) (n + 1) = (-(rcre g) ((rcre f) Φ)) (n + 1)
    funext v; refine Fin.consCases (fun x v => ?_) v
    --> v✝ : Fin (n + 1) → Sp;  x : Sp;  v : Fin n → Sp
    --> ⊢ (rcre f) ((rcre g) Φ) (n + 1) (Fin.cons x v) = (-(rcre g) ((rcre f) Φ)) (n + 1) (Fin.cons x v)
    change rpt x (rcre f (rcre g Φ)) n v = -rpt x (rcre g (rcre f Φ)) n v
    simp only [rpt_cre, map_sub, map_smul, Pi.sub_apply, ih, Pi.neg_apply]; /-> ⊢ (f x • (rcre g) Φ) n v - ((g x • (rcre f) Φ) n v - -(rcre g) ((rcre f) ((rpt x) Φ)) n v) = -((g x • (rcre f) Φ) n v - ((f x • (rcre g) Φ) n v - (rcre g) ((rcre f) ((rpt x) Φ)) n v)) -/ ring
theorem ann_dG {f' : Sp → ℂ} (h : Bd f) (k : Bd g) (h' : Bd f') (e : ∀ x, f' x = conj (g x) * f x) (Ψ) : ann h (dG k Ψ) = ann h' Ψ + dG k (ann h Ψ) := ext <| by
  --> ⊢ ((ann h) ((dG k) Ψ)).r = ((ann h') Ψ + (dG k) ((ann h) Ψ)).r
  ext n v
  --> n : ℕ;  v : Fin n → Sp  ⊢ ((ann h) ((dG k) Ψ)).r n v = ((ann h') Ψ + (dG k) ((ann h) Ψ)).r n v
  refine (ann_hi h _ n v).eq ((ann_hi h' Ψ n v).add ((ann_hi h Ψ n v).mul (∑ i, g (v i)))) fun x => ?_
  --> x : Sp
  --> ⊢ (starRingEnd ℂ) (f x) * ((pt x) ((dG k) Ψ)).r n v = (starRingEnd ℂ) (f' x) * ((pt x) Ψ).r n v + (∑ i, g (v i)) * ((starRingEnd ℂ) (f x) * ((pt x) Ψ).r n v)
  change _ * rpt x (rmul g Ψ.r) n v = _
  --> ⊢ (starRingEnd ℂ) (f x) * (rpt x) ((rmul g) Ψ.r) n v = …
  rw [rpt_mul]; simp [e, r_pt, rmul_apply]; /-> ⊢ (starRingEnd ℂ) (f x) * (g x * (rpt x) Ψ.r n v + (∑ i, g (v i)) * (rpt x) Ψ.r n v) = g x * (starRingEnd ℂ) (f x) * (rpt x) Ψ.r n v + (∑ i, g (v i)) * ((starRingEnd ℂ) (f x) * (rpt x) Ψ.r n v) -/ ring
theorem r_dG (k : Bd g) (Ψ n v) : (dG k Ψ).r n v = (∑ i, g (v i)) * Ψ.r n v := rfl
theorem dG_adj (k : Bd g) {s : ℝ} (e : ∀ x, conj (g x) = s * g x) (a b) : ⟪dG k a, b⟫ = s * ⟪a, dG k b⟫ := by
  rw [re_eq, re_eq, ← Complex.re_ofReal_mul]; congr 1
  --> ⊢ inner ℂ ((dG k) a) b = ↑s * inner ℂ a ((dG k) b)
  change ip _ _ = _ * ip _ _
  --> ⊢ ((dG k) a).ip b = ↑s * a.ip ((dG k) b)
  simp only [ip, r_dG, ← tsum_mul_left, ← integral_const_mul, map_mul, map_sum, e, ← mul_sum]
  --> ⊢ ∑' (n : ℕ), ∫ (a_1 : Fin n → Sp), (↑n.factorial)⁻¹ * ((↑s * ∑ i, g (a_1 i)) * (starRingEnd ℂ) (a.r n a_1) * b.r n a_1) = ∑' (x : ℕ), ∫ (a_1 : Fin x → Sp), ↑s * ((↑x.factorial)⁻¹ * ((starRingEnd ℂ) (a.r x a_1) * ((∑ i, g (a_1 i)) * b.r x a_1)))
  congr! 4; /-> x✝¹ : ℕ;  x✝ : Fin x✝¹ → Sp  ⊢ (↑x✝¹.factorial)⁻¹ * ((↑s * ∑ i, g (x✝ i)) * (starRingEnd ℂ) (a.r x✝¹ x✝) * b.r x✝¹ x✝) = ↑s * ((↑x✝¹.factorial)⁻¹ * ((starRingEnd ℂ) (a.r x✝¹ x✝) * ((∑ i, g (x✝ i)) * b.r x✝¹ x✝))) -/ ring
theorem key (h : Bd f) (a b : Fk) (n) : HI (fun t : Sp × (Fin n → Sp) => conj (a.r n t.2) * (conj (f t.1) * rpt t.1 b.r n t.2)) (∫ v, conj (a.r n v) * (ann h b).r n v) := by
  have := ((((b.dom2 n).bmul (h.cj.comp measurable_fst)).bmul ((a.bd n).cj.comp measurable_snd)).int (env_int.mul_prod envs_int)).hi
  --> this : HI (fun t => (starRingEnd ℂ) (a.r n t.2) * ((starRingEnd ℂ) (f t.1) * (rpt t.1) b.r n t.2)) (∫ (x : Sp × (Fin n → Sp)), (starRingEnd ℂ) (a.r n x.2) * ((starRingEnd ℂ) (f x.1) * (rpt x.1) b.r n x.2))
  refine this.cg (fun _ => rfl) ?_
  --> ⊢ ∫ (v : Fin n → Sp), … = ∫ (x : Sp × (Fin n → Sp)), (starRingEnd ℂ) (a.r n x.2) * ((starRingEnd ℂ) (f x.1) * (rpt x.1) b.r n x.2)
  rw [← this.snd.2]; simp only [integral_const_mul]; /-> ⊢ … = ∫ (x : Fin n → Sp), (starRingEnd ℂ) (a.r n x) * ∫ (a : Sp), (starRingEnd ℂ) (f a) * (rpt a) b.r n x -/ rfl
theorem ann_inner (h : Bd f) (a b) : HI (fun x => conj (f x) * inner ℂ a (pt x b)) (inner ℂ a (ann h b)) := by
  obtain ⟨K, k⟩ := b.fin; obtain ⟨L, l⟩ := (ann h b).fin
  --> K : ℕ;  k : ∀ (n : ℕ), K ≤ n → ∀ (v : Fin n → Sp), b.r n v = 0;  L : ℕ
  --> l : ∀ (n : ℕ), L ≤ n → ∀ (v : Fin n → Sp), ((ann h) b).r n v = 0
  refine (HI.sum (range (K + L)) fun n _ => (key h a b n).fst.mul (n.factorial : ℂ)⁻¹).cg (fun x => ?_) (inner_eq fun n hn => l n (by omega))
  --> x : Sp
  --> ⊢ … = ∑ i ∈ range (K + L), (↑i.factorial)⁻¹ * ∫ (y : Fin i → Sp), (starRingEnd ℂ) (a.r i (x, y).2) * ((starRingEnd ℂ) (f (x, y).1) * (rpt (x, y).1) b.r i (x, y).2)
  rw [inner_eq (K := K + L) fun n hn v => k (n + 1) (by omega) _]
  --> ⊢ (starRingEnd ℂ) (f x) * ∑ n ∈ range (K + L), (↑n.factorial)⁻¹ * ∫ (v : Fin n → Sp), (starRingEnd ℂ) (a.r n v) * ((pt x) b).r n v = …
  simp only [mul_sum, ← integral_const_mul, r_pt]; congr! 3; /-> a✝ : x✝¹ ∈ range (K + L);  x✝ : Fin x✝¹ → Sp  ⊢ (starRingEnd ℂ) (f x) * ((↑x✝¹.factorial)⁻¹ * ((starRingEnd ℂ) (a.r x✝¹ x✝) * (rpt x) b.r x✝¹ x✝)) = (↑x✝¹.factorial)⁻¹ * ((starRingEnd ℂ) (a.r x✝¹ x✝) * ((starRingEnd ℂ) (f x) * (rpt x) b.r x✝¹ x✝)) -/ ring
theorem cre_adj (k : Dom env f) (h : Bd f) (a b) : inner ℂ (cre k a) b = inner ℂ a (ann h b) := by
  obtain ⟨K, j⟩ := b.fin; obtain ⟨L, l⟩ := (ann h b).fin
  --> K : ℕ;  j : ∀ (n : ℕ), K ≤ n → ∀ (v : Fin n → Sp), b.r n v = 0;  L : ℕ
  --> l : ∀ (n : ℕ), L ≤ n → ∀ (v : Fin n → Sp), ((ann h) b).r n v = 0
  rw [inner_eq (K := K + L + 1) fun n hn => j n (by omega), inner_eq (K := K + L) fun n hn => l n (by omega), sum_range_succ']
  --> ⊢ (∑ k_1 ∈ range (K + L), (↑(k_1 + 1).factorial)⁻¹ * ∫ (v : Fin (k_1 + 1) → Sp), (starRingEnd ℂ) (((cre k) a).r (k_1 + 1) v) * b.r (k_1 + 1) v) + (↑(Nat.factorial 0))⁻¹ * ∫ (v : Fin 0 → Sp), (starRingEnd ℂ) (((cre k) a).r 0 v) * b.r 0 v = ∑ n ∈ range (K + L), (↑n.factorial)⁻¹ * ∫ (v : Fin n → Sp), (starRingEnd ℂ) (a.r n v) * ((ann h) b).r n v
  have e : (cre k a).r = rcre' f a.r := rfl
  simp only [e, rcre', map_zero, zero_mul, integral_zero, mul_zero, add_zero]; sc n
  --> n : ℕ;  hn : n < K + L
  --> ⊢ (↑(n + 1).factorial)⁻¹ * ∫ (v : Fin (n + 1) → Sp), (starRingEnd ℂ) (∑ i, (-1) ^ ↑i * (f (v i) * a.r n (i.removeNth v))) * b.r (n + 1) v = …
  have := (HI.sum univ fun (i : Fin (n + 1)) _ => (key h a b n).rem i).cg (g := fun v => conj (∑ i : Fin (n + 1), (-1) ^ i.val * (f (v i) * a.r n (i.removeNth v))) * b.r (n + 1) v) (fun v => by
    --> v : Fin (n + 1) → Sp
    --> ⊢ … = ∑ i, (starRingEnd ℂ) (a.r n (v i, i.removeNth v).2) * ((starRingEnd ℂ) (f (v i, i.removeNth v).1) * (rpt (v i, i.removeNth v).1) b.r n (v i, i.removeNth v).2)
    simp only [anti_rem b.anti, map_sum, sum_mul, map_mul, map_pow, map_neg, map_one]; sring) rfl
  --> this : HI (fun v => (starRingEnd ℂ) (∑ i, (-1) ^ ↑i * (f (v i) * a.r n (i.removeNth v))) * b.r (n + 1) v) (∑ i, ∫ (v : Fin n → Sp), (starRingEnd ℂ) (a.r n v) * ((ann h) b).r n v)
  rw [this.2, sum_const, card_univ, Fintype.card_fin, nsmul_eq_mul, Nat.factorial_succ, Nat.cast_mul]
  --> ⊢ (↑(n + 1) * ↑n.factorial)⁻¹ * (↑(n + 1) * …) = (↑n.factorial)⁻¹ * ∫ (v : Fin n → Sp), (starRingEnd ℂ) (a.r n v) * ((ann h) b).r n v
  have : ((n + 1 : ℕ) : ℂ) ≠ 0 := by norm_cast
  field_simp
theorem amp_dom (a b : Fk) : Dom env fun x => inner ℂ a (pt x b) := by
  obtain ⟨K, k⟩ := b.fin
  --> K : ℕ;  k : ∀ (n : ℕ), K ≤ n → ∀ (v : Fin n → Sp), b.r n v = 0
  simp only [fun x => inner_eq (a := a) (b := pt x b) (K := K) fun n hn v => k (n + 1) (by omega) _]
  --> ⊢ Dom env fun x => ∑ n ∈ range K, (↑n.factorial)⁻¹ * ∫ (v : Fin n → Sp), (starRingEnd ℂ) (a.r n v) * ((pt x) b).r n v
  exact Dom.sum _ fun n _ => (Dom.integral ((b.dom2 n).bmul ((a.bd n).cj.comp measurable_snd)) envs_int envs_pos).bmul (.const _)
theorem ann_le (k : Dom env f) (h : Bd f) (a) : ‖ann h a‖ ^ 2 ≤ (∫ x, conj (f x) * f x).re * ‖a‖ ^ 2 := by
  have h1 := real_inner_self_nonneg (x := cre k a)
  --> h1 : 0 ≤ ⟪(cre k) a, (cre k) a⟫
  have h2 : ⟪a, cre k (ann h a)⟫ = ‖ann h a‖ ^ 2 := by rw [real_inner_comm, re_eq, cre_adj k h, ← re_eq, real_inner_self_eq_norm_sq]
  rw [re_eq, cre_adj k h, ann_cre, inner_sub_right, inner_smul_right, Complex.sub_re, ← re_eq, h2, inner_self_eq_norm_sq_to_K] at h1
  --> h1 : 0 ≤ ((∫ (x : Sp), (starRingEnd ℂ) (f x) * f x) * ↑‖a‖ ^ 2).re - ‖(ann h) a‖ ^ 2
  simpa [pow_two] using h1
theorem amp_le (a b : Fk) : ∃ w ≤ ‖a‖ ^ 2 * ‖b‖ ^ 2, HI (fun x => ‖inner ℂ a (pt x b)‖ ^ 2) w := by
  have k := amp_dom a b; have h : Bd _ := k.mono env_le
  --> k : Dom env fun x => inner ℂ a ((pt x) b);  h : Bd fun x => inner ℂ a ((pt x) b)
  have i := ann_inner h a b; have l := ann_le k h b
  --> i : HI (fun x => (starRingEnd ℂ) (inner ℂ a ((pt x) b)) * inner ℂ a ((pt x) b)) (inner ℂ a ((ann h) b))
  --> l : ‖(ann h) b‖ ^ 2 ≤ (∫ (x : Sp), (starRingEnd ℂ) (inner ℂ a ((pt x) b)) * inner ℂ a ((pt x) b)).re * ‖b‖ ^ 2
  rw [i.2, ← re_eq] at l
  --> l : ‖(ann h) b‖ ^ 2 ≤ ⟪a, (ann h) b⟫ * ‖b‖ ^ 2
  refine ⟨⟪a, ann h b⟫, ?_, i.re.cg (fun x => by rw [Complex.conj_mul']; norm_cast) rfl⟩
  --> ⊢ ⟪a, (ann h) b⟫ ≤ ‖a‖ ^ 2 * ‖b‖ ^ 2
  have c := real_inner_mul_inner_self_le a (ann h b)
  --> c : ⟪a, (ann h) b⟫ * ⟪a, (ann h) b⟫ ≤ ⟪a, a⟫ * ⟪(ann h) b, (ann h) b⟫
  simp only [real_inner_self_eq_norm_sq] at c; grw [l] at c
  --> c : ⟪a, (ann h) b⟫ * ⟪a, (ann h) b⟫ ≤ ‖a‖ ^ 2 * (⟪a, (ann h) b⟫ * ‖b‖ ^ 2)
  by_contra! n; /-> n : ‖a‖ ^ 2 * ‖b‖ ^ 2 < ⟪a, (ann h) b⟫  ⊢ False -/ nlinarith [(by positivity : 0 ≤ ‖a‖ ^ 2 * ‖b‖ ^ 2)]
/-- A measurable family of vectors. -/
def MF {T : Type*} [MeasurableSpace T] (Z : T → Fk) : Prop := ∀ n, Measurable fun t : T × (Fin n → Sp) => (Z t.1).r n t.2
section
variable {T : Type*} [MeasurableSpace T] {Y Z : T → Fk}
theorem MF.const (a : Fk) : MF fun _ : T => a := fun n => (a.dom n).1.comp measurable_snd
theorem MF.pt (h : MF Z) {x : T → Sp} (m : Measurable x) : MF fun t => pt (x t) (Z t) := fun n =>
  (h (n + 1)).comp (measurable_fst.prodMk (meas_cons.comp ((m.comp measurable_fst).prodMk measurable_snd)))
theorem MF.inner (h : MF Y) (k : MF Z) : Measurable fun t => inner ℂ (Y t) (Z t) := by
  refine measurable_of_tendsto_metrizable (f := fun K t => ∑ n ∈ range K, (n.factorial : ℂ)⁻¹ * ∫ v, conj ((Y t).r n v) * (Z t).r n v) (fun K => ?_) (tendsto_pi_nhds.2 fun t => ?_)
  --> K : ℕ
  --> ⊢ Measurable fun t => ∑ n ∈ range K, (↑n.factorial)⁻¹ * ∫ (v : Fin n → Sp), (starRingEnd ℂ) ((Y t).r n v) * (Z t).r n v
  · exact Finset.measurable_sum _ fun n _ => ((Complex.continuous_conj.measurable.comp (h n)).mul (k n)).stronglyMeasurable.integral_prod_right'.measurable.const_mul _
  --> t : T
  --> ⊢ Filter.Tendsto (fun i => ∑ n ∈ range i, (↑n.factorial)⁻¹ * ∫ (v : Fin n → Sp), (starRingEnd ℂ) ((Y t).r n v) * (Z t).r n v) Filter.atTop (nhds (Inner.inner ℂ (Y t) (Z t)))
  · obtain ⟨K, k⟩ := (Z t).fin
    --> K : ℕ;  k : ∀ (n : ℕ), K ≤ n → ∀ (v : Fin n → Sp), (Z t).r n v = 0
    exact tendsto_atTop_of_eventually_const (i₀ := K) fun i hi => (inner_eq fun n hn => k n (by omega)).symm
end
end Fk
end

end
/-! ## State -/
section
open MeasureTheory Finset Numerics
open scoped ComplexConjugate RealInnerProductSpace Nat
noncomputable section

def spn (σ : ℕ) : Fin 2 := if σ = 0 then 0 else 1
theorem sum_spn {M : Type*} [AddCommMonoid M] (f : Fin 2 → M) : ∑ σ ∈ range 2, f (spn σ) = ∑ s, f s := by simp [sum_range_succ, spn]
def lf (σ : ℕ) (f : DS) (x : Sp) : ℂ := if x.2 = spn σ then f.f x.1 else 0
theorem lf_dom (σ f) : Dom env (lf σ f) := by
  obtain ⟨C, h⟩ := f.dec.2 4
  --> C : ℝ;  h : ∀ (x : Space), (1 + ‖x‖) ^ 4 * ‖f.f x‖ ≤ C
  refine ⟨Measurable.ite (measurable_snd (measurableSet_singleton _)) (f.cont.measurable.comp measurable_fst) measurable_const, C, le_trans (by positivity) (h 0), fun x => ?_⟩
  --> x : Sp  ⊢ ‖lf σ f x‖ ≤ C * env x
  rw [env, ← div_eq_mul_inv, le_div_iff₀' (by positivity)]; grw [← h x.1]; gcongr; unfold lf; /-> ⊢ ‖if x.2 = spn σ then f.f x.1 else 0‖ ≤ ‖f.f x.1‖ -/ split_ifs <;> simp
theorem lf_bd (σ f) : Bd (lf σ f) := (lf_dom σ f).mono env_le
theorem env_int1 (s) : Integrable fun x => env (x, s) := …  -- left out, as it's much like another proof
theorem int_slice {F : Type*} [RCLike F] {g : Sp → F} (h : Integrable g) (s) : Integrable fun x => g (x, s) :=
  Measure.ae_count_iff.1 (Integrable.prod_left_ae h) s
theorem lf_hi {σ f} {g : Sp → ℂ} {c} (h : HI (fun x => conj (lf σ f x) * g x) c) : HI (fun x => conj (f.f x) * g (x, spn σ)) c := by
  have k := fun s => (int_slice h.1 s).hi
  --> k : ∀ (s : Fin 2), HI (fun x => (starRingEnd ℂ) (lf σ f (x, s)) * g (x, s)) (∫ (x : Space), (starRingEnd ℂ) (lf σ f (x, s)) * g (x, s))
  refine (k (spn σ)).cg (by simp [lf]) ((h.eq (HI.fin vol2 (f := fun x => conj (lf σ f x) * g x) k) fun _ => rfl).trans ?_)
  --> ⊢ ∑ s, ∫ (x : Space), (starRingEnd ℂ) (lf σ f (x, s)) * g (x, s) = ∫ (x : Space), (starRingEnd ℂ) (lf σ f (x, spn σ)) * g (x, spn σ)
  exact Fintype.sum_eq_single _ fun s hs => by simp [lf, hs]
def px (σ : ℕ) (x : Space) := Fk.pt (x, spn σ)
/-- The annihilation operator. -/
def an (σ : ℕ) : DS →ₗ[ℝ] Fk →ₗ[ℝ] Fk :=
  LinearMap.mk₂ ℝ (fun f Ψ => Fk.ann (lf_bd σ f) Ψ)
    (fun f g Ψ => Fk.ext <| by ext n v; /-> n : ℕ;  v : Fin n → Sp  ⊢ ((Fk.ann ⋯) Ψ).r n v = ((Fk.ann ⋯) Ψ + (Fk.ann ⋯) Ψ).r n v -/ exact (lf_hi (Fk.ann_hi _ Ψ n v)).eq ((lf_hi (Fk.ann_hi (lf_bd σ f) Ψ n v)).add (lf_hi (Fk.ann_hi (lf_bd σ g) Ψ n v))) (by simp [add_mul]))
    (fun c f Ψ => Fk.ext <| by ext n v; /-> n : ℕ;  v : Fin n → Sp  ⊢ ((Fk.ann ⋯) Ψ).r n v = (c • (Fk.ann ⋯) Ψ).r n v -/ exact (lf_hi (Fk.ann_hi _ Ψ n v)).eq ((lf_hi (Fk.ann_hi (lf_bd σ f) Ψ n v)).mul (c : ℂ)) (by simp [mul_assoc]))
    (fun _ _ _ => map_add ..) (fun c f Ψ => map_smul (Fk.ann (lf_bd σ f)) (c : ℂ) Ψ)
/-- The creation operator. -/
def cr (σ : ℕ) (f : DS) : Fk →ₗ[ℝ] Fk := (Fk.cre (lf_dom σ f)).restrictScalars ℝ
theorem an_hi (σ f Ψ n v) : HI (fun x => conj (f.f x) * (px σ x Ψ).r n v) ((an σ f Ψ).r n v) := lf_hi (Fk.ann_hi (lf_bd σ f) Ψ n v)
theorem an_inner (σ f a b) : HI (fun x => conj (f.f x) * inner ℂ a (px σ x b)) (inner ℂ a (an σ f b)) := lf_hi (Fk.ann_inner (lf_bd σ f) a b)
theorem an_an (σ f τ g Ψ) : an σ f (an τ g Ψ) = -an τ g (an σ f Ψ) := Fk.ann_ann (lf_bd σ f) (lf_bd τ g) Ψ
theorem cr_cr (σ f τ g Ψ) : cr σ f (cr τ g Ψ) = -cr τ g (cr σ f Ψ) := Fk.cre_cre (lf_dom σ f) (lf_dom τ g) Ψ
theorem px_an (σ x τ g Ψ) : px σ x (an τ g Ψ) = -an τ g (px σ x Ψ) := Fk.pt_ann (lf_bd τ g) _ Ψ
theorem px_px (σ x τ y Ψ) : px σ x (px τ y Ψ) = -px τ y (px σ x Ψ) := Fk.pt_pt ..
theorem cr_adjC (σ f a b) : inner ℂ (cr σ f a) b = inner ℂ a (an σ f b) := Fk.cre_adj (lf_dom σ f) (lf_bd σ f) a b
theorem cr_adj (σ f a b) : ⟪cr σ f a, b⟫ = ⟪a, an σ f b⟫ := congrArg Complex.re (cr_adjC σ f a b)
theorem an_cr {σ τ f g} {r : ℝ} (a : σ < 2) (b : τ < 2) (h : (if σ = τ then inner ℂ f g else 0) = r) (Ψ) : an σ f (cr τ g Ψ) = r • Ψ - cr τ g (an σ f Ψ) := by
  refine (Fk.ann_cre (lf_bd σ f) (lf_dom τ g) Ψ).trans ?_
  --> ⊢ (∫ (x : Sp), (starRingEnd ℂ) (lf σ f x) * lf τ g x) • Ψ - (Fk.cre ⋯) ((Fk.ann ⋯) Ψ) = r • Ψ - (cr τ g) (((an σ) f) Ψ)
  have e : spn σ = spn τ ↔ σ = τ := by interval_cases σ <;> interval_cases τ <;> simp [spn]
  rw [← (lf_hi (((lf_dom τ g).bmul (lf_bd σ f).cj).int env_int).hi).2, show ∫ x, conj (f.f x) * lf τ g (x, spn σ) = r by
    rw [← h]; simp only [lf, e]; split_ifs; exacts [rfl, by simp]]; /-> ⊢ ↑r • Ψ - (Fk.cre ⋯) ((Fk.ann ⋯) Ψ) = r • Ψ - (cr τ g) (((an σ) f) Ψ) -/ rfl
def Lvl (n : ℕ) (Ψ : Fk) : Prop := ∀ m, m ≠ n → ∀ v, Ψ.r m v = 0
theorem Lvl.pt {n Ψ} (h : Lvl (n + 1) Ψ) (x) : Lvl n (Fk.pt x Ψ) := fun m k _ => h (m + 1) (by omega) _
theorem Lvl.an {n Ψ} (h : Lvl (n + 1) Ψ) (σ f) : Lvl n (an σ f Ψ) := fun m k v => (an_hi σ f Ψ m v).eq .zero fun x => by simp [px, h.pt _ m k]
theorem Lvl.ip {n b} (h : Lvl n b) (a) : inner ℂ a b = (n ! : ℂ)⁻¹ * ∫ v, conj (a.r n v) * b.r n v :=
  tsum_eq_single n fun m k => by simp [h m k]
theorem Lvl.hi {n b} (h : Lvl n b) (a : Fk) : HI (fun v => ⟪a.r n v, b.r n v⟫) (n ! * ⟪a, b⟫) :=
  (Fk.int a b n).hi.re.cg (fun v => by simp; ring) (by rw [Fk.re_eq, ← Complex.re_ofReal_mul, h.ip, Complex.ofReal_natCast, mul_inv_cancel_left₀ (mod_cast n.factorial_ne_zero)])
theorem Lvl.sq {n b} (h : Lvl n b) : HI (fun v => ‖b.r n v‖ ^ 2) (n ! * ‖b‖ ^ 2) := by simpa only [real_inner_self_eq_norm_sq] using h.hi b
theorem HI.perm {α F : Type*} [MeasureSpace α] [SigmaFinite (volume : Measure α)] [RCLike F] {n} {f : (Fin n → α) → F} {c} (h : HI f c) (p : Equiv.Perm (Fin n)) :
    HI (fun x : Fin n → α => f (x ∘ p)) c :=
  (HI.equiv (MeasurableEquiv.piCongrLeft (fun _ => α) p).symm (volume_measurePreserving_piCongrLeft _ p).symm).2 h
theorem Lvl.one {n Ψ} (h : Lvl (n + 1) Ψ) {V : Sp → ℝ} (b : BC V) : HI (fun x => V x * ‖Fk.pt x Ψ‖ ^ 2) ((n ! : ℝ)⁻¹ * ∫ v, V (v 0) * ‖Ψ.r (n + 1) v‖ ^ 2) := by
  refine (((b.comp (continuous_apply 0)).hi h.sq.1).cons.fst.mul _).cg (fun x => ?_) rfl
  --> x : Sp
  --> ⊢ V x * ‖(Fk.pt x) Ψ‖ ^ 2 = (↑n !)⁻¹ * ∫ (y : Fin n → Sp), V (Fin.cons (x, y).1 (x, y).2 0) * ‖Ψ.r (n + 1) (Fin.cons (x, y).1 (x, y).2)‖ ^ 2
  simp only [Fin.cons_zero, integral_const_mul]; erw [(h.pt x).sq.2]; /-> ⊢ V x * ‖(Fk.pt x) Ψ‖ ^ 2 = (↑n !)⁻¹ * (V x * (↑n ! * ‖(Fk.pt x) Ψ‖ ^ 2)) -/ field_simp
def rho2 (Ψ : Fk) (σ τ : ℕ) (z : Space × Space) : ℝ := ‖px τ z.2 (px σ z.1 Ψ)‖ ^ 2
theorem Lvl.dom {n Ψ} (h : Lvl (n + 2) Ψ) : Dom (fun z : Sp × Sp => env z.1 * env z.2) fun z => ((‖Fk.pt z.2 (Fk.pt z.1 Ψ)‖ ^ 2 : ℝ) : ℂ) := by
  have e (z : Sp × Sp) : ((‖Fk.pt z.2 (Fk.pt z.1 Ψ)‖ ^ 2 : ℝ) : ℂ) = _ := ((Complex.ofReal_pow _ 2).trans (inner_self_eq_norm_sq_to_K (𝕜 := ℂ) _).symm).trans (((h.pt z.1).pt z.2).ip _)
  --> e : ∀ (z : Sp × Sp), ↑(‖(Fk.pt z.2) ((Fk.pt z.1) Ψ)‖ ^ 2) = (↑n !)⁻¹ * ∫ (v : Fin n → Sp), (starRingEnd ℂ) (((Fk.pt z.2) ((Fk.pt z.1) Ψ)).r n v) * ((Fk.pt z.2) ((Fk.pt z.1) Ψ)).r n v
  simp only [e]
  --> ⊢ Dom (fun z => env z.1 * env z.2) fun z => (↑n !)⁻¹ * ∫ (v : Fin n → Sp), (starRingEnd ℂ) (((Fk.pt z.2) ((Fk.pt z.1) Ψ)).r n v) * ((Fk.pt z.2) ((Fk.pt z.1) Ψ)).r n v
  have m : Measurable fun t : (Sp × Sp) × (Fin n → Sp) => (t.1.1, (Fin.cons t.1.2 t.2 : Fin (n + 1) → Sp)) := measurable_fst.fst.prodMk (meas_cons.comp (measurable_fst.snd.prodMk measurable_snd))
  exact (Dom.integral (w := fun z : Sp × Sp => env z.1 * env z.2) ((((Ψ.dom2 (n + 1)).comp m).bmul ((Ψ.bd (n + 2)).cj.comp (meas_cons.comp m))).mono fun t => by rw [envs_cons, mul_assoc]) envs_int envs_pos).bmul (.const _)
theorem Lvl.int2 {n Ψ} (h : Lvl (n + 2) Ψ) (s t) : Integrable fun z : Space × Space => ‖Fk.pt (z.2, t) (Fk.pt (z.1, s) Ψ)‖ ^ 2 :=
  ((h.dom.comp (g := fun z : Space × Space => ((z.1, s), (z.2, t))) (by fun_prop)).int ((env_int1 s).mul_prod (env_int1 t))).re
def N1 (Ψ : Fk) (σ : ℕ) (V : Space → ℝ) : ℝ := ∫ x, V x * ‖px σ x Ψ‖ ^ 2
def N2 (Ψ : Fk) (σ τ : ℕ) (w : Space × Space → ℝ) : ℝ := ∫ z, w z * rho2 Ψ σ τ z
def E1 (Ψ : Fk) (V : Space → ℝ) : ℝ := ∑ σ ∈ range 2, N1 Ψ σ V
def E2 (Ψ : Fk) (w : Space × Space → ℝ) : ℝ := (∑ σ ∈ range 2, ∑ τ ∈ range 2, N2 Ψ σ τ w) / 2
def gm (Ψ : Fk) (σ p q : ℕ) : ℝ := ⟪an σ (PrD p) Ψ, an σ (PrD q) Ψ⟫
structure St (Ψ : Fk) : Prop where
  lvl : Lvl 24 Ψ
  sym : ∀ (p : Equiv.Perm (Fin 24)) v, ‖Ψ.r 24 (v ∘ p)‖ = ‖Ψ.r 24 v‖
  norm : ‖Ψ‖ = 1
namespace St
variable {Ψ : Fk} (S : St Ψ)
include S
theorem n1 (σ) {V} (b : BC V) : HI (fun x => V x * ‖px σ x Ψ‖ ^ 2) (N1 Ψ σ V) := (int_slice (S.lvl.one (b.comp continuous_fst)).1 (spn σ)).hi
theorem n2 (σ τ) {w} (b : BC w) : HI (fun z => w z * rho2 Ψ σ τ z) (N2 Ψ σ τ w) := b.hi (S.lvl.int2 _ _)
theorem one' {V : Sp → ℝ} (b : BC V) : HI (fun v => (∑ i, V (v i)) * ‖Ψ.r 24 v‖ ^ 2) (24 ! * ∑ σ ∈ range 2, N1 Ψ σ fun x => V (x, spn σ)) := by
  refine (HI.sum univ fun i _ => ((b.comp (continuous_apply 0)).hi S.lvl.sq.1).perm (Equiv.swap 0 i)).cg (by simp [S.sym, sum_mul]) ?_
  --> ⊢ (↑24! * ∑ σ ∈ range 2, N1 Ψ σ fun x => V (x, spn σ)) = ∑ i, ∫ (x : Fin 24 → Sp), V (x 0) * ‖Ψ.r 24 x‖ ^ 2
  have h := S.lvl.one b
  --> h : HI (fun x => V x * ‖(Fk.pt x) Ψ‖ ^ 2) ((↑23!)⁻¹ * ∫ (v : Fin (23 + 1) → Sp), V (v 0) * ‖Ψ.r (23 + 1) v‖ ^ 2)
  refine (congrArg _ ((sum_spn _).trans ((HI.fin vol2 (f := fun x => V x * ‖Fk.pt x Ψ‖ ^ 2) fun s => (int_slice h.1 s).hi).eq h fun _ => rfl))).trans ?_
  --> ⊢ ↑24! * ((↑23!)⁻¹ * ∫ (v : Fin (23 + 1) → Sp), V (v 0) * ‖Ψ.r (23 + 1) v‖ ^ 2) = …
  norm_num [Nat.factorial, ← mul_assoc]
theorem one {V} (b : BC V) : HI (fun v => (∑ i, V (v i).1) * ‖Ψ.r 24 v‖ ^ 2) (24 ! * E1 Ψ V) := S.one' (b.comp continuous_fst)
theorem two {w} (b : BC w) : HI (fun v => (∑ i, ∑ j ∈ Iio i, w ((v i).1, (v j).1)) * ‖Ψ.r 24 v‖ ^ 2) (24 ! * E2 Ψ w) := by
  have h := (b.comp (g := fun v : Fin 24 → Sp => ((v 0).1, (v 1).1)) (by fun_prop)).hi S.lvl.sq.1
  --> h : HI (fun x => w ((x 0).1, (x 1).1) * ‖Ψ.r 24 x‖ ^ 2) (∫ (x : Fin 24 → Sp), w ((x 0).1, (x 1).1) * ‖Ψ.r 24 x‖ ^ 2)
  generalize (∫ v : Fin 24 → Sp, w ((v 0).1, (v 1).1) * ‖Ψ.r 24 v‖ ^ 2) = c at h
  --> c : ℝ;  h : HI (fun x => w ((x 0).1, (x 1).1) * ‖Ψ.r 24 x‖ ^ 2) c
  have k (i j : Fin 24) (l : j ∈ Iio i) : HI (fun v => w ((v i).1, (v j).1) * ‖Ψ.r 24 v‖ ^ 2) c := by
    obtain ⟨p, a, b⟩ := MulAction.is_two_pretransitive_iff.1 (Equiv.Perm.isMultiplyPretransitive (Fin 24) 2) (by decide : (0 : Fin 24) ≠ 1) (mem_Iio.1 l).ne'
    --> p : Equiv.Perm (Fin 24);  a : p • 0 = i;  b : p • 1 = j
    exact (h.perm p).cg (fun v => by rw [S.sym, ← a, ← b]; rfl) rfl
  refine (HI.sum univ fun i _ => HI.sum _ (k i)).cg (by simp only [sum_mul, implies_true]) ?_
  --> ⊢ ↑24! * E2 Ψ w = ∑ i, ∑ i < i, c
  have e : (∑ σ ∈ range 2, ∑ τ ∈ range 2, N2 Ψ σ τ w) = (22 ! : ℝ)⁻¹ * c := by
    refine Eq.trans (by simp only [← sum_spn]; rfl) ((HI.fin vol2 (f := fun x : Sp => ∑ t, ∫ y, w (x.1, y) * ‖Fk.pt (y, t) (Fk.pt x Ψ)‖ ^ 2)
      fun s => HI.sum univ fun t _ => (b.hi (S.lvl.int2 s t)).fst).eq (h.cons.fst.mul _) fun x => ?_)
    --> x : Space × Fin 2
    --> ⊢ ∑ t, ∫ (y : Space), w (x.1, y) * ‖(Fk.pt (y, t)) ((Fk.pt x) Ψ)‖ ^ 2 = (↑22!)⁻¹ * ∫ (y : Fin 23 → Sp), w ((Fin.cons (x, y).1 (x, y).2 0).1, (Fin.cons (x, y).1 (x, y).2 1).1) * ‖Ψ.r 24 (Fin.cons (x, y).1 (x, y).2)‖ ^ 2
    have j := (S.lvl.pt x).one (b.comp (g := fun y : Sp => (x.1, y.1)) (by fun_prop))
    --> j : HI (fun x_1 => w (x.1, x_1.1) * ‖(Fk.pt x_1) ((Fk.pt x) Ψ)‖ ^ 2) ((↑22!)⁻¹ * ∫ (v : Fin (22 + 1) → Sp), w (x.1, (v 0).1) * ‖((Fk.pt x) Ψ).r (22 + 1) v‖ ^ 2)
    exact (HI.fin vol2 (f := fun y : Sp => w (x.1, y.1) * ‖Fk.pt y (Fk.pt x Ψ)‖ ^ 2) fun s => (int_slice j.1 s).hi).eq j fun _ => rfl
  simp only [E2, e, sum_const, Fin.card_Iio, ← sum_smul, show ∑ i : Fin 24, i.val = 276 by decide]
  --> ⊢ ↑24! * ((↑22!)⁻¹ * c / 2) = 276 • c
  norm_num [Nat.factorial]; /-> ⊢ 620448401733239439360000 * (1 / 1124000727777607680000 * c / 2) = 276 * c -/ ring
theorem zero : HI (fun v => ‖Ψ.r 24 v‖ ^ 2) (24 ! : ℝ) := by simpa [S.norm] using S.lvl.sq
theorem E1_add {V W} (a : BC V) (b : BC W) : E1 Ψ (fun x => V x + W x) = E1 Ψ V + E1 Ψ W := by
  simp only [E1, ← sum_add_distrib]; sc s; /-> s : ℕ;  hs : s < 2  ⊢ (N1 Ψ s fun x => V x + W x) = N1 Ψ s V + N1 Ψ s W -/ exact (S.n1 s (a.add b)).eq ((S.n1 s a).add (S.n1 s b)) fun _ => add_mul ..
theorem E1_const (c) : E1 Ψ (fun _ => c) = 24 * c :=
  mul_left_cancel₀ (by positivity) (((S.one (.const c)).eq (S.zero.mul (24 * c)) (by simp)).trans (mul_comm ..))
end St
theorem E1_smul (Ψ c V) : E1 Ψ (fun x => c * V x) = c * E1 Ψ V := by simp only [E1, N1, mul_assoc, integral_const_mul, mul_sum]

def pat (up : ℕ) (i : Fin 24) : Fin 2 := if i.val < up then 0 else 1
variable {up : ℕ} {ψ : Conf → ℂ}
theorem Adm.stab (h : Adm up ψ) (p : Equiv.Perm (Fin 24)) (k : ∀ i, pat up (p i) = pat up i) (x) : ψ (x ∘ p) = sgn p * ψ x := by
  induction' e : p.support.card using Nat.strong_induction_on with n ih generalizing p x
  --> n : ℕ
  --> ih : ∀ m < n, ∀ (p : Equiv.Perm (Fin 24)), (∀ (i : Fin 24), pat up (p i) = pat up i) → ∀ (x : Fin 24 → Space), #p.support = m → ψ (x ∘ ⇑p) = ↑(sgn p) * ψ x
  --> e : #p.support = n
  by_cases! t : ∀ i, p i = i
  --> t : ∀ (i : Fin 24), p i = i
  · obtain rfl : p = 1 := Equiv.ext t
    --> ⊢ ψ (x ∘ ⇑1) = ↑(sgn 1) * ψ x
    simp [sgn]
  --> t : ∃ i, p i ≠ i
  obtain ⟨i, t⟩ := t
  --> i : Fin 24;  t : p i ≠ i
  have := ih _ (e ▸ Equiv.Perm.card_support_swap_mul t) (Equiv.swap i (p i) * p) (fun j => by rw [← k j]; exact Equiv.apply_swap_eq_self (k i).symm _) (x ∘ Equiv.swap i (p i)) rfl
  --> this : ψ ((x ∘ ⇑(Equiv.swap i (p i))) ∘ ⇑(Equiv.swap i (p i) * p)) = ↑(sgn (Equiv.swap i (p i) * p)) * ψ (x ∘ ⇑(Equiv.swap i (p i)))
  rw [h.anti i (p i) t.symm (by have := k i; unfold pat at this; split_ifs at this <;> omega), sgn_mul, sgn_swap t.symm] at this
  --> this : ψ ((x ∘ ⇑(Equiv.swap i (p i))) ∘ ⇑(Equiv.swap i (p i) * p)) = ↑(-1 * sgn p) * -ψ x
  simpa [Function.comp_def] using this
theorem Adm.spin (h : Adm up ψ) : ∃ (co : (Fin 24 → Fin 2) → ℝ) (pm : (Fin 24 → Fin 2) → Equiv.Perm (Fin 24)), ∑ s, co s ^ 2 = 24 ! ∧ (∀ s, co s = 0 ∨ s ∘ pm s = pat up) ∧
    ∀ s (p : Equiv.Perm (Fin 24)) (x : Conf), co (s ∘ p) * ψ ((x ∘ p) ∘ pm (s ∘ p)) = sgn p * (co s * ψ (x ∘ pm s)) := by
  classical
  obtain ⟨ok, hok⟩ : ∃ ok : (Fin 24 → Fin 2) → Prop, ∀ s, ok s ↔ ∃ p : Equiv.Perm (Fin 24), s ∘ p = pat up := ⟨_, fun _ => Iff.rfl⟩
  choose! pm hp using fun s => (hok s).1
  --> pm : (Fin 24 → Fin 2) → Equiv.Perm (Fin 24);  hp : ∀ (s : Fin 24 → Fin 2), ok s → s ∘ ⇑(pm s) = pat up
  obtain ⟨c, hc⟩ : ∃ c : _ → ℝ, ∀ s, c s = if ok s then sgn (pm s) else 0 := ⟨_, fun _ => rfl⟩
  --> c : (Fin 24 → Fin 2) → ℝ;  hc : ∀ (s : Fin 24 → Fin 2), c s = if ok s then sgn (pm s) else 0
  have K : 0 < ∑ s, c s ^ 2 := sum_pos' (fun _ _ => sq_nonneg _) ⟨pat up, mem_univ _, by rw [hc, if_pos ((hok _).2 ⟨1, rfl⟩), sgn_sq]; /-> ⊢ 0 < 1 -/ simp⟩
  refine ⟨fun s => √(24 ! / ∑ s, c s ^ 2) * c s, pm, ?_, fun s => ?_, fun s p x => ?_⟩
  --> ⊢ ∑ s, (fun s => √(↑24! / ∑ s, c s ^ 2) * c s) s ^ 2 = ↑24!
  · simp only [mul_pow, ← mul_sum]; /-> ⊢ √(↑24! / ∑ s, c s ^ 2) ^ 2 * ∑ i, c i ^ 2 = ↑24! -/ rw [Real.sq_sqrt (div_nonneg (Nat.cast_nonneg _) K.le), div_mul_cancel₀ _ K.ne']
  --> s : Fin 24 → Fin 2  ⊢ (fun s => √(↑24! / ∑ s, c s ^ 2) * c s) s = 0 ∨ s ∘ ⇑(pm s) = pat up
  · by_cases o : ok s; /-> o : ok s -/ exacts [.inr (hp s o), .inl (mul_eq_zero_of_right _ (by simp [hc, o]))]
  --> s : Fin 24 → Fin 2;  p : Equiv.Perm (Fin 24);  x : Conf
  --> ⊢ ↑((fun s => √(↑24! / ∑ s, c s ^ 2) * c s) (s ∘ ⇑p)) * ψ ((x ∘ ⇑p) ∘ ⇑(pm (s ∘ ⇑p))) = ↑(sgn p) * (↑((fun s => √(↑24! / ∑ s, c s ^ 2) * c s) s) * ψ (x ∘ ⇑(pm s)))
  dsimp only; generalize √(24 ! / ∑ s, c s ^ 2) = r
  --> r : ℝ
  --> ⊢ ↑(r * c (s ∘ ⇑p)) * ψ ((x ∘ ⇑p) ∘ ⇑(pm (s ∘ ⇑p))) = ↑(sgn p) * (↑(r * c s) * ψ (x ∘ ⇑(pm s)))
  have i : ok (s ∘ p) ↔ ok s := by
    simp only [hok]; /-> ⊢ (∃ p_1, (s ∘ ⇑p) ∘ ⇑p_1 = pat up) ↔ ∃ p, s ∘ ⇑p = pat up -/ exact ⟨fun ⟨q, e⟩ => ⟨p * q, e⟩, fun ⟨q, e⟩ => ⟨p⁻¹ * q, by rw [← e]; funext i; /-> x✝ : ∃ p, s ∘ ⇑p = pat up;  q : Equiv.Perm (Fin 24);  e : s ∘ ⇑q = pat up;  i : Fin 24  ⊢ ((s ∘ ⇑p) ∘ ⇑(p⁻¹ * q)) i = (s ∘ ⇑q) i -/ simp⟩⟩
  by_cases o : ok s
  --> o : ok s
  · have := h.stab ((pm s)⁻¹ * p * pm (s ∘ p)) (fun j => by rw [← congrFun (hp _ (i.2 o)) j, ← hp s o]; simp) (x ∘ pm s)
    --> this : ψ ((x ∘ ⇑(pm s)) ∘ ⇑((pm s)⁻¹ * p * pm (s ∘ ⇑p))) = ↑(sgn ((pm s)⁻¹ * p * pm (s ∘ ⇑p))) * ψ (x ∘ ⇑(pm s))
    rw [show (x ∘ pm s) ∘ ⇑((pm s)⁻¹ * p * pm (s ∘ p)) = (x ∘ p) ∘ pm (s ∘ p) by funext j; simp, sgn_mul, sgn_mul, show sgn (pm s)⁻¹ = sgn (pm s) by simp [sgn]] at this
    --> this : ψ ((x ∘ ⇑p) ∘ ⇑(pm (s ∘ ⇑p))) = ↑(sgn (pm s) * sgn p * sgn (pm (s ∘ ⇑p))) * ψ (x ∘ ⇑(pm s))
    simp only [this, hc, i, o, if_true]
    --> ⊢ ↑(r * sgn (pm (s ∘ ⇑p))) * (↑(sgn (pm s) * sgn p * sgn (pm (s ∘ ⇑p))) * ψ (x ∘ ⇑(pm s))) = ↑(sgn p) * (↑(r * sgn (pm s)) * ψ (x ∘ ⇑(pm s)))
    have q : (sgn (pm (s ∘ p)) : ℂ) ^ 2 = 1 := mod_cast sgn_sq _
    push_cast; /-> ⊢ ↑r * ↑(sgn (pm (s ∘ ⇑p))) * (↑(sgn (pm s)) * ↑(sgn p) * ↑(sgn (pm (s ∘ ⇑p))) * ψ (x ∘ ⇑(pm s))) = ↑(sgn p) * (↑r * ↑(sgn (pm s)) * ψ (x ∘ ⇑(pm s))) -/ linear_combination (r * sgn (pm s) * sgn p * ψ (x ∘ pm s)) * q
  --> o : ¬ok s
  · simp [hc, i, o]
theorem HI.spins {f : (Fin 24 → Sp) → ℝ} {e : (Fin 24 → Fin 2) → ℝ} (h : ∀ s, HI (fun x : Conf => f fun i => (x i, s i)) (e s)) : HI f (∑ s, e s) :=
  (HI.equiv _ (volume_measurePreserving_arrowProdEquivProdArrow Space (Fin 2) (Fin 24)).symm).1 <|
    HI.fin (fun s => by rw [← Set.univ_pi_singleton, volume_pi_pi]; simp only [vol2, prod_const_one]) h
theorem kden_smul (c : ℝ) (f x) : kden (fun y => c * f y) x = c ^ 2 * kden f x := by
  simp only [kden, Dk, deriv_const_mul_field, mul_sum, mul_left_comm _ (c : ℂ), ← mul_add, norm_mul, mul_pow]; /-> ⊢ ∑ x_1, ‖↑c‖ ^ 2 * ‖deriv (fun y => f (x + y • ek x_1)) 0 + Complex.I * ↑(Av x_1 x) * f x‖ ^ 2 / 2 = ∑ i, c ^ 2 * (‖deriv (fun t => f (x + t • ek i)) 0 + Complex.I * ↑(Av i x) * f x‖ ^ 2 / 2) -/ simp [mul_div_assoc]
theorem Adm.slice (h : Adm up ψ) (x i) : kden (fun y => ψ (Function.update x i y)) (x i) = ∑ k, ‖DN i k ψ x‖ ^ 2 / 2 := by
  have (k) (t : ℝ) : Function.update x i (x i + t • ek k) = x + t • (Pi.single i (ek k) : Conf) := by funext j; /-> j : Fin 24  ⊢ Function.update x i (x i + t • ek k) j = (x + t • Pi.single i (ek k)) j -/ by_cases e : j = i <;> simp [e]
  simp only [kden, Dk, this, (PD.fderiv h.diff _ x).deriv, DN, Function.update_eq_self]
theorem anti_of (k) (Ψ : Raw) (h : ∀ n (i j : Fin n), i ≠ j → ∀ v, Ψ n (v ∘ Equiv.swap i j) = -Ψ n v) : Ψ ∈ Anti k := by
  induction k generalizing Ψ with
  | zero =>
    --> ⊢ Ψ ∈ Anti 0
    refine anti0.2 fun x y => ?_
    --> x y : Sp  ⊢ (rpt x) ((rpt y) Ψ) = -(rpt y) ((rpt x) Ψ)
    ext n v; refine Eq.trans (congrArg (Ψ (n + 2)) ?_) (h (n + 2) 0 1 (by simp) (Fin.cons x (Fin.cons y v)))
    --> n : ℕ;  v : Fin n → Sp  ⊢ Fin.cons y (Fin.cons x v) = Fin.cons x (Fin.cons y v) ∘ ⇑(Equiv.swap 0 1)
    exact (Matrix.cons_cons_comp_swap_zero_one x y v).symm
  | succ k ih =>
    --> ih : ∀ (Ψ : Raw), (∀ (n : ℕ) (i j : Fin n), i ≠ j → ∀ (v : Fin n → Sp), Ψ n (v ∘ ⇑(Equiv.swap i j)) = -Ψ n v) → Ψ ∈ Anti k
    --> ⊢ Ψ ∈ Anti (k + 1)
    refine antiS.2 fun x => ih _ fun n i j e v => Eq.trans (congrArg (Ψ (n + 1)) ?_) (h (n + 1) i.succ j.succ (by simpa) (Fin.cons x v))
    --> x : Sp;  n : ℕ;  i j : Fin n;  e : i ≠ j;  v : Fin n → Sp
    --> ⊢ Fin.cons x (v ∘ ⇑(Equiv.swap i j)) = Fin.cons x v ∘ ⇑(Equiv.swap i.succ j.succ)
    exact Matrix.cons_swap x v i j
theorem Adm.state (h : Adm up ψ) (hu : up ≤ 24) (nm : ∫ x, ‖ψ x‖ ^ 2 = 1) : ∃ Ψ, St Ψ ∧ N1 Ψ 0 (fun _ => 1) = up ∧
    (∀ V w, BC V → BC w → (∀ x y, w (x, y) = w (y, x)) → ∫ x, potN V (fun x y => w (x, y)) x * ‖ψ x‖ ^ 2 = E1 Ψ V + E2 Ψ w) ∧
    ∀ τ V (M : ℕ → ℕ → ℕ → ℝ), BC V → (∀ σ < 2, OB τ V (M σ)) → 0 ≤ τ * (∫ x, _root_.kinN ψ x) + E1 Ψ V + ∑ σ ∈ range 2, QF nPr (M σ) (gm Ψ σ) := by
  obtain ⟨co, pm, c1, c2, c3⟩ := h.spin
  --> co : (Fin 24 → Fin 2) → ℝ;  pm : (Fin 24 → Fin 2) → Equiv.Perm (Fin 24);  c1 : ∑ s, co s ^ 2 = ↑24!
  --> c2 : ∀ (s : Fin 24 → Fin 2), co s = 0 ∨ s ∘ ⇑(pm s) = pat up
  --> c3 : ∀ (s : Fin 24 → Fin 2) (p : Equiv.Perm (Fin 24)) (x : Conf), ↑(co (s ∘ ⇑p)) * ψ ((x ∘ ⇑p) ∘ ⇑(pm (s ∘ ⇑p))) = ↑(sgn p) * (↑(co s) * ψ (x ∘ ⇑(pm s)))
  obtain ⟨F, hF⟩ : ∃ F : (Fin 24 → Sp) → ℂ, ∀ v, F v = co (fun i => (v i).2) * ψ ((fun i => (v i).1) ∘ pm fun i => (v i).2) := ⟨_, fun _ => rfl⟩
  have cov (p : Equiv.Perm (Fin 24)) (v) : F (v ∘ p) = sgn p * F v := by rw [hF, hF]; /-> ⊢ ↑(co fun i => ((v ∘ ⇑p) i).2) * ψ ((fun i => ((v ∘ ⇑p) i).1) ∘ ⇑(pm fun i => ((v ∘ ⇑p) i).2)) = ↑(sgn p) * (↑(co fun i => (v i).2) * ψ ((fun i => (v i).1) ∘ ⇑(pm fun i => (v i).2))) -/ exact c3 (fun i => (v i).2) p fun i => (v i).1
  have dom : Dom envs F := by
    have cψ := h.dec.1
    --> cψ : Continuous ψ
    obtain ⟨C, hC⟩ := (h.dec.norm.mul (g := fun x => (1 + ‖x‖) ^ 96) (by fun_prop)).bdd
    --> C : ℝ;  hC : ∀ (x : Conf), ‖(1 + ‖x‖) ^ 96 * ‖ψ x‖‖ ≤ C
    obtain ⟨D, hD⟩ := Finite.exists_le fun s => ‖(co s : ℂ)‖
    --> D : ℝ;  hD : ∀ (i : Fin 24 → Fin 2), ‖↑(co i)‖ ≤ D
    have C0 := (norm_nonneg _).trans (hC 0); have D0 := (norm_nonneg _).trans (hD 0)
    --> C0 : 0 ≤ C;  D0 : 0 ≤ D
    refine ⟨?_, D * C, by positivity, fun v => ?_⟩
    --> ⊢ Measurable F
    · rw [funext hF]
      --> ⊢ Measurable fun x => ↑(co fun i => (x i).2) * ψ ((fun i => (x i).1) ∘ ⇑(pm fun i => (x i).2))
      exact (measurable_from_prod_countable_left (f := fun z : Conf × (Fin 24 → Fin 2) => co z.2 * ψ (z.1 ∘ pm z.2)) fun s => Continuous.measurable (by dsimp only; fun_prop)).comp
        (f := fun v : Fin 24 → Sp => (fun i => (v i).1, fun i => (v i).2)) (by fun_prop)
    --> v : Fin 24 → Sp  ⊢ ‖F v‖ ≤ D * C * envs v
    rw [hF, mul_assoc]; refine norm_mul_le_of_le (hD _) ?_
    --> ⊢ ‖ψ ((fun i => (v i).1) ∘ ⇑(pm fun i => (v i).2))‖ ≤ C * envs v
    generalize pm _ = p
    --> p : Equiv.Perm (Fin 24)  ⊢ ‖ψ ((fun i => (v i).1) ∘ ⇑p)‖ ≤ C * envs v
    have l (i) : ‖(v i).1‖ ≤ ‖(fun i => (v i).1) ∘ p‖ := by simpa using norm_le_pi_norm ((fun i => (v i).1) ∘ p) (p.symm i)
    generalize (fun i => (v i).1) ∘ p = x at l
    --> x : Fin 24 → Space;  l : ∀ (i : Fin 24), ‖(v i).1‖ ≤ ‖x‖  ⊢ ‖ψ x‖ ≤ C * envs v
    have : ∏ _i : Fin 24, ((1 + ‖x‖) ^ 4)⁻¹ ≤ envs v := prod_le_prod (fun _ _ => by positivity) fun i _ => by unfold env; gcongr; /-> i : Fin 24;  x✝ : i ∈ univ  ⊢ ‖(v i).1‖ ≤ ‖x‖ -/ exact l i
    grw [← this]; rw [prod_const, inv_pow, ← pow_mul, ← div_eq_mul_inv, le_div_iff₀' (by positivity)]; /-> ⊢ (1 + ‖x‖) ^ (4 * #univ) * ‖ψ x‖ ≤ C -/ exact (le_abs_self _).trans (hC x)
  obtain ⟨Ψ, lv, hΨ⟩ : ∃ Ψ : Fk, Lvl 24 Ψ ∧ Ψ.r 24 = F := by
    obtain ⟨R, r1, r2⟩ : ∃ R : Raw, R 24 = F ∧ ∀ n, n ≠ 24 → R n = 0 := ⟨Pi.single 24 F, Pi.single_eq_same .., fun n h => Pi.single_eq_of_ne h _⟩
    refine ⟨⟨R, fun k => anti_of k R fun n i j e v => ?_, fun n => ?_, 25, fun n h => congrFun (r2 n (by omega))⟩, fun n h => congrFun (r2 n h), r1⟩
    --> k n : ℕ;  i j : Fin n;  e : i ≠ j;  v : Fin n → Sp  ⊢ R n (v ∘ ⇑(Equiv.swap i j)) = -R n v
    · by_cases k : n = 24
      --> k : n = 24
      · subst k; /-> k : ℕ;  i j : Fin 24;  v : Fin 24 → Sp  ⊢ R 24 (v ∘ ⇑(Equiv.swap i j)) = -R 24 v -/ simp [r1, cov, sgn_swap e]
      --> k : ¬n = 24
      · simp [r2 n k]
    --> n : ℕ  ⊢ Dom envs (R n)
    · by_cases k : n = 24
      --> k : n = 24
      · subst k; /-> ⊢ Dom envs (R 24) -/ rwa [r1]
      --> k : ¬n = 24
      · rw [r2 n k]; /-> ⊢ Dom envs 0 -/ exact .zero
  have ex (G : (Fin 24 → Sp) → ℝ) {g : Conf → ℝ} {e : ℝ} (I : HI (fun x => g x * ‖ψ x‖ ^ 2) e) (k : ∀ (x : Conf) s, s ∘ pm s = pat up → G (fun i => (x i, s i)) = g (x ∘ pm s)) :
      HI (fun v => G v * ‖Ψ.r 24 v‖ ^ 2) (24 ! * e) := by
    rw [← c1, sum_mul, hΨ]; refine HI.spins fun s => ((I.perm (pm s)).mul _).cg (fun x => ?_) rfl
    --> s : Fin 24 → Fin 2;  x : Fin 24 → Space
    --> ⊢ (G fun i => (x i, s i)) * ‖F fun i => (x i, s i)‖ ^ 2 = co s ^ 2 * (g (x ∘ ⇑(pm s)) * ‖ψ (x ∘ ⇑(pm s))‖ ^ 2)
    rcases c2 s with c | c
    --> c : co s = 0
    · simp [hF, c]
    --> c : s ∘ ⇑(pm s) = pat up
    · simp [hF, k x s c, mul_pow]; /-> ⊢ g (x ∘ ⇑(pm s)) * ((co fun i => s i) ^ 2 * ‖ψ ((fun i => x i) ∘ ⇑(pm fun i => s i))‖ ^ 2) = … -/ ring
  have f0 : (24 ! : ℝ) ≠ 0 := by positivity
  have I0 (c : ℝ) : HI (fun x => c * ‖ψ x‖ ^ 2) c := by simpa [nm] using h.dec.sq.int.hi.mul c
  have S : St Ψ := by
    refine ⟨lv, fun p v => ?_, ?_⟩
    --> p : Equiv.Perm (Fin 24);  v : Fin 24 → Sp  ⊢ ‖Ψ.r 24 (v ∘ ⇑p)‖ = ‖Ψ.r 24 v‖
    · rcases sq_eq_one_iff.1 (sgn_sq p) with e | e <;> simp [hΨ, cov, e]
    --> ⊢ ‖Ψ‖ = 1
    · exact (pow_eq_one_iff_of_nonneg (norm_nonneg _) two_ne_zero).1 (mul_left_cancel₀ f0 (lv.sq.eq (ex (fun _ => 1) (I0 1) (by simp)) (by simp)))
  refine ⟨Ψ, S, ?_, fun V w a b sy => ?_, fun τ V M b ob => ?_⟩
  --> ⊢ (N1 Ψ 0 fun x => 1) = ↑up
  · have := mul_left_cancel₀ f0 <| (S.one' (V := fun x => if x.2 = 0 then 1 else 0) (BC.comp (V := fun s : Fin 2 => if s = 0 then 1 else 0) ⟨continuous_of_discreteTopology, Finite.exists_le _⟩ continuous_snd)).eq
      (ex (fun v => ∑ i, if (v i).2 = 0 then 1 else 0) (I0 up) fun x s e => by
        --> x : Conf;  s : Fin 24 → Fin 2;  e : s ∘ ⇑(pm s) = pat up
        --> ⊢ (∑ i, if ((fun i => (x i, s i)) i).2 = 0 then 1 else 0) = ↑up
        rw [← Equiv.sum_comp (pm s)]; simp only [fun i => show s (pm s i) = _ from congrFun e i]; simp [pat, Fin.card_filter_val_lt, hu]) fun _ => rfl
    --> this : (∑ σ ∈ range 2, N1 Ψ σ fun x => if (x, spn σ).2 = 0 then 1 else 0) = ↑up
    simpa [sum_range_succ, spn, N1] using this
  --> V : Space → ℝ;  w : Space × Space → ℝ;  a : BC V;  b : BC w
  --> sy : ∀ (x y : Space), w (x, y) = w (y, x)
  --> ⊢ ∫ (x : Conf), potN V (fun x y => w (x, y)) x * ‖ψ x‖ ^ 2 = E1 Ψ V + E2 Ψ w
  · refine mul_left_cancel₀ f0 (((ex (fun v => potN V (fun x y => w (x, y)) fun i => (v i).1) ((potN_bc a (w := fun x y => w (x, y)) b).hi h.dec.sq.int) fun x s _ => ?_).eq
      ((S.one a).add (S.two b)) fun v => by rw [potN, sum_add_distrib]; ring).trans (mul_add ..).symm)
    --> x : Conf;  s : Fin 24 → Fin 2;  x✝ : s ∘ ⇑(pm s) = pat up
    --> ⊢ (potN V (fun x y => w (x, y)) fun i => ((fun i => (x i, s i)) i).1) = potN V (fun x y => w (x, y)) (x ∘ ⇑(pm s))
    simp only [potN, sum_add_distrib, Function.comp]
    --> ⊢ ∑ x_1, ∑ x_2 < x_1, w (x x_1, x x_2) + ∑ x_1, V (x x_1) = ∑ x_1, ∑ x_2 < x_1, w (x ((pm s) x_1), x ((pm s) x_2)) + ∑ x_1, V (x ((pm s) x_1))
    rw [sum_Iio _ fun _ _ => sy _ _, sum_Iio _ fun _ _ => sy _ _, Equiv.sum_comp (pm s) fun i => V (x i), Equiv.sum_comp (pm s) fun i => w (x i, x i), Equiv.sum_comp (pm s) fun i => ∑ j, w (x i, x (pm s j))]
    --> ⊢ (∑ i, ∑ j, w (x i, x j) - ∑ i, w (x i, x i)) / 2 + ∑ x_1, V (x x_1) = (∑ i, ∑ j, w (x i, x ((pm s) j)) - ∑ i, w (x i, x i)) / 2 + ∑ i, V (x i)
    simp only [fun i => Equiv.sum_comp (pm s) fun j => w (x i, x j)]
  --> τ : ℝ;  V : Space → ℝ;  M : ℕ → ℕ → ℕ → ℝ;  b : BC V;  ob : ∀ σ < 2, OB τ V (M σ)
  obtain ⟨K, hK⟩ : ∃ K : Fin 24 → (Fin 24 → Sp) → ℝ, ∀ i v, K i v = kden (fun y => F (Function.update v i (y, (v i).2))) (v i).1 := ⟨_, fun _ _ => rfl⟩
  have sl (i) (v : Fin 24 → Sp) (y) : F (Function.update v i (y, (v i).2)) = co (fun i => (v i).2) * ψ (Function.update ((fun i => (v i).1) ∘ pm fun i => (v i).2) ((pm fun i => (v i).2).symm i) y) := by
    rw [hF, show (fun j => (Function.update v i (y, (v i).2) j).2) = fun j => (v j).2 by funext j; by_cases e : j = i <;> simp [e], ← Function.update_comp_equiv]
    --> ⊢ ↑(co fun j => (v j).2) * ψ ((fun i_1 => (Function.update v i (y, (v i).2) i_1).1) ∘ ⇑(pm fun j => (v j).2)) = ↑(co fun i => (v i).2) * ψ (Function.update (fun i => (v i).1) i y ∘ ⇑(pm fun i => (v i).2))
    congr 3; funext j; /-> j : Fin 24  ⊢ (Function.update v i (y, (v i).2) j).1 = Function.update (fun i => (v i).1) i y j -/ by_cases e : j = i <;> simp [e]
  have KI (i) : HI (K i) (∑ s, co s ^ 2 * ∫ x, ∑ k, ‖DN ((pm s).symm i) k ψ x‖ ^ 2 / 2) := HI.spins fun s => (((h.kin _).perm (pm s)).mul _).cg (fun x => by
    --> i : Fin 24;  s : Fin 24 → Fin 2;  x : Fin 24 → Space
    --> ⊢ (K i fun i => (x i, s i)) = co s ^ 2 * ∑ k, ‖DN ((Equiv.symm (pm s)) i) k ψ (x ∘ ⇑(pm s))‖ ^ 2 / 2
    rw [hK, funext (sl i _), kden_smul, ← h.slice]; simp) rfl
  have KT : 24 * ∫ v, K 0 v = 24 ! * ∫ x, _root_.kinN ψ x := by
    have := (HI.sum univ fun i _ => (KI 0).1.hi.perm (Equiv.swap 0 i)).eq (HI.sum univ fun i _ => KI i) fun v => by
      --> v : Fin 24 → Sp  ⊢ ∑ i, K 0 (v ∘ ⇑(Equiv.swap 0 i)) = ∑ i, K i v
      sc i
      --> i : Fin 24;  hi : i ∈ univ  ⊢ K 0 (v ∘ ⇑(Equiv.swap 0 i)) = K i v
      have (z : Sp) := Function.update_comp_equiv v (Equiv.swap 0 i) i z
      --> this : ∀ (z : Sp), Function.update v i z ∘ ⇑(Equiv.swap 0 i) = Function.update (v ∘ ⇑(Equiv.swap 0 i)) ((Equiv.symm (Equiv.swap 0 i)) i) z
      simp only [Equiv.symm_swap, Equiv.swap_apply_right] at this
      --> this : ∀ (z : Sp), Function.update v i z ∘ ⇑(Equiv.swap 0 i) = Function.update (v ∘ ⇑(Equiv.swap 0 i)) 0 z
      simp only [hK, ← this, cov, kden_smul, sgn_sq, one_mul, Function.comp_apply, Equiv.swap_apply_left]
    --> this : ∑ i, ∫ (x : Fin 24 → Sp), K 0 x = ∑ i, ∑ s, co s ^ 2 * ∫ (x : Conf), ∑ k, ‖DN ((Equiv.symm (pm s)) i) k ψ x‖ ^ 2 / 2
    rw [sum_comm] at this
    --> this : ∑ i, ∫ (x : Fin 24 → Sp), K 0 x = ∑ y, ∑ x, co y ^ 2 * ∫ (x_1 : Conf), ∑ k, ‖DN ((Equiv.symm (pm y)) x) k ψ x_1‖ ^ 2 / 2
    rw [← c1, sum_mul]; refine Eq.trans (by simp) (this.trans ?_); sc s
    --> s : Fin 24 → Fin 2;  hs : s ∈ univ
    --> ⊢ ∑ x, co s ^ 2 * ∫ (x_1 : Conf), ∑ k, ‖DN ((Equiv.symm (pm s)) x) k ψ x_1‖ ^ 2 / 2 = co s ^ 2 * ∫ (x : Conf), kinN ψ x
    rw [← mul_sum, Equiv.sum_comp (pm s).symm fun i => ∫ x, ∑ k, ‖DN i k ψ x‖ ^ 2 / 2, ← (HI.sum univ fun i _ => h.kin i).2]; /-> ⊢ co s ^ 2 * ∫ (x : Conf), (fun x => ∑ i, ∑ k, ‖DN i k ψ x‖ ^ 2 / 2) x = co s ^ 2 * ∫ (x : Conf), kinN ψ x -/ rfl
  have b1 := b.comp (continuous_fst (Y := Fin 2))
  --> b1 : BC fun x => V x.1
  have V1 : E1 Ψ V = _ := (sum_spn _).trans ((HI.fin vol2 (f := fun x : Sp => V x.1 * ‖Fk.pt x Ψ‖ ^ 2) fun s => (int_slice (lv.one b1).1 s).hi).eq (lv.one b1) fun _ => rfl)
  --> V1 : E1 Ψ V = (↑23!)⁻¹ * ∫ (v : Fin (23 + 1) → Sp), V (v 0).1 * ‖Ψ.r (23 + 1) v‖ ^ 2
  have Q (σ) : HI (fun v => QF nPr (M σ) fun p q => ⟪(an σ (PrD p) Ψ).r 23 v, (an σ (PrD q) Ψ).r 23 v⟫) (23 ! * QF nPr (M σ) (gm Ψ σ)) :=
    (HI.sum _ fun p _ => HI.sum _ fun q _ => ((lv.an σ (PrD q)).hi (an σ (PrD p) Ψ)).mul (M σ p q)).cg (fun _ => rfl) (by simp only [QF, gm, mul_sum]; /-> σ : ℕ  ⊢ ∑ x ∈ range nPr, ∑ i ∈ range nPr, ↑23! * (M σ x i * ⟪((an σ) (PrD x)) Ψ, ((an σ) (PrD i)) Ψ⟫) = ∑ i ∈ range nPr, ∑ i_1 ∈ range nPr, M σ i i_1 * (↑23! * ⟪((an σ) (PrD i)) Ψ, ((an σ) (PrD i_1)) Ψ⟫) -/ sring)
  have := HI.zero.le ((((KI 0).1.hi.mul τ).add ((b1.comp (continuous_apply 0)).hi lv.sq.1)).cons.snd.add (HI.sum (range 2) fun σ _ => Q σ)) fun v => by
    --> v : Fin 23 → Sp
    --> ⊢ 0 ≤ (∫ (x : Sp), τ * K 0 (Fin.cons (x, v).1 (x, v).2) + V (Fin.cons (x, v).1 (x, v).2 0).1 * ‖Ψ.r 24 (Fin.cons (x, v).1 (x, v).2)‖ ^ 2) + ∑ i ∈ range 2, QF nPr (M i) fun p q => ⟪(((an i) (PrD p)) Ψ).r 23 v, (((an i) (PrD q)) Ψ).r 23 v⟫
    have k (s : Fin 2) : ∃ e, HI (fun x => τ * K 0 (Fin.cons (x, s) v) + V x * ‖F (Fin.cons (x, s) v)‖ ^ 2) e ∧ 0 ≤ e + QF nPr (M s) fun p q => ⟪(an s (PrD p) Ψ).r 23 v, (an s (PrD q) Ψ).r 23 v⟫ := by
      obtain ⟨c, x, i, e⟩ : ∃ (c : ℂ) (x : Conf) (i : Fin 24), ∀ y, F (Fin.cons (y, s) v) = c * ψ (Function.update x i y) :=
        ⟨_, _, _, fun y => Eq.trans (by simp) (sl 0 (Fin.cons (0, s) v) y)⟩
      have sm : ContDiff ℝ (⊤ : ℕ∞) fun y => F (Fin.cons (y, s) v) := by rw [funext e]; /-> ⊢ ContDiff ℝ ↑⊤ fun x_1 => c * ψ (Function.update x i x_1) -/ exact contDiff_const.mul (h.smooth.comp (contDiff_update _ x i))
      have cs : HasCompactSupport fun y => F (Fin.cons (y, s) v) := by rw [funext e]; /-> ⊢ HasCompactSupport fun x_1 => c * ψ (Function.update x i x_1) -/ exact (h.supp.comp_isClosedEmbedding (isClosedEmbedding_update x i)).mul_left
      obtain ⟨f, hf⟩ : ∃ f : DS, f.f = fun y => F (Fin.cons (y, s) v) := ⟨_, DS.f_mk (.compact sm.continuous cs)⟩
      have y (p) : (an s (PrD p) Ψ).r 23 v = inner ℂ (PrD p) f := (an_hi ..).eq (DS.hi _ _) fun x => by rw [hf, ← hΨ]; /-> e : ∀ (y : Space), F (Fin.cons (y, s) v) = c * ψ (Function.update x✝ i y);  p : ℕ;  x : Space  ⊢ (starRingEnd ℂ) ((PrD p).f x) * ((px (↑s) x) Ψ).r 23 v = (starRingEnd ℂ) ((PrD p).f x) * (fun y => Ψ.r 24 (Fin.cons (y, s) v)) x -/ fin_cases s <;> rfl
      simpa only [hf, y, hK, Fin.update_cons_zero, Fin.cons_zero] using ob s s.2 f (hf ▸ sm) (hf ▸ cs)
    choose e e1 e2 using k
    --> e : Fin 2 → ℝ
    --> e1 : ∀ (s : Fin 2), HI (fun x => τ * K 0 (Fin.cons (x, s) v) + V x * ‖F (Fin.cons (x, s) v)‖ ^ 2) (e s)
    --> e2 : ∀ (s : Fin 2), 0 ≤ e s + QF nPr (M ↑s) fun p q => ⟪(((an ↑s) (PrD p)) Ψ).r 23 v, (((an ↑s) (PrD q)) Ψ).r 23 v⟫
    simp only [Fin.cons_zero, hΨ]
    --> ⊢ 0 ≤ (∫ (x : Sp), τ * K 0 (Fin.cons x v) + V x.1 * ‖F (Fin.cons x v)‖ ^ 2) + …
    rw [(HI.fin vol2 (f := fun x : Sp => τ * K 0 (Fin.cons x v) + V x.1 * ‖F (Fin.cons x v)‖ ^ 2) e1).2, sum_range, ← sum_add_distrib]
    --> ⊢ 0 ≤ ∑ x, (e x + QF nPr (M ↑x) fun p q => ⟪(((an ↑x) (PrD p)) Ψ).r 23 v, (((an ↑x) (PrD q)) Ψ).r 23 v⟫)
    exact sum_nonneg fun s _ => e2 s
  --> this : 0 ≤ ((τ * ∫ (x : Fin 24 → Sp), K 0 x) + ∫ (x : Fin 24 → Sp), V (x 0).1 * ‖Ψ.r 24 x‖ ^ 2) + ∑ i ∈ range 2, ↑23! * QF nPr (M i) (gm Ψ i)
  rw [← mul_sum] at this
  --> this : 0 ≤ … + ↑23! * ∑ i ∈ range 2, QF nPr (M i) (gm Ψ i)
  norm_num [Nat.factorial] at this KT V1
  --> this : 0 ≤ … + 25852016738884976640000 * …
  --> KT : 24 * ∫ (v : Fin 24 → Sp), K 0 v = 620448401733239439360000 * ∫ (x : Conf), kinN ψ x
  --> V1 : E1 Ψ V = 1 / 25852016738884976640000 * ∫ (v : Fin (23 + 1) → Sp), V (v 0).1 * ‖Ψ.r (23 + 1) v‖ ^ 2
  have := congrArg (τ * ·) KT
  --> this : τ * (24 * ∫ (v : Fin 24 → Sp), K 0 v) = τ * (620448401733239439360000 * ∫ (x : Conf), kinN ψ x)
  linarith
end

end
/-! ## Ints -/
section
open MeasureTheory Finset Numerics
open scoped ComplexConjugate RealInnerProductSpace
noncomputable section

def PmD (s i j k : ℕ) : DS := ⟨Pm s i j k, Pm_dec ..⟩
@[simp] theorem PmD_f (s i j k) : (PmD s i j k).f = Pm s i j k := rfl
/-- The kinetic operator on a primitive. -/
def TPr (p : ℕ) : DS := ∑ j ∈ range 10, tco p j • PmD (psh p) (tw p j 0) (tw p j 1) (tw p j 2)
def gv (f : ℕ → ℝ) (x : Space) : ℝ := f 3 * Gs (f 4) f x
@[simp] theorem gv_one (t x) : gv (one t) x = 1 := by simp [gv, one, Gs]
theorem pv_gv (n f x) : pv n f x = ∑ t ∈ range n, gv (f t) x := rfl
/-- The matrix element of `V` is `r`. -/
def ME (V : Space → ℝ) (f g : DS) (r : ℝ) : Prop := HI (fun x => conj (f.f x) * g.f x * V x) (r : ℂ)
theorem ME.l {V g ι} (s : Finset ι) (c : ι → ℝ) {f : ι → DS} {r : ι → ℝ} (h : ∀ i ∈ s, ME V (f i) g (r i)) : ME V (∑ i ∈ s, c i • f i) g (∑ i ∈ s, c i * r i) :=
  (HI.sum s fun i k => HI.mul (h i k) (c i)).cg (by simp [sum_mul, mul_assoc]) (by simp)
theorem ME.symm {V f g r} (h : ME V f g r) : ME V g f r := (HI.cj h).cg (fun x => by simp [mul_comm]) (by simp)
theorem ME.r {V g ι} (s : Finset ι) (c : ι → ℝ) {f : ι → DS} {r : ι → ℝ} (h : ∀ i ∈ s, ME V g (f i) (r i)) : ME V g (∑ i ∈ s, c i • f i) (∑ i ∈ s, c i * r i) :=
  (ME.l s c fun i k => (h i k).symm).symm
theorem ME.cg {V W f g r} (h : ME V f g r) (k : ∀ x, W x = V x) : ME W f g r := by rwa [funext k]
theorem ME.eq {V f g r s} (h : ME V f g r) (k : ME V f g s) : r = s := Complex.ofReal_injective (HI.eq h k fun _ => rfl)
theorem ME.ip {V f g r} (h : ME V f g r) (a b : DS) (k : ∀ x, conj (a.f x) * b.f x = conj (f.f x) * g.f x * V x) : inner ℂ a b = r := (a.hi b).eq h k
namespace NPot
variable {nt : ℕ} {f1 f2 f3 : ℕ → ℕ → ℝ} (P : NPot nt f1 f2 f3)
def V (_ : NPot nt f1 f2 f3) (x : Space) : ℝ := ∑ u ∈ range nt, gv (f1 u) x * gv (f2 u) x * gv (f3 u) x
def Ok (_ : NPot nt f1 f2 f3) (s t : ℕ) : Prop := ∀ u < nt, ∀ d < 3, 0 < ex s d + ex t d + f1 u d + f2 u d + f3 u d
theorem hel {s t} (h : P.Ok s t) (i j k x y z) : ME P.V (PmD s i j k) (PmD t x y z) (P.el s i j k t x y z) := by
  have p2 : pb s t 2 = 0 := by simp [pb]
  have m (i j k) : HI (fun x => At (shX s) (pa s t) (pb s t) i j k x * P.V x) (P.mom s t i j k : ℂ) := by
    simp only [V, P.mom_eq, Complex.ofReal_sum, mul_sum]
    --> ⊢ HI (fun x => ∑ i_1 ∈ range nt, … * ↑(gv (f1 i_1) x * gv (f2 i_1) x * gv (f3 i_1) x)) (∑ i_1 ∈ range nt, ↑(P.h s t 0 i i_1 * P.h s t 1 j i_1 * P.h s t 2 k i_1))
    refine HI.sum _ fun u hu => ?_
    --> u : ℕ;  hu : u ∈ range nt
    --> ⊢ HI (fun x => … * ↑(gv (f1 u) x * gv (f2 u) x * gv (f3 u) x)) ↑(P.h s t 0 i u * P.h s t 1 j u * P.h s t 2 k u)
    have e (x) : At (shX s) (pa s t) (pb s t) i j k x * (gv (f1 u) x * gv (f2 u) x * gv (f3 u) x : ℝ) =
        P.c s u * At (shX s) (fun d => pa s t d + P.a u d) (fun d => pb s t d + cen (P.b s u) d) i j k x := by
      trans f1 u 3 * f2 u 3 * f3 u 3 * (At (shX s) (pa s t) (pb s t) i j k x * Gs (f1 u 4) (f1 u) x * Gs (f2 u 4) (f2 u) x * Gs (f3 u 4) (f3 u) x)
      --> ⊢ … = ↑(f1 u 3) * ↑(f2 u 3) * ↑(f3 u 3) * (At (shX s) (pa s t) (pb s t) i j k x * ↑(Gs (f1 u 4) (f1 u) x) * ↑(Gs (f2 u 4) (f2 u) x) * ↑(Gs (f3 u 4) (f3 u) x))
      · simp only [gv]; push_cast; /-> ⊢ … * (↑(f1 u 3) * ↑(Gs (f1 u 4) (f1 u) x) * (↑(f2 u 3) * ↑(Gs (f2 u 4) (f2 u) x)) * (↑(f3 u 3) * ↑(Gs (f3 u 4) (f3 u) x))) = … -/ ring
      --> ⊢ ↑(f1 u 3) * ↑(f2 u 3) * ↑(f3 u 3) * (… * ↑(Gs (f1 u 4) (f1 u) x) * ↑(Gs (f2 u 4) (f2 u) x) * ↑(Gs (f3 u 4) (f3 u) x)) = …
      have c (a b d) : cen a d + cen b d = cen (a + b) d := by unfold cen; /-> ⊢ ((if d = 0 then a else 0) + if d = 0 then b else 0) = if d = 0 then a + b else 0 -/ split_ifs <;> simp
      rw [At_Gs, mul_assoc _ (At ..), At_Gs, ← mul_assoc _ _ (At ..), mul_assoc _ (At ..), At_Gs]
      --> ⊢ ↑(f1 u 3) * ↑(f2 u 3) * ↑(f3 u 3) * (↑(Real.exp (-f1 u 0 * (shX s - f1 u 4) ^ 2)) * ↑(Real.exp (-f2 u 0 * (shX s - f2 u 4) ^ 2)) * (↑(Real.exp (-f3 u 0 * (shX s - f3 u 4) ^ 2)) * At (shX s) (fun d => pa s t d + f1 u d + f2 u d + f3 u d) (fun d => pb s t d + cen (2 * f1 u 0 * (f1 u 4 - shX s)) d + cen (2 * f2 u 0 * (f2 u 4 - shX s)) d + cen (2 * f3 u 0 * (f3 u 4 - shX s)) d) i j k x)) = …
      simp only [P.a_eq, P.b_eq, P.c_eq, add_assoc, c, Real.exp_add, Complex.ofReal_mul]; ring
    refine ((At_int (fun d hd => by rw [P.a_eq, pa]; linarith [h u (mem_range.1 hu) d hd]) ..).mul _).cg e ?_
    --> ⊢ … = ↑(P.c s u) * ↑(mo1 0 (pa s t 0 + P.a u 0) (pb s t 0 + cen (P.b s u) 0) i * mo1 1 (pa s t 1 + P.a u 1) (pb s t 1 + cen (P.b s u) 1) j * mo1 2 (pa s t 2 + P.a u 2) (pb s t 2 + cen (P.b s u) 2) k)
    rw [← Complex.ofReal_mul]; congr 1
    --> ⊢ P.h s t 0 i u * P.h s t 1 j u * P.h s t 2 k u = P.c s u * …
    by_cases o : k % 2 = 1
    --> o : k % 2 = 1
    · simp [P.h_eq, o, mo1, p2, cen, He_odd]
    --> o : ¬k % 2 = 1
    · simp [P.h_eq, o, mo1, p2, cen, P.pre_eq, P.v_eq, show ∀ a, g0 2 a 0 = √(Real.pi / a) by simp [g0]]; ring
  refine ((HI.sum (Ico (klo s t x) (x + 1)) fun l _ => (m (i + l) (j + y) (k + z)).mul (bx s t x l)).mul ((-1) ^ j)).cg (fun w => ?_) ?_
  --> w : Space
  --> ⊢ (starRingEnd ℂ) ((PmD s i j k).f w) * (PmD t x y z).f w * ↑(P.V w) = (-1) ^ j * ∑ i_1 ∈ Ico (klo s t x) (x + 1), ↑(bx s t x i_1) * (At (shX s) (pa s t) (pb s t) (i + i_1) (j + y) (k + z) w * ↑(P.V w))
  · simp only [PmD_f, Pm_pair, mul_assoc, sum_mul]
  --> ⊢ ↑(P.el s i j k t x y z) = (-1) ^ j * ∑ i_1 ∈ Ico (klo s t x) (x + 1), ↑(bx s t x i_1) * ↑(P.mom s t (i + i_1) (j + y) (k + z))
  · rw [P.el_eq]; split_ifs with o
    --> o : (k + z) % 2 = 1
    --> ⊢ ↑0 = (-1) ^ j * ∑ i_1 ∈ Ico (klo s t x) (x + 1), ↑(bx s t x i_1) * ↑(P.mom s t (i + i_1) (j + y) (k + z))
    · simp [P.mom_eq, P.h_eq, o]
    --> o : ¬(k + z) % 2 = 1
    --> ⊢ ↑(sn j (∑ l ∈ Ico (klo s t x) (x + 1), bx s t x l * P.mom s t (i + l) (j + y) (k + z))) = …
    · simp [sn_eq]
theorem he {p q} (h : P.Ok (psh p) (psh q)) : ME P.V (PrD p) (PrD q) (P.e p q) := P.e_eq p q ▸ P.hel h ..
theorem hte {p q} (h : P.Ok (psh p) (psh q)) : ME P.V (TPr p) (PrD q) (P.te p q) := P.te_eq p q ▸ ME.l _ _ fun _ _ => P.hel h ..
theorem htet {p q} (h : P.Ok (psh p) (psh q)) : ME P.V (TPr p) (TPr q) (P.tet p q) := P.tet_eq p q ▸ ME.l _ _ fun _ _ => ME.r _ _ fun _ _ => P.hel h ..
end NPot
theorem pa_pos (s t d) : 0 < pa s t d := add_pos (ex_pos ..) (ex_pos ..)
namespace Ovl
variable (O : Ovl)
theorem ok (s t) : O.P.Ok s t := fun u _ d h => by simpa [one, h.ne, pa] using pa_pos s t d
theorem hS (p q) : inner ℂ (PrD p) (PrD q) = O.S p q := O.S_eq p q ▸ (O.P.he (O.ok _ _)).ip _ _ (by simp [NPot.V])
theorem hT (p q) : inner ℂ (TPr p) (PrD q) = O.P.te p q := (O.P.hte (O.ok _ _)).ip _ _ (by simp [NPot.V])
theorem heri {p q r s : ℕ} {w al be : ℝ} (h : ∀ d < 3, Conv (pa (psh p) (psh q) d + w) (pa (psh r) (psh s) d + w) al be) (xw) :
    HI (fun z : Space × Space => (conj (Pr p z.1) * Pr q z.1 * Gs (shX (psh p)) (fun _ => w) z.1) * (conj (Pr r z.2) * Pr s z.2 * Gs (shX (psh r)) (fun _ => w) z.2) * Ker al be xw z.1 z.2)
      (O.eri p q r s w al be xw : ℂ) := by
  have e (X a b i j k x) : At X a b i j k x * Gs X (fun _ => w) x = At X (fun d => a d + w) b i j k x := by simp [At_Gs, cen]
  --> e : ∀ (X : ℝ) (a b : ℕ → ℝ) (i j k : ℕ) (x : Space), At X a b i j k x * ↑(Gs X (fun x => w) x) = At X (fun d => a d + w) b i j k x
  refine ((HI.sum (Ico (klo (psh p) (psh q) (pw q 0)) (pw q 0 + 1)) fun k _ => (HI.sum (Ico (klo (psh r) (psh s) (pw s 0)) (pw s 0 + 1)) fun l _ =>
    (At_int2 h (shX (psh p)) (pb (psh p) (psh q)) (pw p 0 + k) (pw p 1 + pw q 1) (pw p 2 + pw q 2) (shX (psh r)) (pb (psh r) (psh s)) (pw r 0 + l) (pw r 1 + pw s 1) (pw r 2 + pw s 2) xw).mul
      (bx (psh r) (psh s) (pw s 0) l)).mul (bx (psh p) (psh q) (pw q 0) k)).mul ((-1) ^ (pw p 1 + pw r 1))).cg (fun z => ?_) ?_
  --> z : Space × Space  ⊢ (long)
  · simp only [Pr, Pm_pair, ← e]; simp only [sum_mul, mul_sum]; rw [sum_comm]; sring
  · simp only [O.eri_eq, sn_eq, O.e2x_eq, O.e2_eq]; push_cast; simp only [sum_mul, mul_sum]; sring
end Ovl
namespace Blk
variable {np : ℕ} {S : ℕ → ℕ → ℝ} (B : Blk np S) {u : ℕ → DS} (h : ∀ p < np, ∀ q < np, inner ℂ (u p) (u q) = S p q)
def vec {V : Type*} [AddCommGroup V] [Module ℝ V] (u : ℕ → V) (r : ℕ) : V := ∑ p ∈ Ico (B.lo r) (B.hi r), B.O r p • u p
theorem full {V : Type*} [AddCommGroup V] [Module ℝ V] (u : ℕ → V) {r} (h : r < B.nv) : B.vec u r = ∑ p ∈ range np, B.O r p • u p :=
  sum_rng (B.ok r h).2.2.1 fun i _ k => by rw [B.O_eq, if_neg k, zero_smul]
theorem full' (u : ℕ → ℝ) {r} (h : r < B.nv) : ∑ p ∈ Ico (B.lo r) (B.hi r), B.O r p * u p = ∑ p ∈ range np, B.O r p * u p := B.full u h
theorem lt {r p} (h : r < B.nv) (k : p ∈ Ico (B.lo r) (B.hi r)) : p < np := (mem_Ico.1 k).2.trans_le (B.ok r h).2.2.1
theorem sp2 {r} (h : r < B.nv) : B.sp r < 2 := (B.ok r h).2.2.2
include h
theorem on {r s} (hr : r < B.nv) (hs : s < B.nv) (sp : B.sp r = B.sp s) : inner ℂ (B.vec u r) (B.vec u s) = kd r s := by
  obtain ⟨e, he⟩ : ∃ e : ℕ → ℕ → DS, ∀ c i, e c i = ∑ k ∈ range (B.cp c), B.y c i k • u (B.p0 c + k) := ⟨_, fun _ _ => rfl⟩
  have v (r) : B.vec u r = e (B.rc r) (B.ri r) := by
    rw [vec, sum_Ico_eq_sum_range, he, B.lo_eq, B.hi_eq, Nat.add_sub_cancel_left]; sc k; /-> k : ℕ;  hk : k < B.cp (B.rc r)  ⊢ B.O r (B.p0 (B.rc r) + k) • u (B.p0 (B.rc r) + k) = B.y (B.rc r) (B.ri r) k • u (B.p0 (B.rc r) + k) -/ simp [B.O_eq, B.lo_eq, B.hi_eq, hk]
  obtain ⟨r1, r2, r3, _⟩ := B.ok r hr; obtain ⟨s1, s2, s3, _⟩ := B.ok s hs
  --> r1 : B.rc r < B.nc;  r2 : B.ri r < B.cn (B.rc r);  r3 : B.hi r ≤ np;  right✝¹ : B.sp r < 2
  --> s1 : B.rc s < B.nc;  s2 : B.ri s < B.cn (B.rc s);  s3 : B.hi s ≤ np;  right✝ : B.sp s < 2
  rw [B.hi_eq] at r3 s3; rw [v, v]
  --> r3 : B.p0 (B.rc r) + B.cp (B.rc r) ≤ np;  s3 : B.p0 (B.rc s) + B.cp (B.rc s) ≤ np
  --> ⊢ inner ℂ (e (B.rc r) (B.ri r)) (e (B.rc s) (B.ri s)) = ↑(kd r s)
  by_cases cc : B.rc r = B.rc s; swap
  --> cc : ¬B.rc r = B.rc s
  · rw [he, he, kd, if_neg (by grind), DS.ipl _ _ _ _ _ fun k hk => DS.ipr _ _ _ _ (fun _ => 0) fun l hl => ?_]; /-> ⊢ ↑(∑ i ∈ range (B.cp (B.rc r)), B.y (B.rc r) (B.ri r) i * ∑ i ∈ range (B.cp (B.rc s)), B.y (B.rc s) (B.ri s) i * 0) = ↑0 -/ · simp
    --> k : ℕ;  hk : k ∈ range (B.cp (B.rc r));  l : ℕ;  hl : l ∈ range (B.cp (B.rc s))
    --> ⊢ inner ℂ (u (B.p0 (B.rc r) + k)) (u (B.p0 (B.rc s) + l)) = ↑0
    rw [mem_range] at hk hl; simp only [B.sp_eq] at sp
    --> hk : k < B.cp (B.rc r);  hl : l < B.cp (B.rc s);  sp : B.bs (B.rc r) = B.bs (B.rc s)
    rw [h _ (by omega) _ (by omega), ((B.orth _ r1 _ s1 k hk l hl).resolve_left cc).resolve_left (by simpa)]
  --> cc : B.rc r = B.rc s
  rw [show kd r s = kd (B.ri r) (B.ri s) by have := B.inj r hr s hs; unfold kd; /-> this : r = s ∨ B.rc r ≠ B.rc s ∨ B.ri r ≠ B.ri s  ⊢ (if r = s then 1 else 0) = if B.ri r = B.ri s then 1 else 0 -/ grind]
  --> ⊢ inner ℂ (e (B.rc r) (B.ri r)) (e (B.rc s) (B.ri s)) = ↑(kd (B.ri r) (B.ri s))
  rw [cc] at r2 ⊢; generalize B.rc s = c at *
  --> c : ℕ;  r2 : B.ri r < B.cn c;  s1 : c < B.nc;  s2 : B.ri s < B.cn c;  s3 : B.p0 c + B.cp c ≤ np
  --> cc : B.rc r = c  ⊢ inner ℂ (e c (B.ri r)) (e c (B.ri s)) = ↑(kd (B.ri r) (B.ri s))
  obtain ⟨x, hx⟩ : ∃ x : ℕ → DS, ∀ i, x i = ∑ k ∈ range (B.cp c), B.x c i k • u (B.p0 c + k) := ⟨_, fun _ => rfl⟩
  have G (i j) : inner ℂ (x j) (x i) = B.G c i j := by
    rw [hx, hx, B.G_eq]; refine DS.ipr _ _ _ _ _ fun l hl => ?_
    --> l : ℕ;  hl : l ∈ range (B.cp c)
    --> ⊢ inner ℂ (∑ k ∈ range (B.cp c), B.x c j k • u (B.p0 c + k)) (u (B.p0 c + l)) = ↑(B.xs c j l)
    rw [B.xs_eq]; /-> ⊢ … = ↑(∑ k ∈ range (B.cp c), B.x c j k * S (B.p0 c + k) (B.p0 c + l)) -/ exact DS.ipl _ _ _ _ _ fun k hk => h _ (by grind) _ (by grind)
  have R {i} (hi : i < B.cn c) {w : DS} {a : ℝ} {b : ℕ → ℝ} (ha : inner ℂ (x i) w = a) (hb : ∀ k < i, inner ℂ (e c k) w = b k) :
      inner ℂ (e c i) w = ((a - ∑ k ∈ range i, B.L c i k * b k) / B.L c i i : ℝ) := by
    have : e c i = (B.L c i i)⁻¹ • (x i - ∑ k ∈ range i, B.L c i k • e c k) := by
      simp only [he, hx]; rw [lin_lin, ← sum_sub_distrib, smul_sum]; sc l
      --> l : ℕ;  hl : l < B.cp c
      --> ⊢ B.y c i l • u (B.p0 c + l) = (B.L c i i)⁻¹ • (B.x c i l • u (B.p0 c + l) - (∑ i_1 ∈ range i, B.L c i i_1 * B.y c i_1 l) • u (B.p0 c + l))
      rw [B.y_eq, if_pos ⟨hi, hl⟩]; /-> ⊢ ((B.x c i l - ∑ k ∈ range i, B.L c i k * B.y c k l) / B.L c i i) • u (B.p0 c + l) = … -/ module
    rw [this, DS.rsmul, inner_smul_left, inner_sub_left, ha, DS.ipl _ _ _ _ b fun k hk => hb k (mem_range.1 hk), Complex.conj_ofReal]; push_cast; /-> ⊢ (↑(B.L c i i))⁻¹ * (↑a - ∑ x ∈ range i, ↑(B.L c i x) * ↑(b x)) = (↑a - ∑ x ∈ range i, ↑(B.L c i x) * ↑(b x)) / ↑(B.L c i i) -/ ring
  have A (j) : ∀ i < B.cn c, j ≤ i → inner ℂ (e c j) (x i) = B.L c i j := by
    induction j using Nat.strong_induction_on with | _ j ih =>
    --> ih : ∀ m < j, ∀ i < B.cn c, m ≤ i → inner ℂ (e c m) (x i) = ↑(B.L c i m)
    intro i hi ji
    --> i : ℕ;  hi : i < B.cn c;  ji : j ≤ i
    rw [R (by omega) (G i j) fun k hk => ih k hk i hi (by omega)]; congr 1
    --> ⊢ (B.G c i j - ∑ k ∈ range j, B.L c j k * B.L c i k) / B.L c j j = B.L c i j
    have l := B.L_eq c i j
    --> l : B.L c i j = if B.cn c ≤ i ∨ i < j then 0 else if j < i then (B.G c i j - ∑ k ∈ range j, B.L c j k * B.L c i k) / B.L c j j else √(B.G c i j - ∑ k ∈ range j, B.L c j k * B.L c i k)
    rw [if_neg (by omega)] at l; split_ifs at l with o
    --> o : j < i;  l : B.L c i j = (B.G c i j - ∑ k ∈ range j, B.L c j k * B.L c i k) / B.L c j j
    · exact l.symm
    --> o : ¬j < i;  l : B.L c i j = √(B.G c i j - ∑ k ∈ range j, B.L c j k * B.L c i k)
    obtain rfl : j = i := by omega
    --> ⊢ (B.G c j j - ∑ k ∈ range j, B.L c j k * B.L c j k) / B.L c j j = B.L c j j
    rw [l, Real.div_sqrt]
  have O (n) : ∀ i < B.cn c, ∀ j < B.cn c, i + j = n → inner ℂ (e c i) (e c j) = kd i j := by
    induction n using Nat.strong_induction_on with | _ n ih =>
    --> ih : ∀ m < n, ∀ i < B.cn c, ∀ j < B.cn c, i + j = m → inner ℂ (e c i) (e c j) = ↑(kd i j)
    have (i) (hi : i < B.cn c) (j) (ji : j ≤ i) (e' : i + j = n) : inner ℂ (e c i) (e c j) = kd i j := by
      rw [R hi (DS.ipc (A j i hi ji)) fun k hk => ih _ (by omega) k (by omega) j (by omega) rfl]; congr 1
      --> ⊢ (B.L c i j - ∑ k ∈ range i, B.L c i k * kd k j) / B.L c i i = kd i j
      rcases ji.eq_or_lt with rfl | o
      --> hi : j < B.cn c;  ji : j ≤ j;  e' : j + j = n
      --> ⊢ (B.L c j j - ∑ k ∈ range j, B.L c j k * kd k j) / B.L c j j = kd j j
      · simp [kd, (B.Lpos c s1 j hi).ne']
      --> o : j < i
      · simp [kd, o, o.ne']
    intro i hi j hj e'
    --> i : ℕ;  hi : i < B.cn c;  j : ℕ;  hj : j < B.cn c;  e' : i + j = n
    rcases le_total j i with o | o
    --> o : j ≤ i
    · exact this i hi j o e'
    --> o : i ≤ j
    · rw [DS.ipc (this j hj i o (by omega))]; /-> ⊢ ↑(kd j i) = ↑(kd i j) -/ simp only [kd, eq_comm]
  exact O _ _ r2 _ s2 rfl
end Blk
namespace Modes
variable {O : Ovl} (m : Modes O)
def e : ℕ → DS := m.B.vec fun p => PrD (m.gp p)
theorem hS (p q) : inner ℂ (PrD (m.gp p)) (PrD (m.gp q)) = m.S p q := by rw [m.S_eq, O.hS]
theorem on {r s} (hr : r < m.B.nv) (hs : s < m.B.nv) : (if m.B.sp r = m.B.sp s then inner ℂ (m.e r) (m.e s) else 0) = kd r s := by
  split_ifs with h
  --> h : m.B.sp r = m.B.sp s  ⊢ inner ℂ (m.e r) (m.e s) = ↑(kd r s)
  · exact m.B.on (fun p _ q _ => m.hS p q) hr hs h
  --> h : ¬m.B.sp r = m.B.sp s  ⊢ 0 = ↑(kd r s)
  · rw [kd, if_neg (by grind)]; /-> ⊢ 0 = ↑0 -/ rfl
theorem complete {σ q} (h : (∑ r ∈ range m.B.nv, if m.B.sp r = σ then 1 else 0) = m.np) (hq : q < m.np) :
    PrD (m.gp q) = ∑ r ∈ range m.B.nv, (if m.B.sp r = σ then m.SO r q else 0) • m.e r := by
  have so (r q) : inner ℂ (m.e r) (PrD (m.gp q)) = m.SO r q := m.SO_eq r q ▸ DS.ipl _ _ _ _ _ fun _ _ => m.hS _ _
  rw [← card_filter] at h; simp only [ite_smul, zero_smul, ← sum_filter]
  --> h : #({i ∈ range m.B.nv | m.B.sp i = σ}) = m.np
  --> ⊢ PrD (m.gp q) = ∑ a ∈ range m.B.nv with m.B.sp a = σ, m.SO a q • m.e a
  have ms (r) (k : r ∈ {r ∈ range m.B.nv | m.B.sp r = σ}) : r < m.B.nv ∧ m.B.sp r = σ := by simpa using k
  generalize {r ∈ range m.B.nv | m.B.sp r = σ} = s at *
  --> s : Finset ℕ;  h : #s = m.np;  ms : ∀ r ∈ s, r < m.B.nv ∧ m.B.sp r = σ
  --> ⊢ PrD (m.gp q) = ∑ a ∈ s, m.SO a q • m.e a
  have := (Matrix.mul_eq_one_comm_of_equiv (A := .of fun (r : s) (p : Fin m.np) => m.SO r p) (B := .of fun (p : Fin m.np) (r : s) => m.B.O r p) (s.equivFinOfCardEq h)).1 (by
    --> ⊢ ((Matrix.of fun r p => m.SO ↑r ↑p) * Matrix.of fun p r => m.B.O ↑r ↑p) = 1
    ext r t; apply Complex.ofReal_injective
    --> r t : ↥s  ⊢ ↑(((Matrix.of fun r p => m.SO ↑r ↑p) * Matrix.of fun p r => m.B.O ↑r ↑p) r t) = ↑(1 r t)
    have := m.on (ms r r.2).1 (ms t t.2).1
    --> this : (if m.B.sp ↑r = m.B.sp ↑t then inner ℂ (m.e ↑r) (m.e ↑t) else 0) = ↑(kd ↑r ↑t)
    rw [if_pos ((ms r r.2).2.trans (ms t t.2).2.symm), show m.e t = _ from m.B.full _ (ms t t.2).1, DS.ipr _ _ _ _ _ fun _ _ => so _ _, sum_range] at this
    --> this : ↑(∑ i, m.B.O ↑t ↑i * m.SO ↑r ↑i) = ↑(kd ↑r ↑t)
    simpa only [Matrix.mul_apply, Matrix.of_apply, Matrix.one_apply, kd, mul_comm, Subtype.ext_iff] using this)
  --> this : ((Matrix.of fun p r => m.B.O ↑r ↑p) * Matrix.of fun r p => m.SO ↑r ↑p) = 1
  rw [sum_congr rfl fun r k => by rw [show m.e r = _ from m.B.full _ (ms r k).1], lin_lin]
  --> ⊢ PrD (m.gp q) = ∑ p ∈ range m.np, (∑ i ∈ s, m.SO i q * m.B.O i p) • PrD (m.gp p)
  trans ∑ p ∈ range m.np, kd p q • PrD (m.gp p); /-> ⊢ PrD (m.gp q) = ∑ p ∈ range m.np, kd p q • PrD (m.gp p) -/ · simp [kd, hq]
  --> ⊢ ∑ p ∈ range m.np, kd p q • PrD (m.gp p) = ∑ p ∈ range m.np, (∑ i ∈ s, m.SO i q * m.B.O i p) • PrD (m.gp p)
  sc p; congr 1; rw [← sum_coe_sort]
  --> p : ℕ;  hp : p < m.np  ⊢ kd p q = ∑ i, m.SO (↑i) q * m.B.O (↑i) p
  simpa only [Matrix.mul_apply, Matrix.of_apply, Matrix.one_apply, kd, mul_comm, Fin.ext_iff] using (congrFun₂ this ⟨p, hp⟩ ⟨q, hq⟩).symm
end Modes
end

end
/-! ## Tail -/
section
open MeasureTheory Finset Numerics
open scoped ComplexConjugate RealInnerProductSpace
noncomputable section
section
variable {α V ι : Type*} [MeasureSpace α] [SeminormedAddCommGroup V] [InnerProductSpace ℂ V] {ω : α → ℝ} {X Y Z : α → V} {u v : ℝ}
theorem re_comm (a b : V) : (inner ℂ a b).re = (inner ℂ b a).re := inner_re_symm (𝕜 := ℂ) a b
theorem re_self (a : V) : (inner ℂ a a).re = ‖a‖ ^ 2 := inner_self_eq_norm_sq (𝕜 := ℂ) a
/-- The weighted inner product of two vector fields. -/
def FI (ω : α → ℝ) (Y Z : α → V) (v : ℝ) : Prop := HI (fun x => ω x * (inner ℂ (Y x) (Z x)).re) v
theorem FI.symm (h : FI ω Y Z v) : FI ω Z Y v := HI.cg h (fun _ => by rw [re_comm]) rfl
theorem FI.self : FI ω Y Y v ↔ HI (fun x => ω x * ‖Y x‖ ^ 2) v := by simp only [FI, re_self]
theorem FI.sub (h : FI ω X Z u) (k : FI ω Y Z v) : FI ω (fun x => X x - Y x) Z (u - v) := (HI.sub h k).cg (by simp [inner_sub_left, mul_sub]) rfl
theorem FI.sum (s : Finset ι) {Y : ι → α → V} {v : ι → ℝ} (h : ∀ i ∈ s, FI ω (Y i) Z (v i)) : FI ω (fun x => ∑ i ∈ s, Y i x) Z (∑ i ∈ s, v i) :=
  (HI.sum s h).cg (by simp [sum_inner, mul_sum]) rfl
theorem FI.smul {f g : α → ℂ} {r : ℝ} (h : HI (fun x => conj (f x) * g x * ω x) (r : ℂ)) (a b : V) : FI ω (fun x => f x • a) (fun x => g x • b) (r * (inner ℂ a b).re) :=
  (h.mul (inner ℂ a b)).re.cg (fun x => by rw [inner_smul_left, inner_smul_right, ← Complex.re_ofReal_mul]; congr 1; ring) (by simp [mul_comm])
def Co (ω : α → ℝ) (s : Finset ι) (b : ι → α → ℂ) (Y : α → V) (y : ι → V) : Prop := ∀ k ∈ s, ∀ a, FI ω (fun x => b k x • a) Y (inner ℂ a (y k)).re
variable [DecidableEq ι] {s : Finset ι} {b : ι → α → ℂ} {y z : ι → V} (on : ∀ k ∈ s, ∀ l ∈ s, HI (fun x => conj (b k x) * b l x * ω x) ((if k = l then 1 else 0 : ℝ) : ℂ))
include on
theorem Co.res (h : Co ω s b Y y) (k : Co ω s b Z z) (i : FI ω Y Z v) :
    FI ω (fun x => Y x - ∑ k ∈ s, b k x • y k) (fun x => Z x - ∑ k ∈ s, b k x • z k) (v - ∑ k ∈ s, (inner ℂ (y k) (z k)).re) := by
  refine HI.cg ((i.sub (FI.sum s fun l m => k l m (y l))).symm.sub (FI.sum s fun l m => ((h l m (z l)).symm.sub (FI.sum s fun j n => FI.smul (on j n l m) (y j) (z l))).symm)).symm (fun _ => rfl) ?_
  --> ⊢ v - ∑ k ∈ s, (inner ℂ (y k) (z k)).re = v - ∑ i ∈ s, (inner ℂ (y i) (z i)).re - ∑ i ∈ s, ((inner ℂ (z i) (y i)).re - ∑ i_1 ∈ s, (if i_1 = i then 1 else 0) * (inner ℂ (y i_1) (z i)).re)
  rw [eq_comm, sub_eq_self]; /-> ⊢ ∑ i ∈ s, ((inner ℂ (z i) (y i)).re - ∑ i_1 ∈ s, (if i_1 = i then 1 else 0) * (inner ℂ (y i_1) (z i)).re) = 0 -/ exact sum_eq_zero fun l m => by simp [m, re_comm (z l)]
theorem Co.tail (h : Co ω s b Y y) (k : Co ω s b Z z) (i : FI ω Y Z v) {yy zz l : ℝ} (iy : FI ω Y Y yy) (iz : FI ω Z Z zz) (p : ∀ x, 0 ≤ ω x) (hl : 0 < l) :
    ∑ k ∈ s, (inner ℂ (y k) (z k)).re - l * (yy - ∑ k ∈ s, ‖y k‖ ^ 2) - (zz - ∑ k ∈ s, ‖z k‖ ^ 2) / (4 * l) ≤ v := by
  have := ((HI.mul (h.res on h iy) (-l)).sub (HI.mul (k.res on k iz) (4 * l)⁻¹)).le (h.res on k i) fun x => by
    --> x : α
    --> ⊢ -l * (ω x * (inner ℂ ((fun x => Y x - ∑ k ∈ s, b k x • y k) x) ((fun x => Y x - ∑ k ∈ s, b k x • y k) x)).re) - (4 * l)⁻¹ * (ω x * (inner ℂ ((fun x => Z x - ∑ k ∈ s, b k x • z k) x) ((fun x => Z x - ∑ k ∈ s, b k x • z k) x)).re) ≤ ω x * (inner ℂ ((fun x => Y x - ∑ k ∈ s, b k x • y k) x) ((fun x => Z x - ∑ k ∈ s, b k x • z k) x)).re
    dsimp only; generalize Y x - _ = a; generalize Z x - _ = b
    --> on : ∀ k ∈ s, ∀ l ∈ s, HI (fun x => (starRingEnd ℂ) (b✝ k x) * b✝ l x * ↑(ω x)) ↑(if k = l then 1 else 0)
    --> h : Co ω s b✝ Y y;  k : Co ω s b✝ Z z;  a b : V
    --> ⊢ -l * (ω x * (inner ℂ a a).re) - (4 * l)⁻¹ * (ω x * (inner ℂ b b).re) ≤ ω x * (inner ℂ a b).re
    let _ := InnerProductSpace.complexToReal (G := V)
    have : _ ≤ 2 * (inner ℂ a b).re := ip_amgm a b (mul_pos two_pos hl)
    --> this : -(2 * l * ‖a‖ ^ 2) - ‖b‖ ^ 2 / (2 * l) ≤ 2 * (inner ℂ a b).re
    rw [re_self, re_self]; /-> ⊢ -l * (ω x * ‖a‖ ^ 2) - (4 * l)⁻¹ * (ω x * ‖b‖ ^ 2) ≤ ω x * (inner ℂ a b).re -/ linear_combination mul_le_mul_of_nonneg_left this (p x) / 2
  --> this : -l * (yy - ∑ k ∈ s, (inner ℂ (y k) (y k)).re) - (4 * l)⁻¹ * (zz - ∑ k ∈ s, (inner ℂ (z k) (z k)).re) ≤ v - ∑ k ∈ s, (inner ℂ (y k) (z k)).re
  simp only [re_self] at this; /-> this : -l * (yy - ∑ x ∈ s, ‖y x‖ ^ 2) - (4 * l)⁻¹ * (zz - ∑ x ∈ s, ‖z x‖ ^ 2) ≤ v - ∑ k ∈ s, (inner ℂ (y k) (z k)).re -/ linear_combination this
end
theorem HI.prod {f g : Space → ℂ} {a b} (h : HI f a) (k : HI g b) : HI (fun z : Space × Space => f z.1 * g z.2) (a * b) :=
  ⟨h.1.mul_prod k.1, (integral_prod_mul f g).trans (by rw [h.2, k.2])⟩
theorem px_dom (σ a b) : Integrable fun x => ‖inner ℂ a (px σ x b)‖ ^ 2 := int_slice (Fk.amp_le a b).choose_spec.2.1 (spn σ)
theorem px_le (σ) {a} (h : ‖a‖ ≤ 1) (b) : ∫ x, ‖inner ℂ a (px σ x b)‖ ^ 2 ≤ ‖b‖ ^ 2 := by
  obtain ⟨w, l, i⟩ := Fk.amp_le a b
  --> w : ℝ;  l : w ≤ ‖a‖ ^ 2 * ‖b‖ ^ 2;  i : HI (fun x => ‖inner ℂ a ((Fk.pt x) b)‖ ^ 2) w
  rw [i.eq (HI.fin vol2 (f := fun x => ‖inner ℂ a (Fk.pt x b)‖ ^ 2) fun s => (int_slice i.1 s).hi) fun _ => rfl] at l
  --> l : ∑ s, ∫ (x : Space), ‖inner ℂ a ((Fk.pt (x, s)) b)‖ ^ 2 ≤ ‖a‖ ^ 2 * ‖b‖ ^ 2
  exact ((single_le_sum (f := fun s => ∫ x, ‖inner ℂ a (Fk.pt (x, s) b)‖ ^ 2) (fun _ _ => by positivity) (mem_univ (spn σ))).trans l).trans (by grw [h]; /-> ⊢ 1 ^ 2 * ‖b‖ ^ 2 ≤ ‖b‖ ^ 2 -/ simp)
/-- A window, with a family that is orthonormal for the reciprocal weight. -/
structure Wn where
  χ : Space → ℝ
  ω : Space → ℝ
  s : Finset ℕ
  e : ℕ → DS
  bc : BC χ
  pos : ∀ x, 0 < χ x
  le : ∀ x, χ x ≤ 1
  inv : ∀ x, ω x = (χ x)⁻¹
  on : ∀ k ∈ s, ∀ l ∈ s, ME ω (e k) (e l) (kd k l)
namespace Wn
variable (W : Wn) {Ψ : Fk} (S : St Ψ)
def Sw (Ψ : Fk) (σ : ℕ) : ℝ := N1 Ψ σ W.χ - ∑ k ∈ W.s, ‖an σ (W.e k) Ψ‖ ^ 2
def R (σ : ℕ) (Θ : Fk) (x : Space) : Fk := (W.χ x : ℂ) • px σ x Θ - ∑ k ∈ W.s, (W.e k).f x • an σ (W.e k) Θ
theorem w1 (x) : 1 ≤ W.ω x := W.inv x ▸ (one_le_inv₀ (W.pos x)).2 (W.le x)
theorem w0 (x) : 0 ≤ W.ω x := zero_le_one.trans (W.w1 x)
@[fun_prop] theorem wc : Continuous W.ω := funext W.inv ▸ W.bc.1.inv₀ fun x => (W.pos x).ne'
theorem ne (x) : (W.χ x : ℂ) ≠ 0 := mod_cast (W.pos x).ne'
theorem co (σ Θ) : Co W.ω W.s (fun k => (W.e k).f) (fun x => (W.χ x : ℂ) • px σ x Θ) fun k => an σ (W.e k) Θ := fun k _ a =>
  (an_inner σ (W.e k) a Θ).re.cg (fun x => by have := W.ne x; rw [inner_smul_left, inner_smul_right, ← Complex.re_ofReal_mul, W.inv]; congr 1; push_cast; field_simp) rfl
theorem sres (σ Θ Φ) : HI (fun x => W.ω x * ‖inner ℂ Φ (W.R σ Θ x)‖ ^ 2) ((∫ x, W.χ x * ‖inner ℂ Φ (px σ x Θ)‖ ^ 2) - ∑ k ∈ W.s, ‖inner ℂ Φ (an σ (W.e k) Θ)‖ ^ 2) := by
  have c : Co W.ω W.s (fun k => (W.e k).f) (fun x => W.χ x * inner ℂ Φ (px σ x Θ)) fun k => inner ℂ Φ (an σ (W.e k) Θ) := fun k _ a =>
    ((an_inner σ (W.e k) Φ Θ).mul (conj a)).re.cg (fun x => by have := W.ne x; rw [← Complex.re_ofReal_mul, W.inv]; congr 1; simp; field_simp) (by rw [RCLike.inner_apply'])
  have := FI.self.1 (c.res W.on c (FI.self.2 ((W.bc.hi (px_dom σ Φ Θ)).cg (fun x => by have := W.pos x; simp [W.inv, mul_pow]; field_simp) rfl)))
  --> this : HI (fun x => W.ω x * ‖↑(W.χ x) * inner ℂ Φ ((px σ x) Θ) - ∑ k ∈ W.s, (W.e k).f x • inner ℂ Φ (((an σ) (W.e k)) Θ)‖ ^ 2) ((∫ (x : Space), W.χ x * ‖inner ℂ Φ ((px σ x) Θ)‖ ^ 2) - ∑ k ∈ W.s, (inner ℂ (inner ℂ Φ (((an σ) (W.e k)) Θ)) (inner ℂ Φ (((an σ) (W.e k)) Θ))).re)
  simpa only [re_self, R, inner_sub_right, inner_sum, inner_smul_right, smul_eq_mul] using this
include S
theorem yy (σ) : FI W.ω (fun x => (W.χ x : ℂ) • px σ x Ψ) (fun x => (W.χ x : ℂ) • px σ x Ψ) (N1 Ψ σ W.χ) :=
  FI.self.2 ((S.n1 σ W.bc).cg (fun x => by have := W.pos x; rw [norm_smul]; simp [W.inv, mul_pow]; field_simp) rfl)
theorem res (σ) : HI (fun x => W.ω x * ‖W.R σ Ψ x‖ ^ 2) (W.Sw Ψ σ) := by
  simpa only [re_self, R, Sw] using FI.self.1 ((W.co σ Ψ).res W.on (W.co σ Ψ) (W.yy S σ))
theorem Sw0 (σ) : 0 ≤ W.Sw Ψ σ := HI.zero.le (W.res S σ) fun x => mul_nonneg (W.w0 x) (sq_nonneg _)
theorem gtail (σ) (J : Finset ℕ) (F : ℕ → DS) (Θ : ℕ → Fk) (c : ℕ → ℕ → ℝ) (hc : ∀ k ∈ W.s, ∀ j ∈ J, ME W.ω (W.e k) (F j) (c k j)) {G : Space → ℝ} {zz l : ℝ} (iG : HI G zz)
    (hG : ∀ x, W.ω x * ‖∑ j ∈ J, (F j).f x • Θ j‖ ^ 2 ≤ G x) (hl : 0 < l) :
    ∑ k ∈ W.s, ⟪an σ (W.e k) Ψ, ∑ j ∈ J, c k j • Θ j⟫ - l * W.Sw Ψ σ - (zz - ∑ k ∈ W.s, ‖∑ j ∈ J, c k j • Θ j‖ ^ 2) / (4 * l) ≤ ∑ j ∈ J, ⟪Θ j, an σ (F j) Ψ⟫ := by
  have i := (iG.1.mono' (Continuous.aestronglyMeasurable (by fun_prop)) (.of_forall fun x => (Real.norm_of_nonneg (mul_nonneg (W.w0 x) (sq_nonneg _))).trans_le (hG x))).hi
  --> i : HI (fun x => W.ω x * ‖∑ j ∈ J, (F j).f x • Θ j‖ ^ 2) (∫ (x : Space), W.ω x * ‖∑ j ∈ J, (F j).f x • Θ j‖ ^ 2)
  grw [← i.le iG hG]
  --> ⊢ … - ((∫ (x : Space), W.ω x * ‖∑ j ∈ J, (F j).f x • Θ j‖ ^ 2) - …) / (4 * l) ≤ ∑ j ∈ J, ⟪Θ j, ((an σ) (F j)) Ψ⟫
  refine (W.co σ Ψ).tail W.on (z := fun k => ∑ j ∈ J, c k j • Θ j) (fun k hk a => ?_) (FI.sum J fun j _ => ?_).symm (W.yy S σ) (FI.self.2 i) W.w0 hl
  --> k : ℕ;  hk : k ∈ W.s;  a : Fk
  --> ⊢ FI W.ω (fun x => (fun k => (W.e k).f) k x • a) (fun x => ∑ i ∈ J, (F i).f x • Θ i) (inner ℂ a ((fun k => ∑ j ∈ J, c k j • Θ j) k)).re
  · exact HI.cg (FI.sum J fun j hj => (FI.smul (hc k hk j hj) a (Θ j)).symm).symm (fun _ => rfl) (by simp only [← Fk.re_eq]; /-> ⊢ ⟪a, ∑ j ∈ J, c k j • Θ j⟫ = ∑ x ∈ J, c k x * ⟪a, Θ x⟫ -/ simp only [inner_sum, real_inner_smul_right])
  --> j : ℕ;  x✝ : j ∈ J
  --> ⊢ FI W.ω (fun x => (F j).f x • Θ j) (fun x => ↑(W.χ x) • (px σ x) Ψ) ⟪Θ j, ((an σ) (F j)) Ψ⟫
  · exact (an_inner σ (F j) (Θ j) Ψ).re.cg (fun x => by have := W.ne x; rw [inner_smul_left, inner_smul_right, ← Complex.re_ofReal_mul, W.inv]; congr 1; push_cast; field_simp) rfl
theorem amp (σ τ) {Φ} (h : ‖Φ‖ ≤ 1) {yy} (i : HI (fun z : Space × Space => W.χ z.1 * W.χ z.2 * ‖inner ℂ Φ (px τ z.2 (px σ z.1 Ψ))‖ ^ 2) yy) :
    yy - ∑ l ∈ W.s, ∑ k ∈ W.s, ‖inner ℂ Φ (an τ (W.e l) (an σ (W.e k) Ψ))‖ ^ 2 ≤ W.Sw Ψ σ + W.Sw Ψ τ := by
  have e (x y) : W.R τ (px σ x Ψ) y = -px σ x (W.R τ Ψ y) := by
    simp only [R, map_sub, map_sum, map_smul, px_an, px_px σ x, smul_neg, sum_neg_distrib]; /-> ⊢ ↑(W.χ y) • (px τ y) ((px σ x) Ψ) - ∑ k ∈ W.s, (W.e k).f y • ((an τ) (W.e k)) ((px σ x) Ψ) = -(-(↑(W.χ y) • (px τ y) ((px σ x) Ψ)) - -∑ x_1 ∈ W.s, (W.e x_1).f y • ((an τ) (W.e x_1)) ((px σ x) Ψ)) -/ abel
  have m : Measurable fun z : Space × Space => W.ω z.2 * ‖inner ℂ Φ (W.R τ (px σ z.1 Ψ) z.2)‖ ^ 2 := by
    simp only [R, inner_sub_right, inner_sum, inner_smul_right, ← cr_adjC]
    --> ⊢ Measurable fun z => W.ω z.2 * ‖↑(W.χ z.2) * inner ℂ Φ ((px τ z.2) ((px σ z.1) Ψ)) - ∑ x ∈ W.s, (W.e x).f z.2 * inner ℂ ((cr τ (W.e x)) Φ) ((px σ z.1) Ψ)‖ ^ 2
    have := W.bc.1
    --> this : Continuous W.χ
    exact Measurable.mul (Continuous.measurable (by fun_prop)) (((Measurable.mul (Continuous.measurable (by fun_prop)) ((Fk.MF.const Φ).inner (((Fk.MF.const Ψ).pt (by fun_prop)).pt (by fun_prop)))).sub
      (Finset.measurable_sum _ fun k _ => .mul (Continuous.measurable (by fun_prop)) ((Fk.MF.const _).inner ((Fk.MF.const Ψ).pt (by fun_prop))))).norm.pow_const 2)
  have b (y) : ∫ x, W.ω y * ‖inner ℂ Φ (W.R τ (px σ x Ψ) y)‖ ^ 2 ≤ W.ω y * ‖W.R τ Ψ y‖ ^ 2 := by
    simpa only [e, inner_neg_right, norm_neg, integral_const_mul] using mul_le_mul_of_nonneg_left (px_le σ h _) (W.w0 y)
  have A := Integrable.hi <| (integrable_prod_iff' m.aestronglyMeasurable).2 ⟨.of_forall fun y => by simpa only [e, inner_neg_right, norm_neg] using (px_dom ..).const_mul _,
    (W.res S τ).1.mono' m.norm.stronglyMeasurable.integral_prod_left'.aestronglyMeasurable (.of_forall fun y => by
      --> y : Space
      --> ⊢ ‖∫ (x : Space), ‖W.ω (x, y).2 * ‖inner ℂ Φ (W.R τ ((px σ (x, y).1) Ψ) (x, y).2)‖ ^ 2‖ ∂volume‖ ≤ W.ω y * ‖W.R τ Ψ y‖ ^ 2
      rw [Real.norm_of_nonneg (by positivity)]; /-> ⊢ … ≤ W.ω y * ‖W.R τ Ψ y‖ ^ 2 -/ simpa only [Real.norm_of_nonneg (mul_nonneg (W.w0 y) (sq_nonneg _))] using b y)⟩
  --> A : HI (fun z => W.ω z.2 * ‖inner ℂ Φ (W.R τ ((px σ z.1) Ψ) z.2)‖ ^ 2) (∫ (x : Space × Space), W.ω x.2 * ‖inner ℂ Φ (W.R τ ((px σ x.1) Ψ) x.2)‖ ^ 2)
  have a1 := A.snd.le (W.res S τ) b
  --> a1 : ∫ (x : Space × Space), W.ω x.2 * ‖inner ℂ Φ (W.R τ ((px σ x.1) Ψ) x.2)‖ ^ 2 ≤ W.Sw Ψ τ
  have a2 := (HI.sum W.s fun l _ => W.sres σ Ψ (cr τ (W.e l) Φ)).le (W.res S σ) fun x => by
    --> x : Space
    --> ⊢ ∑ i ∈ W.s, W.ω x * ‖inner ℂ ((cr τ (W.e i)) Φ) (W.R σ Ψ x)‖ ^ 2 ≤ W.ω x * ‖W.R σ Ψ x‖ ^ 2
    simp only [← mul_sum, cr_adjC]; refine mul_le_mul_of_nonneg_left ?_ (W.w0 x)
    --> ⊢ ∑ i ∈ W.s, ‖inner ℂ Φ (((an τ) (W.e i)) (W.R σ Ψ x))‖ ^ 2 ≤ ‖W.R σ Ψ x‖ ^ 2
    generalize W.R σ Ψ x = Θ
    --> Θ : Fk  ⊢ ∑ i ∈ W.s, ‖inner ℂ Φ (((an τ) (W.e i)) Θ)‖ ^ 2 ≤ ‖Θ‖ ^ 2
    linarith [HI.zero.le (W.sres τ Θ Φ) fun x => mul_nonneg (W.w0 x) (sq_nonneg _), px_le τ h Θ, (W.bc.hi (px_dom τ Φ Θ)).le (px_dom τ Φ Θ).hi fun x => mul_le_of_le_one_left (sq_nonneg _) (W.le x)]
  --> a2 : ∑ i ∈ W.s, ((∫ (x : Space), W.χ x * ‖inner ℂ ((cr τ (W.e i)) Φ) ((px σ x) Ψ)‖ ^ 2) - ∑ k ∈ W.s, ‖inner ℂ ((cr τ (W.e i)) Φ) (((an σ) (W.e k)) Ψ)‖ ^ 2) ≤ W.Sw Ψ σ
  have a3 := i.fst.le (A.fst.add (HI.sum W.s fun l _ => W.bc.hi (px_dom σ (cr τ (W.e l) Φ) Ψ))) fun x => by
    --> x : Space
    --> ⊢ ∫ (y : Space), W.χ (x, y).1 * W.χ (x, y).2 * ‖inner ℂ Φ ((px τ (x, y).2) ((px σ (x, y).1) Ψ))‖ ^ 2 ≤ (∫ (y : Space), W.ω (x, y).2 * ‖inner ℂ Φ (W.R τ ((px σ (x, y).1) Ψ) (x, y).2)‖ ^ 2) + ∑ i ∈ W.s, W.χ x * ‖inner ℂ ((cr τ (W.e i)) Φ) ((px σ x) Ψ)‖ ^ 2
    have r := W.sres τ (px σ x Ψ) Φ
    --> r : HI (fun x_1 => W.ω x_1 * ‖inner ℂ Φ (W.R τ ((px σ x) Ψ) x_1)‖ ^ 2) ((∫ (x_1 : Space), W.χ x_1 * ‖inner ℂ Φ ((px τ x_1) ((px σ x) Ψ))‖ ^ 2) - ∑ k ∈ W.s, ‖inner ℂ Φ (((an τ) (W.e k)) ((px σ x) Ψ))‖ ^ 2)
    simp only [r.2, mul_assoc, integral_const_mul, ← mul_sum, cr_adjC]
    --> ⊢ W.χ x * ∫ (a : Space), W.χ a * ‖inner ℂ Φ ((px τ a) ((px σ x) Ψ))‖ ^ 2 ≤ (∫ (x_1 : Space), W.χ x_1 * ‖inner ℂ Φ ((px τ x_1) ((px σ x) Ψ))‖ ^ 2) - ∑ k ∈ W.s, ‖inner ℂ Φ (((an τ) (W.e k)) ((px σ x) Ψ))‖ ^ 2 + W.χ x * ∑ k ∈ W.s, ‖inner ℂ Φ (((an τ) (W.e k)) ((px σ x) Ψ))‖ ^ 2
    nlinarith [HI.zero.le r fun x => mul_nonneg (W.w0 x) (sq_nonneg _), W.le x]
  --> a3 : yy ≤ (∫ (x : Space × Space), W.ω x.2 * ‖inner ℂ Φ (W.R τ ((px σ x.1) Ψ) x.2)‖ ^ 2) + ∑ i ∈ W.s, ∫ (x : Space), W.χ x * ‖inner ℂ ((cr τ (W.e i)) Φ) ((px σ x) Ψ)‖ ^ 2
  simp only [sum_sub_distrib, cr_adjC] at a2 a3; /-> a2 : (∑ x ∈ W.s, ∫ (x_1 : Space), W.χ x_1 * ‖inner ℂ Φ (((an τ) (W.e x)) ((px σ x_1) Ψ))‖ ^ 2) - ∑ x ∈ W.s, ∑ x_1 ∈ W.s, ‖inner ℂ Φ (((an τ) (W.e x)) (((an σ) (W.e x_1)) Ψ))‖ ^ 2 ≤ W.Sw Ψ σ;  a3 : yy ≤ … + ∑ x ∈ W.s, ∫ (x_1 : Space), W.χ x_1 * ‖inner ℂ Φ (((an τ) (W.e x)) ((px σ x_1) Ψ))‖ ^ 2 -/ linarith
theorem dtail (σ τ) {Φ} (h : ‖Φ‖ ≤ 1) {u : Space × Space → ℂ} (cu : Continuous u) {uu l : ℝ} (iu : HI (fun z => W.ω z.1 * W.ω z.2 * ‖u z‖ ^ 2) uu) (c : ℕ → ℕ → ℝ)
    (hc : ∀ k ∈ W.s, ∀ l ∈ W.s, HI (fun z => conj ((W.e k).f z.1 * (W.e l).f z.2) * u z * (W.ω z.1 * W.ω z.2 : ℝ)) (c k l : ℂ)) (hl : 0 < l) :
    ∃ v, HI (fun z => ⟪u z • Φ, px τ z.2 (px σ z.1 Ψ)⟫) v ∧
      ∑ k ∈ W.s, ∑ l ∈ W.s, c k l * ⟪Φ, an τ (W.e l) (an σ (W.e k) Ψ)⟫ - l * (W.Sw Ψ σ + W.Sw Ψ τ) - (uu - ∑ k ∈ W.s, ∑ l ∈ W.s, c k l ^ 2) / (4 * l) ≤ v := by
  obtain ⟨Γ, hΓ⟩ : ∃ Γ : Space × Space → ℂ, ∀ z, Γ z = inner ℂ Φ (px τ z.2 (px σ z.1 Ψ)) := ⟨_, fun _ => rfl⟩
  have m : Measurable Γ := funext hΓ ▸ (Fk.MF.const Φ).inner (((Fk.MF.const Ψ).pt (by fun_prop)).pt (by fun_prop))
  have i2 : Integrable fun z => ‖Γ z‖ ^ 2 := (S.lvl.int2 (spn σ) (spn τ)).mono' (m.norm.pow_const 2).aestronglyMeasurable (.of_forall fun z => by
    --> z : Space × Space  ⊢ ‖‖Γ z‖ ^ 2‖ ≤ ‖(Fk.pt (z.2, spn τ)) ((Fk.pt (z.1, spn σ)) Ψ)‖ ^ 2
    rw [norm_pow, norm_norm, hΓ]; grw [norm_inner_le_norm, h]; rw [one_mul]; /-> ⊢ ‖(px τ z.2) ((px σ z.1) Ψ)‖ ^ 2 ≤ ‖(Fk.pt (z.2, spn τ)) ((Fk.pt (z.1, spn σ)) Ψ)‖ ^ 2 -/ rfl)
  have I {f : Space × Space → ℂ} (cf : Continuous f) (i : Integrable fun z => W.ω z.1 * W.ω z.2 * ‖f z‖ ^ 2) : Integrable fun z => conj (f z) * Γ z :=
    Integrable.mono' (f := fun z => conj (f z) * Γ z) (g := fun z => W.ω z.1 * W.ω z.2 * ‖f z‖ ^ 2 + ‖Γ z‖ ^ 2) (i.add i2) ((Complex.continuous_conj.comp cf).measurable.mul m).aestronglyMeasurable (.of_forall fun z => by
      --> f : Space × Space → ℂ;  cf : Continuous f
      --> i : Integrable (fun z => W.ω z.1 * W.ω z.2 * ‖f z‖ ^ 2) volume;  z : Space × Space
      --> ⊢ ‖(starRingEnd ℂ) (f z) * Γ z‖ ≤ W.ω z.1 * W.ω z.2 * ‖f z‖ ^ 2 + ‖Γ z‖ ^ 2
      simp only [norm_mul, Complex.norm_conj, Pi.add_apply]
      --> ⊢ ‖f z‖ * ‖Γ z‖ ≤ W.ω z.1 * W.ω z.2 * ‖f z‖ ^ 2 + ‖Γ z‖ ^ 2
      nlinarith [sq_nonneg (‖f z‖ - ‖Γ z‖), sq_nonneg ‖Γ z‖, sq_nonneg ‖f z‖, one_le_mul_of_one_le_of_one_le (W.w1 z.1) (W.w1 z.2)])
  have on : ∀ k ∈ W.s ×ˢ W.s, ∀ l ∈ W.s ×ˢ W.s, HI (fun z : Space × Space => conj ((W.e k.1).f z.1 * (W.e k.2).f z.2) * ((W.e l.1).f z.1 * (W.e l.2).f z.2) * (W.ω z.1 * W.ω z.2 : ℝ)) ((if k = l then 1 else 0 : ℝ) : ℂ) := by
    intro k hk l hl; rw [mem_product] at hk hl
    --> hl✝ : 0 < l✝;  k : ℕ × ℕ;  hk : k.1 ∈ W.s ∧ k.2 ∈ W.s;  l : ℕ × ℕ;  hl : l.1 ∈ W.s ∧ l.2 ∈ W.s
    have a := W.on _ hk.1 _ hl.1; have b := W.on _ hk.2 _ hl.2
    --> a : ME W.ω (W.e k.1) (W.e l.1) (kd k.1 l.1);  b : ME W.ω (W.e k.2) (W.e l.2) (kd k.2 l.2)
    refine (HI.prod a b).cg (fun z => by simp; ring) ?_
    --> ⊢ ↑(if k = l then 1 else 0) = ↑(kd k.1 l.1) * ↑(kd k.2 l.2)
    simp only [kd, Prod.ext_iff]; /-> ⊢ ↑(if k.1 = l.1 ∧ k.2 = l.2 then 1 else 0) = ↑(if k.1 = l.1 then 1 else 0) * ↑(if k.2 = l.2 then 1 else 0) -/ split_ifs <;> simp_all
  have iy := ((W.bc.comp continuous_fst).mul (W.bc.comp continuous_snd)).hi i2
  --> iy : HI (fun x => W.χ x.1 * W.χ x.2 * ‖Γ x‖ ^ 2) (∫ (x : Space × Space), W.χ x.1 * W.χ x.2 * ‖Γ x‖ ^ 2)
  have iv := (I cu iu.1).hi.re
  --> iv : HI (fun x => ((starRingEnd ℂ) (u x) * Γ x).re) (∫ (x : Space × Space), (starRingEnd ℂ) (u x) * Γ x).re
  refine ⟨_, iv.cg (fun z => by rw [Fk.re_eq, inner_smul_left, hΓ]) rfl, ?_⟩
  --> ⊢ … ≤ (∫ (x : Space × Space), (starRingEnd ℂ) (u x) * Γ x).re
  grw [← W.amp S σ τ h (iy.cg (fun z => by rw [hΓ]) rfl)]
  --> ⊢ … - l * ((∫ (x : Space × Space), W.χ x.1 * W.χ x.2 * ‖Γ x‖ ^ 2) - ∑ l ∈ W.s, ∑ k ∈ W.s, ‖inner ℂ Φ (((an τ) (W.e l)) (((an σ) (W.e k)) Ψ))‖ ^ 2) - … ≤ …
  refine le_of_eq_of_le ?_ (Co.tail on (Y := fun z => W.χ z.1 * W.χ z.2 * Γ z) (y := fun k => inner ℂ Φ (an τ (W.e k.2) (an σ (W.e k.1) Ψ))) (z := fun k => (c k.1 k.2 : ℂ))
    (fun k hk a => ?_) (fun k hk a => ?_) (iv.cg (fun z => ?_) rfl) (FI.self.2 (iy.cg (fun z => ?_) rfl)) (FI.self.2 iu) (fun z => mul_nonneg (W.w0 _) (W.w0 _)) hl)
  --> ⊢ … = ∑ k ∈ W.s ×ˢ W.s, (inner ℂ (inner ℂ Φ (((an τ) (W.e k.2)) (((an σ) (W.e k.1)) Ψ))) ↑(c k.1 k.2)).re - l * ((∫ (x : Space × Space), W.χ x.1 * W.χ x.2 * ‖Γ x‖ ^ 2) - ∑ k ∈ W.s ×ˢ W.s, ‖inner ℂ Φ (((an τ) (W.e k.2)) (((an σ) (W.e k.1)) Ψ))‖ ^ 2) - (uu - ∑ k ∈ W.s ×ˢ W.s, ‖↑(c k.1 k.2)‖ ^ 2) / (4 * l)
  · rw [sum_product, sum_product_right, sum_product]; /-> ⊢ … = ∑ x ∈ W.s, ∑ y ∈ W.s, (inner ℂ (inner ℂ Φ (((an τ) (W.e (x, y).2)) (((an σ) (W.e (x, y).1)) Ψ))) ↑(c (x, y).1 (x, y).2)).re - l * (… - ∑ y ∈ W.s, ∑ x ∈ W.s, ‖inner ℂ Φ (((an τ) (W.e (x, y).2)) (((an σ) (W.e (x, y).1)) Ψ))‖ ^ 2) - (uu - ∑ x ∈ W.s, ∑ y ∈ W.s, ‖↑(c (x, y).1 (x, y).2)‖ ^ 2) / (4 * l) -/ simp [Fk.re_eq, re_comm _ Φ]
  --> k : ℕ × ℕ;  hk : k ∈ W.s ×ˢ W.s;  a : ℂ
  --> ⊢ FI (fun x => W.ω x.1 * W.ω x.2) (fun x => (fun k x => (W.e k.1).f x.1 * (W.e k.2).f x.2) k x • a) (fun z => ↑(W.χ z.1) * ↑(W.χ z.2) * Γ z) (inner ℂ a ((fun k => inner ℂ Φ (((an τ) (W.e k.2)) (((an σ) (W.e k.1)) Ψ))) k)).re
  · have j := (I (f := fun z => (W.e k.1).f z.1 * (W.e k.2).f z.2) (by fun_prop) (by simpa using (FI.self.1 (FI.smul (on k hk k hk) (1 : ℂ) 1)).1)).hi
    --> j : HI (fun z => (starRingEnd ℂ) ((W.e k.1).f z.1 * (W.e k.2).f z.2) * Γ z) (∫ (x : Space × Space), (starRingEnd ℂ) ((W.e k.1).f x.1 * (W.e k.2).f x.2) * Γ x)
    refine (j.mul (conj a)).re.cg (fun z => by have := W.ne z.1; have := W.ne z.2; rw [← Complex.re_ofReal_mul]; congr 1; simp [W.inv]; field_simp) ?_
    --> ⊢ … = ((starRingEnd ℂ) a * ∫ (x : Space × Space), (starRingEnd ℂ) ((W.e k.1).f x.1 * (W.e k.2).f x.2) * Γ x).re
    rw [RCLike.inner_apply', j.fst.eq (an_inner σ (W.e k.1) (cr τ (W.e k.2) Φ) Ψ) fun x => by simp only [map_mul, mul_assoc, integral_const_mul, hΓ, (an_inner _ _ _ _).2, cr_adjC], cr_adjC]
  --> k : ℕ × ℕ;  hk : k ∈ W.s ×ˢ W.s;  a : ℂ
  --> ⊢ FI (fun x => W.ω x.1 * W.ω x.2) (fun x => (fun k x => (W.e k.1).f x.1 * (W.e k.2).f x.2) k x • a) u (inner ℂ a ((fun k => ↑(c k.1 k.2)) k)).re
  · rw [mem_product] at hk
    --> hk : k.1 ∈ W.s ∧ k.2 ∈ W.s
    exact HI.cg (FI.smul (hc _ hk.1 _ hk.2) a 1) (by simp) (by simp)
  --> z : Space × Space
  --> ⊢ (fun x => W.ω x.1 * W.ω x.2) z * (inner ℂ ((fun z => ↑(W.χ z.1) * ↑(W.χ z.2) * Γ z) z) (u z)).re = ((starRingEnd ℂ) (u z) * Γ z).re
  · have := W.ne z.1; have := W.ne z.2; rw [re_comm, ← Complex.re_ofReal_mul]; congr 1; simp [W.inv]; /-> this✝ : ↑(W.χ z.1) ≠ 0;  this : ↑(W.χ z.2) ≠ 0  ⊢ (↑(W.χ z.1))⁻¹ * (↑(W.χ z.2))⁻¹ * (↑(W.χ z.1) * ↑(W.χ z.2) * Γ z * (starRingEnd ℂ) (u z)) = (starRingEnd ℂ) (u z) * Γ z -/ field_simp
  --> z : Space × Space
  --> ⊢ W.ω z.1 * W.ω z.2 * ‖↑(W.χ z.1) * ↑(W.χ z.2) * Γ z‖ ^ 2 = W.χ z.1 * W.χ z.2 * ‖Γ z‖ ^ 2
  · have := W.pos z.1; have := W.pos z.2; simp [W.inv, mul_pow]; /-> this✝ : 0 < W.χ z.1;  this : 0 < W.χ z.2  ⊢ (W.χ z.1)⁻¹ * (W.χ z.2)⁻¹ * (W.χ z.1 ^ 2 * W.χ z.2 ^ 2 * ‖Γ z‖ ^ 2) = W.χ z.1 * W.χ z.2 * ‖Γ z‖ ^ 2 -/ field_simp
end Wn
end

end
/-! ## Car -/
section
open Finset Numerics
open scoped RealInnerProductSpace
noncomputable section
variable {V : Type*} [SeminormedAddCommGroup V] [InnerProductSpace ℝ V]

theorem kd_comm (p q) : kd p q = kd q p := by simp only [kd, eq_comm]
theorem kd_self (p) : kd p p = 1 := if_pos rfl
theorem kd_ne {p q} (h : p ≠ q) : kd p q = 0 := if_neg h
theorem sum_kd {s : Finset ℕ} {i} (h : i ∈ s) (f : ℕ → ℝ) : ∑ j ∈ s, kd i j * f j = f i := by simp [kd, h]
theorem sum_symm {s : Finset ℕ} {f g : ℕ → ℕ → ℝ} (h : ∀ p ∈ s, ∀ q ∈ s, f p q + f q p = g p q + g q p) : ∑ p ∈ s, ∑ q ∈ s, f p q = ∑ p ∈ s, ∑ q ∈ s, g p q := by
  have := sum_congr rfl fun p hp => sum_congr rfl (h p hp)
  simp only [sum_add_distrib] at this
  linarith [sum_comm (s := s) (t := s) (f := f), sum_comm (s := s) (t := s) (f := g)]
theorem sum_tri {M : Type*} [AddCommGroup M] (n) (f : ℕ → ℕ → M) (h : ∀ i, f i i = 0) : ∑ i ∈ range n, ∑ j ∈ range n, f i j = ∑ i ∈ range n, ∑ j ∈ range i, (f i j + f j i) := …  -- left out, as it's much like another proof
theorem sum_lt {M : Type*} [AddCommGroup M] {i n} (h : i ≤ n) (f : ℕ → M) : ∑ j ∈ range n, (if j < i then f j else 0) = ∑ j ∈ range i, f j := by
  rw [← sum_filter]; congr 1; ext; simp; /-> ⊢ a✝ < i → a✝ < n -/ omega
theorem sum_sub' {M : Type*} [AddCommMonoid M] {a b m n : ℕ} {f : ℕ → M} (g : m ≤ a) (h : b ≤ n) (k : ∀ i ∈ Ico m n, ¬(a ≤ i ∧ i < b) → f i = 0) :
    ∑ i ∈ Ico a b, f i = ∑ i ∈ Ico m n, f i := sum_subset (Ico_subset_Ico g h) fun i hi h => k i hi (by simpa using h)
theorem sum_div_mod (m n) (f : ℕ → ℕ → ℝ) : ∑ p ∈ range (m * n), f (p / n) (p % n) = ∑ i ∈ range m, ∑ j ∈ range n, f i j := by
  induction m with
  | zero => simp
  | succ m ih =>
    rw [add_one_mul, sum_range_add, ih, sum_range_succ]; congr 1; sc j
    rw [mul_comm, Nat.mul_add_div (by omega), Nat.mul_add_mod, Nat.div_eq_of_lt hj, Nat.mod_eq_of_lt hj, add_zero]
theorem wcs (s : Finset ℕ) {v w : ℕ → V} {X : ℕ → ℝ} (h : ∀ i, 0 < X i) (k : ∀ i ∈ s, ‖v i‖ ≤ ‖w i‖) : ‖∑ i ∈ s, v i‖ ^ 2 ≤ ∑ i ∈ s, (∑ j ∈ s, X j) / X i * ‖w i‖ ^ 2 := by
  grw [norm_sum_le_of_le s k]
  --> ⊢ (∑ b ∈ s, ‖w b‖) ^ 2 ≤ ∑ i ∈ s, (∑ j ∈ s, X j) / X i * ‖w i‖ ^ 2
  refine (sum_sq_le_sum_mul_sum_of_sq_eq_mul s (f := X) (g := fun i => ‖w i‖ ^ 2 / X i) (fun i _ => (h i).le) (fun i _ => by have := h i; positivity) fun i _ => by have := h i; field_simp).trans (le_of_eq ?_)
  --> ⊢ (∑ i ∈ s, X i) * ∑ i ∈ s, ‖w i‖ ^ 2 / X i = ∑ i ∈ s, (∑ j ∈ s, X j) / X i * ‖w i‖ ^ 2
  rw [mul_sum]; /-> ⊢ ∑ i ∈ s, (∑ i ∈ s, X i) * (‖w i‖ ^ 2 / X i) = ∑ i ∈ s, (∑ j ∈ s, X j) / X i * ‖w i‖ ^ 2 -/ sring
/-- The canonical anticommutation relations. -/
structure CAR (s : Finset ℕ) (a c : ℕ → V →ₗ[ℝ] V) : Prop where
  adj : ∀ p u v, ⟪c p u, v⟫ = ⟪u, a p v⟫
  aa : ∀ p q v, a p (a q v) = -a q (a p v)
  cc : ∀ p q v, c p (c q v) = -c q (c p v)
  ac : ∀ p ∈ s, ∀ q ∈ s, ∀ v, a p (c q v) = kd p q • v - c q (a p v)
def G1 (a : ℕ → V →ₗ[ℝ] V) (Ψ : V) (p q : ℕ) : ℝ := ⟪a p Ψ, a q Ψ⟫
def G2 (a : ℕ → V →ₗ[ℝ] V) (Ψ : V) (i j p q : ℕ) : ℝ := ⟪a i (a j Ψ), a p (a q Ψ)⟫
theorem G1_symm (a : ℕ → V →ₗ[ℝ] V) (Ψ p q) : G1 a Ψ p q = G1 a Ψ q p := real_inner_comm ..
theorem G1_sq (a : ℕ → V →ₗ[ℝ] V) (Ψ) (s : Finset ℕ) (x : ℕ → ℝ) : ‖∑ p ∈ s, x p • a p Ψ‖ ^ 2 = ∑ p ∈ s, ∑ q ∈ s, x p * x q * G1 a Ψ p q := by
  rw [← real_inner_self_eq_norm_sq, ip_sum]; /-> ⊢ ∑ i ∈ s, ∑ j ∈ s, x i * x j * ⟪(a i) Ψ, (a j) Ψ⟫ = ∑ p ∈ s, ∑ q ∈ s, x p * x q * G1 a Ψ p q -/ rfl
namespace CAR
variable {s t : Finset ℕ} {a c b d : ℕ → V →ₗ[ℝ] V} (h : CAR s a c)
include h
theorem adj' (p u v) : ⟪a p u, v⟫ = ⟪u, c p v⟫ := by rw [real_inner_comm, ← h.adj, real_inner_comm]
theorem swap : CAR s c a := ⟨h.adj', h.cc, h.aa, fun p hp q hq v => by rw [h.ac q hq p hp, kd_comm]; /-> ⊢ (c p) ((a q) v) = kd q p • v - (kd q p • v - (c p) ((a q) v)) -/ abel⟩
theorem mono (k : t ⊆ s) : CAR t a c := ⟨h.adj, h.aa, h.cc, fun p hp q hq => h.ac p (k hp) q (k hq)⟩
theorem ne {p q} (hp : p ∈ s) (hq : q ∈ s) (k : p ≠ q) (v) : a p (c q v) = -c q (a p v) := by simp [h.ac p hp q hq, kd_ne k]
theorem l (Ψ i j p q) : G2 a Ψ j i p q = -G2 a Ψ i j p q := by rw [G2, h.aa j, inner_neg_left, G2]
theorem r (Ψ i j p q) : G2 a Ψ i j q p = -G2 a Ψ i j p q := by rw [G2, h.aa q, inner_neg_right, G2]
theorem one {p q} (hp : p ∈ s) (hq : q ∈ s) (u v) : ⟪c p u, c q v⟫ = kd p q * ⟪u, v⟫ - ⟪a q u, a p v⟫ := by
  rw [h.adj, h.ac p hp q hq, inner_sub_right, real_inner_smul_right, h.adj']
theorem sq {p} (hp : p ∈ s) (v) : ‖c p v‖ ^ 2 = ‖v‖ ^ 2 - ‖a p v‖ ^ 2 := by simpa [kd_self] using h.one hp hp v v
theorem le {p} (hp : p ∈ s) (v) : ‖a p v‖ ≤ ‖v‖ := le_of_sq_le_sq (by linarith [h.sq hp v, sq_nonneg ‖c p v‖]) (norm_nonneg _)
theorem csum (u : ℕ → V) : ‖∑ p ∈ s, c p (u p)‖ ^ 2 = ∑ p ∈ s, ‖u p‖ ^ 2 - ∑ p ∈ s, ∑ q ∈ s, ⟪a q (u p), a p (u q)⟫ := by
  rw [← real_inner_self_eq_norm_sq, sum_inner, ← sum_sub_distrib]; sc p
  --> p : ℕ;  hp : p ∈ s
  --> ⊢ ⟪(c p) (u p), ∑ p ∈ s, (c p) (u p)⟫ = ‖u p‖ ^ 2 - ∑ q ∈ s, ⟪(a q) (u p), (a p) (u q)⟫
  rw [inner_sum, sum_congr rfl fun q hq => h.one hp hq _ _, sum_sub_distrib, sum_kd hp, real_inner_self_eq_norm_sq]
theorem lin (x : ℕ → ℝ) (v) : ‖∑ p ∈ s, x p • a p v‖ ^ 2 ≤ (∑ p ∈ s, x p ^ 2) * ‖v‖ ^ 2 := by
  have := (sq_nonneg _).trans_eq (h.csum fun p => x p • v)
  --> this : 0 ≤ ∑ p ∈ s, ‖x p • v‖ ^ 2 - ∑ p ∈ s, ∑ q ∈ s, ⟪(a q) (x p • v), (a p) (x q • v)⟫
  rw [sub_nonneg, sum_comm] at this; rw [G1_sq, sum_mul]
  --> this : ∑ y ∈ s, ∑ x_1 ∈ s, ⟪(a y) (x x_1 • v), (a x_1) (x y • v)⟫ ≤ ∑ p ∈ s, ‖x p • v‖ ^ 2
  --> ⊢ ∑ p ∈ s, ∑ q ∈ s, x p * x q * G1 a v p q ≤ ∑ i ∈ s, x i ^ 2 * ‖v‖ ^ 2
  simpa only [map_smul, real_inner_smul_left, real_inner_smul_right, norm_smul, mul_pow, Real.norm_eq_abs, sq_abs, G1, mul_assoc] using this
theorem two {i j k l} (hi : i ∈ s) (hj : j ∈ s) (hk : k ∈ s) (hl : l ∈ s) (u v) : ⟪c i (c j u), c k (c l v)⟫ =
    (kd i k * kd j l - kd i l * kd j k) * ⟪u, v⟫ - kd i k * ⟪a l u, a j v⟫ - kd j l * ⟪a k u, a i v⟫ + kd i l * ⟪a k u, a j v⟫ + kd j k * ⟪a l u, a i v⟫ + ⟪a k (a l u), a i (a j v)⟫ := by
  rw [h.one hi hk, h.ac k hk j hj, h.ac i hi l hl]
  --> ⊢ kd i k * ⟪(c j) u, (c l) v⟫ - ⟪kd k j • u - (c j) ((a k) u), kd i l • v - (c l) ((a i) v)⟫ = …
  simp only [inner_sub_left, inner_sub_right, real_inner_smul_left, real_inner_smul_right, h.one hj hl]
  --> ⊢ kd i k * (kd j l * ⟪u, v⟫ - ⟪(a l) u, (a j) v⟫) - (kd i l * (kd k j * ⟪u, v⟫) - kd i l * ⟪(c j) ((a k) u), v⟫ - (kd k j * ⟪u, (c l) ((a i) v)⟫ - (kd j l * ⟪(a k) u, (a i) v⟫ - ⟪(a l) ((a k) u), (a j) ((a i) v)⟫))) = …
  rw [h.adj j, ← h.adj' l, h.aa l k, h.aa j i, inner_neg_neg, kd_comm k j]; /-> ⊢ … - (kd i l * (kd j k * ⟪u, v⟫) - kd i l * ⟪(a k) u, (a j) v⟫ - (kd j k * ⟪(a l) u, (a i) v⟫ - (kd j l * ⟪(a k) u, (a i) v⟫ - ⟪(a k) ((a l) u), (a i) ((a j) v)⟫))) = … -/ ring
theorem ten (O : ℕ → ℕ → ℕ → ℕ → ℝ) (ol : ∀ i ∈ s, ∀ j ∈ s, ∀ k l, O j i k l = -O i j k l) (or : ∀ k ∈ s, ∀ l ∈ s, ∀ i j, O i j l k = -O i j k l) (u v) :
    ∑ i ∈ s, ∑ j ∈ s, ∑ k ∈ s, ∑ l ∈ s, O i j k l * ⟪c i (c j u), c k (c l v)⟫ = 2 * ∑ i ∈ s, ∑ j ∈ s, O i j i j * ⟪u, v⟫ - 4 * ∑ i ∈ s, ∑ j ∈ s, ∑ l ∈ s, O i j i l * ⟪a l u, a j v⟫ +
      ∑ i ∈ s, ∑ j ∈ s, ∑ k ∈ s, ∑ l ∈ s, O i j k l * ⟪a k (a l u), a i (a j v)⟫ := by
  trans ∑ i ∈ s, ∑ j ∈ s, ∑ k ∈ s, ∑ l ∈ s, (2 * (kd i k * (kd j l * (O i j k l * ⟪u, v⟫))) - 4 * (kd i k * (O i j k l * ⟪a l u, a j v⟫)) + O i j k l * ⟪a k (a l u), a i (a j v)⟫)
  --> ⊢ … = ∑ i ∈ s, ∑ j ∈ s, ∑ k ∈ s, ∑ l ∈ s, (2 * (kd i k * (kd j l * (O i j k l * ⟪u, v⟫))) - 4 * (kd i k * (O i j k l * ⟪(a l) u, (a j) v⟫)) + …)
  · refine sum_symm fun i hi j hj => ?_; simp only [← sum_add_distrib]; refine sum_symm fun k hk l hl => ?_
    --> i : ℕ;  hi : i ∈ s;  j : ℕ;  hj : j ∈ s;  k : ℕ;  hk : k ∈ s;  l : ℕ;  hl : l ∈ s  ⊢ (long)
    rw [h.cc j i, h.cc l k, h.aa j i, h.aa l k, ol i hi j hj, ol i hi j hj, or k hk l hl]
    simp only [inner_neg_left, inner_neg_right, h.two hi hj hk hl]; ring
  --> ⊢ ∑ i ∈ s, ∑ j ∈ s, ∑ k ∈ s, ∑ l ∈ s, (2 * (kd i k * (kd j l * (O i j k l * ⟪u, v⟫))) - 4 * (kd i k * (O i j k l * ⟪(a l) u, (a j) v⟫)) + …) = 2 * ∑ i ∈ s, ∑ j ∈ s, O i j i j * ⟪u, v⟫ - 4 * ∑ i ∈ s, ∑ j ∈ s, ∑ l ∈ s, O i j i l * ⟪(a l) u, (a j) v⟫ + ∑ i ∈ s, ∑ j ∈ s, ∑ k ∈ s, ∑ l ∈ s, O i j k l * ⟪(a k) ((a l) u), (a i) ((a j) v)⟫
  · simp +contextual only [sum_add_distrib, sum_sub_distrib, ← mul_sum, sum_kd]
theorem pair (x y : ℕ → ℕ → ℝ) (ox : ∀ i ∈ s, ∀ j ∈ s, x j i = -x i j) (oy : ∀ i ∈ s, ∀ j ∈ s, y j i = -y i j) (u v) :
    ⟪∑ i ∈ s, ∑ j ∈ s, x i j • c i (c j u), ∑ i ∈ s, ∑ j ∈ s, y i j • c i (c j v)⟫ = 2 * ∑ i ∈ s, ∑ j ∈ s, ⟪y i j • u, x i j • v⟫ - 4 * ∑ i ∈ s, ⟪∑ j ∈ s, y i j • a j u, ∑ j ∈ s, x i j • a j v⟫ +
      ⟪∑ i ∈ s, ∑ j ∈ s, y i j • a i (a j u), ∑ i ∈ s, ∑ j ∈ s, x i j • a i (a j v)⟫ := by
  conv_lhs => simp only [sum_inner, real_inner_smul_left]
  --> ⊢ ∑ x_1 ∈ s, ∑ x_2 ∈ s, x x_1 x_2 * ⟪(c x_1) ((c x_2) u), …⟫ = …
  simp only [inner_sum, real_inner_smul_right]
  --> ⊢ ∑ x_1 ∈ s, ∑ x_2 ∈ s, x x_1 x_2 * ∑ x ∈ s, ∑ x_3 ∈ s, y x x_3 * ⟪(c x_1) ((c x_2) u), (c x) ((c x_3) v)⟫ = 2 * ∑ x_1 ∈ s, ∑ x_2 ∈ s, x x_1 x_2 * ⟪y x_1 x_2 • u, v⟫ - 4 * ∑ x_1 ∈ s, ∑ x_2 ∈ s, x x_1 x_2 * ⟪∑ j ∈ s, y x_1 j • (a j) u, (a x_2) v⟫ + ∑ x_1 ∈ s, ∑ x_2 ∈ s, x x_1 x_2 * ⟪…, (a x_1) ((a x_2) v)⟫
  simpa only [sum_inner, real_inner_smul_left, mul_assoc, ← mul_sum] using h.ten (fun i j k l => x i j * y k l) (fun i hi j hj _ _ => by rw [ox i hi j hj, neg_mul]) (fun i hi j hj _ _ => by rw [oy i hi j hj, mul_neg]) u v
theorem cubic (k : CAR t b d) (bc : ∀ z ∈ t, ∀ i ∈ s, ∀ v, b z (c i v) = -c i (b z v)) (x : ℕ → ℕ → ℕ → ℝ) (ox : ∀ z ∈ t, ∀ i ∈ s, ∀ j ∈ s, x z j i = -x z i j) (Θ Ψ : V) :
    ∑ z ∈ t, ∑ i ∈ s, ∑ j ∈ s, x z i j * ⟪b z Θ, c i (c j Ψ)⟫ ≤ ‖Θ‖ ^ 2 + (∑ z ∈ t, ‖∑ i ∈ s, ∑ j ∈ s, x z i j • c i (c j Ψ)‖ ^ 2) / 4 - (∑ i ∈ s, ∑ j ∈ s, ‖∑ z ∈ t, x z i j • b z Ψ‖ ^ 2) / 2 +
      ∑ i ∈ s, ‖∑ z ∈ t, ∑ j ∈ s, x z i j • a j (b z Ψ)‖ ^ 2 := by
  have e := k.csum fun z => ∑ i ∈ s, ∑ j ∈ s, x z i j • c i (c j Ψ)
  --> e : ‖∑ p ∈ t, (d p) (∑ i ∈ s, ∑ j ∈ s, x p i j • (c i) ((c j) Ψ))‖ ^ 2 = ∑ p ∈ t, ‖∑ i ∈ s, ∑ j ∈ s, x p i j • (c i) ((c j) Ψ)‖ ^ 2 - ∑ p ∈ t, ∑ q ∈ t, ⟪(b q) (∑ i ∈ s, ∑ j ∈ s, x p i j • (c i) ((c j) Ψ)), (b p) (∑ i ∈ s, ∑ j ∈ s, x q i j • (c i) ((c j) Ψ))⟫
  have m (z w) (hw : w ∈ t) : b w (∑ i ∈ s, ∑ j ∈ s, x z i j • c i (c j Ψ)) = ∑ i ∈ s, ∑ j ∈ s, x z i j • c i (c j (b w Ψ)) := by
    simp only [map_sum]; sc i j; /-> i : ℕ;  hi : i ∈ s;  j : ℕ;  hj : j ∈ s  ⊢ (b w) (x z i j • (c i) ((c j) Ψ)) = x z i j • (c i) ((c j) ((b w) Ψ)) -/ simp [bc w hw i hi, bc w hw j hj]
  have q (u : ℕ → V) : ∑ z ∈ t, ∑ w ∈ t, ⟪u w, u z⟫ = ‖∑ z ∈ t, u z‖ ^ 2 := by rw [← real_inner_self_eq_norm_sq, inner_sum]; /-> ⊢ ∑ z ∈ t, ∑ w ∈ t, ⟪u w, u z⟫ = ∑ i ∈ t, ⟪∑ z ∈ t, u z, u i⟫ -/ simp only [sum_inner]
  have := sum_congr rfl fun z hz => sum_congr rfl fun w hw => (congrArg₂ (inner ℝ) (m z w hw) (m w z hz)).trans (h.pair _ _ (ox z hz) (ox w hw) _ _)
  --> this : ∑ z ∈ t, ∑ w ∈ t, ⟪(b w) (∑ i ∈ s, ∑ j ∈ s, x z i j • (c i) ((c j) Ψ)), (b z) (∑ i ∈ s, ∑ j ∈ s, x w i j • (c i) ((c j) Ψ))⟫ = ∑ z ∈ t, ∑ w ∈ t, (2 * ∑ i ∈ s, ∑ j ∈ s, ⟪x w i j • (b w) Ψ, x z i j • (b z) Ψ⟫ - 4 * ∑ i ∈ s, ⟪∑ j ∈ s, x w i j • (a j) ((b w) Ψ), ∑ j ∈ s, x z i j • (a j) ((b z) Ψ)⟫ + ⟪∑ i ∈ s, ∑ j ∈ s, x w i j • (a i) ((a j) ((b w) Ψ)), ∑ i ∈ s, ∑ j ∈ s, x z i j • (a i) ((a j) ((b z) Ψ))⟫)
  simp only [sum_add_distrib, sum_sub_distrib, ← mul_sum, sum_rot (s := t) (t := t) (u := s), q] at this
  --> this : … = 2 * ∑ x_1 ∈ s, ∑ x_2 ∈ s, ‖∑ z ∈ t, x z x_1 x_2 • (b z) Ψ‖ ^ 2 - 4 * ∑ x_1 ∈ s, ‖∑ z ∈ t, ∑ j ∈ s, x z x_1 j • (a j) ((b z) Ψ)‖ ^ 2 + ‖∑ z ∈ t, …‖ ^ 2
  have g := ip_amgm (-Θ) (∑ z ∈ t, d z (∑ i ∈ s, ∑ j ∈ s, x z i j • c i (c j Ψ))) two_pos
  --> g : -(2 * ‖-Θ‖ ^ 2) - ‖∑ z ∈ t, (d z) (∑ i ∈ s, ∑ j ∈ s, x z i j • (c i) ((c j) Ψ))‖ ^ 2 / 2 ≤ 2 * ⟪-Θ, ∑ z ∈ t, (d z) (∑ i ∈ s, ∑ j ∈ s, x z i j • (c i) ((c j) Ψ))⟫
  rw [e, this, inner_neg_left, norm_neg] at g
  --> g : -(2 * ‖Θ‖ ^ 2) - (∑ p ∈ t, ‖∑ i ∈ s, ∑ j ∈ s, x p i j • (c i) ((c j) Ψ)‖ ^ 2 - (2 * ∑ x_1 ∈ s, ∑ x_2 ∈ s, ‖∑ z ∈ t, x z x_1 x_2 • (b z) Ψ‖ ^ 2 - 4 * ∑ x_1 ∈ s, ‖∑ z ∈ t, ∑ j ∈ s, x z x_1 j • (a j) ((b z) Ψ)‖ ^ 2 + ‖∑ z ∈ t, ∑ i ∈ s, ∑ j ∈ s, x z i j • (a i) ((a j) ((b z) Ψ))‖ ^ 2)) / 2 ≤ 2 * -⟪Θ, …⟫
  simp only [inner_sum, ← k.adj', real_inner_smul_right] at g
  --> g : … ≤ 2 * -∑ x_1 ∈ t, ∑ x_2 ∈ s, ∑ x_3 ∈ s, x x_1 x_2 x_3 * ⟪(b x_1) Θ, (c x_2) ((c x_3) Ψ)⟫
  linarith [sq_nonneg ‖∑ z ∈ t, ∑ i ∈ s, ∑ j ∈ s, x z i j • a i (a j (b z Ψ))‖]
set_option maxHeartbeats 1000000 in
theorem t2 {H P : Finset ℕ} (sH : H ⊆ s) (sP : P ⊆ s) (dj : ∀ p ∈ P, ∀ i ∈ H, p ≠ i) (x : ℕ → ℕ → ℕ → ℕ → ℝ) (ol : ∀ i j p q, x j i p q = -x i j p q)
    (or : ∀ i ∈ H, ∀ j ∈ H, ∀ p ∈ P, ∀ q ∈ P, x i j q p = -x i j p q) {e : ℕ → ℝ} (e0 : ∀ p, 0 ≤ e p) {X : ℕ → ℕ → ℕ → ℝ} (X0 : ∀ i j p, 0 < X i j p) {Ψ : V} (n : ‖Ψ‖ = 1) :
    0 ≤ ∑ p ∈ P, e p * ‖a p Ψ‖ ^ 2 + ∑ i ∈ H, e i * ‖c i Ψ‖ ^ 2 + ∑ p ∈ P, e p * ∑ q ∈ P, ‖∑ i ∈ H, ∑ j ∈ H, x i j p q • a i (a j Ψ)‖ ^ 2 / 4 +
      ∑ i ∈ H, ∑ j ∈ H, ∑ p ∈ P, ((e p + e i) * ∑ q ∈ P, x i j p q * G2 a Ψ i j p q + e i / 2 * ∑ q ∈ P, x i j p q ^ 2 +
        ((e p + e i) * (∑ j ∈ H, X i j p) / X i j p + e i / 4 * (∑ p ∈ P, X i j p) / X i j p - e p / 2 - e i) * ‖∑ q ∈ P, x i j p q • a q Ψ‖ ^ 2) := by
  have hH := h.swap.mono sH; have hP := h.mono sP
  --> hH : CAR H c a;  hP : CAR P a c
  have w (i p) := wcs H (v := fun j => c j (∑ q ∈ P, x i j p q • a q Ψ)) (fun j => X0 i j p) fun j hj => hH.le hj _
  --> w : ∀ (i p : ℕ), ‖∑ i_1 ∈ H, (c i_1) (∑ q ∈ P, x i i_1 p q • (a q) Ψ)‖ ^ 2 ≤ ∑ i_1 ∈ H, (∑ j ∈ H, X i j p) / X i i_1 p * ‖∑ q ∈ P, x i i_1 p q • (a q) Ψ‖ ^ 2
  simp only [map_sum, map_smul] at w
  --> w : ∀ (i p : ℕ), ‖∑ x_1 ∈ H, ∑ x_2 ∈ P, x i x_1 p x_2 • (c x_1) ((a x_2) Ψ)‖ ^ 2 ≤ …
  have A (p) (hp : p ∈ P) : 0 ≤ ‖a p Ψ‖ ^ 2 + ∑ q ∈ P, ‖∑ i ∈ H, ∑ j ∈ H, x i j p q • a i (a j Ψ)‖ ^ 2 / 4 +
      ∑ i ∈ H, ∑ j ∈ H, (∑ q ∈ P, x i j p q * G2 a Ψ i j p q + ((∑ j ∈ H, X i j p) / X i j p - 1 / 2) * ‖∑ q ∈ P, x i j p q • a q Ψ‖ ^ 2) := by
    have := hH.cubic hP (fun z _ i _ => h.aa z i) (fun q i j => x i j p q) (fun _ _ _ _ _ _ => ol ..) (a p Ψ) Ψ
    --> this : ∑ z ∈ P, ∑ i ∈ H, ∑ j ∈ H, x i j p z * ⟪(a z) ((a p) Ψ), (a i) ((a j) Ψ)⟫ ≤ ‖(a p) Ψ‖ ^ 2 + (∑ z ∈ P, ‖∑ i ∈ H, ∑ j ∈ H, x i j p z • (a i) ((a j) Ψ)‖ ^ 2) / 4 - (∑ i ∈ H, ∑ j ∈ H, ‖∑ z ∈ P, x i j p z • (a z) Ψ‖ ^ 2) / 2 + ∑ i ∈ H, ‖∑ z ∈ P, ∑ j ∈ H, x i j p z • (c j) ((a z) Ψ)‖ ^ 2
    have g (q i j) : ⟪a q (a p Ψ), a i (a j Ψ)⟫ = -G2 a Ψ i j p q := (real_inner_comm ..).trans (h.r ..)
    simp only [g, mul_neg, sum_neg_distrib, sum_comm (s := P) (t := H)] at this
    --> this : -∑ x_1 ∈ H, ∑ y ∈ H, ∑ x_2 ∈ P, x x_1 y p x_2 * G2 a Ψ x_1 y p x_2 ≤ … + ∑ x_1 ∈ H, ‖∑ y ∈ H, ∑ x_2 ∈ P, x x_1 y p x_2 • (c y) ((a x_2) Ψ)‖ ^ 2
    simp only [sub_mul, sum_add_distrib, sum_sub_distrib, ← mul_sum, ← sum_div]
    --> ⊢ 0 ≤ ‖(a p) Ψ‖ ^ 2 + (∑ i ∈ P, ‖∑ i_1 ∈ H, ∑ j ∈ H, x i_1 j p i • (a i_1) ((a j) Ψ)‖ ^ 2) / 4 + (∑ x_1 ∈ H, ∑ x_2 ∈ H, ∑ q ∈ P, x x_1 x_2 p q * G2 a Ψ x_1 x_2 p q + (∑ x_1 ∈ H, ∑ x_2 ∈ H, (∑ j ∈ H, X x_1 j p) / X x_1 x_2 p * ‖∑ q ∈ P, x x_1 x_2 p q • (a q) Ψ‖ ^ 2 - 1 / 2 * ∑ i ∈ H, ∑ i_1 ∈ H, ‖∑ q ∈ P, x i i_1 p q • (a q) Ψ‖ ^ 2))
    linarith [sum_le_sum fun i (_ : i ∈ H) => w i p]
  have B (i) (hi : i ∈ H) : 0 ≤ ‖c i Ψ‖ ^ 2 + ∑ j ∈ H, ∑ p ∈ P, (∑ q ∈ P, x i j p q * G2 a Ψ i j p q + (∑ q ∈ P, x i j p q ^ 2) / 2 +
      ((∑ j ∈ H, X i j p) / X i j p + 1 / 4 * ((∑ p ∈ P, X i j p) / X i j p) - 1) * ‖∑ q ∈ P, x i j p q • a q Ψ‖ ^ 2) := by
    have := hP.cubic hH (fun z _ i _ => h.cc z i) (x i) (or i hi) (c i Ψ) Ψ
    --> this : ∑ z ∈ H, ∑ i_1 ∈ P, ∑ j ∈ P, x i z i_1 j * ⟪(c z) ((c i) Ψ), (c i_1) ((c j) Ψ)⟫ ≤ ‖(c i) Ψ‖ ^ 2 + (∑ z ∈ H, ‖∑ i_1 ∈ P, ∑ j ∈ P, x i z i_1 j • (c i_1) ((c j) Ψ)‖ ^ 2) / 4 - (∑ i_1 ∈ P, ∑ j ∈ P, ‖∑ z ∈ H, x i z i_1 j • (c z) Ψ‖ ^ 2) / 2 + ∑ i_1 ∈ P, ‖∑ z ∈ H, ∑ j ∈ P, x i z i_1 j • (a j) ((c z) Ψ)‖ ^ 2
    have g : ∑ j ∈ H, ∑ p ∈ P, ∑ q ∈ P, x i j p q * ⟪c j (c i Ψ), c p (c q Ψ)⟫ = -∑ j ∈ H, ∑ p ∈ P, ∑ q ∈ P, x i j p q * G2 a Ψ i j p q := by
      simp only [← sum_neg_distrib]; sc j p q
      --> j : ℕ;  hj : j ∈ H;  p : ℕ;  hp : p ∈ P;  q : ℕ;  hq : q ∈ P
      --> ⊢ x i j p q * ⟪(c j) ((c i) Ψ), (c p) ((c q) Ψ)⟫ = -(x i j p q * G2 a Ψ i j p q)
      rw [h.two (sH hj) (sH hi) (sP hp) (sP hq), kd_ne (dj p hp i hi).symm, kd_ne (dj p hp j hj).symm, kd_ne (dj q hq i hi).symm, kd_ne (dj q hq j hj).symm, real_inner_comm (a j (a i Ψ)), ← G2, h.l]; /-> ⊢ x i j p q * ((0 * 0 - 0 * 0) * ⟪Ψ, Ψ⟫ - 0 * ⟪(a q) Ψ, (a i) Ψ⟫ - 0 * ⟪(a p) Ψ, (a j) Ψ⟫ + 0 * ⟪(a p) Ψ, (a i) Ψ⟫ + 0 * ⟪(a q) Ψ, (a j) Ψ⟫ + -G2 a Ψ i j p q) = -(x i j p q * G2 a Ψ i j p q) -/ ring
    have g2 : ∑ p ∈ P, ‖∑ j ∈ H, ∑ q ∈ P, x i j p q • a q (c j Ψ)‖ ^ 2 ≤ _ := sum_le_sum fun p _ => le_of_eq_of_le (by
      --> p : ℕ;  x✝ : p ∈ P
      --> ⊢ ‖∑ j ∈ H, ∑ q ∈ P, x i j p q • (a q) ((c j) Ψ)‖ ^ 2 = ‖∑ x_1 ∈ H, ∑ x_2 ∈ P, x i x_1 p x_2 • (c x_1) ((a x_2) Ψ)‖ ^ 2
      rw [← norm_neg]; congr 2; simp only [← sum_neg_distrib]; sc j q; simp [h.ne (sP hq) (sH hj) (dj q hq j hj)]) (w i p)
    --> g2 : ∑ p ∈ P, ‖∑ j ∈ H, ∑ q ∈ P, x i j p q • (a q) ((c j) Ψ)‖ ^ 2 ≤ ∑ i_1 ∈ P, ∑ i_2 ∈ H, (∑ j ∈ H, X i j i_1) / X i i_2 i_1 * ‖∑ q ∈ P, x i i_2 i_1 q • (a q) Ψ‖ ^ 2
    rw [sum_comm] at g2
    --> g2 : … ≤ ∑ y ∈ H, ∑ x_1 ∈ P, (∑ j ∈ H, X i j x_1) / X i y x_1 * ‖∑ q ∈ P, x i y x_1 q • (a q) Ψ‖ ^ 2
    have g3 := sum_congr rfl fun j hj => hP.pair _ _ (or i hi j hj) (or i hi j hj) Ψ Ψ
    --> g3 : ∑ j ∈ H, ⟪∑ i_1 ∈ P, ∑ j_1 ∈ P, x i j i_1 j_1 • (c i_1) ((c j_1) Ψ), ∑ i_1 ∈ P, ∑ j_1 ∈ P, x i j i_1 j_1 • (c i_1) ((c j_1) Ψ)⟫ = ∑ j ∈ H, (2 * ∑ i_1 ∈ P, ∑ j_1 ∈ P, ⟪x i j i_1 j_1 • Ψ, x i j i_1 j_1 • Ψ⟫ - 4 * ∑ i_1 ∈ P, ⟪∑ j_1 ∈ P, x i j i_1 j_1 • (a j_1) Ψ, ∑ j_1 ∈ P, x i j i_1 j_1 • (a j_1) Ψ⟫ + ⟪∑ i_1 ∈ P, ∑ j_1 ∈ P, x i j i_1 j_1 • (a i_1) ((a j_1) Ψ), ∑ i_1 ∈ P, ∑ j_1 ∈ P, x i j i_1 j_1 • (a i_1) ((a j_1) Ψ)⟫)
    have g4 := sum_le_sum fun j (_ : j ∈ H) => wcs P (v := fun p => a p (∑ q ∈ P, x i j p q • a q Ψ)) (X0 i j) fun p hp => hP.le hp _
    --> g4 : ∑ i_1 ∈ H, ‖∑ i_2 ∈ P, (a i_2) (∑ q ∈ P, x i i_1 i_2 q • (a q) Ψ)‖ ^ 2 ≤ ∑ i_1 ∈ H, ∑ i_2 ∈ P, (∑ j ∈ P, X i i_1 j) / X i i_1 i_2 * ‖∑ q ∈ P, x i i_1 i_2 q • (a q) Ψ‖ ^ 2
    simp only [real_inner_self_eq_norm_sq, norm_smul, n, mul_one, Real.norm_eq_abs, sq_abs, sum_add_distrib, sum_sub_distrib, ← mul_sum, map_sum, map_smul] at g3 g4
    --> g3 : ∑ x_1 ∈ H, ‖∑ i_1 ∈ P, ∑ j ∈ P, x i x_1 i_1 j • (c i_1) ((c j) Ψ)‖ ^ 2 = 2 * ∑ i_1 ∈ H, ∑ x_1 ∈ P, ∑ x_2 ∈ P, x i i_1 x_1 x_2 ^ 2 - 4 * ∑ i_1 ∈ H, ∑ x_1 ∈ P, ‖∑ j ∈ P, x i i_1 x_1 j • (a j) Ψ‖ ^ 2 + ∑ x_1 ∈ H, ‖∑ i_1 ∈ P, ∑ j ∈ P, x i x_1 i_1 j • (a i_1) ((a j) Ψ)‖ ^ 2
    --> g4 : ∑ x_1 ∈ H, ‖∑ x_2 ∈ P, ∑ x_3 ∈ P, x i x_1 x_2 x_3 • (a x_2) ((a x_3) Ψ)‖ ^ 2 ≤ …
    simp only [sub_mul, add_mul, one_mul, mul_assoc, sum_add_distrib, sum_sub_distrib, ← mul_sum, ← sum_div]
    --> ⊢ 0 ≤ ‖(c i) Ψ‖ ^ 2 + (∑ x_1 ∈ H, ∑ x_2 ∈ P, ∑ q ∈ P, x i x_1 x_2 q * G2 a Ψ i x_1 x_2 q + (∑ i_1 ∈ H, ∑ i_2 ∈ P, ∑ q ∈ P, x i i_1 i_2 q ^ 2) / 2 + (∑ x_1 ∈ H, ∑ x_2 ∈ P, (∑ j ∈ H, X i j x_2) / X i x_1 x_2 * ‖∑ q ∈ P, x i x_1 x_2 q • (a q) Ψ‖ ^ 2 + 1 / 4 * ∑ i_1 ∈ H, ∑ i_2 ∈ P, (∑ p ∈ P, X i i_1 p) / X i i_1 i_2 * ‖∑ q ∈ P, x i i_1 i_2 q • (a q) Ψ‖ ^ 2 - ∑ x_1 ∈ H, ∑ x_2 ∈ P, ‖∑ q ∈ P, x i x_1 x_2 q • (a q) Ψ‖ ^ 2))
    linarith [(by positivity : 0 ≤ ∑ p ∈ P, ∑ q ∈ P, ‖∑ j ∈ H, x i j p q • c j Ψ‖ ^ 2)]
  refine (add_nonneg (sum_nonneg fun p hp => mul_nonneg (e0 p) (A p hp)) (sum_nonneg fun p hp => mul_nonneg (e0 p) (B p hp))).trans_eq ?_
  have z (u v w : ℕ → ℝ) (f g k : ℕ → ℕ → ℕ → ℝ) (E : ∀ i j p, k i j p = e p * f i j p + e i * g i j p) :
      ∑ p ∈ P, e p * (u p + v p + ∑ i ∈ H, ∑ j ∈ H, f i j p) + ∑ i ∈ H, e i * (w i + ∑ j ∈ H, ∑ p ∈ P, g i j p) =
      ∑ p ∈ P, e p * u p + ∑ i ∈ H, e i * w i + ∑ p ∈ P, e p * v p + ∑ i ∈ H, ∑ j ∈ H, ∑ p ∈ P, k i j p := by
    simp only [E, mul_add, sum_add_distrib, mul_sum, sum_comm (s := P) (t := H)]; /-> ⊢ ∑ x ∈ P, e x * u x + ∑ x ∈ P, e x * v x + ∑ x ∈ H, ∑ y ∈ H, ∑ x_1 ∈ P, e x_1 * f x y x_1 + (∑ x ∈ H, e x * w x + ∑ x ∈ H, ∑ x_1 ∈ H, ∑ i ∈ P, e x * g x x_1 i) = ∑ x ∈ P, e x * u x + ∑ x ∈ H, e x * w x + ∑ x ∈ P, e x * v x + (∑ x ∈ H, ∑ x_1 ∈ H, ∑ x_2 ∈ P, e x_2 * f x x_1 x_2 + ∑ x ∈ H, ∑ x_1 ∈ H, ∑ x_2 ∈ P, e x * g x x_1 x_2) -/ ring
  exact z _ _ _ _ _ _ fun i j p => by ring
end CAR
end

end
/-! ## Lin -/
section
open MeasureTheory Finset Numerics
open scoped ComplexConjugate RealInnerProductSpace
noncomputable section
section
variable {V : Type*} [SeminormedAddCommGroup V] [InnerProductSpace ℝ V]
def mv (n : ℕ) (A : ℕ → ℕ → ℝ) (t : ℕ → V) (p : ℕ) : V := ∑ r ∈ range n, A r p • t r
abbrev GG (a b : ℕ → V) : ℕ → ℕ → ℝ := fun p q => ⟪a p, b q⟫
theorem QF_mv (k n M u v) (t t' : ℕ → V) : QF k M (GG (mv n u t) (mv n v t')) = QF n (fun r s => ∑ p ∈ range k, u r p * ∑ q ∈ range k, v s q * M p q) (GG t t') := by
  simp only [QF, GG, mv, ip_sum, mul_sum, sum_mul]; rw [sum_22]; /-> ⊢ ∑ c ∈ range n, ∑ d ∈ range n, ∑ a ∈ range k, ∑ b ∈ range k, M a b * (u c a * v d b * ⟪t c, t' d⟫) = ∑ x ∈ range n, ∑ x_1 ∈ range n, ∑ x_2 ∈ range k, ∑ i ∈ range k, u x x_2 * (v x_1 i * M x_2 i) * ⟪t x, t' x_1⟫ -/ sring
theorem mv_ip (k n A) (t F : ℕ → V) : ∑ p ∈ range k, ⟪mv n A t p, F p⟫ = ∑ r ∈ range n, ⟪t r, ∑ p ∈ range k, A r p • F p⟫ := by
  simp only [mv, sum_inner, inner_sum, real_inner_smul_left, real_inner_smul_right]; /-> ⊢ ∑ p ∈ range k, ∑ x ∈ range n, A x p * ⟪t x, F p⟫ = ∑ x ∈ range n, ∑ x_1 ∈ range k, A x x_1 * ⟪t x, F x_1⟫ -/ exact sum_comm
theorem QF_gram (n) (s : Finset ℕ) (A : ℕ → ℕ → ℝ) (t : ℕ → V) : QF n (fun i j => ∑ l ∈ s, A i l * A j l) (GG t t) = ∑ l ∈ s, ‖mv n A t l‖ ^ 2 := by
  rw [QF_sum]; sc l; /-> l : ℕ;  hl : l ∈ s  ⊢ QF n (fun i j => A i l * A j l) (GG t t) = ‖mv n A t l‖ ^ 2 -/ rw [QF_vec, real_inner_self_eq_norm_sq, mv]
theorem MM.eq {n m k A al ah B bl bh} (X : MM n m k A al ah B bl bh) (i) (a : i < n) (j) (b : j < m) : X.C i j = ∑ l ∈ range k, A i l * B j l := by
  rw [X.C_eq]; refine sum_rng (min_le_of_left_le (X.za i a).1) fun l c d => ?_
  --> l : ℕ;  c : l < k;  d : ¬(max (al i) (bl j) ≤ l ∧ l < min (ah i) (bh j))  ⊢ A i l * B j l = 0
  rcases (X.za i a).2 l c with u | u; swap; /-> u : A i l = 0 -/ · simp [u]
  --> u : al i ≤ l ∧ l < ah i
  rcases X.zb j b l c with v | v; /-> v : bl j ≤ l ∧ l < bh j -/ exacts [by omega, by simp [v]]
theorem Gr.eq {n k zl zh lo hc hi c d B A C} (R : Gr n k zl zh lo hc hi c d B A C) (t : ℕ → V) :
    QF n R.G (GG t t) = QF k B (GG (mv n c t) (mv n c t)) + (QF k C (GG (mv n d t) (mv n d t)) - 2 * QF k A (GG (mv n d t) (mv n c t))) := by
  simp only [QF_mv]; rw [← QF_mul, ← QF_sub, ← QF_add]; refine QF_congr (fun r a s b => ?_) _
  --> r : ℕ;  a : r < n;  s : ℕ;  b : s < n
  --> ⊢ R.G r s = ∑ p ∈ range k, c r p * ∑ q ∈ range k, c s q * B p q + (∑ p ∈ range k, d r p * ∑ q ∈ range k, d s q * C p q - 2 * ∑ p ∈ range k, d r p * ∑ q ∈ range k, c s q * A p q)
  rw [R.G_eq, R.G1.eq r a s b, R.G2.eq r a s b, mul_sum, ← sum_sub_distrib]; congr 1 <;> sc p
  --> p : ℕ;  hp : p < k  ⊢ c r p * R.Y1.C s p = c r p * ∑ q ∈ range k, c s q * B p q
  · rw [R.Y1.eq s b p hp]
  --> p : ℕ;  hp : p < k
  --> ⊢ d r p * R.y s p = d r p * ∑ q ∈ range k, d s q * C p q - 2 * (d r p * ∑ q ∈ range k, c s q * A p q)
  · rw [R.y_eq, R.Y2.eq s b p hp, R.Y3.eq s b p hp]; /-> ⊢ d r p * (∑ l ∈ range k, d s l * C p l - 2 * ∑ l ∈ range k, c s l * A p l) = … -/ ring
theorem frob {n} {E : ℕ → ℕ → ℝ} {u : ℕ → ℝ} (p : ∀ i, 0 < u i) (h : ∑ i ∈ range n, ∑ j ∈ range n, (E i j / (u i * u j)) ^ 2 ≤ 1) (a : ℕ → V) : QF n E (GG a a) ≤ ∑ i ∈ range n, u i ^ 2 * ‖a i‖ ^ 2 := by
  have := sum_mul_sq_le_sq_mul_sq (range n ×ˢ range n) (fun z => E z.1 z.2 / (u z.1 * u z.2)) fun z => u z.1 * u z.2 * ⟪a z.1, a z.2⟫
  --> this : (∑ i ∈ range n ×ˢ range n, E i.1 i.2 / (u i.1 * u i.2) * (u i.1 * u i.2 * ⟪a i.1, a i.2⟫)) ^ 2 ≤ (∑ i ∈ range n ×ˢ range n, (E i.1 i.2 / (u i.1 * u i.2)) ^ 2) * ∑ i ∈ range n ×ˢ range n, (u i.1 * u i.2 * ⟪a i.1, a i.2⟫) ^ 2
  simp only [sum_product, ← mul_assoc (_ / _) (_ * _), fun i j x => div_mul_cancel₀ x (mul_pos (p i) (p j)).ne'] at this
  --> this : (∑ x ∈ range n, ∑ x_1 ∈ range n, E x x_1 * ⟪a x, a x_1⟫) ^ 2 ≤ (∑ x ∈ range n, ∑ x_1 ∈ range n, (E x x_1 / (u x * u x_1)) ^ 2) * ∑ x ∈ range n, ∑ x_1 ∈ range n, (u x * u x_1 * ⟪a x, a x_1⟫) ^ 2
  refine le_of_sq_le_sq (this.trans ?_) (by positivity)
  --> ⊢ (∑ x ∈ range n, ∑ x_1 ∈ range n, (E x x_1 / (u x * u x_1)) ^ 2) * ∑ x ∈ range n, ∑ x_1 ∈ range n, (u x * u x_1 * ⟪a x, a x_1⟫) ^ 2 ≤ (∑ i ∈ range n, u i ^ 2 * ‖a i‖ ^ 2) ^ 2
  grw [h]; rw [one_mul, sq, sum_mul_sum]; sc i j; rw [mul_pow, ← sq_abs ⟪_, _⟫]; grw [abs_real_inner_le_norm]; /-> i : ℕ;  hi : i < n;  j : ℕ;  hj : j < n  ⊢ (u i * u j) ^ 2 * (‖a i‖ * ‖a j‖) ^ 2 ≤ u i ^ 2 * ‖a i‖ ^ 2 * (u j ^ 2 * ‖a j‖ ^ 2) -/ linarith
end
def cb (n : ℕ) (u : ℕ → DS) (a : ℕ → ℂ) : DS := ∑ p ∈ range n, a p • u p
theorem ME.qf {V n} {u v : ℕ → DS} {M : ℕ → ℕ → ℝ} (h : ∀ p < n, ∀ q < n, ME V (u p) (v q) (M p q)) (a b) : HI (fun x => V x * ⟪(cb n u a).f x, (cb n v b).f x⟫) (QF n M (GG a b)) := by
  simp only [cb, DS.f_sum, sum_inner]; simp only [inner_sum, mul_sum]
  --> ⊢ HI (fun x => ∑ x_1 ∈ range n, ∑ i ∈ range n, V x * ⟪(a x_1 • u x_1).f x, (b i • v i).f x⟫) (QF n M (GG a b))
  exact HI.sum _ fun p hp => HI.sum _ fun q hq => (HI.mul (h p (mem_range.1 hp) q (mem_range.1 hq)) (conj (a p) * b q)).re.cg (fun x => by simp; ring) (by simp [GG]; /-> p : ℕ;  hp : p ∈ range n;  q : ℕ;  hq : q ∈ range n  ⊢ M p q * ((b q).re * (a p).re + (b q).im * (a p).im) = ((a p).re * (b q).re + (a p).im * (b q).im) * M p q -/ ring)
theorem cb_ip (n u a f) : ⟪cb n u a, f⟫ = ∑ p ∈ range n, ⟪a p, inner ℂ (u p) f⟫ := by
  rw [cb, sum_inner]; sc p; rw [DS.re_eq, inner_smul_left]; /-> p : ℕ;  hp : p < n  ⊢ ((starRingEnd ℂ) (a p) * inner ℂ (u p) f).re = ⟪a p, inner ℂ (u p) f⟫ -/ simp [mul_comm]
theorem cb_cb {n} {u v : ℕ → DS} {M : ℕ → ℕ → ℝ} (h : ∀ p < n, ∀ q < n, inner ℂ (u p) (v q) = M p q) (a b) : ⟪cb n u a, cb n v b⟫ = QF n M (GG a b) := DS.ipq h a b
theorem DS.hir (a b : DS) : HI (fun x => ⟪a.f x, b.f x⟫) ⟪a, b⟫ := (a.hi b).re.cg (by simp [mul_comm]) rfl
theorem gv_sc {f g : ℕ → ℝ} {c} (h : ∀ j, g j = if j = 3 then c * f j else f j) (x) : gv g x = c * gv f x := by simp [gv, Gs, h, mul_assoc]
theorem pv_sc {f g : ℕ → ℕ → ℝ} {c} (h : ∀ t j, g t j = if j = 3 then c * f t j else f t j) (n x) : pv n g x = c * pv n f x := by simp only [pv_gv, fun t => gv_sc (h t), mul_sum]
end

end
/-! ## Two -/
section
open Finset Numerics
open scoped RealInnerProductSpace
noncomputable section
theorem sum_22' {α β γ δ M : Type*} [AddCommMonoid M] {s : Finset α} {t : Finset β} {u : Finset γ} {v : γ → Finset δ} {f : α → β → γ → δ → M} :
    ∑ a ∈ s, ∑ b ∈ t, ∑ c ∈ u, ∑ d ∈ v c, f a b c d = ∑ c ∈ u, ∑ d ∈ v c, ∑ a ∈ s, ∑ b ∈ t, f a b c d := by rw [sum_rot]; sc c; /-> c : γ;  hc : c ∈ u  ⊢ ∑ a ∈ s, ∑ b ∈ t, ∑ d ∈ v c, f a b c d = ∑ d ∈ v c, ∑ a ∈ s, ∑ b ∈ t, f a b c d -/ exact sum_rot
namespace T2
variable {V : Type*} [SeminormedAddCommGroup V] [InnerProductSpace ℝ V]
variable {no n nq wd : ℕ} {cls : ℕ → ℕ} {bl bu : ℕ → ℕ → ℕ → ℕ} {p1 p2 : ℕ → ℕ} {U : ℕ → ℕ → ℕ → ℕ → ℝ} (T : T2 no n nq wd cls bl bu p1 p2 U)
theorem e0 (p) : 0 < T.ep p := T.ep_eq p ▸ pos_pos _
theorem t0 {i j p q} (h : ¬(bl i j p ≤ q ∧ q < bu i j p)) : T.t i j p q = 0 := by rw [T.t_eq, if_neg h]
variable (hU : ∀ i < no, ∀ j < i, ∀ p ∈ Ico no n, ∀ q ∈ Ico no n, ¬(bl i j p ≤ q ∧ q < bu i j p) → U i j p q = 0)
variable {a c : ℕ → V →ₗ[ℝ] V} (h : CAR (range n) a c) (hn : no ≤ n) {Ψ : V} (nm : ‖Ψ‖ = 1)
include hU in
theorem tt {i j p q} (hi : i < no) (hj : j < i) (hp : p ∈ Ico no n) (hq : q ∈ Ico no n) : T.t i j p q = (U i j p q - U i j q p) / (2 * (T.ep i + T.ep j + T.ep p + T.ep q)) := by
  rw [T.t_eq]; split_ifs with k; /-> k : bl i j p ≤ q ∧ q < bu i j p  ⊢ … = (U i j p q - U i j q p) / (2 * (T.ep i + T.ep j + T.ep p + T.ep q)) -/ · rfl
  --> k : ¬(bl i j p ≤ q ∧ q < bu i j p)
  --> ⊢ 0 = (U i j p q - U i j q p) / (2 * (T.ep i + T.ep j + T.ep p + T.ep q))
  rw [hU i hi j hj p hp q hq k, hU i hi j hj q hq p hp fun l => by have := (T.mask i hi j hj q hq).2.2 p (mem_Ico.2 l); omega]; /-> ⊢ 0 = (0 - 0) / (2 * (T.ep i + T.ep j + T.ep p + T.ep q)) -/ simp
include hU in
theorem ta {i j p q} (hi : i < no) (hj : j < i) (hp : p ∈ Ico no n) (hq : q ∈ Ico no n) : T.t i j q p = -T.t i j p q := by
  rw [T.tt hU hi hj hp hq, T.tt hU hi hj hq hp]; /-> ⊢ (U i j q p - U i j p q) / (2 * (T.ep i + T.ep j + T.ep q + T.ep p)) = -((U i j p q - U i j q p) / (2 * (T.ep i + T.ep j + T.ep p + T.ep q))) -/ ring
theorem sP : Ico no n ⊆ range n := fun _ h => mem_range.2 (mem_Ico.1 h).2
include h hn nm
include hU in
theorem pp : 0 ≤ ∑ p ∈ Ico no n, T.ep p * ‖a p Ψ‖ ^ 2 + ∑ i ∈ range no, T.ep i * ‖c i Ψ‖ ^ 2 +
    ∑ i ∈ range no, ∑ j ∈ range i, ∑ k ∈ range no, ∑ l ∈ range k, T.E4 i j k l * G2 a Ψ i j k l +
    (∑ i ∈ range no, ∑ j ∈ range i, ∑ p ∈ Ico no n, ∑ q ∈ Ico no n, U i j p q * G2 a Ψ i j p q + T.c2 + ∑ p ∈ Ico no n, ∑ q ∈ Ico no n, T.P1 p q * G1 a Ψ p q) := by
  obtain ⟨x, hx⟩ : ∃ x : ℕ → ℕ → ℕ → ℕ → ℝ, ∀ i j p q, x i j p q = (if j < i then T.t i j p q else 0) - if i < j then T.t j i p q else 0 := ⟨_, fun _ _ _ _ => rfl⟩
  have x0 (i p q) : x i i p q = 0 := by simp [hx]
  have x1 {i j} (k : j < i) (p q) : x i j p q = T.t i j p q ∧ x j i p q = -T.t i j p q := by simp [hx, k, k.not_gt]
  refine (h.t2 (range_subset_range.2 hn) (sP (no := no)) (by grind) x (by simp [hx]) (fun i hi j hj p hp q hq => ?_) (fun p => (T.e0 p).le) (X := T.X) (by simp [T.X_eq, T.lg_eq, pos_pos]) nm).trans_eq
    (congrArg₂ _ (congrArg _ ?_) ?_)
  --> i : ℕ;  hi : i ∈ range no;  j : ℕ;  hj : j ∈ range no;  p : ℕ;  hp : p ∈ Ico no n;  q : ℕ
  --> hq : q ∈ Ico no n  ⊢ x i j q p = -x i j p q
  · rcases lt_trichotomy i j with k | rfl | k
    --> k : i < j
    · rw [(x1 k _ _).2, (x1 k _ _).2, T.ta hU (mem_range.1 hj) k hp hq]
    --> hj : i ∈ range no  ⊢ x i i q p = -x i i p q
    · simp [x0]
    --> k : j < i
    · rw [(x1 k _ _).1, (x1 k _ _).1, T.ta hU (mem_range.1 hi) k hp hq]
  --> ⊢ ∑ p ∈ Ico no n, T.ep p * ∑ q ∈ Ico no n, ‖∑ i ∈ range no, ∑ j ∈ range no, x i j p q • (a i) ((a j) Ψ)‖ ^ 2 / 4 = …
  · have e (p q) : ‖∑ i ∈ range no, ∑ j ∈ range no, x i j p q • a i (a j Ψ)‖ ^ 2 / 4 = ∑ i ∈ range no, ∑ j ∈ range i, ∑ k ∈ range no, ∑ l ∈ range k, T.t i j p q * T.t k l p q * G2 a Ψ i j k l := by
      rw [show ∑ i ∈ range no, ∑ j ∈ range no, x i j p q • a i (a j Ψ) = (2 : ℝ) • ∑ i ∈ range no, ∑ j ∈ range i, T.t i j p q • a i (a j Ψ) by
        rw [sum_tri _ _ (by simp [x0])]; simp only [smul_sum]; sc i j; rw [h.aa j i]; simp [x1 hj, two_smul], norm_smul, mul_pow, ← real_inner_self_eq_norm_sq (∑ _ ∈ _, _)]
      --> ⊢ ‖2‖ ^ 2 * ⟪∑ x ∈ range no, ∑ j ∈ range x, T.t x j p q • (a x) ((a j) Ψ), ∑ x ∈ range no, ∑ j ∈ range x, T.t x j p q • (a x) ((a j) Ψ)⟫ / 4 = …
      simp only [sum_inner]; simp only [inner_sum, real_inner_smul_left, real_inner_smul_right, mul_sum, sum_div, Real.norm_two, G2]; /-> ⊢ ∑ x ∈ range no, ∑ x_1 ∈ range x, ∑ x_2 ∈ range no, ∑ i ∈ range x_2, 2 ^ 2 * (T.t x_2 i p q * (T.t x x_1 p q * ⟪(a x) ((a x_1) Ψ), (a x_2) ((a i) Ψ)⟫)) / 4 = ∑ i ∈ range no, ∑ j ∈ range i, ∑ k ∈ range no, ∑ l ∈ range k, T.t i j p q * T.t k l p q * ⟪(a i) ((a j) Ψ), (a k) ((a l) Ψ)⟫ -/ sring
    simp only [e, mul_sum]; rw [sum_22']; sc i j; rw [sum_22']; sc k l
    --> i : ℕ;  hi : i < no;  j : ℕ;  hj : j < i;  k : ℕ;  hk : k < no;  l : ℕ;  hl : l < k
    --> ⊢ ∑ a_1 ∈ Ico no n, ∑ b ∈ Ico no n, T.ep a_1 * (T.t i j a_1 b * T.t k l a_1 b * G2 a Ψ i j k l) = T.E4 i j k l * G2 a Ψ i j k l
    rw [T.E4_eq, sum_mul]; sc p
    --> p : ℕ;  hp : p ∈ Ico no n
    --> ⊢ ∑ b ∈ Ico no n, T.ep p * (T.t i j p b * T.t k l p b * G2 a Ψ i j k l) = (T.ep p * ∑ b ∈ Ico (max (bl i j p) (bl k l p)) (min (bu i j p) (bu k l p)), T.t i j p b * T.t k l p b) * G2 a Ψ i j k l
    have := T.mask i hi j hj p hp
    --> this : no ≤ bl i j p ∧ bu i j p ≤ n ∧ ∀ b ∈ Ico (bl i j p) (bu i j p), bl i j b ≤ p ∧ p < bu i j b ∧ cls b = cls (bl i j p)
    rw [sum_sub' (m := no) (n := n) (le_max_of_le_left this.1) (min_le_of_left_le this.2.1) fun q _ z => by
      --> q : ℕ;  x✝ : q ∈ Ico no n;  z : ¬(max (bl i j p) (bl k l p) ≤ q ∧ q < min (bu i j p) (bu k l p))
      --> ⊢ T.t i j p q * T.t k l p q = 0
      by_cases y : bl i j p ≤ q ∧ q < bu i j p; exacts [mul_eq_zero_of_right _ (T.t0 (by omega)), mul_eq_zero_of_left (T.t0 y) _], mul_sum, sum_mul]; /-> ⊢ … = ∑ i_1 ∈ Ico no n, T.ep p * (T.t i j p i_1 * T.t k l p i_1) * G2 a Ψ i j k l -/ sring
  --> ⊢ ∑ i ∈ range no, ∑ j ∈ range no, ∑ p ∈ Ico no n, ((T.ep p + T.ep i) * ∑ q ∈ Ico no n, x i j p q * G2 a Ψ i j p q + T.ep i / 2 * ∑ q ∈ Ico no n, x i j p q ^ 2 + (((T.ep p + T.ep i) * ∑ j ∈ range no, T.X i j p) / T.X i j p + (T.ep i / 4 * ∑ p ∈ Ico no n, T.X i j p) / T.X i j p - T.ep p / 2 - T.ep i) * ‖∑ q ∈ Ico no n, x i j p q • (a q) Ψ‖ ^ 2) = … + …
  · rw [sum_tri _ _ (by simp [x0]), T.c2_eq]
    conv_rhs => rhs; simp only [T.P1_eq, sum_mul]; rw [sum_22']
    rw [← sum_add_distrib, ← sum_add_distrib]; sc i; rw [← sum_add_distrib, ← sum_add_distrib]; sc j
    --> i : ℕ;  hi : i < no;  j : ℕ;  hj : j < i  ⊢ (long)
    have m := T.mask i hi j hj
    --> m : ∀ a ∈ Ico no n, no ≤ bl i j a ∧ bu i j a ≤ n ∧ ∀ b ∈ Ico (bl i j a) (bu i j a), bl i j b ≤ a ∧ a < bu i j b ∧ cls b = cls (bl i j a)
    --> ⊢ (long)
    trans ∑ p ∈ Ico no n, ((2 * T.ep p + T.ep i + T.ep j) * ∑ q ∈ Ico no n, T.t i j p q * G2 a Ψ i j p q + (T.ep i + T.ep j) / 2 * ∑ q ∈ Ico no n, T.t i j p q ^ 2 + T.lam i j p * ‖∑ q ∈ Ico no n, T.t i j p q • a q Ψ‖ ^ 2)
    · rw [← sum_add_distrib]; sc p
      --> p : ℕ;  hp : p ∈ Ico no n  ⊢ (long)
      simp only [x1 hj, h.l Ψ i j, neg_mul_neg, neg_sq, neg_smul, sum_neg_distrib, norm_neg, T.lam_eq, T.la_eq, T.X1_eq, T.X2_eq]; ring
    simp only [sum_add_distrib]; refine congrArg₂ _ (congrArg₂ _ ?_ ?_) ?_
    --> ⊢ ∑ x ∈ Ico no n, (2 * T.ep x + T.ep i + T.ep j) * ∑ q ∈ Ico no n, T.t i j x q * G2 a Ψ i j x q = …
    · simp only [mul_sum]; refine sum_symm fun p hp q hq => ?_
      --> p : ℕ;  hp : p ∈ Ico no n;  q : ℕ;  hq : q ∈ Ico no n
      --> ⊢ (2 * T.ep p + T.ep i + T.ep j) * (T.t i j p q * G2 a Ψ i j p q) + (2 * T.ep q + T.ep i + T.ep j) * (T.t i j q p * G2 a Ψ i j q p) = U i j p q * G2 a Ψ i j p q + U i j q p * G2 a Ψ i j q p
      rw [T.ta hU hi hj hp hq, T.tt hU hi hj hp hq, h.r Ψ i j p q]
      --> ⊢ (2 * T.ep p + T.ep i + T.ep j) * ((U i j p q - U i j q p) / (2 * (T.ep i + T.ep j + T.ep p + T.ep q)) * G2 a Ψ i j p q) + (2 * T.ep q + T.ep i + T.ep j) * (-((U i j p q - U i j q p) / (2 * (T.ep i + T.ep j + T.ep p + T.ep q))) * -G2 a Ψ i j p q) = U i j p q * G2 a Ψ i j p q + U i j q p * -G2 a Ψ i j p q
      have := T.e0 i; have := T.e0 j; have := T.e0 p; have := T.e0 q; field_simp; /-> this✝² : 0 < T.ep i;  this✝¹ : 0 < T.ep j;  this✝ : 0 < T.ep p;  this : 0 < T.ep q  ⊢ (U i j p q - U i j q p) * G2 a Ψ i j p q * (2 * T.ep p + T.ep i + T.ep j + (2 * T.ep q + T.ep i + T.ep j)) = 2 * (T.ep i + T.ep j + T.ep p + T.ep q) * G2 a Ψ i j p q * (U i j p q + -U i j q p) -/ ring
    --> ⊢ ∑ x ∈ Ico no n, (T.ep i + T.ep j) / 2 * ∑ q ∈ Ico no n, T.t i j x q ^ 2 = (T.ep i + T.ep j) / 2 * ∑ a ∈ Ico no n, ∑ b ∈ Ico (bl i j a) (bu i j a), T.t i j a b ^ 2
    · rw [mul_sum]; sc p; /-> p : ℕ;  hp : p ∈ Ico no n  ⊢ (T.ep i + T.ep j) / 2 * ∑ q ∈ Ico no n, T.t i j p q ^ 2 = (T.ep i + T.ep j) / 2 * ∑ b ∈ Ico (bl i j p) (bu i j p), T.t i j p b ^ 2 -/ rw [sum_sub' (m p hp).1 (m p hp).2.1 fun q _ z => by simp [T.t0 z]]
    --> ⊢ ∑ x ∈ Ico no n, T.lam i j x * ‖∑ q ∈ Ico no n, T.t i j x q • (a q) Ψ‖ ^ 2 = ∑ a_1 ∈ Ico no n, ∑ b ∈ Ico no n, ∑ i_1 ∈ Ico (bl i j a_1) (bu i j a_1), T.lam i j i_1 * (T.t i j a_1 i_1 * T.t i j b i_1) * G1 a Ψ a_1 b
    · simp only [G1_sq, mul_sum]; rw [← sum_rot]; sc p q
      --> p : ℕ;  hp : p ∈ Ico no n;  q : ℕ;  hq : q ∈ Ico no n
      --> ⊢ ∑ c ∈ Ico no n, T.lam i j c * (T.t i j c p * T.t i j c q * G1 a Ψ p q) = ∑ i_1 ∈ Ico (bl i j p) (bu i j p), T.lam i j i_1 * (T.t i j p i_1 * T.t i j q i_1) * G1 a Ψ p q
      rw [sum_sub' (m p hp).1 (m p hp).2.1 fun q _ z => by simp [T.t0 z]]; sc r
      --> r : ℕ;  hr : r ∈ Ico no n
      --> ⊢ T.lam i j r * (T.t i j r p * T.t i j r q * G1 a Ψ p q) = T.lam i j r * (T.t i j p r * T.t i j q r) * G1 a Ψ p q
      rw [T.ta hU hi hj hp hr, T.ta hU hi hj hq hr]; /-> ⊢ T.lam i j r * (-T.t i j p r * -T.t i j q r * G1 a Ψ p q) = … -/ ring
theorem hhhh : 2 * ∑ i ∈ range no, ∑ j ∈ range no, T.OA i j i j - QF no (fun j l => 4 * ∑ i ∈ range no, T.OA i j i l) (G1 c Ψ) - ∑ i ∈ range no, (∑ j ∈ range no, pos (T.d_ i j)) * ‖c i Ψ‖ ^ 2 ≤
    ∑ i ∈ range no, ∑ j ∈ range i, ∑ k ∈ range no, ∑ l ∈ range no, U i j k l * G2 a Ψ i j k l - ∑ i ∈ range no, ∑ j ∈ range i, ∑ k ∈ range no, ∑ l ∈ range k, T.E4 i j k l * G2 a Ψ i j k l := by
  have hH := h.swap.mono (range_subset_range.2 hn)
  --> hH : CAR (range no) c a
  refine le_of_le_of_eq ?_ ((hH.ten T.OA (by intros; simp only [T.OA_eq]; ring) (by intros; simp only [T.OA_eq]; ring) Ψ Ψ).symm.trans ?_)
  --> ⊢ … ≤ 2 * ∑ i ∈ range no, ∑ j ∈ range no, T.OA i j i j * ⟪Ψ, Ψ⟫ - 4 * ∑ i ∈ range no, ∑ j ∈ range no, ∑ l ∈ range no, T.OA i j i l * ⟪(c l) Ψ, (c j) Ψ⟫ + ∑ i ∈ range no, ∑ j ∈ range no, ∑ k ∈ range no, ∑ l ∈ range no, T.OA i j k l * ⟪(c k) ((c l) Ψ), (c i) ((c j) Ψ)⟫
  · have p := psd_vec T.hh fun p => c (p / no) (c (p % no) Ψ)
    --> p : 0 ≤ QF (no * no) (fun p q => T.OA (p / no) (p % no) (q / no) (q % no) + kd p q * ((pos (T.d_ (p / no) (p % no)) + pos (T.d_ (p % no) (p / no))) / 2)) fun p q => ⟪(c (p / no)) ((c (p % no)) Ψ), (c (q / no)) ((c (q % no)) Ψ)⟫
    rw [QF_add, QF_kd, sum_div_mod no no fun i j => (pos (T.d_ i j) + pos (T.d_ j i)) / 2 * ⟪c i (c j Ψ), c i (c j Ψ)⟫, QF,
      sum_div_mod no no fun i j => ∑ q ∈ range (no * no), T.OA i j (q / no) (q % no) * ⟪c i (c j Ψ), c (q / no) (c (q % no) Ψ)⟫] at p
    --> p : 0 ≤ ∑ i ∈ range no, ∑ j ∈ range no, ∑ q ∈ range (no * no), T.OA i j (q / no) (q % no) * ⟪(c i) ((c j) Ψ), (c (q / no)) ((c (q % no)) Ψ)⟫ + ∑ i ∈ range no, ∑ j ∈ range no, (pos (T.d_ i j) + pos (T.d_ j i)) / 2 * ⟪(c i) ((c j) Ψ), (c i) ((c j) Ψ)⟫
    have e (i j) := (sum_div_mod no no fun k l => T.OA i j k l * ⟪c i (c j Ψ), c k (c l Ψ)⟫).trans (sum_congr rfl fun k _ => sum_congr rfl fun l _ => congrArg _ (real_inner_comm ..))
    --> e : ∀ (i j : ℕ), ∑ p ∈ range (no * no), T.OA i j (p / no) (p % no) * ⟪(c i) ((c j) Ψ), (c (p / no)) ((c (p % no)) Ψ)⟫ = ∑ k ∈ range no, ∑ l ∈ range no, T.OA i j k l * ⟪(c k) ((c l) Ψ), (c i) ((c j) Ψ)⟫
    simp only [e] at p
    --> p : 0 ≤ ∑ x ∈ range no, ∑ x_1 ∈ range no, ∑ k ∈ range no, ∑ l ∈ range no, T.OA x x_1 k l * ⟪(c k) ((c l) Ψ), (c x) ((c x_1) Ψ)⟫ + …
    have q : ∑ i ∈ range no, ∑ j ∈ range no, (pos (T.d_ i j) + pos (T.d_ j i)) / 2 * ⟪c i (c j Ψ), c i (c j Ψ)⟫ ≤ ∑ i ∈ range no, (∑ j ∈ range no, pos (T.d_ i j)) * ‖c i Ψ‖ ^ 2 := by
      rw [sum_symm (g := fun i j => pos (T.d_ i j) * ‖c j (c i Ψ)‖ ^ 2) fun i _ j _ => by rw [h.cc j i]; simp; /-> i : ℕ;  x✝¹ : i ∈ range no;  j : ℕ;  x✝ : j ∈ range no  ⊢ … * ‖(c i) ((c j) Ψ)‖ ^ 2 + (pos (T.d_ j i) + pos (T.d_ i j)) / 2 * ‖(c i) ((c j) Ψ)‖ ^ 2 = pos (T.d_ i j) * ‖(c i) ((c j) Ψ)‖ ^ 2 + pos (T.d_ j i) * ‖(c i) ((c j) Ψ)‖ ^ 2 -/ ring]
      --> ⊢ ∑ p ∈ range no, ∑ q ∈ range no, pos (T.d_ p q) * ‖(c q) ((c p) Ψ)‖ ^ 2 ≤ …
      simp only [sum_mul]; sc i j; have := pos_pos (T.d_ i j); /-> i : ℕ;  hi : i < no;  j : ℕ;  hj : j < no;  this : 0 < pos (T.d_ i j)  ⊢ pos (T.d_ i j) * ‖(c j) ((c i) Ψ)‖ ^ 2 ≤ pos (T.d_ i j) * ‖(c i) Ψ‖ ^ 2 -/ grw [hH.le (mem_range.2 hj)]
    have r : QF no (fun j l => ∑ i ∈ range no, T.OA i j i l) (G1 c Ψ) = ∑ i ∈ range no, ∑ j ∈ range no, ∑ l ∈ range no, T.OA i j i l * ⟪c l Ψ, c j Ψ⟫ := by
      rw [QF_sum]; unfold QF; sc i j l; /-> i : ℕ;  hi : i < no;  j : ℕ;  hj : j < no;  l : ℕ;  hl : l < no  ⊢ (fun j => T.OA i j i) j l * G1 c Ψ j l = T.OA i j i l * ⟪(c l) Ψ, (c j) Ψ⟫ -/ rw [G1_symm, G1]
    rw [QF_mul, r, real_inner_self_eq_norm_sq Ψ, nm]; simp only [one_pow, mul_one]; /-> ⊢ … - … - ∑ i ∈ range no, (∑ j ∈ range no, pos (T.d_ i j)) * ‖(c i) Ψ‖ ^ 2 ≤ 2 * ∑ i ∈ range no, ∑ j ∈ range no, T.OA i j i j - 4 * ∑ i ∈ range no, ∑ j ∈ range no, ∑ l ∈ range no, T.OA i j i l * ⟪(c l) Ψ, (c j) Ψ⟫ + … -/ linarith
  --> ⊢ ∑ i ∈ range no, ∑ j ∈ range no, ∑ k ∈ range no, ∑ l ∈ range no, T.OA i j k l * ⟪(a i) ((a j) Ψ), (a k) ((a l) Ψ)⟫ = …
  · trans ∑ i ∈ range no, ∑ j ∈ range no, ∑ k ∈ range no, ∑ l ∈ range no, T.O i j k l * ⟪a i (a j Ψ), a k (a l Ψ)⟫
    --> ⊢ … = ∑ i ∈ range no, ∑ j ∈ range no, ∑ k ∈ range no, ∑ l ∈ range no, T.O i j k l * ⟪(a i) ((a j) Ψ), (a k) ((a l) Ψ)⟫
    · refine sum_symm fun i hi j hj => ?_; simp only [← sum_add_distrib]; refine sum_symm fun k hk l hl => ?_
      --> i : ℕ;  hi : i ∈ range no;  j : ℕ;  hj : j ∈ range no;  k : ℕ;  hk : k ∈ range no;  l : ℕ
      --> hl : l ∈ range no
      --> ⊢ … + T.OA j i k l * ⟪(a j) ((a i) Ψ), (a k) ((a l) Ψ)⟫ + (T.OA i j l k * ⟪(a i) ((a j) Ψ), (a l) ((a k) Ψ)⟫ + T.OA j i l k * ⟪(a j) ((a i) Ψ), (a l) ((a k) Ψ)⟫) = … + T.O j i k l * ⟪(a j) ((a i) Ψ), (a k) ((a l) Ψ)⟫ + (T.O i j l k * ⟪(a i) ((a j) Ψ), (a l) ((a k) Ψ)⟫ + T.O j i l k * ⟪(a j) ((a i) Ψ), (a l) ((a k) Ψ)⟫)
      rw [h.aa j i, h.aa l k]; simp only [inner_neg_left, inner_neg_right, T.OA_eq]; ring
    --> ⊢ ∑ i ∈ range no, ∑ j ∈ range no, ∑ k ∈ range no, ∑ l ∈ range no, T.O i j k l * ⟪(a i) ((a j) Ψ), (a k) ((a l) Ψ)⟫ = …
    rw [← sum_sub_distrib]; sc i; rw [← sum_sub_distrib, ← sum_lt hi.le]; sc j
    --> i : ℕ;  hi : i < no;  j : ℕ;  hj : j < no  ⊢ … = if j < i then … - … else 0
    simp only [T.O_eq]; split_ifs; swap; /-> h✝ : ¬j < i  ⊢ ∑ x ∈ range no, ∑ x_1 ∈ range no, 0 * ⟪(a i) ((a j) Ψ), (a x) ((a x_1) Ψ)⟫ = 0 -/ · simp
    --> h✝ : j < i
    --> ⊢ ∑ x ∈ range no, ∑ x_1 ∈ range no, (U i j x x_1 - if x_1 < x then T.E4 i j x x_1 else 0) * ⟪(a i) ((a j) Ψ), (a x) ((a x_1) Ψ)⟫ = …
    rw [← sum_sub_distrib]; sc k; /-> k : ℕ;  hk : k < no  ⊢ ∑ x ∈ range no, (U i j k x - if x < k then T.E4 i j k x else 0) * ⟪(a i) ((a j) Ψ), (a k) ((a x) Ψ)⟫ = … - … -/ simp only [sub_mul, sum_sub_distrib, ite_mul, zero_mul, sum_lt hk.le, G2]
omit nm in
theorem phhh : ∑ i ∈ range no, ∑ p ∈ Ico no n, T.Mx i p * G1 a Ψ i p - ∑ i ∈ range no, T.d3 i * ‖c i Ψ‖ ^ 2 - ∑ p ∈ Ico no n, ∑ q ∈ Ico no n, T.P2 p q * G1 a Ψ p q ≤
    ∑ i ∈ range no, ∑ j ∈ range i, ∑ k ∈ range T.nk, ∑ p ∈ Ico no n, T.f i j k p * G2 a Ψ i j p k := by
  simp only [T.Mx_eq, T.d3_eq, T.P2_eq, sum_mul]
  rw [sum_22', sum_22' (s := Ico no n), sum_comm (f := fun _ i => ∑ j ∈ range i, _), ← sum_sub_distrib, ← sum_sub_distrib]; sc i
  --> i : ℕ;  hi : i < no  ⊢ (long)
  rw [sum_comm (t := range i), ← sum_sub_distrib, ← sum_sub_distrib]; sc j
  --> j : ℕ;  hj : j < i
  --> ⊢ ∑ a_1 ∈ range no, ∑ b ∈ Ico no n, ∑ i_1 ∈ range T.nk, (kd i a_1 * kd i_1 j - kd j a_1 * kd i_1 i) * T.f i j i_1 b * G1 a Ψ a_1 b - ∑ x ∈ range no, ∑ i_1 ∈ range T.nk, (kd i_1 x * (pos (T.y_ i j i_1) / 2) + kd (if T.fl i j = 0 then i else j) x * T.w2 i j i_1) * ‖(c x) Ψ‖ ^ 2 - ∑ a_1 ∈ Ico no n, ∑ b ∈ Ico no n, ∑ i_1 ∈ range T.nk, T.w1 i j i_1 * (T.f i j i_1 a_1 * T.f i j i_1 b) * G1 a Ψ a_1 b ≤ …
  rw [sum_rot, sum_rot (s := Ico no n), sum_comm (t := range T.nk), ← sum_sub_distrib, ← sum_sub_distrib]; sc k
  --> k : ℕ;  hk : k < T.nk
  --> ⊢ ∑ a_1 ∈ range no, ∑ b ∈ Ico no n, (kd i a_1 * kd k j - kd j a_1 * kd k i) * T.f i j k b * G1 a Ψ a_1 b - ∑ x ∈ range no, (kd k x * (pos (T.y_ i j k) / 2) + … * T.w2 i j k) * ‖(c x) Ψ‖ ^ 2 - ∑ a_1 ∈ Ico no n, ∑ b ∈ Ico no n, T.w1 i j k * (T.f i j k a_1 * T.f i j k b) * G1 a Ψ a_1 b ≤ …
  have := T.fz.1
  --> this : T.nk ≤ no
  have Hi := mem_range.2 hi; have Hj : j ∈ range no := by grind
  --> Hi : i ∈ range no
  have Hk : k ∈ range no := by grind
  have sH := range_subset_range.2 hn; have hH := h.swap.mono sH
  --> sH : range no ⊆ range n;  hH : CAR (range no) c a
  set w := if T.fl i j = 0 then i else j with hw
  --> ⊢ … - ∑ x ∈ range no, (kd k x * (pos (T.y_ i j k) / 2) + kd w x * T.w2 i j k) * ‖(c x) Ψ‖ ^ 2 - … ≤ …
  rw [sum_comm]; simp only [sub_mul, add_mul, mul_assoc, sum_add_distrib, sum_sub_distrib, sum_kd Hi, sum_kd Hj, sum_kd Hk, sum_kd (show w ∈ range no by grind), ← mul_sum]
  --> ⊢ kd k j * ∑ i_1 ∈ Ico no n, T.f i j k i_1 * G1 a Ψ i i_1 - kd k i * ∑ i_1 ∈ Ico no n, T.f i j k i_1 * G1 a Ψ j i_1 - (pos (T.y_ i j k) / 2 * ‖(c k) Ψ‖ ^ 2 + T.w2 i j k * ‖(c w) Ψ‖ ^ 2) - T.w1 i j k * ∑ i_1 ∈ Ico no n, T.f i j k i_1 * ∑ i_2 ∈ Ico no n, T.f i j k i_2 * G1 a Ψ i_1 i_2 ≤ …
  have q := G1_sq a Ψ (Ico no n) (T.f i j k); simp only [mul_assoc, ← mul_sum] at q; rw [← q]
  --> q : ‖∑ p ∈ Ico no n, T.f i j k p • (a p) Ψ‖ ^ 2 = ∑ x ∈ Ico no n, T.f i j k x * ∑ i_1 ∈ Ico no n, T.f i j k i_1 * G1 a Ψ x i_1
  --> ⊢ … - T.w1 i j k * ‖∑ p ∈ Ico no n, T.f i j k p • (a p) Ψ‖ ^ 2 ≤ …
  set v := ∑ p ∈ Ico no n, T.f i j k p • a p Ψ with hv
  --> ⊢ … - T.w1 i j k * ‖v‖ ^ 2 ≤ …
  have e : ∑ p ∈ Ico no n, T.f i j k p * G2 a Ψ i j p k = kd k j * ∑ p ∈ Ico no n, T.f i j k p * G1 a Ψ i p - kd k i * ∑ p ∈ Ico no n, T.f i j k p * G1 a Ψ j p + ⟪c k Ψ, c i (c j v)⟫ := by
    simp only [hv, map_sum, map_smul, inner_sum, real_inner_smul_right, mul_sum, ← sum_sub_distrib, ← sum_add_distrib]; sc p
    --> p : ℕ;  hp : p ∈ Ico no n
    --> ⊢ T.f i j k p * G2 a Ψ i j p k = kd k j * (T.f i j k p * G1 a Ψ i p) - kd k i * (T.f i j k p * G1 a Ψ j p) + T.f i j k p * ⟪(c k) Ψ, (c i) ((c j) ((a p) Ψ))⟫
    rw [G2, h.aa i, h.aa p, inner_neg_neg, ← h.adj, hH.ac k Hk j Hj, hH.ac k Hk i Hi, ← h.adj' i, ← h.adj' j]
    --> ⊢ T.f i j k p * ⟪kd k j • (a i) Ψ - (a j) (kd k i • Ψ - (a i) ((c k) Ψ)), (a p) Ψ⟫ = … + T.f i j k p * ⟪(a j) ((a i) ((c k) Ψ)), (a p) Ψ⟫
    simp only [map_sub, map_smul, inner_sub_left, real_inner_smul_left, G1]; /-> ⊢ T.f i j k p * (kd k j * ⟪(a i) Ψ, (a p) Ψ⟫ - (kd k i * ⟪(a j) Ψ, (a p) Ψ⟫ - ⟪(a j) ((a i) ((c k) Ψ)), (a p) Ψ⟫)) = kd k j * (T.f i j k p * ⟪(a i) Ψ, (a p) Ψ⟫) - kd k i * (T.f i j k p * ⟪(a j) Ψ, (a p) Ψ⟫) + … -/ ring
  have b1 : ‖c i (c j v)‖ ^ 2 ≤ ‖v‖ ^ 2 := by grw [hH.le Hi, hH.le Hj]
  have b0 {l} (Hl : l ∈ range no) : ‖c l v‖ ^ 2 ≤ (∑ p ∈ Ico no n, T.f i j k p ^ 2) * ‖c l Ψ‖ ^ 2 := le_of_eq_of_le (by
    --> l : ℕ;  Hl : l ∈ range no  ⊢ ‖(c l) v‖ ^ 2 = ‖∑ p ∈ Ico no n, T.f i j k p • (a p) ((c l) Ψ)‖ ^ 2
    rw [← norm_neg, hv, map_sum, ← sum_neg_distrib]; congr 2; sc p; simp [h.ne (sP hp) (sH Hl) (by grind)]) ((h.mono sP).lin _ _)
  have b2 : ‖c i (c j v)‖ ^ 2 ≤ (∑ p ∈ Ico no n, T.f i j k p ^ 2) * ‖c w Ψ‖ ^ 2 := by
    rw [hw]; split_ifs
    --> h✝ : T.fl i j = 0  ⊢ ‖(c i) ((c j) v)‖ ^ 2 ≤ (∑ p ∈ Ico no n, T.f i j k p ^ 2) * ‖(c i) Ψ‖ ^ 2
    · grw [h.cc, norm_neg, hH.le Hj, b0 Hi]
    --> h✝ : ¬T.fl i j = 0  ⊢ ‖(c i) ((c j) v)‖ ^ 2 ≤ (∑ p ∈ Ico no n, T.f i j k p ^ 2) * ‖(c j) Ψ‖ ^ 2
    · grw [hH.le Hi, b0 Hj]
  have y := pos_pos (T.y_ i j k); have t1 := sub_nonneg.2 (min_le_right (pos (T.th_ i j k)) 1); have t0 := le_min (pos_pos (T.th_ i j k)).le zero_le_one
  --> y : 0 < pos (T.y_ i j k);  t1 : 0 ≤ 1 - min (pos (T.th_ i j k)) 1;  t0 : 0 ≤ min (pos (T.th_ i j k)) 1
  rw [e, T.w1_eq, T.w2_eq]
  --> ⊢ … - (… + ((1 - min (pos (T.th_ i j k)) 1) / pos (T.y_ i j k) / 2 * ∑ a ∈ Ico no n, T.f i j k a ^ 2) * ‖(c w) Ψ‖ ^ 2) - min (pos (T.th_ i j k)) 1 / pos (T.y_ i j k) / 2 * ‖v‖ ^ 2 ≤ kd k j * ∑ p ∈ Ico no n, T.f i j k p * G1 a Ψ i p - kd k i * ∑ p ∈ Ico no n, T.f i j k p * G1 a Ψ j p + ⟪(c k) Ψ, (c i) ((c j) v)⟫
  linear_combination (ip_amgm (c k Ψ) (c i (c j v)) y + mul_le_mul_of_nonneg_left b1 (div_nonneg t0 y.le) + mul_le_mul_of_nonneg_left b2 (div_nonneg t1 y.le)) / 2
include hU in
theorem main : T.cst + QF n T.M (G1 a Ψ) ≤ ∑ i ∈ range no, ∑ j ∈ range i, QF n (U i j) (G2 a Ψ i j) := by
  have A := T.pp hU h hn nm; have B := T.hhhh h hn nm; have C := T.phhh h hn (Ψ := Ψ)
  --> A : 0 ≤ ∑ p ∈ Ico no n, T.ep p * ‖(a p) Ψ‖ ^ 2 + ∑ i ∈ range no, T.ep i * ‖(c i) Ψ‖ ^ 2 + ∑ i ∈ range no, ∑ j ∈ range i, ∑ k ∈ range no, ∑ l ∈ range k, T.E4 i j k l * G2 a Ψ i j k l + (∑ i ∈ range no, ∑ j ∈ range i, ∑ p ∈ Ico no n, ∑ q ∈ Ico no n, U i j p q * G2 a Ψ i j p q + T.c2 + ∑ p ∈ Ico no n, ∑ q ∈ Ico no n, T.P1 p q * G1 a Ψ p q)
  --> B : 2 * ∑ i ∈ range no, ∑ j ∈ range no, T.OA i j i j - QF no (fun j l => 4 * ∑ i ∈ range no, T.OA i j i l) (G1 c Ψ) - ∑ i ∈ range no, (∑ j ∈ range no, pos (T.d_ i j)) * ‖(c i) Ψ‖ ^ 2 ≤ ∑ i ∈ range no, ∑ j ∈ range i, ∑ k ∈ range no, ∑ l ∈ range no, U i j k l * G2 a Ψ i j k l - ∑ i ∈ range no, ∑ j ∈ range i, ∑ k ∈ range no, ∑ l ∈ range k, T.E4 i j k l * G2 a Ψ i j k l
  --> C : ∑ i ∈ range no, ∑ p ∈ Ico no n, T.Mx i p * G1 a Ψ i p - ∑ i ∈ range no, T.d3 i * ‖(c i) Ψ‖ ^ 2 - ∑ p ∈ Ico no n, ∑ q ∈ Ico no n, T.P2 p q * G1 a Ψ p q ≤ ∑ i ∈ range no, ∑ j ∈ range i, ∑ k ∈ range T.nk, ∑ p ∈ Ico no n, T.f i j k p * G2 a Ψ i j p k
  have sp (f : ℕ → ℝ) := (sum_range_add_sum_Ico f hn).symm
  --> sp : ∀ (f : ℕ → ℝ), ∑ k ∈ range n, f k = ∑ k ∈ range no, f k + ∑ k ∈ Ico no n, f k
  have sH := range_subset_range.2 hn
  --> sH : range no ⊆ range n
  have e1 : ∑ i ∈ range no, ∑ j ∈ range i, QF n (U i j) (G2 a Ψ i j) = ∑ i ∈ range no, ∑ j ∈ range i, (∑ k ∈ range no, ∑ l ∈ range no, U i j k l * G2 a Ψ i j k l +
      ∑ k ∈ range T.nk, ∑ p ∈ Ico no n, T.f i j k p * G2 a Ψ i j p k + ∑ p ∈ Ico no n, ∑ q ∈ Ico no n, U i j p q * G2 a Ψ i j p q) := by
    sc i j
    --> i : ℕ;  hi : i < no;  j : ℕ;  hj : j < i  ⊢ QF n (U i j) (G2 a Ψ i j) = … + …
    rw [sum_subset (range_subset_range.2 T.fz.1) fun k hk l => sum_eq_zero fun p hp => by rw [(T.fz.2 i hi j hj k (mem_range.1 hk) p hp).resolve_left (by grind), zero_mul]]
    --> ⊢ QF n (U i j) (G2 a Ψ i j) = … + ∑ x ∈ range no, ∑ x_1 ∈ Ico no n, T.f i j x x_1 * G2 a Ψ i j x_1 x + …
    have : ∑ k ∈ range no, ∑ p ∈ Ico no n, T.f i j k p * G2 a Ψ i j p k = ∑ k ∈ range no, ∑ p ∈ Ico no n, (U i j p k * G2 a Ψ i j p k + U i j k p * G2 a Ψ i j k p) := by
      sc k p; rw [T.f_eq, h.r Ψ i j p k]; /-> k : ℕ;  hk : k < no;  p : ℕ;  hp : p ∈ Ico no n  ⊢ (U i j p k - U i j k p) * G2 a Ψ i j p k = U i j p k * G2 a Ψ i j p k + U i j k p * -G2 a Ψ i j p k -/ ring
    simp only [this, QF, sp, sum_add_distrib, sum_comm (s := Ico no n) (t := range no)]; ring
  have e2 : QF n T.M (G1 a Ψ) = (∑ i ∈ range no, T.Nh i i - QF no T.Nh (G1 c Ψ) + ∑ i ∈ range no, ∑ p ∈ Ico no n, T.Mx i p * G1 a Ψ i p) +
      ∑ p ∈ Ico no n, ∑ q ∈ Ico no n, -(T.P1 p q * G1 a Ψ p q + T.P2 p q * G1 a Ψ p q + kd p q * (T.ep p * G1 a Ψ p q)) := by
    rw [QF, sp, QF, ← sum_sub_distrib, ← sum_add_distrib]; congr 1
    --> ⊢ ∑ k ∈ range no, ∑ q ∈ range n, T.M k q * G1 a Ψ k q = ∑ x ∈ range no, (T.Nh x x - ∑ q ∈ range no, T.Nh x q * G1 c Ψ x q + ∑ p ∈ Ico no n, T.Mx x p * G1 a Ψ x p)
    · sc i; rw [sp, ← sum_kd (mem_range.2 hi) (T.Nh i), ← sum_sub_distrib]; congr 1
      --> i : ℕ;  hi : i < no
      --> ⊢ ∑ k ∈ range no, T.M i k * G1 a Ψ i k = ∑ x ∈ range no, (kd i x * T.Nh i x - T.Nh i x * G1 c Ψ i x)
      · sc j; rw [T.M_eq, if_pos hi, if_pos hj, G1_symm a, G1, G1, h.one (by grind) (by grind), real_inner_self_eq_norm_sq, nm]; /-> j : ℕ;  hj : j < no  ⊢ T.Nh i j * ⟪(a j) Ψ, (a i) Ψ⟫ = kd i j * T.Nh i j - T.Nh i j * (kd i j * 1 ^ 2 - ⟪(a j) Ψ, (a i) Ψ⟫) -/ ring
      --> i : ℕ;  hi : i < no  ⊢ ∑ k ∈ Ico no n, T.M i k * G1 a Ψ i k = ∑ p ∈ Ico no n, T.Mx i p * G1 a Ψ i p
      · sc p; /-> p : ℕ;  hp : p ∈ Ico no n  ⊢ T.M i p * G1 a Ψ i p = T.Mx i p * G1 a Ψ i p -/ rw [T.M_eq, if_pos hi, if_neg (by grind)]
    --> ⊢ ∑ k ∈ Ico no n, ∑ q ∈ range n, T.M k q * G1 a Ψ k q = …
    rw [sum_congr rfl fun p hp => (sum_rng (a := no) le_rfl fun q _ z => by rw [T.M_eq, if_neg (by grind), if_pos (by omega), zero_mul]).symm]
    --> ⊢ ∑ p ∈ Ico no n, ∑ i ∈ Ico no n, T.M p i * G1 a Ψ p i = …
    refine sum_symm fun p hp q hq => ?_
    --> p : ℕ;  hp : p ∈ Ico no n;  q : ℕ;  hq : q ∈ Ico no n
    --> ⊢ T.M p q * G1 a Ψ p q + T.M q p * G1 a Ψ q p = … + -(T.P1 q p * G1 a Ψ q p + T.P2 q p * G1 a Ψ q p + kd q p * (T.ep q * G1 a Ψ q p))
    have z {p q} (hp : p ∈ Ico no n) (hq : q ∈ Ico no n) (k : cls p ≠ cls q) : T.P1 p q = 0 ∧ T.P2 p q = 0 := by
      rw [T.P1_eq, T.P2_eq]; constructor <;> refine sum_eq_zero fun i hi => sum_eq_zero fun j hj => sum_eq_zero fun r hr => ?_ <;> rw [mem_range] at hi hj
      --> i : ℕ;  hi : i < no;  j : ℕ;  hj : j < i;  r : ℕ;  hr : r ∈ Ico (bl i j p) (bu i j p)
      --> ⊢ T.lam i j r * (T.t i j p r * T.t i j q r) = 0
      · have m := T.mask i hi j hj
        --> m : ∀ a ∈ Ico no n, no ≤ bl i j a ∧ bu i j a ≤ n ∧ ∀ b ∈ Ico (bl i j a) (bu i j a), bl i j b ≤ a ∧ a < bu i j b ∧ cls b = cls (bl i j a)
        rw [T.t0 (p := q) fun l => k ?_]; /-> ⊢ T.lam i j r * (T.t i j p r * 0) = 0 -/ · simp
        --> l : bl i j q ≤ r ∧ r < bu i j q  ⊢ cls p = cls q
        have u := (m p hp).2.2 r hr; have v := (m q hq).2.2 r (mem_Ico.2 l)
        --> u : bl i j r ≤ p ∧ p < bu i j r ∧ cls r = cls (bl i j p)
        --> v : bl i j r ≤ q ∧ q < bu i j r ∧ cls r = cls (bl i j q)
        have w := (m r (Ico_subset_Ico (m p hp).1 (m p hp).2.1 hr)).2.2
        --> w : ∀ b ∈ Ico (bl i j r) (bu i j r), bl i j b ≤ r ∧ r < bu i j b ∧ cls b = cls (bl i j r)
        rw [(w p (mem_Ico.2 ⟨u.1, u.2.1⟩)).2.2, (w q (mem_Ico.2 ⟨v.1, v.2.1⟩)).2.2]
      --> i : ℕ;  hi : i < no;  j : ℕ;  hj : j < i;  r : ℕ;  hr : r ∈ range T.nk
      --> ⊢ T.w1 i j r * (T.f i j r p * T.f i j r q) = 0
      · have m := T.fz.2 i hi j hj r ((mem_range.1 hr).trans_le T.fz.1)
        --> m : ∀ a ∈ Ico no n, r < T.nk ∧ cls a = T.fc i j r ∨ T.f i j r a = 0
        rcases m p hp with u | u; swap; /-> u : T.f i j r p = 0 -/ · simp [u]
        --> u : r < T.nk ∧ cls p = T.fc i j r
        rcases m q hq with v | v; /-> v : r < T.nk ∧ cls q = T.fc i j r -/ exacts [by omega, by simp [v]]
    have s1 : T.P1 q p = T.P1 p q := by
      simp only [T.P1_eq]; sc i j; have m := T.mask i hi j hj
      --> i : ℕ;  hi : i < no;  j : ℕ;  hj : j < i
      --> m : ∀ a ∈ Ico no n, no ≤ bl i j a ∧ bu i j a ≤ n ∧ ∀ b ∈ Ico (bl i j a) (bu i j a), bl i j b ≤ a ∧ a < bu i j b ∧ cls b = cls (bl i j a)
      --> ⊢ ∑ a ∈ Ico (bl i j q) (bu i j q), T.lam i j a * (T.t i j q a * T.t i j p a) = ∑ a ∈ Ico (bl i j p) (bu i j p), T.lam i j a * (T.t i j p a * T.t i j q a)
      rw [sum_sub' (m p hp).1 (m p hp).2.1 fun q _ z => by simp [T.t0 z], sum_sub' (m q hq).1 (m q hq).2.1 fun q _ z => by simp [T.t0 z]]; /-> ⊢ ∑ i_1 ∈ Ico no n, T.lam i j i_1 * (T.t i j q i_1 * T.t i j p i_1) = ∑ i_1 ∈ Ico no n, T.lam i j i_1 * (T.t i j p i_1 * T.t i j q i_1) -/ sring
    have s2 : T.P2 q p = T.P2 p q := by simp only [T.P2_eq]; /-> ⊢ ∑ i ∈ range no, ∑ j ∈ range i, ∑ k ∈ range T.nk, T.w1 i j k * (T.f i j k q * T.f i j k p) = ∑ i ∈ range no, ∑ j ∈ range i, ∑ k ∈ range T.nk, T.w1 i j k * (T.f i j k p * T.f i j k q) -/ sring
    have z := z hp hq
    --> z : cls p ≠ cls q → T.P1 p q = 0 ∧ T.P2 p q = 0
    simp only [T.M_eq, (mem_Ico.1 hp).1.not_gt, (mem_Ico.1 hq).1.not_gt, if_false, false_or, s1, s2, G1_symm a Ψ q p, kd_comm q p]
    --> ⊢ (if p < q ∨ cls p ≠ cls q then 0 else -((2 - kd p q) * (T.P1 p q + T.P2 p q) + kd p q * T.ep p)) * G1 a Ψ p q + (if q < p ∨ cls q ≠ cls p then 0 else -((2 - kd p q) * (T.P1 p q + T.P2 p q) + kd p q * T.ep q)) * G1 a Ψ p q = … + -(T.P1 p q * G1 a Ψ p q + T.P2 p q * G1 a Ψ p q + kd p q * (T.ep q * G1 a Ψ p q))
    by_cases k : cls p = cls q
    --> k : cls p = cls q
    · rcases lt_trichotomy p q with l | rfl | l
      --> l : p < q
      · simp [k, l, l.not_gt, kd_ne l.ne]; /-> ⊢ -(2 * (T.P1 p q + T.P2 p q) * G1 a Ψ p q) = -(T.P2 p q * G1 a Ψ p q) + -(T.P1 p q * G1 a Ψ p q) + (-(T.P2 p q * G1 a Ψ p q) + -(T.P1 p q * G1 a Ψ p q)) -/ ring
      --> hq : p ∈ Ico no n;  s1 : T.P1 p p = T.P1 p p;  s2 : T.P2 p p = T.P2 p p
      --> z : cls p ≠ cls p → T.P1 p p = 0 ∧ T.P2 p p = 0;  k : cls p = cls p
      --> ⊢ (if p < p ∨ cls p ≠ cls p then 0 else -((2 - kd p p) * (T.P1 p p + T.P2 p p) + kd p p * T.ep p)) * G1 a Ψ p p + (if p < p ∨ cls p ≠ cls p then 0 else -((2 - kd p p) * (T.P1 p p + T.P2 p p) + kd p p * T.ep p)) * G1 a Ψ p p = -(T.P1 p p * G1 a Ψ p p + T.P2 p p * G1 a Ψ p p + kd p p * (T.ep p * G1 a Ψ p p)) + -(T.P1 p p * G1 a Ψ p p + T.P2 p p * G1 a Ψ p p + kd p p * (T.ep p * G1 a Ψ p p))
      · simp [kd_self]; /-> ⊢ (-T.ep p + -((2 - 1) * (T.P1 p p + T.P2 p p))) * G1 a Ψ p p + (-T.ep p + -((2 - 1) * (T.P1 p p + T.P2 p p))) * G1 a Ψ p p = -(T.ep p * G1 a Ψ p p) + (-(T.P2 p p * G1 a Ψ p p) + -(T.P1 p p * G1 a Ψ p p)) + (-(T.ep p * G1 a Ψ p p) + (-(T.P2 p p * G1 a Ψ p p) + -(T.P1 p p * G1 a Ψ p p))) -/ ring
      --> l : q < p
      · simp [k, l, l.not_gt, kd_ne l.ne']; ring
    --> k : ¬cls p = cls q
    · simp [k, Ne.symm k, z k, kd_ne (ne_of_apply_ne _ k)]
  rw [e1, e2, T.cst_eq, show QF no T.Nh (G1 c Ψ) = _ from QF_congr (fun _ _ _ _ => T.Nh_eq ..) _, QF_add, QF_kd]
  have g (a : ℕ → V →ₗ[ℝ] V) (p) : G1 a Ψ p p = ‖a p Ψ‖ ^ 2 := real_inner_self_eq_norm_sq _
  simp +contextual only [sum_neg_distrib, sum_add_distrib, sum_kd, g, add_mul]
  linarith
end T2
end

end
/-! ## Win -/
section
open MeasureTheory Finset Numerics
open scoped ComplexConjugate RealInnerProductSpace
noncomputable section
theorem vcs {V ι : Type*} [SeminormedAddCommGroup V] (s : Finset ι) {v : ι → V} {a b : ι → ℝ} (ha : ∀ i, 0 ≤ a i) (hb : ∀ i, 0 ≤ b i) (h : ∀ i ∈ s, ‖v i‖ ^ 2 ≤ a i * b i) :
    ‖∑ i ∈ s, v i‖ ^ 2 ≤ (∑ i ∈ s, a i) * ∑ i ∈ s, b i :=
  (pow_le_pow_left₀ (norm_nonneg _) (norm_sum_le _ _) 2).trans (sum_sq_le_sum_mul_sum_of_sq_le_mul s (fun i _ => ha i) (fun i _ => hb i) h)
namespace Modes
variable {O : Ovl} (m : Modes O)
def a (r : ℕ) : Fk →ₗ[ℝ] Fk := an (m.B.sp r) (m.e r)
def c (r : ℕ) : Fk →ₗ[ℝ] Fk := cr (m.B.sp r) (m.e r)
theorem car : CAR (range m.B.nv) m.a m.c := ⟨fun _ _ _ => cr_adj .., fun _ _ _ => an_an .., fun _ _ _ => cr_cr ..,
  fun _ hp _ hq v => an_cr (m.B.sp2 (mem_range.1 hp)) (m.B.sp2 (mem_range.1 hq)) (m.on (mem_range.1 hp) (mem_range.1 hq)) v⟩
def Th (Ψ : Fk) (σ r : ℕ) : Fk := kd (m.B.sp r) σ • m.a r Ψ
theorem spin (Ψ M) : ∑ σ ∈ range 2, QF m.B.nv M (GG (m.Th Ψ σ) (m.Th Ψ σ)) = QF m.B.nv (fun r s => kd (m.B.sp r) (m.B.sp s) * M r s) (G1 m.a Ψ) := by
  unfold QF; rw [← sum_rot]; sc r s
  --> r : ℕ;  hr : r < m.B.nv;  s : ℕ;  hs : s < m.B.nv
  --> ⊢ ∑ c ∈ range 2, M r s * GG (m.Th Ψ c) (m.Th Ψ c) r s = … r s * G1 m.a Ψ r s
  refine Eq.trans ?_ (sum_kd (mem_range.2 (m.B.sp2 hs)) fun σ => kd (m.B.sp r) σ * M r s * G1 m.a Ψ r s); sc σ
  --> σ : ℕ;  hσ : σ < 2
  --> ⊢ M r s * GG (m.Th Ψ σ) (m.Th Ψ σ) r s = kd (m.B.sp s) σ * (kd (m.B.sp r) σ * M r s * G1 m.a Ψ r s)
  simp only [GG, Th, real_inner_smul_left, real_inner_smul_right, G1]; /-> ⊢ M r s * (kd (m.B.sp s) σ * (kd (m.B.sp r) σ * ⟪(m.a r) Ψ, (m.a s) Ψ⟫)) = kd (m.B.sp s) σ * (kd (m.B.sp r) σ * M r s * ⟪(m.a r) Ψ, (m.a s) Ψ⟫) -/ ring
theorem bessel {Ψ} (S : St Ψ) : QF m.B.nv (fun r s => kd r s * kd (m.B.sp r) 0) (G1 m.a Ψ) ≤ N1 Ψ 0 fun _ => 1 := by
  have := Wn.Sw0 ⟨fun _ => 1, fun _ => 1, (range m.B.nv).filter (m.B.sp · = 0), m.e, .const _, by simp, by simp, by simp, fun k hk l hl => by
    --> k : ℕ;  hk : k ∈ {x ∈ range m.B.nv | m.B.sp x = 0};  l : ℕ
    --> hl : l ∈ {x ∈ range m.B.nv | m.B.sp x = 0}  ⊢ ME (fun x => 1) (m.e k) (m.e l) (kd k l)
    simp only [mem_filter, mem_range] at hk hl
    --> hk : k < m.B.nv ∧ m.B.sp k = 0;  hl : l < m.B.nv ∧ m.B.sp l = 0
    exact (DS.hi (m.e k) (m.e l)).cg (by simp) (by rw [← m.on hk.1 hl.1, hk.2, hl.2, if_pos rfl])⟩ S 0
  --> this : 0 ≤ { χ := fun x => 1, ω := fun x => 1, s := {x ∈ range m.B.nv | m.B.sp x = 0}, e := m.e, bc := ⋯, pos := ⋯, le := ⋯, inv := ⋯, on := ⋯ }.Sw Ψ 0
  refine le_of_eq_of_le ?_ (sub_nonneg.1 this); dsimp only
  --> ⊢ … = ∑ k ∈ range m.B.nv with m.B.sp k = 0, ‖((an 0) (m.e k)) Ψ‖ ^ 2
  rw [QF_kd, sum_filter]; sc r; /-> r : ℕ;  hr : r < m.B.nv  ⊢ kd (m.B.sp r) 0 * G1 m.a Ψ r r = if m.B.sp r = 0 then ‖((an 0) (m.e r)) Ψ‖ ^ 2 else 0 -/ by_cases h : m.B.sp r = 0 <;> simp [kd, h, G1, a]
end Modes
namespace Win
variable {O : Ovl} {m : Modes O} (W : Win O m)
def ω : Space → ℝ := Gs W.X fun d => -W.w d
theorem gv_om (t x) : gv (W.om t) x = W.ω x := by simp [gv, Gs, W.om_eq, ω]
theorem w0 (d) : 0 ≤ W.w d := W.w_eq d ▸ abs_nonneg _
def u (p : ℕ) : DS := PrD (m.gp (W.mp p))
def E : ℕ → DS := W.B.vec W.u
theorem on {k l} (hk : k < W.B.nv) (hl : l < W.B.nv) : ME W.ω (W.E k) (W.E l) (kd k l) := by
  obtain ⟨g, hg, v, hv⟩ : ∃ g : Space → ℝ, (∀ x, W.ω x = g x * g x) ∧ ∃ v : ℕ → DS, ∀ p < W.np, ∀ x, (v p).f x = (W.u p).f x * g x :=
    ⟨Gs W.X fun d => -W.w d / 2, fun x => by simp only [ω, Gs, ← Real.exp_add]; congr 1; ring, fun p => DS.mk fun x => (W.u p).f x * Gs W.X (fun d => -W.w d / 2) x,
      fun p hp => congrFun (DS.f_mk (Pm_Gs_dec (s := psh (m.gp (W.mp p))) (w := fun d => -W.w d / 2) (fun d hd => by linarith [(W.ok p hp).2 d hd]) _ _ _ _))⟩
  have f {k} (hk : k < W.B.nv) (x) : (W.B.vec v k).f x = (W.E k).f x * g x := by
    simp only [E, Blk.vec, DS.f_sum, DS.f_rsmul, sum_mul]; sc p; /-> p : ℕ;  hp : p ∈ Ico (W.B.lo k) (W.B.hi k)  ⊢ ↑(W.B.O k p) * (v p).f x = ↑(W.B.O k p) * (W.u p).f x * ↑(g x) -/ rw [hv p (W.B.lt hk hp), mul_assoc]
  refine (DS.hi (W.B.vec v k) (W.B.vec v l)).cg (fun x => by simp [f hk, f hl, hg]; ring) (W.B.on (fun p hp q hq => ?_) hk hl (by rw [W.cnt.1 k hk, W.cnt.1 l hl])).symm
  --> p : ℕ;  hp : p < W.np;  q : ℕ;  hq : q < W.np  ⊢ inner ℂ (v p) (v q) = ↑(W.S p q)
  rw [W.S_eq]; refine (W.P.he fun u _ d hd => ?_).ip _ _ fun x => by simp [hv p hp, hv q hq, NPot.V, gv_om, hg, u]; /-> x : Space  ⊢ (starRingEnd ℂ) (Pr (m.gp (W.mp p)) x) * ↑(g x) * (Pr (m.gp (W.mp q)) x * ↑(g x)) = (starRingEnd ℂ) (Pr (m.gp (W.mp p)) x) * Pr (m.gp (W.mp q)) x * (↑(g x) * ↑(g x)) -/ ring
  --> u : ℕ;  x✝ : u < 1;  d : ℕ;  hd : d < 3
  --> ⊢ 0 < ex (psh (m.gp (W.mp p))) d + ex (psh (m.gp (W.mp q))) d + W.om u d + one u d + one u d
  simp only [W.om_eq, if_pos hd, one, if_neg hd.ne]; /-> ⊢ 0 < ex (psh (m.gp (W.mp p))) d + ex (psh (m.gp (W.mp q))) d + -W.w d + 0 + 0 -/ linarith [(W.ok p hp).2 d hd, (W.ok q hq).2 d hd]
@[simps -fullyApplied] def N : Wn where
  χ := Gs W.X W.w
  ω := W.ω
  s := range W.B.nv
  e := W.E
  bc := Gs_bc (fun d _ => W.w0 d) _
  pos _ := Gs_pos ..
  le _ := Gs_le (fun d _ => W.w0 d) ..
  inv x := by simp only [ω, Gs, ← Real.exp_neg]; congr 1; /-> ⊢ -(-W.w 0 * (x.ofLp 0 - W.X) ^ 2 + -W.w 1 * x.ofLp 1 ^ 2 + -W.w 2 * x.ofLp 2 ^ 2) = - -(W.w 0 * (x.ofLp 0 - W.X) ^ 2 + W.w 1 * x.ofLp 1 ^ 2 + W.w 2 * x.ofLp 2 ^ 2) -/ ring
  on _ hk _ hl := W.on (mem_range.1 hk) (mem_range.1 hl)
theorem an_E {σ k} (hσ : σ < 2) (hk : k < W.B.nv) (Ψ) : an σ (W.E k) Ψ = mv m.B.nv W.T (m.Th Ψ σ) k := by
  have : W.E k = ∑ p ∈ Ico (W.B.lo k) (W.B.hi k), W.B.O k p • ∑ r ∈ range m.B.nv, (if m.B.sp r = σ then m.SO r (W.mp p) else 0) • m.e r :=
    sum_congr rfl fun p hp => congrArg _ (m.complete (W.cnt.2 σ hσ) (W.ok p (W.B.lt hk hp)).1)
  rw [this, lin_lin, map_sum, LinearMap.sum_apply, mv]; sc r; /-> r : ℕ;  hr : r < m.B.nv  ⊢ ((an σ) ((∑ i ∈ Ico (W.B.lo k) (W.B.hi k), W.B.O k i * if m.B.sp r = σ then m.SO r (W.mp i) else 0) • m.e r)) Ψ = W.T r k • m.Th Ψ σ r -/ by_cases h : m.B.sp r = σ <;> simp [h, kd, Modes.a, Modes.Th, W.T_eq]
theorem Tz {r} (hr : r < m.B.nv) (f : ℕ → ℝ) : ∑ k ∈ Ico (W.kl r) (W.ku r), W.T r k * f k = ∑ k ∈ range W.B.nv, W.T r k * f k :=
  sum_rng (W.TT.za r hr).1 fun k hk h => by rw [((W.TT.za r hr).2 k hk).resolve_left h, zero_mul]
def Sw (Ψ : Fk) : ℝ := ∑ σ ∈ range 2, W.N.Sw Ψ σ
theorem Sw_eq (Ψ) : W.Sw Ψ = E1 Ψ (Gs W.X W.w) - QF m.B.nv (fun r s => kd (m.B.sp r) (m.B.sp s) * W.TT.C r s) (G1 m.a Ψ) := by
  rw [← m.spin, E1, ← sum_sub_distrib, Sw]; sc σ
  --> σ : ℕ;  hσ : σ < 2  ⊢ W.N.Sw Ψ σ = N1 Ψ σ (Gs W.X W.w) - QF m.B.nv W.TT.C (GG (m.Th Ψ σ) (m.Th Ψ σ))
  rw [QF_congr W.TT.eq, QF_gram, Wn.Sw, N_s, N_e]; congr 1; sc k; /-> k : ℕ;  hk : k < W.B.nv  ⊢ ‖((an σ) (W.E k)) Ψ‖ ^ 2 = ‖mv m.B.nv W.T (m.Th Ψ σ) k‖ ^ 2 -/ rw [W.an_E hσ hk]
end Win
section
variable {V : Type*} [SeminormedAddCommGroup V] [InnerProductSpace ℝ V] {no n : ℕ} {a c : ℕ → V →ₗ[ℝ] V} (h : CAR (range n) a c) (hn : no ≤ n)
include h hn in
theorem CAR.ph (e : ℕ → ℕ → ℝ) (z : ∀ i, ∀ p < no, e i p = 0) (s : ℕ) (Ψ) :
    ‖(-1 : ℝ) ^ s • ∑ i ∈ range no, ∑ p ∈ range n, e i p • c p (a i Ψ) - ∑ i ∈ range no, ∑ p ∈ range n, e i p • c i (a p Ψ)‖ ^ 2 =
    2 * ‖∑ i ∈ range no, ∑ p ∈ range n, e i p • c i (a p Ψ)‖ ^ 2 + QF no (fun i j => ∑ p ∈ range n, e i p * e j p) (G1 a Ψ) - QF n (fun p q => ∑ i ∈ range no, e i p * e i q) (G1 a Ψ)
      - 4 * (-1) ^ s * ∑ i ∈ range no, ∑ j ∈ range i, QF n (fun p q => e i p * e j q) (G2 a Ψ i j) := by
  have m {i} (hi : i < no) : i ∈ range n := mem_range.2 (hi.trans_le hn)
  have ip (u v : ℕ → ℕ → V) : ⟪∑ i ∈ range no, ∑ p ∈ range n, e i p • u i p, ∑ i ∈ range no, ∑ p ∈ range n, e i p • v i p⟫ = ∑ i ∈ range no, ∑ j ∈ range no, ∑ p ∈ range n, ∑ q ∈ range n, e i p * e j q * ⟪u i p, v j q⟫ := by
    rw [sum_inner]; sc i; rw [inner_sum]; sc j; /-> i : ℕ;  hi : i < no;  j : ℕ;  hj : j < no  ⊢ ⟪∑ p ∈ range n, e i p • u i p, ∑ p ∈ range n, e j p • v j p⟫ = … -/ exact ip_sum ..
  have A : ‖∑ i ∈ range no, ∑ p ∈ range n, e i p • c p (a i Ψ)‖ ^ 2 - ‖∑ i ∈ range no, ∑ p ∈ range n, e i p • c i (a p Ψ)‖ ^ 2 = QF no (fun i j => ∑ p ∈ range n, e i p * e j p) (G1 a Ψ) - QF n (fun p q => ∑ i ∈ range no, e i p * e i q) (G1 a Ψ) := by
    trans ∑ i ∈ range no, ∑ j ∈ range no, ∑ p ∈ range n, ∑ q ∈ range n, (kd p q * (e i p * e j q * G1 a Ψ i j) - kd i j * (e i p * e j q * G1 a Ψ p q))
    --> ⊢ … = ∑ i ∈ range no, ∑ j ∈ range no, ∑ p ∈ range n, ∑ q ∈ range n, (kd p q * (e i p * e j q * G1 a Ψ i j) - kd i j * (e i p * e j q * G1 a Ψ p q))
    · simp only [← real_inner_self_eq_norm_sq, ip, ← sum_sub_distrib]; sc i j p q
      --> i : ℕ;  hi : i < no;  j : ℕ;  hj : j < no;  p : ℕ;  hp : p < n;  q : ℕ;  hq : q < n
      --> ⊢ e i p * e j q * ⟪(c p) ((a i) Ψ), (c q) ((a j) Ψ)⟫ - e i p * e j q * ⟪(c i) ((a p) Ψ), (c j) ((a q) Ψ)⟫ = … - …
      rw [h.one (mem_range.2 hp) (mem_range.2 hq), h.one (m hi) (m hj), h.aa j p, h.aa i q, inner_neg_neg, real_inner_comm (a q (a i Ψ)), G1, G1]; /-> ⊢ e i p * e j q * (kd p q * ⟪(a i) Ψ, (a j) Ψ⟫ - ⟪(a q) ((a i) Ψ), (a p) ((a j) Ψ)⟫) - e i p * e j q * (kd i j * ⟪(a p) Ψ, (a q) Ψ⟫ - ⟪(a q) ((a i) Ψ), (a p) ((a j) Ψ)⟫) = kd p q * (e i p * e j q * ⟪(a i) Ψ, (a j) Ψ⟫) - kd i j * (e i p * e j q * ⟪(a p) Ψ, (a q) Ψ⟫) -/ ring
    --> ⊢ ∑ i ∈ range no, ∑ j ∈ range no, ∑ p ∈ range n, ∑ q ∈ range n, (kd p q * (e i p * e j q * G1 a Ψ i j) - kd i j * (e i p * e j q * G1 a Ψ p q)) = …
    simp only [sum_sub_distrib]; congr 1
    --> ⊢ ∑ x ∈ range no, ∑ x_1 ∈ range no, ∑ x_2 ∈ range n, ∑ x_3 ∈ range n, kd x_2 x_3 * (e x x_2 * e x_1 x_3 * G1 a Ψ x x_1) = …
    · rw [QF]; sc i j; rw [sum_mul]; sc p; /-> i : ℕ;  hi : i < no;  j : ℕ;  hj : j < no;  p : ℕ;  hp : p < n  ⊢ ∑ x ∈ range n, kd p x * (e i p * e j x * G1 a Ψ i j) = e i p * e j p * G1 a Ψ i j -/ exact sum_kd (mem_range.2 hp) _
    --> ⊢ ∑ x ∈ range no, ∑ x_1 ∈ range no, ∑ x_2 ∈ range n, ∑ x_3 ∈ range n, kd x x_1 * (e x x_2 * e x_1 x_3 * G1 a Ψ x_2 x_3) = …
    · rw [QF_sum]; sc i; simp only [← mul_sum]; /-> i : ℕ;  hi : i < no  ⊢ ∑ x ∈ range no, kd i x * ∑ i_1 ∈ range n, ∑ i_2 ∈ range n, e i i_1 * e x i_2 * G1 a Ψ i_1 i_2 = QF n (fun p q => e i p * e i q) (G1 a Ψ) -/ exact sum_kd (mem_range.2 hi) _
  have C : ⟪∑ i ∈ range no, ∑ p ∈ range n, e i p • c p (a i Ψ), ∑ i ∈ range no, ∑ p ∈ range n, e i p • c i (a p Ψ)⟫ = 2 * ∑ i ∈ range no, ∑ j ∈ range i, QF n (fun p q => e i p * e j q) (G2 a Ψ i j) := by
    trans ∑ i ∈ range no, ∑ j ∈ range no, QF n (fun p q => e i p * e j q) (G2 a Ψ i j)
    --> ⊢ … = ∑ i ∈ range no, ∑ j ∈ range no, …
    · rw [ip]; unfold QF; sc i j p q; by_cases l : p < no; /-> i : ℕ;  hi : i < no;  j : ℕ;  hj : j < no;  p : ℕ;  hp : p < n;  q : ℕ;  hq : q < n;  l : p < no  ⊢ e i p * e j q * ⟪(c p) ((a i) Ψ), (c j) ((a q) Ψ)⟫ = (fun p q => e i p * e j q) p q * G2 a Ψ i j p q -/ · simp [z i p l]
      --> i : ℕ;  hi : i < no;  j : ℕ;  hj : j < no;  p : ℕ;  hp : p < n;  q : ℕ;  hq : q < n;  l : ¬p < no
      --> ⊢ e i p * e j q * ⟪(c p) ((a i) Ψ), (c j) ((a q) Ψ)⟫ = (fun p q => e i p * e j q) p q * G2 a Ψ i j p q
      rw [h.one (mem_range.2 hp) (m hj), kd_ne (by omega), h.aa j i, inner_neg_left, G2]; /-> ⊢ e i p * e j q * (0 * ⟪(a i) Ψ, (a q) Ψ⟫ - -⟪(a i) ((a j) Ψ), (a p) ((a q) Ψ)⟫) = (fun p q => e i p * e j q) p q * ⟪(a i) ((a j) Ψ), (a p) ((a q) Ψ)⟫ -/ ring
    --> ⊢ ∑ i ∈ range no, ∑ j ∈ range no, … = 2 * ∑ i ∈ range no, ∑ j ∈ range i, QF n (fun p q => e i p * e j q) (G2 a Ψ i j)
    rw [sum_tri _ _ fun i => by simp [QF, fun p q => CharZero.eq_neg_self_iff.1 (h.l Ψ i i p q)]]; simp only [mul_sum]; sc i j
    --> i : ℕ;  hi : i < no;  j : ℕ;  hj : j < i  ⊢ … + QF n (fun p q => e j p * e i q) (G2 a Ψ j i) = 2 * …
    rw [two_mul]; congr 1; unfold QF; rw [sum_comm]; sc p q; rw [h.l Ψ i j, h.r Ψ i j p q]; /-> p : ℕ;  hp : p < n;  q : ℕ;  hq : q < n  ⊢ (fun p q => e j p * e i q) q p * - -G2 a Ψ i j p q = (fun p q => e i p * e j q) p q * G2 a Ψ i j p q -/ ring
  rw [norm_sub_sq_real, real_inner_smul_left, C, norm_smul, norm_pow, norm_neg, norm_one, one_pow]; /-> ⊢ (1 * ‖…‖) ^ 2 - 2 * ((-1) ^ s * (2 * …)) + ‖∑ i ∈ range no, ∑ p ∈ range n, e i p • (c i) ((a p) Ψ)‖ ^ 2 = 2 * ‖∑ i ∈ range no, ∑ p ∈ range n, e i p • (c i) ((a p) Ψ)‖ ^ 2 + QF no (fun i j => ∑ p ∈ range n, e i p * e j p) (G1 a Ψ) - QF n (fun p q => ∑ i ∈ range no, e i p * e i q) (G1 a Ψ) - 4 * (-1) ^ s * ∑ i ∈ range no, ∑ j ∈ range i, QF n (fun p q => e i p * e j q) (G2 a Ψ i j) -/ linarith
namespace Bb
variable {ng : ℕ} {gs : ℕ → ℕ} (B : Bb no n ng gs)
def xx (g r j : ℕ) : ℝ := (if j < no then (-1) ^ gs g * B.et g j r else 0) - if r < no then B.et g r j else 0
theorem xx_a (g r j) : B.xx g j r = -(-1) ^ gs g * B.xx g r j := by
  unfold xx; /-> ⊢ ((if r < no then (-1) ^ gs g * B.et g r j else 0) - if j < no then B.et g j r else 0) = -(-1) ^ gs g * ((if j < no then (-1) ^ gs g * B.et g j r else 0) - if r < no then B.et g r j else 0) -/ rcases neg_one_pow_eq_or ℝ (gs g) with e | e <;> rw [e] <;> split_ifs <;> ring
theorem ea {g i p} (hg : g < ng) (hi : i < no) (hp : p < n) (k : ¬(B.el i p ≤ g ∧ g < B.eh i p)) : B.et g i p = 0 := (B.ez g hg i hi p hp).resolve_left fun h => k h.2.2
include hn
theorem xs {g j} (hg : g < ng) (f : ℕ → ℝ) : ∑ r ∈ range n, B.xx g r j * f r = (if j < no then sn (gs g) (∑ a ∈ Ico (B.xl g j) (B.xu g j), B.et g j a * f a) else 0) - ∑ i ∈ range no, B.et g i j * f i := by
  simp only [xx, sub_mul, sum_sub_distrib, ite_mul, zero_mul, sum_lt hn]; congr 1; split_ifs with l; swap; /-> l : ¬j < no  ⊢ ∑ x ∈ range n, 0 = 0 -/ · simp
  --> l : j < no
  --> ⊢ ∑ x ∈ range n, (-1) ^ gs g * B.et g j x * f x = sn (gs g) (∑ a ∈ Ico (B.xl g j) (B.xu g j), B.et g j a * f a)
  rw [sum_rng (B.ok.1 g hg j l) fun p hp k => by rw [(B.ez g hg j l p hp).resolve_left (by tauto), zero_mul], sn_eq, mul_sum]; /-> ⊢ ∑ x ∈ range n, (-1) ^ gs g * B.et g j x * f x = ∑ i ∈ range n, (-1) ^ gs g * (B.et g j i * f i) -/ sring
theorem xs2 {j} (hj : j < n) (f : ℕ → ℕ → ℝ) : ∑ g ∈ range ng, ∑ r ∈ range n, B.xx g r j * f g r =
    (if j < no then ∑ g ∈ range ng, sn (gs g) (∑ a ∈ Ico (B.xl g j) (B.xu g j), B.et g j a * f g a) else 0) - ∑ i ∈ range no, ∑ g ∈ Ico (B.el i j) (B.eh i j), B.et g i j * f g i := by
  rw [sum_congr rfl fun g hg => B.xs hn (mem_range.1 hg) (f g), sum_sub_distrib]; congr 1; /-> ⊢ (∑ x ∈ range ng, if j < no then sn (gs x) (∑ a ∈ Ico (B.xl x j) (B.xu x j), B.et x j a * f x a) else 0) = if j < no then … else 0 -/ · simp
  --> ⊢ ∑ x ∈ range ng, ∑ i ∈ range no, B.et x i j * f x i = …
  rw [sum_comm]; sc i; /-> i : ℕ;  hi : i < no  ⊢ ∑ x ∈ range ng, B.et x i j * f x i = ∑ g ∈ Ico (B.el i j) (B.eh i j), B.et g i j * f g i -/ exact (sum_rng (B.ok.2 i hi j hj) fun g hg k => by rw [B.ea hg hi hj k, zero_mul]).symm
include h
theorem bb (g) {Ψ : V} (nm : ‖Ψ‖ = 1) : ‖∑ i ∈ range no, ∑ p ∈ range n, B.et g i p • c i (a p Ψ)‖ ^ 2 ≤ B.nb g * (∑ r ∈ range no, QF n (fun p q => B.x 0 g r p * B.x 0 g r q) (G1 a Ψ) +
    ∑ r ∈ range no, (∑ i ∈ range no, B.L 1 g r i ^ 2 - QF no (fun p q => B.L 1 g r p * B.L 1 g r q) (G1 a Ψ))) := by
  have k := h.mono (range_mono hn)
  --> k : CAR (range no) a c
  have e : ∑ i ∈ range no, ∑ p ∈ range n, B.et g i p • c i (a p Ψ) = ∑ e ∈ range 2, ∑ r ∈ range no, ∑ i ∈ range no, B.L e g r i • c i (∑ p ∈ range n, B.x e g r p • a p Ψ) := by
    simp only [B.et_eq, sum_smul, map_sum, map_smul, smul_sum, mul_smul]; /-> ⊢ ∑ x ∈ range no, ∑ x_1 ∈ range n, ∑ x_2 ∈ range 2, ∑ x_3 ∈ range no, B.L x_2 g x_3 x • B.x x_2 g x_3 x_1 • (c x) ((a x_1) Ψ) = ∑ x ∈ range 2, ∑ x_1 ∈ range no, ∑ x_2 ∈ range no, ∑ x_3 ∈ range n, B.L x g x_1 x_2 • B.x x g x_1 x_3 • (c x_2) ((a x_3) Ψ) -/ exact sum_22
  rw [e]; refine (vcs (range 2) (a := fun e => if e = 0 then ∑ r ∈ range no, ∑ i ∈ range no, B.L 0 g r i ^ 2 else ∑ r ∈ range no, ∑ p ∈ range n, B.x 1 g r p ^ 2)
    (b := fun e => if e = 0 then ∑ r ∈ range no, ‖∑ p ∈ range n, B.x 0 g r p • a p Ψ‖ ^ 2 else ∑ r ∈ range no, ‖∑ i ∈ range no, B.L 1 g r i • c i Ψ‖ ^ 2) (fun _ => by positivity) (fun _ => by positivity) fun e he => ?_).trans_eq ?_
  --> e : ℕ;  he : e ∈ range 2
  --> ⊢ ‖∑ r ∈ range no, ∑ i ∈ range no, B.L e g r i • (c i) (∑ p ∈ range n, B.x e g r p • (a p) Ψ)‖ ^ 2 ≤ (if e = 0 then ∑ r ∈ range no, ∑ i ∈ range no, B.L 0 g r i ^ 2 else ∑ r ∈ range no, ∑ p ∈ range n, B.x 1 g r p ^ 2) * if e = 0 then ∑ r ∈ range no, ‖∑ p ∈ range n, B.x 0 g r p • (a p) Ψ‖ ^ 2 else ∑ r ∈ range no, ‖∑ i ∈ range no, B.L 1 g r i • (c i) Ψ‖ ^ 2
  · rw [mem_range] at he; interval_cases e <;> simp only [if_true, one_ne_zero, if_false] <;> refine vcs _ (fun _ => by positivity) (fun _ => by positivity) fun r _ => ?_
    --> he : 0 < 2;  r : ℕ;  x✝ : r ∈ range no
    --> ⊢ ‖∑ i ∈ range no, B.L 0 g r i • (c i) (∑ p ∈ range n, B.x 0 g r p • (a p) Ψ)‖ ^ 2 ≤ (∑ i ∈ range no, B.L 0 g r i ^ 2) * …
    · exact k.swap.lin ..
    --> he : 1 < 2;  r : ℕ;  x✝ : r ∈ range no
    --> ⊢ ‖∑ i ∈ range no, B.L 1 g r i • (c i) (∑ p ∈ range n, B.x 1 g r p • (a p) Ψ)‖ ^ 2 ≤ (∑ p ∈ range n, B.x 1 g r p ^ 2) * …
    refine le_of_eq_of_le ?_ (h.lin ..); rw [← norm_neg]; congr 2
    --> ⊢ -… = ∑ p ∈ range n, B.x 1 g r p • (a p) (∑ i ∈ range no, B.L 1 g r i • (c i) Ψ)
    simp only [map_sum, map_smul, smul_sum, ← sum_neg_distrib]; rw [sum_comm]; sc p i
    --> p : ℕ;  hp : p < n;  i : ℕ;  hi : i < no
    --> ⊢ -(B.L 1 g r i • B.x 1 g r p • (c i) ((a p) Ψ)) = B.x 1 g r p • B.L 1 g r i • (a p) ((c i) Ψ)
    by_cases l : no ≤ p; swap; /-> l : ¬no ≤ p -/ · simp [B.x_eq, l]
    --> l : no ≤ p
    rw [h.ne (mem_range.2 hp) (mem_range.2 (hi.trans_le hn)) (by omega)]; /-> ⊢ -(B.L 1 g r i • B.x 1 g r p • (c i) ((a p) Ψ)) = B.x 1 g r p • B.L 1 g r i • -(c i) ((a p) Ψ) -/ module
  --> ⊢ ((∑ i ∈ range 2, if i = 0 then ∑ r ∈ range no, ∑ i ∈ range no, B.L 0 g r i ^ 2 else ∑ r ∈ range no, ∑ p ∈ range n, B.x 1 g r p ^ 2) * ∑ i ∈ range 2, if i = 0 then ∑ r ∈ range no, ‖∑ p ∈ range n, B.x 0 g r p • (a p) Ψ‖ ^ 2 else ∑ r ∈ range no, ‖∑ i ∈ range no, B.L 1 g r i • (c i) Ψ‖ ^ 2) = …
  simp only [sum_range_succ, sum_range_zero, zero_add, if_true, one_ne_zero, if_false, ← B.nb_eq, G1_sq]; congr 2; sc r
  --> r : ℕ;  hr : r < no
  --> ⊢ ∑ p ∈ range no, ∑ q ∈ range no, B.L 1 g r p * B.L 1 g r q * G1 c Ψ p q = ∑ i ∈ range no, B.L 1 g r i ^ 2 - …
  rw [QF, ← sum_sub_distrib]; sc i
  --> i : ℕ;  hi : i < no
  --> ⊢ ∑ q ∈ range no, B.L 1 g r i * B.L 1 g r q * G1 c Ψ i q = B.L 1 g r i ^ 2 - ∑ q ∈ range no, B.L 1 g r i * B.L 1 g r q * G1 a Ψ i q
  rw [sq, ← sum_kd (mem_range.2 hi) fun j => B.L 1 g r i * B.L 1 g r j, ← sum_sub_distrib]; sc j
  --> j : ℕ;  hj : j < no
  --> ⊢ B.L 1 g r i * B.L 1 g r j * G1 c Ψ i j = kd i j * (B.L 1 g r i * B.L 1 g r j) - B.L 1 g r i * B.L 1 g r j * G1 a Ψ i j
  rw [G1, k.one (mem_range.2 hi) (mem_range.2 hj), real_inner_self_eq_norm_sq, nm, G1, real_inner_comm]; /-> ⊢ B.L 1 g r i * B.L 1 g r j * (kd i j * 1 ^ 2 - ⟪(a i) Ψ, (a j) Ψ⟫) = … - B.L 1 g r i * B.L 1 g r j * ⟪(a i) Ψ, (a j) Ψ⟫ -/ ring
theorem main {Ψ : V} (nm : ‖Ψ‖ = 1) : B.cst + QF n B.M (G1 a Ψ) + ∑ i ∈ range no, ∑ j ∈ range i, QF n (B.U i j) (G2 a Ψ i j) ≤
    -∑ g ∈ range ng, ‖∑ m ∈ range n, ∑ j ∈ range n, B.xx g m j • c m (a j Ψ)‖ ^ 2 / 2 := by
  have X (g : ℕ) : ∑ m ∈ range n, ∑ j ∈ range n, B.xx g m j • c m (a j Ψ) = (-1 : ℝ) ^ gs g • ∑ i ∈ range no, ∑ p ∈ range n, B.et g i p • c p (a i Ψ) - ∑ i ∈ range no, ∑ p ∈ range n, B.et g i p • c i (a p Ψ) := by
    simp only [xx, sub_smul, sum_sub_distrib, ite_smul, zero_smul, sum_ite_irrel, sum_const_zero, sum_lt hn, smul_sum, mul_smul]; /-> ⊢ ∑ x ∈ range n, ∑ j ∈ range no, (-1) ^ gs g • B.et g j x • (c x) ((a j) Ψ) - ∑ j ∈ range no, ∑ x ∈ range n, B.et g j x • (c j) ((a x) Ψ) = ∑ x ∈ range no, ∑ x_1 ∈ range n, (-1) ^ gs g • B.et g x x_1 • (c x_1) ((a x) Ψ) - … -/ rw [sum_comm]
  have U : ∑ i ∈ range no, ∑ j ∈ range i, QF n (B.U i j) (G2 a Ψ i j) = ∑ g ∈ range ng, 2 * (-1) ^ gs g * ∑ i ∈ range no, ∑ j ∈ range i, QF n (fun p q => B.et g i p * B.et g j q) (G2 a Ψ i j) := by
    simp only [mul_sum]; rw [sum_comm]; sc i; rw [sum_comm]; sc j; simp only [← QF_mul, ← QF_sum]; refine QF_congr (fun p hp q hq => ?_) _
    --> i : ℕ;  hi : i < no;  j : ℕ;  hj : j < i;  p : ℕ;  hp : p < n;  q : ℕ;  hq : q < n
    --> ⊢ B.U i j p q = ∑ i_1 ∈ range ng, 2 * (-1) ^ gs i_1 * (B.et i_1 i p * B.et i_1 j q)
    rw [B.U_eq]; dsimp only; rw [sum_rng ((min_le_left ..).trans (B.ok.2 i hi p hp)), mul_sum]; /-> ⊢ ∑ i_1 ∈ range ng, 2 * sn (gs i_1) (B.et i_1 i p * B.et i_1 j q) = … -/ · simp only [sn_eq]; /-> ⊢ ∑ x ∈ range ng, 2 * ((-1) ^ gs x * (B.et x i p * B.et x j q)) = … -/ sring
    --> ⊢ ∀ i_1 < ng, ¬(max (B.el i p) (B.el j q) ≤ i_1 ∧ i_1 < min (B.eh i p) (B.eh j q)) → sn (gs i_1) (B.et i_1 i p * B.et i_1 j q) = 0
    intro g hg k; by_cases l : B.el i p ≤ g ∧ g < B.eh i p
    --> g : ℕ;  hg : g < ng;  k : ¬(max (B.el i p) (B.el j q) ≤ g ∧ g < min (B.eh i p) (B.eh j q))
    --> l : B.el i p ≤ g ∧ g < B.eh i p  ⊢ sn (gs g) (B.et g i p * B.et g j q) = 0
    · simp [sn_eq, B.ea hg (hj.trans hi) hq (by omega)]
    --> g : ℕ;  hg : g < ng;  k : ¬(max (B.el i p) (B.el j q) ≤ g ∧ g < min (B.eh i p) (B.eh j q))
    --> l : ¬(B.el i p ≤ g ∧ g < B.eh i p)  ⊢ sn (gs g) (B.et g i p * B.et g j q) = 0
    · simp [sn_eq, B.ea hg hi hp l]
  have P : QF n B.Mp (G1 a Ψ) = ∑ g ∈ range ng, (2⁻¹ * QF n (fun p q => ∑ i ∈ range no, B.et g i p * B.et g i q) (G1 a Ψ) - B.nb g * ∑ r ∈ range no, QF n (fun p q => B.x 0 g r p * B.x 0 g r q) (G1 a Ψ)) := by
    simp only [← QF_mul, ← QF_sum, ← QF_sub]; refine QF_congr (fun p hp q hq => ?_) _
    --> p : ℕ;  hp : p < n;  q : ℕ;  hq : q < n
    --> ⊢ B.Mp p q = ∑ i ∈ range ng, (2⁻¹ * ∑ i_1 ∈ range no, B.et i i_1 p * B.et i i_1 q - B.nb i * ∑ i_1 ∈ range no, B.x 0 i i_1 p * B.x 0 i i_1 q)
    simp only [B.Mp_eq, mul_sum, ← sum_sub_distrib]; rw [sum_comm]; sc i
    --> i : ℕ;  hi : i < no
    --> ⊢ ∑ g ∈ Ico (max (B.el i p) (B.el i q)) (min (B.eh i p) (B.eh i q)), (B.et g i p * B.et g i q / 2 - B.nb g * (B.x 0 g i p * B.x 0 g i q)) = ∑ x ∈ range ng, (2⁻¹ * (B.et x i p * B.et x i q) - B.nb x * (B.x 0 x i p * B.x 0 x i q))
    rw [sum_rng ((min_le_left ..).trans (B.ok.2 i hi p hp))]; /-> ⊢ ∑ i_1 ∈ range ng, (B.et i_1 i p * B.et i_1 i q / 2 - B.nb i_1 * (B.x 0 i_1 i p * B.x 0 i_1 i q)) = … -/ · sring
    --> ⊢ ∀ i_1 < ng, ¬(max (B.el i p) (B.el i q) ≤ i_1 ∧ i_1 < min (B.eh i p) (B.eh i q)) → B.et i_1 i p * B.et i_1 i q / 2 - B.nb i_1 * (B.x 0 i_1 i p * B.x 0 i_1 i q) = 0
    intro g hg k; by_cases l : B.el i p ≤ g ∧ g < B.eh i p
    --> g : ℕ;  hg : g < ng;  k : ¬(max (B.el i p) (B.el i q) ≤ g ∧ g < min (B.eh i p) (B.eh i q))
    --> l : B.el i p ≤ g ∧ g < B.eh i p
    --> ⊢ B.et g i p * B.et g i q / 2 - B.nb g * (B.x 0 g i p * B.x 0 g i q) = 0
    · have l : ¬(B.el i q ≤ g ∧ g < B.eh i q) := by omega
      simp [B.ea hg hi hq l, B.x_eq 0 g i q, l]
    --> g : ℕ;  hg : g < ng;  k : ¬(max (B.el i p) (B.el i q) ≤ g ∧ g < min (B.eh i p) (B.eh i q))
    --> l : ¬(B.el i p ≤ g ∧ g < B.eh i p)
    --> ⊢ B.et g i p * B.et g i q / 2 - B.nb g * (B.x 0 g i p * B.x 0 g i q) = 0
    · simp [B.ea hg hi hp l, B.x_eq 0 g i p, l]
  have H : QF n B.M (G1 a Ψ) = QF n B.Mp (G1 a Ψ) + QF no B.Mh (G1 a Ψ) := by
    simp only [QF, B.M_eq, add_mul, sum_add_distrib, ite_and, ite_mul, zero_mul, sum_ite_irrel, sum_const_zero, sum_lt hn]
  rw [H, P, U, B.cst_eq, QF_congr fun p _ q _ => B.Mh_eq p q, QF_sum, ← sum_neg_distrib, ← sum_neg_distrib, ← sum_add_distrib, ← sum_add_distrib, ← sum_add_distrib]; sc g
  --> g : ℕ;  hg : g < ng  ⊢ (long)
  rw [X, h.ph hn _ (fun i p l => by simp [B.et_eq, B.x_eq, l.not_ge]), QF_sub, QF_mul, QF_mul, QF_sum (range no) no]
  have := B.bb h hn g nm; rw [sum_sub_distrib] at this; /-> this : ‖∑ i ∈ range no, ∑ p ∈ range n, B.et g i p • (c i) ((a p) Ψ)‖ ^ 2 ≤ B.nb g * (∑ r ∈ range no, QF n (fun p q => B.x 0 g r p * B.x 0 g r q) (G1 a Ψ) + (∑ x ∈ range no, ∑ i ∈ range no, B.L 1 g x i ^ 2 - ∑ x ∈ range no, QF no (fun p q => B.L 1 g x p * B.L 1 g x q) (G1 a Ψ)))  ⊢ (long) -/ linarith
end Bb
end
end

end
/-! ## Ham -/
section
open MeasureTheory Finset Numerics Filter Topology
open scoped ComplexConjugate RealInnerProductSpace
noncomputable section

theorem Cat.val {n1 f1 n2 f2} (C : Cat n1 f1 n2 f2) (x) : pv C.n C.f x = pv n1 f1 x + pv n2 f2 x := by
  simp only [pv, C.n_eq, sum_range_add, Gs, C.f_eq]; congr 1 <;> (sc t; simp [ht])
def RN (A : ℕ) : Space := !₂[XN A, 0, 0]
theorem Nuc.val {K A} (N : Nuc K A) (x) : ZN A * K.val ‖x - RN A‖ = ZN A * K.c0 - pv N.n N.f x + pv N.nd N.fd x := by
  rw [K.val_eq, N.tot, sum_range_add, mul_add, mul_add, ← add_assoc, sub_eq_add_neg _ (pv ..), pv, pv, mul_sum, mul_sum, ← sum_neg_distrib]
  --> ⊢ ZN A * K.c0 + ∑ i ∈ range N.n, ZN A * (K.c i * Real.exp (-K.a i * ‖x - RN A‖ ^ 2)) + ∑ i ∈ range N.nd, ZN A * (K.c (N.n + i) * Real.exp (-K.a (N.n + i) * ‖x - RN A‖ ^ 2)) = ZN A * K.c0 + ∑ x_1 ∈ range N.n, -(N.f x_1 3 * Gs (N.f x_1 4) (N.f x_1) x) + ∑ t ∈ range N.nd, N.fd t 3 * Gs (N.fd t 4) (N.fd t) x
  refine congrArg₂ _ (congrArg _ ?_) ?_ <;> (sc t; simp only [N.f_eq, N.fd_eq, Gs, norm_sp]; simp [RN]; ring_nf)
def Vn (K0 K1 K2 : Kern) (x : Space) : ℝ := -(4 * K0.val ‖x - RN 0‖ + 5 * K1.val ‖x - RN 1‖ + 16 * K2.val ‖x - RN 2‖)
theorem Nuc3.val {K0 K1 K2} (N : Nuc3 K0 K1 K2) (x) : Vn K0 K1 K2 x = N.c0 + pv N.U.n N.U.f x - pv N.D.n N.D.f x := by
  have a := N.A.val x; have b := N.B.val x; have c := N.C.val x
  --> a : ZN 0 * K0.val ‖x - RN 0‖ = ZN 0 * K0.c0 - pv N.A.n N.A.f x + pv N.A.nd N.A.fd x
  --> b : ZN 1 * K1.val ‖x - RN 1‖ = ZN 1 * K1.c0 - pv N.B.n N.B.f x + pv N.B.nd N.B.fd x
  --> c : ZN 2 * K2.val ‖x - RN 2‖ = ZN 2 * K2.c0 - pv N.C.n N.C.f x + pv N.C.nd N.C.fd x
  simp [ZN] at a b c; simp only [Cat.val, Vn, N.c0_eq]; linarith
theorem find_cell {f : ℕ → ℝ} {r : ℝ} (N : ℕ) (a : f 0 ≤ r) (b : r < f N) : ∃ j < N, f j ≤ r ∧ r < f (j + 1) := by
  induction N with
  | zero => linarith
  | succ N ih => rcases le_or_gt (f N) r with h | h; exacts [⟨N, by simp, h, b⟩, (ih h).imp fun j h => ⟨by omega, h.2⟩]
theorem inv_tan {r m : ℝ} (h : 0 < r) (k : 0 < m) : 3 / (2 * m) - r ^ 2 / (2 * m ^ 3) ≤ 1 / r := by
  rw [← sub_nonneg, show 1 / r - (3 / (2 * m) - r ^ 2 / (2 * m ^ 3)) = (r - m) ^ 2 * (r + 2 * m) / (2 * m ^ 3 * r) by field_simp; ring]; /-> ⊢ 0 ≤ (r - m) ^ 2 * (r + 2 * m) / (2 * m ^ 3 * r) -/ positivity
namespace Kern
variable (K : Kern)
theorem c_pos (k) : 0 < K.c k := K.c_eq k ▸ pos_pos _
theorem a_pos (k) : 0 < K.a k := K.a_eq k ▸ pos_pos _
theorem r_pos (k) : 0 < K.rr k := K.rr_eq k ▸ pos_pos _
theorem anti {r s : ℝ} (h : 0 ≤ r) (k : r ≤ s) : K.val s ≤ K.val r := by
  simp only [K.val_eq, neg_mul]; gcongr with k; /-> k : ℕ;  a✝ : k ∈ range K.n  ⊢ 0 ≤ K.c k -/ exacts [(K.c_pos k).le, (K.a_pos k).le]
theorem bc : BC K.val := by
  rw [funext K.val_eq]; /-> ⊢ BC fun x => K.c0 + ∑ k ∈ range K.n, K.c k * Real.exp (-K.a k * x ^ 2) -/ exact (BC.const _).add (.sum _ fun k _ => (BC.exp (by fun_prop) fun r => by nlinarith [K.a_pos k, sq_nonneg r]).smul _)
theorem cell {r} (a : K.rr 0 ≤ r) (b : r < K.rr K.N) : ∃ j < K.N, ∃ s t, 0 ≤ s ∧ 0 ≤ t ∧ s + t = 1 ∧ s * K.rr j ^ 2 + t * K.rr (j + 1) ^ 2 = r ^ 2 := by
  obtain ⟨j, hj, a, b⟩ := find_cell _ a b
  --> j : ℕ;  hj : j < K.N;  a : K.rr j ≤ r;  b : r < K.rr (j + 1)
  have := K.r_pos j
  --> this : 0 < K.rr j
  exact ⟨j, hj, Icc_subset_segment (𝕜 := ℝ) ⟨by gcongr, by gcongr; /-> ⊢ 0 ≤ r -/ linarith⟩⟩
end Kern
theorem Kern.bc2 (K : Kern) : BC fun x : Space × Space => K.val ‖x.1 - x.2‖ := K.bc.comp (by fun_prop)
theorem Vn_bc (K0 K1 K2) : BC (Vn K0 K1 K2) := by
  have (K : Kern) (A) : BC fun x => K.val ‖x - RN A‖ := K.bc.comp (by fun_prop)
  unfold Vn; /-> ⊢ BC fun x => -(4 * K0.val ‖x - RN 0‖ + 5 * K1.val ‖x - RN 1‖ + 16 * K2.val ‖x - RN 2‖) -/ simpa only [neg_one_mul] using ((((this K0 0).smul 4).add ((this K1 1).smul 5)).add ((this K2 2).smul 16)).smul (-1)
theorem KLo.le {K} (L : KLo K) {r : ℝ} (h : 0 < r) : K.val r ≤ 1 / r := by
  rcases lt_or_ge r (K.rr 0) with a | a
  --> a : r < K.rr 0
  · exact (K.anti le_rfl h.le).trans (L.ends.1.trans (by gcongr))
  --> a : K.rr 0 ≤ r
  rcases le_or_gt (K.rr K.N) r with b | b
  --> b : K.rr K.N ≤ r
  · exact (K.anti (K.r_pos _).le b).trans (L.ends.2.trans (by positivity))
  --> b : r < K.rr K.N
  obtain ⟨j, hj, s, t, s0, t0, st, e⟩ := K.cell a b
  --> j : ℕ;  hj : j < K.N;  s t : ℝ;  s0 : 0 ≤ s;  t0 : 0 ≤ t;  st : s + t = 1
  --> e : s * K.rr j ^ 2 + t * K.rr (j + 1) ^ 2 = r ^ 2
  have c : K.val r ≤ s * K.val (K.rr j) + t * K.val (K.rr (j + 1)) := by
    simp only [K.val_eq, mul_add]; rw [add_add_add_comm, ← add_mul, st, one_mul, mul_sum, mul_sum, ← sum_add_distrib, add_le_add_iff_left]; sc k
    --> k : ℕ;  hk : k < K.n
    --> ⊢ K.c k * Real.exp (-K.a k * r ^ 2) ≤ s * (K.c k * Real.exp (-K.a k * K.rr j ^ 2)) + t * (K.c k * Real.exp (-K.a k * K.rr (j + 1) ^ 2))
    have := mul_le_mul_of_nonneg_left (convexOn_exp.2 (Set.mem_univ (-K.a k * K.rr j ^ 2)) (Set.mem_univ (-K.a k * K.rr (j + 1) ^ 2)) s0 t0 st) (K.c_pos k).le
    --> this : K.c k * Real.exp (s • (-K.a k * K.rr j ^ 2) + t • (-K.a k * K.rr (j + 1) ^ 2)) ≤ K.c k * (s • Real.exp (-K.a k * K.rr j ^ 2) + t • Real.exp (-K.a k * K.rr (j + 1) ^ 2))
    simp only [smul_eq_mul] at this; rw [← e]; ring_nf at this ⊢; /-> this : K.c k * Real.exp (-(s * K.a k * K.rr j ^ 2) - K.a k * t * K.rr (1 + j) ^ 2) ≤ K.c k * s * Real.exp (-(K.a k * K.rr j ^ 2)) + K.c k * t * Real.exp (-(K.a k * K.rr (1 + j) ^ 2))  ⊢ K.c k * Real.exp (-(s * K.a k * K.rr j ^ 2) - K.a k * t * K.rr (1 + j) ^ 2) ≤ K.c k * s * Real.exp (-(K.a k * K.rr j ^ 2)) + K.c k * t * Real.exp (-(K.a k * K.rr (1 + j) ^ 2)) -/ exact this
  have m0 := L.mid j hj 0 (by simp); rw [add_zero] at m0
  --> m0 : K.val (K.rr j) ≤ 3 / (2 * K.rr j) - K.rr j ^ 2 / (2 * K.rr j ^ 3)
  grw [c, m0, L.mid j hj 1 (by simp), ← inv_tan h (K.r_pos j), ← e]
  --> ⊢ s * (3 / (2 * K.rr j) - K.rr j ^ 2 / (2 * K.rr j ^ 3)) + t * (3 / (2 * K.rr j) - K.rr (j + 1) ^ 2 / (2 * K.rr j ^ 3)) ≤ 3 / (2 * K.rr j) - (s * K.rr j ^ 2 + t * K.rr (j + 1) ^ 2) / (2 * K.rr j ^ 3)
  rw [eq_sub_of_add_eq st]; /-> ⊢ (1 - t) * … + … ≤ 3 / (2 * K.rr j) - ((1 - t) * K.rr j ^ 2 + t * K.rr (j + 1) ^ 2) / (2 * K.rr j ^ 3) -/ exact le_of_eq (by ring)
theorem KHi.eps_pos {K} (L : KHi K) : 0 < L.eps := (K.r_pos 0).trans_le L.ends.1
theorem KHi.le {K} (L : KHi K) {r : ℝ} (h : 0 < r) : 1 / r ≤ K.val r + L.eps / r ^ 2 := by
  have e0 := L.eps_pos; have rN := K.r_pos K.N
  --> e0 : 0 < L.eps;  rN : 0 < K.rr K.N
  have v : 1 / K.rr K.N ≤ K.val r := by rw [K.val_eq]; /-> ⊢ 1 / K.rr K.N ≤ K.c0 + ∑ k ∈ range K.n, K.c k * Real.exp (-K.a k * r ^ 2) -/ exact le_add_of_le_of_nonneg L.ends.2 (sum_nonneg fun k _ => by have := K.c_pos k; /-> k : ℕ;  x✝ : k ∈ range K.n;  this : 0 < K.c k  ⊢ 0 ≤ K.c k * Real.exp (-K.a k * r ^ 2) -/ positivity)
  rcases lt_or_ge r (K.rr 0) with a | a
  --> a : r < K.rr 0
  · exact le_add_of_nonneg_of_le (le_trans (by positivity) v) (by rw [div_le_div_iff₀ h (by positivity)]; /-> ⊢ 1 * r ^ 2 ≤ L.eps * r -/ nlinarith [L.ends.1])
  --> a : K.rr 0 ≤ r
  rcases le_or_gt (K.rr K.N) r with b | b
  --> b : K.rr K.N ≤ r
  · exact le_add_of_le_of_nonneg (le_trans (by gcongr) v) (by positivity)
  --> b : r < K.rr K.N
  obtain ⟨j, hj, s, t, s0, t0, st, e⟩ := K.cell a b
  --> j : ℕ;  hj : j < K.N;  s t : ℝ;  s0 : 0 ≤ s;  t0 : 0 ≤ t;  st : s + t = 1
  --> e : s * K.rr j ^ 2 + t * K.rr (j + 1) ^ 2 = r ^ 2
  obtain rfl := eq_sub_of_add_eq st
  --> s0 : 0 ≤ 1 - t;  st : 1 - t + t = 1;  e : (1 - t) * K.rr j ^ 2 + t * K.rr (j + 1) ^ 2 = r ^ 2
  have m0 := (inv_tan (K.r_pos _) h).trans (L.mid j hj 0 (by simp)); have m1 := (inv_tan (K.r_pos _) h).trans (L.mid j hj 1 (by simp)); rw [add_zero] at m0
  --> m0 : 3 / (2 * r) - K.rr j ^ 2 / (2 * r ^ 3) ≤ L.tan (K.rr j ^ 2) (K.rr j ^ 2)
  --> m1 : 3 / (2 * r) - K.rr (j + 1) ^ 2 / (2 * r ^ 3) ≤ L.tan (K.rr j ^ 2) (K.rr (j + 1) ^ 2)
  have c (m) (hm : 0 < m) : L.tan m (r ^ 2) ≤ K.val r + L.eps / r ^ 2 := by
    rw [L.tan_eq, K.val_eq, ← mul_one_div L.eps]; gcongr _ + ∑ k ∈ _, _ * ?_ + _ * ?_ with k
    --> k : ℕ;  a✝ : k ∈ range K.n  ⊢ 0 ≤ K.c k
    · exact (K.c_pos k).le
    --> k : ℕ;  a✝ : k ∈ range K.n
    --> ⊢ Real.exp (-K.a k * m) * (1 - K.a k * (r ^ 2 - m)) ≤ Real.exp (-K.a k * r ^ 2)
    · grw [Real.one_sub_le_exp_neg]; rw [← Real.exp_add]; /-> ⊢ Real.exp (-K.a k * m + -(K.a k * (r ^ 2 - m))) ≤ Real.exp (-K.a k * r ^ 2) -/ exact le_of_eq (by ring_nf)
    --> ⊢ (2 * m - r ^ 2) / m ^ 2 ≤ 1 / r ^ 2
    · rw [div_le_div_iff₀ (by positivity) (by positivity)]; /-> ⊢ (2 * m - r ^ 2) * r ^ 2 ≤ 1 * m ^ 2 -/ nlinarith [sq_nonneg (m - r ^ 2)]
  have d (m x y) : L.tan m ((1 - t) * x + t * y) = (1 - t) * L.tan m x + t * L.tan m y := by
    have : ∑ k ∈ range K.n, K.c k * (Real.exp (-K.a k * m) * (1 - K.a k * ((1 - t) * x + t * y - m))) = (1 - t) * ∑ k ∈ range K.n, K.c k * (Real.exp (-K.a k * m) * (1 - K.a k * (x - m))) + t * ∑ k ∈ range K.n, K.c k * (Real.exp (-K.a k * m) * (1 - K.a k * (y - m))) := by
      simp only [mul_sum, ← sum_add_distrib]; /-> ⊢ … = ∑ x_1 ∈ range K.n, ((1 - t) * (K.c x_1 * (Real.exp (-K.a x_1 * m) * (1 - K.a x_1 * (x - m)))) + t * (K.c x_1 * (Real.exp (-K.a x_1 * m) * (1 - K.a x_1 * (y - m))))) -/ sring
    simp only [L.tan_eq, this]; ring
  grw [← c _ (pow_pos (K.r_pos j) 2), ← e, d, ← m0, ← m1]
  --> ⊢ 1 / r ≤ (1 - t) * (3 / (2 * r) - K.rr j ^ 2 / (2 * r ^ 3)) + t * (3 / (2 * r) - K.rr (j + 1) ^ 2 / (2 * r ^ 3))
  apply le_of_eq; field_simp; /-> ⊢ r ^ 2 * 2 = (1 - t) * (r ^ 2 * 3 - K.rr j ^ 2) + t * (r ^ 2 * 3 - K.rr (j + 1) ^ 2) -/ linarith

theorem fatou {α : Type*} [MeasureSpace α] {f : ℕ → α → ℝ} {g : α → ℝ} {C : ℝ} (p : ∀ n x, 0 ≤ f n x) (h : ∀ n, ∃ w ≤ C, HI (f n) w)
    (t : ∀ x, Tendsto (f · x) atTop (𝓝 (g x))) : ∃ w ≤ C, HI g w := by
  choose w hw h using h
  --> w : ℕ → ℝ;  hw : ∀ (n : ℕ), w n ≤ C;  h : ∀ (n : ℕ), HI (f n) (w n)
  have m : AEStronglyMeasurable g := aestronglyMeasurable_of_tendsto_ae _ (fun n => (h n).1.1) (.of_forall t)
  have g0 : 0 ≤ᵐ[volume] g := .of_forall fun x => ge_of_tendsto' (t x) fun n => p n x
  have l : ∫⁻ x, .ofReal (g x) ≤ .ofReal C := by
    simp only [fun x => (ENNReal.tendsto_ofReal (t x)).liminf_eq.symm]
    --> ⊢ ∫⁻ (x : α), liminf (fun a => ENNReal.ofReal (f a x)) atTop ≤ ENNReal.ofReal C
    refine (lintegral_liminf_le' fun n => (h n).1.aemeasurable.ennreal_ofReal).trans (liminf_le_of_frequently_le' (.of_forall fun n => ?_))
    --> n : ℕ  ⊢ ∫⁻ (a : α), ENNReal.ofReal (f n a) ≤ ENNReal.ofReal C
    rw [← ofReal_integral_eq_lintegral_ofReal (h n).1 (.of_forall (p n)), (h n).2]; /-> ⊢ ENNReal.ofReal (w n) ≤ ENNReal.ofReal C -/ exact ENNReal.ofReal_le_ofReal (hw n)
  refine ⟨_, ?_, Integrable.hi ⟨m, (hasFiniteIntegral_iff_ofReal g0).2 (l.trans_lt ENNReal.ofReal_lt_top)⟩⟩
  --> ⊢ ∫ (x : α), g x ≤ C
  rw [integral_eq_lintegral_of_nonneg_ae g0 m]; /-> ⊢ (∫⁻ (a : α), ENNReal.ofReal (g a)).toReal ≤ C -/ exact ENNReal.toReal_le_of_le_ofReal ((HI.zero.le (h 0) (p 0)).trans (hw 0)) l
variable {up : ℕ} {ψ : Conf → ℂ}
theorem Adm.hardy (h : Adm up ψ) (i : Fin 24) {c : Conf → Space} (tc : Tame c) (hc : ∀ x (t : ℝ) (e : Space), c (x + t • (Pi.single i e : Conf)) = c x) :
    ∃ w ≤ 8 * ∫ x, ∑ k, ‖DN i k ψ x‖ ^ 2 / 2, HI (fun x => 1 / ‖x i - c x‖ ^ 2 * ‖ψ x‖ ^ 2) w := by
  refine fatou (f := fun n x => ‖x i - c x‖ ^ 2 * (‖x i - c x‖ ^ 2 + 1 / (n + 1))⁻¹ ^ 2 * ‖ψ x‖ ^ 2) (fun n x => by positivity) (fun n => ?_) fun x => .mul_const _ ?_
  --> n : ℕ
  --> ⊢ ∃ w ≤ …, HI (fun x => ‖x i - c x‖ ^ 2 * (‖x i - c x‖ ^ 2 + 1 / (↑n + 1))⁻¹ ^ 2 * ‖ψ x‖ ^ 2) w
  · have d0 : (0 : ℝ) < 1 / (n + 1) := by positivity
    generalize (1 : ℝ) / (n + 1) = d at d0
    --> d : ℝ;  d0 : 0 < d
    --> ⊢ ∃ w ≤ …, HI (fun x => ‖x i - c x‖ ^ 2 * (‖x i - c x‖ ^ 2 + d)⁻¹ ^ 2 * ‖ψ x‖ ^ 2) w
    obtain ⟨q, hq⟩ : ∃ q : Conf → ℝ, ∀ x, q x = (‖x i - c x‖ ^ 2 + d)⁻¹ := ⟨_, fun _ => rfl⟩
    have cc := tc.1
    --> cc : Continuous c
    have tq : Tame q := by
      rw [funext hq]; /-> ⊢ Tame fun x => (‖x i - c x‖ ^ 2 + d)⁻¹ -/ exact .bdd (Continuous.inv₀ (by fun_prop) fun x => by positivity) (C := d⁻¹) fun x => by rw [Real.norm_of_nonneg (by positivity)]; gcongr; /-> x : Conf  ⊢ d ≤ ‖x i - c x‖ ^ 2 + d -/ simp
    have key (k : Fin 3) := ibp (v := Pi.single i (ek k)) (g := DN i k ψ) (A := fun x => Av k (x i)) (F := fun x => (x i k - c x k) * q x / 2)
      (F' := fun x => q x / 2 - (x i k - c x k) ^ 2 * q x ^ 2) ((PD.fderiv h.diff _).cg (fun _ => rfl) (by simp [DN])) h.dec (h.decD i k) (fun x => by
        --> k : Fin 3;  x : Fin 24 → Space
        --> ⊢ HasDerivAt (fun t => (fun x => ↑(((x i).ofLp k - (c x).ofLp k) * q x / 2)) (x + t • Pi.single i (ek k))) ((fun x => ↑(q x / 2 - ((x i).ofLp k - (c x).ofLp k) ^ 2 * q x ^ 2)) x) 0
        refine HasDerivAt.ofReal_comp ?_
        --> ⊢ HasDerivAt (fun t => (((x + t • Pi.single i (ek k)) i).ofLp k - (c (x + t • Pi.single i (ek k))).ofLp k) * q (x + t • Pi.single i (ek k)) / 2) … 0
        have e (t : ℝ) : ‖x i + t • ek k - c x‖ ^ 2 + d = ‖x i - c x‖ ^ 2 + d + t * (2 * (x i k - c x k) + t) := by
          simp only [norm_sp]; /-> ⊢ (x i + t • ek k - c x).ofLp 0 ^ 2 + (x i + t • ek k - c x).ofLp 1 ^ 2 + (x i + t • ek k - c x).ofLp 2 ^ 2 + d = (x i - c x).ofLp 0 ^ 2 + (x i - c x).ofLp 1 ^ 2 + (x i - c x).ofLp 2 ^ 2 + d + … -/ fin_cases k <;> simp [ek] <;> ring
        simp only [hq, hc, Pi.add_apply, Pi.smul_apply, Pi.single_eq_same, e]
        --> ⊢ HasDerivAt (fun t => ((x i + t • ek k).ofLp k - (c x).ofLp k) * (‖x i - c x‖ ^ 2 + d + t * (2 * ((x i).ofLp k - (c x).ofLp k) + t))⁻¹ / 2) ((‖x i - c x‖ ^ 2 + d)⁻¹ / 2 - ((x i).ofLp k - (c x).ofLp k) ^ 2 * (‖x i - c x‖ ^ 2 + d)⁻¹ ^ 2) 0
        have p : 0 < ‖x i - c x‖ ^ 2 + d := by positivity
        generalize ‖x i - c x‖ ^ 2 + d = D at p
        --> D : ℝ;  p : 0 < D
        --> ⊢ HasDerivAt (fun t => … * (D + …)⁻¹ / 2) (D⁻¹ / 2 - ((x i).ofLp k - (c x).ofLp k) ^ 2 * D⁻¹ ^ 2) 0
        have id := hasDerivAt_id' (0 : ℝ)
        --> id : HasDerivAt (fun x => x) 1 0
        have e2 (t : ℝ) : (x i + t • ek k) k = x i k + t := by simp [ek]
        simp only [e2]
        --> ⊢ HasDerivAt (fun t => ((x i).ofLp k + t - (c x).ofLp k) * … / 2) … 0
        refine ((((id.const_add _).sub_const _).fun_mul (((id.fun_mul (id.const_add _)).const_add D).fun_inv (by simpa using p.ne'))).div_const 2).congr_deriv ?_
        --> ⊢ (1 * (D + 0 * (2 * ((x i).ofLp k - (c x).ofLp k) + 0))⁻¹ + ((x i).ofLp k + 0 - (c x).ofLp k) * (-(1 * (2 * ((x i).ofLp k - (c x).ofLp k) + 0) + 0 * 1) / (D + 0 * (2 * ((x i).ofLp k - (c x).ofLp k) + 0)) ^ 2)) / 2 = D⁻¹ / 2 - …
        simp; field_simp; ring) (by fun_prop) (by fun_prop)
    --> key : ∀ (k : Fin 3), HI (fun x => (q x / 2 - ((x i).ofLp k - (c x).ofLp k) ^ 2 * q x ^ 2) * ‖ψ x‖ ^ 2 + 2 * (((x i).ofLp k - (c x).ofLp k) * q x / 2) * ⟪ψ x, DN i k ψ x⟫) 0
    have I := (h.dec.sq.mul (g := fun x => ‖x i - c x‖ ^ 2 * q x ^ 2) (by fun_prop)).int.hi
    --> I : HI (fun x => ‖x i - c x‖ ^ 2 * q x ^ 2 * ‖ψ x‖ ^ 2) (∫ (x : Conf), ‖x i - c x‖ ^ 2 * q x ^ 2 * ‖ψ x‖ ^ 2)
    simp only [← hq]
    --> ⊢ ∃ w ≤ 8 * ∫ (x : Conf), ∑ k, ‖DN i k ψ x‖ ^ 2 / 2, HI (fun x => ‖x i - c x‖ ^ 2 * q x ^ 2 * ‖ψ x‖ ^ 2) w
    refine ⟨_, (I.le (((h.kin i).mul 8).add ((HI.sum univ fun k _ => key k).mul 4)) fun x => ?_).trans (by simp), I⟩
    --> x : Conf
    --> ⊢ … ≤ 8 * ∑ k, ‖DN i k ψ x‖ ^ 2 / 2 + 4 * ∑ i_1, ((q x / 2 - ((x i).ofLp i_1 - (c x).ofLp i_1) ^ 2 * q x ^ 2) * ‖ψ x‖ ^ 2 + 2 * (((x i).ofLp i_1 - (c x).ofLp i_1) * q x / 2) * ⟪ψ x, DN i i_1 ψ x⟫)
    have s (k : Fin 3) := sq_cross ((x i k - c x k) * q x / 2) (ψ x) (DN i k ψ x)
    --> s : ∀ (k : Fin 3), 2 * (((x i).ofLp k - (c x).ofLp k) * q x / 2) * ⟪ψ x, DN i k ψ x⟫ ≥ -((((x i).ofLp k - (c x).ofLp k) * q x / 2) ^ 2 * ‖ψ x‖ ^ 2) - ‖DN i k ψ x‖ ^ 2
    have : ‖x i - c x‖ ^ 2 * q x * (q x * ‖ψ x‖ ^ 2) ≤ q x * ‖ψ x‖ ^ 2 := by
      rw [hq]; /-> ⊢ ‖x i - c x‖ ^ 2 * (‖x i - c x‖ ^ 2 + d)⁻¹ * ((‖x i - c x‖ ^ 2 + d)⁻¹ * ‖ψ x‖ ^ 2) ≤ (‖x i - c x‖ ^ 2 + d)⁻¹ * ‖ψ x‖ ^ 2 -/ exact mul_le_of_le_one_left (by positivity) (mul_inv_le_one_of_le₀ (by linarith) (by positivity))
    simp only [Fin.sum_univ_three, norm_sp, PiLp.sub_apply] at this ⊢
    --> this : (((x i).ofLp 0 - (c x).ofLp 0) ^ 2 + ((x i).ofLp 1 - (c x).ofLp 1) ^ 2 + ((x i).ofLp 2 - (c x).ofLp 2) ^ 2) * q x * (q x * ‖ψ x‖ ^ 2) ≤ q x * ‖ψ x‖ ^ 2
    --> ⊢ (long)
    linarith [s 0, s 1, s 2]
  --> x : Conf
  --> ⊢ Tendsto (fun x_1 => ‖x i - c x‖ ^ 2 * (‖x i - c x‖ ^ 2 + 1 / (↑x_1 + 1))⁻¹ ^ 2) atTop (𝓝 (1 / ‖x i - c x‖ ^ 2))
  · generalize ‖x i - c x‖ ^ 2 = s
    --> s : ℝ  ⊢ Tendsto (fun x => s * (s + 1 / (↑x + 1))⁻¹ ^ 2) atTop (𝓝 (1 / s))
    by_cases s0 : s = 0
    --> s0 : s = 0
    · simp [s0]
    --> s0 : ¬s = 0
    convert (((tendsto_one_div_add_atTop_nhds_zero_nat (𝕜 := ℝ)).const_add s).inv₀ (by simpa)).pow 2 |>.const_mul s using 2
    --> ⊢ 1 / s = s * (s + 0)⁻¹ ^ 2
    rw [add_zero]; /-> ⊢ 1 / s = s * s⁻¹ ^ 2 -/ field_simp
theorem conf_ae : ∀ᵐ x : Conf, ∀ i, (∀ j, j < i → 0 < ‖x i - x j‖) ∧ ∀ A, 0 < ‖x i - RN A‖ := by
  simp only [ae_all_iff, eventually_and, norm_pos_iff, sub_ne_zero]
  --> ⊢ ∀ (i : Fin 24), (∀ i_1 < i, ∀ᵐ (a : Conf), a i ≠ a i_1) ∧ ∀ (i_1 : ℕ), ∀ᵐ (a : Conf), a i ≠ RN i_1
  refine fun i => ⟨fun j hj => ?_, fun A => Measure.ae_eval_ne _ i _⟩
  --> i j : Fin 24;  hj : j < i  ⊢ ∀ᵐ (a : Conf), a i ≠ a j
  refine measure_eq_zero_iff_ae_notMem.1 (Measure.addHaar_submodule volume (LinearMap.eqLocus (LinearMap.proj i : Conf →ₗ[ℝ] Space) (LinearMap.proj j)) fun e => ?_)
  --> e : (LinearMap.proj i).eqLocus (LinearMap.proj j) = ⊤  ⊢ False
  have := Submodule.eq_top_iff'.1 e (Pi.single i (ek 0))
  --> this : Pi.single i (ek 0) ∈ (LinearMap.proj i).eqLocus (LinearMap.proj j)
  simp [hj.ne, ek] at this
def ENN : ℝ := 20 / 3.369 + 64 / 6.399 + 80 / 3.03
def Vc : Conf → ℝ := potN (fun x => -(4 * (1 / ‖x - RN 0‖) + 5 * (1 / ‖x - RN 1‖) + 16 * (1 / ‖x - RN 2‖))) fun x y => 1 / ‖x - y‖
theorem pot_eq (x) : (molecule 24 up nuclei).potential x = Vc x + ENN := by
  have (a b : ℝ) : ‖(!₂[a, 0, 0] - !₂[b, 0, 0] : Space)‖ = |a - b| := by simp [EuclideanSpace.norm_eq, Fin.sum_univ_three, Real.sqrt_sq_eq_abs]
  change coulomb _ _ + _ = _; congr 1
  --> ⊢ coulomb nuclei x = Vc x
  · unfold coulomb Vc potN; sc i; simp [nuclei, RN, XN]; /-> i : Fin 24;  hi : i ∈ univ  ⊢ ∑ x_1 < i, ‖x i - x x_1‖⁻¹ - (4 / ‖x i - !₂[-4.769, 0, 0]‖ + (5 / ‖x i - !₂[-1.4, 0, 0]‖ + 16 / ‖x i - !₂[1.63, 0, 0]‖)) = ∑ x_1 < i, ‖x i - x x_1‖⁻¹ + (-(16 * ‖x i - !₂[1.63, 0, 0]‖⁻¹) + (-(5 * ‖x i - !₂[-1.4, 0, 0]‖⁻¹) + -(4 * ‖x i - !₂[-4.769, 0, 0]‖⁻¹))) -/ ring
  --> ⊢ nuclearRepulsion nuclei = ENN
  · simp [nuclearRepulsion, nuclei, this, ENN]; /-> ⊢ 4 * 5 / |-4.769 + 1.4| + 4 * 16 / |-4.769 - 1.63| + 5 * 16 / |-1.4 - 1.63| = 20 / 3.369 + 64 / 6.399 + 80 / 3.03 -/ norm_num [abs_of_neg]
def Hd (a b c e : ℝ) : Conf → ℝ := potN (fun x => a / ‖x - RN 0‖ ^ 2 + b / ‖x - RN 1‖ ^ 2 + c / ‖x - RN 2‖ ^ 2) fun x y => e / ‖x - y‖ ^ 2
theorem Adm.kinN (h : Adm up ψ) : HI (kinN ψ) (∫ x, kinN ψ x) := (HI.sum univ fun i _ => h.kin i).1.hi
theorem Adm.hd (h : Adm up ψ) {a b c e : ℝ} (ha : 0 ≤ a) (hb : 0 ≤ b) (hc : 0 ≤ c) (he : 0 ≤ e) :
    ∃ w ≤ 8 * (a + b + c + 24 * e) * ∫ x, _root_.kinN ψ x, HI (fun x => Hd a b c e x * ‖ψ x‖ ^ 2) w := by
  choose u hu iu using fun i A => h.hardy i (.const (RN A)) fun _ _ _ => rfl
  --> u : Fin 24 → ℕ → ℝ;  hu : ∀ (i : Fin 24) (A : ℕ), u i A ≤ 8 * ∫ (x : Conf), ∑ k, ‖DN i k ψ x‖ ^ 2 / 2
  --> iu : ∀ (i : Fin 24) (A : ℕ), HI (fun x => 1 / ‖x i - RN A‖ ^ 2 * ‖ψ x‖ ^ 2) (u i A)
  choose! v hv iv using fun i j (k : j ∈ Iio i) => h.hardy i (.apply j) fun x t e => by simp [(mem_Iio.1 k).ne]
  --> v : Fin 24 → Fin 24 → ℝ
  --> hv : ∀ (i j : Fin 24), j ∈ Iio i → v i j ≤ 8 * ∫ (x : Conf), ∑ k, ‖DN i k ψ x‖ ^ 2 / 2
  --> iv : ∀ (i j : Fin 24), j ∈ Iio i → HI (fun x => 1 / ‖x i - x j‖ ^ 2 * ‖ψ x‖ ^ 2) (v i j)
  refine ⟨_, ?_, (HI.sum univ fun i _ => (HI.sum (Iio i) fun j k => (iv i j k).mul e).add ((((iu i 0).mul a).add ((iu i 1).mul b)).add ((iu i 2).mul c))).cg (fun x => ?_) rfl⟩
  --> ⊢ ∑ i, (∑ i_1 < i, e * v i i_1 + (a * u i 0 + b * u i 1 + c * u i 2)) ≤ …
  · rw [show ∫ x, _root_.kinN ψ x = _ from (HI.sum univ fun i _ => h.kin i).2, mul_sum]; sc i
    --> i : Fin 24;  hi : i ∈ univ
    --> ⊢ ∑ i_1 < i, e * v i i_1 + (a * u i 0 + b * u i 1 + c * u i 2) ≤ 8 * (a + b + c + 24 * e) * ∫ (x : Conf), ∑ k, ‖DN i k ψ x‖ ^ 2 / 2
    have p : 0 ≤ ∫ x, ∑ k, ‖DN i k ψ x‖ ^ 2 / 2 := by positivity
    grw [hu i 0, hu i 1, hu i 2, sum_le_sum fun j k => mul_le_mul_of_nonneg_left (hv i j k) he]
    --> ⊢ ∑ i_1 < i, e * (8 * …) + (a * (8 * ∫ (x : Conf), ∑ k, ‖DN i k ψ x‖ ^ 2 / 2) + b * (8 * ∫ (x : Conf), ∑ k, ‖DN i k ψ x‖ ^ 2 / 2) + c * (8 * ∫ (x : Conf), ∑ k, ‖DN i k ψ x‖ ^ 2 / 2)) ≤ 8 * (a + b + c + 24 * e) * ∫ (x : Conf), ∑ k, ‖DN i k ψ x‖ ^ 2 / 2
    rw [sum_const, Fin.card_Iio, nsmul_eq_mul]; grw [show (i : ℝ) ≤ 24 from mod_cast i.2.le]; /-> ⊢ 24 * (e * …) + … ≤ … -/ linarith
  --> x : Conf
  --> ⊢ Hd a b c e x * ‖ψ x‖ ^ 2 = ∑ i, (∑ i_1 < i, e * (1 / ‖x i - x i_1‖ ^ 2 * ‖ψ x‖ ^ 2) + (a * (1 / ‖x i - RN 0‖ ^ 2 * ‖ψ x‖ ^ 2) + b * (1 / ‖x i - RN 1‖ ^ 2 * ‖ψ x‖ ^ 2) + c * (1 / ‖x i - RN 2‖ ^ 2 * ‖ψ x‖ ^ 2)))
  · simp only [Hd, potN, sum_mul, add_mul]; sc i; /-> i : Fin 24;  hi : i ∈ univ  ⊢ ∑ i_1 < i, e / ‖x i - x i_1‖ ^ 2 * ‖ψ x‖ ^ 2 + (a / ‖x i - RN 0‖ ^ 2 * ‖ψ x‖ ^ 2 + b / ‖x i - RN 1‖ ^ 2 * ‖ψ x‖ ^ 2 + c / ‖x i - RN 2‖ ^ 2 * ‖ψ x‖ ^ 2) = … + … -/ congr 1 <;> sring
theorem Adm.int (h : Adm up ψ) : Integrable fun x => Vc x * ‖ψ x‖ ^ 2 := by
  have k (i) {c : Conf → Space} (tc : Tame c) (hc : ∀ x (t : ℝ) (e : Space), c (x + t • (Pi.single i e : Conf)) = c x) : Integrable fun x => 1 / ‖x i - c x‖ * ‖ψ x‖ ^ 2 := by
    obtain ⟨w, _, I⟩ := h.hardy i tc hc
    --> w : ℝ;  left✝ : w ≤ 8 * ∫ (x : Conf), ∑ k, ‖DN i k ψ x‖ ^ 2 / 2
    --> I : HI (fun x => 1 / ‖x i - c x‖ ^ 2 * ‖ψ x‖ ^ 2) w
    have := tc.1.measurable; have := h.dec.1.measurable
    --> this✝ : Measurable c;  this : Measurable ψ
    refine (I.1.add h.dec.sq.int).mono' (Measurable.aestronglyMeasurable (by fun_prop)) (.of_forall fun x => ?_)
    --> x : Conf
    --> ⊢ ‖1 / ‖x i - c x‖ * ‖ψ x‖ ^ 2‖ ≤ ((fun x => 1 / ‖x i - c x‖ ^ 2 * ‖ψ x‖ ^ 2) + fun x => ‖ψ x‖ ^ 2) x
    rw [Real.norm_of_nonneg (by positivity), Pi.add_apply, ← add_one_mul, ← one_div_pow]; gcongr; /-> ⊢ 1 / ‖x i - c x‖ ≤ (1 / ‖x i - c x‖) ^ 2 + 1 -/ nlinarith [sq_nonneg (1 / ‖x i - c x‖ - 1 / 2)]
  have n (i A) := (k i (.const (RN A)) fun _ _ _ => rfl).hi
  --> n : ∀ (i : Fin 24) (A : ℕ), HI (fun x => 1 / ‖x i - RN A‖ * ‖ψ x‖ ^ 2) (∫ (x : Conf), 1 / ‖x i - RN A‖ * ‖ψ x‖ ^ 2)
  refine ((HI.sum univ fun i _ => (HI.sum (Iio i) fun j l => (k i (.apply j) fun x t e => by simp [(mem_Iio.1 l).ne]).hi).sub ((((n i 0).mul 4).add ((n i 1).mul 5)).add ((n i 2).mul 16))).cg (fun x => ?_) rfl).1
  --> x : Conf
  --> ⊢ Vc x * ‖ψ x‖ ^ 2 = ∑ i, (∑ i_1 < i, 1 / ‖x i - x i_1‖ * ‖ψ x‖ ^ 2 - (4 * (1 / ‖x i - RN 0‖ * ‖ψ x‖ ^ 2) + 5 * (1 / ‖x i - RN 1‖ * ‖ψ x‖ ^ 2) + 16 * (1 / ‖x i - RN 2‖ * ‖ψ x‖ ^ 2)))
  simp only [Vc, potN, sum_mul, add_mul]; /-> ⊢ ∑ x_1, (∑ i < x_1, 1 / ‖x x_1 - x i‖ * ‖ψ x‖ ^ 2 + -(4 * (1 / ‖x x_1 - RN 0‖) + 5 * (1 / ‖x x_1 - RN 1‖) + 16 * (1 / ‖x x_1 - RN 2‖)) * ‖ψ x‖ ^ 2) = … -/ sring
def En (ψ : Conf → ℂ) : ℝ := (∫ x, kinN ψ x) + ∫ x, Vc x * ‖ψ x‖ ^ 2
theorem Adm.lo (h : Adm up ψ) {K K0 K1 K2} (L : KLo K) (A : KHi K0) (B : KHi K1) (C : KHi K2) :
    (1 - 8 * (4 * A.eps + 5 * B.eps + 16 * C.eps)) * (∫ x, _root_.kinN ψ x) + ∫ x, potN (Vn K0 K1 K2) (fun x y => K.val ‖x - y‖) x * ‖ψ x‖ ^ 2 ≤ En ψ := by
  have := A.eps_pos; have := B.eps_pos; have := C.eps_pos
  --> this✝¹ : 0 < A.eps;  this✝ : 0 < B.eps;  this : 0 < C.eps
  obtain ⟨w, hw, I⟩ := h.hd (a := 4 * A.eps) (b := 5 * B.eps) (c := 16 * C.eps) (by positivity) (by positivity) (by positivity) le_rfl
  --> w : ℝ;  hw : w ≤ 8 * (4 * A.eps + 5 * B.eps + 16 * C.eps + 24 * 0) * ∫ (x : Conf), _root_.kinN ψ x
  --> I : HI (fun x => Hd (4 * A.eps) (5 * B.eps) (16 * C.eps) 0 x * ‖ψ x‖ ^ 2) w
  have J := ((potN_bc (Vn_bc K0 K1 K2) (w := fun x y => K.val ‖x - y‖) K.bc2).hi h.dec.sq.int).sub I
  --> J : HI (fun x => potN (Vn K0 K1 K2) (fun x y => K.val ‖x - y‖) x * ‖ψ x‖ ^ 2 - Hd (4 * A.eps) (5 * B.eps) (16 * C.eps) 0 x * ‖ψ x‖ ^ 2) ((∫ (x : Conf), potN (Vn K0 K1 K2) (fun x y => K.val ‖x - y‖) x * ‖ψ x‖ ^ 2) - w)
  have := integral_mono_ae J.1 h.int (conf_ae.mono fun x hx => by
    --> x : Conf;  hx : ∀ (i : Fin 24), (∀ j < i, 0 < ‖x i - x j‖) ∧ ∀ (A : ℕ), 0 < ‖x i - RN A‖
    --> ⊢ (fun x => … - Hd (4 * A.eps) (5 * B.eps) (16 * C.eps) 0 x * ‖ψ x‖ ^ 2) x ≤ (fun x => Vc x * ‖ψ x‖ ^ 2) x
    simp only [← sub_mul]; gcongr; simp only [Hd, Vc, potN, ← sum_sub_distrib]; sc i
    --> i : Fin 24;  hi : i ∈ univ
    --> ⊢ ∑ x_1 < i, K.val ‖x i - x x_1‖ + Vn K0 K1 K2 (x i) - (∑ x_1 < i, 0 / ‖x i - x x_1‖ ^ 2 + (4 * A.eps / ‖x i - RN 0‖ ^ 2 + 5 * B.eps / ‖x i - RN 1‖ ^ 2 + 16 * C.eps / ‖x i - RN 2‖ ^ 2)) ≤ ∑ x_1 < i, 1 / ‖x i - x x_1‖ + -(4 * (1 / ‖x i - RN 0‖) + 5 * (1 / ‖x i - RN 1‖) + 16 * (1 / ‖x i - RN 2‖))
    have a := A.le ((hx i).2 0); have b := B.le ((hx i).2 1); have c := C.le ((hx i).2 2)
    --> a : 1 / ‖x i - RN 0‖ ≤ K0.val ‖x i - RN 0‖ + A.eps / ‖x i - RN 0‖ ^ 2
    --> b : 1 / ‖x i - RN 1‖ ≤ K1.val ‖x i - RN 1‖ + B.eps / ‖x i - RN 1‖ ^ 2
    --> c : 1 / ‖x i - RN 2‖ ≤ K2.val ‖x i - RN 2‖ + C.eps / ‖x i - RN 2‖ ^ 2
    have := sum_le_sum fun j k => L.le ((hx i).1 j (mem_Iio.1 k))
    --> this : ∑ i_1 < i, K.val ‖x i - x i_1‖ ≤ ∑ i_1 < i, 1 / ‖x i - x i_1‖
    simp only [Vn, zero_div, sum_const_zero, mul_div_assoc]; /-> ⊢ ∑ x_1 < i, K.val ‖x i - x x_1‖ + -(4 * K0.val ‖x i - RN 0‖ + 5 * K1.val ‖x i - RN 1‖ + 16 * K2.val ‖x i - RN 2‖) - (0 + (4 * (A.eps / ‖x i - RN 0‖ ^ 2) + 5 * (B.eps / ‖x i - RN 1‖ ^ 2) + 16 * (C.eps / ‖x i - RN 2‖ ^ 2))) ≤ … -/ linarith)
  --> this : ∫ (x : Conf), potN (Vn K0 K1 K2) (fun x y => K.val ‖x - y‖) x * ‖ψ x‖ ^ 2 - Hd (4 * A.eps) (5 * B.eps) (16 * C.eps) 0 x * ‖ψ x‖ ^ 2 ≤ ∫ (x : Conf), Vc x * ‖ψ x‖ ^ 2
  rw [J.2] at this; rw [En]; /-> this : (∫ (x : Conf), …) - w ≤ ∫ (x : Conf), Vc x * ‖ψ x‖ ^ 2  ⊢ … ≤ (∫ (x : Conf), _root_.kinN ψ x) + ∫ (x : Conf), Vc x * ‖ψ x‖ ^ 2 -/ linarith
theorem Adm.hi (h : Adm up ψ) {K N} (L : KLo N) (A : KHi K) :
    En ψ ≤ (1 + 192 * A.eps) * (∫ x, _root_.kinN ψ x) + ∫ x, potN (Vn N N N) (fun x y => K.val ‖x - y‖) x * ‖ψ x‖ ^ 2 := by
  obtain ⟨w, hw, I⟩ := h.hd le_rfl le_rfl le_rfl A.eps_pos.le
  --> w : ℝ;  hw : w ≤ 8 * (0 + 0 + 0 + 24 * A.eps) * ∫ (x : Conf), _root_.kinN ψ x
  --> I : HI (fun x => Hd 0 0 0 A.eps x * ‖ψ x‖ ^ 2) w
  have J := ((potN_bc (Vn_bc N N N) (w := fun x y => K.val ‖x - y‖) K.bc2).hi h.dec.sq.int).add I
  --> J : HI (fun x => potN (Vn N N N) (fun x y => K.val ‖x - y‖) x * ‖ψ x‖ ^ 2 + Hd 0 0 0 A.eps x * ‖ψ x‖ ^ 2) ((∫ (x : Conf), potN (Vn N N N) (fun x y => K.val ‖x - y‖) x * ‖ψ x‖ ^ 2) + w)
  have := integral_mono_ae h.int J.1 (conf_ae.mono fun x hx => by
    --> x : Conf;  hx : ∀ (i : Fin 24), (∀ j < i, 0 < ‖x i - x j‖) ∧ ∀ (A : ℕ), 0 < ‖x i - RN A‖
    --> ⊢ (fun x => Vc x * ‖ψ x‖ ^ 2) x ≤ (fun x => … + Hd 0 0 0 A.eps x * ‖ψ x‖ ^ 2) x
    simp only [← add_mul]; gcongr; simp only [Hd, Vc, potN, ← sum_add_distrib]; sc i
    --> i : Fin 24;  hi : i ∈ univ
    --> ⊢ ∑ x_1 < i, 1 / ‖x i - x x_1‖ + -(4 * (1 / ‖x i - RN 0‖) + 5 * (1 / ‖x i - RN 1‖) + 16 * (1 / ‖x i - RN 2‖)) ≤ ∑ x_1 < i, K.val ‖x i - x x_1‖ + Vn N N N (x i) + (∑ x_1 < i, A.eps / ‖x i - x x_1‖ ^ 2 + (0 / ‖x i - RN 0‖ ^ 2 + 0 / ‖x i - RN 1‖ ^ 2 + 0 / ‖x i - RN 2‖ ^ 2))
    have a := L.le ((hx i).2 0); have b := L.le ((hx i).2 1); have c := L.le ((hx i).2 2)
    --> a : N.val ‖x i - RN 0‖ ≤ 1 / ‖x i - RN 0‖;  b : N.val ‖x i - RN 1‖ ≤ 1 / ‖x i - RN 1‖
    --> c : N.val ‖x i - RN 2‖ ≤ 1 / ‖x i - RN 2‖
    have := sum_le_sum fun j k => A.le ((hx i).1 j (mem_Iio.1 k))
    --> this : ∑ i_1 < i, 1 / ‖x i - x i_1‖ ≤ ∑ i_1 < i, (K.val ‖x i - x i_1‖ + A.eps / ‖x i - x i_1‖ ^ 2)
    simp only [Vn, zero_div]; rw [sum_add_distrib] at this; /-> this : ∑ i_1 < i, 1 / ‖x i - x i_1‖ ≤ ∑ x_1 < i, K.val ‖x i - x x_1‖ + ∑ x_1 < i, A.eps / ‖x i - x x_1‖ ^ 2  ⊢ … ≤ ∑ x_1 < i, K.val ‖x i - x x_1‖ + -(4 * N.val ‖x i - RN 0‖ + 5 * N.val ‖x i - RN 1‖ + 16 * N.val ‖x i - RN 2‖) + (… + (0 + 0 + 0)) -/ linarith)
  --> this : ∫ (x : Conf), Vc x * ‖ψ x‖ ^ 2 ≤ ∫ (x : Conf), potN (Vn N N N) (fun x y => K.val ‖x - y‖) x * ‖ψ x‖ ^ 2 + Hd 0 0 0 A.eps x * ‖ψ x‖ ^ 2
  rw [J.2] at this; rw [En]; /-> this : ∫ (x : Conf), Vc x * ‖ψ x‖ ^ 2 ≤ (∫ (x : Conf), potN (Vn N N N) (fun x y => K.val ‖x - y‖) x * ‖ψ x‖ ^ 2) + w  ⊢ (∫ (x : Conf), _root_.kinN ψ x) + ∫ (x : Conf), Vc x * ‖ψ x‖ ^ 2 ≤ … -/ linarith
theorem energy_eq (up) : energyInField 1.3 24 up nuclei = sInf {E | ∃ ψ, Adm up ψ ∧ ∫ x, ‖ψ x‖ ^ 2 = 1 ∧ E = En ψ + ENN} + 1.3 * (up - 12) := by
  have e {ψ} (h : Adm up ψ) (n : ∫ x, ‖ψ x‖ ^ 2 = 1) : ∫ x, ((∑ i, ∑ k, ‖fderiv ℝ ψ x (Pi.single i (EuclideanSpace.single k 1)) +
      Complex.I * ((!₂[-1.3 * x i 1 / 2, 1.3 * x i 0 / 2, 0] : Space) k : ℝ) * ψ x‖ ^ 2 / (2 * (molecule 24 up nuclei).mass i)) + (molecule 24 up nuclei).potential x * ‖ψ x‖ ^ 2) = En ψ + ENN := by
    refine (((h.kinN.add h.int.hi).add (h.dec.sq.int.hi.mul ENN)).cg (fun x => ?_) (by rw [n, En, mul_one])).2
    --> x : Conf  ⊢ … = kinN ψ x + Vc x * ‖ψ x‖ ^ 2 + ENN * ‖ψ x‖ ^ 2
    rw [pot_eq, add_mul, ← add_assoc, kinN]; congr 2; sc i k
    --> i : Fin 24;  hi : i ∈ univ;  k : Fin 3;  hk : k ∈ univ  ⊢ … = ‖DN i k ψ x‖ ^ 2 / 2
    have : (!₂[-1.3 * x i 1 / 2, 1.3 * x i 0 / 2, 0] : Space) k = Av k (x i) := by fin_cases k <;> simp [Av] <;> ring
    rw [this]; /-> ⊢ ‖… + Complex.I * ↑(Av k (x i)) * ψ x‖ ^ 2 / … = ‖DN i k ψ x‖ ^ 2 / 2 -/ simp [molecule, DN, ek]
  unfold energyInField Particles.magneticEnergy; congr 2
  · ext E; refine exists_congr fun ψ => ⟨fun ⟨a, b, c, d, n, l⟩ => ?_, fun ⟨h, n, l⟩ => ⟨h.smooth, h.supp, fun i j a b x => ?_, fun i j a b x => ?_, n, l.trans (e h n).symm⟩⟩
    --> E : ℝ;  ψ : (Fin 24 → Space) → ℂ;  a : ContDiff ℝ (↑⊤) ψ;  b : HasCompactSupport ψ
    --> c : (molecule 24 up nuclei).Allowed fun x => (ψ x).re
    --> d : (molecule 24 up nuclei).Allowed fun x => (ψ x).im;  n : ∫ (x : Fin 24 → Space), ‖ψ x‖ ^ 2 = 1
    --> l : E = ∫ (x : Fin 24 → Space), ∑ i, ∑ k, ‖(fderiv ℝ ψ x) (Pi.single i (EuclideanSpace.single k 1)) + Complex.I * ↑(((fun r => !₂[-1.3 * r.ofLp 1 / 2, 1.3 * r.ofLp 0 / 2, 0]) (x i)).ofLp k) * ψ x‖ ^ 2 / (2 * (molecule 24 up nuclei).mass i) + (molecule 24 up nuclei).potential x * ‖ψ x‖ ^ 2
    --> ⊢ Adm up ψ ∧ ∫ (x : Conf), ‖ψ x‖ ^ 2 = 1 ∧ E = En ψ + ENN
    · have h : Adm up ψ := ⟨a, b, fun i j a b x => Complex.ext (c i j a b x) (d i j a b x)⟩
      exact ⟨h, n, l.trans (e h n)⟩
    --> E : ℝ;  ψ : (Fin 24 → Space) → ℂ;  x✝ : Adm up ψ ∧ ∫ (x : Conf), ‖ψ x‖ ^ 2 = 1 ∧ E = En ψ + ENN
    --> h : Adm up ψ;  n : ∫ (x : Conf), ‖ψ x‖ ^ 2 = 1;  l : E = En ψ + ENN;  i j : Fin 24;  a : i ≠ j
    --> b : ↑i < up ↔ ↑j < up;  x : Fin 24 → Space
    --> ⊢ (fun x => (ψ x).re) (x ∘ ⇑(Equiv.swap i j)) = -(fun x => (ψ x).re) x
    all_goals simp [h.anti i j a b]
  --> ⊢ ↑up - ↑24 / 2 = ↑up - 12
  · norm_num
theorem bounds {L U U' : ℝ} (lo : ∀ up ≤ 24, ∀ ψ, Adm up ψ → ∫ x, ‖ψ x‖ ^ 2 = 1 → L ≤ En ψ + ENN + 1.3 * (up - 12)) (L0 : L ≤ -16)
    (hi : ∃ ψ, Adm 7 ψ ∧ ∫ x, ‖ψ x‖ ^ 2 = 1 ∧ En ψ < U') (hU : U' + ENN - 6.5 ≤ U) : Claim L ∧ ¬Claim U := by
  constructor
  --> ⊢ Claim L
  · refine le_ciInf fun up => ?_
    --> up : Fin 25  ⊢ L ≤ energyInField 1.3 24 (↑up) nuclei
    rw [energy_eq, ← sub_le_iff_le_add]
    --> ⊢ L - 1.3 * (↑↑up - 12) ≤ sInf {E | ∃ ψ, Adm (↑up) ψ ∧ ∫ (x : Conf), ‖ψ x‖ ^ 2 = 1 ∧ E = En ψ + ENN}
    exact Real.le_sInf (fun E ⟨ψ, a, b, c⟩ => by linarith [lo up (by omega) ψ a b]) (by linarith [Nat.cast_nonneg (α := ℝ) up.val])
  --> ⊢ ¬Claim U
  · obtain ⟨ψ, a, b, c⟩ := hi
    --> ψ : Conf → ℂ;  a : Adm 7 ψ;  b : ∫ (x : Conf), ‖ψ x‖ ^ 2 = 1;  c : En ψ < U'
    refine not_le.2 ((ciInf_le (Finite.bddBelow_range _) (7 : Fin 25)).trans_lt ?_)
    --> ⊢ energyInField 1.3 24 (↑7) nuclei < U
    change energyInField 1.3 24 7 nuclei < _
    --> ⊢ energyInField 1.3 24 7 nuclei < U
    have := csInf_le (s := {E | ∃ ψ, Adm 7 ψ ∧ ∫ x, ‖ψ x‖ ^ 2 = 1 ∧ E = En ψ + ENN}) ⟨L, fun E ⟨ψ, a, b, c⟩ => by have := lo 7 (by omega) ψ a b; norm_num at this; linarith⟩ ⟨ψ, a, b, rfl⟩
    --> this : sInf {E | ∃ ψ, Adm 7 ψ ∧ ∫ (x : Conf), ‖ψ x‖ ^ 2 = 1 ∧ E = En ψ + ENN} ≤ En ψ + ENN
    rw [energy_eq]; push_cast; /-> ⊢ sInf {E | ∃ ψ, Adm 7 ψ ∧ ∫ (x : Conf), ‖ψ x‖ ^ 2 = 1 ∧ E = En ψ + ENN} + 1.3 * (7 - 12) < U -/ linarith
end

end
/-! ## Poin -/
section
open MeasureTheory Finset Numerics
open scoped ComplexConjugate RealInnerProductSpace
noncomputable section
def gs (a c t : ℝ) : ℝ := Real.exp (-a * (t - c) ^ 2)
theorem gs_pos (a c t) : 0 < gs a c t := Real.exp_pos _
theorem gs_le {a} (h : 0 ≤ a) (c t) : gs a c t ≤ 1 := Real.exp_le_one_iff.2 (by nlinarith [sq_nonneg (t - c)])
@[fun_prop] theorem gs_cont (a c) : Continuous (gs a c) := by unfold gs; fun_prop
theorem gs_dec {a} (h : 0 < a) (c) : Dec (gs a c) := (Dec.gauss h 0 c).mono (gs_cont ..) fun t => by rw [← Complex.norm_real]; /-> ⊢ ‖↑(gs a c t)‖ ≤ ‖Complex.exp (-↑a * ↑(t - c) ^ 2 + 0 * ↑(t - c))‖ -/ simp [-Complex.norm_real, gs]
theorem gs_int {a} (h : 0 < a) (c) : HI (gs a c) √(Real.pi / a) := ⟨(gs_dec h c).int, (integral_sub_right_eq_self (fun t => Real.exp (-a * t ^ 2)) c).trans (integral_gaussian a)⟩
theorem gs_deriv (a c t) : HasDerivAt (gs a c) (-2 * a * (t - c) * gs a c t) t :=
  (((((hasDerivAt_id' t).sub_const c).fun_pow 2).const_mul (-a)).exp).congr_deriv (by simp [gs]; ring)
section
variable {α β F : Type*} [MeasurableSpace α] [MeasurableSpace β] [NormedAddCommGroup F] [NormedSpace ℝ F] (μ : Measure α) (ν : Measure β) [IsProbabilityMeasure μ] [IsProbabilityMeasure ν]
def BM (u : α → F) : Prop := StronglyMeasurable u ∧ ∃ C, ∀ x, ‖u x‖ ≤ C
theorem BM.comp {u : α → F} (h : BM u) {g : β → α} (m : Measurable g) : BM fun x => u (g x) := ⟨h.1.comp_measurable m, h.2.imp fun _ k _ => k _⟩
theorem BM.sub {u v : α → F} : BM u → BM v → BM fun x => u x - v x := fun ⟨a, C, b⟩ ⟨c, D, d⟩ => ⟨a.sub c, C + D, fun x => norm_sub_le_of_le (b x) (d x)⟩
theorem BM.add {u v : α → F} : BM u → BM v → BM fun x => u x + v x := fun ⟨a, C, b⟩ ⟨c, D, d⟩ => ⟨a.add c, C + D, fun x => norm_add_le_of_le (b x) (d x)⟩
theorem BM.const (c : F) : BM fun _ : α => c := ⟨stronglyMeasurable_const, _, fun _ => le_rfl⟩
theorem BM.sq {u : α → F} : BM u → BM fun x => ‖u x‖ ^ 2 := fun ⟨a, C, b⟩ => ⟨a.norm.pow 2, C ^ 2, fun x => by rw [norm_pow, norm_norm]; /-> ⊢ ‖u x‖ ^ 2 ≤ C ^ 2 -/ grw [b x]⟩
theorem BM.int {u : α → F} : BM u → Integrable u μ := fun ⟨a, C, b⟩ => .of_bound a.aestronglyMeasurable C (.of_forall b)
theorem BM.avg {u : α × β → F} : BM u → BM fun x => ∫ y, u (x, y) ∂ν := fun ⟨a, C, b⟩ => ⟨a.integral_prod_right', _, fun _ => norm_integral_le_of_norm_le_const (.of_forall fun _ => b _)⟩
def vari (u : α → ℂ) : ℝ := ∫ x, ‖u x - ∫ y, u y ∂μ‖ ^ 2 ∂μ
theorem BM.sh {u : α → ℂ} (h : BM u) (z) : ∫ x, ‖u x - z‖ ^ 2 ∂μ = vari μ u + ‖z - ∫ y, u y ∂μ‖ ^ 2 := by
  have e (z) : ∫ x, ‖u x - z‖ ^ 2 ∂μ = ‖z‖ ^ 2 - 2 * ⟪z, ∫ y, u y ∂μ⟫ + ∫ x, ‖u x‖ ^ 2 ∂μ := by
    have i := ((h.int μ).const_inner (𝕜 := ℝ) z).const_mul 2
    --> i : Integrable (fun x => 2 * ⟪z, u x⟫) μ
    simp only [norm_sub_rev _ z, norm_sub_sq_real]
    --> ⊢ ∫ (x : α), ‖z‖ ^ 2 - 2 * ⟪z, u x⟫ + ‖u x‖ ^ 2 ∂μ = …
    rw [integral_add (by exact (integrable_const _).sub i) (h.sq.int μ), integral_sub (integrable_const _) i, integral_const_mul, integral_inner (h.int μ)]; /-> ⊢ ∫ (a : α), ‖z‖ ^ 2 ∂μ - 2 * ⟪z, ∫ (x : α), u x ∂μ⟫ + ∫ (a : α), ‖u a‖ ^ 2 ∂μ = … -/ simp
  rw [vari, e, e, norm_sub_sq_real, real_inner_self_eq_norm_sq]; /-> ⊢ ‖z‖ ^ 2 - 2 * ⟪z, ∫ (y : α), u y ∂μ⟫ + ∫ (x : α), ‖u x‖ ^ 2 ∂μ = ‖∫ (y : α), u y ∂μ‖ ^ 2 - 2 * ‖∫ (y : α), u y ∂μ‖ ^ 2 + ∫ (x : α), ‖u x‖ ^ 2 ∂μ + (‖z‖ ^ 2 - 2 * ⟪z, ∫ (y : α), u y ∂μ⟫ + ‖∫ (y : α), u y ∂μ‖ ^ 2) -/ ring
theorem BM.var {u : α → ℂ} (h : BM u) : ∫ x, ‖u x‖ ^ 2 ∂μ = vari μ u + ‖∫ y, u y ∂μ‖ ^ 2 := by simpa using h.sh μ 0
theorem BM.cov {u : α → ℂ} (h : BM u) {X H : α → ℝ} (a : Integrable X μ) (b : Integrable H μ) (c : Integrable (fun x => X x * H x) μ) (z : ∫ x, X x ∂μ = 0)
    (k : ∀ x y, ‖u y - u x‖ ^ 2 ≤ (X x - X y) * (H x - H y)) : vari μ u ≤ ∫ x, X x * H x ∂μ := by
  let _ : MeasureSpace α := ⟨μ⟩
  have I {f : α → ℝ} (h : Integrable f μ) : HI f (∫ x, f x ∂μ) := ⟨h, rfl⟩
  have C (r : ℝ) : HI (fun _ : α => r) r := (I (integrable_const r)).cg (fun _ => rfl) (by simp)
  --> C : ∀ (r : ℝ), HI (fun x => r) r
  have := ((C (vari μ u)).add (I ((h.sub (.const (∫ y, u y ∂μ))).sq.int μ))).le (((I c).sub ((I a).mul (∫ y, H y ∂μ))).add (C (∫ x, X x * H x ∂μ))) fun x => by
    --> x : α
    --> ⊢ vari μ u + ‖u x - ∫ (y : α), u y ∂μ‖ ^ 2 ≤ X x * H x - (∫ (y : α), H y ∂μ) * X x + ∫ (x : α), X x * H x ∂μ
    have := (I ((h.sub (.const (u x))).sq.int μ)).le ((((I c).sub ((I a).mul (H x))).sub ((I b).mul (X x))).add (C (X x * H x))) fun y => by linarith [k x y]
    --> this : ∫ (x_1 : α), ‖u x_1 - u x‖ ^ 2 ∂μ ≤ ∫ (x : α), X x * H x ∂μ - H x * ∫ (x : α), X x ∂μ - X x * ∫ (x : α), H x ∂μ + X x * H x
    rw [h.sh μ, z] at this; /-> this : vari μ u + ‖u x - ∫ (y : α), u y ∂μ‖ ^ 2 ≤ ∫ (x : α), X x * H x ∂μ - H x * 0 - X x * ∫ (x : α), H x ∂μ + X x * H x -/ linarith
  --> this : vari μ u + ∫ (x : α), ‖u x - ∫ (y : α), u y ∂μ‖ ^ 2 ∂μ ≤ ∫ (x : α), X x * H x ∂μ - (∫ (y : α), H y ∂μ) * ∫ (x : α), X x ∂μ + ∫ (x : α), X x * H x ∂μ
  rw [z, ← vari] at this; /-> this : vari μ u + vari μ u ≤ ∫ (x : α), X x * H x ∂μ - (∫ (y : α), H y ∂μ) * 0 + ∫ (x : α), X x * H x ∂μ -/ linarith
theorem BM.es {u : α × β → ℂ} {e f : α × β → ℝ} {r : ℝ} (h : BM u) (he : BM e) (hf : BM f) (a : ∀ y, vari μ (fun x => u (x, y)) ≤ r * ∫ x, e (x, y) ∂μ)
    (b : ∀ x, vari ν (fun y => u (x, y)) ≤ r * ∫ y, f (x, y) ∂ν) : vari (μ.prod ν) u ≤ r * ∫ z, e z + f z ∂μ.prod ν := by
  have m := h.avg ν; have n : BM fun y => ∫ x, u (x, y) ∂μ := (h.comp measurable_swap).avg μ
  --> m : BM fun x => ∫ (y : β), u (x, y) ∂ν
  have sl (x) : BM fun y => u (x, y) := h.comp measurable_prodMk_left
  have d := (h.sub (n.comp measurable_snd)).sq
  --> d : BM fun x => ‖u x - ∫ (x_1 : α), u (x_1, x.2) ∂μ‖ ^ 2
  have A : ∫ z, ‖u z‖ ^ 2 ∂μ.prod ν ≤ r * ∫ z, f z ∂μ.prod ν + ∫ x, ‖∫ y, u (x, y) ∂ν‖ ^ 2 ∂μ := by
    have i := ((hf.avg ν).int μ).const_mul r
    --> i : Integrable (fun x => r * ∫ (y : β), f (x, y) ∂ν) μ
    rw [integral_prod _ (h.sq.int _), integral_prod _ (hf.int _), ← integral_const_mul, ← integral_add i (m.sq.int _)]
    --> ⊢ ∫ (x : α), ∫ (y : β), ‖u (x, y)‖ ^ 2 ∂ν ∂μ ≤ ∫ (a : α), r * ∫ (y : β), f (a, y) ∂ν + ‖∫ (y : β), u (a, y) ∂ν‖ ^ 2 ∂μ
    exact integral_mono ((h.sq.avg ν).int _) (i.add (m.sq.int _)) fun x => by dsimp only; /-> x : α  ⊢ ∫ (y : β), ‖u (x, y)‖ ^ 2 ∂ν ≤ r * ∫ (y : β), f (x, y) ∂ν + ‖∫ (y : β), u (x, y) ∂ν‖ ^ 2 -/ linarith [(sl x).var ν, b x]
  have B : vari μ (fun x => ∫ y, u (x, y) ∂ν) ≤ r * ∫ z, e z ∂μ.prod ν := by
    refine (integral_mono ((m.sub (.const _)).sq.int μ) ((d.avg ν).int μ) fun x => ?_).trans ((integral_prod _ (d.int _)).ge.trans ?_)
    --> x : α
    --> ⊢ ‖∫ (y : β), u (x, y) ∂ν - ∫ (y : α), (fun x => ∫ (y : β), u (x, y) ∂ν) y ∂μ‖ ^ 2 ≤ ∫ (y : β), ‖u (x, y) - ∫ (x_1 : α), u (x_1, (x, y).2) ∂μ‖ ^ 2 ∂ν
    · dsimp only; rw [((sl x).sub n).var ν, integral_sub ((sl x).int _) (n.int _), ← integral_prod _ (h.int _), ← integral_prod_symm _ (h.int _)]
      --> ⊢ ‖∫ (y : β), u (x, y) ∂ν - ∫ (z : α × β), u z ∂μ.prod ν‖ ^ 2 ≤ (vari ν fun x_1 => u (x, x_1) - ∫ (x : α), u (x, x_1) ∂μ) + ‖∫ (a : β), u (x, a) ∂ν - ∫ (z : α × β), u z ∂μ.prod ν‖ ^ 2
      exact le_add_of_nonneg_left (integral_nonneg fun _ => sq_nonneg _)
    --> ⊢ ∫ (z : α × β), ‖u z - ∫ (x : α), u (x, z.2) ∂μ‖ ^ 2 ∂μ.prod ν ≤ r * ∫ (z : α × β), e z ∂μ.prod ν
    · rw [integral_prod_symm _ (d.int _), integral_prod_symm _ (he.int _), ← integral_const_mul]
      --> ⊢ ∫ (y : β), ∫ (x : α), ‖u (x, y) - ∫ (x_1 : α), u (x_1, (x, y).2) ∂μ‖ ^ 2 ∂μ ∂ν ≤ ∫ (a : β), r * ∫ (x : α), e (x, a) ∂μ ∂ν
      exact integral_mono (d.int _).integral_prod_right ((he.int _).integral_prod_right.const_mul r) a
  rw [h.var (μ.prod ν), m.var μ, ← integral_prod _ (h.int _)] at A; rw [integral_add (he.int _) (hf.int _)]; /-> A : vari (μ.prod ν) u + ‖∫ (y : α × β), u y ∂μ.prod ν‖ ^ 2 ≤ r * ∫ (z : α × β), f z ∂μ.prod ν + ((vari μ fun x => ∫ (y : β), u (x, y) ∂ν) + ‖∫ (z : α × β), u z ∂μ.prod ν‖ ^ 2)  ⊢ vari (μ.prod ν) u ≤ r * (∫ (a : α × β), e a ∂μ.prod ν + ∫ (a : α × β), f a ∂μ.prod ν) -/ linarith
end
def wd {α : Type*} [MeasureSpace α] (w : α → ℝ) : Measure α := volume.withDensity fun x => .ofReal (w x)
theorem wd_int {α F : Type*} [MeasureSpace α] [NormedAddCommGroup F] [NormedSpace ℝ F] {w : α → ℝ} (m : Measurable w) (p : ∀ x, 0 ≤ w x) (f : α → F) : ∫ x, f x ∂wd w = ∫ x, w x • f x := by
  rw [wd, integral_withDensity_eq_integral_toReal_smul (by fun_prop) (by simp)]; simp [p]
theorem wd_prod {α β : Type*} [MeasureSpace α] [MeasureSpace β] [SFinite (volume : Measure β)] {v : α → ℝ} {w : β → ℝ} (m : Measurable v) (n : Measurable w) (p : ∀ x, 0 ≤ v x) :
    (wd v).prod (wd w) = wd fun z : α × β => v z.1 * w z.2 := by
  unfold wd; rw [prod_withDensity (by fun_prop) (by fun_prop)]; simp only [ENNReal.ofReal_mul (p _)]; /-> ⊢ ((volume.prod volume).withDensity fun z => ENNReal.ofReal (v z.1) * ENNReal.ofReal (w z.2)) = volume.withDensity fun z => ENNReal.ofReal (v z.1) * ENNReal.ofReal (w z.2) -/ rfl
def gn (a c t : ℝ) : ℝ := (√(Real.pi / a))⁻¹ * gs a c t
theorem gn_pos (a c t) : 0 ≤ gn a c t := by unfold gn gs; /-> ⊢ 0 ≤ (√(Real.pi / a))⁻¹ * Real.exp (-a * (t - c) ^ 2) -/ positivity
@[fun_prop] theorem gn_meas (a c) : Measurable (gn a c) := by unfold gn gs; /-> ⊢ Measurable fun t => (√(Real.pi / a))⁻¹ * Real.exp (-a * (t - c) ^ 2) -/ fun_prop
theorem gn_int {a} (h : 0 < a) (c) : HI (gn a c) 1 := ((gs_int h c).mul _).cg (fun _ => rfl) (inv_mul_cancel₀ (by positivity)).symm
theorem gn_prob {a} (h : 0 < a) (c) : IsProbabilityMeasure (wd (gn a c)) :=
  ⟨by rw [wd, withDensity_apply _ .univ, Measure.restrict_univ, ← ofReal_integral_eq_lintegral_ofReal (gn_int h c).1 (.of_forall (gn_pos a c)), (gn_int h c).2]; /-> ⊢ ENNReal.ofReal 1 = 1 -/ simp⟩
theorem poin1 {a b} (hb : 0 < b) (ab : b ≤ a) (c) {u v : ℝ → ℂ} (bu : BM u) (bv : BM v) (cv : Continuous v) (d : ∀ t, HasDerivAt u (v t) t) :
    vari (wd (gn a c)) u ≤ (2 * b)⁻¹ * ∫ t, ‖v t‖ ^ 2 ∂wd (gn a c) := by
  have h := hb.trans_le ab; have := gn_prob h c
  --> h : 0 < a;  this : IsProbabilityMeasure (wd (gn a c))
  have D : Dec (gn a c) := (gs_dec h c).mul (.const _)
  have I {f : ℝ → ℝ} (t : Tame f) : Integrable f (wd (gn a c)) := by
    rw [wd, integrable_withDensity_iff (by fun_prop) (by simp)]; /-> ⊢ Integrable (fun x => f x * (ENNReal.ofReal (gn a c x)).toReal) volume -/ simpa [gn_pos] using (D.mul t).int
  have P {f g : ℝ → ℝ} (t : Tame f) (s : Tame g) (d : ∀ t, HasDerivAt f (g t) t) : ∫ t, (t - c) * f t ∂wd (gn a c) = (2 * a)⁻¹ * ∫ t, g t ∂wd (gn a c) := by
    have i := (D.mul' s).int.hi.sub ((D.mul' (g := fun t => (t - c) * f t) (by fun_prop)).int.hi.mul (2 * a))
    --> i : HI (fun x => gn a c x * g x - 2 * a * (gn a c x * ((x - c) * f x))) ((∫ (x : ℝ), gn a c x * g x) - 2 * a * ∫ (x : ℝ), gn a c x * ((x - c) * f x))
    have := integral_eq_zero_of_hasDerivAt_of_integrable (f := fun t => gn a c t * f t) (fun t => (((gs_deriv a c t).const_mul _).mul (d t)).congr_deriv (by simp only [gn]; ring)) i.1 (D.mul' t).int
    --> this : ∫ (x : ℝ), gn a c x * g x - 2 * a * (gn a c x * ((x - c) * f x)) = 0
    simp only [wd_int (gn_meas a c) (gn_pos a c), smul_eq_mul]; rw [eq_inv_mul_iff_mul_eq₀ (by positivity)]; /-> ⊢ 2 * a * ∫ (x : ℝ), gn a c x * ((x - c) * f x) = ∫ (x : ℝ), gn a c x * g x -/ linarith [i.2]
  obtain ⟨H, H0, dH⟩ : ∃ H : ℝ → ℝ, H 0 = 0 ∧ ∀ t, HasDerivAt H (‖v t‖ ^ 2) t := ⟨_, intervalIntegral.integral_same, fun t => ((cv.norm.pow 2).integral_hasStrictDerivAt 0 t).hasDerivAt⟩
  obtain ⟨C, hC⟩ := bv.sq.2; have C0 := (norm_nonneg _).trans (hC 0)
  --> C : ℝ;  hC : ∀ (x : ℝ), ‖(fun x => ‖v x‖ ^ 2) x‖ ≤ C;  C0 : 0 ≤ C
  have tH : Tame H := ⟨continuous_iff_continuousAt.2 fun t => (dH t).continuousAt, C, 1, C0, fun t => by
    --> t : ℝ  ⊢ ‖H t‖ ≤ C * (1 + ‖t‖) ^ 1
    have := convex_univ.norm_image_sub_le_of_norm_hasDerivWithin_le (x := 0) (y := t) (fun t _ => (dH t).hasDerivWithinAt) (fun t _ => hC t) trivial trivial
    --> this : ‖H t - H 0‖ ≤ C * ‖t - 0‖
    simp only [H0, sub_zero] at this; /-> this : ‖H t‖ ≤ C * ‖t‖ -/ linarith⟩
  refine (bu.cov _ (X := fun t => t - c) (I (by fun_prop)) (I tH) (I (by fun_prop)) (by simpa using P (.const 1) (.const 0) fun t => hasDerivAt_const ..) fun x y => ?_).trans ?_
  --> x y : ℝ  ⊢ ‖u y - u x‖ ^ 2 ≤ (x - c - (y - c)) * (H x - H y)
  · wlog l : x < y generalizing x y
    --> this : ∀ (x y : ℝ), x < y → ‖u y - u x‖ ^ 2 ≤ (x - c - (y - c)) * (H x - H y);  l : ¬x < y
    · rcases (not_lt.1 l).eq_or_lt with rfl | l; /-> l : ¬y < y  ⊢ ‖u y - u y‖ ^ 2 ≤ (y - c - (y - c)) * (H y - H y) -/ · simp
      --> l : y < x
      rw [norm_sub_rev]; /-> ⊢ ‖u x - u y‖ ^ 2 ≤ (x - c - (y - c)) * (H x - H y) -/ linarith [this y x l]
    --> l : x < y
    have := monotone_of_hasDerivAt_nonneg (fun t => (((dH t).const_mul ((y - x) ^ 2)).fun_sub (((d t).inner ℝ (hasDerivAt_const t (u y - u x))).const_mul (2 * (y - x)))).fun_add ((hasDerivAt_id' t).const_mul (‖u y - u x‖ ^ 2)))
      (fun t => by simp only [inner_zero_right, Pi.zero_apply]; linarith [sq_cross (x - y) (v t) (u y - u x)]) l.le
    --> this : (fun i => (y - x) ^ 2 * H i - 2 * (y - x) * ⟪u i, u y - u x⟫ + ‖u y - u x‖ ^ 2 * i) x ≤ (fun i => (y - x) ^ 2 * H i - 2 * (y - x) * ⟪u i, u y - u x⟫ + ‖u y - u x‖ ^ 2 * i) y
    have e := inner_sub_left (𝕜 := ℝ) (u y) (u x) (u y - u x); rw [real_inner_self_eq_norm_sq] at e
    --> e : ‖u y - u x‖ ^ 2 = ⟪u y, u y - u x⟫ - ⟪u x, u y - u x⟫
    exact le_of_mul_le_mul_left (by linear_combination this + 2 * (y - x) * e) (sub_pos.2 l)
  --> ⊢ ∫ (x : ℝ), (x - c) * H x ∂wd (gn a c) ≤ (2 * b)⁻¹ * ∫ (t : ℝ), ‖v t‖ ^ 2 ∂wd (gn a c)
  · rw [P tH (.bdd (by fun_prop) hC) dH]; /-> ⊢ (2 * a)⁻¹ * ∫ (t : ℝ), ‖v t‖ ^ 2 ∂wd (gn a c) ≤ (2 * b)⁻¹ * ∫ (t : ℝ), ‖v t‖ ^ 2 ∂wd (gn a c) -/ gcongr
def gw (a b : ℝ) (c x : Space) : ℝ := gs a (c 0) (x 0) * gs a (c 1) (x 1) * gs b (c 2) (x 2)
def gZ (a b : ℝ) : ℝ := √(Real.pi / a) * (√(Real.pi / a) * √(Real.pi / b))
theorem poin3 {a b} (hb : 0 < b) (ab : b ≤ a) (c) {u : Space → ℂ} {v : Fin 3 → Space → ℂ} (du : Dec u) (dv : ∀ k, Dec (v k)) (d : ∀ k, PD (ek k) u (v k)) :
    b * ∫ x, gw a b c x * ‖u x‖ ^ 2 ≤ b / gZ a b * ‖∫ x, gw a b c x * u x‖ ^ 2 + (∫ x, gw a b c x * (‖v 0 x‖ ^ 2 + (‖v 1 x‖ ^ 2 + ‖v 2 x‖ ^ 2))) / 2 := by
  have h := hb.trans_le ab; have := gn_prob h; have := gn_prob hb
  --> h : 0 < a;  this✝ : ∀ (c : ℝ), IsProbabilityMeasure (wd (gn a c))
  --> this : ∀ (c : ℝ), IsProbabilityMeasure (wd (gn b c))
  let m (z : ℝ × ℝ × ℝ) : Space := z.1 • ek 0 + z.2.1 • ek 1 + z.2.2 • ek 2
  have cm : Continuous m := by fun_prop
  have B {u : Space → ℂ} (h : Dec u) : BM fun z => u (m z) := ⟨(h.1.comp cm).stronglyMeasurable, h.bdd.imp fun _ k _ => k _⟩
  have L {a} (ab : b ≤ a) (c k) (g : ℝ → ℝ × ℝ × ℝ) (cg : Continuous g) (e : ∀ t, m (g 0) + t • ek k = m (g t)) :=
    poin1 hb ab c ((B du).comp cg.measurable) ((B (dv k)).comp cg.measurable) ((dv k).1.comp (cm.comp cg)) fun t => by simpa only [e] using (d k).at (m (g 0)) t
  --> L : ∀ {a : ℝ}, b ≤ a → ∀ (c : ℝ) (k : Fin 3) (g : ℝ → ℝ × ℝ × ℝ), Continuous g → (∀ (t : ℝ), m (g 0) + t • ek k = m (g t)) → (vari (wd (gn a c)) fun x => u (m (g x))) ≤ (2 * b)⁻¹ * ∫ (t : ℝ), ‖v k (m (g t))‖ ^ 2 ∂wd (gn a c)
  have P := (B du).es _ _ (B (dv 0)).sq ((B (dv 1)).sq.add (B (dv 2)).sq) (fun y => L ab (c 0) 0 (·, y) (by fun_prop) fun t => by simp only [m]; module) fun x =>
    ((B du).comp (measurable_prodMk_left (x := x))).es _ _ ((B (dv 1)).sq.comp (measurable_prodMk_left (x := x))) ((B (dv 2)).sq.comp (measurable_prodMk_left (x := x)))
      (fun z => L ab (c 1) 1 (x, ·, z) (by fun_prop) fun t => by simp only [m]; module) fun y => L le_rfl (c 2) 2 (x, y, ·) (by fun_prop) fun t => by simp only [m]; /-> x y t : ℝ  ⊢ x • ek 0 + y • ek 1 + 0 • ek 2 + t • ek 2 = x • ek 0 + y • ek 1 + t • ek 2 -/ module
  --> P : (vari ((wd (gn a (c.ofLp 0))).prod ((wd (gn a (c.ofLp 1))).prod (wd (gn b (c.ofLp 2))))) fun z => u (m z)) ≤ (2 * b)⁻¹ * ∫ (z : ℝ × ℝ × ℝ), ‖v 0 (m z)‖ ^ 2 + (‖v 1 (m z)‖ ^ 2 + ‖v 2 (m z)‖ ^ 2) ∂(wd (gn a (c.ofLp 0))).prod ((wd (gn a (c.ofLp 1))).prod (wd (gn b (c.ofLp 2))))
  have T {F : Type} [NormedAddCommGroup F] [NormedSpace ℝ F] (f : Space → F) : ∫ z, f (m z) ∂(wd (gn a (c 0))).prod ((wd (gn a (c 1))).prod (wd (gn b (c 2)))) = (gZ a b)⁻¹ • ∫ x, gw a b c x • f x := by
    let e : Space ≃ᵐ ℝ × ℝ × ℝ := toSp.symm.trans ((MeasurableEquiv.piFinSuccAbove (fun _ => ℝ) 0).trans ((MeasurableEquiv.refl ℝ).prodCongr .finTwoArrow))
    have me : MeasurePreserving e := toSp_mp.symm.trans ((volume_preserving_piFinSuccAbove _ 0).trans ((MeasurePreserving.id _).prod (volume_preserving_finTwoArrow ℝ)))
    rw [wd_prod (gn_meas ..) (gn_meas ..) (gn_pos _ _), wd_prod (gn_meas ..) (by fun_prop) (gn_pos _ _), wd_int (by fun_prop) (fun _ => by unfold gn gs; positivity), ← me.integral_comp', ← integral_smul]
    --> ⊢ ∫ (x : Space), (gn a (c.ofLp 0) (e x).1 * (gn a (c.ofLp 1) (e x).2.1 * gn b (c.ofLp 2) (e x).2.2)) • f (m (e x)) ∂volume = ∫ (a_1 : Space), (gZ a b)⁻¹ • gw a b c a_1 • f a_1
    congr 1; ext x; rw [show e x = (x 0, x 1, x 2) from rfl, smul_smul]; congr 1
    --> x : Space
    --> ⊢ gn a (c.ofLp 0) (x.ofLp 0, x.ofLp 1, x.ofLp 2).1 * (gn a (c.ofLp 1) (x.ofLp 0, x.ofLp 1, x.ofLp 2).2.1 * gn b (c.ofLp 2) (x.ofLp 0, x.ofLp 1, x.ofLp 2).2.2) = (gZ a b)⁻¹ * gw a b c x
    · simp only [gn, gZ, gw]; /-> ⊢ (√(Real.pi / a))⁻¹ * gs a (c.ofLp 0) (x.ofLp 0) * ((√(Real.pi / a))⁻¹ * gs a (c.ofLp 1) (x.ofLp 1) * ((√(Real.pi / b))⁻¹ * gs b (c.ofLp 2) (x.ofLp 2))) = (√(Real.pi / a) * (√(Real.pi / a) * √(Real.pi / b)))⁻¹ * (gs a (c.ofLp 0) (x.ofLp 0) * gs a (c.ofLp 1) (x.ofLp 1) * gs b (c.ofLp 2) (x.ofLp 2)) -/ ring
    --> x : Space  ⊢ f (m (x.ofLp 0, x.ofLp 1, x.ofLp 2)) = f x
    · congr 1; ext k; /-> k : Fin 3  ⊢ (m (x.ofLp 0, x.ofLp 1, x.ofLp 2)).ofLp k = x.ofLp k -/ fin_cases k <;> simp [m, ek]
  have V := (B du).var ((wd (gn a (c 0))).prod ((wd (gn a (c 1))).prod (wd (gn b (c 2)))))
  --> V : ∫ (x : ℝ × ℝ × ℝ), ‖u (m x)‖ ^ 2 ∂(wd (gn a (c.ofLp 0))).prod ((wd (gn a (c.ofLp 1))).prod (wd (gn b (c.ofLp 2)))) = (vari ((wd (gn a (c.ofLp 0))).prod ((wd (gn a (c.ofLp 1))).prod (wd (gn b (c.ofLp 2))))) fun z => u (m z)) + ‖∫ (y : ℝ × ℝ × ℝ), u (m y) ∂(wd (gn a (c.ofLp 0))).prod ((wd (gn a (c.ofLp 1))).prod (wd (gn b (c.ofLp 2))))‖ ^ 2
  rw [T u, T fun x => ‖u x‖ ^ 2] at V; rw [T fun x => ‖v 0 x‖ ^ 2 + (‖v 1 x‖ ^ 2 + ‖v 2 x‖ ^ 2)] at P
  --> P : … ≤ (2 * b)⁻¹ * (gZ a b)⁻¹ • ∫ (x : Space), gw a b c x • (‖v 0 x‖ ^ 2 + (‖v 1 x‖ ^ 2 + ‖v 2 x‖ ^ 2))
  --> V : (gZ a b)⁻¹ • ∫ (x : Space), gw a b c x • ‖u x‖ ^ 2 = … + ‖(gZ a b)⁻¹ • ∫ (x : Space), gw a b c x • u x‖ ^ 2
  have Z : 0 < gZ a b := by unfold gZ; /-> ⊢ 0 < √(Real.pi / a) * (√(Real.pi / a) * √(Real.pi / b)) -/ positivity
  rw [norm_smul, Real.norm_of_nonneg (by positivity)] at V
  --> V : … = … + ((gZ a b)⁻¹ * ‖∫ (x : Space), gw a b c x • u x‖) ^ 2
  refine le_of_eq_of_le ?_ ((mul_le_mul_of_nonneg_left (V.le.trans (add_le_add P le_rfl)) (mul_pos hb Z).le).trans_eq ?_) <;> simp only [smul_eq_mul, Complex.real_smul] <;> field_simp; /-> ⊢ (gZ a b * ∫ (x : Space), …) + b * 2 * ‖∫ (x : Space), ↑(gw a b c x) * u x‖ ^ 2 = b * 2 * ‖∫ (x : Space), ↑(gw a b c x) * u x‖ ^ 2 + gZ a b * ∫ (x : Space), gw a b c x * (‖v 0 x‖ ^ 2 + (‖v 1 x‖ ^ 2 + ‖v 2 x‖ ^ 2)) -/ ring
end

end
/-! ## Cls -/
section
open MeasureTheory Finset Numerics
open scoped ComplexConjugate RealInnerProductSpace
noncomputable section
theorem Gs_gs (X a x) : Gs X a x = gs (a 0) X (x 0) * gs (a 1) 0 (x 1) * gs (a 2) 0 (x 2) := by simp only [Gs, gs, ← Real.exp_add]; congr 1; /-> ⊢ -(a 0 * (x.ofLp 0 - X) ^ 2 + a 1 * x.ofLp 1 ^ 2 + a 2 * x.ofLp 2 ^ 2) = -a 0 * (x.ofLp 0 - X) ^ 2 + -a 1 * (x.ofLp 1 - 0) ^ 2 + -a 2 * (x.ofLp 2 - 0) ^ 2 -/ ring
theorem gconv {a : ℕ → ℝ} {b} (ha : ∀ d, 0 ≤ a d) (hb : 0 < b) (X x) :
    HI (fun z => Gs X a z * Ker b 0 0 x z) ((∏ d ∈ range 3, √(Real.pi / (a d + b))) * Gs X (fun d => a d * b / (a d + b)) x) := by
  have i (d c x) : HI (fun z => gs (a d) c z * ker1 b 0 0 x z) (gs (a d * b / (a d + b)) c x * √(Real.pi / (a d + b))) := by
    have p := add_pos_of_nonneg_of_pos (ha d) hb
    --> p : 0 < a d + b
    exact ((gs_int p ((a d * c + b * x) / (a d + b))).mul _).cg (fun z => by simp only [gs, ker1, ← Real.exp_add]; congr 1; field_simp; ring) rfl
  exact (HI.sp (i 0 X (x 0)) (i 1 0 (x 1)) (i 2 0 (x 2))).cg (fun z => by rw [Gs_gs, Ker]; ring) (by simp only [Gs_gs, prod_range_succ, prod_range_zero]; /-> ⊢ 1 * √(Real.pi / (a 0 + b)) * √(Real.pi / (a 1 + b)) * √(Real.pi / (a 2 + b)) * (gs (a 0 * b / (a 0 + b)) X (x.ofLp 0) * gs (a 1 * b / (a 1 + b)) 0 (x.ofLp 1) * gs (a 2 * b / (a 2 + b)) 0 (x.ofLp 2)) = gs (a 0 * b / (a 0 + b)) X (x.ofLp 0) * √(Real.pi / (a 0 + b)) * (gs (a 1 * b / (a 1 + b)) 0 (x.ofLp 1) * √(Real.pi / (a 1 + b))) * (gs (a 2 * b / (a 2 + b)) 0 (x.ofLp 2) * √(Real.pi / (a 2 + b))) -/ ring)
theorem Gs_pow (X a x) (n : ℕ) : Gs X (fun d => n * a d) x = Gs X a x ^ n := by rw [Gs, Gs, ← Real.exp_nat_mul]; congr 1; /-> ⊢ -(↑n * a 0 * (x.ofLp 0 - X) ^ 2 + ↑n * a 1 * x.ofLp 1 ^ 2 + ↑n * a 2 * x.ofLp 2 ^ 2) = ↑n * -(a 0 * (x.ofLp 0 - X) ^ 2 + a 1 * x.ofLp 1 ^ 2 + a 2 * x.ofLp 2 ^ 2) -/ ring
theorem Ker_pos (a b X x y) : 0 < Ker a b X x y := by unfold Ker ker1; /-> ⊢ 0 < Real.exp (-a * (x.ofLp 0 - y.ofLp 0) ^ 2 - b * ((x.ofLp 0 + y.ofLp 0) / 2 - X) ^ 2) * Real.exp (-a * (x.ofLp 1 - y.ofLp 1) ^ 2 - b * ((x.ofLp 1 + y.ofLp 1) / 2 - 0) ^ 2) * Real.exp (-a * (x.ofLp 2 - y.ofLp 2) ^ 2 - b * ((x.ofLp 2 + y.ofLp 2) / 2 - 0) ^ 2) -/ positivity
theorem Ker_mul (a b a' b' X x y) : Ker (a + a') (b + b') X x y = Ker a b X x y * Ker a' b' X x y := by simp only [Ker, ker1, ← Real.exp_add]; congr 1; ring
theorem Ker_le {a} (h : 0 ≤ a) (x y) : ‖(Ker a 0 0 x y : ℂ)‖ ≤ 1 := by
  rw [Complex.norm_real, Real.norm_of_nonneg (Ker_pos ..).le, Ker_zero, Real.exp_le_one_iff]; /-> ⊢ -a * ‖x - y‖ ^ 2 ≤ 0 -/ nlinarith [sq_nonneg ‖x - y‖]
@[fun_prop] theorem Ker_cont {α} [TopologicalSpace α] {f g : α → Space} (a b X) (h : Continuous f) (k : Continuous g) : Continuous fun z => Ker a b X (f z) (g z) := by unfold Ker ker1; /-> ⊢ Continuous fun z => Real.exp (-a * ((f z).ofLp 0 - (g z).ofLp 0) ^ 2 - b * (((f z).ofLp 0 + (g z).ofLp 0) / 2 - X) ^ 2) * Real.exp (-a * ((f z).ofLp 1 - (g z).ofLp 1) ^ 2 - b * (((f z).ofLp 1 + (g z).ofLp 1) / 2 - 0) ^ 2) * Real.exp (-a * ((f z).ofLp 2 - (g z).ofLp 2) ^ 2 - b * (((f z).ofLp 2 + (g z).ofLp 2) / 2 - 0) ^ 2) -/ fun_prop
theorem At_rc (X Y a i j k x) : At Y a nul i j k x = ∑ l ∈ range (i + 1), (bin i l * (X - Y) ^ (i - l) * Real.exp (-a 0 * (X - Y) ^ 2) : ℝ) * At X a (cen (2 * a 0 * (Y - X))) l j k x := by
  simp only [At, ← mul_assoc, ← sum_mul]; congr 2
  --> ⊢ g1 0 Y (a 0) (nul 0) i (x.ofLp 0) = ∑ i_1 ∈ range (i + 1), ↑(bin i i_1 * (X - Y) ^ (i - i_1) * Real.exp (-a 0 * (X - Y) ^ 2)) * g1 0 X (a 0) (cen (2 * a 0 * (Y - X)) 0) i_1 (x.ofLp 0)
  rw [g1, show kap 0 * (x 0 - Y : ℝ) = kap 0 * (x 0 - X : ℝ) + (X - Y) by simp [kap], add_pow, sum_mul]; sc l
  --> l : ℕ;  hl : l < i + 1
  --> ⊢ (kap 0 * ↑(x.ofLp 0 - X)) ^ l * (↑X - ↑Y) ^ (i - l) * ↑(i.choose l) * Complex.exp (-↑(a 0) * ↑(x.ofLp 0 - Y) ^ 2 + ↑(nul 0) * kap 0 * ↑(x.ofLp 0 - Y)) = ↑(bin i l * (X - Y) ^ (i - l) * Real.exp (-a 0 * (X - Y) ^ 2)) * g1 0 X (a 0) (cen (2 * a 0 * (Y - X)) 0) l (x.ofLp 0)
  rw [g1, show -(a 0 : ℂ) * (x 0 - Y : ℝ) ^ 2 + nul 0 * kap 0 * (x 0 - Y : ℝ) = -a 0 * (X - Y) ^ 2 + (-a 0 * (x 0 - X : ℝ) ^ 2 + cen (2 * a 0 * (Y - X)) 0 * kap 0 * (x 0 - X : ℝ)) by simp [kap, cen, nul]; ring, Complex.exp_add, bin]; push_cast; ring
def mid (z : Space × Space) : Space := (2⁻¹ : ℝ) • (z.1 + z.2)
namespace KW
variable {K : Kern} (Q : KW K)
theorem w0 (k d) : 0 ≤ Q.w k d := Q.w_eq k d ▸ abs_nonneg _
theorem ka0 (k) : 0 < Q.ka k := by have := K.a_pos k; have := K.c_pos k; rw [Q.ka_eq]; /-> this✝ : 0 < K.a k;  this : 0 < K.c k  ⊢ 0 < K.c k / √(Real.pi / (4 * K.a k)) ^ 3 -/ positivity
theorem sp0 (k h) {d} (l : d < 3) : 0 ≤ Q.sp k h d := by have := K.a_pos k; have := Q.w0 k d; rw [Q.sp_eq, if_pos l]; /-> this✝ : 0 < K.a k;  this : 0 ≤ Q.w k d  ⊢ 0 ≤ ↑(h + 1) * Q.w k d * (4 * K.a k) / (↑(h + 1) * Q.w k d + 4 * K.a k) -/ positivity
def u (k : ℕ) : Space → ℝ := Gs (Q.X k) (Q.w k)
theorem u1 (k z) : 0 ≤ 1 - Q.u k z := sub_nonneg.2 (Gs_le (fun d _ => Q.w0 k d) ..)
theorem hsp (k x) : HI (fun z => Q.ka k * (1 - (1 - Q.u k z) ^ 5) * Ker (4 * K.a k) 0 0 x z) (pv 5 (Q.sp k) x) := by
  refine (HI.sum (range 5) fun h _ => (gconv (a := fun d => (h + 1 : ℕ) * Q.w k d) (fun d => mul_nonneg (Nat.cast_nonneg _) (Q.w0 ..)) (mul_pos four_pos (K.a_pos k)) (Q.X k) x).mul (sn h (bin 5 (h + 1)) * Q.ka k)).cg (fun z => ?_) ?_
  --> z : Space
  --> ⊢ … = ∑ i ∈ range 5, sn i (bin 5 (i + 1)) * Q.ka k * (Gs (Q.X k) (fun d => ↑(i + 1) * Q.w k d) z * Ker (4 * K.a k) 0 0 x z)
  · simp only [Gs_pow, u]; norm_num [sum_range_succ, sn, bin, Nat.choose]; /-> ⊢ Q.ka k * (1 - (1 - Gs (Q.X k) (Q.w k) z) ^ 5) * Ker (4 * K.a k) 0 0 x z = 5 * Q.ka k * (Gs (Q.X k) (Q.w k) z * Ker (4 * K.a k) 0 0 x z) + -(10 * Q.ka k * (Gs (Q.X k) (Q.w k) z ^ 2 * Ker (4 * K.a k) 0 0 x z)) + 10 * Q.ka k * (Gs (Q.X k) (Q.w k) z ^ 3 * Ker (4 * K.a k) 0 0 x z) + -(5 * Q.ka k * (Gs (Q.X k) (Q.w k) z ^ 4 * Ker (4 * K.a k) 0 0 x z)) + Q.ka k * (Gs (Q.X k) (Q.w k) z ^ 5 * Ker (4 * K.a k) 0 0 x z) -/ ring
  --> ⊢ pv 5 (Q.sp k) x = ∑ i ∈ range 5, sn i (bin 5 (i + 1)) * Q.ka k * ((∏ d ∈ range 3, √(Real.pi / (↑(i + 1) * Q.w k d + 4 * K.a k))) * Gs (Q.X k) (fun d => ↑(i + 1) * Q.w k d * (4 * K.a k) / (↑(i + 1) * Q.w k d + 4 * K.a k)) x)
  · unfold pv; sc h; /-> h : ℕ;  hh : h < 5  ⊢ Q.sp k h 3 * Gs (Q.sp k h 4) (Q.sp k h) x = sn h (bin 5 (h + 1)) * Q.ka k * ((∏ d ∈ range 3, √(Real.pi / (↑(h + 1) * Q.w k d + 4 * K.a k))) * Gs (Q.X k) (fun d => ↑(h + 1) * Q.w k d * (4 * K.a k) / (↑(h + 1) * Q.w k d + 4 * K.a k)) x) -/ simp [Gs, Q.sp_eq, mul_assoc]
def wk (k : ℕ) (z : Space × Space) : ℝ := Ker (K.a k) 0 0 z.1 z.2 * pv 5 (Q.sp k) (mid z)
theorem wk_bc (k) : BC (Q.wk k) := (Ker_bc (K.a_pos k).le le_rfl 0).mul ((pv_bc fun t _ _ => Q.sp0 k t).comp (by unfold mid; /-> ⊢ Continuous fun z => 2⁻¹ • (z.1 + z.2) -/ fun_prop))
theorem hwk (k x y) : HI (fun z => Q.ka k * (1 - (1 - Q.u k z) ^ 5) * (Ker (2 * K.a k) 0 0 x z * Ker (2 * K.a k) 0 0 y z)) (Q.wk k (x, y)) :=
  ((Q.hsp k _).mul _).cg (fun z => by rw [mul_left_comm (Ker ..)]; congr 1; simp only [Ker, ker1, ← Real.exp_add]; congr 1; simp [mid]; ring) rfl
theorem wk_le (k z) : Q.wk k z ≤ K.c k * Ker (K.a k) 0 0 z.1 z.2 := by
  have := K.a_pos k
  --> this : 0 < K.a k
  rw [wk, mul_comm]; refine mul_le_mul_of_nonneg_right (((Q.hsp k _).le ((gconv (a := fun _ => 0) (fun _ => le_rfl) (mul_pos four_pos (K.a_pos k)) 0 (mid z)).mul (Q.ka k)) fun y => ?_).trans_eq ?_) (Ker_pos ..).le
  --> y : Space
  --> ⊢ Q.ka k * (1 - (1 - Q.u k y) ^ 5) * Ker (4 * K.a k) 0 0 (mid z) y ≤ Q.ka k * (Gs 0 (fun x => 0) y * Ker (4 * K.a k) 0 0 (mid z) y)
  · simp only [Gs, zero_mul, add_zero, neg_zero, Real.exp_zero]; /-> ⊢ … ≤ Q.ka k * (1 * Ker (4 * K.a k) 0 0 (mid z) y) -/ linarith [mul_nonneg (mul_nonneg (Q.ka0 k).le (pow_nonneg (Q.u1 k y) 5)) (Ker_pos (4 * K.a k) 0 0 (mid z) y).le]
  --> ⊢ Q.ka k * ((∏ d ∈ range 3, √(Real.pi / (0 + 4 * K.a k))) * Gs 0 (fun d => 0 * (4 * K.a k) / (0 + 4 * K.a k)) (mid z)) = K.c k
  · simp only [Gs, zero_mul, zero_div, add_zero, neg_zero, Real.exp_zero, zero_add, prod_const, card_range, Q.ka_eq]; /-> ⊢ K.c k / √(Real.pi / (4 * K.a k)) ^ 3 * (√(Real.pi / (4 * K.a k)) ^ 3 * 1) = K.c k -/ field_simp
def wg (g : ℕ) (z : Space × Space) : ℝ := ∑ h ∈ range 6, Q.gc g h * Ker (Q.ga g h) (Q.gb g h) (Q.X 0) z.1 z.2
theorem ga0 (g h) : 0 < Q.ga g h := Q.ga_eq g h ▸ K.a_pos _
theorem gb0 (g h) : 0 ≤ Q.gb g h := by rw [Q.gb_eq]; split_ifs; /-> h✝ : g = 3 ∨ h = 0  ⊢ 0 ≤ 0 -/ exacts [le_rfl, Q.sp0 _ _ (by decide)]
theorem wg_bc (g) : BC (Q.wg g) := BC.sum _ fun h _ => (Ker_bc (Q.ga0 g h).le (Q.gb0 g h) _).smul _
theorem wg_eq {g} (l : g < 3) (z) : Q.wg g z = K.c g * Ker (K.a g) 0 0 z.1 z.2 - Q.wk g z := by
  rw [wg, sum_range_succ', wk, pv, mul_sum, sub_eq_neg_add, ← sum_neg_distrib]; congr 1; swap; /-> ⊢ Q.gc g 0 * Ker (Q.ga g 0) (Q.gb g 0) (Q.X 0) z.1 z.2 = K.c g * Ker (K.a g) 0 0 z.1 z.2 -/ · simp [Q.gc_eq, Q.ga_eq, Q.gb_eq, l.ne, Ker_zero]
  --> ⊢ ∑ k ∈ range 5, Q.gc g (k + 1) * Ker (Q.ga g (k + 1)) (Q.gb g (k + 1)) (Q.X 0) z.1 z.2 = ∑ x ∈ range 5, -(Ker (K.a g) 0 0 z.1 z.2 * (Q.sp g x 3 * Gs (Q.sp g x 4) (Q.sp g x) (mid z)))
  sc h; simp only [Q.gc_eq, Q.ga_eq, Q.gb_eq, l.ne, if_false, Nat.succ_ne_zero, or_self, Nat.add_sub_cancel]; rw [neg_mul, mul_left_comm]; congr 2
  --> h : ℕ;  hh : h < 5
  --> ⊢ Ker (K.a g) (Q.sp g h 0) (Q.X 0) z.1 z.2 = Ker (K.a g) 0 0 z.1 z.2 * Gs (Q.sp g h 4) (Q.sp g h) (mid z)
  have : Q.sp g h 1 = Q.sp g h 0 ∧ Q.sp g h 2 = Q.sp g h 0 ∧ Q.sp g h 4 = Q.X 0 := by simp [Q.sp_eq, Q.ok.2 g l]
  simp only [Ker, ker1, Gs, ← Real.exp_add, this]; congr 1; simp [mid]; ring
theorem wg3 (z) : Q.wg 3 z = ∑ h ∈ range 6, K.c (10 + h) * Ker (K.a (10 + h)) 0 0 z.1 z.2 := by simp [wg, Q.gc_eq, Q.ga_eq, Q.gb_eq, Ker_zero]
theorem wg0 {g} (l : g < 4) (z) : 0 ≤ Q.wg g z := by
  rcases Nat.lt_succ_iff_lt_or_eq.1 l with l | rfl
  --> l : g < 3
  · rw [Q.wg_eq l]; /-> ⊢ 0 ≤ K.c g * Ker (K.a g) 0 0 z.1 z.2 - Q.wk g z -/ exact sub_nonneg.2 (Q.wk_le ..)
  --> l : 3 < 4  ⊢ 0 ≤ Q.wg 3 z
  · rw [wg3]; /-> ⊢ 0 ≤ ∑ h ∈ range 6, K.c (10 + h) * Ker (K.a (10 + h)) 0 0 z.1 z.2 -/ exact sum_nonneg fun _ _ => (mul_pos (K.c_pos _) (Ker_pos ..)).le
theorem tot (z : Space × Space) : K.c0 + (∑ k ∈ range 10, Q.wk k z + ∑ g ∈ range 4, Q.wg g z) ≤ K.val ‖z.1 - z.2‖ := by
  simp only [K.val_eq, Q.ok.1, ← Ker_zero _ 0, sum_range_succ, sum_range_zero, wg3, Nat.reduceAdd]; simp (disch := decide) only [Q.wg_eq]
  linarith [Q.wk_le 3 z, Q.wk_le 4 z, Q.wk_le 5 z, Q.wk_le 6 z, Q.wk_le 7 z, Q.wk_le 8 z, Q.wk_le 9 z]
end KW
namespace Cls
variable {K : Kern} {Q : KW K} {k0 : ℕ} (C : Cls K Q k0)
theorem a0 (b d) : 0 < C.a b d := C.a_eq b d ▸ pos_pos _
def P (b : ℕ) : DS := ⟨At (C.X b) (C.a b) nul (C.n b 0) (C.n b 1) (C.n b 2), At_dec (fun d _ => C.a0 b d) ..⟩
theorem P_f (b) : (C.P b).f = At (C.X b) (C.a b) nul (C.n b 0) (C.n b 1) (C.n b 2) := rfl
def A (b : ℕ) (x : Space) : ℂ := Q.ka (k0 + C.sk b) * ∫ z, (C.P b).f z * Ker (2 * K.a (k0 + C.sk b)) 0 0 x z
theorem kl (k x z) : ‖(Ker (2 * K.a k) 0 0 x z : ℂ)‖ ≤ 1 := Ker_le (mul_pos two_pos (K.a_pos k)).le ..
theorem hA (b x) : HI (fun z => Q.ka (k0 + C.sk b) * ((C.P b).f z * Ker (2 * K.a (k0 + C.sk b)) 0 0 x z)) (C.A b x) := ((C.P b).dec.mul' (.bdd (by fun_prop) (kl _ x))).int.hi.mul _
theorem A_bd (b) : Continuous (C.A b) ∧ ∃ M, ∀ x, ‖C.A b x‖ ≤ M := by
  have l (x z) : ‖(C.P b).f z * Ker (2 * K.a (k0 + C.sk b)) 0 0 x z‖ ≤ ‖(C.P b).f z‖ := (norm_mul_le_of_le le_rfl (kl ..)).trans_eq (mul_one _)
  exact ⟨continuous_const.mul (continuous_of_dominated (fun x => Continuous.aestronglyMeasurable (by fun_prop)) (fun x => .of_forall (l x)) (C.P b).dec.norm.int (.of_forall fun z => by fun_prop)),
    _, fun x => norm_mul_le_of_le le_rfl (norm_integral_le_of_norm_le (C.P b).dec.norm.int (.of_forall (l x)))⟩
def g (γ : ℕ) (x : Space) : ℂ := ∑ b ∈ range C.na, C.Ga γ b • C.A b x
theorem g_bd (γ) : Tame (C.g γ) ∧ Bd fun x : Sp => C.g γ x.1 := by
  choose c M h using C.A_bd
  --> c : ∀ (b : ℕ), Continuous (C.A b);  M : ℕ → ℝ;  h : ∀ (b : ℕ) (x : Space), ‖C.A b x‖ ≤ M b
  have l (x) : ‖C.g γ x‖ ≤ _ := norm_sum_le_of_le _ fun b _ => norm_mul_le_of_le (a₁ := (C.Ga γ b : ℂ)) le_rfl (h b x)
  --> l : ∀ (x : Space), ‖C.g γ x‖ ≤ ∑ b ∈ range C.na, ‖↑(C.Ga γ b)‖ * M b
  have c : Continuous (C.g γ) := by unfold g; /-> ⊢ Continuous fun x => ∑ b ∈ range C.na, C.Ga γ b • C.A b x -/ fun_prop
  exact ⟨.bdd c l, c.measurable.comp measurable_fst, _, (norm_nonneg _).trans (l 0), fun x => (l _).trans (mul_one _).ge⟩
theorem g_cj {γ} (h : γ < C.ng) (x) : conj (C.g γ x) = ((-1) ^ C.sp γ : ℝ) * C.g γ x := by
  rw [g, map_sum, mul_sum]; sc b; rcases C.par γ h b hb with e | e; swap; /-> b : ℕ;  hb : b < C.na;  e : C.Ga γ b = 0  ⊢ (starRingEnd ℂ) (C.Ga γ b • C.A b x) = ↑((-1) ^ C.sp γ) * C.Ga γ b • C.A b x -/ · simp [e]
  --> b : ℕ;  hb : b < C.na;  e : C.n b 1 % 2 = C.sp γ % 2
  --> ⊢ (starRingEnd ℂ) (C.Ga γ b • C.A b x) = ↑((-1) ^ C.sp γ) * C.Ga γ b • C.A b x
  rw [Complex.real_smul, map_mul, Complex.conj_ofReal, mul_left_comm, neg_one_pow_eq_pow_mod_two, ← e, ← neg_one_pow_eq_pow_mod_two]; congr 1
  --> ⊢ (starRingEnd ℂ) (C.A b x) = ↑((-1) ^ C.n b 1) * C.A b x
  refine (C.hA b x).cj.eq ((C.hA b x).mul _) fun z => ?_
  --> z : Space
  --> ⊢ (starRingEnd ℂ) (↑(Q.ka (k0 + C.sk b)) * ((C.P b).f z * ↑(Ker (2 * K.a (k0 + C.sk b)) 0 0 x z))) = ↑((-1) ^ C.n b 1) * (↑(Q.ka (k0 + C.sk b)) * ((C.P b).f z * ↑(Ker (2 * K.a (k0 + C.sk b)) 0 0 x z)))
  simp only [map_mul, Complex.conj_ofReal, P_f, At_conj, show (fun d => sg d * nul d) = nul by ext; simp [nul]]; push_cast; /-> ⊢ ↑(Q.ka (k0 + C.sk b)) * ((-1) ^ C.n b 1 * At (C.X b) (C.a b) nul (C.n b 0) (C.n b 1) (C.n b 2) z * …) = (-1) ^ C.n b 1 * (↑(Q.ka (k0 + C.sk b)) * (At (C.X b) (C.a b) nul (C.n b 0) (C.n b 1) (C.n b 2) z * …)) -/ ring
theorem hgm {b c} (hb : b < C.na) (hc : c < C.na) (e : C.sk b = C.sk c) {t : ℝ} (ht : -1 ≤ t) : ME (Gs (Q.X (k0 + C.sk b)) fun d => t * Q.w (k0 + C.sk b) d) (C.P b) (C.P c) (C.gm b c (k0 + C.sk b) t) := by
  simp only [ME, P_f, At_rc (C.X b) (C.X c), At_conj, mul_sum, sum_mul, C.gm_eq, Complex.ofReal_sum]; refine HI.sum _ fun l _ => ?_
  --> l : ℕ;  x✝ : l ∈ range (C.n c 0 + 1)  ⊢ (long)
  rw [Complex.ofReal_mul (sn ..)]
  refine ((At_int (a := fun d => C.a b d + C.a c d + t * Q.w (k0 + C.sk b) d) (fun d h => by have := (C.ok c hc).2 d h; rw [← e] at this; nlinarith [(C.ok b hb).2 d h, Q.w0 (k0 + C.sk b) d]) (C.X b)
    (fun d => sg d * nul d + cen (2 * C.a c 0 * (C.X c - C.X b)) d + cen (2 * (t * Q.w (k0 + C.sk b) 0) * (Q.X (k0 + C.sk b) - C.X b)) d) (C.n b 0 + l) (C.n b 1 + C.n c 1) (C.n b 2 + C.n c 2)).mul _).cg (fun x => ?_) (congrArg _ (by simp [cen, nul]))
  --> x : Space  ⊢ (long)
  rw [mul_mul_mul_comm, At_mul, mul_assoc _ (At ..), At_Gs, sn_eq]; simp only [Complex.ofReal_mul]; push_cast; ring
def w (z : Space × Space) : ℝ := ∑ k ∈ range C.nk, Q.wk (k0 + k) z
theorem key {N} (x : Fin N → Space) (y : ℕ → ℂ) : 2 * ∑ b ∈ range C.na, ⟪y b, ∑ i, C.A b (x i)⟫ - QF C.na C.Gm (_root_.GG y y) ≤ ∑ i, ∑ j, C.w (x i, x j) := by
  have this (k : ℕ) : 2 * ∑ b ∈ range C.na, kd (C.sk b) k * ⟪y b, ∑ i, C.A b (x i)⟫ - QF C.na (fun b c => kd (C.sk b) k * C.Gm b c) (_root_.GG y y) ≤ ∑ i, ∑ j, Q.wk (k0 + k) (x i, x j) := by
    have q := ME.qf (V := fun z => Q.ka (k0 + k) * ∑ j ∈ range 4, (if j = 3 then -0.2 else 0.2 * (j + 1 : ℕ) : ℝ) * Gs (Q.X (k0 + k)) (fun d => (j - 1) * Q.w (k0 + k) d) z) (n := C.na)
      (u := fun b => kd (C.sk b) k • C.P b) (v := fun b => kd (C.sk b) k • C.P b) (M := fun b c => kd (C.sk b) k * C.Gm b c) (fun b hb c hc => by
        --> b : ℕ;  hb : b < C.na;  c : ℕ;  hc : c < C.na
        --> ⊢ ME (fun z => Q.ka (k0 + k) * ∑ j ∈ range 4, (if j = 3 then -0.2 else 0.2 * ↑(j + 1)) * Gs (Q.X (k0 + k)) (fun d => (↑j - 1) * Q.w (k0 + k) d) z) (kd (C.sk b) k • C.P b) (kd (C.sk c) k • C.P c) (kd (C.sk b) k * C.Gm b c)
        rcases ne_or_eq (C.sk b) k with e | rfl; /-> e : C.sk b ≠ k -/ · simpa [ME, kd_ne e] using HI.zero
        --> ⊢ ME (fun z => Q.ka (k0 + C.sk b) * ∑ j ∈ range 4, … * Gs (Q.X (k0 + C.sk b)) (fun d => (↑j - 1) * Q.w (k0 + C.sk b) d) z) (kd (C.sk b) (C.sk b) • C.P b) (kd (C.sk c) (C.sk b) • C.P c) (kd (C.sk b) (C.sk b) * C.Gm b c)
        rcases ne_or_eq (C.sk b) (C.sk c) with e | e; /-> e : C.sk b ≠ C.sk c -/ · simpa [ME, kd_ne e.symm, C.Gm_eq, e] using HI.zero
        --> e : C.sk b = C.sk c
        simp only [← e, kd_self, one_smul, one_mul, C.Gm_eq, if_true]
        --> ⊢ ME … (C.P b) (C.P c) (Q.ka (k0 + C.sk b) * ∑ j ∈ range 4, (if j = 3 then -0.2 else 0.2 * ↑(j + 1)) * C.gm b c (k0 + C.sk b) (↑j - 1))
        exact ((HI.sum (range 4) fun j _ => HI.mul (C.hgm hb hc e (t := j - 1) (by simp)) (if j = 3 then -0.2 else 0.2 * (j + 1 : ℕ) : ℝ)).mul (Q.ka (k0 + C.sk b))).cg
          (fun z => by simp only [Complex.ofReal_mul, Complex.ofReal_sum, mul_sum]; sring) (by simp only [Complex.ofReal_mul, Complex.ofReal_sum])) (fun b => conj (y b)) fun b => conj (y b)
    have l : HI (fun z => Q.ka (k0 + k) * (∑ i, Ker (2 * K.a (k0 + k)) 0 0 (x i) z) * ((cb C.na (fun b => kd (C.sk b) k • C.P b) fun b => conj (y b)).f z).re) (∑ b ∈ range C.na, kd (C.sk b) k * ⟪y b, ∑ i, C.A b (x i)⟫) := by
      simp only [cb, DS.f_sum, Complex.re_sum, mul_sum (range _)]; refine HI.sum _ fun b _ => ?_
      --> b : ℕ;  x✝ : b ∈ range C.na
      --> ⊢ HI (fun z => … * (((starRingEnd ℂ) (y b) • kd (C.sk b) k • C.P b).f z).re) (kd (C.sk b) k * ⟪y b, ∑ i, C.A b (x i)⟫)
      rcases ne_or_eq (C.sk b) k with e | rfl; · simpa [kd_ne e] using HI.zero
      --> ⊢ HI (fun z => (Q.ka (k0 + C.sk b) * ∑ i, Ker (2 * K.a (k0 + C.sk b)) 0 0 (x i) z) * (((starRingEnd ℂ) (y b) • kd (C.sk b) (C.sk b) • C.P b).f z).re) (kd (C.sk b) (C.sk b) * ⟪y b, ∑ i, C.A b (x i)⟫)
      refine ((HI.sum univ fun i _ => C.hA b (x i)).mul (conj (y b))).re.cg (fun z => ?_) (by rw [kd_self, one_mul, Complex.inner, mul_comm])
      --> z : Space
      --> ⊢ … = ((starRingEnd ℂ) (y b) * ∑ i, ↑(Q.ka (k0 + C.sk b)) * ((C.P b).f z * ↑(Ker (2 * K.a (k0 + C.sk b)) 0 0 (x i) z))).re
      rw [← Complex.re_ofReal_mul, kd_self, one_smul, DS.f_smul, ← mul_sum, ← mul_sum]; congr 1; push_cast; /-> ⊢ (↑(Q.ka (k0 + C.sk b)) * ∑ i, …) * ((starRingEnd ℂ) (y b) * (C.P b).f z) = (starRingEnd ℂ) (y b) * (↑(Q.ka (k0 + C.sk b)) * ((C.P b).f z * ∑ i, ↑(Ker (2 * K.a (k0 + C.sk b)) 0 0 (x i) z))) -/ ring
    rw [show _root_.GG (fun b => conj (y b)) (fun b => conj (y b)) = _root_.GG y y by ext; simp [_root_.GG]] at q
    --> q : HI (fun x => (Q.ka (k0 + k) * ∑ j ∈ range 4, (if j = 3 then -0.2 else 0.2 * ↑(j + 1)) * Gs (Q.X (k0 + k)) (fun d => (↑j - 1) * Q.w (k0 + k) d) x) * ⟪(cb C.na (fun b => kd (C.sk b) k • C.P b) fun b => (starRingEnd ℂ) (y b)).f x, (cb C.na (fun b => kd (C.sk b) k • C.P b) fun b => (starRingEnd ℂ) (y b)).f x⟫) (QF C.na (fun b c => kd (C.sk b) k * C.Gm b c) (_root_.GG y y))
    refine ((l.mul 2).sub q).le (HI.sum _ fun i _ => HI.sum _ fun j _ => Q.hwk ..) fun z => ?_
    --> z : Space  ⊢ (long)
    have e (j : ℕ) : Gs (Q.X (k0 + k)) (fun d => (j - 1) * Q.w (k0 + k) d) z = Q.u (k0 + k) z ^ j / Q.u (k0 + k) z := by rw [KW.u, Gs, Gs, ← Real.exp_nat_mul, ← Real.exp_sub]; congr 1; /-> ⊢ -((↑j - 1) * Q.w (k0 + k) 0 * (z.ofLp 0 - Q.X (k0 + k)) ^ 2 + (↑j - 1) * Q.w (k0 + k) 1 * z.ofLp 1 ^ 2 + (↑j - 1) * Q.w (k0 + k) 2 * z.ofLp 2 ^ 2) = ↑j * -(Q.w (k0 + k) 0 * (z.ofLp 0 - Q.X (k0 + k)) ^ 2 + Q.w (k0 + k) 1 * z.ofLp 1 ^ 2 + Q.w (k0 + k) 2 * z.ofLp 2 ^ 2) - -(Q.w (k0 + k) 0 * (z.ofLp 0 - Q.X (k0 + k)) ^ 2 + Q.w (k0 + k) 1 * z.ofLp 1 ^ 2 + Q.w (k0 + k) 2 * z.ofLp 2 ^ 2) -/ ring
    simp only [← mul_sum, ← sum_mul, e]; generalize (cb ..).f z = φ; generalize ∑ i, Ker _ 0 0 (x i) z = ρ
    --> φ : ℂ;  ρ : ℝ
    --> ⊢ 2 * (Q.ka (k0 + k) * ρ * φ.re) - (Q.ka (k0 + k) * ∑ x ∈ range 4, (if x = 3 then -0.2 else 0.2 * ↑(x + 1)) * (Q.u (k0 + k) z ^ x / Q.u (k0 + k) z)) * ⟪φ, φ⟫ ≤ Q.ka (k0 + k) * (1 - (1 - Q.u (k0 + k) z) ^ 5) * (ρ * ρ)
    have u1 := Q.u1 (k0 + k) z; have u0 : 0 < Q.u (k0 + k) z := Gs_pos ..
    --> u1 : 0 ≤ 1 - Q.u (k0 + k) z
    generalize Q.u _ z = u at *; generalize hν : ∑ j ∈ range 4, _ * (u ^ j / u) = ν
    --> u : ℝ;  e : ∀ (j : ℕ), Gs (Q.X (k0 + k)) (fun d => (↑j - 1) * Q.w (k0 + k) d) z = u ^ j / u
    --> u1 : 0 ≤ 1 - u;  u0 : 0 < u;  ν : ℝ
    --> hν : ∑ j ∈ range 4, (if j = 3 then -0.2 else 0.2 * ↑(j + 1)) * (u ^ j / u) = ν
    --> ⊢ 2 * (Q.ka (k0 + k) * ρ * φ.re) - Q.ka (k0 + k) * ν * ⟪φ, φ⟫ ≤ Q.ka (k0 + k) * (1 - (1 - u) ^ 5) * (ρ * ρ)
    have e : ν = 1 + (1 - u) ^ 3 / (5 * u) := by rw [← hν]; norm_num [sum_range_succ]; field_simp; /-> ⊢ 1 + u * 2 + u ^ 2 * 3 + -u ^ 3 = 5 * u + (1 - u) ^ 3 -/ ring
    have p : 0 < ν := by rw [e]; /-> ⊢ 0 < 1 + (1 - u) ^ 3 / (5 * u) -/ positivity
    have : 0 ≤ ν * (1 - (1 - u) ^ 5) - 1 := le_of_le_of_eq (b := (1 - u) ^ 3 * u ^ 2 * (1 + 3 * (1 - u) + (1 - u) ^ 2) / 5) (by positivity) (by rw [e]; field_simp; /-> ⊢ u ^ 3 * (1 - u) ^ 3 * (1 + (1 - u) * 3 + (1 - u) ^ 2) = (u * 5 + (1 - u) ^ 3) * (1 - (1 - u) ^ 5) - u * 5 -/ ring)
    refine le_of_mul_le_mul_left ?_ p; simp only [Complex.inner, Complex.mul_re, Complex.conj_re, Complex.conj_im]
    --> ⊢ ν * (2 * (Q.ka (k0 + k) * ρ * φ.re) - Q.ka (k0 + k) * ν * (φ.re * φ.re - φ.im * -φ.im)) ≤ ν * (Q.ka (k0 + k) * (1 - (1 - u) ^ 5) * (ρ * ρ))
    linarith [mul_nonneg (Q.ka0 (k0 + k)).le (add_nonneg (mul_nonneg this (sq_nonneg ρ)) (add_nonneg (sq_nonneg (ν * φ.re - ρ)) (sq_nonneg (ν * φ.im))))]
  unfold w; rw [sum_rot]; refine le_of_eq_of_le ?_ (sum_le_sum fun k _ => this k)
  --> ⊢ … = ∑ i ∈ range C.nk, (2 * ∑ b ∈ range C.na, kd (C.sk b) i * ⟪y b, ∑ i, C.A b (x i)⟫ - QF C.na (fun b c => kd (C.sk b) i * C.Gm b c) (_root_.GG y y))
  rw [sum_sub_distrib, ← mul_sum, sum_comm, ← QF_sum]; refine congrArg₂ _ (congrArg _ ?_) (QF_congr (fun b hb c _ => ?_) _)
  --> ⊢ … = ∑ y_1 ∈ range C.na, ∑ x_1 ∈ range C.nk, kd (C.sk y_1) x_1 * ⟪y y_1, ∑ i, C.A y_1 (x i)⟫
  · sc b; /-> b : ℕ;  hb : b < C.na  ⊢ ⟪y b, ∑ i, C.A b (x i)⟫ = ∑ x_1 ∈ range C.nk, kd (C.sk b) x_1 * ⟪y b, ∑ i, C.A b (x i)⟫ -/ rw [sum_kd (mem_range.2 (C.ok b hb).1)]
  --> b : ℕ;  hb : b < C.na;  c : ℕ;  x✝ : c < C.na
  --> ⊢ C.Gm b c = ∑ i ∈ range C.nk, kd (C.sk b) i * C.Gm b c
  · rw [sum_kd (mem_range.2 (C.ok b hb).1)]
theorem key' {N} (x : Fin N → Space) (r : ℝ) : 2 * r * ∑ i, pv C.nh C.fh (x i) + 2 * r ^ 2 * (C.cst + 12 * C.u0) + ∑ γ ∈ range C.ng, ‖∑ i, C.g γ (x i) - (r * C.cg γ : ℝ)‖ ^ 2 ≤ ∑ i, ∑ j, C.w (x i, x j) := by
  obtain ⟨t, ht⟩ : ∃ t : ℕ → ℂ, ∀ γ, ∑ i, C.g γ (x i) = t γ + (r * C.cg γ : ℝ) := ⟨_, fun _ => (sub_add_cancel ..).symm⟩
  have k := C.key x fun b => (r * C.la b : ℝ) + mv C.ng C.Ga t b
  --> k : 2 * ∑ b ∈ range C.na, ⟪↑(r * C.la b) + mv C.ng C.Ga t b, ∑ i, C.A b (x i)⟫ - QF C.na C.Gm (_root_.GG (fun b => ↑(r * C.la b) + mv C.ng C.Ga t b) fun b => ↑(r * C.la b) + mv C.ng C.Ga t b) ≤ ∑ i, ∑ j, C.w (x i, x j)
  have p := psd_vec C.pG t; simp only [C.GG_eq] at p; rw [QF_sub, QF_one, ← QF_mv] at p
  --> p : 0 ≤ ∑ p ∈ range C.ng, ⟪t p, t p⟫ - QF C.na C.Gm (_root_.GG (mv C.ng C.Ga t) (mv C.ng C.Ga t))
  have re (a : ℝ) (z : ℂ) : ⟪(a : ℂ), z⟫ = a * z.re ∧ ⟪z, (a : ℂ)⟫ = a * z.re := by simp [mul_comm]
  have e1 : ∑ b ∈ range C.na, ⟪mv C.ng C.Ga t b, ∑ i, C.A b (x i)⟫ = ∑ γ ∈ range C.ng, ⟪t γ, t γ⟫ + r * ∑ γ ∈ range C.ng, C.cg γ * (t γ).re := by
    rw [mv_ip, mul_sum, ← sum_add_distrib]; sc γ; rw [← mul_assoc, ← (re _ _).2, ← inner_add_right, ← ht]; simp only [smul_sum, g]; /-> γ : ℕ;  hγ : γ < C.ng  ⊢ ⟪t γ, ∑ x_1 ∈ range C.na, ∑ x_2, C.Ga γ x_1 • C.A x_1 (x x_2)⟫ = ⟪t γ, ∑ i, ∑ b ∈ range C.na, C.Ga γ b • C.A b (x i)⟫ -/ rw [sum_comm]
  have e2 : ∑ b ∈ range C.na, ⟪((r * C.la b : ℝ) : ℂ), ∑ i, C.A b (x i)⟫ = r * ∑ i, pv C.nh C.fh (x i) := by
    rw [C.na_eq, sum_range_add, sum_eq_zero fun b h => by simp [C.la_eq, mem_range.1 h], zero_add]; simp only [inner_sum, pv, mul_sum]; rw [sum_comm]; sc i h
    --> i : Fin N;  hi : i ∈ univ;  h : ℕ;  hh : h < C.nh
    --> ⊢ ⟪↑(r * C.la (C.nb + h)), C.A (C.nb + h) (x i)⟫ = r * (C.fh h 3 * Gs (C.fh h 4) (C.fh h) (x i))
    rw [(re _ _).1, (C.hA ..).re.eq ((gconv (fun d => (C.a0 (C.nb + h) d).le) (mul_pos two_pos (K.a_pos (k0 + C.sk (C.nb + h)))) (C.X (C.nb + h)) (x i)).mul (Q.ka (k0 + C.sk (C.nb + h)))) fun z => ?_]
    --> ⊢ r * C.la (C.nb + h) * (Q.ka (k0 + C.sk (C.nb + h)) * ((∏ d ∈ range 3, √(Real.pi / (C.a (C.nb + h) d + 2 * K.a (k0 + C.sk (C.nb + h))))) * Gs (C.X (C.nb + h)) (fun d => C.a (C.nb + h) d * (2 * K.a (k0 + C.sk (C.nb + h))) / (C.a (C.nb + h) d + 2 * K.a (k0 + C.sk (C.nb + h)))) (x i))) = …
    · simp [C.la_eq, Gs, C.fh_eq]; ring
    --> z : Space
    --> ⊢ (↑(Q.ka (k0 + C.sk (C.nb + h))) * ((C.P (C.nb + h)).f z * ↑(Ker (2 * K.a (k0 + C.sk (C.nb + h))) 0 0 (x i) z))).re = Q.ka (k0 + C.sk (C.nb + h)) * (Gs (C.X (C.nb + h)) (C.a (C.nb + h)) z * Ker (2 * K.a (k0 + C.sk (C.nb + h))) 0 0 (x i) z)
    · rw [show (C.P (C.nb + h)).f z = Gs (C.X (C.nb + h)) (C.a (C.nb + h)) z by simp [P_f, C.zr.1 h hh, At, g1, Gs_gs, gs, nul]]; /-> ⊢ (↑(Q.ka (k0 + C.sk (C.nb + h))) * (↑(Gs (C.X (C.nb + h)) (C.a (C.nb + h)) z) * …)).re = … -/ simp
  have e3 : QF C.na C.Gm (_root_.GG (fun b => (r * C.la b : ℝ) + mv C.ng C.Ga t b) fun b => (r * C.la b : ℝ) + mv C.ng C.Ga t b) =
      r ^ 2 * ∑ b ∈ range C.na, ∑ c ∈ range C.na, C.Gm b c * (C.la b * C.la c) + 2 * r * ∑ b ∈ range C.na, (mv C.ng C.Ga t b).re * C.Gl b + QF C.na C.Gm (_root_.GG (mv C.ng C.Ga t) (mv C.ng C.Ga t)) := by
    simp only [QF, C.Gl_eq, mul_sum, ← sum_add_distrib]; refine sum_symm fun b _ c _ => ?_
    --> b : ℕ;  x✝¹ : b ∈ range C.na;  c : ℕ;  x✝ : c ∈ range C.na  ⊢ (long)
    simp only [_root_.GG, inner_add_left, inner_add_right, re, Complex.add_re, Complex.ofReal_re]; ring
  have e4 : ∑ b ∈ range C.na, (mv C.ng C.Ga t b).re * C.Gl b = ∑ γ ∈ range C.ng, C.cg γ * (t γ).re := by
    simp only [mv, Complex.re_sum, Complex.smul_re, smul_eq_mul, C.cg_eq, sum_mul]; rw [sum_comm]; /-> ⊢ ∑ y ∈ range C.ng, ∑ x ∈ range C.na, C.Ga y x * (t y).re * C.Gl x = ∑ x ∈ range C.ng, ∑ i ∈ range C.na, C.Ga x i * C.Gl i * (t x).re -/ sring
  rw [e3, e4] at k; simp only [inner_add_left, sum_add_distrib, e1, e2] at k; simp only [ht, add_sub_cancel_right, ← real_inner_self_eq_norm_sq, C.cst_eq]; linarith
theorem w_xx (x) : C.w (x, x) = pv C.n5 C.f5 x + C.u0 := by
  simp only [w, KW.wk, Ker_zero, show mid (x, x) = x by unfold mid; module, sub_self, norm_zero, zero_pow two_ne_zero, mul_zero, Real.exp_zero, one_mul]
  --> ⊢ ∑ k ∈ range C.nk, pv 5 (Q.sp (k0 + k)) x = pv C.n5 C.f5 x + C.u0
  rw [C.nk_eq, sum_range_add, C.u0_eq, C.n5_eq]; congr 1
  --> ⊢ ∑ x_1 ∈ range C.nkw, pv 5 (Q.sp (k0 + x_1)) x = pv (C.nkw * 5) C.f5 x
  · simp only [pv_gv, funext (C.f5_eq _)]; /-> ⊢ ∑ x_1 ∈ range C.nkw, ∑ t ∈ range 5, gv (Q.sp (k0 + x_1) t) x = ∑ x_1 ∈ range (C.nkw * 5), gv (Q.sp (k0 + x_1 / 5) (x_1 % 5)) x -/ exact (sum_div_mod _ _ fun k h => gv (Q.sp (k0 + k) h) x).symm
  --> ⊢ ∑ x_1 ∈ range C.nku, pv 5 (Q.sp (k0 + (C.nkw + x_1))) x = ∑ k ∈ range C.nku, ∑ h ∈ range 5, Q.sp (k0 + (C.nkw + k)) h 3
  · unfold pv; sc k h; /-> k : ℕ;  hk : k < C.nku;  h : ℕ;  hh : h < 5  ⊢ Q.sp (k0 + (C.nkw + k)) h 3 * Gs (Q.sp (k0 + (C.nkw + k)) h 4) (Q.sp (k0 + (C.nkw + k)) h) x = Q.sp (k0 + (C.nkw + k)) h 3 -/ simp [Gs, Q.sp_eq _ _ 0, Q.sp_eq _ _ 1, Q.sp_eq _ _ 2, C.zr.2 k hk]
theorem g_le (x) : ∑ γ ∈ range C.ng, ‖C.g γ x‖ ^ 2 ≤ pv C.W.n C.W.f x := by simpa [C.W.val, w_xx, pv_sc C.fu_eq] using C.key' (N := 1) (fun _ => x) 0
theorem W0 (t) {d} (h : d < 3) : 0 ≤ C.W.f t d := by rw [C.W.f_eq, C.f5_eq]; split_ifs; /-> h✝ : t < C.n5  ⊢ 0 ≤ Q.sp (k0 + t / 5) (t % 5) d -/ exacts [Q.sp0 _ _ h, by simp [C.fu_eq, one, h.ne]]
theorem U_bc : BC (pv C.U.n C.U.f) := pv_bc fun t _ d h => by
  --> ⊢ 0 ≤ C.U.f t d
  simp only [C.U.f_eq, C.fh_eq, C.fs_eq, if_pos h, if_neg h.ne, C.f5_eq]; split_ifs; swap; /-> h✝ : ¬t < C.nh  ⊢ 0 ≤ Q.sp (k0 + (t - C.nh) / 5) ((t - C.nh) % 5) d -/ · exact Q.sp0 _ _ h
  --> h✝ : t < C.nh
  --> ⊢ 0 ≤ C.a (C.nb + t) d * (2 * K.a (k0 + C.sk (C.nb + t))) / (C.a (C.nb + t) d + 2 * K.a (k0 + C.sk (C.nb + t)))
  have := C.a0 (C.nb + t) d; have := K.a_pos (k0 + C.sk (C.nb + t)); /-> this✝ : 0 < C.a (C.nb + t) d;  this : 0 < K.a (k0 + C.sk (C.nb + t)) -/ positivity
theorem w_bc : BC C.w := BC.sum _ fun _ _ => Q.wk_bc _
theorem main {Ψ} (S : St Ψ) (n) (σ : ℕ → ℕ) (e : ℕ → DS) (x : ℕ → ℕ → ℕ → ℝ) (hx : ∀ γ m j, x γ j m = -(-1) ^ C.sp γ * x γ m j) :
    C.cst + E1 Ψ (pv C.U.n C.U.f) + ∑ γ ∈ range C.ng, (QF n (x γ) (fun m j => ⟪an (σ j) (e j) Ψ, an (σ m) (DS.mul (C.g_bd γ).1 (e m)) Ψ⟫) -
      ‖∑ m ∈ range n, ∑ j ∈ range n, x γ m j • cr (σ m) (e m) (an (σ j) (e j) Ψ)‖ ^ 2 / 2) ≤ E2 Ψ C.w := by
  obtain ⟨Z, hZ⟩ : ∃ Z : ℕ → Fk, ∀ γ, Z γ = Fk.dG (C.g_bd γ).2 Ψ + (-C.cg γ) • Ψ := ⟨_, fun _ => rfl⟩
  have r (γ n v) : (Z γ).r n v = (∑ i, C.g γ (v i).1 - C.cg γ) * Ψ.r n v := by
    rw [hZ]; change (Fk.dG (C.g_bd γ).2 Ψ).r n v + (-C.cg γ : ℝ) * Ψ.r n v = _; rw [Fk.r_dG]; push_cast; /-> ⊢ (∑ i, C.g γ (v i).1) * Ψ.r n v + -↑(C.cg γ) * Ψ.r n v = (∑ i, C.g γ (v i).1 - ↑(C.cg γ)) * Ψ.r n v -/ ring
  have := (((S.zero.mul C.cst).add (S.one C.U_bc)).add ((HI.sum (range C.ng) fun γ _ => Lvl.sq (n := 24) (b := Z γ) fun m h v => by rw [r, S.lvl m h, mul_zero]).mul 2⁻¹)).le (S.two C.w_bc) fun v => by
    --> v : Fin 24 → Sp
    --> ⊢ C.cst * ‖Ψ.r 24 v‖ ^ 2 + (∑ i, pv C.U.n C.U.f (v i).1) * ‖Ψ.r 24 v‖ ^ 2 + 2⁻¹ * ∑ i ∈ range C.ng, ‖(Z i).r 24 v‖ ^ 2 ≤ (∑ i, ∑ j < i, C.w ((v i).1, (v j).1)) * ‖Ψ.r 24 v‖ ^ 2
    have := C.key' (fun i => (v i).1) 1
    --> this : 2 * 1 * ∑ i, pv C.nh C.fh (v i).1 + 2 * 1 ^ 2 * (C.cst + 12 * C.u0) + ∑ γ ∈ range C.ng, ‖∑ i, C.g γ (v i).1 - ↑(1 * C.cg γ)‖ ^ 2 ≤ ∑ i, ∑ j, C.w ((v i).1, (v j).1)
    simp only [r, norm_mul, mul_pow, ← sum_mul]; rw [sum_Iio _ fun i j => by simp only [w, KW.wk, mid, Ker_symm _ _ _ (v i).1, add_comm (v i).1]]
    --> ⊢ … + 2⁻¹ * ((∑ i ∈ range C.ng, ‖∑ i_1, C.g i (v i_1).1 - ↑(C.cg i)‖ ^ 2) * ‖Ψ.r 24 v‖ ^ 2) ≤ (∑ i, ∑ j, C.w ((v i).1, (v j).1) - ∑ i, C.w ((v i).1, (v i).1)) / 2 * ‖Ψ.r 24 v‖ ^ 2
    simp only [w_xx, C.U.val, pv_sc C.fs_eq, sum_add_distrib, ← mul_sum, one_mul, sum_const, card_fin, nsmul_eq_mul, Nat.cast_ofNat] at this ⊢
    --> this : … + ∑ x ∈ range C.ng, ‖∑ i, C.g x (v i).1 - ↑(C.cg x)‖ ^ 2 ≤ ∑ i, ∑ j, C.w ((v i).1, (v j).1)
    --> ⊢ C.cst * ‖Ψ.r 24 v‖ ^ 2 + (∑ x, pv C.nh C.fh (v x).1 + -0.5 * ∑ i, pv C.n5 C.f5 (v i).1) * ‖Ψ.r 24 v‖ ^ 2 + … ≤ (∑ i, ∑ j, C.w ((v i).1, (v j).1) - (∑ i, pv C.n5 C.f5 (v i).1 + 24 * C.u0)) / 2 * ‖Ψ.r 24 v‖ ^ 2
    linear_combination mul_le_mul_of_nonneg_right this (sq_nonneg ‖Ψ.r 24 v‖) / 2
  --> this : C.cst * ↑(Nat.factorial 24) + ↑(Nat.factorial 24) * E1 Ψ (pv C.U.n C.U.f) + 2⁻¹ * ∑ i ∈ range C.ng, ↑(Nat.factorial 24) * ‖Z i‖ ^ 2 ≤ ↑(Nat.factorial 24) * E2 Ψ C.w
  refine le_trans (b := C.cst + E1 Ψ (pv C.U.n C.U.f) + ∑ γ ∈ range C.ng, 2⁻¹ * ‖Z γ‖ ^ 2) (add_le_add le_rfl ?_) (le_of_mul_le_mul_left (by rw [← mul_sum] at this ⊢; linarith) (Nat.cast_pos.2 (Nat.factorial_pos 24))); sc γ
  --> γ : ℕ;  hγ : γ < C.ng  ⊢ … - … ≤ 2⁻¹ * ‖Z γ‖ ^ 2
  have cj := C.g_cj hγ; have ss : ((-1 : ℝ) ^ C.sp γ) ^ 2 = 1 := by rw [pow_right_comm]; /-> cj : ∀ (x : Space), (starRingEnd ℂ) (C.g γ x) = ↑((-1) ^ C.sp γ) * C.g γ x  ⊢ ((-1) ^ 2) ^ C.sp γ = 1 -/ simp
  --> cj : ∀ (x : Space), (starRingEnd ℂ) (C.g γ x) = ↑((-1) ^ C.sp γ) * C.g γ x
  have cz : (-1 : ℝ) ^ C.sp γ * C.cg γ = C.cg γ := by rcases C.cz γ hγ with h | h <;> simp [h]
  specialize hx γ; generalize (-1 : ℝ) ^ C.sp γ = s at *
  --> s : ℝ;  hx : ∀ (m j : ℕ), x γ j m = -s * x γ m j
  --> cj : ∀ (x : Space), (starRingEnd ℂ) (C.g γ x) = ↑s * C.g γ x;  ss : s ^ 2 = 1
  --> cz : s * C.cg γ = C.cg γ
  have q := sq_nonneg ‖s • ∑ m ∈ range n, ∑ j ∈ range n, x γ m j • cr (σ m) (e m) (an (σ j) (e j) Ψ) - Z γ‖
  --> q : 0 ≤ ‖s • ∑ m ∈ range n, ∑ j ∈ range n, x γ m j • (cr (σ m) (e m)) (((an (σ j)) (e j)) Ψ) - Z γ‖ ^ 2
  rw [norm_sub_sq_real, norm_smul, mul_pow, Real.norm_eq_abs, sq_abs, ss, show ⟪s • _, Z γ⟫ = QF n (x γ) fun m j => ⟪an (σ j) (e j) Ψ, an (σ m) (DS.mul (C.g_bd γ).1 (e m)) Ψ⟫ from ?_] at q; /-> q : 0 ≤ (1 * ‖…‖ ^ 2 - 2 * QF n (x γ) fun m j => ⟪((an (σ j)) (e j)) Ψ, ((an (σ m)) ((DS.mul ⋯) (e m))) Ψ⟫) + ‖Z γ‖ ^ 2 -/ · linarith
  --> q : 0 ≤ 1 * ‖…‖ ^ 2 - 2 * ⟪s • ∑ m ∈ range n, ∑ j ∈ range n, x γ m j • (cr (σ m) (e m)) (((an (σ j)) (e j)) Ψ), Z γ⟫ + ‖Z γ‖ ^ 2
  --> ⊢ ⟪s • …, Z γ⟫ = QF n (x γ) fun m j => ⟪((an (σ j)) (e j)) Ψ, ((an (σ m)) ((DS.mul ⋯) (e m))) Ψ⟫
  have a (σ f) : an σ f (Fk.dG (C.g_bd γ).2 Ψ) = an σ (s • DS.mul (C.g_bd γ).1 f) Ψ + Fk.dG (C.g_bd γ).2 (an σ f Ψ) :=
    Fk.ann_dG (lf_bd σ f) (C.g_bd γ).2 (lf_bd σ (s • DS.mul (C.g_bd γ).1 f)) (fun x => by unfold lf; split_ifs <;> simp [cj, mul_assoc]) _
  simp only [real_inner_smul_left, sum_inner, mul_sum, cr_adj]; refine sum_symm fun m _ j _ => ?_
  --> m : ℕ;  x✝¹ : m ∈ range n;  j : ℕ;  x✝ : j ∈ range n
  --> ⊢ s * (x γ m j * ⟪((an (σ j)) (e j)) Ψ, ((an (σ m)) (e m)) (Z γ)⟫) + s * (x γ j m * ⟪((an (σ m)) (e m)) Ψ, ((an (σ j)) (e j)) (Z γ)⟫) = x γ m j * (fun m j => …) m j + x γ j m * (fun m j => ⟪((an (σ j)) (e j)) Ψ, ((an (σ m)) ((DS.mul ⋯) (e m))) Ψ⟫) j m
  simp only [hZ, map_add, map_smul, a, LinearMap.smul_apply, inner_add_right, real_inner_smul_right, hx m j]
  have d := Fk.dG_adj (C.g_bd γ).2 (fun x => cj x.1) (an (σ m) (e m) Ψ) (an (σ j) (e j) Ψ); rw [real_inner_comm] at d
  --> d : ⟪((an (σ j)) (e j)) Ψ, (Fk.dG ⋯) (((an (σ m)) (e m)) Ψ)⟫ = s * ⟪((an (σ m)) (e m)) Ψ, (Fk.dG ⋯) (((an (σ j)) (e j)) Ψ)⟫
  --> ⊢ (long)
  rw [d, real_inner_comm (an (σ j) (e j) Ψ) (an (σ m) (e m) Ψ)]
  linear_combination x γ m j * (⟪an (σ j) (e j) Ψ, an (σ m) (DS.mul (C.g_bd γ).1 (e m)) Ψ⟫ - s * ⟪an (σ m) (e m) Ψ, an (σ j) (DS.mul (C.g_bd γ).1 (e j)) Ψ⟫) * ss + s * x γ m j * ⟪an (σ j) (e j) Ψ, an (σ m) (e m) Ψ⟫ * cz
end Cls
end

end
/-! ## Gl -/
section
open MeasureTheory Finset Numerics
open scoped ComplexConjugate RealInnerProductSpace
noncomputable section
theorem HI.fub {f : Space × Space → ℂ} {g : Space → ℂ} {v} (h : HI f v) (k : ∀ x, HI (fun y => f (x, y)) (g x)) : HI g v :=
  HI.cg ⟨h.1.integral_prod_left, (integral_prod f h.1).symm.trans h.2⟩ (fun x => (k x).2.symm) rfl
namespace Gl
variable {O : Ovl} {m : Modes O} {W : Win O m} {K : Kern} {Q : KW K} {k0 no : ℕ} {C : Cls K Q k0} {B : Bb no m.B.nv C.ng C.sp} (G : Gl O m W K Q k0 C no B)
theorem he1 {p q} (h : ∀ d < 3, W.w d < pa (psh p) (psh q) d) (b) : HI (fun x => conj (Pr p x) * Pr q x * W.ω x * C.A b x) (G.e1 2 p b q * G.e1 1 p b q * G.e1 0 p b q : ℝ) := by
  have i (i j k : ℕ) := ((At_int2 (a := fun d => pa (psh p) (psh q) d + -W.w d) (a' := C.a b) (al := 2 * K.a (k0 + C.sk b)) (be := 0) (fun d hd => by
    --> i j k d : ℕ;  hd : d < 3  ⊢ Conv (pa (psh p) (psh q) d + -W.w d) (C.a b d) (2 * K.a (k0 + C.sk b)) 0
    have := C.a0 b d; have := K.a_pos (k0 + C.sk b); have : 0 < pa (psh p) (psh q) d + -W.w d := by linarith [h d hd]
    constructor <;> positivity) (shX (psh p)) (fun d => pb (psh p) (psh q) d + cen (2 * -W.w 0 * (W.X - shX (psh p))) d) i j k (C.X b) nul (C.n b 0) (C.n b 1) (C.n b 2) 0).mul
      (Q.ka (k0 + C.sk b) * Real.exp (W.w 0 * (shX (psh p) - W.X) ^ 2))).fub fun x => ((C.hA b x).mul (At (shX (psh p)) (pa (psh p) (psh q)) (pb (psh p) (psh q)) i j k x * W.ω x)).cg
        (fun y => by rw [Win.ω, At_Gs, neg_neg, C.P_f]; dsimp only; ring) rfl
  refine ((HI.sum (Ico (klo (psh p) (psh q) (pw q 0)) (pw q 0 + 1)) fun l _ => (i (pw p 0 + l) (pw p 1 + pw q 1) (pw p 2 + pw q 2)).mul (bx (psh p) (psh q) (pw q 0) l)).mul ((-1) ^ pw p 1)).cg (fun x => ?_) ?_
  --> x : Space
  --> ⊢ … = (-1) ^ pw p 1 * ∑ i ∈ Ico (klo (psh p) (psh q) (pw q 0)) (pw q 0 + 1), ↑(bx (psh p) (psh q) (pw q 0) i) * (At (shX (psh p)) (pa (psh p) (psh q)) (pb (psh p) (psh q)) (pw p 0 + i) (pw p 1 + pw q 1) (pw p 2 + pw q 2) x * ↑(W.ω x) * C.A b x)
  · simp only [Pr, Pm_pair]; /-> ⊢ ((-1) ^ pw p 1 * ∑ l ∈ …, ↑(bx (psh p) (psh q) (pw q 0) l) * At (shX (psh p)) (pa (psh p) (psh q)) (pb (psh p) (psh q)) (pw p 0 + l) (pw p 1 + pw q 1) (pw p 2 + pw q 2) x) * ↑(W.ω x) * C.A b x = (-1) ^ pw p 1 * ∑ i ∈ Ico (klo (psh p) (psh q) (pw q 0)) (pw q 0 + 1), … -/ simp only [mul_assoc, sum_mul]
  · simp only [G.e1_eq, sn_eq, nul, Nat.reduceEqDiff, if_true, if_false]; push_cast; simp only [mul_sum]; sring
theorem htri {p q b} (hg : C.ng ≠ 0) (hp : p < W.np) (hq : q < m.np) (hb : b < C.na) : HI (fun x => conj ((W.u p).f x) * Pr (m.gp q) x * W.ω x * C.A b x) (G.tri p b q : ℂ) := by
  have e (d) (hd : d < 3) : G.t1 d (G.fp (W.mp p) d) (G.fa b d) (G.fp q d) = G.e1 d (m.gp (W.mp p)) b (m.gp q) := by
    simp only [G.t1_eq, G.e1_eq, C.a_eq, G.hp _ (W.ok p hp).1 d hd, G.hp q hq d hd, G.hb b hb d hd]
  rw [G.tri_eq, e 0 (by omega), e 1 (by omega), e 2 (by omega)]
  --> ⊢ HI … ↑(G.e1 2 (m.gp (W.mp p)) b (m.gp q) * G.e1 1 (m.gp (W.mp p)) b (m.gp q) * G.e1 0 (m.gp (W.mp p)) b (m.gp q))
  exact G.he1 (fun d hd => (G.wk p hp q hq d hd).resolve_left hg) b
def H (p g r : ℕ) : ℝ := ∑ b ∈ range C.na, C.Ga g b * ∑ q ∈ range m.np, m.B.O r q * G.tri p b q
theorem hH {p g r} (hp : p < W.np) (hg : g < C.ng) (hr : r < m.B.nv) : ME W.ω (W.u p) (DS.mul (C.g_bd g).1 (m.e r)) (G.H p g r) := by
  refine (HI.sum (range C.na) fun b hb => (HI.sum (range m.np) fun q hq => (G.htri (by omega) hp (mem_range.1 hq) (mem_range.1 hb)).mul (m.B.O r q)).mul (C.Ga g b)).cg (fun x => ?_) (by simp [H])
  --> x : Space
  --> ⊢ (starRingEnd ℂ) ((W.u p).f x) * ((DS.mul ⋯) (m.e r)).f x * ↑(W.ω x) = ∑ i ∈ range C.na, ↑(C.Ga g i) * ∑ i_1 ∈ range m.np, ↑(m.B.O r i_1) * ((starRingEnd ℂ) ((W.u p).f x) * Pr (m.gp i_1) x * ↑(W.ω x) * C.A i x)
  rw [DS.f_mul, Cls.g, sum_mul, mul_sum, sum_mul]; sc b
  --> b : ℕ;  hb : b < C.na
  --> ⊢ (starRingEnd ℂ) ((W.u p).f x) * (C.Ga g b • C.A b x * (m.e r).f x) * ↑(W.ω x) = ↑(C.Ga g b) * ∑ i ∈ range m.np, ↑(m.B.O r i) * ((starRingEnd ℂ) ((W.u p).f x) * Pr (m.gp i) x * ↑(W.ω x) * C.A b x)
  simp only [Modes.e, m.B.full _ hr, DS.f_sum, DS.f_rsmul, PrD_f, mul_sum, sum_mul, Complex.real_smul]; /-> ⊢ ∑ i ∈ range m.np, (starRingEnd ℂ) ((W.u p).f x) * (↑(C.Ga g b) * C.A b x * (↑(m.B.O r i) * Pr (m.gp i) x)) * ↑(W.ω x) = ∑ i ∈ range m.np, ↑(C.Ga g b) * (↑(m.B.O r i) * …) -/ sring
theorem hcp {p j} (hp : p < W.np) (hj : j < m.B.nv) : G.cp p j = ∑ g ∈ range C.ng, ∑ r ∈ range m.B.nv, B.xx g r j * G.H p g r := by
  have z {b} (hb : b < C.na) {l u} {f : ℕ → ℝ} (k : ∀ q < m.np, (l ≤ q ∧ q < u) ∨ f q = 0) : ∑ q ∈ Ico (max (G.qr p b 0) l) (min (G.qr p b 1) u), G.tri p b q * f q = ∑ q ∈ range m.np, f q * G.tri p b q := by
    rw [sum_rng ((min_le_left ..).trans (G.tz p hp b hb).1)]; /-> ⊢ ∑ i ∈ range m.np, G.tri p b i * f i = ∑ q ∈ range m.np, f q * G.tri p b q -/ · sring
    --> ⊢ ∀ i < m.np, ¬(max (G.qr p b 0) l ≤ i ∧ i < min (G.qr p b 1) u) → G.tri p b i * f i = 0
    intro q hq n; rcases k q hq with k | k; swap; /-> q : ℕ;  hq : q < m.np;  n : ¬(max (G.qr p b 0) l ≤ q ∧ q < min (G.qr p b 1) u);  k : f q = 0  ⊢ G.tri p b q * f q = 0 -/ · simp [k]
    --> q : ℕ;  hq : q < m.np;  n : ¬(max (G.qr p b 0) l ≤ q ∧ q < min (G.qr p b 1) u);  k : l ≤ q ∧ q < u
    --> ⊢ G.tri p b q * f q = 0
    rw [((G.tz p hp b hb).2 q hq).resolve_left (by omega), zero_mul]
  rw [B.xs2 G.ok.2.1 hj, G.cp_eq]; congr 1
  --> ⊢ (if j < no then ∑ b ∈ range C.na, G.H2 p j b else 0) = if j < no then ∑ g ∈ range C.ng, sn (C.sp g) (∑ a ∈ Ico (B.xl g j) (B.xu g j), B.et g j a * G.H p g a) else 0
  · split_ifs with l; swap; /-> l : ¬j < no  ⊢ 0 = 0 -/ · rfl
    --> l : j < no  ⊢ ∑ b ∈ range C.na, G.H2 p j b = …
    simp only [sn_eq, H, mul_sum]; rw [← sum_22']; sc b
    --> b : ℕ;  hb : b < C.na
    --> ⊢ G.H2 p j b = ∑ b_1 ∈ range m.np, ∑ c ∈ range C.ng, ∑ d ∈ Ico (B.xl c j) (B.xu c j), (-1) ^ C.sp c * (B.et c j d * (C.Ga c b * (m.B.O d b_1 * G.tri p b b_1)))
    rw [G.H2_eq]; dsimp only; rw [z hb (G.yz j l b hb)]; sc q
    --> q : ℕ;  hq : q < m.np
    --> ⊢ G.Y j b q * G.tri p b q = ∑ c ∈ range C.ng, ∑ d ∈ Ico (B.xl c j) (B.xu c j), (-1) ^ C.sp c * (B.et c j d * (C.Ga c b * (m.B.O d q * G.tri p b q)))
    rw [G.Y_eq, sum_rng (min_le_right ..) fun g hg k => by rw [(G.gz g hg b hb).resolve_left (by omega), zero_mul]]
    --> ⊢ (∑ i ∈ range C.ng, C.Ga i b * G.Y0 j q i) * G.tri p b q = …
    simp only [G.Y0_eq, sn_eq, mul_sum, sum_mul]; /-> ⊢ ∑ x ∈ range C.ng, ∑ i ∈ Ico (B.xl x j) (B.xu x j), C.Ga x b * ((-1) ^ C.sp x * (B.et x j i * m.B.O i q)) * G.tri p b q = … -/ sring
  --> ⊢ ∑ i ∈ range no, ∑ g ∈ Ico (B.el i j) (B.eh i j), B.et g i j * G.H1 p i g = ∑ i ∈ range no, ∑ g ∈ Ico (B.el i j) (B.eh i j), B.et g i j * G.H p g i
  · sc i g; have hg := (mem_Ico.1 hg).2.trans_le (B.ok.2 i hi j hj); congr 1
    --> i : ℕ;  hi : i < no;  g : ℕ;  hg✝ : g ∈ Ico (B.el i j) (B.eh i j);  hg : g < C.ng
    --> ⊢ G.H1 p i g = G.H p g i
    rw [G.H1_eq, sum_rng (min_le_right ..) fun b hb k => by rw [(G.gz g hg b hb).resolve_left (by omega), zero_mul], H]; sc b
    --> b : ℕ;  hb : b < C.na  ⊢ C.Ga g b * G.H0 p i b = C.Ga g b * ∑ q ∈ range m.np, m.B.O i q * G.tri p b q
    rw [G.H0_eq]; dsimp only; /-> ⊢ C.Ga g b * ∑ q ∈ Ico (max (G.qr p b 0) (m.B.lo i)) (min (G.qr p b 1) (m.B.hi i)), G.tri p b q * m.B.O i q = … -/ rw [z hb fun q _ => or_iff_not_imp_left.2 fun k => by rw [m.B.O_eq, if_neg k]]
theorem hW {r s} (hg : C.ng ≠ 0) (hr : r < m.B.nv) (hs : s < m.B.nv) : ME G.P.V (m.e r) (m.e s) (G.Wm r s) := by
  simp only [G.Wm_eq, G.W1_eq, G.W0_eq]
  --> ⊢ ME G.P.V (m.e r) (m.e s) (∑ x ∈ Ico (m.B.lo r) (m.B.hi r), m.B.O r x * ∑ x_1 ∈ Ico (m.B.lo s) (m.B.hi s), m.B.O s x_1 * G.P.e (m.gp x) (m.gp x_1))
  refine ME.l _ _ fun p hp => ME.r _ _ fun q hq => G.P.he fun u hu d hd => ?_
  --> p : ℕ;  hp : p ∈ Ico (m.B.lo r) (m.B.hi r);  q : ℕ;  hq : q ∈ Ico (m.B.lo s) (m.B.hi s);  u : ℕ
  --> hu : u < G.nW;  d : ℕ;  hd : d < 3
  --> ⊢ 0 < ex (psh (m.gp p)) d + ex (psh (m.gp q)) d + C.W.f u d + one u d + W.om u d
  simp only [W.om_eq, if_pos hd, one, if_neg hd.ne]
  --> ⊢ 0 < ex (psh (m.gp p)) d + ex (psh (m.gp q)) d + C.W.f u d + 0 + -W.w d
  have := (G.wl p (m.B.lt hr hp) q (m.B.lt hs hq) u hu d hd).resolve_left hg; rw [pa] at this; /-> this : W.w d < ex (psh (m.gp p)) d + ex (psh (m.gp q)) d + C.W.f u d -/ linarith
theorem main {Ψ} (S : St Ψ) : QF m.B.nv G.M (G1 m.a Ψ) - G.lam * W.Sw Ψ ≤
    ∑ γ ∈ range C.ng, QF m.B.nv (B.xx γ) fun r j => ⟪an (m.B.sp j) (m.e j) Ψ, an (m.B.sp r) (DS.mul (C.g_bd γ).1 (m.e r)) Ψ⟫ := by
  obtain ⟨f, hf⟩ : ∃ f : ℕ → ℕ → DS, ∀ g j, f g j = ∑ r ∈ range m.B.nv, B.xx g r j • m.e r := ⟨_, fun _ _ => rfl⟩
  obtain ⟨F, hF, FF⟩ : ∃ F : ℕ → ℕ → ℕ → ℝ, (∀ g < C.ng, ∀ j < m.B.nv, ∀ l, ME G.P.V (f g j) (f g l) (F g j l)) ∧ ∀ j < m.B.nv, ∀ l < m.B.nv, G.FF j l = ∑ g ∈ range C.ng, F g j l := by
    refine ⟨fun g j l => ∑ r ∈ range m.B.nv, B.xx g r j * G.WY g r l, fun g hg j hj l => ?_, fun j hj l _ => by rw [G.FF_eq, B.xs2 G.ok.2.1 hj]⟩
    --> g : ℕ;  hg : g < C.ng;  j : ℕ;  hj : j < m.B.nv;  l : ℕ
    --> ⊢ ME G.P.V (f g j) (f g l) ((fun g j l => ∑ r ∈ range m.B.nv, B.xx g r j * G.WY g r l) g j l)
    rw [hf, hf]; refine ME.l _ _ fun r hr => ?_
    --> r : ℕ;  hr : r ∈ range m.B.nv
    --> ⊢ ME G.P.V (m.e r) (∑ r ∈ range m.B.nv, B.xx g r l • m.e r) (G.WY g r l)
    rw [G.WY_eq, G.WX_eq, ← B.xs G.ok.2.1 hg]; /-> ⊢ ME G.P.V (m.e r) (∑ r ∈ range m.B.nv, B.xx g r l • m.e r) (∑ r_1 ∈ range m.B.nv, B.xx g r_1 l * G.Wm r r_1) -/ exact ME.r _ _ fun s hs => G.hW (by omega) (mem_range.1 hr) (mem_range.1 hs)
  have M : G.M = fun r j => kd (m.B.sp r) (m.B.sp j) * (∑ k ∈ Ico (W.kl r) (W.ku r), W.T r k * G.c j k - (4 * G.lam)⁻¹ * if r < j then 0 else (2 - kd r j) * (G.FF r j - ∑ k ∈ range W.B.nv, G.c r k * G.c j k)) := by
    ext r j; rw [G.M_eq]; by_cases e : m.B.sp r = m.B.sp j
    --> r j : ℕ;  e : m.B.sp r = m.B.sp j
    --> ⊢ (if m.B.sp r = m.B.sp j then … - (if r < j then 0 else …) / (4 * G.lam) else 0) = kd (m.B.sp r) (m.B.sp j) * (∑ k ∈ Ico (W.kl r) (W.ku r), W.T r k * G.c j k - (4 * G.lam)⁻¹ * if r < j then 0 else (2 - kd r j) * (G.FF r j - ∑ k ∈ range W.B.nv, G.c r k * G.c j k))
    · rw [if_pos e, e, kd_self]; /-> ⊢ ∑ k ∈ Ico (W.kl r) (W.ku r), W.T r k * G.c j k - (if r < j then 0 else (2 - kd r j) * (G.FF r j - ∑ k ∈ range W.B.nv, G.c r k * G.c j k)) / (4 * G.lam) = 1 * (∑ k ∈ Ico (W.kl r) (W.ku r), W.T r k * G.c j k - (4 * G.lam)⁻¹ * if r < j then 0 else (2 - kd r j) * (G.FF r j - ∑ k ∈ range W.B.nv, G.c r k * G.c j k)) -/ ring
    --> r j : ℕ;  e : ¬m.B.sp r = m.B.sp j
    --> ⊢ (if m.B.sp r = m.B.sp j then … - (if r < j then 0 else …) / (4 * G.lam) else 0) = kd (m.B.sp r) (m.B.sp j) * (∑ k ∈ Ico (W.kl r) (W.ku r), W.T r k * G.c j k - (4 * G.lam)⁻¹ * if r < j then 0 else (2 - kd r j) * (G.FF r j - ∑ k ∈ range W.B.nv, G.c r k * G.c j k))
    · rw [if_neg e, kd_ne e, zero_mul]
  rw [M, ← m.spin, Win.Sw, mul_sum, ← sum_sub_distrib]
  --> ⊢ ∑ x ∈ range 2, (QF m.B.nv (fun r j => ∑ k ∈ Ico (W.kl r) (W.ku r), W.T r k * G.c j k - (4 * G.lam)⁻¹ * if r < j then 0 else (2 - kd r j) * (G.FF r j - ∑ k ∈ range W.B.nv, G.c r k * G.c j k)) (GG (m.Th Ψ x) (m.Th Ψ x)) - G.lam * W.N.Sw Ψ x) ≤ …
  refine le_of_le_of_eq (b := ∑ σ ∈ range 2, ∑ j ∈ range m.B.nv, ⟪m.Th Ψ σ j, an σ (∑ g ∈ range C.ng, DS.mul (C.g_bd g).1 (f g j)) Ψ⟫) ?_ ?_
  --> ⊢ … ≤ ∑ σ ∈ range 2, ∑ j ∈ range m.B.nv, ⟪m.Th Ψ σ j, ((an σ) (∑ g ∈ range C.ng, (DS.mul ⋯) (f g j))) Ψ⟫
  · sc σ; have E {k} (hk : k < W.B.nv) := W.an_E hσ hk Ψ; generalize m.Th Ψ σ = Θ at *
    --> σ : ℕ;  hσ : σ < 2;  Θ : ℕ → Fk;  E : ∀ {k : ℕ}, k < W.B.nv → ((an σ) (W.E k)) Ψ = mv m.B.nv W.T Θ k
    --> ⊢ QF m.B.nv … (GG Θ Θ) - G.lam * W.N.Sw Ψ σ ≤ ∑ j ∈ range m.B.nv, ⟪Θ j, …⟫
    refine le_of_eq_of_le ?_ (W.N.gtail S σ (range m.B.nv) _ Θ (fun k j => G.c j k) (fun k hk j hj => ?_) (G := fun x => ∑ g ∈ range C.ng, G.P.V x * ‖∑ j ∈ range m.B.nv, (f g j).f x • Θ j‖ ^ 2) (zz := QF m.B.nv G.FF (GG Θ Θ)) ?_ (fun x => ?_) G.ok.1)
    --> ⊢ … = ∑ k ∈ W.N.s, ⟪((an σ) (W.N.e k)) Ψ, ∑ j ∈ range m.B.nv, G.c j k • Θ j⟫ - G.lam * W.N.Sw Ψ σ - (QF m.B.nv G.FF (GG Θ Θ) - ∑ k ∈ W.N.s, ‖∑ j ∈ range m.B.nv, G.c j k • Θ j‖ ^ 2) / (4 * G.lam)
    · rw [QF_sub, QF_mul, QF_half (fun j hj l hl => ?_) fun _ _ => real_inner_comm .., QF_sub, QF_gram, QF_congr fun r hr j _ => W.Tz hr _, QF_sum, inv_mul_eq_div, W.N_s, W.N_e]
      --> ⊢ ∑ i ∈ range W.B.nv, QF m.B.nv (fun r j => W.T r i * G.c j i) (GG Θ Θ) - ((QF m.B.nv G.FF fun x x_1 => ⟪Θ x, Θ x_1⟫) - ∑ l ∈ range W.B.nv, ‖mv m.B.nv G.c Θ l‖ ^ 2) / (4 * G.lam) - G.lam * W.N.Sw Ψ σ = ∑ k ∈ range W.B.nv, ⟪((an σ) (W.E k)) Ψ, ∑ j ∈ range m.B.nv, G.c j k • Θ j⟫ - G.lam * W.N.Sw Ψ σ - (QF m.B.nv G.FF (GG Θ Θ) - ∑ k ∈ range W.B.nv, …) / (4 * G.lam)
      · rw [sub_right_comm]; congr 2; sc k; rw [E hk]; /-> k : ℕ;  hk : k < W.B.nv  ⊢ QF m.B.nv (fun r j => W.T r k * G.c j k) (GG Θ Θ) = ⟪mv m.B.nv W.T Θ k, ∑ j ∈ range m.B.nv, G.c j k • Θ j⟫ -/ exact QF_vec ..
      --> j : ℕ;  hj : j < m.B.nv;  l : ℕ;  hl : l < m.B.nv
      --> ⊢ G.FF j l - ∑ k ∈ range W.B.nv, G.c j k * G.c l k = G.FF l j - ∑ k ∈ range W.B.nv, G.c l k * G.c j k
      rw [FF j hj l hl, FF l hl j hj]; congr 1; swap; /-> ⊢ ∑ k ∈ range W.B.nv, G.c j k * G.c l k = ∑ k ∈ range W.B.nv, G.c l k * G.c j k -/ · sring
      --> ⊢ ∑ g ∈ range C.ng, F g j l = ∑ g ∈ range C.ng, F g l j
      sc g; /-> g : ℕ;  hg : g < C.ng  ⊢ F g j l = F g l j -/ exact (hF g hg j hj l).eq (hF g hg l hl j).symm
    --> k : ℕ;  hk : k ∈ W.N.s;  j : ℕ;  hj : j ∈ range m.B.nv
    --> ⊢ ME W.N.ω (W.N.e k) (∑ g ∈ range C.ng, (DS.mul ⋯) (f g j)) (G.c j k)
    · rw [G.c_eq]; refine ME.l _ _ fun p hp => ?_; have hp := W.B.lt (mem_range.1 hk) hp
      --> p : ℕ;  hp✝ : p ∈ Ico (W.B.lo k) (W.B.hi k);  hp : p < W.np
      --> ⊢ ME W.N.ω (W.u p) (∑ g ∈ range C.ng, (DS.mul ⋯) (f g j)) (G.cp p j)
      have := ME.r (range C.ng) (fun _ => 1) fun g hg => ME.r (range m.B.nv) (B.xx g · j) fun r hr => G.hH hp (mem_range.1 hg) (mem_range.1 hr)
      --> this : ME W.ω (W.u p) (∑ i ∈ range C.ng, 1 • ∑ i_1 ∈ range m.B.nv, B.xx i i_1 j • (DS.mul ⋯) (m.e i_1)) (∑ i ∈ range C.ng, 1 * ∑ i_1 ∈ range m.B.nv, B.xx i i_1 j * G.H p i i_1)
      simpa only [G.hcp hp (mem_range.1 hj), hf, map_sum, LinearMap.map_smul_of_tower, one_smul, one_mul, W.N_ω] using this
    --> ⊢ HI (fun x => ∑ g ∈ range C.ng, G.P.V x * ‖∑ j ∈ range m.B.nv, (f g j).f x • Θ j‖ ^ 2) (QF m.B.nv G.FF (GG Θ Θ))
    · rw [QF_congr FF, QF_sum]
      --> ⊢ HI … (∑ i ∈ range C.ng, QF m.B.nv (F i) (GG Θ Θ))
      exact HI.sum _ fun g hg => FI.self.1 (FI.sum _ fun j hj => (FI.sum _ fun l _ => (FI.smul (hF g (mem_range.1 hg) j (mem_range.1 hj) l) (Θ j) (Θ l)).symm).symm)
    --> x : Space
    --> ⊢ W.N.ω x * ‖∑ j ∈ range m.B.nv, ….f x • Θ j‖ ^ 2 ≤ ∑ g ∈ range C.ng, G.P.V x * ‖∑ j ∈ range m.B.nv, (f g j).f x • Θ j‖ ^ 2
    · have : G.P.V x = W.ω x * pv C.W.n C.W.f x := by
        trans W.ω x * pv G.nW C.W.f x; /-> ⊢ G.P.V x = W.ω x * pv G.nW C.W.f x -/ · simp only [NPot.V, W.gv_om, gv_one, pv_gv, mul_sum]; /-> ⊢ ∑ x_1 ∈ range G.nW, gv (C.W.f x_1) x * 1 * W.ω x = ∑ i ∈ range G.nW, W.ω x * gv (C.W.f i) x -/ sring
        --> ⊢ W.ω x * pv G.nW C.W.f x = W.ω x * pv C.W.n C.W.f x
        rw [G.nW_eq]; split_ifs with e; swap; /-> e : ¬C.nku = 0  ⊢ W.ω x * pv C.W.n C.W.f x = W.ω x * pv C.W.n C.W.f x -/ · rfl
        --> e : C.nku = 0  ⊢ W.ω x * pv C.n5 C.W.f x = W.ω x * pv C.W.n C.W.f x
        congr 1; rw [pv, pv, C.W.n_eq, sum_range_succ, C.W.f_eq C.n5 3, if_neg (lt_irrefl _), C.fu_eq, C.u0_eq, e]; /-> ⊢ ∑ t ∈ range C.n5, C.W.f t 3 * Gs (C.W.f t 4) (C.W.f t) x = ∑ x_1 ∈ range C.n5, C.W.f x_1 3 * Gs (C.W.f x_1 4) (C.W.f x_1) x + (if 3 = 3 then (∑ k ∈ range 0, ∑ h ∈ range 5, Q.sp (k0 + (C.nkw + k)) h 3) * one (C.n5 - C.n5) 3 else one (C.n5 - C.n5) 3) * Gs (C.W.f C.n5 4) (C.W.f C.n5) x -/ simp
      rw [← mul_sum, this, mul_assoc]; refine mul_le_mul_of_nonneg_left ?_ (W.N.w0 x)
      --> ⊢ … ≤ pv C.W.n C.W.f x * ∑ i ∈ range C.ng, ‖∑ j ∈ range m.B.nv, (f i j).f x • Θ j‖ ^ 2
      simp only [DS.f_sum, DS.f_mul, sum_smul, mul_smul]; rw [sum_comm]
      --> ⊢ ‖∑ y ∈ range C.ng, ∑ x_1 ∈ range m.B.nv, C.g y x • (f y x_1).f x • Θ x_1‖ ^ 2 ≤ …
      exact le_trans (vcs _ (fun _ => by positivity) (fun _ => by positivity) fun g _ => by rw [← smul_sum, norm_smul, mul_pow]) (mul_le_mul_of_nonneg_right (C.g_le x) (by positivity))
  --> ⊢ ∑ σ ∈ range 2, ∑ j ∈ range m.B.nv, ⟪m.Th Ψ σ j, ((an σ) (∑ g ∈ range C.ng, (DS.mul ⋯) (f g j))) Ψ⟫ = …
  · unfold QF; rw [sum_comm]; refine Eq.trans ?_ sum_rot.symm; sc j
    --> j : ℕ;  hj : j < m.B.nv
    --> ⊢ ∑ x ∈ range 2, ⟪m.Th Ψ x j, ((an x) …) Ψ⟫ = ∑ a ∈ range C.ng, ∑ b ∈ range m.B.nv, B.xx a b j * (fun r j => …) b j
    simp only [Modes.Th, real_inner_smul_left]; rw [sum_kd (mem_range.2 (m.B.sp2 hj))]
    --> ⊢ ⟪(m.a j) Ψ, ((an (m.B.sp j)) …) Ψ⟫ = ∑ x ∈ range C.ng, ∑ x_1 ∈ range m.B.nv, B.xx x x_1 j * ⟪((an (m.B.sp j)) (m.e j)) Ψ, ((an (m.B.sp x_1)) ((DS.mul ⋯) (m.e x_1))) Ψ⟫
    simp only [hf, map_sum, LinearMap.map_smul_of_tower, LinearMap.sum_apply, LinearMap.smul_apply, inner_sum, real_inner_smul_right]; sc g r
    --> g : ℕ;  hg : g < C.ng;  r : ℕ;  hr : r < m.B.nv
    --> ⊢ B.xx g r j * ⟪(m.a j) Ψ, ((an (m.B.sp j)) ((DS.mul ⋯) (m.e r))) Ψ⟫ = B.xx g r j * ⟪((an (m.B.sp j)) (m.e j)) Ψ, ((an (m.B.sp r)) ((DS.mul ⋯) (m.e r))) Ψ⟫
    by_cases e : m.B.sp r = m.B.sp j; /-> e : m.B.sp r = m.B.sp j -/ · rw [e]; /-> ⊢ … = B.xx g r j * ⟪((an (m.B.sp j)) (m.e j)) Ψ, ((an (m.B.sp j)) ((DS.mul ⋯) (m.e r))) Ψ⟫ -/ rfl
    --> e : ¬m.B.sp r = m.B.sp j
    have : B.xx g r j = 0 := by
      rw [Bb.xx, ite_eq_right_iff.2 fun l => by rw [(G.ok.2.2 g hg j l r hr).resolve_left (Ne.symm e), mul_zero], ite_eq_right_iff.2 fun l => (G.ok.2.2 g hg r l j hj).resolve_left e, sub_zero]
    rw [this, zero_mul, zero_mul]
end Gl
end

end
/-! ## Dw -/
section
open MeasureTheory Finset Numerics
open scoped ComplexConjugate RealInnerProductSpace
noncomputable section
theorem sector {V ι κ : Type*} [SeminormedAddCommGroup V] [InnerProductSpace ℝ V] [DecidableEq κ] (T : Finset ι) (S : Finset κ) (k : ι → κ) (hk : ∀ t ∈ T, k t ∈ S) (w : κ → ℝ) (hw : ∀ s ∈ S, 0 ≤ w s) (z : ι → V) (Y : κ → V) :
    ∑ t ∈ T, 2 * w (k t) * ⟪z t, Y (k t)⟫ - ∑ t ∈ T, ∑ u ∈ T, (if k t = k u then w (k t) * ⟪z t, z u⟫ else 0) ≤ ∑ s ∈ S, w s * ‖Y s‖ ^ 2 := by
  rw [← sum_sub_distrib, ← sum_fiberwise_of_maps_to hk]; sc s
  --> s : κ;  hs : s ∈ S
  --> ⊢ ∑ i ∈ T with k i = s, (2 * w (k i) * ⟪z i, Y (k i)⟫ - ∑ u ∈ T, if k i = k u then w (k i) * ⟪z i, z u⟫ else 0) ≤ w s * ‖Y s‖ ^ 2
  have := mul_nonneg (hw s hs) (real_inner_self_nonneg (x := ∑ t ∈ T with k t = s, z t - Y s))
  --> this : 0 ≤ w s * ⟪∑ t ∈ T with k t = s, z t - Y s, ∑ t ∈ T with k t = s, z t - Y s⟫
  rw [real_inner_sub_sub_self, real_inner_self_eq_norm_sq (Y s)] at this
  --> this : 0 ≤ w s * (⟪∑ t ∈ T with k t = s, z t, ∑ t ∈ T with k t = s, z t⟫ - 2 * ⟪∑ t ∈ T with k t = s, z t, Y s⟫ + ‖Y s‖ ^ 2)
  refine le_of_eq_of_le (b := 2 * w s * ⟪∑ t ∈ T with k t = s, z t, Y s⟫ - w s * ⟪∑ t ∈ T with k t = s, z t, ∑ t ∈ T with k t = s, z t⟫) ?_ (by linarith)
  --> ⊢ … = 2 * w s * ⟪∑ t ∈ T with k t = s, z t, Y s⟫ - w s * ⟪∑ t ∈ T with k t = s, z t, ∑ t ∈ T with k t = s, z t⟫
  rw [sum_inner, sum_inner, mul_sum, mul_sum, ← sum_sub_distrib]; sc t
  --> t : ι;  ht : t ∈ {t ∈ T | k t = s}
  --> ⊢ (2 * w (k t) * ⟪z t, Y (k t)⟫ - ∑ u ∈ T, if k t = k u then w (k t) * ⟪z t, z u⟫ else 0) = 2 * w s * ⟪z t, Y s⟫ - w s * ⟪z t, ∑ t ∈ T with k t = s, z t⟫
  rw [(mem_filter.1 ht).2, inner_sum, mul_sum, sum_filter]; /-> ⊢ (2 * w s * ⟪z t, Y s⟫ - ∑ u ∈ T, if s = k u then w s * ⟪z t, z u⟫ else 0) = 2 * w s * ⟪z t, Y s⟫ - ∑ a ∈ T, if k a = s then w s * ⟪z t, z a⟫ else 0 -/ simp only [eq_comm (a := s)]
def Phi (p q : ℕ) (al be X : ℝ) (z : Space × Space) : ℂ := Pr p z.1 * Pr q z.2 * Ker al be X z.1 z.2
namespace Trial
variable {O : Ovl} {K : Kern} {Q : KW K} (R : Trial O K Q)
theorem mm0 (s) : 0 < R.mm s := by rw [R.mm_eq]; /-> ⊢ 0 < if s = 1 then 1 else 0.5 -/ positivity
def u (I : ℕ) (z : Space × Space) : ℂ := ∑ t ∈ Ico (R.t0 I) (R.t0 (I + 1)), ∑ h ∈ range 6, (R.co t * Q.gc (R.kg (R.ky t)) h : ℝ) * Phi (R.p1 t) (R.p2 t) (|R.km_ (R.ky t)| + Q.ga (R.kg (R.ky t)) h) (Q.gb (R.kg (R.ky t)) h) (Q.X 0) z
def itg (Ψ : Fk) (I : ℕ) (Φ : Fk) (z : Space × Space) : ℝ := ⟪R.u I z • Φ, px (R.sc I / 2) z.2 (px ((R.sc I + 1) / 2) z.1 Ψ)⟫
def v (Ψ : Fk) (I : ℕ) (Φ : Fk) : ℝ := 2 * R.mm (R.sc I) * ∫ z, R.itg Ψ I Φ z
def φ (t : ℕ) (z : Space × Space) : ℂ := R.co t * Phi (R.p1 t) (R.p2 t) |R.km_ (R.ky t)| 0 (Q.X 0) z
theorem Km (a a' b X x y) : Ker (a + a') b X x y = Ker a 0 X x y * Ker a' b X x y := by rw [← Ker_mul, zero_add]
theorem htt {t u} (e : R.kg (R.ky t) = R.kg (R.ky u)) : HI (fun z => conj (R.φ t z) * R.φ u z * Q.wg (R.kg (R.ky t)) z) (R.tt t u : ℂ) := by
  rw [R.tt_eq, if_pos e]; simp only [KW.wg, Complex.ofReal_sum, mul_sum]; refine HI.sum _ fun h _ => ?_
  --> h : ℕ;  x✝ : h ∈ range 6
  --> ⊢ HI (fun z => (starRingEnd ℂ) (R.φ t z) * R.φ u z * ↑(Q.gc (R.kg (R.ky t)) h * Ker (Q.ga (R.kg (R.ky t)) h) (Q.gb (R.kg (R.ky t)) h) (Q.X 0) z.1 z.2)) ↑(R.co t * R.co u * Q.gc (R.kg (R.ky t)) h * O.eri (R.p1 t) (R.p1 u) (R.p2 t) (R.p2 u) 0 (|R.km_ (R.ky t)| + |R.km_ (R.ky u)| + Q.ga (R.kg (R.ky t)) h) (Q.gb (R.kg (R.ky t)) h) (Q.X 0))
  rw [Complex.ofReal_mul _ (O.eri ..)]; refine ((O.heri (fun d _ => ?_) _).mul _).cg (fun z => ?_) rfl
  --> d : ℕ;  x✝ : d < 3
  --> ⊢ Conv (pa (psh (R.p1 t)) (psh (R.p1 u)) d + 0) (pa (psh (R.p2 t)) (psh (R.p2 u)) d + 0) … (Q.gb (R.kg (R.ky t)) h)
  · have := pa_pos (psh (R.p1 t)) (psh (R.p1 u)) d; have := pa_pos (psh (R.p2 t)) (psh (R.p2 u)) d; have := Q.ga0 (R.kg (R.ky t)) h; have := Q.gb0 (R.kg (R.ky t)) h
    --> this✝² : 0 < pa (psh (R.p1 t)) (psh (R.p1 u)) d;  this✝¹ : 0 < pa (psh (R.p2 t)) (psh (R.p2 u)) d
    --> this✝ : 0 < Q.ga (R.kg (R.ky t)) h;  this : 0 ≤ Q.gb (R.kg (R.ky t)) h
    constructor <;> positivity
  --> z : Space × Space
  --> ⊢ … = ↑(R.co t * R.co u * Q.gc (R.kg (R.ky t)) h) * ((starRingEnd ℂ) (Pr (R.p1 t) z.1) * Pr (R.p1 u) z.1 * ↑(Gs (shX (psh (R.p1 t))) (fun x => 0) z.1) * ((starRingEnd ℂ) (Pr (R.p2 t) z.2) * Pr (R.p2 u) z.2 * ↑(Gs (shX (psh (R.p2 t))) (fun x => 0) z.2)) * ↑(Ker … (Q.gb (R.kg (R.ky t)) h) (Q.X 0) z.1 z.2))
  simp [φ, Phi, Km, Gs]; ring
theorem main {Ψ} (S : St Ψ) (Φ : ℕ → Fk) (i : ∀ I < R.n, Integrable (R.itg Ψ I (Φ I))) : ∑ I ∈ range R.n, R.v Ψ I (Φ I) - QF R.n R.wt (GG Φ Φ) ≤ E2 Ψ fun z => ∑ g ∈ range 4, Q.wg g z := by
  have e : (E2 Ψ fun z => ∑ g ∈ range 4, Q.wg g z) = ∑ s ∈ range 3, R.mm s * N2 Ψ ((s + 1) / 2) (s / 2) fun z => ∑ g ∈ range 4, Q.wg g z := by
    have : (N2 Ψ 0 1 fun z => ∑ g ∈ range 4, Q.wg g z) = N2 Ψ 1 0 fun z => ∑ g ∈ range 4, Q.wg g z := by
      refine Eq.trans ?_ (integral_prod_swap (μ := volume) (ν := volume) _); refine integral_congr_ae (.of_forall fun z => ?_)
      --> z : Space × Space
      --> ⊢ (fun z => (fun z => ∑ g ∈ range 4, Q.wg g z) z * rho2 Ψ 0 1 z) z = (fun z => (fun z => ∑ g ∈ range 4, Q.wg g z) z.swap * rho2 Ψ 1 0 z.swap) z
      simp only [KW.wg, rho2, Prod.swap, Ker_symm _ _ _ z.2, px_px 1 z.2, norm_neg]
    generalize (fun z => ∑ g ∈ range 4, Q.wg g z) = w at *
    --> w : Space × Space → ℝ;  this : N2 Ψ 0 1 w = N2 Ψ 1 0 w
    --> ⊢ E2 Ψ w = ∑ s ∈ range 3, R.mm s * N2 Ψ ((s + 1) / 2) (s / 2) w
    norm_num [E2, sum_range_succ, R.mm_eq, this]; /-> ⊢ (N2 Ψ 0 0 w + N2 Ψ 1 0 w + (N2 Ψ 1 0 w + N2 Ψ 1 1 w)) / 2 = 1 / 2 * N2 Ψ 0 0 w + N2 Ψ 1 0 w + 1 / 2 * N2 Ψ 1 1 w -/ ring
  have q (I J : ℕ) : HI (fun z => ∑ t ∈ Ico (R.t0 I) (R.t0 (I + 1)), ∑ u ∈ Ico (R.t0 J) (R.t0 (J + 1)), if (R.sc I, R.kg (R.ky t)) = (R.sc J, R.kg (R.ky u)) then R.mm (R.sc I) * Q.wg (R.kg (R.ky t)) z * ⟪R.φ t z • Φ I, R.φ u z • Φ J⟫ else 0) (R.wt I J * ⟪Φ I, Φ J⟫) := by
    rw [R.wt_eq]; simp only [Prod.mk.injEq, ite_and]; by_cases e : R.sc I = R.sc J; swap; /-> e : ¬R.sc I = R.sc J  ⊢ HI (fun z => ∑ x ∈ Ico (R.t0 I) (R.t0 (I + 1)), ∑ x_1 ∈ Ico (R.t0 J) (R.t0 (J + 1)), if R.sc I = R.sc J then if R.kg (R.ky x) = R.kg (R.ky x_1) then R.mm (R.sc I) * Q.wg (R.kg (R.ky x)) z * ⟪R.φ x z • Φ I, R.φ x_1 z • Φ J⟫ else 0 else 0) ((if R.sc I = R.sc J then R.mm (R.sc I) * ∑ t ∈ Ico (R.t0 I) (R.t0 (I + 1)), ∑ u ∈ Ico (R.t0 J) (R.t0 (J + 1)), R.tt t u else 0) * ⟪Φ I, Φ J⟫) -/ · simpa [e] using HI.zero
    --> e : R.sc I = R.sc J
    --> ⊢ HI (fun z => ∑ x ∈ Ico (R.t0 I) (R.t0 (I + 1)), ∑ x_1 ∈ Ico (R.t0 J) (R.t0 (J + 1)), if R.sc I = R.sc J then if R.kg (R.ky x) = R.kg (R.ky x_1) then R.mm (R.sc I) * Q.wg (R.kg (R.ky x)) z * ⟪R.φ x z • Φ I, R.φ x_1 z • Φ J⟫ else 0 else 0) ((if R.sc I = R.sc J then R.mm (R.sc I) * ∑ t ∈ Ico (R.t0 I) (R.t0 (I + 1)), ∑ u ∈ Ico (R.t0 J) (R.t0 (J + 1)), R.tt t u else 0) * ⟪Φ I, Φ J⟫)
    simp only [if_pos e, mul_sum, sum_mul]; refine HI.sum _ fun t _ => HI.sum _ fun u _ => ?_
    --> t : ℕ;  x✝¹ : t ∈ Ico (R.t0 I) (R.t0 (I + 1));  u : ℕ;  x✝ : u ∈ Ico (R.t0 J) (R.t0 (J + 1))
    --> ⊢ HI (fun z => if R.kg (R.ky t) = R.kg (R.ky u) then R.mm (R.sc I) * Q.wg (R.kg (R.ky t)) z * ⟪R.φ t z • Φ I, R.φ u z • Φ J⟫ else 0) (R.mm (R.sc I) * R.tt t u * ⟪Φ I, Φ J⟫)
    by_cases e : R.kg (R.ky t) = R.kg (R.ky u); swap; /-> e : ¬R.kg (R.ky t) = R.kg (R.ky u) -/ · simpa [e, R.tt_eq] using HI.zero
    --> e : R.kg (R.ky t) = R.kg (R.ky u)
    simp only [if_pos e, mul_assoc]; /-> ⊢ HI (fun z => R.mm (R.sc I) * (Q.wg (R.kg (R.ky t)) z * ⟪R.φ t z • Φ I, R.φ u z • Φ J⟫)) (R.mm (R.sc I) * (R.tt t u * ⟪Φ I, Φ J⟫)) -/ exact HI.mul (FI.smul (R.htt e) (Φ I) (Φ J)) _
  rw [e]; refine ((HI.sum _ fun I hI => (i I (mem_range.1 hI)).hi.mul _).sub (HI.sum _ fun I _ => HI.sum _ fun J _ => q I J)).le (HI.sum _ fun s _ => (S.n2 _ _ (BC.sum _ fun g _ => Q.wg_bc g)).mul _) fun z => ?_
  --> z : Space × Space
  --> ⊢ (∑ i ∈ range R.n, 2 * R.mm (R.sc i) * R.itg Ψ i (Φ i) z - ∑ i ∈ range R.n, ∑ i_1 ∈ range R.n, ∑ t ∈ Ico (R.t0 i) (R.t0 (i + 1)), ∑ u ∈ Ico (R.t0 i_1) (R.t0 (i_1 + 1)), if (R.sc i, R.kg (R.ky t)) = (R.sc i_1, R.kg (R.ky u)) then R.mm (R.sc i) * Q.wg (R.kg (R.ky t)) z * ⟪R.φ t z • Φ i, R.φ u z • Φ i_1⟫ else 0) ≤ ∑ i ∈ range 3, R.mm i * ((∑ i ∈ range 4, Q.wg i z) * rho2 Ψ ((i + 1) / 2) (i / 2) z)
  have := sector ((range R.n).sigma fun I => Ico (R.t0 I) (R.t0 (I + 1))) (range 3 ×ˢ range 4) (fun t => (R.sc t.1, R.kg (R.ky t.2))) (fun t ht => by
    --> t : (_ : ℕ) × ℕ;  ht : t ∈ (range R.n).sigma fun I => Ico (R.t0 I) (R.t0 (I + 1))
    --> ⊢ (R.sc t.fst, R.kg (R.ky t.snd)) ∈ range 3 ×ˢ range 4
    simp only [mem_sigma, mem_range, mem_product] at ht ⊢; exact ⟨(R.ok _ ht.1).1, (R.ok _ ht.1).2 _ ht.2⟩) (fun s => R.mm s.1 * Q.wg s.2 z)
    (fun s hs => mul_nonneg (R.mm0 _).le (Q.wg0 (mem_range.1 (mem_product.1 hs).2) z)) (fun t => R.φ t.2 z • Φ t.1) fun s => px (s.1 / 2) z.2 (px ((s.1 + 1) / 2) z.1 Ψ)
  simp only [sum_sigma, sum_product] at this; refine le_of_eq_of_le ?_ (this.trans_eq (by simp only [rho2, sum_mul, mul_sum, mul_assoc]))
  congr 1 <;> sc I; swap; /-> I : ℕ;  hI : I < R.n  ⊢ (long) -/ · exact sum_comm
  --> I : ℕ;  hI : I < R.n
  --> ⊢ 2 * R.mm (R.sc I) * R.itg Ψ I (Φ I) z = ∑ x ∈ Ico (R.t0 I) (R.t0 (I + 1)), 2 * (R.mm (R.sc I) * Q.wg (R.kg (R.ky x)) z) * ⟪R.φ x z • Φ I, (px (R.sc I / 2) z.2) ((px ((R.sc I + 1) / 2) z.1) Ψ)⟫
  have : R.u I z = ∑ t ∈ Ico (R.t0 I) (R.t0 (I + 1)), Q.wg (R.kg (R.ky t)) z * R.φ t z := by simp only [u, KW.wg, φ, Phi, Km]; push_cast; simp only [sum_mul]; sring
  rw [itg, this, sum_smul, sum_inner, mul_sum]; sc t
  --> t : ℕ;  ht : t ∈ Ico (R.t0 I) (R.t0 (I + 1))
  --> ⊢ 2 * R.mm (R.sc I) * ⟪(↑(Q.wg (R.kg (R.ky t)) z) * R.φ t z) • Φ I, …⟫ = 2 * (R.mm (R.sc I) * Q.wg (R.kg (R.ky t)) z) * ⟪R.φ t z • Φ I, (px (R.sc I / 2) z.2) ((px ((R.sc I + 1) / 2) z.1) Ψ)⟫
  rw [mul_smul, show ∀ (r : ℝ) (a : Fk), (r : ℂ) • a = r • a from fun _ _ => rfl, real_inner_smul_left]; /-> ⊢ 2 * R.mm (R.sc I) * (Q.wg (R.kg (R.ky t)) z * …) = 2 * (R.mm (R.sc I) * Q.wg (R.kg (R.ky t)) z) * ⟪R.φ t z • Φ I, (px (R.sc I / 2) z.2) ((px ((R.sc I + 1) / 2) z.1) Ψ)⟫ -/ ring
end Trial
namespace Dw
variable {O : Ovl} {m : Modes O} {W : Win O m} {K : Kern} {Q : KW K} {R : Trial O K Q} {i0 : ℕ} (D : Dw O m W K Q R i0) {I : ℕ} (hI : I < D.n)
include hI
theorem hω : W.ω = Gs W.X fun _ => -W.w 0 := by
  have := (D.hp.resolve_left (by omega)).1; ext x; /-> this : ∀ d < 3, W.w d = W.w 0;  x : Space  ⊢ W.ω x = Gs W.X (fun x => -W.w 0) x -/ simp only [Win.ω, Gs, this 1 (by omega), this 2 (by omega)]
theorem huu : HI (fun z : Space × Space => W.ω z.1 * W.ω z.2 * ‖R.u (i0 + I) z‖ ^ 2) (D.uu I) := by
  have : HI (fun z : Space × Space => conj (R.u (i0 + I) z) * (R.u (i0 + I) z * (W.ω z.1 * W.ω z.2 : ℝ))) (D.uu I : ℂ) := by
    simp only [D.uu_eq, Complex.ofReal_sum, Trial.u, map_sum, sum_mul, ← D.al_eq]; simp only [mul_sum]
    refine HI.sum _ fun t ht => HI.sum _ fun h hh => HI.sum _ fun v hv => HI.sum _ fun e he => ?_
    --> t : ℕ;  ht : t ∈ Ico (R.t0 (i0 + I)) (R.t0 (i0 + I + 1));  h : ℕ;  hh : h ∈ range 6;  v : ℕ
    --> hv : v ∈ Ico (R.t0 (i0 + I)) (R.t0 (i0 + I + 1));  e : ℕ;  he : e ∈ range 6  ⊢ (long)
    rw [Complex.ofReal_mul _ (O.eri ..)]; refine ((O.heri (fun d hd => cnv_pos (D.cu I hI t ht h (mem_range.1 hh) v hv e (mem_range.1 he) d hd)) _).mul _).cg (fun z => ?_) rfl
    --> z : Space × Space  ⊢ (long)
    obtain ⟨-, -, -, -, a, b, -⟩ := D.ht I hI t ht
    --> a : shX (psh (R.p1 t)) = W.X;  b : shX (psh (R.p2 t)) = W.X  ⊢ (long)
    simp [Phi, Ker_mul, a, b, D.hω hI]; ring
  exact this.re.cg (fun z => by rw [← mul_assoc, Complex.conj_mul', ← Complex.ofReal_pow, ← Complex.ofReal_mul, Complex.ofReal_re, mul_comm]) rfl
theorem hraw {p q} (hp : p < W.np) (hq : q < W.np) : HI (fun z : Space × Space => conj ((W.u p).f z.1 * (W.u q).f z.2) * R.u (i0 + I) z * (W.ω z.1 * W.ω z.2 : ℝ)) (D.raw I p q : ℂ) := by
  have d1 : D.d0 ≤ 1 := by rw [D.d0_eq]; /-> ⊢ (if W.X = Q.X 0 then 0 else 1) ≤ 1 -/ split_ifs <;> omega
  have : D.raw I p q = ∑ t ∈ Ico (R.t0 (i0 + I)) (R.t0 (i0 + I + 1)), D.r1 t p q := by
    rw [D.raw_eq]; split_ifs with o; /-> o : D.ok I (D.lp p) (D.lp q) = 1  ⊢ … = ∑ t ∈ Ico (R.t0 (i0 + I)) (R.t0 (i0 + I + 1)), D.r1 t p q -/ · rfl
    --> o : ¬D.ok I (D.lp p) (D.lp q) = 1  ⊢ 0 = ∑ t ∈ Ico (R.t0 (i0 + I)) (R.t0 (i0 + I + 1)), D.r1 t p q
    refine (sum_eq_zero fun t ht => ?_).symm; have := (D.ho p hp q hq I hI).resolve_left o t ht; simp only [D.od_eq] at this
    --> t : ℕ;  ht : t ∈ Ico (R.t0 (i0 + I)) (R.t0 (i0 + I + 1))
    --> this : (D.fw (D.fi p 2 + pw (R.p1 t) 2) + D.fw (D.fi q 2 + pw (R.p2 t) 2)) % 2 = 1 ∨ (D.fw (D.fi p 1 + pw (R.p1 t) 1) + D.fw (D.fi q 1 + pw (R.p2 t) 1)) % 2 = 1 ∨ D.d0 = 0 ∧ (D.fw (D.fi p 0 + pw (R.p1 t) 0) + D.fw (D.fi q 0 + pw (R.p2 t) 0)) % 2 = 1
    --> ⊢ D.r1 t p q = 0
    rw [D.r1_eq]; rcases this with h | h | ⟨k, h⟩
    --> h : (D.fw (D.fi p 2 + pw (R.p1 t) 2) + D.fw (D.fi q 2 + pw (R.p2 t) 2)) % 2 = 1
    --> ⊢ (let f := fun d h => D.e1 (R.ky t - D.k0) d (D.fi p d + pw (R.p1 t) d) (D.fi q d + pw (R.p2 t) d) h; sn (pw (D.gp p) 1 + pw (D.gp q) 1) (R.co t) * ∑ h ∈ range 6, f 0 h * f 1 h * f 2 h) = 0
    · simp [D.e1_eq _ 2, h, d1.trans one_le_two]
    --> h : (D.fw (D.fi p 1 + pw (R.p1 t) 1) + D.fw (D.fi q 1 + pw (R.p2 t) 1)) % 2 = 1
    --> ⊢ (let f := fun d h => D.e1 (R.ky t - D.k0) d (D.fi p d + pw (R.p1 t) d) (D.fi q d + pw (R.p2 t) d) h; sn (pw (D.gp p) 1 + pw (D.gp q) 1) (R.co t) * ∑ h ∈ range 6, f 0 h * f 1 h * f 2 h) = 0
    · simp [D.e1_eq _ 1, h, d1]
    --> k : D.d0 = 0;  h : (D.fw (D.fi p 0 + pw (R.p1 t) 0) + D.fw (D.fi q 0 + pw (R.p2 t) 0)) % 2 = 1
    --> ⊢ (let f := fun d h => D.e1 (R.ky t - D.k0) d (D.fi p d + pw (R.p1 t) d) (D.fi q d + pw (R.p2 t) d) h; sn (pw (D.gp p) 1 + pw (D.gp q) 1) (R.co t) * ∑ h ∈ range 6, f 0 h * f 1 h * f 2 h) = 0
    · simp [D.e1_eq _ 0, h, k]
  have e1 (k d i j h : ℕ) := (D.e1_eq k d i j h).trans (ite_eq_right_iff.2 fun o => by rw [k2_odd o.1 (by have := o.2; rw [D.d0_eq] at this; split_ifs at this with e; exacts [.inr e, .inl (by omega)]), mul_zero])
  --> e1 : ∀ (k d i j h : ℕ), D.e1 k d i j h = (if d = 0 then Q.gc (R.kg (D.k0 + k)) h else 1) * k2 d W.X (pa (D.fs i) (D.ks k 0) d + -W.w 0) 0 W.X (pa (D.fs j) (D.ks k 1) d + -W.w 0) 0 (D.al (D.k0 + k) h) (Q.gb (R.kg (D.k0 + k)) h) (Q.X 0) (D.fw i) (D.fw j)
  simp only [this, D.r1_eq, Trial.u, mul_sum, sum_mul, Complex.ofReal_sum, ← D.al_eq]; refine HI.sum _ fun t ht => HI.sum _ fun h hh => ?_
  --> t : ℕ;  ht : t ∈ Ico (R.t0 (i0 + I)) (R.t0 (i0 + I + 1));  h : ℕ;  hh : h ∈ range 6  ⊢ (long)
  obtain ⟨k0, kl, s1, s2, x1, x2, l⟩ := D.ht I hI t ht
  --> k0 : D.k0 ≤ R.ky t;  kl : R.ky t - D.k0 < D.nk;  s1 : D.ks (R.ky t - D.k0) 0 = psh (R.p1 t)
  --> s2 : D.ks (R.ky t - D.k0) 1 = psh (R.p2 t);  x1 : shX (psh (R.p1 t)) = W.X
  --> x2 : shX (psh (R.p2 t)) = W.X;  l : ∀ d < 3, pw (R.p1 t) d < 2 ∧ pw (R.p2 t) d < 2  ⊢ (long)
  obtain ⟨xp, P⟩ := (D.hp.resolve_left (by omega)).2 p hp; obtain ⟨xq, P'⟩ := (D.hp.resolve_left (by omega)).2 q hq
  --> xp : shX (psh (D.gp p)) = W.X
  --> P : ∀ d < 3, ∀ e < 2, D.fi p d + e < D.n1 ∧ D.fs (D.fi p d + e) = psh (D.gp p) ∧ D.fw (D.fi p d + e) = pw (D.gp p) d + e
  --> xq : shX (psh (D.gp q)) = W.X
  --> P' : ∀ d < 3, ∀ e < 2, D.fi q d + e < D.n1 ∧ D.fs (D.fi q d + e) = psh (D.gp q) ∧ D.fw (D.fi q d + e) = pw (D.gp q) d + e
  --> ⊢ (long)
  have a (d) (hd : d < 3) := P d hd _ (l d hd).1; have b (d) (hd : d < 3) := P' d hd _ (l d hd).2; have k := Nat.add_sub_cancel' k0
  --> a : ∀ d < 3, D.fi p d + pw (R.p1 t) d < D.n1 ∧ D.fs (D.fi p d + pw (R.p1 t) d) = psh (D.gp p) ∧ D.fw (D.fi p d + pw (R.p1 t) d) = pw (D.gp p) d + pw (R.p1 t) d
  --> b : ∀ d < 3, D.fi q d + pw (R.p2 t) d < D.n1 ∧ D.fs (D.fi q d + pw (R.p2 t) d) = psh (D.gp q) ∧ D.fw (D.fi q d + pw (R.p2 t) d) = pw (D.gp q) d + pw (R.p2 t) d
  --> k : D.k0 + (R.ky t - D.k0) = R.ky t  ⊢ (long)
  refine ((O.heri (p := D.gp p) (q := R.p1 t) (r := D.gp q) (s := R.p2 t) (w := -W.w 0) (al := D.al (R.ky t) h) (be := Q.gb (R.kg (R.ky t)) h) (fun d hd => cnv_pos ?_) (Q.X 0)).mul (R.co t * Q.gc (R.kg (R.ky t)) h : ℝ)).cg (fun z => ?_) ?_
  --> d : ℕ;  hd : d < 3
  --> ⊢ 0 < cnv (pa (psh (D.gp p)) (psh (R.p1 t)) d + -W.w 0) (pa (psh (D.gp q)) (psh (R.p2 t)) d + -W.w 0) (D.al (R.ky t) h) (Q.gb (R.kg (R.ky t)) h)
  · simpa only [(a d hd).2.1, (b d hd).2.1, s1, s2, k] using D.cv _ kl d hd _ (a d hd).1 _ (b d hd).1 h (mem_range.1 hh)
  --> z : Space × Space  ⊢ (long)
  · simp [Phi, xp, xq, D.hω hI, Win.u, ← D.gp_eq]; ring
  rw [← Complex.ofReal_mul]; congr 1
  simp only [e1, (a 0 (by omega)).2, (a 1 (by omega)).2, (a 2 (by omega)).2, (b 0 (by omega)).2, (b 1 (by omega)).2, (b 2 (by omega)).2, s1, s2, k]
  simp [O.eri_eq, O.e2x_eq, O.e2_eq, klo, bx, pb, xp, xq, x1, x2, bin, sn_eq]; ring
theorem one {Ψ} (S : St Ψ) (hs : R.sc (i0 + I) < 3) {Φ} (nm : ‖Φ‖ ≤ 1) : Integrable (R.itg Ψ (i0 + I) Φ) ∧ QF m.B.nv (D.u I) (fun r s => ⟪Φ, m.a s (m.a r Ψ)⟫) - pos (D.la_ I) * (W.N.Sw Ψ ((R.sc (i0 + I) + 1) / 2) + W.N.Sw Ψ (R.sc (i0 + I) / 2))
    - (D.uu I - ∑ k ∈ range W.B.nv, ∑ l ∈ range W.B.nv, D.c I k l ^ 2) / (4 * pos (D.la_ I)) ≤ ∫ z, R.itg Ψ (i0 + I) Φ z := by
  obtain ⟨v, i, l⟩ := W.N.dtail S ((R.sc (i0 + I) + 1) / 2) (R.sc (i0 + I) / 2) nm (u := R.u (i0 + I)) (by unfold Trial.u Phi Pr Pm; fun_prop) (D.huu hI) (D.c I) (fun k hk l hl => by
    --> k : ℕ;  hk : k ∈ W.N.s;  l : ℕ;  hl : l ∈ W.N.s
    --> ⊢ HI (fun z => (starRingEnd ℂ) ((W.N.e k).f z.1 * (W.N.e l).f z.2) * R.u (i0 + I) z * ↑(W.N.ω z.1 * W.N.ω z.2)) ↑(D.c I k l)
    have hk := mem_range.1 hk; have hl := mem_range.1 hl
    --> hk : k < W.B.nv;  hl : l < W.B.nv
    have c1 (q : ℕ) := (D.c1_eq I k q).trans (ite_eq_left_iff.2 fun o => (sum_eq_zero fun p hp => by rw [D.raw_eq, D.hl.1 k hk p hp, if_neg o, mul_zero]).symm)
    --> c1 : ∀ (q : ℕ), D.c1 I k q = ∑ p ∈ Ico (W.B.lo k) (W.B.hi k), W.B.O k p * D.raw I p q
    have c := (D.c_eq I k l).trans (ite_eq_left_iff.2 fun o => (sum_eq_zero fun p hp => by rw [D.c1_eq, D.hl.1 l hl p hp, if_neg o, mul_zero]).symm)
    --> c : D.c I k l = ∑ q ∈ Ico (W.B.lo l) (W.B.hi l), W.B.O l q * D.c1 I k q
    refine (HI.sum _ fun q hq => (HI.sum _ fun p hp => (D.hraw hI (W.B.lt hk hp) (W.B.lt hl hq)).mul (W.B.O k p)).mul (W.B.O l q)).cg (fun z => ?_) (by simp [c, c1])
    --> z : Space × Space
    --> ⊢ … = ∑ i ∈ Ico (W.B.lo l) (W.B.hi l), ↑(W.B.O l i) * ∑ i_1 ∈ Ico (W.B.lo k) (W.B.hi k), ↑(W.B.O k i_1) * ((starRingEnd ℂ) ((W.u i_1).f z.1 * (W.u i).f z.2) * R.u (i0 + I) z * ↑(W.ω z.1 * W.ω z.2))
    simp only [W.N_e, W.N_ω, Win.E, Blk.vec, DS.f_sum, DS.f_rsmul, map_mul, map_sum, Complex.conj_ofReal, mul_sum, sum_mul]; sring) (pos_pos (D.la_ I))
  --> v : ℝ
  --> i : HI (fun z => ⟪R.u (i0 + I) z • Φ, (px (R.sc (i0 + I) / 2) z.2) ((px ((R.sc (i0 + I) + 1) / 2) z.1) Ψ)⟫) v
  --> l : ∑ k ∈ W.N.s, ∑ l ∈ W.N.s, D.c I k l * ⟪Φ, ((an (R.sc (i0 + I) / 2)) (W.N.e l)) (((an ((R.sc (i0 + I) + 1) / 2)) (W.N.e k)) Ψ)⟫ - pos (D.la_ I) * (W.N.Sw Ψ ((R.sc (i0 + I) + 1) / 2) + W.N.Sw Ψ (R.sc (i0 + I) / 2)) - (D.uu I - ∑ k ∈ W.N.s, ∑ l ∈ W.N.s, D.c I k l ^ 2) / (4 * pos (D.la_ I)) ≤ v
  refine ⟨i.1, le_of_eq_of_le ?_ (l.trans i.2.ge)⟩; rw [W.N_s, W.N_e]; congr 2
  --> ⊢ … = ∑ k ∈ range W.B.nv, ∑ l ∈ range W.B.nv, D.c I k l * ⟪Φ, ((an (R.sc (i0 + I) / 2)) (W.E l)) (((an ((R.sc (i0 + I) + 1) / 2)) (W.E k)) Ψ)⟫
  have u {r s} (hr : r < m.B.nv) (hs : s < m.B.nv) : D.u I r s = kd (m.B.sp r) ((R.sc (i0 + I) + 1) / 2) * kd (m.B.sp s) (R.sc (i0 + I) / 2) * ∑ l ∈ range W.B.nv, W.T s l * ∑ k ∈ range W.B.nv, W.T r k * D.c I k l := by
    have u1 (l : ℕ) := (D.u1_eq I r l).trans (ite_eq_left_iff.2 fun o => (sum_eq_zero fun k hk => by rw [D.c_eq, D.hl.2 r hr k hk, if_neg o, mul_zero]).symm)
    --> u1 : ∀ (l : ℕ), D.u1 I r l = ∑ k ∈ Ico (W.kl r) (W.ku r), W.T r k * D.c I k l
    simp only [← W.Tz hr, ← W.Tz hs, ← u1]; rw [D.u_eq]; split_ifs with e o
    --> e : m.B.sp r = (R.sc (i0 + I) + 1) / 2 ∧ m.B.sp s = R.sc (i0 + I) / 2
    --> o : D.ok I (D.lr r) (D.lr s) = 1
    --> ⊢ ∑ l ∈ Ico (W.kl s) (W.ku s), W.T s l * D.u1 I r l = … * ∑ l ∈ Ico (W.kl s) (W.ku s), W.T s l * D.u1 I r l
    · simp [e, kd]
    --> e : m.B.sp r = (R.sc (i0 + I) + 1) / 2 ∧ m.B.sp s = R.sc (i0 + I) / 2
    --> o : ¬D.ok I (D.lr r) (D.lr s) = 1  ⊢ 0 = … * ∑ l ∈ Ico (W.kl s) (W.ku s), W.T s l * D.u1 I r l
    · rw [sum_eq_zero fun l hl => by rw [D.u1_eq, D.hl.2 s hs l hl, if_neg o, mul_zero], mul_zero]
    --> e : ¬(m.B.sp r = (R.sc (i0 + I) + 1) / 2 ∧ m.B.sp s = R.sc (i0 + I) / 2)
    --> ⊢ 0 = … * ∑ l ∈ Ico (W.kl s) (W.ku s), W.T s l * D.u1 I r l
    · rcases not_and_or.1 e with e | e <;> simp [kd_ne e]
  rw [QF_congr fun r hr s hs => u hr hs]; simp only [QF, mul_sum, sum_mul]; rw [sum_22, sum_comm]; sc k l
  --> k : ℕ;  hk : k < W.B.nv;  l : ℕ;  hl : l < W.B.nv
  --> ⊢ ∑ a ∈ range m.B.nv, ∑ b ∈ range m.B.nv, kd (m.B.sp a) ((R.sc (i0 + I) + 1) / 2) * kd (m.B.sp b) (R.sc (i0 + I) / 2) * (W.T b l * (W.T a k * D.c I k l)) * ⟪Φ, (m.a b) ((m.a a) Ψ)⟫ = …
  rw [W.an_E (by omega) hk, W.an_E (by omega) hl, sum_comm]; simp only [mv, Modes.Th, map_sum, map_smul, inner_sum, real_inner_smul_right, mul_sum]; /-> ⊢ ∑ y ∈ range m.B.nv, ∑ x ∈ range m.B.nv, kd (m.B.sp x) ((R.sc (i0 + I) + 1) / 2) * kd (m.B.sp y) (R.sc (i0 + I) / 2) * (W.T y l * (W.T x k * D.c I k l)) * ⟪Φ, (m.a y) ((m.a x) Ψ)⟫ = ∑ x ∈ range m.B.nv, ∑ i ∈ range m.B.nv, D.c I k l * (W.T x l * (kd (m.B.sp x) (R.sc (i0 + I) / 2) * (W.T i k * (kd (m.B.sp i) ((R.sc (i0 + I) + 1) / 2) * ⟪Φ, (m.a x) ((m.a i) Ψ)⟫)))) -/ sring
omit hI in
theorem main {Ψ} (S : St Ψ) (hs : i0 + D.n ≤ R.n) (Φ : ℕ → Fk) (nm : ∀ I < D.n, ‖Φ I‖ ≤ 1) {L} (hL : ∀ s < 2, D.ls s ≤ L) : (∀ I < D.n, Integrable (R.itg Ψ (i0 + I) (Φ I))) ∧
    ∑ I ∈ range D.n, 2 * R.mm (R.sc (i0 + I)) * QF m.B.nv (D.u I) (fun r s => ⟪Φ I, m.a s (m.a r Ψ)⟫) - D.tl - L * W.Sw Ψ ≤ ∑ I ∈ range D.n, R.v Ψ (i0 + I) (Φ I) := by
  have s3 {I} (hI : I < D.n) := (R.ok (i0 + I) (by omega)).1
  --> s3 : ∀ {I : ℕ}, I < D.n → R.sc (i0 + I) < 3
  refine ⟨fun I hI => (D.one hI S (s3 hI) (nm I hI)).1, (sub_le_sub_left (a := ∑ s ∈ range 2, D.ls s * W.N.Sw Ψ s) ?_ _).trans ?_⟩
  --> ⊢ ∑ s ∈ range 2, D.ls s * W.N.Sw Ψ s ≤ L * W.Sw Ψ
  · rw [Win.Sw, mul_sum]; sc s; /-> s : ℕ;  hs : s < 2  ⊢ D.ls s * W.N.Sw Ψ s ≤ L * W.N.Sw Ψ s -/ exact mul_le_mul_of_nonneg_right (hL s hs) (W.N.Sw0 S s)
  --> ⊢ … - ∑ s ∈ range 2, D.ls s * W.N.Sw Ψ s ≤ …
  simp only [D.ls_eq, sum_mul]; rw [sum_comm (s := range 2), D.tl_eq, ← sum_sub_distrib, ← sum_sub_distrib]; sc I
  --> I : ℕ;  hI : I < D.n
  --> ⊢ (2 * R.mm (R.sc (i0 + I)) * …) - 2 * R.mm (R.sc (i0 + I)) * ((D.uu I - ∑ k ∈ range W.B.nv, ∑ l ∈ range W.B.nv, D.c I k l ^ 2) / (4 * pos (D.la_ I))) - ∑ x ∈ range 2, 2 * R.mm (R.sc (i0 + I)) * pos (D.la_ I) * (kd ((R.sc (i0 + I) + 1) / 2) x + kd (R.sc (i0 + I) / 2) x) * W.N.Sw Ψ x ≤ R.v Ψ (i0 + I) (Φ I)
  have := s3 hI; simp only [mul_assoc _ (_ + _), ← mul_sum]; simp only [add_mul, sum_add_distrib]
  --> this : R.sc (i0 + I) < 3
  --> ⊢ … - … * (∑ x ∈ range 2, kd ((R.sc (i0 + I) + 1) / 2) x * W.N.Sw Ψ x + ∑ x ∈ range 2, kd (R.sc (i0 + I) / 2) x * W.N.Sw Ψ x) ≤ R.v Ψ (i0 + I) (Φ I)
  rw [sum_kd (mem_range.2 (by omega)), sum_kd (mem_range.2 (by omega)), Trial.v]
  --> ⊢ … - … * (W.N.Sw Ψ ((R.sc (i0 + I) + 1) / 2) + W.N.Sw Ψ (R.sc (i0 + I) / 2)) ≤ 2 * R.mm (R.sc (i0 + I)) * ∫ (z : Space × Space), R.itg Ψ (i0 + I) (Φ I) z
  linear_combination 2 * mul_le_mul_of_nonneg_left (D.one hI S this (nm I hI)).2 (R.mm0 (R.sc (i0 + I))).le
end Dw
end

end
/-! ## Mdl -/
section
open MeasureTheory Finset Numerics
open scoped ComplexConjugate RealInnerProductSpace
noncomputable section
namespace St
variable {Ψ : Fk} (S : St Ψ) {v w : Space × Space → ℝ}
include S
theorem E2_add (a : BC v) (b : BC w) : (E2 Ψ fun z => v z + w z) = E2 Ψ v + E2 Ψ w := by
  have e (σ τ : ℕ) := (S.n2 σ τ (a.add b)).eq ((S.n2 σ τ a).add (S.n2 σ τ b)) fun z => add_mul ..
  --> e : ∀ (σ τ : ℕ), (N2 Ψ σ τ fun x => v x + w x) = N2 Ψ σ τ v + N2 Ψ σ τ w
  simp only [E2, e, sum_add_distrib, add_div]
theorem E2_le (a : BC v) (b : BC w) {c} (h : ∀ z, c + v z ≤ w z) : 276 * c + E2 Ψ v ≤ E2 Ψ w := by
  have := ((S.zero.mul (276 * c)).add (S.two a)).le (S.two b) fun x => by
    --> x : Fin 24 → Sp
    --> ⊢ 276 * c * ‖Ψ.r 24 x‖ ^ 2 + (∑ i, ∑ j < i, v ((x i).1, (x j).1)) * ‖Ψ.r 24 x‖ ^ 2 ≤ (∑ i, ∑ j < i, w ((x i).1, (x j).1)) * ‖Ψ.r 24 x‖ ^ 2
    rw [← add_mul]; refine mul_le_mul_of_nonneg_right (le_of_eq_of_le ?_ (sum_le_sum fun i _ => sum_le_sum fun j _ => h _)) (sq_nonneg _)
    --> ⊢ 276 * c + ∑ i, ∑ j < i, v ((x i).1, (x j).1) = ∑ i, ∑ i_1 < i, (c + v ((x i).1, (x i_1).1))
    simp only [sum_add_distrib, sum_const, Fin.card_Iio, ← sum_smul, show ∑ i : Fin 24, i.val = 276 by decide]; /-> ⊢ 276 * c + ∑ i, ∑ j < i, v ((x i).1, (x j).1) = 276 • c + ∑ i, ∑ j < i, v ((x i).1, (x j).1) -/ simp
  --> this : 276 * c * ↑(Nat.factorial 24) + ↑(Nat.factorial 24) * E2 Ψ v ≤ ↑(Nat.factorial 24) * E2 Ψ w
  exact le_of_mul_le_mul_left (by linarith) (Nat.cast_pos.2 (Nat.factorial_pos 24))
end St
/-- What the modules so far have shown. -/
def Trial.Inv {O K Q} (R : Trial O K Q) (Ψ : Fk) (k i : ℕ) (z c : ℝ) (n : ℕ) (f : ℕ → ℕ → ℝ) (M : ℕ → ℕ → ℕ → ℝ) : Prop := i ≤ R.n → BC (pv n f) ∧ ∃ Φ : ℕ → Fk, (∀ I < i, ‖Φ I‖ ≤ 1 ∧ Integrable (R.itg Ψ I (Φ I))) ∧
  c + E1 Ψ (pv n f) + ∑ σ ∈ range 2, QF nPr (M σ) (gm Ψ σ) ≤ (E2 Ψ fun x => ∑ j ∈ range k, Q.wk j x) + z * N1 Ψ 0 (fun _ => 1) + ∑ I ∈ range i, R.v Ψ I (Φ I) - QF i R.wt (GG Φ Φ)
namespace Mdl
variable {O : Ovl} {K : Kern} {Q : KW K} {R : Trial O K Q} {k0 i0 n0 : ℕ} {z0 c0 : ℝ} {f0 : ℕ → ℕ → ℝ} {M0 : ℕ → ℕ → ℕ → ℝ} (A : Mdl O K Q R k0 i0 z0 c0 n0 f0 M0) {Ψ : Fk}
theorem glob : ∑ σ ∈ range 2, QF nPr (A.M σ) (gm Ψ σ) = ∑ σ ∈ range 2, QF nPr (M0 σ) (gm Ψ σ) + QF A.m.B.nv A.Mm (G1 A.m.a Ψ) := by
  have ix (f : ℕ → ℝ) : ∑ P ∈ range nPr, (if A.ig P < A.m.np then f P else 0) = ∑ p ∈ range A.m.np, f (A.m.gp p) := by
    refine (sum_of_injOn A.m.gp (fun p hp q hq e => ?_) (fun p hp => ?_) (fun P hP n => if_neg fun l => n ⟨_, mem_range.2 l, (A.hg.2 P (mem_range.1 hP)).resolve_left l.not_ge⟩) fun p hp => ?_).symm
    --> p : ℕ;  hp : p ∈ ↑(range A.m.np);  q : ℕ;  hq : q ∈ ↑(range A.m.np);  e : A.m.gp p = A.m.gp q
    --> ⊢ p = q
    · rw [← (A.hg.1 p (mem_range.1 hp)).2, e, (A.hg.1 q (mem_range.1 hq)).2]
    --> p : ℕ;  hp : p ∈ ↑(range A.m.np)  ⊢ A.m.gp p ∈ ↑(range nPr)
    · exact mem_range.2 (A.hg.1 p (mem_range.1 hp)).1
    --> p : ℕ;  hp : p ∈ range A.m.np  ⊢ f (A.m.gp p) = if A.ig (A.m.gp p) < A.m.np then f (A.m.gp p) else 0
    · rw [(A.hg.1 p (mem_range.1 hp)).2, if_pos (mem_range.1 hp)]
  rw [QF_congr (A := A.Mm) (B := fun r s => kd (A.m.B.sp r) (A.m.B.sp s) * A.Mm r s) fun r hr s hs => by rcases A.mz r hr s hs with e | e <;> simp [e, kd_self], ← A.m.spin, ← sum_add_distrib]; sc σ
  --> σ : ℕ;  hσ : σ < 2
  --> ⊢ QF nPr (A.M σ) (gm Ψ σ) = QF nPr (M0 σ) (gm Ψ σ) + QF A.m.B.nv A.Mm (GG (A.m.Th Ψ σ) (A.m.Th Ψ σ))
  obtain ⟨t, ht⟩ : ∃ t : ℕ → Fk, ∀ p, an σ (PrD (A.m.gp p)) Ψ = t p := ⟨_, fun _ => rfl⟩
  trans QF nPr (M0 σ) (gm Ψ σ) + QF A.m.np (A.ML σ) (GG t t)
  --> ⊢ QF nPr (A.M σ) (gm Ψ σ) = QF nPr (M0 σ) (gm Ψ σ) + QF A.m.np (A.ML σ) (GG t t)
  · simp only [QF, A.M_eq, add_mul, sum_add_distrib, ite_mul, zero_mul, sum_ite_irrel, sum_const_zero, ix, gm, ht]; congr 1; sc p q; /-> p : ℕ;  hp : p < A.m.np;  q : ℕ;  hq : q < A.m.np  ⊢ A.ML σ (A.ig (A.m.gp p)) (A.ig (A.m.gp q)) * ⟪t p, t q⟫ = A.ML σ p q * GG t t p q -/ rw [(A.hg.1 p hp).2, (A.hg.1 q hq).2]
  --> ⊢ QF nPr (M0 σ) (gm Ψ σ) + QF A.m.np (A.ML σ) (GG t t) = …
  have e {r} (hr : r < A.m.B.nv) : A.m.Th Ψ σ r = mv A.m.np (fun p r => kd (A.m.B.sp r) σ * A.m.B.O r p) t r := by
    by_cases e : A.m.B.sp r = σ <;> simp [Modes.Th, mv, kd, e, Modes.a, Modes.e, A.m.B.full _ hr, ht]
  congr 1; refine Eq.trans ?_ ((QF_mv ..).symm.trans (QF_congr' (fun r hr s hs => (congrArg₂ (inner ℝ) (e hr) (e hs)).symm) _)); refine QF_congr (fun p _ q _ => ?_) _
  --> p : ℕ;  x✝¹ : p < A.m.np;  q : ℕ;  x✝ : q < A.m.np
  --> ⊢ A.ML σ p q = ∑ p_1 ∈ range A.m.B.nv, kd (A.m.B.sp p_1) σ * A.m.B.O p_1 p * ∑ q_1 ∈ range A.m.B.nv, kd (A.m.B.sp q_1) σ * A.m.B.O q_1 q * A.Mm p_1 q_1
  rw [A.ML_eq]; sc r; by_cases e : A.m.B.sp r = σ; swap; /-> r : ℕ;  hr : r < A.m.B.nv;  e : ¬A.m.B.sp r = σ  ⊢ (if A.m.B.sp r = σ ∧ A.m.B.lo r ≤ p ∧ p < A.m.B.hi r then A.m.B.O r p * A.Y q r else 0) = kd (A.m.B.sp r) σ * A.m.B.O r p * ∑ q_1 ∈ range A.m.B.nv, kd (A.m.B.sp q_1) σ * A.m.B.O q_1 q * A.Mm r q_1 -/ · simp [e, kd]
  --> r : ℕ;  hr : r < A.m.B.nv;  e : A.m.B.sp r = σ
  --> ⊢ (if A.m.B.sp r = σ ∧ A.m.B.lo r ≤ p ∧ p < A.m.B.hi r then A.m.B.O r p * A.Y q r else 0) = kd (A.m.B.sp r) σ * A.m.B.O r p * ∑ q_1 ∈ range A.m.B.nv, kd (A.m.B.sp q_1) σ * A.m.B.O q_1 q * A.Mm r q_1
  by_cases l : A.m.B.lo r ≤ p ∧ p < A.m.B.hi r; swap; /-> l : ¬(A.m.B.lo r ≤ p ∧ p < A.m.B.hi r) -/ · simp [A.m.B.O_eq r p, l]
  --> l : A.m.B.lo r ≤ p ∧ p < A.m.B.hi r
  rw [if_pos (And.intro e l), kd, if_pos e, one_mul, A.Y_eq]; congr 1; sc s
  --> s : ℕ;  hs : s < A.m.B.nv
  --> ⊢ (if A.m.B.sp r = A.m.B.sp s ∧ A.m.B.lo s ≤ q ∧ q < A.m.B.hi s then A.m.B.O s q * A.Mm r s else 0) = kd (A.m.B.sp s) σ * A.m.B.O s q * A.Mm r s
  by_cases z : A.m.B.sp s = σ; swap; /-> z : ¬A.m.B.sp s = σ -/ · simp [kd, z, e, Ne.symm z]
  --> z : A.m.B.sp s = σ
  rw [z, kd_self, one_mul]; refine ite_eq_left_iff.2 fun k => ?_
  --> k : ¬(A.m.B.sp r = σ ∧ A.m.B.lo s ≤ q ∧ q < A.m.B.hi s)  ⊢ 0 = A.m.B.O s q * A.Mm r s
  rw [A.m.B.O_eq, if_neg fun l => k ⟨e, l⟩, zero_mul]
def P (Ψ : Fk) (I : ℕ) : Fk := A.m.a (A.hj I) (A.m.a (A.hi I) Ψ)
theorem hU : ∑ i ∈ range A.no, ∑ j ∈ range i, QF A.m.B.nv (A.U i j) (G2 A.m.a Ψ i j) = ∑ i ∈ range A.no, ∑ j ∈ range i, QF A.m.B.nv (A.B.U i j) (G2 A.m.a Ψ i j) +
    ∑ I ∈ range A.nI, QF A.m.B.nv (A.UD I) fun r s => ⟪A.P Ψ I, A.m.a s (A.m.a r Ψ)⟫ := by
  have e (i j : ℕ) : A.U i j = fun p q => A.B.U i j p q + ∑ I ∈ range A.nI, kd (A.hi I) i * (kd (A.hj I) j * A.UD I p q) := by
    ext p q; rw [A.U_eq, sum_rng (min_le_right ..) fun I hI k => if_neg (by rintro ⟨rfl, rfl⟩; have := A.hI I hI; omega)]; congr 1; sc I
    --> p q I : ℕ;  hI : I < A.nI
    --> ⊢ (if A.hi I = i ∧ A.hj I = j then A.UD I p q else 0) = kd (A.hi I) i * (kd (A.hj I) j * A.UD I p q)
    by_cases a : A.hi I = i <;> simp [a, kd]
  simp only [e, QF_add, QF_sum, QF_mul, sum_add_distrib]; congr 1
  --> ⊢ ∑ x ∈ range A.no, ∑ x_1 ∈ range x, ∑ x_2 ∈ range A.nI, kd (A.hi x_2) x * (kd (A.hj x_2) x_1 * QF A.m.B.nv (A.UD x_2) (G2 A.m.a Ψ x x_1)) = …
  rw [sum_congr rfl fun i _ => sum_comm, sum_comm]; sc I; simp only [← mul_sum]
  --> I : ℕ;  hI : I < A.nI
  --> ⊢ ∑ x ∈ range A.no, kd (A.hi I) x * ∑ i ∈ range x, kd (A.hj I) i * QF A.m.B.nv (A.UD I) (G2 A.m.a Ψ x i) = …
  rw [sum_kd (mem_range.2 (A.hI I hI).1), sum_kd (mem_range.2 (A.hI I hI).2.1)]
  --> ⊢ QF A.m.B.nv (A.UD I) (G2 A.m.a Ψ (A.hi I) (A.hj I)) = …
  refine QF_congr' (fun p _ q _ => ?_) _; /-> p : ℕ;  x✝¹ : p < A.m.B.nv;  q : ℕ;  x✝ : q < A.m.B.nv  ⊢ G2 A.m.a Ψ (A.hi I) (A.hj I) p q = ⟪A.P Ψ I, (A.m.a q) ((A.m.a p) Ψ)⟫ -/ rw [G2, P, A.m.car.aa p, A.m.car.aa (A.hi I), inner_neg_neg]
variable (S : St Ψ)
include S
theorem P1 {I} (h : I < A.nI) : ‖A.P Ψ I‖ ≤ 1 := by
  have := A.hI I h; have := A.G.ok.2.1
  --> this✝ : A.hi I < A.no ∧ A.hj I < A.hi I ∧ A.ir (A.hi I) (A.hj I) 0 ≤ I ∧ I < A.ir (A.hi I) (A.hj I) 1
  --> this : A.no ≤ A.m.B.nv
  exact (A.m.car.le (mem_range.2 (by omega)) _).trans ((A.m.car.le (mem_range.2 (by omega)) _).trans S.norm.le)
theorem pairs (hs : i0 + A.nI ≤ R.n) : (∀ I < A.nI, Integrable (R.itg Ψ (i0 + I) (A.P Ψ I))) ∧
    (∑ I ∈ range A.nI, QF A.m.B.nv (A.UD I) fun r s => ⟪A.P Ψ I, A.m.a s (A.m.a r Ψ)⟫) - A.D1.tl - A.D2.tl - (A.L1 - A.G.lam) * A.W1.Sw Ψ - A.L2 * A.W2.Sw Ψ ≤
    ∑ I ∈ range A.nI, R.v Ψ (i0 + I) (A.P Ψ I) - QF A.nI (fun I J => R.wt (i0 + I) (i0 + J)) (GG (A.P Ψ) (A.P Ψ)) := by
  have n := A.nI_eq; have i (I : ℕ) : A.i1 + I = i0 + (A.D1.n + I) := by have := A.i1_eq; /-> n : A.nI = A.D1.n + A.D2.n;  this : A.i1 = i0 + A.D1.n -/ omega
  --> n : A.nI = A.D1.n + A.D2.n
  have a := A.D1.main S (by omega) (A.P Ψ) (fun I _ => A.P1 S (by omega)) (L := A.L1 - A.G.lam) fun s hs => by linarith [(A.ok.2.2 s hs).1]
  --> a : (∀ I < A.D1.n, Integrable (R.itg Ψ (i0 + I) (A.P Ψ I)) volume) ∧ (∑ I ∈ range A.D1.n, 2 * R.mm (R.sc (i0 + I)) * QF A.m.B.nv (A.D1.u I) fun r s => ⟪A.P Ψ I, (A.m.a s) ((A.m.a r) Ψ)⟫) - A.D1.tl - (A.L1 - A.G.lam) * A.W1.Sw Ψ ≤ ∑ I ∈ range A.D1.n, R.v Ψ (i0 + I) (A.P Ψ I)
  have b := A.D2.main S (by rw [i]; omega) (fun I => A.P Ψ (A.D1.n + I)) (fun I _ => A.P1 S (by omega)) fun s hs => (A.ok.2.2 s hs).2
  --> b : (∀ I < A.D2.n, Integrable (R.itg Ψ (A.i1 + I) (A.P Ψ (A.D1.n + I))) volume) ∧ (∑ I ∈ range A.D2.n, 2 * R.mm (R.sc (A.i1 + I)) * QF A.m.B.nv (A.D2.u I) fun r s => ⟪A.P Ψ (A.D1.n + I), (A.m.a s) ((A.m.a r) Ψ)⟫) - A.D2.tl - A.L2 * A.W2.Sw Ψ ≤ ∑ I ∈ range A.D2.n, R.v Ψ (A.i1 + I) (A.P Ψ (A.D1.n + I))
  simp only [i] at b; refine ⟨fun I hI => ?_, ?_⟩
  --> b : (∀ I < A.D2.n, Integrable (R.itg Ψ (i0 + (A.D1.n + I)) (A.P Ψ (A.D1.n + I))) volume) ∧ (∑ x ∈ range A.D2.n, 2 * R.mm (R.sc (i0 + (A.D1.n + x))) * QF A.m.B.nv (A.D2.u x) fun r s => ⟪A.P Ψ (A.D1.n + x), (A.m.a s) ((A.m.a r) Ψ)⟫) - A.D2.tl - A.L2 * A.W2.Sw Ψ ≤ ∑ x ∈ range A.D2.n, R.v Ψ (i0 + (A.D1.n + x)) (A.P Ψ (A.D1.n + x))
  --> I : ℕ;  hI : I < A.nI  ⊢ Integrable (R.itg Ψ (i0 + I) (A.P Ψ I)) volume
  · rcases lt_or_ge I A.D1.n with l | l; /-> l : I < A.D1.n -/ · exact a.1 I l
    --> l : A.D1.n ≤ I
    obtain ⟨J, rfl⟩ := Nat.exists_eq_add_of_le l; /-> J : ℕ;  hI : A.D1.n + J < A.nI;  l : A.D1.n ≤ A.D1.n + J  ⊢ Integrable (R.itg Ψ (i0 + (A.D1.n + J)) (A.P Ψ (A.D1.n + J))) volume -/ exact b.1 J (by omega)
  --> b : (∀ I < A.D2.n, Integrable (R.itg Ψ (i0 + (A.D1.n + I)) (A.P Ψ (A.D1.n + I))) volume) ∧ (∑ x ∈ range A.D2.n, 2 * R.mm (R.sc (i0 + (A.D1.n + x))) * QF A.m.B.nv (A.D2.u x) fun r s => ⟪A.P Ψ (A.D1.n + x), (A.m.a s) ((A.m.a r) Ψ)⟫) - A.D2.tl - A.L2 * A.W2.Sw Ψ ≤ ∑ x ∈ range A.D2.n, R.v Ψ (i0 + (A.D1.n + x)) (A.P Ψ (A.D1.n + x))
  --> ⊢ (∑ I ∈ range A.nI, QF A.m.B.nv (A.UD I) fun r s => ⟪A.P Ψ I, (A.m.a s) ((A.m.a r) Ψ)⟫) - A.D1.tl - A.D2.tl - (A.L1 - A.G.lam) * A.W1.Sw Ψ - A.L2 * A.W2.Sw Ψ ≤ ∑ I ∈ range A.nI, R.v Ψ (i0 + I) (A.P Ψ I) - QF A.nI (fun I J => R.wt (i0 + I) (i0 + J)) (GG (A.P Ψ) (A.P Ψ))
  have e (I : ℕ) : (QF A.m.B.nv (A.UD I) fun r s => ⟪A.P Ψ I, A.m.a s (A.m.a r Ψ)⟫) = 2 * R.mm (R.sc (i0 + I)) * (QF A.m.B.nv (fun p q => if I < A.D1.n then A.D1.u I p q else A.D2.u (I - A.D1.n) p q) fun r s => ⟪A.P Ψ I, A.m.a s (A.m.a r Ψ)⟫) -
      ∑ J ∈ range A.nI, R.wt (i0 + I) (i0 + J) * ⟪A.P Ψ I, A.P Ψ J⟫ := by
    rw [QF_congr fun p _ q _ => (A.UD_eq I p q).trans (congrArg _ (ite_eq_left_iff.2 fun k => (sum_eq_zero fun J hJ => if_neg (by have := A.hI J (mem_range.1 hJ); omega)).symm)), QF_sub, QF_mul, QF_sum]; congr 1; sc J
    --> J : ℕ;  hJ : J < A.nI
    --> ⊢ (QF A.m.B.nv (fun p q => if A.hi J = p ∧ A.hj J = q then R.wt (i0 + I) (i0 + J) else 0) …) = …
    have := A.hI J hJ; have := A.G.ok.2.1
    --> this✝ : A.hi J < A.no ∧ A.hj J < A.hi J ∧ A.ir (A.hi J) (A.hj J) 0 ≤ J ∧ J < A.ir (A.hi J) (A.hj J) 1
    --> this : A.no ≤ A.m.B.nv
    simp only [QF, ite_and, ite_mul, zero_mul, sum_ite_irrel, sum_const_zero, sum_ite_eq, mem_range]; rw [if_pos (by omega), if_pos (by omega)]; /-> ⊢ R.wt (i0 + I) (i0 + J) * ⟪A.P Ψ I, (A.m.a (A.hj J)) ((A.m.a (A.hi J)) Ψ)⟫ = … -/ rfl
  simp only [e, sum_sub_distrib]; rw [QF]; simp only [GG]; generalize ∑ I ∈ range A.nI, ∑ J ∈ range A.nI, R.wt (i0 + I) (i0 + J) * ⟪A.P Ψ I, A.P Ψ J⟫ = x
  --> x : ℝ
  --> ⊢ (∑ x ∈ range A.nI, 2 * R.mm (R.sc (i0 + x)) * QF A.m.B.nv (fun p q => if x < A.D1.n then A.D1.u x p q else A.D2.u (x - A.D1.n) p q) fun r s => ⟪A.P Ψ x, (A.m.a s) ((A.m.a r) Ψ)⟫) - x - A.D1.tl - A.D2.tl - (A.L1 - A.G.lam) * A.W1.Sw Ψ - A.L2 * A.W2.Sw Ψ ≤ … - x
  rw [n, sum_range_add, sum_range_add, sum_congr rfl fun I hI => congrArg _ (QF_congr (fun p _ q _ => if_pos (mem_range.1 hI)) _)]
  simp only [Nat.add_sub_cancel_left, (Nat.le_add_right _ _).not_gt, if_false]; linarith [a.2, b.2]
theorem main (h : R.Inv Ψ k0 i0 z0 c0 n0 f0 M0) {k i z c n} {f : ℕ → ℕ → ℝ} {M : ℕ → ℕ → ℕ → ℝ} (ek : k = A.k1) (ei : i = A.i2) (ez : z = A.z1) (ec : c = A.cst) (en : n = A.F.n) (ef : ∀ t j, f t j = A.F.f t j) (eM : ∀ s p q, M s p q = A.M s p q) : R.Inv Ψ k i z c n f M := by
  rw [ek, ei, ez, ec, en, funext₂ ef, funext₃ eM, A.k1_eq, A.i2_eq, A.z1_eq]; intro hs; obtain ⟨b0, Φ, hΦ, h⟩ := h (by omega); obtain ⟨int, D⟩ := A.pairs S hs
  --> hs : i0 + A.nI ≤ R.n;  b0 : BC (pv n0 f0);  Φ : ℕ → Fk
  --> hΦ : ∀ I < i0, ‖Φ I‖ ≤ 1 ∧ Integrable (R.itg Ψ I (Φ I)) volume
  --> h : c0 + E1 Ψ (pv n0 f0) + ∑ σ ∈ range 2, QF nPr (M0 σ) (gm Ψ σ) ≤ ((E2 Ψ fun x => ∑ j ∈ range k0, Q.wk j x) + z0 * N1 Ψ 0 fun x => 1) + ∑ I ∈ range i0, R.v Ψ I (Φ I) - QF i0 R.wt (GG Φ Φ)
  --> int : ∀ I < A.nI, Integrable (R.itg Ψ (i0 + I) (A.P Ψ I)) volume
  --> D : (∑ I ∈ range A.nI, QF A.m.B.nv (A.UD I) fun r s => ⟪A.P Ψ I, (A.m.a s) ((A.m.a r) Ψ)⟫) - A.D1.tl - A.D2.tl - (A.L1 - A.G.lam) * A.W1.Sw Ψ - A.L2 * A.W2.Sw Ψ ≤ ∑ I ∈ range A.nI, R.v Ψ (i0 + I) (A.P Ψ I) - QF A.nI (fun I J => R.wt (i0 + I) (i0 + J)) (GG (A.P Ψ) (A.P Ψ))
  --> ⊢ BC (pv A.F.n A.F.f) ∧ ∃ Φ, (∀ I < i0 + A.nI, ‖Φ I‖ ≤ 1 ∧ Integrable (R.itg Ψ I (Φ I)) volume) ∧ A.cst + E1 Ψ (pv A.F.n A.F.f) + ∑ σ ∈ range 2, QF nPr (A.M σ) (gm Ψ σ) ≤ ((E2 Ψ fun x => ∑ j ∈ range (k0 + A.C.nk), Q.wk j x) + (z0 + A.z) * N1 Ψ 0 fun x => 1) + ∑ I ∈ range (i0 + A.nI), R.v Ψ I (Φ I) - QF (i0 + A.nI) R.wt (GG Φ Φ)
  have F : pv A.F.n A.F.f = fun x => pv n0 f0 x + (pv A.C.U.n A.C.U.f x + (-A.L1 * Gs A.W1.X A.W1.w x + -A.L2 * Gs A.W2.X A.W2.w x)) := by
    ext x; rw [A.F.val, A.F1.val]; congr 2; /-> x : Space  ⊢ pv A.nw A.fw x = -A.L1 * Gs A.W1.X A.W1.w x + -A.L2 * Gs A.W2.X A.W2.w x -/ rcases A.ok.2.1 with e | e <;> simp [e, pv, sum_range_succ, A.fw_eq, Gs]
  have b1 := (Gs_bc (fun d _ => A.W1.w0 d) A.W1.X).smul (-A.L1); have b2 := (Gs_bc (fun d _ => A.W2.w0 d) A.W2.X).smul (-A.L2); have b3 := A.C.U_bc.add (b1.add b2)
  --> b1 : BC fun x => -A.L1 * Gs A.W1.X A.W1.w x;  b2 : BC fun x => -A.L2 * Gs A.W2.X A.W2.w x
  --> b3 : BC fun x => pv A.C.U.n A.C.U.f x + (-A.L1 * Gs A.W1.X A.W1.w x + -A.L2 * Gs A.W2.X A.W2.w x)
  obtain ⟨X, x0, x1⟩ : ∃ X : ℕ → Fk, (∀ I < i0, X I = Φ I) ∧ ∀ J, X (i0 + J) = A.P Ψ J := ⟨fun I => if I < i0 then Φ I else A.P Ψ (I - i0), fun I l => if_pos l, by simp⟩
  rw [F]; refine ⟨b0.add b3, X, fun I hI => ?_, ?_⟩
  --> I : ℕ;  hI : I < i0 + A.nI  ⊢ ‖X I‖ ≤ 1 ∧ Integrable (R.itg Ψ I (X I)) volume
  · rcases lt_or_ge I i0 with l | l; /-> l : I < i0 -/ · rw [x0 I l]; /-> ⊢ ‖Φ I‖ ≤ 1 ∧ Integrable (R.itg Ψ I (Φ I)) volume -/ exact hΦ I l
    --> l : i0 ≤ I
    obtain ⟨J, rfl⟩ := Nat.exists_eq_add_of_le l; rw [x1]; /-> J : ℕ;  hI : i0 + J < i0 + A.nI;  l : i0 ≤ i0 + J  ⊢ ‖A.P Ψ J‖ ≤ 1 ∧ Integrable (R.itg Ψ (i0 + J) (A.P Ψ J)) volume -/ exact ⟨A.P1 S (by omega), int J (by omega)⟩
  --> ⊢ (A.cst + E1 Ψ fun x => pv n0 f0 x + (pv A.C.U.n A.C.U.f x + (-A.L1 * Gs A.W1.X A.W1.w x + -A.L2 * Gs A.W2.X A.W2.w x))) + … ≤ … + ∑ I ∈ range (i0 + A.nI), R.v Ψ I (X I) - QF (i0 + A.nI) R.wt (GG X X)
  have q : QF (i0 + A.nI) R.wt (GG X X) ≤ QF i0 R.wt (GG Φ Φ) + QF A.nI (fun I J => R.wt (i0 + I) (i0 + J)) (GG (A.P Ψ) (A.P Ψ)) + ∑ I ∈ range i0, ∑ J ∈ range A.nI, |R.wt I (i0 + J) + R.wt (i0 + J) I| := by
    have : ∑ I ∈ range i0, ∑ J ∈ range A.nI, (R.wt I (i0 + J) * ⟪X I, A.P Ψ J⟫ + R.wt (i0 + J) I * ⟪A.P Ψ J, X I⟫) ≤ ∑ I ∈ range i0, ∑ J ∈ range A.nI, |R.wt I (i0 + J) + R.wt (i0 + J) I| := by
      sc I J; rw [real_inner_comm (X I), ← add_mul, x0 I hI]; refine (le_abs_self _).trans ?_; rw [abs_mul]
      --> I : ℕ;  hI : I < i0;  J : ℕ;  hJ : J < A.nI
      --> ⊢ |R.wt I (i0 + J) + R.wt (i0 + J) I| * |⟪Φ I, A.P Ψ J⟫| ≤ |R.wt I (i0 + J) + R.wt (i0 + J) I|
      exact mul_le_of_le_one_right (abs_nonneg _) ((abs_real_inner_le_norm ..).trans (mul_le_one₀ (hΦ I hI).1 (norm_nonneg _) (A.P1 S hJ)))
    rw [QF_congr' (g := GG Φ Φ) (g' := GG X X) fun p hp q hq => by simp only [GG, x0 p hp, x0 q hq]]
    --> ⊢ QF (i0 + A.nI) R.wt (GG X X) ≤ QF i0 R.wt (GG X X) + … + …
    simp only [QF, GG, sum_range_add, sum_add_distrib, x1] at this ⊢; rw [sum_comm (s := range A.nI) (t := range i0)]; /-> this : ∑ x ∈ range i0, ∑ x_1 ∈ range A.nI, R.wt x (i0 + x_1) * ⟪X x, A.P Ψ x_1⟫ + ∑ x ∈ range i0, ∑ x_1 ∈ range A.nI, R.wt (i0 + x_1) x * ⟪A.P Ψ x_1, X x⟫ ≤ …  ⊢ (long) -/ linarith
  have E : (E2 Ψ fun x => ∑ j ∈ range (k0 + A.C.nk), Q.wk j x) = (E2 Ψ fun x => ∑ j ∈ range k0, Q.wk j x) + E2 Ψ A.C.w := by
    simp only [sum_range_add]; /-> ⊢ (E2 Ψ fun x => ∑ j ∈ range k0, Q.wk j x + ∑ x_1 ∈ range A.C.nk, Q.wk (k0 + x_1) x) = … -/ exact S.E2_add (BC.sum _ fun j _ => Q.wk_bc j) A.C.w_bc
  have C := A.C.main S A.m.B.nv A.m.B.sp A.m.e A.B.xx A.B.xx_a; rw [sum_sub_distrib] at C
  --> C : A.C.cst + E1 Ψ (pv A.C.U.n A.C.U.f) + ((∑ x ∈ range A.C.ng, QF A.m.B.nv (A.B.xx x) fun m j => ⟪((an (A.m.B.sp j)) (A.m.e j)) Ψ, ((an (A.m.B.sp m)) ((DS.mul ⋯) (A.m.e m))) Ψ⟫) - ∑ x ∈ range A.C.ng, ‖∑ m ∈ range A.m.B.nv, ∑ j ∈ range A.m.B.nv, A.B.xx x m j • (cr (A.m.B.sp m) (A.m.e m)) (((an (A.m.B.sp j)) (A.m.e j)) Ψ)‖ ^ 2 / 2) ≤ E2 Ψ A.C.w
  have B := A.B.main A.m.car A.G.ok.2.1 S.norm; conv at B => rhs; simp only [Modes.a, Modes.c]
  --> B : A.B.cst + QF A.m.B.nv A.B.M (G1 A.m.a Ψ) + ∑ i ∈ range A.no, ∑ j ∈ range i, QF A.m.B.nv (A.B.U i j) (G2 A.m.a Ψ i j) ≤ -∑ g ∈ range A.C.ng, ‖∑ m ∈ range A.m.B.nv, ∑ j ∈ range A.m.B.nv, A.B.xx g m j • (cr (A.m.B.sp m) (A.m.e m)) (((an (A.m.B.sp j)) (A.m.e j)) Ψ)‖ ^ 2 / 2
  have T := A.T.main (fun i hi j hj p hp q hq => (A.uz p hp i hi j hj q hq).resolve_left) A.m.car A.G.ok.2.1 S.norm; rw [A.hU] at T
  --> T : A.T.cst + QF A.m.B.nv A.T.M (G1 A.m.a Ψ) ≤ ∑ i ∈ range A.no, ∑ j ∈ range i, QF A.m.B.nv (A.B.U i j) (G2 A.m.a Ψ i j) + ∑ I ∈ range A.nI, QF A.m.B.nv (A.UD I) fun r s => ⟪A.P Ψ I, (A.m.a s) ((A.m.a r) Ψ)⟫
  rw [E, sum_range_add, sum_congr (s₁ := range i0) rfl fun I hI => congrArg _ (x0 I (mem_range.1 hI)), A.glob, QF_congr fun p _ q _ => A.Mm_eq p q, A.cst_eq, S.E1_add b0 b3, S.E1_add A.C.U_bc (b1.add b2), S.E1_add b1 b2]
  simp only [x1, QF_add, E1_smul, QF_mul _ A.L1, QF_mul _ A.L2, QF_mul _ A.z]
  linear_combination h + q + C + B + T + D + A.G.main S + A.L1 * A.W1.Sw_eq Ψ + A.L2 * A.W2.Sw_eq Ψ + mul_le_mul_of_nonneg_left (A.m.bessel S) A.ok.1
end Mdl
theorem Many.main {O} (M : Many O) {Ψ} (S : St Ψ) : BC (pv M.nD M.fD) ∧
    M.cD + 276 * M.K.c0 + E1 Ψ (pv M.nD M.fD) + ∑ σ ∈ range 2, QF nPr (M.MD σ) (gm Ψ σ) ≤ (E2 Ψ fun z => M.K.val ‖z.1 - z.2‖) + 1.3 * N1 Ψ 0 fun _ => 1 := by
  have h : M.R.Inv Ψ 0 0 M.z0 M.z0 0 one M.M0 := fun _ => ⟨pv_bc (by simp), 0, by simp, by simp [M.z0_eq, M.M0_eq, QF, E1, N1, E2, N2, pv]⟩
  replace h := M.A.main S h M.kA_eq M.iA_eq M.zA_eq M.cA_eq M.nA_eq M.fA_eq M.MA_eq
  --> h : M.R.Inv Ψ M.kA M.iA M.zA M.cA M.nA M.fA M.MA
  replace h := M.B.main S h M.kB_eq M.iB_eq M.zB_eq M.cB_eq M.nB_eq M.fB_eq M.MB_eq
  --> h : M.R.Inv Ψ M.kB M.iB M.zB M.cB M.nB M.fB M.MB
  replace h := M.C.main S h M.kC_eq M.iC_eq M.zC_eq M.cC_eq M.nC_eq M.fC_eq M.MC_eq
  --> h : M.R.Inv Ψ M.kC M.iC M.zC M.cC M.nC M.fC M.MC
  replace h := M.D.main S h M.kD_eq M.iD_eq M.zD_eq M.cD_eq M.nD_eq M.fD_eq M.MD_eq
  --> h : M.R.Inv Ψ M.kD M.iD M.zD M.cD M.nD M.fD M.MD
  rw [M.ok.1, M.ok.2.1] at h; obtain ⟨b, Φ, hΦ, h⟩ := h le_rfl; refine ⟨b, ?_⟩
  --> h✝ : M.R.Inv Ψ 10 M.R.n M.zD M.cD M.nD M.fD M.MD;  b : BC (pv M.nD M.fD);  Φ : ℕ → Fk
  --> hΦ : ∀ I < M.R.n, ‖Φ I‖ ≤ 1 ∧ Integrable (M.R.itg Ψ I (Φ I)) volume
  --> h : M.cD + E1 Ψ (pv M.nD M.fD) + ∑ σ ∈ range 2, QF nPr (M.MD σ) (gm Ψ σ) ≤ ((E2 Ψ fun x => ∑ j ∈ range 10, M.Q.wk j x) + M.zD * N1 Ψ 0 fun x => 1) + ∑ I ∈ range M.R.n, M.R.v Ψ I (Φ I) - QF M.R.n M.R.wt (GG Φ Φ)
  --> ⊢ M.cD + 276 * M.K.c0 + E1 Ψ (pv M.nD M.fD) + ∑ σ ∈ range 2, QF nPr (M.MD σ) (gm Ψ σ) ≤ (E2 Ψ fun z => M.K.val ‖z.1 - z.2‖) + 1.3 * N1 Ψ 0 fun x => 1
  have b1 := BC.sum (range 10) fun j _ => M.Q.wk_bc j; have b2 := BC.sum (range 4) fun j _ => M.Q.wg_bc j
  --> b1 : BC fun x => ∑ i ∈ range 10, M.Q.wk i x;  b2 : BC fun x => ∑ i ∈ range 4, M.Q.wg i x
  have e := S.E2_le (b1.add b2) M.K.bc2 M.Q.tot; rw [S.E2_add b1 b2] at e
  --> e : 276 * M.K.c0 + ((E2 Ψ fun x => ∑ i ∈ range 10, M.Q.wk i x) + E2 Ψ fun x => ∑ i ∈ range 4, M.Q.wg i x) ≤ E2 Ψ fun x => M.K.val ‖x.1 - x.2‖
  have p : 0 ≤ N1 Ψ 0 fun _ => 1 := integral_nonneg fun x => by positivity
  --> p : 0 ≤ N1 Ψ 0 fun x => 1
  linarith [M.R.main S Φ fun I hI => (hΦ I hI).2, mul_le_mul_of_nonneg_right M.ok.2.2 p]
end

end
/-! ## Jet -/
section
open MeasureTheory Finset Numerics
open scoped ComplexConjugate RealInnerProductSpace
noncomputable section
def Der (k : Fin 3) (f g : DS) : Prop := PD (ek k) f.f fun x => g.f x - .I * Av k x * f.f x
section
variable {k : Fin 3} {f g f' g' : DS}
theorem Der.dk (h : Der k f g) : Dk k f.f = g.f := by ext x; /-> x : Space  ⊢ Dk k f.f x = g.f x -/ simp [Dk, (h x).deriv]
theorem Der.zero : Der k 0 0 := (PD.const _ 0).cg (by simp) (by simp)
theorem Der.add (h : Der k f f') (l : Der k g g') : Der k (f + g) (f' + g') := (PD.add h l).cg (by simp) fun x => by simp; /-> ⊢ f'.f x + g'.f x - Complex.I * ↑(Av k x) * (f.f x + g.f x) = f'.f x - Complex.I * ↑(Av k x) * f.f x + (g'.f x - Complex.I * ↑(Av k x) * g.f x) -/ ring
theorem Der.smul (h : Der k f f') (c : ℂ) : Der k (c • f) (c • f') := (PD.smul h c).cg (by simp) fun x => by simp; /-> ⊢ c * f'.f x - Complex.I * ↑(Av k x) * (c * f.f x) = c * (f'.f x - Complex.I * ↑(Av k x) * f.f x) -/ ring
theorem Der.adj (h : Der k f f') (l : Der k g g') : inner ℂ f' g = -inner ℂ f g' := by
  have := (((PD.cj h).mul l).cg (g' := fun x => conj (f'.f x) * g.f x + conj (f.f x) * g'.f x) (fun _ => rfl) fun x => by simp; ring).hi (g.dec.mul f.tame.cj) ((g.dec.mul f'.tame.cj).add (g'.dec.mul f.tame.cj))
  --> this : HI (fun x => (starRingEnd ℂ) (f'.f x) * g.f x + (starRingEnd ℂ) (f.f x) * g'.f x) 0
  exact eq_neg_of_add_eq_zero_left (((f'.hi g).add (f.hi g')).eq this fun _ => rfl)
theorem DD_ex (k) : ∃ D : DS →ₗ[ℂ] DS, ∀ f g, Der k f g → D f = g := by
  let G : Submodule ℂ (DS × DS) := ⟨⟨⟨{z | Der k z.1 z.2}, Der.add⟩, Der.zero⟩, fun c _ h => Der.smul h c⟩
  obtain ⟨D, h⟩ := G.toLinearPMap.toFun.exists_extend
  --> D : DS →ₗ[ℂ] DS;  h : D ∘ₗ G.toLinearPMap.domain.subtype = G.toLinearPMap.toFun
  refine ⟨D, fun f g (m : (f, g) ∈ G) => ?_⟩
  --> f g : DS;  m : (f, g) ∈ G
  rw [← G.toLinearPMap_graph_eq fun z (m : Der k z.1 z.2) e => DS.ext (congrFun ((e ▸ m).dk.symm.trans Der.zero.dk)), LinearPMap.mem_graph_iff] at m
  --> m : ∃ y, ↑y = (f, g).1 ∧ ↑G.toLinearPMap y = (f, g).2
  obtain ⟨y, rfl, rfl⟩ := m; /-> y : ↥G.toLinearPMap.domain  ⊢ D ↑y = ↑G.toLinearPMap y -/ exact LinearMap.congr_fun h y
def DD (k : Fin 3) : DS →ₗ[ℂ] DS := (DD_ex k).choose
theorem Der.eq (h : Der k f g) : DD k f = g := (DD_ex k).choose_spec _ _ h
theorem Der.self (h : Der k f g) : Der k f (DD k f) := h.eq.symm ▸ h
def C1 : Submodule ℂ DS := ⟨⟨⟨{f | ∀ k, Der k f (DD k f)}, fun a b k => ((a k).add (b k)).self⟩, fun _ => Der.zero.self⟩, fun c _ h k => ((h k).smul c).self⟩
def C2 : Submodule ℂ DS where
  carrier := {f | ContDiff ℝ 2 f.f ∧ f ∈ C1 ∧ ∀ k, DD k f ∈ C1}
  zero_mem' := ⟨contDiff_const (c := 0), by simp, by simp⟩
  add_mem' a b := ⟨a.1.add b.1, add_mem a.2.1 b.2.1, fun k => by rw [map_add]; /-> ⊢ (DD k) a✝ + (DD k) b✝ ∈ C1 -/ exact add_mem (a.2.2 k) (b.2.2 k)⟩
  smul_mem' c _ a := ⟨contDiff_const.mul a.1, C1.smul_mem c a.2.1, fun k => by rw [map_smul]; /-> ⊢ c • (DD k) x✝ ∈ C1 -/ exact C1.smul_mem c (a.2.2 k)⟩
def TT : DS →ₗ[ℂ] DS := (-1 / 2 : ℂ) • (DD 0 ∘ₗ DD 0 + DD 1 ∘ₗ DD 1 + DD 2 ∘ₗ DD 2)
theorem TT_ap (f) : TT f = (-1 / 2 : ℂ) • (DD 0 (DD 0 f) + DD 1 (DD 1 f) + DD 2 (DD 2 f)) := rfl
theorem TT_ip (a : f ∈ C2) (b : g ∈ C2) : inner ℂ (TT f) g = 2⁻¹ * ∑ k, inner ℂ (DD k f) (DD k g) := by
  simp only [TT_ap, inner_smul_left, inner_add_left, fun k => (a.2.2 k k).adj (b.2.1 k), Fin.sum_univ_three, map_div₀, map_neg, map_one, map_ofNat]; /-> ⊢ -1 / 2 * (-inner ℂ ((DD 0) f) ((DD 0) g) + -inner ℂ ((DD 1) f) ((DD 1) g) + -inner ℂ ((DD 2) f) ((DD 2) g)) = 2⁻¹ * (inner ℂ ((DD 0) f) ((DD 0) g) + inner ℂ ((DD 1) f) ((DD 1) g) + inner ℂ ((DD 2) f) ((DD 2) g)) -/ ring
theorem TT_symmC (a : f ∈ C2) (b : g ∈ C2) : inner ℂ (TT f) g = inner ℂ f (TT g) := by rw [← inner_conj_symm f, TT_ip a b, TT_ip b a]; /-> ⊢ 2⁻¹ * ∑ k, inner ℂ ((DD k) f) ((DD k) g) = (starRingEnd ℂ) (2⁻¹ * ∑ k, inner ℂ ((DD k) g) ((DD k) f)) -/ simp [map_ofNat]
theorem TT_symm (a : f ∈ C2) (b : g ∈ C2) : ⟪TT f, g⟫ = ⟪f, TT g⟫ := congrArg Complex.re (TT_symmC a b)
theorem TT_sub (a : f ∈ C2) (b : g ∈ C2) : ⟪TT (f - g), f - g⟫ = ⟪TT f, f⟫ - 2 * ⟪TT g, f⟫ + ⟪TT g, g⟫ := by
  simp only [map_sub, inner_sub_left, inner_sub_right, TT_symm a b, real_inner_comm f (TT g)]; /-> ⊢ ⟪TT f, f⟫ - ⟪f, TT g⟫ - (⟪f, TT g⟫ - ⟪TT g, g⟫) = ⟪TT f, f⟫ - 2 * ⟪f, TT g⟫ + ⟪TT g, g⟫ -/ ring
theorem kden_eq (a : f ∈ C2) (x) : kden f.f x = (‖(DD 0 f).f x‖ ^ 2 + ‖(DD 1 f).f x‖ ^ 2 + ‖(DD 2 f).f x‖ ^ 2) / 2 := by
  simp only [kden, fun k => (a.2.1 k).dk, Fin.sum_univ_three]; /-> ⊢ ‖((DD 0) f).f x‖ ^ 2 / 2 + ‖((DD 1) f).f x‖ ^ 2 / 2 + ‖((DD 2) f).f x‖ ^ 2 / 2 = … -/ ring
theorem TT_kin (a : f ∈ C2) : HI (kden f.f) ⟪TT f, f⟫ := by
  refine ((HI.sum univ fun k _ => (DD k f).hi2).mul 2⁻¹).cg (fun x => by rw [kden_eq a, Fin.sum_univ_three]; ring) ?_
  --> ⊢ ⟪TT f, f⟫ = 2⁻¹ * ∑ i, ‖(DD i) f‖ ^ 2
  simp only [← real_inner_self_eq_norm_sq, DS.re_eq, TT_ip a a, ← Complex.re_sum, ← Complex.re_ofReal_mul]; push_cast; /-> ⊢ (2⁻¹ * ∑ k, inner ℂ ((DD k) f) ((DD k) f)).re = (2⁻¹ * ∑ k, inner ℂ ((DD k) f) ((DD k) f)).re -/ rfl
theorem ek_ap (x : Space) (t : ℝ) (k l) : (x + t • ek k) l = x l + t * if l = k then 1 else 0 := by simp [ek]
theorem PD.co {F F' : ℝ → ℂ} (h : ∀ t, HasDerivAt F (F' t) t) (k l : Fin 3) : PD (ek k) (fun x => F (x l)) fun x => if l = k then F' (x l) else 0 := fun x => by
  --> ⊢ HasDerivAt (fun t => (fun x => F (x.ofLp l)) (x + t • ek k)) ((fun x => if l = k then F' (x.ofLp l) else 0) x) 0
  simp only [ek_ap]; split_ifs
  --> h✝ : l = k  ⊢ HasDerivAt (fun t => F (x.ofLp l + t * 1)) (F' (x.ofLp l)) 0
  · simpa using (h (x l + 0)).comp_const_add (x l) 0
  --> h✝ : ¬l = k  ⊢ HasDerivAt (fun t => F (x.ofLp l + t * 0)) 0 0
  · simpa using hasDerivAt_const (0 : ℝ) (F (x l))
theorem Av_pd (k l) : PD (ek k) (fun x => Av l x) fun _ => Av l (ek k) := PD.lin fun x t => by simp only [Av, PiLp.add_apply, PiLp.smul_apply, smul_eq_mul]; /-> ⊢ ![-0.65, 0, 0] l * (x.ofLp 1 + t * (ek k).ofLp 1) + ![0, 0.65, 0] l * (x.ofLp 0 + t * (ek k).ofLp 0) = ![-0.65, 0, 0] l * x.ofLp 1 + ![0, 0.65, 0] l * x.ofLp 0 + t * (![-0.65, 0, 0] l * (ek k).ofLp 1 + ![0, 0.65, 0] l * (ek k).ofLp 0) -/ ring
theorem DD_comm (a : f ∈ C2) : DD 0 (DD 1 f) = DD 1 (DD 0 f) + (1.3 * .I : ℂ) • f := DS.ext fun x => by
  --> ⊢ ((DD 0) ((DD 1) f)).f x = ((DD 1) ((DD 0) f) + (1.3 * Complex.I) • f).f x
  have d2 := (a.1.fderiv_right (m := 1) le_rfl).differentiable one_ne_zero
  --> d2 : Differentiable ℝ (fderiv ℝ f.f)
  have e (k l) := ((PD.sub (a.2.2 l k) (((Av_pd k l).smul .I).mul (a.2.1 k))).cg (fun y => (PD.fderiv (a.1.differentiable two_ne_zero) (ek l) y).unique (a.2.1 l y)) (fun _ => rfl) x).unique
    (PD.fderiv (d2.clm_apply (differentiable_const (ek l))) (ek k) x)
  --> e : ∀ (k l : Fin 3), ((DD k) ((DD l) f)).f x - Complex.I * ↑(Av k x) * ((DD l) f).f x - (Complex.I * ↑(Av l (ek k)) * f.f x + Complex.I * ↑(Av l x) * (((DD k) f).f x - Complex.I * ↑(Av k x) * f.f x)) = (fun x => (fderiv ℝ (fun y => (fderiv ℝ f.f y) (ek l)) x) (ek k)) x
  have s := a.1.contDiffAt.isSymmSndFDerivAt (x := x) (by simp) (ek 0) (ek 1)
  --> s : ((fderiv ℝ (fderiv ℝ f.f) x) (ek 0)) (ek 1) = ((fderiv ℝ (fderiv ℝ f.f) x) (ek 1)) (ek 0)
  have u := e 0 1; have v := e 1 0
  --> u : ((DD 0) ((DD 1) f)).f x - Complex.I * ↑(Av 0 x) * ((DD 1) f).f x - (Complex.I * ↑(Av 1 (ek 0)) * f.f x + Complex.I * ↑(Av 1 x) * (((DD 0) f).f x - Complex.I * ↑(Av 0 x) * f.f x)) = (fun x => (fderiv ℝ (fun y => (fderiv ℝ f.f y) (ek 1)) x) (ek 0)) x
  --> v : ((DD 1) ((DD 0) f)).f x - Complex.I * ↑(Av 1 x) * ((DD 0) f).f x - (Complex.I * ↑(Av 0 (ek 1)) * f.f x + Complex.I * ↑(Av 0 x) * (((DD 1) f).f x - Complex.I * ↑(Av 1 x) * f.f x)) = (fun x => (fderiv ℝ (fun y => (fderiv ℝ f.f y) (ek 0)) x) (ek 1)) x
  simp only [fderiv_clm_apply (d2 x) (differentiableAt_const _), show Av 1 (ek 0) = 0.65 by simp [Av, ek], show Av 0 (ek 1) = -0.65 by simp [Av, ek]] at u v
  --> u : … - (Complex.I * ↑0.65 * f.f x + …) = (fderiv ℝ f.f x ∘SL fderiv ℝ (fun x => ek 1) x + (fderiv ℝ (fderiv ℝ f.f) x).flip (ek 1)) (ek 0)
  --> v : … - (Complex.I * ↑(-0.65) * f.f x + …) = (fderiv ℝ f.f x ∘SL fderiv ℝ (fun x => ek 0) x + (fderiv ℝ (fderiv ℝ f.f) x).flip (ek 0)) (ek 1)
  simp at u v ⊢; /-> u : … - (Complex.I * 0.65 * f.f x + …) = ((fderiv ℝ (fderiv ℝ f.f) x) (ek 0)) (ek 1);  v : … - (-(Complex.I * 0.65 * f.f x) + …) = ((fderiv ℝ (fderiv ℝ f.f) x) (ek 1)) (ek 0)  ⊢ ((DD 0) ((DD 1) f)).f x = ((DD 1) ((DD 0) f)).f x + 1.3 * Complex.I * f.f x -/ linear_combination u - v + s
abbrev HS := PiLp 2 fun _ : Fin 3 => UniformSpace.Completion DS
theorem landau {E : ℝ} (h : E ≤ 0.65) : ∃ J : DS → HS, ∀ f ∈ C2, ∀ g ∈ C2, ⟪J f, J g⟫ = ⟪TT f, g⟫ - E * ⟪f, g⟫ := by
  refine ⟨fun f => .toLp 2 fun k => ((![√2⁻¹ • (DD 0 f - Complex.I • DD 1 f), √2⁻¹ • DD 2 f, √(0.65 - E) • f] k : DS) : UniformSpace.Completion DS), fun f a g b => ?_⟩
  --> f : DS;  a : f ∈ C2;  g : DS;  b : g ∈ C2
  --> ⊢ ⟪(fun f => WithLp.toLp 2 fun k => ↑(![√2⁻¹ • ((DD 0) f - Complex.I • (DD 1) f), √2⁻¹ • (DD 2) f, √(0.65 - E) • f] k)) f, (fun f => WithLp.toLp 2 fun k => ↑(![√2⁻¹ • ((DD 0) f - Complex.I • (DD 1) f), √2⁻¹ • (DD 2) f, √(0.65 - E) • f] k)) g⟫ = ⟪TT f, g⟫ - E * ⟪f, g⟫
  simp only [PiLp.inner_apply, UniformSpace.Completion.inner_coe, Fin.sum_univ_three, Matrix.cons_val, real_inner_smul_left, real_inner_smul_right, ← mul_assoc, Real.mul_self_sqrt (sub_nonneg.2 h), Real.mul_self_sqrt (show (0 : ℝ) ≤ 2⁻¹ by norm_num)]
  --> ⊢ 2⁻¹ * ⟪(DD 0) f - Complex.I • (DD 1) f, (DD 0) g - Complex.I • (DD 1) g⟫ + 2⁻¹ * ⟪(DD 2) f, (DD 2) g⟫ + (0.65 - E) * ⟪f, g⟫ = ⟪TT f, g⟫ - E * ⟪f, g⟫
  simp only [DS.re_eq, TT_ip a b, Fin.sum_univ_three]
  --> ⊢ 2⁻¹ * (inner ℂ ((DD 0) f - Complex.I • (DD 1) f) ((DD 0) g - Complex.I • (DD 1) g)).re + 2⁻¹ * (inner ℂ ((DD 2) f) ((DD 2) g)).re + (0.65 - E) * (inner ℂ f g).re = (2⁻¹ * (inner ℂ ((DD 0) f) ((DD 0) g) + inner ℂ ((DD 1) f) ((DD 1) g) + inner ℂ ((DD 2) f) ((DD 2) g))).re - E * (inner ℂ f g).re
  simp only [inner_sub_left, inner_sub_right, inner_smul_left, inner_smul_right, (a.2.1 0).adj (b.2.2 1 0), (a.2.1 1).adj (b.2.2 0 1), DD_comm b, inner_add_right]
  --> ⊢ 2⁻¹ * (inner ℂ ((DD 0) f) ((DD 0) g) - (starRingEnd ℂ) Complex.I * -inner ℂ f ((DD 1) ((DD 0) g)) - Complex.I * (-(inner ℂ f ((DD 1) ((DD 0) g)) + 1.3 * Complex.I * inner ℂ f g) - (starRingEnd ℂ) Complex.I * inner ℂ ((DD 1) f) ((DD 1) g))).re + … + (0.65 - E) * (inner ℂ f g).re = …
  norm_num; /-> ⊢ 1 / 2 * ((inner ℂ ((DD 0) f) ((DD 0) g)).re + (inner ℂ f ((DD 1) ((DD 0) g))).im - (-(inner ℂ ((DD 1) f) ((DD 1) g)).re + ((inner ℂ f ((DD 1) ((DD 0) g))).im + 13 / 10 * (inner ℂ f g).re))) + 1 / 2 * (inner ℂ ((DD 2) f) ((DD 2) g)).re + (13 / 20 - E) * (inner ℂ f g).re = 1 / 2 * ((inner ℂ ((DD 0) f) ((DD 0) g)).re + (inner ℂ ((DD 1) f) ((DD 1) g)).re + (inner ℂ ((DD 2) f) ((DD 2) g)).re) - E * (inner ℂ f g).re -/ ring
theorem smooth_C2 (a : ContDiff ℝ (⊤ : ℕ∞) f.f) (b : HasCompactSupport f.f) : f ∈ C2 := by
  have e {f : DS} (a : ContDiff ℝ (⊤ : ℕ∞) f.f) (b : HasCompactSupport f.f) (k) : Der k f (DD k f) ∧ ContDiff ℝ (⊤ : ℕ∞) (DD k f).f ∧ HasCompactSupport (DD k f).f := by
    have s : ContDiff ℝ (⊤ : ℕ∞) fun x => fderiv ℝ f.f x (ek k) + .I * Av k x * f.f x :=
      ((a.fderiv_right le_rfl).clm_apply contDiff_const).add ((contDiff_const.mul (Complex.ofRealCLM.contDiff.comp (f := Av k) (by unfold Av; fun_prop))).mul a)
    have c : HasCompactSupport fun x => fderiv ℝ f.f x (ek k) + .I * Av k x * f.f x := (b.fderiv_apply ℝ _).add b.mul_left
    have m := DS.f_mk (.compact s.continuous c)
    --> m : (DS.mk fun x => (fderiv ℝ f.f x) (ek k) + Complex.I * ↑(Av k x) * f.f x).f = fun x => (fderiv ℝ f.f x) (ek k) + Complex.I * ↑(Av k x) * f.f x
    have d : Der k f (DS.mk _) := (PD.fderiv (a.differentiable (by simp)) _).cg (fun _ => rfl) fun x => by rw [m]; /-> x : Space  ⊢ (fun x => (fderiv ℝ f.f x) (ek k) + Complex.I * ↑(Av k x) * f.f x) x - Complex.I * ↑(Av k x) * f.f x = (fderiv ℝ f.f x) (ek k) -/ simp
    --> d : Der k f (DS.mk fun x => (fderiv ℝ f.f x) (ek k) + Complex.I * ↑(Av k x) * f.f x)
    exact ⟨d.self, by rwa [d.eq, m], by rwa [d.eq, m]⟩
  exact ⟨a.of_le (by norm_cast), fun k => (e a b k).1, fun k l => (e (e a b k).2.1 (e a b k).2.2 l).1⟩
end
theorem Pm_der (s i j k : ℕ) :
    Der 0 (PmD s i j k) ((i : ℂ) • PmD s (i - 1) j k + (-2 * ex s 0 : ℂ) • PmD s (i + 1) j k + (-0.65 : ℂ) • PmD s i (j + 1) k) ∧
    Der 1 (PmD s i j k) (Complex.I • ((j : ℂ) • PmD s i (j - 1) k + (2 * ex s 1 : ℂ) • PmD s i (j + 1) k + (0.65 : ℂ) • PmD s (i + 1) j k)) ∧
    Der 2 (PmD s i j k) ((k : ℂ) • PmD s i j (k - 1) + (-2 * ex s 2 : ℂ) • PmD s i j (k + 1)) := by
  refine ⟨?_, ?_, ?_⟩ <;> refine (((PD.co (g1_deriv 0 (shX s) (ex s 0) (ph s 0) i) _ 0).mul (PD.co (g1_deriv 1 0 (ex s 1) (ph s 1) j) _ 1)).mul (PD.co (g1_deriv 2 0 (ex s 2) (ph s 2) k) _ 2)).cg (fun _ => rfl) fun x => ?_
  --> x : Space  ⊢ (long)
  all_goals simp only [DS.f_add, DS.f_smul, PmD_f]; simp [Pm, At, g1_succ, kap, ph, Av]; grind [Complex.I_sq]
theorem Pm_C1 (s i j k) : PmD s i j k ∈ C1 := fun l => by
  --> ⊢ Der l (PmD s i j k) ((DD l) (PmD s i j k))
  obtain ⟨a, b, c⟩ := Pm_der s i j k; fin_cases l; exacts [a.self, b.self, c.self]
theorem Pr_C2 (p) : PrD p ∈ C2 := by
  refine ⟨by change ContDiff ℝ 2 (At _ _ _ _ _ _); unfold At; fun_prop, Pm_C1 _ _ _ _, fun l => ?_⟩
  --> l : Fin 3  ⊢ (DD l) (PrD p) ∈ C1
  obtain ⟨a, b, c⟩ := Pm_der (psh p) (pw p 0) (pw p 1) (pw p 2)
  --> a : Der 0 (PmD (psh p) (pw p 0) (pw p 1) (pw p 2)) (↑(pw p 0) • PmD (psh p) (pw p 0 - 1) (pw p 1) (pw p 2) + (-2 * ↑(ex (psh p) 0)) • PmD (psh p) (pw p 0 + 1) (pw p 1) (pw p 2) + -0.65 • PmD (psh p) (pw p 0) (pw p 1 + 1) (pw p 2))
  --> b : Der 1 (PmD (psh p) (pw p 0) (pw p 1) (pw p 2)) (Complex.I • (↑(pw p 1) • PmD (psh p) (pw p 0) (pw p 1 - 1) (pw p 2) + (2 * ↑(ex (psh p) 1)) • PmD (psh p) (pw p 0) (pw p 1 + 1) (pw p 2) + 0.65 • PmD (psh p) (pw p 0 + 1) (pw p 1) (pw p 2)))
  --> c : Der 2 (PmD (psh p) (pw p 0) (pw p 1) (pw p 2)) (↑(pw p 2) • PmD (psh p) (pw p 0) (pw p 1) (pw p 2 - 1) + (-2 * ↑(ex (psh p) 2)) • PmD (psh p) (pw p 0) (pw p 1) (pw p 2 + 1))
  have m (c : ℂ) (s i j k) := C1.smul_mem c (Pm_C1 s i j k)
  --> m : ∀ (c : ℂ) (s i j k : ℕ), c • PmD s i j k ∈ C1
  have e {k f g} (h : Der k f g) (m : g ∈ C1) : DD k f ∈ C1 := h.eq ▸ m
  fin_cases l
  --> ⊢ (DD ((fun i => i) ⟨0, ⋯⟩)) (PrD p) ∈ C1
  exacts [e a (add_mem (add_mem (m _ _ _ _ _) (m _ _ _ _ _)) (m _ _ _ _ _)), e b (C1.smul_mem _ (add_mem (add_mem (m _ _ _ _ _) (m _ _ _ _ _)) (m _ _ _ _ _))), e c (add_mem (m _ _ _ _ _) (m _ _ _ _ _))]
theorem TT_Pr (p) : TT (PrD p) = TPr p := DS.ext fun x => by
  --> ⊢ (TT (PrD p)).f x = (TPr p).f x
  rw [show PrD p = PmD (psh p) (pw p 0) (pw p 1) (pw p 2) from rfl]
  --> ⊢ (TT (PmD (psh p) (pw p 0) (pw p 1) (pw p 2))).f x = (TPr p).f x
  simp only [TT_ap, fun s i j k => (Pm_der s i j k).1.eq, fun s i j k => (Pm_der s i j k).2.1.eq, fun s i j k => (Pm_der s i j k).2.2.eq, map_add, map_smul, DS.f_add, DS.f_smul, PmD_f, TPr, DS.f_sum, DS.f_rsmul, ← mul_assoc Complex.I Complex.I, Complex.I_mul_I]
  simp [sum_range_succ, tco, tw]
  generalize pw p 0 = i; generalize pw p 1 = j; generalize pw p 2 = k
  --> i j k : ℕ  ⊢ (long)
  cases i <;> cases j <;> cases k <;> simp <;> ring_nf <;> simp only [Complex.I_sq] <;> ring
end

end
/-! ## Heat -/
section
open MeasureTheory Finset Numerics
open scoped ComplexConjugate RealInnerProductSpace
noncomputable section
section
variable {a b : ℝ}
theorem gw_pos (a b c x) : 0 < gw a b c x := by unfold gw gs; /-> ⊢ 0 < Real.exp (-a * (x.ofLp 0 - c.ofLp 0) ^ 2) * Real.exp (-a * (x.ofLp 1 - c.ofLp 1) ^ 2) * Real.exp (-b * (x.ofLp 2 - c.ofLp 2) ^ 2) -/ positivity
theorem gw_le (ha : 0 < a) (hb : 0 < b) (c x) : gw a b c x ≤ 1 := mul_le_one₀ (mul_le_one₀ (gs_le ha.le ..) (gs_pos ..).le (gs_le ha.le ..)) (gs_pos ..).le (gs_le hb.le ..)
@[fun_prop] theorem gw_cont (a b c) : Continuous (gw a b c) := by unfold gw; /-> ⊢ Continuous fun x => gs a (c.ofLp 0) (x.ofLp 0) * gs a (c.ofLp 1) (x.ofLp 1) * gs b (c.ofLp 2) (x.ofLp 2) -/ fun_prop
theorem gw_dec (ha : 0 < a) (hb : 0 < b) (c) : Dec (gw a b c) := Dec.sp (gs_dec ha _) (gs_dec ha _) (gs_dec hb _)
def lk (a b : ℝ) (c : Space) (k : Fin 3) (x : Space) : ℝ := -2 * ![a, a, b] k * (x k - c k)
@[fun_prop] theorem lk_tame (a b c k) : Tame (lk a b c k) := by unfold lk; /-> ⊢ Tame fun x => -2 * ![a, a, b] k * (x.ofLp k - c.ofLp k) -/ fun_prop
theorem gw_pd (a b c k) : PD (ek k) (fun x => gw a b c x) fun x => lk a b c k x * gw a b c x := by
  have d (a l) := PD.co (fun t => (gs_deriv a (c l) t).ofReal_comp) k l
  --> d : ∀ (a : ℝ) (l : Fin 3), PD (ek k) (fun x => ↑(gs a (c.ofLp l) (x.ofLp l))) fun x => if l = k then ↑(-2 * a * (x.ofLp l - c.ofLp l) * gs a (c.ofLp l) (x.ofLp l)) else 0
  refine (((d a 0).mul (d a 1)).mul (d b 2)).cg (by simp [gw]) fun x => ?_
  --> x : Space  ⊢ (long)
  fin_cases k <;> simp [gw, lk] <;> ring
def phs (c x : Space) : ℂ := Complex.exp (.I * (0.65 * (c 1 * x 0 - c 0 * x 1) : ℝ))
theorem phs_norm (c x) : ‖phs c x‖ = 1 := Complex.norm_exp_I_mul_ofReal _
theorem phs_tame (c) : Tame (phs c) := .bdd (by unfold phs; fun_prop) fun x => (phs_norm c x).le
theorem phs_pd (c k) : PD (ek k) (phs c) fun x => phs c x * (.I * (-Av k c : ℝ)) :=
  PD.exp (PD.smul (PD.lin fun x t => by simp only [ek_ap]; fin_cases k <;> simp [Av] <;> ring) _)
def Ga (a b : ℝ) (c : Space) : DS := DS.mk fun x => gw a b c x * phs c x
theorem Ga_f (ha : 0 < a) (hb : 0 < b) (c) : (Ga a b c).f = fun x => gw a b c x * phs c x := DS.f_mk ((gw_dec ha hb c).ofReal.mul' (phs_tame c))
def hP (a b : ℝ) (c x : Space) : ℝ := 2 * a + b - (2 * a ^ 2 - 0.21125) * ((x 0 - c 0) ^ 2 + (x 1 - c 1) ^ 2) - 2 * b ^ 2 * (x 2 - c 2) ^ 2
theorem Ga_T (ha : 0 < a) (hb : 0 < b) (c) : Ga a b c ∈ C2 ∧ ∀ x, (TT (Ga a b c)).f x = hP a b c x * (Ga a b c).f x := by
  have t (k) : Tame fun x => (lk a b c k x + .I * (Av k x - Av k c) : ℂ) := by fun_prop
  have d (k) : Der k (Ga a b c) (DS.mul (t k) (Ga a b c)) := ((gw_pd a b c k).mul (phs_pd c k)).cg (by simp [Ga_f ha hb]) fun x => by simp [Ga_f ha hb]; /-> k : Fin 3;  x : Space  ⊢ (↑(lk a b c k x) + Complex.I * (↑(Av k x) - ↑(Av k c))) * (↑(gw a b c x) * phs c x) - Complex.I * ↑(Av k x) * (↑(gw a b c x) * phs c x) = ↑(lk a b c k x) * ↑(gw a b c x) * phs c x + -(↑(gw a b c x) * (phs c x * (Complex.I * ↑(Av k c)))) -/ ring
  have p (k l) : PD (ek l) (fun x => lk a b c k x) fun _ => (-2 * ![a, a, b] k * if k = l then 1 else 0 : ℝ) := PD.lin fun x t => by simp only [lk, ek_ap]; /-> k l : Fin 3;  x : Space;  t : ℝ  ⊢ -2 * ![a, a, b] k * ((x.ofLp k + t * if k = l then 1 else 0) - c.ofLp k) = -2 * ![a, a, b] k * (x.ofLp k - c.ofLp k) + t * (-2 * ![a, a, b] k * if k = l then 1 else 0) -/ ring
  --> p : ∀ (k l : Fin 3), PD (ek l) (fun x => ↑(lk a b c k x)) fun x => ↑(-2 * ![a, a, b] k * if k = l then 1 else 0)
  have e (k l) : Der l (DS.mul (t k) (Ga a b c)) (((-2 * ![a, a, b] k * if k = l then 1 else 0 : ℝ) + .I * Av k (ek l) : ℂ) • Ga a b c + DS.mul (t k) (DS.mul (t l) (Ga a b c))) :=
    (((p k l).add (((Av_pd l k).sub (.const _ (Av k c))).smul .I)).mul (d l)).cg (fun _ => rfl) fun x => by simp only [DS.f_add, DS.f_smul, DS.f_mul]; /-> k l : Fin 3;  x : Space  ⊢ (long) -/ ring
  refine ⟨⟨?_, fun k => (d k).self, fun k l => by rw [(d k).eq]; exact (e k l).self⟩, fun x => ?_⟩
  --> ⊢ ContDiff ℝ 2 (Ga a b c).f
  · have : ContDiff ℝ 2 Complex.ofReal := Complex.ofRealCLM.contDiff
    rw [Ga_f ha hb]; unfold gw gs phs; /-> ⊢ ContDiff ℝ 2 fun x => ↑(Real.exp (-a * (x.ofLp 0 - c.ofLp 0) ^ 2) * Real.exp (-a * (x.ofLp 1 - c.ofLp 1) ^ 2) * Real.exp (-b * (x.ofLp 2 - c.ofLp 2) ^ 2)) * Complex.exp (Complex.I * ↑(0.65 * (c.ofLp 1 * x.ofLp 0 - c.ofLp 0 * x.ofLp 1))) -/ fun_prop
  --> x : Space
  · simp only [TT_ap, fun k => (d k).eq, fun k => (e k k).eq, DS.f_add, DS.f_smul, DS.f_mul]
    simp [lk, hP, Av, ek]; ring_nf; simp only [Complex.I_sq]; ring
theorem loc_ineq (hb : 0 < b) (ab : b ≤ a) (c) {f} (hf : f ∈ C2) : ∃ v, HI (fun x => gw a b c x * ((1 + 0.9 / a + (1 + a / 0.9) * 0.4225 / a ^ 2) * kden f.f x - (b - (1 + a / 0.9) * 0.4225 / a) * ‖f.f x‖ ^ 2)) v ∧
    0 ≤ v + b / gZ a b * ‖inner ℂ (Ga a b c) f‖ ^ 2 := by
  have ha := hb.trans_le ab; have g := (gw_dec ha hb c).tame
  --> ha : 0 < a;  g : Tame (gw a b c)
  have dv (k) : Dec fun x => (DD k f).f x - .I * (Av k x - Av k c : ℝ) * f.f x := (DD k f).dec.sub (f.dec.mul (by fun_prop))
  have P := poin3 hb ab c (f.dec.mul (phs_tame c).cj) (fun k => (dv k).mul (phs_tame c).cj) fun k => ((phs_pd c k).cj.mul (hf.2.1 k)).cg (fun _ => rfl) fun x => by simp; /-> k : Fin 3;  x : Space  ⊢ (starRingEnd ℂ) (phs c x) * (((DD k) f).f x - Complex.I * (↑(Av k x) - ↑(Av k c)) * f.f x) = (starRingEnd ℂ) (phs c x) * (Complex.I * ↑(Av k c)) * f.f x + (starRingEnd ℂ) (phs c x) * (((DD k) f).f x - Complex.I * ↑(Av k x) * f.f x) -/ ring
  rw [(((Ga a b c).hi f).cg (g := fun x => gw a b c x * (conj (phs c x) * f.f x)) (by simp [Ga_f ha hb, mul_assoc]) rfl).2] at P
  simp only [norm_mul, Complex.norm_conj, phs_norm, one_mul] at P
  --> P : b * ∫ (x : Space), gw a b c x * ‖f.f x‖ ^ 2 ≤ b / gZ a b * ‖inner ℂ (Ga a b c) f‖ ^ 2 + (∫ (x : Space), gw a b c x * (‖((DD 0) f).f x - Complex.I * ↑(Av 0 x - Av 0 c) * f.f x‖ ^ 2 + (‖((DD 1) f).f x - Complex.I * ↑(Av 1 x - Av 1 c) * f.f x‖ ^ 2 + ‖((DD 2) f).f x - Complex.I * ↑(Av 2 x - Av 2 c) * f.f x‖ ^ 2))) / 2
  have I (k) := ibp (F := fun x => (x k - c k) * gw a b c x) (F' := fun x => (1 + (x k - c k) * lk a b c k x) * gw a b c x) (hf.2.1 k) f.dec (DD k f).dec
    (((PD.lin (f := fun x : Space => x k - c k) (c := 1) fun x t => by rw [ek_ap, if_pos rfl]; ring).mul (gw_pd a b c k)).cg (by simp) fun x => by push_cast; ring) (by fun_prop) (by fun_prop)
  --> I : ∀ (k : Fin 3), HI (fun x => (1 + (x.ofLp k - c.ofLp k) * lk a b c k x) * gw a b c x * ‖f.f x‖ ^ 2 + 2 * ((x.ofLp k - c.ofLp k) * gw a b c x) * ⟪f.f x, ((DD k) f).f x⟫) 0
  have dk : Dec (kden f.f) := by rw [funext (kden_eq hf)]; /-> ⊢ Dec fun x => (‖((DD 0) f).f x‖ ^ 2 + ‖((DD 1) f).f x‖ ^ 2 + ‖((DD 2) f).f x‖ ^ 2) / 2 -/ exact (((DD 0 f).dec.sq.add (DD 1 f).dec.sq).add (DD 2 f).dec.sq).mul' (.const _)
  have i (u v : ℝ) := (((dk.mul (.const u)).sub (f.dec.sq.mul (.const v))).mul g).int.hi
  --> i : ∀ (u v : ℝ), HI (fun x => gw a b c x * (u * kden f.f x - v * ‖f.f x‖ ^ 2)) (∫ (x : Space), gw a b c x * (u * kden f.f x - v * ‖f.f x‖ ^ 2))
  refine ⟨_, i _ _, le_trans ?_ (add_le_add (((((((dv 0).sq.add ((dv 1).sq.add (dv 2).sq)).mul g).int.hi.mul 2⁻¹).sub ((f.dec.sq.mul g).int.hi.mul b)).add (((I 0).add (I 1)).mul ((1 + a / 0.9) * 0.4225 / (2 * a)))).le (i _ _) fun x => ?_) le_rfl)⟩
  --> ⊢ 0 ≤ ((2⁻¹ * ∫ (x : Space), gw a b c x * (‖((DD 0) f).f x - Complex.I * ↑(Av 0 x - Av 0 c) * f.f x‖ ^ 2 + (‖((DD 1) f).f x - Complex.I * ↑(Av 1 x - Av 1 c) * f.f x‖ ^ 2 + ‖((DD 2) f).f x - Complex.I * ↑(Av 2 x - Av 2 c) * f.f x‖ ^ 2))) - b * ∫ (x : Space), gw a b c x * ‖f.f x‖ ^ 2) + (1 + a / 0.9) * 0.4225 / (2 * a) * (0 + 0) + …
  · linarith
  --> x : Space  ⊢ (long)
  have h1 (D : ℂ) (A : ℝ) : ‖D - .I * A * f.f x‖ ^ 2 ≤ (1 + 0.9 / a) * ‖D‖ ^ 2 + (1 + a / 0.9) * (A ^ 2 * ‖f.f x‖ ^ 2) := by
    rw [show A ^ 2 * ‖f.f x‖ ^ 2 = ‖.I * A * f.f x‖ ^ 2 by simp [mul_pow], norm_sub_sq_real]
    --> ⊢ ‖D‖ ^ 2 - 2 * ⟪D, Complex.I * ↑A * f.f x⟫ + ‖Complex.I * ↑A * f.f x‖ ^ 2 ≤ (1 + 0.9 / a) * ‖D‖ ^ 2 + (1 + a / 0.9) * ‖Complex.I * ↑A * f.f x‖ ^ 2
    have := ip_amgm D (.I * A * f.f x) (l := 0.9 / a) (by positivity); rw [div_div_eq_mul_div] at this; /-> this : -(0.9 / a * ‖D‖ ^ 2) - ‖Complex.I * ↑A * f.f x‖ ^ 2 * a / 0.9 ≤ 2 * ⟪D, Complex.I * ↑A * f.f x⟫ -/ linear_combination this
  have h2 (D : ℂ) (s : ℝ) : 2 * s * ⟪f.f x, D⟫ ≤ a * s ^ 2 * ‖f.f x‖ ^ 2 + ‖D‖ ^ 2 / a := by have := sq_cross (-a * s) (f.f x) D; field_simp; /-> this : 2 * (-a * s) * ⟪f.f x, D⟫ ≥ -((-a * s) ^ 2 * ‖f.f x‖ ^ 2) - ‖D‖ ^ 2  ⊢ 2 * s * ⟪f.f x, D⟫ * a ≤ s ^ 2 * a ^ 2 * ‖f.f x‖ ^ 2 + ‖D‖ ^ 2 -/ linarith
  have := mul_le_mul_of_nonneg_left (add_le_add (add_le_add (h1 ((DD 0 f).f x) (Av 0 x - Av 0 c)) (add_le_add (h1 ((DD 1 f).f x) (Av 1 x - Av 1 c)) (h1 ((DD 2 f).f x) (Av 2 x - Av 2 c))))
    (mul_le_mul_of_nonneg_left (add_le_add (add_le_add (h2 ((DD 0 f).f x) (x 0 - c 0)) (h2 ((DD 1 f).f x) (x 1 - c 1))) (h2 ((DD 2 f).f x) 0)) (show 0 ≤ (1 + a / 0.9) * 0.4225 / a by positivity))) (gw_pos a b c x).le
  rw [kden_eq hf]; simp only [Av, lk, Matrix.cons_val] at this ⊢; linear_combination (norm := (apply le_of_eq; field_simp; ring)) this / 2
def cg (d : ℕ) (a : ℝ) (β γ : ℂ) (n : ℕ) (t : ℝ) : ℂ := (kap d * t) ^ n * Complex.exp (-a * t ^ 2 + β * t + γ)
def CG (d : ℕ) (a : ℝ) (β γ : ℂ) (n : ℕ) : ℂ := ∫ t, cg d a β γ n t
theorem cg_int (ha : 0 < a) (d β γ n) : Integrable (cg d a β γ n) :=
  ((Dec.gauss ha β 0).mul (g := fun t : ℝ => (kap d * t) ^ n * Complex.exp γ) (by fun_prop)).int.congr (.of_forall fun t => by simp [cg, Complex.exp_add]; /-> ⊢ (kap d * ↑t) ^ n * Complex.exp γ * (Complex.exp (-(↑a * ↑t ^ 2)) * Complex.exp (β * ↑t)) = (kap d * ↑t) ^ n * (Complex.exp (-(↑a * ↑t ^ 2)) * Complex.exp (β * ↑t) * Complex.exp γ) -/ ring)
theorem CG_hi (ha : 0 < a) (d β γ n X) : HI (fun t => cg d a β γ n (t - X)) (CG d a β γ n) := ⟨(cg_int ha ..).comp_sub_right X, integral_sub_right_eq_self _ X⟩
theorem CG_zero (ha : 0 < a) (d β γ) : CG d a β γ 0 = √(Real.pi / a) * Complex.exp (γ + β ^ 2 / (4 * a : ℝ)) := by
  simp only [CG, cg, pow_zero, one_mul]; rw [integral_cexp_quadratic (by simpa), Real.sqrt_eq_rpow, Complex.ofReal_cpow (by positivity)]; /-> ⊢ (↑Real.pi / - -↑a) ^ (1 / 2) * Complex.exp (γ - β ^ 2 / (4 * -↑a)) = ↑(Real.pi / a) ^ ↑(1 / 2) * Complex.exp (γ + β ^ 2 / ↑(4 * a)) -/ simp [div_neg]
theorem CG_succ (ha : 0 < a) (d β γ n) : CG d a β γ (n + 1) = kap d * β / (2 * a : ℝ) * CG d a β γ n + (n * vr d a : ℝ) * CG d a β γ (n - 1) := by
  have I (n) : HI _ (CG d a β γ n) := (cg_int ha d β γ n).hi
  --> I : ∀ (n : ℕ), HI (cg d a β γ n) (CG d a β γ n)
  have i := (((I (n - 1)).mul (n * kap d ^ 2)).add ((I n).mul (kap d * β))).sub ((I (n + 1)).mul (2 * a))
  --> i : HI (fun x => ↑n * kap d ^ 2 * cg d a β γ (n - 1) x + kap d * β * cg d a β γ n x - 2 * ↑a * cg d a β γ (n + 1) x) (↑n * kap d ^ 2 * CG d a β γ (n - 1) + kap d * β * CG d a β γ n - 2 * ↑a * CG d a β γ (n + 1))
  have := integral_eq_zero_of_hasDerivAt_of_integrable (f := fun t => kap d * cg d a β γ n t) (fun t => by
    --> t : ℝ
    --> ⊢ HasDerivAt (fun t => kap d * cg d a β γ n t) (↑n * kap d ^ 2 * cg d a β γ (n - 1) t + kap d * β * cg d a β γ n t - 2 * ↑a * cg d a β γ (n + 1) t) t
    have x := hasDerivAt_id' (t : ℂ)
    --> x : HasDerivAt (fun x => x) 1 ↑t
    exact ((((x.const_mul (kap d)).fun_pow n).fun_mul ((((x.fun_pow 2).const_mul (-a : ℂ)).fun_add (x.const_mul β)).add_const γ).cexp).const_mul (kap d)).comp_ofReal.congr_deriv (by simp only [cg]; push_cast; ring)) i.1 ((I n).1.const_mul _)
  --> this : ∫ (x : ℝ), ↑n * kap d ^ 2 * cg d a β γ (n - 1) x + kap d * β * cg d a β γ n x - 2 * ↑a * cg d a β γ (n + 1) x = 0
  rw [i.2, kap_sq] at this; have z : (a : ℂ) ≠ 0 := mod_cast ha.ne'
  --> this : ↑n * ↑(sg d) * CG d a β γ (n - 1) + kap d * β * CG d a β γ n - 2 * ↑a * CG d a β γ (n + 1) = 0
  rw [vr]; push_cast; field_simp; /-> ⊢ CG d a β γ (n + 1) * 2 * ↑a = kap d * β * CG d a β γ n + ↑n * ↑(sg d) * CG d a β γ (n - 1) -/ linear_combination -this
theorem CG_cj (d a β γ n) : CG d a (conj β) (conj γ) n = sg d ^ n * conj (CG d a β γ n) := by
  rw [CG, CG, ← integral_conj, ← integral_const_mul]; congr 1; ext t
  --> t : ℝ
  --> ⊢ cg d a ((starRingEnd ℂ) β) ((starRingEnd ℂ) γ) n t = ↑(sg d) ^ n * (starRingEnd ℂ) (cg d a β γ n t)
  simp only [cg, map_mul, map_pow, ← mul_assoc, ← mul_pow, ← Complex.exp_conj]; unfold sg kap; /-> ⊢ ((if d = 1 then Complex.I else 1) * ↑t) ^ n * Complex.exp (-↑a * ↑t ^ 2 + (starRingEnd ℂ) β * ↑t + (starRingEnd ℂ) γ) = (↑(if d = 1 then -1 else 1) * (starRingEnd ℂ) (if d = 1 then Complex.I else 1) * (starRingEnd ℂ) ↑t) ^ n * Complex.exp ((starRingEnd ℂ) (-↑a * ↑t ^ 2 + β * ↑t + γ)) -/ split_ifs <;> simp
theorem CG_neg (d a β γ n) : CG d a (-β) γ n = (-1) ^ n * CG d a β γ n := by
  rw [CG, CG, ← integral_neg_eq_self, ← integral_const_mul]; /-> ⊢ ∫ (x : ℝ), cg d a (-β) γ n (-x) = ∫ (a_1 : ℝ), (-1) ^ n * cg d a β γ n a_1 -/ simp [cg, ← mul_assoc, ← mul_pow]
theorem cgi_eq (ha : 0 < a) (d br bi gr gi n o) : cgi d a br bi gr gi n o = if o = 0 then (CG d a ⟨br, bi⟩ ⟨gr, gi⟩ n).re else (CG d a ⟨br, bi⟩ ⟨gr, gi⟩ n).im := by
  have s := CG_succ ha d ⟨br, bi⟩ ⟨gr, gi⟩; have z := CG_zero ha d ⟨br, bi⟩ ⟨gr, gi⟩
  --> s : ∀ (n : ℕ), CG d a { re := br, im := bi } { re := gr, im := gi } (n + 1) = kap d * { re := br, im := bi } / ↑(2 * a) * CG d a { re := br, im := bi } { re := gr, im := gi } n + ↑(↑n * vr d a) * CG d a { re := br, im := bi } { re := gr, im := gi } (n - 1)
  --> z : CG d a { re := br, im := bi } { re := gr, im := gi } 0 = ↑√(Real.pi / a) * Complex.exp ({ re := gr, im := gi } + { re := br, im := bi } ^ 2 / ↑(4 * a))
  generalize CG d a _ _ = C at *
  --> C : ℕ → ℂ
  --> s : ∀ (n : ℕ), C (n + 1) = kap d * { re := br, im := bi } / ↑(2 * a) * C n + ↑(↑n * vr d a) * C (n - 1)
  --> z : C 0 = ↑√(Real.pi / a) * Complex.exp ({ re := gr, im := gi } + { re := br, im := bi } ^ 2 / ↑(4 * a))
  --> ⊢ cgi d a br bi gr gi n o = if o = 0 then (C n).re else (C n).im
  have (k xr xi yr yi) (h : xr = (C k).re ∧ xi = (C k).im) (l : k = 0 ∨ yr = (C (k - 1)).re ∧ yi = (C (k - 1)).im) :
      Hb n k xr xi yr yi ((if d = 1 then -bi else br) / (2 * a)) ((if d = 1 then br else bi) / (2 * a)) (vr d a) o = if o = 0 then (C (n + k)).re else (C (n + k)).im := by
    induction n generalizing k xr xi yr yi with
    --> ⊢ Hb 0 k xr xi yr yi … … (vr d a) o = if o = 0 then (C (0 + k)).re else (C (0 + k)).im
    | zero => rw [Hb]; /-> ⊢ (if 0 = 0 then if o = 0 then xr else xi else Hb (0 - 1) (k + 1) ((if d = 1 then -bi else br) / (2 * a) * xr - (if d = 1 then br else bi) / (2 * a) * xi + ↑k * vr d a * yr) ((if d = 1 then -bi else br) / (2 * a) * xi + (if d = 1 then br else bi) / (2 * a) * xr + ↑k * vr d a * yi) xr xi … … (vr d a) o) = … -/ simp [h]
    | succ n ih =>
      --> ih : ∀ (k : ℕ) (xr xi yr yi : ℝ), xr = (C k).re ∧ xi = (C k).im → k = 0 ∨ yr = (C (k - 1)).re ∧ yi = (C (k - 1)).im → Hb n k xr xi yr yi ((if d = 1 then -bi else br) / (2 * a)) ((if d = 1 then br else bi) / (2 * a)) (vr d a) o = if o = 0 then (C (n + k)).re else (C (n + k)).im
      --> ⊢ Hb (n + 1) k xr xi yr yi … … (vr d a) o = if o = 0 then (C (n + 1 + k)).re else (C (n + 1 + k)).im
      rw [Hb, if_neg n.succ_ne_zero, show n + 1 + k = n + (k + 1) by omega]; refine ih _ _ _ _ _ ?_ (.inr h)
      --> ⊢ (if d = 1 then -bi else br) / (2 * a) * xr - (if d = 1 then br else bi) / (2 * a) * xi + ↑k * vr d a * yr = (C (k + 1)).re ∧ (if d = 1 then -bi else br) / (2 * a) * xi + (if d = 1 then br else bi) / (2 * a) * xr + ↑k * vr d a * yi = (C (k + 1)).im
      simp only [s, h, Complex.add_re, Complex.add_im, Complex.mul_re, Complex.mul_im, Complex.div_ofReal_re, Complex.div_ofReal_im, Complex.ofReal_re, Complex.ofReal_im, kap]
      rcases l with l | l <;> split_ifs <;> simp [l]
  refine this 0 _ _ _ _ ?_ (.inl rfl)
  --> ⊢ √(Real.pi / a) * Real.exp (gr + (br * br - bi * bi) / (4 * a)) * Real.cos (gi + br * bi / (2 * a)) = (C 0).re ∧ √(Real.pi / a) * Real.exp (gr + (br * br - bi * bi) / (4 * a)) * Real.sin (gi + br * bi / (2 * a)) = (C 0).im
  simp only [z, Complex.re_ofReal_mul, Complex.im_ofReal_mul, Complex.exp_re, Complex.exp_im, Complex.add_re, Complex.add_im, Complex.div_ofReal_re, Complex.div_ofReal_im]
  --> ⊢ … = √(Real.pi / a) * (Real.exp (gr + ({ re := br, im := bi } ^ 2).re / (4 * a)) * Real.cos (gi + ({ re := br, im := bi } ^ 2).im / (4 * a))) ∧ … = √(Real.pi / a) * (Real.exp (gr + ({ re := br, im := bi } ^ 2).re / (4 * a)) * Real.sin (gi + ({ re := br, im := bi } ^ 2).im / (4 * a)))
  simp only [sq, Complex.mul_re, Complex.mul_im, show (br * bi + bi * br) / (4 * a) = br * bi / (2 * a) by ring, mul_assoc, and_self]
theorem Ga_Pm (ha : 0 < a) (hb : 0 < b) (c : Space) (s i j k) : inner ℂ (Ga a b c) (PmD s i j k) =
    CG 0 (a + ex s 0) ⟨2 * a * (c 0 - shX s), -0.65 * c 1⟩ ⟨-a * (c 0 - shX s) ^ 2, -0.65 * c 1 * shX s⟩ i *
    CG 1 (a + ex s 1) ⟨2 * a * c 1, 0.65 * (c 0 - shX s)⟩ ⟨-a * c 1 ^ 2, 0⟩ j * CG 2 (b + ex s 2) ⟨2 * b * c 2, 0⟩ ⟨-b * c 2 ^ 2, 0⟩ k := by
  refine (DS.hi _ _).eq (HI.sp (CG_hi (add_pos ha (ex_pos ..)) _ _ _ _ (shX s)) (CG_hi (add_pos ha (ex_pos ..)) _ _ _ _ 0) (CG_hi (add_pos hb (ex_pos ..)) _ _ _ _ 0)) fun x => ?_
  --> x : Space
  --> ⊢ (starRingEnd ℂ) ((Ga a b c).f x) * (PmD s i j k).f x = cg 0 (a + ex s 0) … … i (x.ofLp 0 - shX s) * cg 1 (a + ex s 1) … … j (x.ofLp 1 - 0) * cg 2 (b + ex s 2) { re := 2 * b * c.ofLp 2, im := 0 } … k (x.ofLp 2 - 0)
  have m (a b c u v w : ℂ) : a * u.exp * (b * v.exp) * (c * w.exp) = a * b * c * (u + v + w).exp := by simp only [Complex.exp_add]; /-> ⊢ … = a * b * c * (Complex.exp u * Complex.exp v * Complex.exp w) -/ ring
  simp only [Ga_f ha hb, PmD_f, Pm, At, g1, cg, m, map_mul, Complex.conj_ofReal]; rw [mul_left_comm]; congr 1
  simp only [gw, gs, phs, ← Real.exp_add, Complex.ofReal_exp, ← Complex.exp_conj, ← Complex.exp_add, map_mul, Complex.conj_ofReal, Complex.conj_I, Complex.mk_eq_add_mul_I]; congr 1
  simp [ph, kap]; ring
theorem Ga_Ga {a' b'} (ha : 0 < a) (hb : 0 < b) (ha' : 0 < a') (hb' : 0 < b') (c e : Space) : inner ℂ (Ga a b c) (Ga a' b' e) =
    gZ (a + a') (b + b') * (gw ((a * a' + 0.105625) / (a + a')) (b * b' / (b + b')) e c * phs e c) := by
  have A := add_pos ha ha'; have B := add_pos hb hb'
  --> A : 0 < a + a';  B : 0 < b + b'
  have m (a b c u v w : ℂ) : a * u.exp * (b * v.exp) * (c * w.exp) = a * (b * c) * (u + v + w).exp := by simp only [Complex.exp_add]; /-> ⊢ … = a * (b * c) * (Complex.exp u * Complex.exp v * Complex.exp w) -/ ring
  refine ((DS.hi _ _).eq (HI.sp (CG_hi A 0 (2 * a * c 0 + 2 * a' * e 0 + 0.65 * .I * (e 1 - c 1)) (-a * c 0 ^ 2 - a' * e 0 ^ 2) 0 0)
    (CG_hi A 0 (2 * a * c 1 + 2 * a' * e 1 + 0.65 * .I * (c 0 - e 0)) (-a * c 1 ^ 2 - a' * e 1 ^ 2) 0 0) (CG_hi B 0 (2 * b * c 2 + 2 * b' * e 2) (-b * c 2 ^ 2 - b' * e 2 ^ 2) 0 0)) fun x => ?_).trans ?_
  --> x : Space  ⊢ (long)
  · simp only [Ga_f ha hb, Ga_f ha' hb', cg, pow_zero, one_mul, map_mul, Complex.conj_ofReal]
    simp only [gw, gs, phs, ← Real.exp_add, Complex.ofReal_exp, ← Complex.exp_conj, ← Complex.exp_add, map_mul, Complex.conj_ofReal, Complex.conj_I]; congr 1; push_cast; ring
  · simp only [CG_zero A, CG_zero B, m]; congr 1; /-> ⊢ ↑√(Real.pi / (a + a')) * (↑√(Real.pi / (a + a')) * ↑√(Real.pi / (b + b'))) = ↑(gZ (a + a') (b + b')) -/ · simp only [gZ, Complex.ofReal_mul]
    simp only [gw, gs, phs, ← Real.exp_add, Complex.ofReal_exp, ← Complex.exp_add]; congr 1
    have : (a + a' : ℂ) ≠ 0 := mod_cast A.ne'
    have : (b + b' : ℂ) ≠ 0 := mod_cast B.ne'
    push_cast; field_simp; ring_nf; simp only [Complex.I_sq]; ring
end
section
variable {t u : ℝ}
theorem hk_e (h : 0 < t) : 0 < Real.exp (0.65 * t) ^ 2 - 1 := sub_pos.2 (one_lt_pow₀ (Real.one_lt_exp_iff.2 (by positivity)) two_ne_zero)
theorem hka_pos (h : 0 < t) : 0 < hka t := by have := hk_e h; unfold hka; /-> this : 0 < Real.exp (0.65 * t) ^ 2 - 1  ⊢ 0 < 0.325 + 0.65 / (Real.exp (0.65 * t) ^ 2 - 1) -/ positivity
theorem hkz_pos (h : 0 < t) : 0 < hkz t := by unfold hkz; /-> ⊢ 0 < 0.5 / t -/ positivity
theorem hkA_pos (h : 0 < t) : 0 < hkA t := by have := hk_e h; unfold hkA; /-> this : 0 < Real.exp (0.65 * t) ^ 2 - 1  ⊢ 0 < 0.65 * Real.exp (0.65 * t) / (Real.exp (0.65 * t) ^ 2 - 1) / Real.pi / √(2 * Real.pi * t) -/ positivity
def HK (t : ℝ) (c : Space) : DS := (hkA t : ℂ) • Ga (hka t) (hkz t) c
theorem HK_HK (h : 0 < t) (k : 0 < u) (c e) : inner ℂ (HK t c) (HK u e) = hkA (t + u) * (gw (hka (t + u)) (hkz (t + u)) e c * phs e c) := by
  have e1 := hk_e h; have e2 := hk_e k; have e3 := hk_e (add_pos h k); simp only [mul_add, Real.exp_add, mul_pow] at e3
  --> e1 : 0 < Real.exp (0.65 * t) ^ 2 - 1;  e2 : 0 < Real.exp (0.65 * u) ^ 2 - 1
  --> e3 : 0 < Real.exp (0.65 * t) ^ 2 * Real.exp (0.65 * u) ^ 2 - 1
  have s : hka t + hka u = 0.65 * (Real.exp (0.65 * t) ^ 2 * Real.exp (0.65 * u) ^ 2 - 1) / (Real.exp (0.65 * t) ^ 2 - 1) / (Real.exp (0.65 * u) ^ 2 - 1) := by unfold hka; field_simp; /-> ⊢ (0.325 * (Real.exp (0.65 * t) ^ 2 - 1) + 0.65) * (Real.exp (0.65 * u) ^ 2 - 1) + (Real.exp (0.65 * t) ^ 2 - 1) * (0.325 * (Real.exp (0.65 * u) ^ 2 - 1) + 0.65) = … -/ ring
  rw [HK, HK, inner_smul_left, inner_smul_right, Ga_Ga (hka_pos h) (hkz_pos h) (hka_pos k) (hkz_pos k), Complex.conj_ofReal, ← mul_assoc, ← mul_assoc]
  --> ⊢ ↑(hkA t) * ↑(hkA u) * ↑(gZ (hka t + hka u) (hkz t + hkz u)) * (↑(gw ((hka t * hka u + 0.105625) / (hka t + hka u)) (hkz t * hkz u / (hkz t + hkz u)) e c) * phs e c) = …
  congr 1
  --> ⊢ ↑(hkA t) * ↑(hkA u) * ↑(gZ (hka t + hka u) (hkz t + hkz u)) = ↑(hkA (t + u))
  · norm_cast
    --> ⊢ hkA t * hkA u * gZ (hka t + hka u) (hkz t + hkz u) = hkA (t + u)
    rw [gZ, ← mul_assoc √_, Real.mul_self_sqrt (by rw [s]; positivity), s, show Real.pi / (hkz t + hkz u) = 2 * Real.pi * t * (2 * Real.pi * u) / (2 * Real.pi * (t + u)) by unfold hkz; field_simp; /-> ⊢ t + u = 0.5 * (u + t) * 2 -/ ring,
      Real.sqrt_div (by positivity), Real.sqrt_mul (by positivity)]
    --> ⊢ hkA t * hkA u * (Real.pi / (0.65 * (Real.exp (0.65 * t) ^ 2 * Real.exp (0.65 * u) ^ 2 - 1) / (Real.exp (0.65 * t) ^ 2 - 1) / (Real.exp (0.65 * u) ^ 2 - 1)) * (√(2 * Real.pi * t) * √(2 * Real.pi * u) / √(2 * Real.pi * (t + u)))) = hkA (t + u)
    simp only [hkA, mul_add (0.65 : ℝ), Real.exp_add, mul_pow]; /-> ⊢ 0.65 * Real.exp (0.65 * t) / (Real.exp (0.65 * t) ^ 2 - 1) / Real.pi / √(2 * Real.pi * t) * (0.65 * Real.exp (0.65 * u) / (Real.exp (0.65 * u) ^ 2 - 1) / Real.pi / √(2 * Real.pi * u)) * … = 0.65 * (Real.exp (0.65 * t) * Real.exp (0.65 * u)) / (Real.exp (0.65 * t) ^ 2 * Real.exp (0.65 * u) ^ 2 - 1) / Real.pi / √(2 * Real.pi * (t + u)) -/ field_simp
  --> ⊢ … * phs e c = … * phs e c
  congr 3
  --> ⊢ (hka t * hka u + 0.105625) / (hka t + hka u) = hka (t + u)
  · rw [s]; simp only [hka, mul_add (0.65 : ℝ), Real.exp_add, mul_pow]; field_simp; /-> ⊢ (0.325 * (Real.exp (0.65 * t) ^ 2 - 1) + 0.65) * (0.325 * (Real.exp (0.65 * u) ^ 2 - 1) + 0.65) + (Real.exp (0.65 * t) ^ 2 - 1) * (Real.exp (0.65 * u) ^ 2 - 1) * 0.105625 = 0.65 * (0.325 * (Real.exp (0.65 * t) ^ 2 * Real.exp (0.65 * u) ^ 2 - 1) + 0.65) -/ ring
  --> ⊢ hkz t * hkz u / (hkz t + hkz u) = hkz (t + u)
  · unfold hkz; field_simp; /-> ⊢ t + u = u + t -/ ring
theorem hk_der (h : 0 < t) : HasDerivAt hka (0.21125 - 2 * hka t ^ 2) t ∧ HasDerivAt hkz (-2 * hkz t ^ 2) t ∧ HasDerivAt hkA (-(2 * hka t + hkz t) * hkA t) t := by
  have e := hk_e h; have x := hasDerivAt_id' t; have d := (x.const_mul 0.65).exp; have q := (d.fun_pow 2).sub_const 1
  --> e : 0 < Real.exp (0.65 * t) ^ 2 - 1;  x : HasDerivAt (fun x => x) 1 t
  --> d : HasDerivAt (fun x => Real.exp (0.65 * x)) (Real.exp (0.65 * t) * (0.65 * 1)) t
  --> q : HasDerivAt (fun x => Real.exp (0.65 * x) ^ 2 - 1) (↑2 * Real.exp (0.65 * t) ^ (2 - 1) * (Real.exp (0.65 * t) * (0.65 * 1))) t
  refine ⟨(((hasDerivAt_const t 0.65).fun_div q e.ne').const_add _).congr_deriv ?_, ((hasDerivAt_const t _).fun_div x h.ne').congr_deriv (by unfold hkz; ring), ?_⟩
  --> ⊢ (0 * (Real.exp (0.65 * t) ^ 2 - 1) - 0.65 * (↑2 * Real.exp (0.65 * t) ^ (2 - 1) * (Real.exp (0.65 * t) * (0.65 * 1)))) / (Real.exp (0.65 * t) ^ 2 - 1) ^ 2 = 0.21125 - 2 * hka t ^ 2
  · unfold hka; field_simp; push_cast; /-> ⊢ 0 * (Real.exp (0.65 * t) ^ 2 - 1) - 0.65 ^ 2 * Real.exp (0.65 * t) * 2 * Real.exp (0.65 * t) ^ 1 = (Real.exp (0.65 * t) ^ 2 - 1) ^ 2 * 0.21125 - 2 * ((Real.exp (0.65 * t) ^ 2 - 1) * 0.325 + 0.65) ^ 2 -/ ring
  --> ⊢ HasDerivAt hkA (-(2 * hka t + hkz t) * hkA t) t
  have s : HasDerivAt (fun t => √(2 * Real.pi * t)) (hkz t * √(2 * Real.pi * t)) t := ((x.const_mul _).sqrt (by positivity)).congr_deriv (by unfold hkz; field_simp; rw [Real.sq_sqrt (by positivity)]; /-> ⊢ Real.pi * t = 2 * Real.pi * t * 0.5 -/ ring)
  exact ((((d.const_mul 0.65).fun_div q e.ne').div_const _).fun_div s (by positivity)).congr_deriv (by unfold hka hkA; field_simp; push_cast; /-> ⊢ 0.65 * (Real.exp (0.65 * t) ^ 2 - 1 - Real.exp (0.65 * t) * 2 * Real.exp (0.65 * t) ^ 1) - (Real.exp (0.65 * t) ^ 2 - 1) * hkz t = -(2 * ((Real.exp (0.65 * t) ^ 2 - 1) * 0.325 + 0.65) + (Real.exp (0.65 * t) ^ 2 - 1) * hkz t) -/ ring)
theorem HK_C2 (h : 0 < t) (c) : HK t c ∈ C2 := C2.smul_mem _ (Ga_T (hka_pos h) (hkz_pos h) c).1
theorem HK_der (h : 0 < t) (c) (f : DS) : HasDerivAt (fun t => ⟪f, HK t c⟫) (-⟪f, TT (HK t c)⟫) t := by
  obtain ⟨r, hr⟩ : ∃ r : Space → ℝ, ∀ x, r x = (conj (f.f x) * phs c x).re := ⟨_, fun _ => rfl⟩
  have D : Dec r := funext hr ▸ (f.dec.cj.mul' (phs_tame c)).re
  have I {t} (h : 0 < t) : HI (fun x => hkA t * gw (hka t) (hkz t) c x * r x) ⟪f, HK t c⟫ :=
    (f.hi (HK t c)).re.cg (fun x => by rw [hr, ← Complex.re_ofReal_mul, HK, DS.f_smul, Ga_f (hka_pos h) (hkz_pos h)]; congr 1; push_cast; ring) rfl
  have J : HI (fun x => -hP (hka t) (hkz t) c x * hkA t * gw (hka t) (hkz t) c x * r x) (-⟪f, TT (HK t c)⟫) :=
    ((f.hi (TT (HK t c))).mul (-1)).re.cg (fun x => by rw [hr, ← Complex.re_ofReal_mul, HK, map_smul, DS.f_smul, (Ga_T (hka_pos h) (hkz_pos h) c).2, Ga_f (hka_pos h) (hkz_pos h)]; congr 1; push_cast; ring) (by simp [DS.re_eq])
  obtain ⟨da, db, dA⟩ := hk_der h
  --> da : HasDerivAt hka (0.21125 - 2 * hka t ^ 2) t;  db : HasDerivAt hkz (-2 * hkz t ^ 2) t
  --> dA : HasDerivAt hkA (-(2 * hka t + hkz t) * hkA t) t
  have B (g : ℝ → ℝ) (k : ContinuousAt g t) : ∃ C, 0 ≤ C ∧ ∀ᶠ s in nhds t, ‖g s‖ ≤ C := ⟨‖g t‖ + 1, by positivity, k.norm.eventually (ge_mem_nhds (lt_add_one _))⟩
  have := da.continuousAt; have := db.continuousAt; have := D.1
  --> this✝¹ : ContinuousAt hka t;  this✝ : ContinuousAt hkz t;  this : Continuous r
  obtain ⟨C0, _, b0⟩ := B _ dA.continuousAt
  --> C0 : ℝ;  left✝ : 0 ≤ C0;  b0 : ∀ᶠ (s : ℝ) in nhds t, ‖hkA s‖ ≤ C0
  obtain ⟨C1, _, b1⟩ := B (fun t => 2 * hka t + hkz t) (by fun_prop)
  --> C1 : ℝ;  left✝ : 0 ≤ C1;  b1 : ∀ᶠ (s : ℝ) in nhds t, ‖2 * hka s + hkz s‖ ≤ C1
  obtain ⟨C2, _, b2⟩ := B (fun t => 2 * hka t ^ 2 - 0.21125) (by fun_prop)
  --> C2 : ℝ;  left✝ : 0 ≤ C2;  b2 : ∀ᶠ (s : ℝ) in nhds t, ‖2 * hka s ^ 2 - 0.21125‖ ≤ C2
  obtain ⟨C3, _, b3⟩ := B (fun t => 2 * hkz t ^ 2) (by fun_prop)
  --> C3 : ℝ;  left✝ : 0 ≤ C3;  b3 : ∀ᶠ (s : ℝ) in nhds t, ‖2 * hkz s ^ 2‖ ≤ C3
  rw [← J.2]
  --> ⊢ HasDerivAt (fun t => ⟪f, HK t c⟫) (∫ (x : Space), (fun x => -hP (hka t) (hkz t) c x * hkA t * gw (hka t) (hkz t) c x * r x) x) t
  refine (hasDerivAt_integral_of_dominated_loc_of_deriv_le (F := fun t x => hkA t * gw (hka t) (hkz t) c x * r x) (F' := fun t x => -hP (hka t) (hkz t) c x * hkA t * gw (hka t) (hkz t) c x * r x)
    (bound := fun x => (C1 + C2 * ‖(x 0 - c 0) ^ 2 + (x 1 - c 1) ^ 2‖ + C3 * ‖(x 2 - c 2) ^ 2‖) * C0 * 1 * ‖r x‖) ((lt_mem_nhds h).and (b0.and (b1.and (b2.and b3))))
    (.of_forall fun s => Continuous.aestronglyMeasurable (by fun_prop)) (I h).1 J.1.1 (.of_forall fun x s ⟨p, b0, b1, b2, b3⟩ => ?_) (D.norm.mul (by fun_prop)).int (.of_forall fun x s p => ?_)).2.congr_of_eventuallyEq ((lt_mem_nhds h).mono fun s p => (I p).2.symm)
  --> x : Space;  s : ℝ
  --> x✝ : s ∈ {x | (fun x => 0 < x ∧ ‖hkA x‖ ≤ C0 ∧ ‖2 * hka x + hkz x‖ ≤ C1 ∧ ‖2 * hka x ^ 2 - 0.21125‖ ≤ C2 ∧ ‖2 * hkz x ^ 2‖ ≤ C3) x}
  --> p : 0 < s;  b0 : ‖hkA s‖ ≤ C0;  b1 : ‖2 * hka s + hkz s‖ ≤ C1;  b2 : ‖2 * hka s ^ 2 - 0.21125‖ ≤ C2
  --> b3 : ‖2 * hkz s ^ 2‖ ≤ C3
  --> ⊢ ‖-hP (hka s) (hkz s) c x * hkA s * gw (hka s) (hkz s) c x * r x‖ ≤ (C1 + C2 * ‖(x.ofLp 0 - c.ofLp 0) ^ 2 + (x.ofLp 1 - c.ofLp 1) ^ 2‖ + C3 * ‖(x.ofLp 2 - c.ofLp 2) ^ 2‖) * C0 * 1 * ‖r x‖
  · simp only [norm_mul, norm_neg]; gcongr
    --> ⊢ ‖hP (hka s) (hkz s) c x‖ ≤ … + C3 * ‖(x.ofLp 2 - c.ofLp 2) ^ 2‖
    · rw [hP]; /-> ⊢ ‖2 * hka s + hkz s - (2 * hka s ^ 2 - 0.21125) * ((x.ofLp 0 - c.ofLp 0) ^ 2 + (x.ofLp 1 - c.ofLp 1) ^ 2) - 2 * hkz s ^ 2 * (x.ofLp 2 - c.ofLp 2) ^ 2‖ ≤ … -/ refine norm_sub_le_of_le (norm_sub_le_of_le b1 ?_) ?_ <;> rw [norm_mul] <;> gcongr
    --> ⊢ ‖gw (hka s) (hkz s) c x‖ ≤ 1
    · rw [Real.norm_of_nonneg (gw_pos ..).le]; /-> ⊢ gw (hka s) (hkz s) c x ≤ 1 -/ exact gw_le (hka_pos p) (hkz_pos p) ..
  --> x : Space;  s : ℝ
  --> p : s ∈ {x | (fun x => 0 < x ∧ ‖hkA x‖ ≤ C0 ∧ ‖2 * hka x + hkz x‖ ≤ C1 ∧ ‖2 * hka x ^ 2 - 0.21125‖ ≤ C2 ∧ ‖2 * hkz x ^ 2‖ ≤ C3) x}
  --> ⊢ HasDerivAt (fun x_1 => hkA x_1 * gw (hka x_1) (hkz x_1) c x * r x) (-hP (hka s) (hkz s) c x * hkA s * gw (hka s) (hkz s) c x * r x) s
  · obtain ⟨da, db, dA⟩ := hk_der p.1
    --> da : HasDerivAt hka (0.21125 - 2 * hka s ^ 2) s;  db : HasDerivAt hkz (-2 * hkz s ^ 2) s
    --> dA : HasDerivAt hkA (-(2 * hka s + hkz s) * hkA s) s
    exact ((dA.fun_mul (((da.fun_neg.mul_const _).exp.fun_mul (da.fun_neg.mul_const _).exp).fun_mul (db.fun_neg.mul_const _).exp)).mul_const _).congr_deriv (by simp only [gw, gs, hP]; ring)
end
end

end
/-! ## BS -/
section
open MeasureTheory Finset Numerics
open scoped ComplexConjugate RealInnerProductSpace
noncomputable section
theorem simpson {N : ℝ → ℝ} (c : Continuous N) (h : ∀ a d, 0 ≤ a → 0 ≤ d → 0 ≤ N a - 4 * N (a + d) + 6 * N (a + 2 * d) - 4 * N (a + 3 * d) + N (a + 4 * d)) {a b} (a0 : 0 ≤ a) (ab : a ≤ b) :
    ∫ s in a..b, N s ≤ (b - a) / 6 * (N a + 4 * N ((a + b) / 2) + N b) := by
  rcases ab.eq_or_lt with rfl | l; /-> ab : a ≤ a  ⊢ ∫ (s : ℝ) in a..a, N s ≤ (a - a) / 6 * (N a + 4 * N ((a + a) / 2) + N a) -/ · simp
  --> l : a < b
  refine le_of_forall_pos_le_add fun ε he => ?_
  --> ε : ℝ;  he : 0 < ε  ⊢ ∫ (s : ℝ) in a..b, N s ≤ (b - a) / 6 * (N a + 4 * N ((a + b) / 2) + N b) + ε
  have L := sub_pos.2 l
  --> L : 0 < b - a
  obtain ⟨δ, d0, k⟩ := Metric.uniformContinuousOn_iff.1 ((isCompact_Icc (a := a) (b := b)).uniformContinuousOn_of_continuous c.continuousOn) _ (div_pos he L)
  --> δ : ℝ;  d0 : δ > 0
  --> k : ∀ x ∈ Set.Icc a b, ∀ y ∈ Set.Icc a b, dist x y < δ → dist (N x) (N y) < ε / (b - a)
  have (n : ℕ) : ∀ x y, a ≤ x → x ≤ y → y ≤ b → y - x < 2 ^ n * δ → ∫ s in x..y, N s ≤ (y - x) / 6 * (N x + 4 * N ((x + y) / 2) + N y) + (y - x) * (ε / (b - a)) := by
    induction n with
    | zero =>
      --> ⊢ ∀ (x y : ℝ), a ≤ x → x ≤ y → y ≤ b → y - x < 2 ^ 0 * δ → …
      intro x y p q r s
      --> x y : ℝ;  p : a ≤ x;  q : x ≤ y;  r : y ≤ b;  s : y - x < 2 ^ 0 * δ
      refine (intervalIntegral.integral_mono_on (g := fun _ => (N x + 4 * N ((x + y) / 2) + N y) / 6 + ε / (b - a)) q (c.intervalIntegrable ..) (by simp) fun t ⟨u, v⟩ => ?_).trans_eq (by rw [intervalIntegral.integral_const, smul_eq_mul]; /-> ⊢ (y - x) * ((N x + 4 * N ((x + y) / 2) + N y) / 6 + ε / (b - a)) = … -/ ring)
      --> t : ℝ;  x✝ : t ∈ Set.Icc x y;  u : x ≤ t;  v : t ≤ y
      --> ⊢ N t ≤ (N x + 4 * N ((x + y) / 2) + N y) / 6 + ε / (b - a)
      have (z) (i : x ≤ z) (j : z ≤ y) := (abs_lt.1 (k t ⟨by linarith, by linarith⟩ z ⟨by linarith, by linarith⟩ (abs_lt.2 ⟨by linarith, by linarith⟩))).2
      --> this : ∀ (z : ℝ), x ≤ z → z ≤ y → N t - N z < ε / (b - a)
      linarith [this x le_rfl q, this y q le_rfl, this ((x + y) / 2) (by linarith) (by linarith)]
    | succ n ih =>
      --> ih : ∀ (x y : ℝ), a ≤ x → x ≤ y → y ≤ b → y - x < 2 ^ n * δ → ∫ (s : ℝ) in x..y, N s ≤ (y - x) / 6 * (N x + 4 * N ((x + y) / 2) + N y) + (y - x) * (ε / (b - a))
      --> ⊢ ∀ (x y : ℝ), a ≤ x → x ≤ y → y ≤ b → y - x < 2 ^ (n + 1) * δ → …
      intro x y p q r s; rw [pow_succ] at s
      --> x y : ℝ;  p : a ≤ x;  q : x ≤ y;  r : y ≤ b;  s : y - x < 2 ^ n * 2 * δ
      rw [← intervalIntegral.integral_add_adjacent_intervals (b := (x + y) / 2) (c.intervalIntegrable ..) (c.intervalIntegrable ..)]
      --> ⊢ (∫ (x : ℝ) in x..(x + y) / 2, N x) + ∫ (x : ℝ) in (x + y) / 2..y, N x ≤ …
      have u := ih x ((x + y) / 2) p (by linarith) (by linarith) (by linarith); have v := ih ((x + y) / 2) y (by linarith) (by linarith) r (by linarith)
      --> u : ∫ (s : ℝ) in x..(x + y) / 2, N s ≤ ((x + y) / 2 - x) / 6 * (N x + 4 * N ((x + (x + y) / 2) / 2) + N ((x + y) / 2)) + ((x + y) / 2 - x) * (ε / (b - a))
      --> v : ∫ (s : ℝ) in (x + y) / 2..y, N s ≤ (y - (x + y) / 2) / 6 * (N ((x + y) / 2) + 4 * N (((x + y) / 2 + y) / 2) + N y) + (y - (x + y) / 2) * (ε / (b - a))
      have w := mul_nonneg (sub_nonneg.2 q) (h x ((y - x) / 4) (by linarith) (by linarith))
      --> w : 0 ≤ (y - x) * (N x - 4 * N (x + (y - x) / 4) + 6 * N (x + 2 * ((y - x) / 4)) - 4 * N (x + 3 * ((y - x) / 4)) + N (x + 4 * ((y - x) / 4)))
      ring_nf at u v w ⊢; linarith
  obtain ⟨n, hn⟩ := pow_unbounded_of_one_lt ((b - a) / δ) one_lt_two
  --> n : ℕ;  hn : (b - a) / δ < 2 ^ n
  simpa only [mul_div_cancel₀ _ L.ne'] using this n a b le_rfl ab le_rfl ((div_lt_iff₀ d0).1 hn)
def HFl (Φ : ℝ → DS) : Prop := ∀ s, 0 ≤ s → Φ s ∈ C2 ∧ ∀ f, HasDerivAt (fun s => ⟪f, Φ s⟫) (-⟪f, TT (Φ s)⟫) s
theorem HFl.sum (t : Finset ℕ) {Φ : ℕ → ℝ → DS} (h : ∀ i, HFl (Φ i)) : HFl fun s => ∑ i ∈ t, Φ i s := fun s p =>
  ⟨sum_mem fun i _ => (h i s p).1, fun f => by simpa only [map_sum, inner_sum, sum_neg_distrib] using HasDerivAt.fun_sum (u := t) fun i _ => (h i s p).2 f⟩
theorem HFl.smul {Φ} (h : HFl Φ) (c : ℂ) : HFl fun s => c • Φ s := fun s p =>
  ⟨C2.smul_mem _ (h s p).1, fun f => by simpa only [DS.re_eq, map_smul, inner_smul_left, inner_smul_right, Complex.conj_conj] using (h s p).2 (conj c • f)⟩
theorem HFl.bs {Φ} (h : HFl Φ) (sg : ∀ s t, 0 ≤ s → 0 ≤ t → ⟪Φ s, Φ t⟫ = ⟪Φ 0, Φ (s + t)⟫) {E : ℝ} (hE : E ≤ 0.65) {N : ℝ → ℝ} (hN : ∀ s, N s = Real.exp (E * s) * ⟪Φ 0, Φ |s|⟫) {f} (hf : f ∈ C2) :
    Continuous N ∧ (∀ a d, 0 ≤ a → 0 ≤ d → 0 ≤ N a - 4 * N (a + d) + 6 * N (a + 2 * d) - 4 * N (a + 3 * d) + N (a + 4 * d)) ∧
    ∀ L, 0 ≤ L → 2 * ⟪Φ 0, f⟫ ≤ ⟪TT f, f⟫ - (E - 0.0001) * ‖f‖ ^ 2 + ((∫ s in 0..L, N s) + 10000 * N L) := by
  have ca (f) : Continuous fun s : ℝ => ⟪f, Φ |s|⟫ := continuous_iff_continuousAt.2 fun s => ((h _ (abs_nonneg s)).2 f).continuousAt.comp continuous_abs.continuousAt
  have cN : Continuous N := funext hN ▸ .mul (by fun_prop) (ca _)
  have nn (s t) (a : 0 ≤ s) (b : 0 ≤ t) : ⟪Real.exp (E * s) • Φ s, Real.exp (E * t) • Φ t⟫ = N (s + t) := by
    rw [real_inner_smul_left, real_inner_smul_right, hN, abs_of_nonneg (add_nonneg a b), sg s t a b, mul_add, Real.exp_add]; /-> ⊢ Real.exp (E * s) * (Real.exp (E * t) * ⟪Φ 0, Φ (s + t)⟫) = Real.exp (E * s) * Real.exp (E * t) * ⟪Φ 0, Φ (s + t)⟫ -/ ring
  have N0 (s) (a : 0 ≤ s) : 0 ≤ N s := by rw [← add_halves s, ← nn _ _ (by positivity) (by positivity)]; /-> ⊢ 0 ≤ ⟪Real.exp (E * (s / 2)) • Φ (s / 2), Real.exp (E * (s / 2)) • Φ (s / 2)⟫ -/ exact real_inner_self_nonneg
  refine ⟨cN, fun a d p q => ?_, fun L' L0 => ?_⟩
  --> a d : ℝ;  p : 0 ≤ a;  q : 0 ≤ d
  --> ⊢ 0 ≤ N a - 4 * N (a + d) + 6 * N (a + 2 * d) - 4 * N (a + 3 * d) + N (a + 4 * d)
  · have := real_inner_self_nonneg (x := Real.exp (E * (a / 2)) • Φ (a / 2) - Real.exp (E * (a / 2 + d)) • Φ (a / 2 + d) - Real.exp (E * (a / 2 + d)) • Φ (a / 2 + d) + Real.exp (E * (a / 2 + 2 * d)) • Φ (a / 2 + 2 * d))
    --> this : 0 ≤ ⟪Real.exp (E * (a / 2)) • Φ (a / 2) - Real.exp (E * (a / 2 + d)) • Φ (a / 2 + d) - Real.exp (E * (a / 2 + d)) • Φ (a / 2 + d) + Real.exp (E * (a / 2 + 2 * d)) • Φ (a / 2 + 2 * d), Real.exp (E * (a / 2)) • Φ (a / 2) - Real.exp (E * (a / 2 + d)) • Φ (a / 2 + d) - Real.exp (E * (a / 2 + d)) • Φ (a / 2 + d) + Real.exp (E * (a / 2 + 2 * d)) • Φ (a / 2 + 2 * d)⟫
    simp (disch := positivity) only [inner_add_left, inner_add_right, inner_sub_left, inner_sub_right, nn] at this
    ring_nf at this ⊢; /-> this : 0 ≤ N a - N (a + d) * 4 + N (a + d * 2) * 6 - N (a + d * 3) * 4 + N (a + d * 4)  ⊢ 0 ≤ N a - N (a + d) * 4 + N (a + d * 2) * 6 - N (a + d * 3) * 4 + N (a + d * 4) -/ linarith
  --> L' : ℝ;  L0 : 0 ≤ L'
  --> ⊢ 2 * ⟪Φ 0, f⟫ ≤ ⟪TT f, f⟫ - (E - 1e-4) * ‖f‖ ^ 2 + ((∫ (s : ℝ) in 0..L', N s) + 10000 * N L')
  obtain ⟨L, hL, rfl⟩ : ∃ L, 0 ≤ L ∧ L + L = L' := ⟨L' / 2, by positivity, add_halves _⟩
  --> ⊢ 2 * ⟪Φ 0, f⟫ ≤ ⟪TT f, f⟫ - (E - 1e-4) * ‖f‖ ^ 2 + ((∫ (s : ℝ) in 0..L + L, N s) + 10000 * N (L + L))
  obtain ⟨J, hJ⟩ := landau hE
  --> J : DS → HS;  hJ : ∀ f ∈ C2, ∀ g ∈ C2, ⟪J f, J g⟫ = ⟪TT f, g⟫ - E * ⟪f, g⟫
  have tt (s t) (a : 0 ≤ s) (b : 0 ≤ t) : ⟪Φ s, TT (Φ t)⟫ = ⟪Φ 0, TT (Φ (s + t))⟫ := neg_injective <|
    (uniqueDiffOn_Ici 0 t b).eq_deriv _ ((h t b).2 _).hasDerivWithinAt ((((h _ (add_nonneg a b)).2 _).comp_const_add s t).hasDerivWithinAt.congr (fun t b => sg s t a b) (sg s t a b))
  have m (s : ℝ) := (h _ (abs_nonneg s)).1
  --> m : ∀ (s : ℝ), Φ |s| ∈ C2
  have cJ : Continuous fun s : ℝ => J (Φ |s|) := by
    obtain ⟨M, cM, e⟩ : ∃ M : ℝ → ℝ, Continuous M ∧ ∀ s t, ⟪J (Φ |s|), J (Φ |t|)⟫ = M (|s| + |t|) := ⟨_, ca (TT (Φ 0) - E • Φ 0), fun s t => by
      --> s t : ℝ  ⊢ ⟪J (Φ |s|), J (Φ |t|)⟫ = ⟪TT (Φ 0) - E • Φ 0, Φ ||s| + |t||⟫
      have a := abs_nonneg s; have b := abs_nonneg t
      --> a : 0 ≤ |s|;  b : 0 ≤ |t|
      rw [hJ _ (m s) _ (m t), TT_symm (m s) (m t), tt _ _ a b, sg _ _ a b, abs_of_nonneg (add_nonneg a b), inner_sub_left, real_inner_smul_left, TT_symm (h 0 le_rfl).1 (h _ (add_nonneg a b)).1]⟩
    refine continuous_iff_continuous_dist.2 ?_
    --> ⊢ Continuous fun x => dist (J (Φ |x.1|)) (J (Φ |x.2|))
    simp only [dist_eq_norm, norm_eq_sqrt_real_inner, inner_sub_left, inner_sub_right, e]; /-> ⊢ Continuous fun x => √(M (|x.1| + |x.1|) - M (|x.2| + |x.1|) - (M (|x.1| + |x.2|) - M (|x.2| + |x.2|))) -/ fun_prop
  have iv : IntervalIntegrable (fun s => Real.exp (E * s) • J (Φ |s|)) volume 0 L := (Continuous.fun_smul (by fun_prop) cJ).intervalIntegrable ..
  obtain ⟨g, hg⟩ : ∃ g : HS, ∀ x, ⟪x, g⟫ = ∫ s in 0..L, Real.exp (E * s) * ⟪x, J (Φ |s|)⟫ := ⟨_, fun x => ((innerSL ℝ x).intervalIntegral_comp_comm iv).symm.trans (by simp only [innerSL_apply_apply, real_inner_smul_right])⟩
  have iI (x : HS) : IntervalIntegrable (fun s => Real.exp (E * s) * ⟪x, J (Φ |s|)⟫) volume 0 L := Continuous.intervalIntegrable (Continuous.fun_mul (by fun_prop) (continuous_const.inner cJ)) ..
  have G {f} (hf : f ∈ C2) : ⟪J f, g⟫ = ⟪f, Φ 0⟫ - ⟪f, Real.exp (E * L) • Φ L⟫ := by
    rw [hg, intervalIntegral.integral_eq_sub_of_hasDerivAt (f := fun s => -(Real.exp (E * s) * ⟪f, Φ s⟫)) (fun s hs => ?_) (iI _)]
    --> ⊢ -(Real.exp (E * L) * ⟪f, Φ L⟫) - -(Real.exp (E * 0) * ⟪f, Φ 0⟫) = ⟪f, Φ 0⟫ - ⟪f, Real.exp (E * L) • Φ L⟫
    · simp [real_inner_smul_right]; /-> ⊢ -(Real.exp (E * L) * ⟪f, Φ L⟫) + ⟪f, Φ 0⟫ = ⟪f, Φ 0⟫ - Real.exp (E * L) * ⟪f, Φ L⟫ -/ ring
    --> s : ℝ;  hs : s ∈ Set.uIcc 0 L
    --> ⊢ HasDerivAt (fun s => -(Real.exp (E * s) * ⟪f, Φ s⟫)) (Real.exp (E * s) * ⟪J f, J (Φ |s|)⟫) s
    rw [Set.uIcc_of_le hL] at hs
    --> hs : s ∈ Set.Icc 0 L
    exact (((hasDerivAt_id' s).const_mul E).exp.fun_mul ((h s hs.1).2 f)).fun_neg.congr_deriv (by rw [hJ _ hf _ (m s), TT_symm hf (m s), abs_of_nonneg hs.1]; /-> ⊢ -(Real.exp (E * s) * (E * 1) * ⟪f, Φ s⟫ + Real.exp (E * s) * -⟪f, TT (Φ s)⟫) = Real.exp (E * s) * (⟪f, TT (Φ s)⟫ - E * ⟪f, Φ s⟫) -/ ring)
  have gg : ⟪g, g⟫ ≤ ∫ s in 0..L + L, N s := by
    rw [hg]; refine (intervalIntegral.integral_mono_on hL (iI _) (cN.intervalIntegrable ..) fun s hs => ?_).trans ?_
    --> s : ℝ;  hs : s ∈ Set.Icc 0 L  ⊢ Real.exp (E * s) * ⟪g, J (Φ |s|)⟫ ≤ N s
    · have a := nn s 0 hs.1 le_rfl; have b := N0 _ (add_nonneg hs.1 hL); rw [← nn _ _ hs.1 hL] at b
      --> a : ⟪Real.exp (E * s) • Φ s, Real.exp (E * 0) • Φ 0⟫ = N (s + 0)
      --> b : 0 ≤ ⟪Real.exp (E * s) • Φ s, Real.exp (E * L) • Φ L⟫
      simp only [mul_zero, Real.exp_zero, one_smul, add_zero, real_inner_smul_left] at a b
      --> a : Real.exp (E * s) * ⟪Φ s, Φ 0⟫ = N s;  b : 0 ≤ Real.exp (E * s) * ⟪Φ s, Real.exp (E * L) • Φ L⟫
      rw [real_inner_comm, G (m s), abs_of_nonneg hs.1]; /-> ⊢ Real.exp (E * s) * (⟪Φ s, Φ 0⟫ - ⟪Φ s, Real.exp (E * L) • Φ L⟫) ≤ N s -/ linarith
    --> ⊢ ∫ (u : ℝ) in 0..L, N u ≤ ∫ (s : ℝ) in 0..L + L, N s
    · rw [← intervalIntegral.integral_add_adjacent_intervals (b := L) (c := L + L) (cN.intervalIntegrable ..) (cN.intervalIntegrable ..)]
      --> ⊢ ∫ (u : ℝ) in 0..L, N u ≤ (∫ (x : ℝ) in 0..L, N x) + ∫ (x : ℝ) in L..L + L, N x
      exact le_add_of_nonneg_right (intervalIntegral.integral_nonneg (by linarith) fun s hs => N0 s (hL.trans hs.1))
  have a := real_inner_self_nonneg (x := J f - g); rw [real_inner_sub_sub_self, G hf, hJ _ hf _ hf, real_inner_self_eq_norm_sq f] at a
  --> a : 0 ≤ ⟪TT f, f⟫ - E * ‖f‖ ^ 2 - 2 * (⟪f, Φ 0⟫ - ⟪f, Real.exp (E * L) • Φ L⟫) + ⟪g, g⟫
  have b := ip_amgm (-f) (Real.exp (E * L) • Φ L) (l := 0.0001) (by norm_num)
  --> b : -(1e-4 * ‖-f‖ ^ 2) - ‖Real.exp (E * L) • Φ L‖ ^ 2 / 1e-4 ≤ 2 * ⟪-f, Real.exp (E * L) • Φ L⟫
  rw [norm_neg, inner_neg_left, ← real_inner_self_eq_norm_sq (_ • _), nn _ _ hL hL] at b
  --> b : -(1e-4 * ‖f‖ ^ 2) - N (L + L) / 1e-4 ≤ 2 * -⟪f, Real.exp (E * L) • Φ L⟫
  rw [real_inner_comm]; /-> ⊢ 2 * ⟪f, Φ 0⟫ ≤ ⟪TT f, f⟫ - (E - 1e-4) * ‖f‖ ^ 2 + ((∫ (s : ℝ) in 0..L + L, N s) + 10000 * N (L + L)) -/ linear_combination a + b + gg
end

end
/-! ## KD -/
section
open MeasureTheory Finset Numerics
open scoped ComplexConjugate RealInnerProductSpace
noncomputable section
theorem hoeff {s : ℝ} (a : 0 ≤ s) (b : s ≤ 1) (x : ℝ) : 1 - s + s * x.exp ≤ (s * x + x ^ 2 / 8).exp := …  -- left out, as it's proved elsewhere
theorem cell1 {e h s : ℝ} (he : 0 ≤ e) (hh : 0 ≤ h) (a : 0 ≤ s) (b : s ≤ 1) (x : ℝ) :
    (-e * (x + s * h) ^ 2).exp ≤ (1 - s) * (-e * x ^ 2 + e * h ^ 2 / 4).exp + s * (-e * (x + h) ^ 2 + e * h ^ 2 / 4).exp ∧
    (1 - s) * (-e * x ^ 2 + -(e * h * (2 * |x| + h)) ^ 2 / 8).exp + s * (-e * (x + h) ^ 2 + -(e * h * (2 * |x + h| + h)) ^ 2 / 8).exp ≤ (-e * (x + s * h) ^ 2).exp := by
  have c := sub_nonneg.2 b
  --> c : 0 ≤ 1 - s
  refine ⟨le_trans (Real.exp_le_exp.2 ?_) (convexOn_exp.2 trivial trivial c a (by ring)), ?_⟩
  --> ⊢ -e * (x + s * h) ^ 2 ≤ (1 - s) • (-e * x ^ 2 + e * h ^ 2 / 4) + s • (-e * (x + h) ^ 2 + e * h ^ 2 / 4)
  · simp only [smul_eq_mul]; /-> ⊢ -e * (x + s * h) ^ 2 ≤ (1 - s) * (-e * x ^ 2 + e * h ^ 2 / 4) + s * (-e * (x + h) ^ 2 + e * h ^ 2 / 4) -/ linarith [mul_nonneg he (sq_nonneg (h * (s - 1 / 2)))]
  --> ⊢ (1 - s) * Real.exp (-e * x ^ 2 + -(e * h * (2 * |x| + h)) ^ 2 / 8) + s * Real.exp (-e * (x + h) ^ 2 + -(e * h * (2 * |x + h| + h)) ^ 2 / 8) ≤ Real.exp (-e * (x + s * h) ^ 2)
  have l {y} (k : |2 * x + h| ≤ y) : (e * h * (2 * x + h)) ^ 2 ≤ (e * h * y) ^ 2 := by rw [mul_pow, mul_pow _ y, ← sq_abs (_ + h)]; /-> ⊢ (e * h) ^ 2 * |2 * x + h| ^ 2 ≤ (e * h) ^ 2 * y ^ 2 -/ gcongr
  grw [← l (y := 2 * |x| + h) (by grind), ← l (y := 2 * |x + h| + h) (by grind)]
  --> ⊢ (1 - s) * Real.exp (-e * x ^ 2 + -(e * h * (2 * x + h)) ^ 2 / 8) + s * Real.exp (-e * (x + h) ^ 2 + -(e * h * (2 * x + h)) ^ 2 / 8) ≤ Real.exp (-e * (x + s * h) ^ 2)
  refine le_of_eq_of_le ?_ ((mul_le_mul_of_nonneg_right (hoeff a b (-(e * h * (2 * x + h)))) (Real.exp_pos (-e * x ^ 2 + -(e * h * (2 * x + h)) ^ 2 / 8)).le).trans ?_)
  --> ⊢ … = (1 - s + s * Real.exp (-(e * h * (2 * x + h)))) * Real.exp (-e * x ^ 2 + -(e * h * (2 * x + h)) ^ 2 / 8)
  · rw [add_mul (1 - s), mul_assoc s, ← Real.exp_add]; congr 3; /-> ⊢ -e * (x + h) ^ 2 + -(e * h * (2 * x + h)) ^ 2 / 8 = -(e * h * (2 * x + h)) + … -/ ring
  --> ⊢ Real.exp (s * -(e * h * (2 * x + h)) + (-(e * h * (2 * x + h))) ^ 2 / 8) * … ≤ Real.exp (-e * (x + s * h) ^ 2)
  · rw [← Real.exp_add, Real.exp_le_exp]; /-> ⊢ s * -(e * h * (2 * x + h)) + (-(e * h * (2 * x + h))) ^ 2 / 8 + … ≤ -e * (x + s * h) ^ 2 -/ linarith [show 0 ≤ e * h ^ 2 * s * (1 - s) by positivity]
namespace KD
variable {c0 : ℝ} {n1 n2 : ℕ} {w ap az : ℕ → ℝ} {c f : ℕ → ℕ → ℝ} (K : KD c0 n1 w ap az c n2 f)
def F (t d : ℕ) (y : ℝ) : ℝ := ∑ e ∈ range 2, gs (K.a t d) (K.cc t d e) y
theorem F0 (t d y) : 0 ≤ K.F t d y := sum_nonneg fun _ _ => (gs_pos ..).le
def val (x : ℕ → ℝ) : ℝ := c0 + ∑ t ∈ range K.n, K.co t * ∏ d ∈ range 3, K.F t d (x d)
theorem far {t u} {x : ℕ → ℝ} (h : ∏ d ∈ range 3, K.F t d (x d) ≤ u) : min (K.co t) 0 * u ≤ K.co t * ∏ d ∈ range 3, K.F t d (x d) :=
  (mul_le_mul_of_nonpos_left h (min_le_right ..)).trans (mul_le_mul_of_nonneg_right (min_le_left ..) (prod_nonneg fun _ _ => K.F0 ..))
theorem lf {l} (hl : l < K.nl) {x : ℕ → ℝ} (hx : ∀ d < 3, K.lo l d ≤ x d ∧ x d ≤ K.hi l d) : 0 ≤ K.val x := by
  obtain ⟨z, lh⟩ := K.leaf l hl; have e := K.bad_eq l
  --> z : K.bad l = 0;  lh : ∀ d < 3, K.lo l d < K.hi l d
  extract_lets sup fl cb ct m ix h q b base xy at e
  --> sup : ℕ → ℝ;  fl cb ct : ℕ → ℕ;  m : ℕ;  ix : ℕ → ℕ;  h : ℕ → ℝ;  q : ℝ → ℝ → ℕ → ℕ → ℝ
  --> b : ℕ → ℕ → ℕ → ℝ;  base : ℝ;  xy : ℕ → ℕ → ℕ → ℝ
  --> e : K.bad l = (∑ k ∈ range m, ∑ u ∈ range m, if ix k < K.n ∧ (u = k ∨ ix u ≠ ix k) then 0 else 1) + ∑ i ∈ range (K.ng l 0 + 2), ∑ j ∈ range (K.ng l 1 + 2), ∑ u ∈ range (K.ng l 2 + 2), if 0 ≤ base + ∑ k ∈ range m, xy i j k * b 2 u k then 0 else 1
  rw [e] at z; clear e; simp only [Nat.add_eq_zero_iff, sum_eq_zero_iff, mem_range, ite_eq_left_iff, one_ne_zero, imp_false, not_not] at z
  --> z : (∀ i < m, ∀ i_1 < m, ix i < K.n ∧ (i_1 = i ∨ ix i_1 ≠ ix i)) ∧ ∀ i < K.ng l 0 + 2, ∀ i_1 < K.ng l 1 + 2, ∀ i_2 < K.ng l 2 + 2, 0 ≤ base + ∑ k ∈ range m, xy i i_1 k * b 2 i_2 k
  obtain ⟨inj, nd⟩ := z
  --> inj : ∀ i < m, ∀ i_1 < m, ix i < K.n ∧ (i_1 = i ∨ ix i_1 ≠ ix i)
  --> nd : ∀ i < K.ng l 0 + 2, ∀ i_1 < K.ng l 1 + 2, ∀ i_2 < K.ng l 2 + 2, 0 ≤ base + ∑ k ∈ range m, xy i i_1 k * b 2 i_2 k
  have A : base + ∑ k ∈ range m, K.co (ix k) * ∏ d ∈ range 3, K.F (ix k) d (x d) ≤ K.val x := by
    have := sum_le_sum_of_subset_of_nonneg (f := fun t => K.co t * ∏ d ∈ range 3, K.F t d (x d) - min (K.co t) 0 * sup t) (s := (range m).image ix) (t := range K.n)
      (image_subset_iff.2 fun k hk => mem_range.2 (inj k (mem_range.1 hk) k (mem_range.1 hk)).1) fun t ht _ => sub_nonneg.2 (K.far (by
        --> t : ℕ;  ht : t ∈ range K.n;  x✝ : t ∉ image ix (range m)  ⊢ ∏ d ∈ range 3, K.F t d (x d) ≤ sup t
        simp only [sup]; rw [Real.exp_sum, show (8 : ℝ) = ∏ _ ∈ range 3, 2 by norm_num, ← prod_mul_distrib]
        --> ⊢ ∏ d ∈ range 3, K.F t d (x d) ≤ ∏ x ∈ range 3, 2 * Real.exp (-K.a t x * max 0 (min (max (K.lo l x - K.cc t x 0) (K.cc t x 0 - K.hi l x)) (max (K.lo l x - K.cc t x 1) (K.cc t x 1 - K.hi l x))) ^ 2)
        refine prod_le_prod (fun _ _ => K.F0 ..) fun d hd => ?_
        --> d : ℕ;  hd : d ∈ range 3
        --> ⊢ K.F t d (x d) ≤ 2 * Real.exp (-K.a t d * max 0 (min (max (K.lo l d - K.cc t d 0) (K.cc t d 0 - K.hi l d)) (max (K.lo l d - K.cc t d 1) (K.cc t d 1 - K.hi l d))) ^ 2)
        rw [mem_range] at ht hd; have p := K.apos t ht d hd; obtain ⟨u, v⟩ := hx d hd
        --> ht : t < K.n;  hd : d < 3;  p : 0 ≤ K.a t d;  u : K.lo l d ≤ x d;  v : x d ≤ K.hi l d
        have (c y) (k : y ≤ max (K.lo l d - c) (c - K.hi l d)) : gs (K.a t d) c (x d) ≤ (-K.a t d * max 0 y ^ 2).exp := by
          rw [gs, neg_mul, neg_mul, ← sq_abs]; gcongr; /-> ⊢ max 0 y ≤ |x d - c| -/ exact max_le (abs_nonneg _) (k.trans (max_le_max (by linarith) (by linarith)))
        rw [F, sum_range_succ, sum_range_one, two_mul]; /-> ⊢ gs (K.a t d) (K.cc t d 0) (x d) + gs (K.a t d) (K.cc t d 1) (x d) ≤ … + Real.exp (-K.a t d * max 0 (min (max (K.lo l d - K.cc t d 0) (K.cc t d 0 - K.hi l d)) (max (K.lo l d - K.cc t d 1) (K.cc t d 1 - K.hi l d))) ^ 2) -/ exact add_le_add (this _ _ (min_le_left ..)) (this _ _ (min_le_right ..))))
    --> this : ∑ i ∈ image ix (range m), (K.co i * ∏ d ∈ range 3, K.F i d (x d) - min (K.co i) 0 * sup i) ≤ ∑ i ∈ range K.n, (K.co i * ∏ d ∈ range 3, K.F i d (x d) - min (K.co i) 0 * sup i)
    rw [sum_image fun k hk u hu e => (inj u (by simpa using hu) k (by simpa using hk)).2.resolve_right (not_not.2 e)] at this
    --> this : ∑ x_1 ∈ range m, (K.co (ix x_1) * ∏ d ∈ range 3, K.F (ix x_1) d (x d) - min (K.co (ix x_1)) 0 * sup (ix x_1)) ≤ …
    simp only [sum_sub_distrib] at this; simp only [base, val]; /-> this : ∑ x_1 ∈ range m, … - ∑ x ∈ range m, min (K.co (ix x)) 0 * sup (ix x) ≤ ∑ x_1 ∈ range K.n, K.co x_1 * ∏ d ∈ range 3, K.F x_1 d (x d) - ∑ x ∈ range K.n, min (K.co x) 0 * sup x  ⊢ c0 + ∑ t ∈ range K.n, min (K.co t) 0 * sup t - ∑ k ∈ range m, min (K.co (ix k)) 0 * sup (ix k) + … ≤ c0 + ∑ t ∈ range K.n, K.co t * ∏ d ∈ range 3, K.F t d (x d) -/ linarith
  have B (d) (hd : d < 3) : ∃ j ≤ K.ng l d, ∃ s, 0 ≤ s ∧ 0 ≤ 1 - s ∧ ∀ k < m, if K.co (ix k) < 0 then K.F (ix k) d (x d) ≤ (1 - s) * b d j k + s * b d (j + 1) k else
      0 ≤ (1 - s) * b d j k + s * b d (j + 1) k ∧ (1 - s) * b d j k + s * b d (j + 1) k ≤ K.F (ix k) d (x d) := by
    have h0 : 0 < h d := div_pos (sub_pos.2 (lh d hd)) (by positivity)
    obtain ⟨j, hj, u, v⟩ : ∃ j ≤ K.ng l d, j ≤ (x d - K.lo l d) / h d ∧ (x d - K.lo l d) / h d ≤ j + 1 := by
      have : (x d - K.lo l d) / h d ≤ K.ng l d + 1 := by rw [div_le_iff₀ h0]; simp only [h]; rw [mul_div_cancel₀ _ (by positivity)]; /-> ⊢ x d - K.lo l d ≤ K.hi l d - K.lo l d -/ linarith [hx d hd]
      rcases le_total (K.ng l d : ℝ) ((x d - K.lo l d) / h d) with k | k
      --> k : ↑(K.ng l d) ≤ (x d - K.lo l d) / h d
      exacts [⟨_, le_rfl, k, this⟩, ⟨_, Nat.floor_le_of_le k, Nat.floor_le (div_nonneg (sub_nonneg.2 (hx d hd).1) h0.le), (Nat.lt_floor_add_one _).le⟩]
    obtain ⟨s, s0, s1, e⟩ : ∃ s, 0 ≤ s ∧ s ≤ 1 ∧ ∀ c, x d - c = K.lo l d + j * h d - c + s * h d := ⟨_, sub_nonneg.2 u, by linarith, fun c => by field_simp; /-> K : KD c0 n1 w ap az c✝ n2 f;  c : ℝ  ⊢ x d - c = K.lo l d + ↑j * h d - c + (x d - K.lo l d - ↑j * h d) -/ ring⟩
    have s2 := sub_nonneg.2 s1
    --> s2 : 0 ≤ 1 - s
    refine ⟨j, hj, s, s0, s2, fun k hk => ?_⟩
    --> k : ℕ;  hk : k < m
    have C := cell1 (K.apos _ (inj k hk k hk).1 d hd) h0.le s0 s1
    have e' (c) : K.lo l d + (j + 1 : ℕ) * h d - c = K.lo l d + j * h d - c + h d := by push_cast; /-> ⊢ K.lo l d + (↑j + 1) * h d - c = K.lo l d + ↑j * h d - c + h d -/ ring
    simp only [b, q, F, gs, e, e', if_pos (show j < K.ng l d + 2 by omega), if_pos (show j + 1 < K.ng l d + 2 by omega), mul_sum, ← sum_add_distrib]
    split_ifs
    --> h✝ : K.co (ix k) < 0
    --> ⊢ ∑ e ∈ range 2, Real.exp (-K.a (ix k) d * (K.lo l d + ↑j * h d - K.cc (ix k) d e + s * h d) ^ 2) ≤ ∑ x ∈ range 2, ((1 - s) * Real.exp (-K.a (ix k) d * (K.lo l d + ↑j * h d - K.cc (ix k) d x) ^ 2 + K.a (ix k) d * h d ^ 2 / 4) + s * Real.exp (-K.a (ix k) d * (K.lo l d + ↑j * h d - K.cc (ix k) d x + h d) ^ 2 + K.a (ix k) d * h d ^ 2 / 4))
    exacts [sum_le_sum fun _ _ => (C _).1, ⟨by positivity, sum_le_sum fun _ _ => (C _).2⟩]
  obtain ⟨i, hi, r, r0, r1, R⟩ := B 0 (by decide); obtain ⟨j, hj, s, s0, s1, S⟩ := B 1 (by decide); obtain ⟨u, hu, t, t0, t1, T⟩ := B 2 (by decide)
  --> i : ℕ;  hi : i ≤ K.ng l 0;  r : ℝ;  r0 : 0 ≤ r;  r1 : 0 ≤ 1 - r
  --> R : ∀ k < m, if K.co (ix k) < 0 then K.F (ix k) 0 (x 0) ≤ (1 - r) * b 0 i k + r * b 0 (i + 1) k else 0 ≤ (1 - r) * b 0 i k + r * b 0 (i + 1) k ∧ (1 - r) * b 0 i k + r * b 0 (i + 1) k ≤ K.F (ix k) 0 (x 0)
  --> j : ℕ;  hj : j ≤ K.ng l 1;  s : ℝ;  s0 : 0 ≤ s;  s1 : 0 ≤ 1 - s
  --> S : ∀ k < m, if K.co (ix k) < 0 then K.F (ix k) 1 (x 1) ≤ (1 - s) * b 1 j k + s * b 1 (j + 1) k else 0 ≤ (1 - s) * b 1 j k + s * b 1 (j + 1) k ∧ (1 - s) * b 1 j k + s * b 1 (j + 1) k ≤ K.F (ix k) 1 (x 1)
  --> u : ℕ;  hu : u ≤ K.ng l 2;  t : ℝ;  t0 : 0 ≤ t;  t1 : 0 ≤ 1 - t
  --> T : ∀ k < m, if K.co (ix k) < 0 then K.F (ix k) 2 (x 2) ≤ (1 - t) * b 2 u k + t * b 2 (u + 1) k else 0 ≤ (1 - t) * b 2 u k + t * b 2 (u + 1) k ∧ (1 - t) * b 2 u k + t * b 2 (u + 1) k ≤ K.F (ix k) 2 (x 2)
  have cv {s : ℝ} {f g : ℕ → ℝ} (a : 0 ≤ s) (b : 0 ≤ 1 - s) (c : 0 ≤ base + ∑ k ∈ range m, f k) (d : 0 ≤ base + ∑ k ∈ range m, g k) : 0 ≤ base + ∑ k ∈ range m, ((1 - s) * f k + s * g k) := by
    simp only [sum_add_distrib, ← mul_sum]; /-> ⊢ 0 ≤ base + ((1 - s) * ∑ i ∈ range m, f i + s * ∑ i ∈ range m, g i) -/ linarith [mul_nonneg b c, mul_nonneg a d]
  have n1 (i hi j hj) := cv t0 t1 (nd i hi j hj u (by omega)) (nd i hi j hj (u + 1) (by omega))
  --> K : KD c0 n1✝ w ap az c n2 f
  --> n1 : ∀ i < K.ng l 0 + 2, ∀ j < K.ng l 1 + 2, 0 ≤ base + ∑ k ∈ range m, ((1 - t) * (xy i j k * b 2 u k) + t * (xy i j k * b 2 (u + 1) k))
  have n2 (i hi) := cv s0 s1 (n1 i hi j (by omega)) (n1 i hi (j + 1) (by omega))
  --> K : KD c0 n1✝ w ap az c n2✝ f
  --> n2 : ∀ i < K.ng l 0 + 2, 0 ≤ base + ∑ k ∈ range m, ((1 - s) * ((1 - t) * (xy i j k * b 2 u k) + t * (xy i j k * b 2 (u + 1) k)) + s * ((1 - t) * (xy i (j + 1) k * b 2 u k) + t * (xy i (j + 1) k * b 2 (u + 1) k)))
  refine (cv r0 r1 (n2 i (by omega)) (n2 (i + 1) (by omega))).trans (le_trans (add_le_add le_rfl ?_) A); sc k
  --> k : ℕ;  hk : k < m
  --> ⊢ (1 - r) * ((1 - s) * ((1 - t) * (xy i j k * b 2 u k) + t * (xy i j k * b 2 (u + 1) k)) + s * ((1 - t) * (xy i (j + 1) k * b 2 u k) + t * (xy i (j + 1) k * b 2 (u + 1) k))) + r * ((1 - s) * ((1 - t) * (xy (i + 1) j k * b 2 u k) + t * (xy (i + 1) j k * b 2 (u + 1) k)) + s * ((1 - t) * (xy (i + 1) (j + 1) k * b 2 u k) + t * (xy (i + 1) (j + 1) k * b 2 (u + 1) k))) ≤ K.co (ix k) * ∏ d ∈ range 3, K.F (ix k) d (x d)
  refine le_of_eq_of_le (b := K.co (ix k) * (((1 - r) * b 0 i k + r * b 0 (i + 1) k) * ((1 - s) * b 1 j k + s * b 1 (j + 1) k) * ((1 - t) * b 2 u k + t * b 2 (u + 1) k))) (by simp only [xy]; ring) ?_
  --> ⊢ K.co (ix k) * (((1 - r) * b 0 i k + r * b 0 (i + 1) k) * ((1 - s) * b 1 j k + s * b 1 (j + 1) k) * ((1 - t) * b 2 u k + t * b 2 (u + 1) k)) ≤ …
  specialize R k hk; specialize S k hk; specialize T k hk; rw [prod_range_succ, prod_range_succ, prod_range_one]
  --> T : if K.co (ix k) < 0 then K.F (ix k) 2 (x 2) ≤ (1 - t) * b 2 u k + t * b 2 (u + 1) k else 0 ≤ (1 - t) * b 2 u k + t * b 2 (u + 1) k ∧ (1 - t) * b 2 u k + t * b 2 (u + 1) k ≤ K.F (ix k) 2 (x 2)
  --> S : if K.co (ix k) < 0 then K.F (ix k) 1 (x 1) ≤ (1 - s) * b 1 j k + s * b 1 (j + 1) k else 0 ≤ (1 - s) * b 1 j k + s * b 1 (j + 1) k ∧ (1 - s) * b 1 j k + s * b 1 (j + 1) k ≤ K.F (ix k) 1 (x 1)
  --> R : if K.co (ix k) < 0 then K.F (ix k) 0 (x 0) ≤ (1 - r) * b 0 i k + r * b 0 (i + 1) k else 0 ≤ (1 - r) * b 0 i k + r * b 0 (i + 1) k ∧ (1 - r) * b 0 i k + r * b 0 (i + 1) k ≤ K.F (ix k) 0 (x 0)
  --> ⊢ … ≤ K.co (ix k) * (K.F (ix k) 0 (x 0) * K.F (ix k) 1 (x 1) * K.F (ix k) 2 (x 2))
  have m3 {a b c d e f : ℝ} (p : 0 ≤ a ∧ a ≤ d) (q : 0 ≤ b ∧ b ≤ e) (r : 0 ≤ c ∧ c ≤ f) : a * b * c ≤ d * e * f :=
    mul_le_mul (mul_le_mul p.2 q.2 q.1 (p.1.trans p.2)) r.2 r.1 (mul_nonneg (p.1.trans p.2) (q.1.trans q.2))
  split_ifs at R S T with o
  --> o : K.co (ix k) < 0;  R : K.F (ix k) 0 (x 0) ≤ (1 - r) * b 0 i k + r * b 0 (i + 1) k
  --> S : K.F (ix k) 1 (x 1) ≤ (1 - s) * b 1 j k + s * b 1 (j + 1) k
  --> T : K.F (ix k) 2 (x 2) ≤ (1 - t) * b 2 u k + t * b 2 (u + 1) k
  exacts [mul_le_mul_of_nonpos_left (m3 ⟨K.F0 .., R⟩ ⟨K.F0 .., S⟩ ⟨K.F0 .., T⟩) o.le, mul_le_mul_of_nonneg_left (m3 R S T) (not_lt.1 o)]
theorem all {x : ℕ → ℝ} (p : ∀ d, d ≠ 0 → 0 ≤ x d) : 0 ≤ K.val x := by
  by_cases! h : ∀ d < 3, |x d| ≤ K.R
  --> h : ∀ d < 3, |x d| ≤ K.R
  · have this (i : ℕ) : i < K.rt + 1 → (∀ d < 3, K.lo i d ≤ x d ∧ x d ≤ K.hi i d) → 0 ≤ K.val x := by
      induction i using Nat.strong_induction_on with | _ i ih =>
      --> ih : ∀ m < i, m < K.rt + 1 → (∀ d < 3, K.lo m d ≤ x d ∧ x d ≤ K.hi m d) → 0 ≤ K.val x
      intro hi hx; rcases K.tree i hi with l | ⟨a, b, c⟩; /-> hi : i < K.rt + 1;  hx : ∀ d < 3, K.lo i d ≤ x d ∧ x d ≤ K.hi i d;  l : i < K.nl -/ · exact K.lf l hx
      --> K : KD c0 n1 w ap az c✝ n2 f;  hi : i < K.rt + 1;  hx : ∀ d < 3, K.lo i d ≤ x d ∧ x d ≤ K.hi i d
      --> a : K.ch i 0 < i;  b : K.ch i 1 < i
      --> c : ∀ d < 3, K.lo (K.ch i 0) d ≤ K.lo i d ∧ K.hi i d ≤ K.hi (K.ch i 1) d ∧ (d = K.ch i 2 ∧ K.lo (K.ch i 1) d ≤ K.hi (K.ch i 0) d ∨ K.lo (K.ch i 1) d ≤ K.lo i d ∧ K.hi i d ≤ K.hi (K.ch i 0) d)
      rcases le_total (x (K.ch i 2)) (K.hi (K.ch i 0) (K.ch i 2)) with k | k
      --> k : x (K.ch i 2) ≤ K.hi (K.ch i 0) (K.ch i 2)
      · refine ih _ a (by omega) fun d hd => ?_; /-> d : ℕ;  hd : d < 3  ⊢ K.lo (K.ch i 0) d ≤ x d ∧ x d ≤ K.hi (K.ch i 0) d -/ obtain ⟨_, _, ⟨rfl, _⟩ | ⟨_, _⟩⟩ := c d hd <;> constructor <;> linarith [hx _ hd]
      --> k : K.hi (K.ch i 0) (K.ch i 2) ≤ x (K.ch i 2)
      · refine ih _ b (by omega) fun d hd => ?_; /-> d : ℕ;  hd : d < 3  ⊢ K.lo (K.ch i 1) d ≤ x d ∧ x d ≤ K.hi (K.ch i 1) d -/ obtain ⟨_, _, ⟨rfl, _⟩ | ⟨_, _⟩⟩ := c d hd <;> constructor <;> linarith [hx _ hd]
    refine this _ (lt_add_one _) fun d hd => ⟨(K.root d hd).1.trans ?_, (abs_le.1 (h d hd)).2.trans (K.root d hd).2⟩
    --> d : ℕ;  hd : d < 3  ⊢ cen (-K.R) d ≤ x d
    unfold cen; split_ifs with z; /-> z : d = 0  ⊢ -K.R ≤ x d -/ exacts [(abs_le.1 (h d hd)).1, p d z]
  --> h : ∃ d < 3, K.R < |x d|
  obtain ⟨d, hd, h⟩ := h
  --> d : ℕ;  hd : d < 3;  h : K.R < |x d|
  refine (K.outer d hd).trans (add_le_add le_rfl ?_); sc t; apply K.far
  --> t : ℕ;  ht : t < K.n
  --> ⊢ ∏ d ∈ range 3, K.F t d (x d) ≤ 4 * ∑ e ∈ range 2, Real.exp (-K.a t d * max 0 (K.R - |K.cc t d e|) ^ 2)
  rw [← prod_erase_mul _ _ (mem_range.2 hd)]; refine mul_le_mul ?_ (sum_le_sum fun e _ => ?_) (K.F0 ..) zero_le_four
  --> ⊢ ∏ x_1 ∈ (range 3).erase d, K.F t x_1 (x x_1) ≤ 4
  · refine (prod_le_prod (g := fun _ => ∑ _ ∈ range 2, 1) (fun _ _ => K.F0 ..) fun d hd => sum_le_sum fun _ _ => gs_le (K.apos t ht d (by grind)) ..).trans ?_
    --> ⊢ ∏ i ∈ (range 3).erase d, ∑ x ∈ range 2, 1 ≤ 4
    norm_num [card_erase_of_mem, hd]
  --> e : ℕ;  x✝ : e ∈ range 2
  --> ⊢ gs (K.a t d) (K.cc t d e) (x d) ≤ Real.exp (-K.a t d * max 0 (K.R - |K.cc t d e|) ^ 2)
  · have := K.apos t ht d hd; rw [gs, neg_mul, neg_mul, ← sq_abs]; gcongr; /-> this : 0 ≤ K.a t d  ⊢ max 0 (K.R - |K.cc t d e|) ≤ |x d - K.cc t d e| -/ exact max_le (abs_nonneg _) (by linarith [abs_sub_abs_le_abs_sub (x d) (K.cc t d e)])
end KD
def img (c : ℕ → ℝ) (e f : ℕ) : Space := !₂[c 0, sn e (c 1), sn f (c 2)]
theorem KD.main {c0 n1 n2 w ap az c f} (K : KD c0 n1 w ap az c n2 f) (x : Space) :
    0 ≤ c0 + (∑ t ∈ range n1, w t * ∑ e ∈ range 2, ∑ g ∈ range 2, gw (ap t) (az t) (img (c t) e g) x + pv n2 f x) := by
  refine (K.all (x := fun d => if d = 0 then x 0 else if d = 1 then |x 1| else |x 2|) (by grind)).trans_eq ?_
  --> ⊢ (K.val fun d => if d = 0 then x.ofLp 0 else if d = 1 then |x.ofLp 1| else |x.ofLp 2|) = …
  have e (a c y) : gs a c |y| + gs a (-c) |y| = gs a c y + gs a (-c) y := by rcases abs_choice y with h | h <;> rw [h]; unfold gs; /-> h : |y| = -y  ⊢ Real.exp (-a * (-y - c) ^ 2) + Real.exp (-a * (-y - -c) ^ 2) = Real.exp (-a * (y - c) ^ 2) + Real.exp (-a * (y - -c) ^ 2) -/ ring_nf
  rw [val, K.n_eq, sum_range_add, pv]; congr 2 <;> sc t
  --> t : ℕ;  ht : t < n1  ⊢ K.co t * ∏ d ∈ range 3, K.F t d (if d = 0 then x.ofLp 0 else …) = …
  · simp [prod_range_succ, sum_range_succ, F, K.co_eq, K.a_eq, K.cc_eq, ht, sn, e, gw, img]; ring
  --> t : ℕ;  ht : t < n2
  --> ⊢ K.co (n1 + t) * ∏ d ∈ range 3, K.F (n1 + t) d (if d = 0 then x.ofLp 0 else …) = f t 3 * Gs (f t 4) (f t) x
  · simp [prod_range_succ, F, K.co_eq, K.a_eq, K.cc_eq, cen, Gs, gs, Real.exp_add]; /-> ⊢ f t 3 / 8 * (2 * Real.exp (-(f t 0 * (x.ofLp 0 - f t 4) ^ 2)) * (2 * Real.exp (-(f t 1 * x.ofLp 1 ^ 2))) * (2 * Real.exp (-(f t 2 * x.ofLp 2 ^ 2)))) = f t 3 * (Real.exp (-(f t 2 * x.ofLp 2 ^ 2)) * (Real.exp (-(f t 1 * x.ofLp 1 ^ 2)) * Real.exp (-(f t 0 * (x.ofLp 0 - f t 4) ^ 2)))) -/ ring
end

end
/-! ## Cloud -/
section
open MeasureTheory Finset Numerics
open scoped ComplexConjugate RealInnerProductSpace
noncomputable section
def cf (q p e f : ℕ) : ℂ := ((-1) ^ e * .I) ^ p * (-1) ^ (q * f)
set_option maxHeartbeats 1000000 in
theorem cf_gram (G : ℕ → ℕ → ℝ) (c s : ℕ → ℝ) {q q' p r : ℕ} (a : q < 2) (b : q' < 2) (d : p < 2) (e : r < 2) :
    ∑ e ∈ range 2, ∑ f ∈ range 2, conj (cf q p e f) * ∑ e' ∈ range 2, ∑ f' ∈ range 2, cf q' r e' f' * (G ((e + e') % 2) ((f + f') % 2) * (c ((e + e') % 2) + (-1) ^ e * s ((e + e') % 2) * .I)) =
    (kd q q' * (4 * ∑ e ∈ range 2, sn (e * r) (if p = r then c e else sn r (s e)) * ∑ f ∈ range 2, sn (q * f) (G e f)) : ℝ) := by
  simp [sum_range_succ, cf, sn_eq]
  interval_cases q <;> interval_cases q' <;> interval_cases p <;> interval_cases r <;> simp [kd] <;> ring_nf <;> simp only [Complex.I_sq, Complex.I_pow_three] <;> ring
theorem CG_y (a β γ n) : CG 1 a (-conj β) (conj γ) n = conj (CG 1 a β γ n) := by simp [CG_neg, CG_cj, sg, ← mul_assoc, ← mul_pow]
theorem CG_x {d} (h : d ≠ 1) (a β γ n) : CG d a (conj β) (conj γ) n = conj (CG d a β γ n) := by simp [CG_cj, sg, h]
namespace Cloud
variable (C : Cloud)
theorem t0 (m) : 0 < C.t m := C.t_eq m ▸ pos_pos _
theorem a0 (m) : 0 < C.a m := C.a_eq m ▸ hka_pos (C.t0 m)
theorem b0 (m) : 0 < C.b m := C.b_eq m ▸ hkz_pos (C.t0 m)
theorem A0 (m) : 0 < C.A m := C.A_eq m ▸ hkA_pos (C.t0 m)
theorem D0 (m) : 0 < C.D m := by have := C.a0 m; have := C.b0 m; have := C.A0 m; have := pos_pos (C.w_ m); rw [C.D_eq]; /-> this✝² : 0 < C.a m;  this✝¹ : 0 < C.b m;  this✝ : 0 < C.A m;  this : 0 < pos (C.w_ m)  ⊢ 0 < pos (C.w_ m) * (C.b m / (√(Real.pi / C.a m) * (√(Real.pi / C.a m) * √(Real.pi / C.b m)))) / (4 * C.A m ^ 2) -/ positivity
def Φ (q : ℕ) (s : ℝ) (i : ℕ) : DS := ∑ e ∈ range 2, ∑ f ∈ range 2, cf q (i % 2) e f • HK (C.t (i / 2) + s) (img (C.c (i / 2)) e f)
theorem ip (q s i g) : inner ℂ (C.Φ q s i) g = ∑ e ∈ range 2, ∑ f ∈ range 2, conj (cf q (i % 2) e f) * inner ℂ (HK (C.t (i / 2) + s) (img (C.c (i / 2)) e f)) g := by simp only [Φ, sum_inner, inner_smul_left]
theorem ip0 (m c g) : inner ℂ (HK (C.t m + 0) c) g = C.A m * inner ℂ (Ga (C.a m) (C.b m) c) g := by rw [HK, inner_smul_left, add_zero, C.A_eq, C.a_eq, C.b_eq, Complex.conj_ofReal]
def cl (w : ℕ → ℝ) (x : Space) : ℝ := ∑ t ∈ range C.n, w t * ∑ e ∈ range 2, ∑ g ∈ range 2, gw (C.a t) (C.b t) (img (C.c t) e g) x
theorem loc {f} (hf : f ∈ C2) : ∃ v, HI (fun x => C.cl C.c1 x * kden f.f x - C.cl C.c2 x * ‖f.f x‖ ^ 2) v ∧ 0 ≤ v + ∑ q ∈ range 2, ∑ i ∈ range (C.n * 2), C.D (i / 2) * ‖inner ℂ (C.Φ q 0 i) f‖ ^ 2 := by
  choose! v a b using fun m (h : m ∈ range C.n) e g => loc_ineq (C.b0 m) (C.ok.2.2.2 m (mem_range.1 h)) (img (C.c m) e g) hf
  --> v : ℕ → ℕ → ℕ → ℝ
  --> a : ∀ m ∈ range C.n, ∀ (e g : ℕ), HI (fun x => gw (C.a m) (C.b m) (img (C.c m) e g) x * ((1 + 0.9 / C.a m + (1 + C.a m / 0.9) * 0.4225 / C.a m ^ 2) * kden f.f x - (C.b m - (1 + C.a m / 0.9) * 0.4225 / C.a m) * ‖f.f x‖ ^ 2)) (v m e g)
  --> b : ∀ m ∈ range C.n, ∀ (e g : ℕ), 0 ≤ v m e g + C.b m / gZ (C.a m) (C.b m) * ‖inner ℂ (Ga (C.a m) (C.b m) (img (C.c m) e g)) f‖ ^ 2
  refine ⟨_, (HI.sum _ fun m h => (HI.sum (range 2) fun e _ => HI.sum (range 2) fun g _ => a m h e g).mul (pos (C.w_ m))).cg (fun x => ?_) rfl,
    (sum_nonneg fun m h => mul_nonneg (pos_pos (C.w_ m)).le (sum_nonneg (s := range 2) fun e _ => sum_nonneg (s := range 2) fun g _ => b m h e g)).trans_eq ?_⟩
  --> x : Space
  --> ⊢ … = ∑ i ∈ range C.n, pos (C.w_ i) * ∑ i_1 ∈ range 2, ∑ i_2 ∈ range 2, gw (C.a i) (C.b i) (img (C.c i) i_1 i_2) x * ((1 + 0.9 / C.a i + (1 + C.a i / 0.9) * 0.4225 / C.a i ^ 2) * kden f.f x - (C.b i - (1 + C.a i / 0.9) * 0.4225 / C.a i) * ‖f.f x‖ ^ 2)
  · rw [cl, cl, sum_mul, sum_mul, ← sum_sub_distrib]; sc m; simp only [← sum_mul, C.c1_eq, C.c2_eq]; /-> m : ℕ;  hm : m < C.n  ⊢ (long) -/ ring
  --> ⊢ ∑ i ∈ range C.n, pos (C.w_ i) * ∑ i_1 ∈ range 2, ∑ i_2 ∈ range 2, (v i i_1 i_2 + C.b i / gZ (C.a i) (C.b i) * ‖inner ℂ (Ga (C.a i) (C.b i) (img (C.c i) i_1 i_2)) f‖ ^ 2) = ∑ i ∈ range C.n, pos (C.w_ i) * ∑ i_1 ∈ range 2, ∑ i_2 ∈ range 2, v i i_1 i_2 + …
  simp only [ip, ip0]
  --> ⊢ … = … + ∑ x ∈ range 2, ∑ x_1 ∈ range (C.n * 2), C.D (x_1 / 2) * ‖∑ x_2 ∈ range 2, ∑ x_3 ∈ range 2, (starRingEnd ℂ) (cf x (x_1 % 2) x_2 x_3) * (↑(C.A (x_1 / 2)) * inner ℂ (Ga (C.a (x_1 / 2)) (C.b (x_1 / 2)) (img (C.c (x_1 / 2)) x_2 x_3)) f)‖ ^ 2
  rw [sum_comm (s := range 2), sum_div_mod C.n 2 fun m p => ∑ q ∈ range 2, C.D m * ‖∑ e ∈ range 2, ∑ g ∈ range 2, conj (cf q p e g) * (C.A m * inner ℂ (Ga (C.a m) (C.b m) (img (C.c m) e g)) f)‖ ^ 2, ← sum_add_distrib]; sc m
  --> m : ℕ;  hm : m < C.n
  --> ⊢ pos (C.w_ m) * ∑ i ∈ range 2, ∑ i_1 ∈ range 2, (v m i i_1 + C.b m / gZ (C.a m) (C.b m) * ‖inner ℂ (Ga (C.a m) (C.b m) (img (C.c m) i i_1)) f‖ ^ 2) = pos (C.w_ m) * ∑ i ∈ range 2, ∑ i_1 ∈ range 2, v m i i_1 + ∑ j ∈ range 2, ∑ q ∈ range 2, C.D m * ‖∑ e ∈ range 2, ∑ g ∈ range 2, (starRingEnd ℂ) (cf q j e g) * (↑(C.A m) * inner ℂ (Ga (C.a m) (C.b m) (img (C.c m) e g)) f)‖ ^ 2
  have (z : ℕ → ℕ → ℂ) : ∑ p ∈ range 2, ∑ q ∈ range 2, ‖∑ e ∈ range 2, ∑ g ∈ range 2, conj (cf q p e g) * z e g‖ ^ 2 = 4 * ∑ e ∈ range 2, ∑ g ∈ range 2, ‖z e g‖ ^ 2 := by
    simp [sum_range_succ, cf, Complex.sq_norm, Complex.normSq_apply]; ring
  simp only [← mul_sum, this, sum_add_distrib, norm_mul, mul_pow, Complex.norm_real, Real.norm_eq_abs, sq_abs]; rw [C.D_eq, ← gZ]; have := C.A0 m; /-> this : 0 < C.A m  ⊢ pos (C.w_ m) * (∑ x ∈ range 2, ∑ x_1 ∈ range 2, v m x x_1 + C.b m / gZ (C.a m) (C.b m) * ∑ i ∈ range 2, ∑ i_1 ∈ range 2, …) = … + pos (C.w_ m) * (C.b m / gZ (C.a m) (C.b m)) / (4 * C.A m ^ 2) * (4 * (C.A m ^ 2 * ∑ i ∈ range 2, ∑ i_1 ∈ range 2, ‖inner ℂ (Ga (C.a m) (C.b m) (img (C.c m) i i_1)) f‖ ^ 2)) -/ field_simp
def K1 (q : ℕ) (s : ℝ) (i j : ℕ) : ℝ :=
  let x := C.t (i / 2) + C.t (j / 2) + s
  4 * ∑ e ∈ range 2, C.tg i j e * ∑ f ∈ range 2, sn (q * f) (hkA x * Real.exp (-(hka x * ((C.c (i / 2) 0 - C.c (j / 2) 0) ^ 2 + (C.c (i / 2) 1 - sn e (C.c (j / 2) 1)) ^ 2) + hkz x * (C.c (i / 2) 2 - sn f (C.c (j / 2) 2)) ^ 2)))
theorem gram {q q' s t} (a : q < 2) (b : q' < 2) (hs : 0 ≤ s) (ht : 0 ≤ t) (i j) : inner ℂ (C.Φ q s i) (C.Φ q' t j) = (kd q q' * C.K1 q (s + t) i j : ℝ) := by
  simp only [K1, C.tg_eq]; refine .trans ?_ (cf_gram _ _ _ a b (Nat.mod_lt _ two_pos) (Nat.mod_lt _ two_pos))
  rw [ip]; sc e f; congr 1; simp only [Φ, inner_sum, inner_smul_right]; sc u v; congr 1
  --> e : ℕ;  he : e < 2;  f : ℕ;  hf : f < 2;  u : ℕ;  hu : u < 2;  v : ℕ;  hv : v < 2  ⊢ (long)
  rw [HK_HK (by linarith [C.t0 (i / 2)]) (by linarith [C.t0 (j / 2)]), add_add_add_comm, Complex.ofReal_mul, mul_assoc]; congr 2
  --> ⊢ ↑(gw (hka (C.t (i / 2) + C.t (j / 2) + (s + t))) (hkz (C.t (i / 2) + C.t (j / 2) + (s + t))) (img (C.c (j / 2)) u v) (img (C.c (i / 2)) e f)) = ↑(Real.exp (-(hka (C.t (i / 2) + C.t (j / 2) + (s + t)) * ((C.c (i / 2) 0 - C.c (j / 2) 0) ^ 2 + (C.c (i / 2) 1 - sn ((e + u) % 2) (C.c (j / 2) 1)) ^ 2) + hkz (C.t (i / 2) + C.t (j / 2) + (s + t)) * (C.c (i / 2) 2 - sn ((f + v) % 2) (C.c (j / 2) 2)) ^ 2)))
  · have (e u) (a : e < 2) (b : u < 2) (x y) : (sn e x - sn u y) ^ 2 = (x - sn ((e + u) % 2) y) ^ 2 := by interval_cases e <;> interval_cases u <;> simp [sn] <;> ring
    congr 1; simp only [gw, gs, img, Matrix.cons_val, this _ _ he hu, this _ _ hf hv, ← Real.exp_add]; congr 1; /-> ⊢ -… * (C.c (i / 2) 0 - C.c (j / 2) 0) ^ 2 + -hka … * (C.c (i / 2) 1 - sn ((e + u) % 2) (C.c (j / 2) 1)) ^ 2 + -hkz (C.t (i / 2) + C.t (j / 2) + (s + t)) * … = -(hka (C.t (i / 2) + C.t (j / 2) + (s + t)) * ((C.c (i / 2) 0 - C.c (j / 2) 0) ^ 2 + (C.c (i / 2) 1 - sn ((e + u) % 2) (C.c (j / 2) 1)) ^ 2) + hkz (C.t (i / 2) + C.t (j / 2) + (s + t)) * (C.c (i / 2) 2 - sn ((f + v) % 2) (C.c (j / 2) 2)) ^ 2) -/ ring
  --> ⊢ phs (img (C.c (j / 2)) u v) (img (C.c (i / 2)) e f) = ↑(Real.cos (0.65 * (sn ((e + u) % 2) (C.c (j / 2) 1) * C.c (i / 2) 0 - C.c (j / 2) 0 * C.c (i / 2) 1))) + (-1) ^ e * ↑(Real.sin (0.65 * (sn ((e + u) % 2) (C.c (j / 2) 1) * C.c (i / 2) 0 - C.c (j / 2) 0 * C.c (i / 2) 1))) * Complex.I
  · have (x y : ℝ) (h : y = sn e x) : Complex.exp (.I * y) = x.cos + (-1) ^ e * x.sin * .I := by rw [mul_comm, Complex.exp_mul_I, h]; /-> ⊢ Complex.cos ↑(sn e x) + Complex.sin ↑(sn e x) * Complex.I = … -/ interval_cases e <;> simp [sn]
    refine this _ _ ?_; simp only [img, Matrix.cons_val, sn_eq]; /-> ⊢ 0.65 * ((-1) ^ u * C.c (j / 2) 1 * C.c (i / 2) 0 - C.c (j / 2) 0 * ((-1) ^ e * C.c (i / 2) 1)) = (-1) ^ e * (0.65 * ((-1) ^ ((e + u) % 2) * C.c (j / 2) 1 * C.c (i / 2) 0 - C.c (j / 2) 0 * C.c (i / 2) 1)) -/ interval_cases e <;> interval_cases u <;> norm_num <;> ring
theorem bs {f} (hf : f ∈ C2) (y : ℕ → ℕ → ℂ) : 2 * ∑ q ∈ range 2, ⟪cb (C.n * 2) (C.Φ q 0) (y q), f⟫ ≤ ⟪TT f, f⟫ - (C.E - 0.0001) * ‖f‖ ^ 2 + ∑ q ∈ range 2, QF (C.n * 2) (C.K q) (GG (y q) (y q)) := by
  obtain ⟨hE, s0, sm, -⟩ := C.ok
  --> hE : C.E ≤ 0.65;  s0 : C.s 0 = 0;  sm : ∀ k < C.nk, C.s k ≤ C.s (k + 1)
  obtain ⟨Y, hY⟩ : ∃ Y : ℝ → DS, ∀ s, Y s = ∑ q ∈ range 2, cb (C.n * 2) (C.Φ q s) (y q) := ⟨_, fun _ => rfl⟩
  have F1 (m c) : HFl fun s => HK (C.t m + s) c := fun s p => have h := add_pos_of_pos_of_nonneg (C.t0 m) p; ⟨HK_C2 h _, fun f => (HK_der h c f).comp_const_add _ _⟩
  have F : HFl Y := by rw [funext hY]; /-> ⊢ HFl fun x => ∑ q ∈ range 2, cb (C.n * 2) (C.Φ q x) (y q) -/ exact .sum _ fun q => .sum _ fun i => .smul (.sum _ fun e => .sum _ fun f => (F1 _ _).smul _) _
  have G {s t} (a : 0 ≤ s) (b : 0 ≤ t) : ⟪Y s, Y t⟫ = ∑ q ∈ range 2, QF (C.n * 2) (C.K1 q (s + t)) (GG (y q) (y q)) := by
    rw [hY, hY, sum_inner]; sc q; rw [inner_sum, ← sum_kd (mem_range.2 hq) fun r => QF (C.n * 2) (C.K1 q (s + t)) (GG (y q) (y r))]; sc r
    --> q : ℕ;  hq : q < 2;  r : ℕ;  hr : r < 2
    --> ⊢ ⟪cb (C.n * 2) (C.Φ q s) (y q), cb (C.n * 2) (C.Φ r t) (y r)⟫ = kd q r * QF (C.n * 2) (C.K1 q (s + t)) (GG (y q) (y r))
    rw [cb_cb fun i _ j _ => C.gram hq hr a b i j, QF_mul]
  obtain ⟨N, hN⟩ : ∃ N : ℝ → ℝ, ∀ s, N s = Real.exp (C.E * s) * ⟪Y 0, Y |s|⟫ := ⟨_, fun _ => rfl⟩
  obtain ⟨cN, d4, B⟩ := F.bs (fun s t a b => by rw [G a b, G le_rfl (add_nonneg a b), zero_add]) hE hN hf
  --> cN : Continuous N
  --> d4 : ∀ (a d : ℝ), 0 ≤ a → 0 ≤ d → 0 ≤ N a - 4 * N (a + d) + 6 * N (a + 2 * d) - 4 * N (a + 3 * d) + N (a + 4 * d)
  --> B : ∀ (L : ℝ), 0 ≤ L → 2 * ⟪Y 0, f⟫ ≤ ⟪TT f, f⟫ - (C.E - 1e-4) * ‖f‖ ^ 2 + ((∫ (s : ℝ) in 0..L, N s) + 10000 * N L)
  have I (n) (h : n ≤ C.nk) : 0 ≤ C.s n ∧ ∫ s in 0..C.s n, N s ≤ ∑ k ∈ range (2 * n), C.wq k * N (C.sk k) + (C.s n - C.s (n - 1)) / 6 * N (C.s n) := by
    induction n with
    --> h : 0 ≤ C.nk
    --> ⊢ 0 ≤ C.s 0 ∧ ∫ (s : ℝ) in 0..C.s 0, N s ≤ ∑ k ∈ range (2 * 0), C.wq k * N (C.sk k) + (C.s 0 - C.s (0 - 1)) / 6 * N (C.s 0)
    | zero => simp [s0]
    | succ n ih =>
      --> ih : n ≤ C.nk → 0 ≤ C.s n ∧ ∫ (s : ℝ) in 0..C.s n, N s ≤ ∑ k ∈ range (2 * n), C.wq k * N (C.sk k) + (C.s n - C.s (n - 1)) / 6 * N (C.s n)
      --> h : n + 1 ≤ C.nk
      --> ⊢ 0 ≤ C.s (n + 1) ∧ ∫ (s : ℝ) in 0..C.s (n + 1), N s ≤ ∑ k ∈ range (2 * (n + 1)), C.wq k * N (C.sk k) + (C.s (n + 1) - C.s (n + 1 - 1)) / 6 * N (C.s (n + 1))
      obtain ⟨a, b⟩ := ih (by omega); refine ⟨a.trans (sm n h), ?_⟩
      --> a : 0 ≤ C.s n
      --> b : ∫ (s : ℝ) in 0..C.s n, N s ≤ ∑ k ∈ range (2 * n), C.wq k * N (C.sk k) + (C.s n - C.s (n - 1)) / 6 * N (C.s n)
      --> ⊢ ∫ (s : ℝ) in 0..C.s (n + 1), N s ≤ ∑ k ∈ range (2 * (n + 1)), C.wq k * N (C.sk k) + (C.s (n + 1) - C.s (n + 1 - 1)) / 6 * N (C.s (n + 1))
      rw [← intervalIntegral.integral_add_adjacent_intervals (b := C.s n) (cN.intervalIntegrable ..) (cN.intervalIntegrable ..), show 2 * (n + 1) = 2 * n + 1 + 1 by ring, sum_range_succ, sum_range_succ, C.wq_eq, C.wq_eq, C.sk_eq, C.sk_eq]
      simp [show (2 * n + 1) / 2 = n by omega, show n < C.nk from h]; /-> ⊢ (∫ (x : ℝ) in 0..C.s n, N x) + ∫ (x : ℝ) in C.s n..C.s (n + 1), N x ≤ ∑ x ∈ range (2 * n), C.wq x * N (C.sk x) + ((C.s n - C.s (n - 1)) / 6 + (C.s (n + 1) - C.s n) / 6) * N (C.s n) + 2 / 3 * (C.s (n + 1) - C.s n) * N ((C.s n + C.s (n + 1)) / 2) + (C.s (n + 1) - C.s n) / 6 * N (C.s (n + 1)) -/ linarith [simpson cN d4 a (sm n h)]
  rw [← sum_inner, ← hY]; refine (B _ (I _ le_rfl).1).trans (add_le_add le_rfl (le_of_le_of_eq (b := ∑ k ∈ range (2 * C.nk + 1), C.wq k * N (C.sk k)) ?_ ?_))
  --> ⊢ (∫ (s : ℝ) in 0..C.s C.nk, N s) + 10000 * N (C.s C.nk) ≤ ∑ k ∈ range (2 * C.nk + 1), C.wq k * N (C.sk k)
  · rw [sum_range_succ, C.wq_eq, C.sk_eq]; simp; /-> ⊢ … ≤ ∑ x ∈ range (2 * C.nk), C.wq x * N (C.sk x) + ((C.s C.nk - C.s (C.nk - 1)) / 6 + 10000) * N (C.s C.nk) -/ linarith [(I _ le_rfl).2]
  --> ⊢ ∑ k ∈ range (2 * C.nk + 1), C.wq k * N (C.sk k) = ∑ q ∈ range 2, QF (C.n * 2) (C.K q) (GG (y q) (y q))
  have e (q) : C.K q = fun i j => ∑ k ∈ range (2 * C.nk + 1), C.wq k * (Real.exp (C.E * C.sk k) * C.K1 q (C.sk k) i j) := by
    ext i j; simp only [C.K_eq, K1, C.ko_eq, C.kt_eq, ← C.t_eq, sn_eq, mul_sum]; rw [sum_rot]; sc k e f; simp; /-> hf✝ : f✝ ∈ C2;  B : ∀ (L : ℝ), 0 ≤ L → 2 * ⟪Y 0, f✝⟫ ≤ ⟪TT f✝, f✝⟫ - (C.E - 1e-4) * ‖f✝‖ ^ 2 + …;  i j k : ℕ;  hk : k < 2 * C.nk + 1;  e : ℕ;  he : e < 2;  f : ℕ;  hf : f < 2  ⊢ (long) -/ ring
  simp only [e, QF_sum, QF_mul]; rw [sum_comm]; sc k
  --> k : ℕ;  hk : k < 2 * C.nk + 1
  --> ⊢ C.wq k * N (C.sk k) = ∑ x ∈ range 2, C.wq k * (Real.exp (C.E * C.sk k) * QF (C.n * 2) (C.K1 x (C.sk k)) (GG (y x) (y x)))
  have : 0 ≤ C.sk k := by have := (I (k / 2) (by omega)).1; rw [C.sk_eq]; split_ifs; /-> this : 0 ≤ C.s (k / 2);  h✝ : k % 2 = 0  ⊢ 0 ≤ C.s (k / 2) -/ exacts [this, by linarith [(I (k / 2 + 1) (by omega)).1]]
  rw [hN, abs_of_nonneg this, G le_rfl this, zero_add, mul_sum, mul_sum]
theorem ov {q} (hq : q < 2) (i p) : inner ℂ (C.Φ q 0 i) (PrD p) = (kd (pw p 2 % 2) q * C.g i p : ℝ) := by
  simp only [ip, ip0, C.g_eq, C.F_eq, cgi_eq (add_pos (C.a0 _) (ex_pos ..)), cgi_eq (add_pos (C.b0 _) (ex_pos ..)), ↓reduceIte, one_ne_zero, OfNat.ofNat_ne_zero, OfNat.ofNat_ne_one]
  generalize hX : CG 0 _ _ _ _ = X; generalize hY : CG 1 _ _ _ _ = Y; generalize hZ : CG 2 _ _ _ _ = Z
  --> X : ℂ
  --> hX : CG 0 (C.a (i / 2) + ex (psh p) 0) { re := 2 * C.a (i / 2) * (C.c (i / 2) 0 - shX (psh p)), im := -0.65 * C.c (i / 2) 1 } { re := -C.a (i / 2) * (C.c (i / 2) 0 - shX (psh p)) ^ 2, im := -0.65 * C.c (i / 2) 1 * shX (psh p) } (pw p 0) = X
  --> Y : ℂ
  --> hY : CG 1 (C.a (i / 2) + ex (psh p) 1) { re := 2 * C.a (i / 2) * C.c (i / 2) 1, im := 0.65 * (C.c (i / 2) 0 - shX (psh p)) } { re := -C.a (i / 2) * C.c (i / 2) 1 ^ 2, im := 0 } (pw p 1) = Y
  --> Z : ℂ
  --> hZ : CG 2 (C.b (i / 2) + ex (psh p) 2) { re := 2 * C.b (i / 2) * C.c (i / 2) 2, im := 0 } { re := -C.b (i / 2) * C.c (i / 2) 2 ^ 2, im := 0 } (pw p 2) = Z
  --> ⊢ ∑ x ∈ range 2, ∑ x_1 ∈ range 2, (starRingEnd ℂ) (cf q (i % 2) x x_1) * (↑(C.A (i / 2)) * inner ℂ (Ga (C.a (i / 2)) (C.b (i / 2)) (img (C.c (i / 2)) x x_1)) (PrD p)) = ↑(kd (pw p 2 % 2) q * (4 * C.A (i / 2) * Z.re * if i % 2 = 0 then X.re * Y.re - X.im * Y.im else X.re * Y.im + X.im * Y.re))
  have z : Z.im = 0 := Complex.conj_eq_iff_im.1 (by rw [← hZ, ← CG_x (by decide)]; /-> ⊢ CG 2 (C.b (i / 2) + ex (psh p) 2) ((starRingEnd ℂ) { re := 2 * C.b (i / 2) * C.c (i / 2) 2, im := 0 }) ((starRingEnd ℂ) { re := -C.b (i / 2) * C.c (i / 2) 2 ^ 2, im := 0 }) (pw p 2) = CG 2 (C.b (i / 2) + ex (psh p) 2) { re := 2 * C.b (i / 2) * C.c (i / 2) 2, im := 0 } { re := -C.b (i / 2) * C.c (i / 2) 2 ^ 2, im := 0 } (pw p 2) -/ congr 1 <;> apply Complex.ext <;> simp)
  have this (e f : ℕ) : inner ℂ (Ga (C.a (i / 2)) (C.b (i / 2)) (img (C.c (i / 2)) e f)) (PrD p) = (if e % 2 = 0 then X * Y else conj X * conj Y) * if f % 2 = 0 then Z else (-1) ^ pw p 2 * Z := by
    refine (Ga_Pm (C.a0 _) (C.b0 _) ..).trans ?_
    subst hX hY hZ; simp only [img, Matrix.cons_val, sn, ← CG_x zero_ne_one, ← CG_y, ← CG_neg]; congr 1 <;> split_ifs
    --> z : (CG 2 (C.b (i / 2) + ex (psh p) 2) { re := 2 * C.b (i / 2) * C.c (i / 2) 2, im := 0 } { re := -C.b (i / 2) * C.c (i / 2) 2 ^ 2, im := 0 } (pw p 2)).im = 0
    --> h✝ : e % 2 = 0  ⊢ (long)
    · rfl
    --> z : (CG 2 (C.b (i / 2) + ex (psh p) 2) { re := 2 * C.b (i / 2) * C.c (i / 2) 2, im := 0 } { re := -C.b (i / 2) * C.c (i / 2) 2 ^ 2, im := 0 } (pw p 2)).im = 0
    --> h✝ : ¬e % 2 = 0  ⊢ (long)
    · congr 2 <;> apply Complex.ext <;> simp
    --> z : (CG 2 (C.b (i / 2) + ex (psh p) 2) { re := 2 * C.b (i / 2) * C.c (i / 2) 2, im := 0 } { re := -C.b (i / 2) * C.c (i / 2) 2 ^ 2, im := 0 } (pw p 2)).im = 0
    --> h✝ : f % 2 = 0
    --> ⊢ CG 2 (C.b (i / 2) + ex (psh p) 2) { re := 2 * C.b (i / 2) * C.c (i / 2) 2, im := 0 } { re := -C.b (i / 2) * C.c (i / 2) 2 ^ 2, im := 0 } (pw p 2) = CG 2 (C.b (i / 2) + ex (psh p) 2) { re := 2 * C.b (i / 2) * C.c (i / 2) 2, im := 0 } { re := -C.b (i / 2) * C.c (i / 2) 2 ^ 2, im := 0 } (pw p 2)
    · rfl
    --> z : (CG 2 (C.b (i / 2) + ex (psh p) 2) { re := 2 * C.b (i / 2) * C.c (i / 2) 2, im := 0 } { re := -C.b (i / 2) * C.c (i / 2) 2 ^ 2, im := 0 } (pw p 2)).im = 0
    --> h✝ : ¬f % 2 = 0
    --> ⊢ CG 2 (C.b (i / 2) + ex (psh p) 2) { re := 2 * C.b (i / 2) * -C.c (i / 2) 2, im := 0 } { re := -C.b (i / 2) * (-C.c (i / 2) 2) ^ 2, im := 0 } (pw p 2) = CG 2 (C.b (i / 2) + ex (psh p) 2) (-{ re := 2 * C.b (i / 2) * C.c (i / 2) 2, im := 0 }) { re := -C.b (i / 2) * C.c (i / 2) 2 ^ 2, im := 0 } (pw p 2)
    · congr 1 <;> apply Complex.ext <;> simp
  simp only [this, neg_one_pow_eq_pow_mod_two (n := pw p 2)]
  --> ⊢ ∑ x ∈ range 2, ∑ x_1 ∈ range 2, … * (↑(C.A (i / 2)) * ((if x % 2 = 0 then X * Y else (starRingEnd ℂ) X * (starRingEnd ℂ) Y) * if x_1 % 2 = 0 then Z else (-1) ^ (pw p 2 % 2) * Z)) = …
  rcases Nat.mod_two_eq_zero_or_one i with a | a <;> rcases Nat.mod_two_eq_zero_or_one (pw p 2) with b | b <;> interval_cases q <;> apply Complex.ext <;> simp [sum_range_succ, cf, kd, a, b, z] <;> ring
end Cloud
end

end
/-! ## One -/
section
open MeasureTheory Finset Numerics
open scoped ComplexConjugate RealInnerProductSpace
noncomputable section
theorem cb_C2 (n) (gp : ℕ → ℕ) (a) : cb n (fun p => PrD (gp p)) a ∈ C2 := sum_mem fun _ _ => C2.smul_mem _ (Pr_C2 _)
theorem cb_TT (n) (gp : ℕ → ℕ) (a) : TT (cb n (fun p => PrD (gp p)) a) = cb n (fun p => TPr (gp p)) a := by simp only [cb, map_sum, map_smul, TT_Pr]
namespace Om
variable {O : Ovl} {np : ℕ} {gp : ℕ → ℕ} (W : Om O np gp)
def w (x : Space) : ℝ := pv 1 (fun _ => W.lg) x
theorem w0 (x) : 0 < W.w x := by simpa [w, pv] using mul_pos (W.ok.1 3 (by decide)) (Gs_pos ..)
theorem bc : BC W.w := pv_bc fun _ _ d h => (W.ok.1 d (by omega)).le
theorem gom (u x) : gv (W.om u) x = (W.w x)⁻¹ := by simp [w, pv, gv, Gs, W.om_eq, ← Real.exp_neg]; /-> ⊢ (W.lg 3)⁻¹ * Real.exp (W.lg 2 * x.ofLp 2 ^ 2 + (W.lg 1 * x.ofLp 1 ^ 2 + W.lg 0 * (x.ofLp 0 - W.lg 4) ^ 2)) = Real.exp (W.lg 0 * (x.ofLp 0 - W.lg 4) ^ 2 + W.lg 1 * x.ofLp 1 ^ 2 + W.lg 2 * x.ofLp 2 ^ 2) * (W.lg 3)⁻¹ -/ ring_nf
theorem hV (x) : W.W.V x = (W.w x)⁻¹ := by simp [NPot.V, gom]
theorem lt {p q d} (a : p < np) (b : q < np) (h : d < 3) (u) : 0 < ex (psh (gp p)) d + ex (psh (gp q)) d + W.om u d := by rw [W.om_eq, if_pos h]; /-> ⊢ 0 < ex (psh (gp p)) d + ex (psh (gp q)) d + -W.lg d -/ linarith [W.ok.2 p a d h, W.ok.2 q b d h]
theorem Ok {p q} (a : p < np) (b : q < np) : W.W.Ok (psh (gp p)) (psh (gp q)) := fun u _ d h => by simpa [one, h.ne] using W.lt a b h u
theorem hSo (p) (a : p < np) (q) (b : q < np) : ME W.W.V (PrD (gp p)) (PrD (gp q)) (W.So p q) := W.So_eq p q ▸ W.W.he (W.Ok a b)
theorem hTo (p) (a : p < np) (q) (b : q < np) : ME W.W.V (PrD (gp p)) (TPr (gp q)) (W.To p q) := W.To_eq p q ▸ (W.W.hte (W.Ok b a)).symm
theorem hTT (p) (a : p < np) (q) (b : q < np) : ME W.W.V (TPr (gp p)) (TPr (gp q)) (W.TT p q) := by
  rw [W.TT_eq]; split_ifs <;> rw [W.T0_eq, if_pos (by omega)]; /-> h✝ : q ≤ p  ⊢ ME W.W.V (TPr (gp p)) (TPr (gp q)) (W.W.tet (gp p) (gp q)) -/ exacts [W.W.htet (W.Ok a b), (W.W.htet (W.Ok b a)).symm]
theorem hTe (p q) : inner ℂ (TPr (gp p)) (PrD (gp q)) = W.Te p q := by
  rw [W.Te_eq]; split_ifs <;> (try rw [W.T0_eq, if_neg (by omega)]) <;> try exact O.hT ..
  --> h✝¹ : ¬p < q;  h✝ : q < p  ⊢ inner ℂ (TPr (gp p)) (PrD (gp q)) = ↑(O.P.te (gp q) (gp p))
  rw [← TT_Pr, TT_symmC (Pr_C2 _) (Pr_C2 _), TT_Pr]; /-> ⊢ inner ℂ (PrD (gp p)) (TPr (gp q)) = ↑(O.P.te (gp q) (gp p)) -/ exact DS.ipc (O.hT ..)
end Om
namespace S1
variable {O : Ovl} {tau : ℝ} {nU : ℕ} {fU : ℕ → ℕ → ℝ} (A : S1 O tau nU fU)
def L (f : DS) (r : ℕ) : ℂ := ∑ p ∈ range nPr, A.el r p • inner ℂ (PrD p) f
def θ (t : ℕ → ℂ) : DS := cb A.np (fun p => PrD (A.gp p)) (mv A.n A.th t)
theorem leh {f} (hf : f ∈ C2) (t) : ⟪TT (f - A.θ t), f - A.θ t⟫ - A.E * ‖f - A.θ t‖ ^ 2 ≤ ⟪TT f, f⟫ - A.E * ‖f‖ ^ 2 + (∫ x, A.W.w x * ‖f.f x‖ ^ 2) + ∑ r ∈ range A.n, ‖A.L f r‖ ^ 2 + ∑ r ∈ range A.n, ‖t r‖ ^ 2 := by
  have p := psd_vec A.pN t
  --> p : 0 ≤ QF A.n (fun r s => kd r s * (1 - A.be r ^ 2) - A.R.G r s) fun p q => ⟪t p, t q⟫
  rw [QF_sub, QF_kd, A.R.eq, QF_congr fun _ _ _ _ => A.B_eq .., QF_add, QF_sub, QF_mul, ← cb_cb fun p _ q _ => A.W.hTe p q, ← cb_cb fun p _ q _ => O.hS (A.gp p) (A.gp q)] at p
  have e : ⟪cb A.np (fun p => PrD (A.gp p)) (mv A.n A.x t), f⟫ = A.E * ⟪A.θ t, f⟫ + ∑ r ∈ range A.n, A.be r * ⟪t r, A.L f r⟫ := by
    simp only [θ, cb_ip, mv_ip]; rw [mul_sum, ← sum_add_distrib]; sc r
    --> r : ℕ;  hr : r < A.n
    --> ⊢ ⟪t r, ∑ p ∈ range A.np, A.x r p • inner ℂ (PrD (A.gp p)) f⟫ = A.E * ⟪t r, ∑ p ∈ range A.np, A.th r p • inner ℂ (PrD (A.gp p)) f⟫ + A.be r * ⟪t r, A.L f r⟫
    simp only [A.x_eq, add_smul, mul_smul, sum_add_distrib, ← smul_sum, inner_add_right, real_inner_smul_right]; congr 3
    --> ⊢ ∑ x ∈ range A.np, (if A.o1 ≤ x ∧ x < A.o1 + nPr then A.el r (x - A.o1) else 0) • inner ℂ (PrD (A.gp x)) f = A.L f r
    rw [A.np_eq, sum_range_add, sum_range_add, sum_eq_zero (s := range A.o1) fun p hp => by rw [if_neg (by grind), zero_smul], sum_eq_zero (s := range A.o2) (by simp), zero_add, add_zero, L]; sc p; /-> p : ℕ;  hp : p < nPr  ⊢ (if A.o1 ≤ A.o1 + p ∧ A.o1 + p < A.o1 + nPr then A.el r (A.o1 + p - A.o1) else 0) • inner ℂ (PrD (A.gp (A.o1 + p))) f = A.el r p • inner ℂ (PrD p) f -/ simp [hp, A.gp_eq]
  rw [TT_sub hf (g := A.θ t) (cb_C2 ..), norm_sub_sq_real, θ, cb_TT]; rw [θ] at e
  --> e : … = A.E * ⟪cb A.np (fun p => PrD (A.gp p)) (mv A.n A.th t), f⟫ + …
  --> ⊢ ⟪TT f, f⟫ - 2 * ⟪cb A.np (fun p => TPr (A.gp p)) (mv A.n A.th t), f⟫ + ⟪cb A.np (fun p => TPr (A.gp p)) (mv A.n A.th t), cb A.np (fun p => PrD (A.gp p)) (mv A.n A.th t)⟫ - A.E * (‖f‖ ^ 2 - 2 * ⟪f, cb A.np (fun p => PrD (A.gp p)) (mv A.n A.th t)⟫ + ‖cb A.np (fun p => PrD (A.gp p)) (mv A.n A.th t)‖ ^ 2) ≤ …
  generalize mv A.n A.th t = a at *; generalize mv A.n A.x t = b at *
  --> a b : ℕ → ℂ
  --> p : 0 ≤ ∑ p ∈ range A.n, (1 - A.be p ^ 2) * ⟪t p, t p⟫ - (⟪cb A.np (fun p => TPr (A.gp p)) a, cb A.np (fun q => PrD (A.gp q)) a⟫ - A.E * ⟪cb A.np (fun p => PrD (A.gp p)) a, cb A.np (fun q => PrD (A.gp q)) a⟫ + QF A.np A.W.TT (GG a a) + (QF A.np A.W.So (GG b b) - 2 * QF A.np A.W.To (GG b a)))
  --> e : ⟪cb A.np (fun p => PrD (A.gp p)) b, f⟫ = A.E * ⟪cb A.np (fun p => PrD (A.gp p)) a, f⟫ + …
  --> ⊢ ⟪TT f, f⟫ - 2 * ⟪cb A.np (fun p => TPr (A.gp p)) a, f⟫ + ⟪cb A.np (fun p => TPr (A.gp p)) a, cb A.np (fun p => PrD (A.gp p)) a⟫ - A.E * (‖f‖ ^ 2 - 2 * ⟪f, cb A.np (fun p => PrD (A.gp p)) a⟫ + ‖cb A.np (fun p => PrD (A.gp p)) a‖ ^ 2) ≤ …
  have i := (((DS.hir (cb A.np (fun p => PrD (A.gp p)) b) f).sub (DS.hir (cb A.np (fun p => TPr (A.gp p)) a) f)).mul 2).le
    ((((A.W.bc.hi f.hi2.1).add (ME.qf A.W.hTT a a)).add (ME.qf A.W.hSo b b)).sub ((ME.qf A.W.hTo b a).mul 2)) fun x => by
    --> x : Space  ⊢ (long)
    simp only [A.W.hV]; generalize (cb _ _ b).f x = u; generalize (cb _ _ a).f x = v
    --> u v : ℂ
    --> ⊢ 2 * (⟪u, f.f x⟫ - ⟪v, f.f x⟫) ≤ A.W.w x * ‖f.f x‖ ^ 2 + (A.W.w x)⁻¹ * ⟪v, v⟫ + (A.W.w x)⁻¹ * ⟪u, u⟫ - 2 * ((A.W.w x)⁻¹ * ⟪u, v⟫)
    have := ip_amgm (-f.f x) (u - v) (A.W.w0 x)
    --> this : -(A.W.w x * ‖-f.f x‖ ^ 2) - ‖u - v‖ ^ 2 / A.W.w x ≤ 2 * ⟪-f.f x, u - v⟫
    simp only [norm_neg, inner_neg_left, inner_sub_right, norm_sub_sq_real, real_inner_self_eq_norm_sq, real_inner_comm (f.f x)] at this ⊢; /-> this : -(A.W.w x * ‖f.f x‖ ^ 2) - (‖u‖ ^ 2 - 2 * ⟪u, v⟫ + ‖v‖ ^ 2) / A.W.w x ≤ 2 * (-⟪f.f x, u⟫ - -⟪f.f x, v⟫)  ⊢ 2 * (⟪f.f x, u⟫ - ⟪f.f x, v⟫) ≤ A.W.w x * ‖f.f x‖ ^ 2 + (A.W.w x)⁻¹ * ‖v‖ ^ 2 + (A.W.w x)⁻¹ * ‖u‖ ^ 2 - 2 * ((A.W.w x)⁻¹ * ⟪u, v⟫) -/ linear_combination this
  --> i : 2 * (⟪cb A.np (fun p => PrD (A.gp p)) b, f⟫ - ⟪cb A.np (fun p => TPr (A.gp p)) a, f⟫) ≤ (∫ (x : Space), A.W.w x * ‖f.f x‖ ^ 2) + QF A.np A.W.TT (GG a a) + QF A.np A.W.So (GG b b) - 2 * QF A.np A.W.To (GG b a)
  have j : ∑ r ∈ range A.n, (1 - A.be r ^ 2) * ‖t r‖ ^ 2 ≤ ∑ r ∈ range A.n, (‖t r‖ ^ 2 + ‖A.L f r‖ ^ 2 + 2 * (A.be r * ⟪t r, A.L f r⟫)) := by sc r; /-> r : ℕ;  hr : r < A.n  ⊢ (1 - A.be r ^ 2) * ‖t r‖ ^ 2 ≤ ‖t r‖ ^ 2 + ‖A.L f r‖ ^ 2 + 2 * (A.be r * ⟪t r, A.L f r⟫) -/ linarith [sq_cross (A.be r) (t r) (A.L f r)]
  simp only [sum_add_distrib, ← mul_sum, real_inner_self_eq_norm_sq] at j p; rw [real_inner_comm (cb ..) f]; /-> j : … ≤ ∑ x ∈ range A.n, ‖t x‖ ^ 2 + ∑ x ∈ range A.n, ‖A.L f x‖ ^ 2 + 2 * ∑ i ∈ range A.n, A.be i * ⟪t i, A.L f i⟫;  p : 0 ≤ ∑ x ∈ range A.n, (1 - A.be x ^ 2) * ‖t x‖ ^ 2 - (… - A.E * ‖cb A.np (fun q => PrD (A.gp q)) a‖ ^ 2 + QF A.np A.W.TT (GG a a) + …)  ⊢ … - A.E * (‖f‖ ^ 2 - 2 * ⟪cb A.np (fun p => PrD (A.gp p)) a, f⟫ + …) ≤ … -/ linarith
theorem bs {f} (hf : f ∈ C2) : ∑ q ∈ range 2, ∑ i ∈ range (A.C.n * 2), A.C.D (i / 2) * ‖inner ℂ (A.C.Φ q 0 i) f‖ ^ 2 ≤ ⟪TT f, f⟫ - A.E * ‖f‖ ^ 2 + (∫ x, A.W.w x * ‖f.f x‖ ^ 2) + ∑ r ∈ range A.n, ‖A.L f r‖ ^ 2 := by
  obtain ⟨y, hy⟩ : ∃ y : ℕ → ℕ → ℂ, ∀ q i, y q i = A.C.D (i / 2) • inner ℂ (A.C.Φ q 0 i) f := ⟨_, fun _ _ => rfl⟩
  obtain ⟨t, ht⟩ : ∃ t : ℕ → ℂ, ∀ r, t r = -mv (A.C.n * 2) A.G (y (if r < A.r0 then 0 else 1)) r := ⟨_, fun _ => rfl⟩
  have b := A.C.bs (f := f - A.θ t) (sub_mem hf (cb_C2 ..)) y
  --> b : 2 * ∑ q ∈ range 2, ⟪cb (A.C.n * 2) (A.C.Φ q 0) (y q), f - A.θ t⟫ ≤ ⟪TT (f - A.θ t), f - A.θ t⟫ - (A.C.E - 1e-4) * ‖f - A.θ t‖ ^ 2 + ∑ q ∈ range 2, QF (A.C.n * 2) (A.C.K q) (GG (y q) (y q))
  have p (q) (h : q ∈ range 2) : QF (A.C.n * 2) (A.C.K q) (GG (y q) (y q)) ≤ ∑ i ∈ range (A.C.n * 2), A.C.D (i / 2) * ‖inner ℂ (A.C.Φ q 0 i) f‖ ^ 2 + ∑ r ∈ Ico (q * A.r0) (if q = 0 then A.r0 else A.n), ‖t r‖ ^ 2 := by
    have p := psd_vec (A.pK q (mem_range.1 h)) (y q)
    --> p : 0 ≤ QF (A.C.n * 2) (fun i j => if i < j then 0 else (2 - kd i j) * (kd i j * (1 / A.C.D (i / 2)) - A.C.K q i j + ∑ r ∈ Ico (q * A.r0) (if q = 0 then A.r0 else A.n), A.G i r * A.G j r)) fun p q_1 => ⟪y q p, y q q_1⟫
    rw [QF_half (fun i _ j _ => ?_) fun _ _ => real_inner_comm .., QF_add, QF_sub, QF_kd, QF_gram, sub_add_eq_add_sub, sub_nonneg] at p
    --> p : (QF (A.C.n * 2) (A.C.K q) fun x x_1 => ⟪y q x, y q x_1⟫) ≤ ∑ p ∈ range (A.C.n * 2), 1 / A.C.D (p / 2) * ⟪y q p, y q p⟫ + ∑ l ∈ …, ‖mv (A.C.n * 2) A.G (y q) l‖ ^ 2
    · refine p.trans_eq ?_; congr 1 <;> sc i
      --> i : ℕ;  hi : i < A.C.n * 2
      --> ⊢ 1 / A.C.D (i / 2) * ⟪y q i, y q i⟫ = A.C.D (i / 2) * ‖inner ℂ (A.C.Φ q 0 i) f‖ ^ 2
      · have := A.C.D0 (i / 2); rw [hy, real_inner_smul_left, real_inner_smul_right, real_inner_self_eq_norm_sq]; /-> this : 0 < A.C.D (i / 2)  ⊢ 1 / A.C.D (i / 2) * (A.C.D (i / 2) * (A.C.D (i / 2) * ‖inner ℂ (A.C.Φ q 0 i) f‖ ^ 2)) = … -/ field_simp
      --> i : ℕ;  hi : i ∈ Ico (q * A.r0) (if q = 0 then A.r0 else A.n)
      --> ⊢ ‖mv (A.C.n * 2) A.G (y q) i‖ ^ 2 = ‖t i‖ ^ 2
      · rw [ht, norm_neg]; congr; have := mem_range.1 h; /-> this : q < 2  ⊢ q = if i < A.r0 then 0 else 1 -/ interval_cases q <;> grind
    --> i : ℕ;  x✝¹ : i < A.C.n * 2;  j : ℕ;  x✝ : j < A.C.n * 2
    --> ⊢ kd i j * (1 / A.C.D (i / 2)) - A.C.K q i j + ∑ r ∈ …, A.G i r * A.G j r = kd j i * (1 / A.C.D (j / 2)) - A.C.K q j i + ∑ r ∈ Ico (q * A.r0) (if q = 0 then A.r0 else A.n), A.G j r * A.G i r
    by_cases e : i = j; /-> e : i = j -/ · rw [e]
    --> e : ¬i = j
    simp only [kd_ne e, kd_ne (Ne.symm e), zero_mul, mul_comm (A.G i _), A.C.K_eq]; congr 3; sc u; congr 1
    --> u : ℕ;  hu : u < 2  ⊢ A.C.tg i j u = A.C.tg j i u
    · simp only [A.C.tg_eq]
      rw [show 0.65 * (sn u (A.C.c (j / 2) 1) * A.C.c (i / 2) 0 - A.C.c (j / 2) 0 * A.C.c (i / 2) 1) = -sn u (0.65 * (sn u (A.C.c (i / 2) 1) * A.C.c (j / 2) 0 - A.C.c (i / 2) 0 * A.C.c (j / 2) 1)) by unfold sn; /-> ⊢ 0.65 * ((if u % 2 = 0 then A.C.c (j / 2) 1 else -A.C.c (j / 2) 1) * A.C.c (i / 2) 0 - A.C.c (j / 2) 0 * A.C.c (i / 2) 1) = -if u % 2 = 0 then 0.65 * ((if u % 2 = 0 then A.C.c (i / 2) 1 else -A.C.c (i / 2) 1) * A.C.c (j / 2) 0 - A.C.c (i / 2) 0 * A.C.c (j / 2) 1) else -(0.65 * ((if u % 2 = 0 then A.C.c (i / 2) 1 else -A.C.c (i / 2) 1) * A.C.c (j / 2) 0 - A.C.c (i / 2) 0 * A.C.c (j / 2) 1)) -/ split_ifs <;> ring]
      generalize (0.65 : ℝ) * _ = x
      --> x : ℝ
      --> ⊢ sn (u * (j % 2)) (if i % 2 = j % 2 then Real.cos (-sn u x) else sn (j % 2) (Real.sin (-sn u x))) = sn (u * (i % 2)) (if j % 2 = i % 2 then Real.cos x else sn (i % 2) (Real.sin x))
      rcases Nat.mod_two_eq_zero_or_one i with a | a <;> rcases Nat.mod_two_eq_zero_or_one j with b | b <;> interval_cases u <;> simp [sn, a, b]
    --> u : ℕ;  hu : u < 2
    --> ⊢ ∑ f ∈ range 2, sn (q * f) (A.C.ko (i / 2) (j / 2) u f) = ∑ f ∈ range 2, sn (q * f) (A.C.ko (j / 2) (i / 2) u f)
    · have this (e : ℕ) (x y : ℝ) : (x - sn e y) ^ 2 = (y - sn e x) ^ 2 := by unfold sn; /-> ⊢ (x - if e % 2 = 0 then y else -y) ^ 2 = (y - if e % 2 = 0 then x else -x) ^ 2 -/ split_ifs <;> ring
      simp only [A.C.ko_eq, this _ (A.C.c (i / 2) _), sub_sq_comm (A.C.c (i / 2) 0), A.C.kt_eq, add_comm (pos (A.C.t_ (A.C.lv (i / 2))))]
  replace p := sum_le_sum p
  --> p : ∑ i ∈ range 2, QF (A.C.n * 2) (A.C.K i) (GG (y i) (y i)) ≤ ∑ i ∈ range 2, (∑ i_1 ∈ range (A.C.n * 2), A.C.D (i_1 / 2) * ‖inner ℂ (A.C.Φ i 0 i_1) f‖ ^ 2 + ∑ r ∈ Ico (i * A.r0) (if i = 0 then A.r0 else A.n), ‖t r‖ ^ 2)
  rw [sum_add_distrib, show ∑ q ∈ range 2, ∑ r ∈ Ico (q * A.r0) (if q = 0 then A.r0 else A.n), ‖t r‖ ^ 2 = ∑ r ∈ range A.n, ‖t r‖ ^ 2 by simp [sum_range_succ, sum_range_add_sum_Ico _ A.ok.2.1]] at p
  --> p : … ≤ ∑ x ∈ range 2, ∑ i ∈ range (A.C.n * 2), A.C.D (i / 2) * ‖inner ℂ (A.C.Φ x 0 i) f‖ ^ 2 + ∑ r ∈ range A.n, ‖t r‖ ^ 2
  have e1 (q) : ⟪cb (A.C.n * 2) (A.C.Φ q 0) (y q), f⟫ = ∑ i ∈ range (A.C.n * 2), A.C.D (i / 2) * ‖inner ℂ (A.C.Φ q 0 i) f‖ ^ 2 := by simp only [cb_ip, hy, real_inner_smul_left, real_inner_self_eq_norm_sq]
  have e2 : ∑ q ∈ range 2, ⟪cb (A.C.n * 2) (A.C.Φ q 0) (y q), A.θ t⟫ = -∑ r ∈ range A.n, ‖t r‖ ^ 2 := by
    trans ∑ q ∈ range 2, ∑ i ∈ range (A.C.n * 2), ∑ r ∈ range A.n, kd (if r < A.r0 then 0 else 1) q * (A.G i r * ⟪y q i, t r⟫)
    --> ⊢ … = ∑ q ∈ range 2, ∑ i ∈ range (A.C.n * 2), ∑ r ∈ range A.n, kd (if r < A.r0 then 0 else 1) q * (A.G i r * ⟪y q i, t r⟫)
    · sc q; rw [cb_ip]; sc i
      --> q : ℕ;  hq : q < 2;  i : ℕ;  hi : i < A.C.n * 2  ⊢ ⟪y q i, inner ℂ (A.C.Φ q 0 i) (A.θ t)⟫ = …
      have : inner ℂ (A.C.Φ q 0 i) (A.θ t) = ∑ p ∈ range A.np, (kd (pw (A.gp p) 2 % 2) q * A.g i p) • mv A.n A.th t p := by
        rw [θ, cb, inner_sum]; sc p; /-> p : ℕ;  hp : p < A.np  ⊢ inner ℂ (A.C.Φ q 0 i) (mv A.n A.th t p • PrD (A.gp p)) = … -/ rw [inner_smul_right, A.C.ov hq, A.g_eq, mul_comm, Complex.real_smul]
      rw [this]; unfold mv; rw [lin_lin, inner_sum]; sc r; rw [real_inner_smul_right, ← mul_assoc]; congr 1
      --> r : ℕ;  hr : r < A.n
      --> ⊢ ∑ i_1 ∈ range A.np, kd (pw (A.gp i_1) 2 % 2) q * A.g i i_1 * A.th r i_1 = kd (if r < A.r0 then 0 else 1) q * A.G i r
      obtain ⟨u, v⟩ := A.R.Y1.za r hr
      --> u : A.hi r ≤ A.np;  v : ∀ l < A.np, A.lo r ≤ l ∧ l < A.hi r ∨ A.th r l = 0
      rw [A.G_eq, sum_rng u fun p a b => by rw [(v p a).resolve_left b, zero_mul], mul_sum]; sc p
      --> p : ℕ;  hp : p < A.np
      --> ⊢ kd (pw (A.gp p) 2 % 2) q * A.g i p * A.th r p = kd (if r < A.r0 then 0 else 1) q * (A.th r p * A.g i p)
      rcases v p hp with z | z; swap; /-> z : A.th r p = 0 -/ · simp [z]
      --> z : A.lo r ≤ p ∧ p < A.hi r
      rw [A.lo_eq, A.hi_eq] at z; rw [A.ok.2.2 p hp, mul_assoc, mul_comm (A.g _ _)]; congr 2; /-> z : (if r < A.r0 then 0 else A.ne) ≤ p ∧ p < if r < A.r0 then A.ne else A.np  ⊢ (if p < A.ne then 0 else 1) = if r < A.r0 then 0 else 1 -/ split_ifs at z ⊢ <;> omega
    --> ⊢ ∑ q ∈ range 2, ∑ i ∈ range (A.C.n * 2), ∑ r ∈ range A.n, kd (if r < A.r0 then 0 else 1) q * (A.G i r * ⟪y q i, t r⟫) = -∑ r ∈ range A.n, ‖t r‖ ^ 2
    · rw [sum_rot, ← sum_neg_distrib]; sc r; simp only [← mul_sum]; rw [sum_kd (by grind), ← real_inner_self_eq_norm_sq]
      --> r : ℕ;  hr : r < A.n
      --> ⊢ ∑ i ∈ range (A.C.n * 2), A.G i r * ⟪y (if r < A.r0 then 0 else 1) i, t r⟫ = -⟪t r, t r⟫
      conv_rhs => arg 1; lhs; rw [ht]
      --> ⊢ … = -⟪-mv (A.C.n * 2) A.G (y (if r < A.r0 then 0 else 1)) r, t r⟫
      simp only [inner_neg_left, neg_neg, mv, sum_inner, real_inner_smul_left]
  simp only [inner_sub_right (cb ..), sum_sub_distrib, e1, e2, ← A.E_eq] at b; /-> b : 2 * (∑ x ∈ range 2, ∑ i ∈ range (A.C.n * 2), A.C.D (i / 2) * ‖inner ℂ (A.C.Φ x 0 i) f‖ ^ 2 - -∑ r ∈ range A.n, ‖t r‖ ^ 2) ≤ ⟪TT (f - A.θ t), f - A.θ t⟫ - A.E * ‖f - A.θ t‖ ^ 2 + … -/ linarith [A.leh hf t]
theorem main {f} (hf : f ∈ C2) {v} (i : HI (fun x => pv nU fU x * ‖f.f x‖ ^ 2) v) : 0 ≤ tau * ⟪TT f, f⟫ + v + A.rs * ∑ r ∈ range A.n, ‖A.L f r‖ ^ 2 := by
  obtain ⟨u, a, b⟩ := A.C.loc hf
  --> u : ℝ;  a : HI (fun x => A.C.cl A.C.c1 x * kden f.f x - A.C.cl A.C.c2 x * ‖f.f x‖ ^ 2) u
  --> b : 0 ≤ u + ∑ q ∈ range 2, ∑ i ∈ range (A.C.n * 2), A.C.D (i / 2) * ‖inner ℂ (A.C.Φ q 0 i) f‖ ^ 2
  have := ((((a.add (TT_kin hf)).sub (f.hi2.mul A.E)).add (A.W.bc.hi f.hi2.1)).mul A.rs).le (((TT_kin hf).mul tau).add i) fun x => by
    --> x : Space
    --> ⊢ A.rs * (A.C.cl A.C.c1 x * kden f.f x - A.C.cl A.C.c2 x * ‖f.f x‖ ^ 2 + kden f.f x - A.E * ‖f.f x‖ ^ 2 + A.W.w x * ‖f.f x‖ ^ 2) ≤ tau * kden f.f x + pv nU fU x * ‖f.f x‖ ^ 2
    have a := A.K1.main x; have b := A.K2.main x
    --> a : 0 ≤ A.e1 + (∑ t ∈ range A.C.n, A.c1 t * ∑ e ∈ range 2, ∑ g ∈ range 2, gw (A.C.a t) (A.C.b t) (img (A.C.c t) e g) x + pv 0 one x)
    --> b : 0 ≤ A.e2 + (∑ t ∈ range A.C.n, A.c2 t * ∑ e ∈ range 2, ∑ g ∈ range 2, gw (A.C.a t) (A.C.b t) (img (A.C.c t) e g) x + pv A.U.n A.U.f x)
    simp only [A.c1_eq, A.c2_eq, mul_assoc, ← mul_sum, A.U.val, pv_sc A.f2_eq, A.e1_eq, A.e2_eq, show pv 0 one x = 0 from sum_empty] at a b
    --> a : 0 ≤ tau - A.rs + (-A.rs * ∑ i ∈ range A.C.n, A.C.c1 i * ∑ e ∈ range 2, ∑ g ∈ range 2, gw (A.C.a i) (A.C.b i) (img (A.C.c i) e g) x + 0)
    --> b : 0 ≤ A.rs * A.E + (A.rs * ∑ i ∈ range A.C.n, A.C.c2 i * ∑ e ∈ range 2, ∑ g ∈ range 2, gw (A.C.a i) (A.C.b i) (img (A.C.c i) e g) x + (pv nU fU x + -A.rs * pv 1 (fun t => A.W.lg) x))
    simp only [Cloud.cl, Om.w]; /-> ⊢ A.rs * ((∑ t ∈ range A.C.n, A.C.c1 t * ∑ e ∈ range 2, ∑ g ∈ range 2, gw (A.C.a t) (A.C.b t) (img (A.C.c t) e g) x) * kden f.f x - (∑ t ∈ range A.C.n, A.C.c2 t * ∑ e ∈ range 2, ∑ g ∈ range 2, gw (A.C.a t) (A.C.b t) (img (A.C.c t) e g) x) * ‖f.f x‖ ^ 2 + kden f.f x - A.E * ‖f.f x‖ ^ 2 + pv 1 (fun x => A.W.lg) x * ‖f.f x‖ ^ 2) ≤ … -/ linear_combination mul_nonneg a (show 0 ≤ kden f.f x by unfold kden; positivity) + mul_nonneg b (sq_nonneg ‖f.f x‖)
  --> this : A.rs * (u + ⟪TT f, f⟫ - A.E * ‖f‖ ^ 2 + ∫ (x : Space), A.W.w x * ‖f.f x‖ ^ 2) ≤ tau * ⟪TT f, f⟫ + v
  linarith [mul_nonneg A.ok.1.le (b.trans (add_le_add le_rfl (A.bs hf)))]
end S1
theorem He_step (n : ℕ) {d v x y k : ℝ} (a : x = He (n + 1) d v) (b : y = He n d v) (c : k = n + 1) : d * x + k * (v * y) = He (n + 2) d v := by rw [He_succ (n + 1), a, b, c]; /-> ⊢ d * He (n + 1) d v + (↑n + 1) * (v * He n d v) = d * He (n + 1) d v + ↑(n + 1) * (v * He (n + 1 - 1) d v) -/ simp
theorem He_ite {n k : ℕ} {d v x y : ℝ} (a : x = He k d v) (b : y = He n d v) : (if n = k then x else y) = He n d v := by split_ifs with h; /-> h : n = k  ⊢ x = He n d v -/ exacts [h ▸ a, b]
theorem g0_three (c x y z a b : ℝ) : c * (√(2 * Real.pi * vr 0 x) * √(-(2 * Real.pi) * vr 1 y) * √(2 * Real.pi * vr 2 z)) * Real.exp (0.5 * (vr 0 x * a * a + vr 1 y * b * b)) = c * g0 0 x a * g0 1 y b * √(Real.pi / z) := by
  rw [show 0.5 * (vr 0 x * a * a + vr 1 y * b * b) = sg 0 * a * a / (4 * x) + sg 1 * b * b / (4 * y) by unfold vr; ring, Real.exp_add,
    show 2 * Real.pi * vr 0 x = Real.pi / x by simp [vr, sg]; ring, show -(2 * Real.pi) * vr 1 y = Real.pi / y by simp [vr, sg]; ring, show 2 * Real.pi * vr 2 z = Real.pi / z by simp [vr, sg]; /-> ⊢ 2 * Real.pi * (z⁻¹ * 2⁻¹) = Real.pi / z -/ ring]
  --> ⊢ c * (√(Real.pi / x) * √(Real.pi / y) * √(Real.pi / z)) * (Real.exp (sg 0 * a * a / (4 * x)) * Real.exp (sg 1 * b * b / (4 * y))) = …
  unfold g0; /-> ⊢ … = c * (√(Real.pi / x) * Real.exp (sg 0 * a * a / (4 * x))) * (√(Real.pi / y) * Real.exp (sg 1 * b * b / (4 * y))) * √(Real.pi / z) -/ ac_rfl
namespace S2
variable {O : Ovl} {W : Om O nPr idn} {tau : ℝ} {nU nX : ℕ} {fU fX : ℕ → ℕ → ℝ} (B : S2 O W tau nU fU nX fX)
theorem okP {p q} (a : p < nPr) (b : q < nPr) : B.P.Ok (psh p) (psh q) := fun u k d h => by
  --> ⊢ 0 < ex (psh p) d + ex (psh q) d + B.f1 u d + B.f2 u d + B.f3 u d
  have := B.ok.1 u k d h; rw [B.f3_eq]; split_ifs
  --> this : 0 ≤ B.f1 u d ∧ 0 ≤ B.f2 u d;  h✝ : u < nX
  --> ⊢ 0 < ex (psh p) d + ex (psh q) d + B.f1 u d + B.f2 u d + one u d
  · rw [one, if_neg h.ne]; /-> ⊢ 0 < ex (psh p) d + ex (psh q) d + B.f1 u d + B.f2 u d + 0 -/ linarith [ex_pos (psh p) d, ex_pos (psh q) d]
  --> this : 0 ≤ B.f1 u d ∧ 0 ≤ B.f2 u d;  h✝ : ¬u < nX
  --> ⊢ 0 < ex (psh p) d + ex (psh q) d + B.f1 u d + B.f2 u d + W.om u d
  · linarith [show 0 < ex (psh p) d + ex (psh q) d + _ from W.lt a b h u]
theorem okQ {p q} (a : p < nPr) (b : q < nPr) : B.Q.Ok (psh p) (psh q) := fun u k d h => by
  --> ⊢ 0 < ex (psh p) d + ex (psh q) d + fU u d + one u d + W.om u d
  rw [one, if_neg h.ne]; /-> ⊢ 0 < ex (psh p) d + ex (psh q) d + fU u d + 0 + W.om u d -/ linarith [show 0 < ex (psh p) d + ex (psh q) d + _ from W.lt a b h u, B.ok.2 u k d h]
theorem QV (x) : B.Q.V x = pv nU fU x * (W.w x)⁻¹ := by simp [NPot.V, W.gom, pv_gv, sum_mul]
theorem PV (x) : B.P.V x = pv nX fX x + pv nU fU x ^ 2 * (W.w x)⁻¹ := by
  rw [NPot.V, B.nt_eq, sum_range_add, pv_gv, pv_gv]; congr 1
  --> ⊢ ∑ x_1 ∈ range nX, gv (B.f1 x_1) x * gv (B.f2 x_1) x * gv (B.f3 x_1) x = ∑ t ∈ range nX, gv (fX t) x
  · sc u; simp only [funext (B.f1_eq u), funext (B.f2_eq u), funext (B.f3_eq u), hu, if_true]; /-> u : ℕ;  hu : u < nX  ⊢ gv (fun x => fX u x) x * gv (fun x => one u x) x * gv (fun x => one u x) x = gv (fX u) x -/ simp
  --> ⊢ ∑ x_1 ∈ range (B.tr nU), gv (B.f1 (nX + x_1)) x * gv (B.f2 (nX + x_1)) x * gv (B.f3 (nX + x_1)) x = (∑ t ∈ range nU, gv (fU t) x) ^ 2 * (W.w x)⁻¹
  suffices ∀ n ≤ nU, ∑ u ∈ range (B.tr n), gv (B.f1 (nX + u)) x * gv (B.f2 (nX + u)) x * gv (B.f3 (nX + u)) x = (∑ t ∈ range n, gv (fU t) x) ^ 2 * (W.w x)⁻¹ from this _ le_rfl
  --> ⊢ ∀ n ≤ nU, ∑ u ∈ range (B.tr n), gv (B.f1 (nX + u)) x * gv (B.f2 (nX + u)) x * gv (B.f3 (nX + u)) x = (∑ t ∈ range n, gv (fU t) x) ^ 2 * (W.w x)⁻¹
  intro n; induction n with
  --> ⊢ 0 ≤ nU → ∑ u ∈ range (B.tr 0), … = (∑ t ∈ range 0, gv (fU t) x) ^ 2 * (W.w x)⁻¹
  | zero => simp [B.tr_eq]
  | succ n ih =>
    --> n : ℕ
    --> ih : n ≤ nU → ∑ u ∈ range (B.tr n), gv (B.f1 (nX + u)) x * gv (B.f2 (nX + u)) x * gv (B.f3 (nX + u)) x = (∑ t ∈ range n, gv (fU t) x) ^ 2 * (W.w x)⁻¹
    --> ⊢ n + 1 ≤ nU → ∑ u ∈ range (B.tr (n + 1)), … = (∑ t ∈ range (n + 1), gv (fU t) x) ^ 2 * (W.w x)⁻¹
    intro h; rw [B.tr_eq, sum_range_succ, ← B.tr_eq, sum_range_add, ih (by omega), sum_congr (s₁ := range (n + 1)) rfl (g := fun j => (2 - kd n j) * gv (fU n) x * gv (fU j) x * (W.w x)⁻¹)]
    --> h : n + 1 ≤ nU
    --> ⊢ (∑ t ∈ range n, gv (fU t) x) ^ 2 * (W.w x)⁻¹ + ∑ j ∈ range (n + 1), (2 - kd n j) * gv (fU n) x * gv (fU j) x * (W.w x)⁻¹ = …
    · rw [sum_range_succ, sum_range_succ, sum_congr (f := fun j => (2 - kd n j) * _ * _ * _) rfl fun j hj => by rw [kd_ne (mem_range.1 hj).ne'], ← sum_mul, ← mul_sum, kd_self]; /-> ⊢ … + (((2 - 0) * gv (fU n) x * ∑ i ∈ range n, gv (fU i) x) * (W.w x)⁻¹ + (2 - 1) * gv (fU n) x * gv (fU n) x * (W.w x)⁻¹) = (∑ x_1 ∈ range n, gv (fU x_1) x + gv (fU n) x) ^ 2 * (W.w x)⁻¹ -/ ring
    --> h : n + 1 ≤ nU
    --> ⊢ ∀ x_1 ∈ range (n + 1), gv (B.f1 (nX + (B.tr n + x_1))) x * gv (B.f2 (nX + (B.tr n + x_1))) x * gv (B.f3 (nX + (B.tr n + x_1))) x = (2 - kd n x_1) * gv (fU n) x * gv (fU x_1) x * (W.w x)⁻¹
    intro j hj; have := B.pi12 n h j (mem_range.1 hj)
    --> j : ℕ;  hj : j ∈ range (n + 1);  this : B.p1 (nX + (B.tr n + j)) = n ∧ B.p2 (nX + (B.tr n + j)) = j
    --> ⊢ gv (B.f1 (nX + (B.tr n + j))) x * gv (B.f2 (nX + (B.tr n + j))) x * gv (B.f3 (nX + (B.tr n + j))) x = (2 - kd n j) * gv (fU n) x * gv (fU j) x * (W.w x)⁻¹
    rw [← W.gom (nX + (B.tr n + j))]; congr 2
    --> ⊢ gv (B.f1 (nX + (B.tr n + j))) x = (2 - kd n j) * gv (fU n) x
    · exact gv_sc (by simp [B.f1_eq, this]) x
    --> ⊢ gv (B.f2 (nX + (B.tr n + j))) x = gv (fU j) x
    · congr; ext; /-> ⊢ B.f2 (nX + (B.tr n + j)) x✝ = fU j x✝ -/ simp [B.f2_eq, this]
    --> ⊢ B.f3 (nX + (B.tr n + j)) = W.om (nX + (B.tr n + j))
    · ext; /-> ⊢ B.f3 (nX + (B.tr n + j)) x✝ = W.om (nX + (B.tr n + j)) x✝ -/ simp [B.f3_eq]
def Bt (p q : ℕ) : ℝ := tau ^ 2 * W.TT p q + tau * W.Te p q + B.P.e p q + tau * (B.Q.te p q + B.Q.te q p)
def er (p q : ℕ) : ℝ := ((B.Bt p q - B.B_ (max p q) (min p q)) / (pos (B.u_ p) * pos (B.u_ q))) ^ 2
theorem hblk (s t) : B.blk s t = ∑ p ∈ range nPr, ∑ q ∈ range nPr, kd (psh p) s * (kd (psh q) t * B.er p q) := by
  have z := B.blk_eq s t; extract_lets L v me tp pre H2 H3 H4 H5 H6 H7 H8 H9 H10 H11 HH h yz m0 m el e at z
  --> L : ℕ;  v me : ℕ → ℕ → ℝ;  tp : ℝ;  pre : ℕ → ℝ;  H2 H3 H4 H5 H6 H7 H8 H9 H10 H11 : ℕ → ℕ → ℝ
  --> HH : ℕ → ℕ → ℕ → ℝ;  h : ℕ → ℕ → ℝ;  yz : ℕ → ℕ → ℕ → ℝ;  m0 m : ℕ → ℕ → ℕ → ℕ → ℝ
  --> el : ℕ → ℕ → ℕ → ℕ → ℕ → ℕ → ℕ → ℝ;  e : ℕ → ℕ → ℝ
  --> z : B.blk s t = ∑ p ∈ range nPr, if psh p = s then ∑ q ∈ range nPr, if psh q = t then ((e p q - B.B_ (max p q) (min p q)) / (pos (B.u_ p) * pos (B.u_ q))) ^ 2 else 0 else 0
  have h0 (d n u) : HH d n u = He n (me d u) (v d u) := by
    have e0 : 1 = He 0 (me d u) (v d u) := by simp [He]
    have e1 : me d u = He 1 (me d u) (v d u) := by rw [He_succ 0, ← e0]; /-> ⊢ me d u = me d u * 1 + ↑0 * (v d u * 1) -/ simp
    have e2 : H2 d u = He 2 (me d u) (v d u) := He_step 0 e1 e0 (by norm_num)
    have e3 : H3 d u = He 3 (me d u) (v d u) := He_step 1 e2 e1 (by norm_num)
    have e4 : H4 d u = He 4 (me d u) (v d u) := He_step 2 e3 e2 (by norm_num)
    have e5 : H5 d u = He 5 (me d u) (v d u) := He_step 3 e4 e3 (by norm_num)
    have e6 : H6 d u = He 6 (me d u) (v d u) := He_step 4 e5 e4 (by norm_num)
    have e7 : H7 d u = He 7 (me d u) (v d u) := He_step 5 e6 e5 (by norm_num)
    have e8 : H8 d u = He 8 (me d u) (v d u) := He_step 6 e7 e6 (by norm_num)
    have e9 : H9 d u = He 9 (me d u) (v d u) := He_step 7 e8 e7 (by norm_num)
    have e10 : H10 d u = He 10 (me d u) (v d u) := He_step 8 e9 e8 (by norm_num)
    have e11 : H11 d u = He 11 (me d u) (v d u) := He_step 9 e10 e9 (by norm_num)
    exact He_ite e0 <| He_ite e1 <| He_ite e2 <| He_ite e3 <| He_ite e4 <| He_ite e5 <| He_ite e6 <| He_ite e7 <| He_ite e8 <| He_ite e9 <| He_ite e10 <| He_ite e11 <| rfl
  have h1 (u) : pre u = B.P.pre s t u := by rw [B.P.pre_eq, ← g0_three]; /-> ⊢ pre u = B.P.c s u * (√(2 * Real.pi * vr 0 (pa s t 0 + B.P.a u 0)) * √(-(2 * Real.pi) * vr 1 (pa s t 1 + B.P.a u 1)) * √(2 * Real.pi * vr 2 (pa s t 2 + B.P.a u 2))) * Real.exp (0.5 * (vr 0 (pa s t 0 + B.P.a u 0) * (pb s t 0 + B.P.b s u) * (pb s t 0 + B.P.b s u) + vr 1 (pa s t 1 + B.P.a u 1) * pb s t 1 * pb s t 1)) -/ simp only [pre, me, v, tp, B.P.v_eq, ↓reduceIte, one_ne_zero]
  have h2 (i j k) : m i j k 0 = B.P.mom s t i j k ∧ m i j k 1 = B.Q.mom s t i j k := by
    simp +contextual only [m, m0, ↓reduceIte, zero_ne_one, ite_self, and_true, ite_eq_right_iff, and_self]
    --> ⊢ i + j + k ≤ L + 2 * 0 ∧ k % 2 = 0 → (if j % 2 = 1 ∧ pb s t 1 = 0 then 0 else ∑ u ∈ range B.nt, h i u * yz j (k / 2) u) = B.P.mom s t i j k
    rintro ⟨a, b⟩; split_ifs with c; /-> a : i + j + k ≤ L + 2 * 0;  b : k % 2 = 0;  c : j % 2 = 1 ∧ pb s t 1 = 0  ⊢ 0 = B.P.mom s t i j k -/ · simp [B.P.mom_eq, B.P.h_eq, He_odd c.1, c.2]
    --> a : i + j + k ≤ L + 2 * 0;  b : k % 2 = 0;  c : ¬(j % 2 = 1 ∧ pb s t 1 = 0)
    --> ⊢ ∑ u ∈ range B.nt, h i u * yz j (k / 2) u = B.P.mom s t i j k
    rw [B.P.mom_eq]; sc u
    --> u : ℕ;  hu : u < B.nt  ⊢ h i u * yz j (k / 2) u = B.P.h s t 0 i u * B.P.h s t 1 j u * B.P.h s t 2 k u
    simp only [h, yz, show 2 * (k / 2) = k by omega, show j + k ≤ L by omega, h0, h1, B.P.h_eq, me, v, b, ↓reduceIte, Nat.reduceEqDiff, one_ne_zero, zero_ne_one, and_false, false_and]; /-> ⊢ B.P.pre s t u * He i (B.P.v s t 0 u * (pb s t 0 + B.P.b s u)) (B.P.v s t 0 u) * (He j (B.P.v s t 1 u * pb s t 1) (B.P.v s t 1 u) * He k (B.P.v s t 2 u * pb s t 2) (B.P.v s t 2 u)) = B.P.pre s t u * He i (B.P.v s t 0 u * (pb s t 0 + B.P.b s u)) (B.P.v s t 0 u) * He j (B.P.v s t 1 u * pb s t 1) (B.P.v s t 1 u) * He k (B.P.v s t 2 u * pb s t 2) (B.P.v s t 2 u) -/ ring
  rw [z]; sc p; split_ifs with a; swap; /-> p : ℕ;  hp : p < nPr;  a : ¬psh p = s  ⊢ 0 = ∑ q ∈ range nPr, kd (psh p) s * (kd (psh q) t * B.er p q) -/ · simp [kd_ne a]
  --> p : ℕ;  hp : p < nPr;  a : psh p = s
  --> ⊢ (∑ q ∈ range nPr, if psh q = t then ((e p q - B.B_ (max p q) (min p q)) / (pos (B.u_ p) * pos (B.u_ q))) ^ 2 else 0) = …
  sc q; split_ifs with b; swap; /-> q : ℕ;  hq : q < nPr;  b : ¬psh q = t  ⊢ 0 = kd (psh p) s * (kd (psh q) t * B.er p q) -/ · simp [kd_ne b]
  --> q : ℕ;  hq : q < nPr;  b : psh q = t
  --> ⊢ ((e p q - B.B_ (max p q) (min p q)) / (pos (B.u_ p) * pos (B.u_ q))) ^ 2 = kd (psh p) s * (kd (psh q) t * B.er p q)
  rw [a, b, kd_self, kd_self, one_mul, one_mul, er, Bt, (B.Q.hte (B.okQ hq hp)).symm.eq (ME.r _ _ fun _ _ => B.Q.hel (B.okQ hp hq) ..)]
  --> ⊢ … = ((tau ^ 2 * W.TT p q + tau * W.Te p q + B.P.e p q + tau * (B.Q.te p q + ∑ i ∈ range 10, tco q i * B.Q.el (psh p) (pw p 0) (pw p 1) (pw p 2) (psh q) (tw q i 0) (tw q i 1) (tw q i 2)) - B.B_ (max p q) (min p q)) / (pos (B.u_ p) * pos (B.u_ q))) ^ 2
  simp only [e, el, h2, B.P.e_eq, B.Q.te_eq, B.P.el_eq, B.Q.el_eq, a, b]
theorem le (a : ℕ → ℂ) : QF nPr B.Bt (GG a a) ≤ QF nPr B.B (GG a a) := by
  have h := QF_half (n := B.ns) (A := B.blk) (g := fun _ _ => 1) (fun s _ t _ => by
    --> s : ℕ;  x✝¹ : s < B.ns;  t : ℕ;  x✝ : t < B.ns  ⊢ B.blk s t = B.blk t s
    rw [hblk, hblk, sum_comm]; sc p q
    --> p : ℕ;  hp : p < nPr;  q : ℕ;  hq : q < nPr
    --> ⊢ kd (psh q) s * (kd (psh p) t * B.er q p) = kd (psh p) t * (kd (psh q) s * B.er p q)
    simp only [er, Bt, (W.hTT p hp q hq).eq (W.hTT q hq p hp).symm, (B.P.he (B.okP hp hq)).eq (B.P.he (B.okP hq hp)).symm, max_comm p, min_comm p, show W.Te p q = W.Te q p by simp only [W.Te_eq]; grind]; ring) fun _ _ => rfl
  --> h : (QF B.ns (fun p q => if p < q then 0 else (2 - kd p q) * B.blk p q) fun x x_1 => 1) = QF B.ns B.blk fun x x_1 => 1
  have f := B.fro
  --> f : (∑ z ∈ range (B.ns * B.ns), if z / B.ns < z % B.ns then 0 else (2 - kd (z / B.ns) (z % B.ns)) * B.blk (z / B.ns) (z % B.ns)) ≤ 1
  rw [sum_div_mod _ _ fun s t => if s < t then 0 else (2 - kd s t) * B.blk s t] at f; simp only [QF, mul_one] at h; rw [h] at f; simp only [hblk] at f; rw [sum_22] at f
  --> h : (∑ x ∈ range B.ns, ∑ x_1 ∈ range B.ns, if x < x_1 then 0 else (2 - kd x x_1) * B.blk x x_1) = ∑ x ∈ range B.ns, ∑ x_1 ∈ range B.ns, B.blk x x_1
  --> f : ∑ c ∈ range nPr, ∑ d ∈ range nPr, ∑ a ∈ range B.ns, ∑ b ∈ range B.ns, kd (psh c) a * (kd (psh d) b * B.er c d) ≤ 1
  have := frob (n := nPr) (E := fun p q => B.Bt p q - B.B_ (max p q) (min p q)) (fun p => pos_pos (B.u_ p)) (le_of_eq_of_le (by
    --> ⊢ ∑ i ∈ range nPr, ∑ j ∈ range nPr, ((B.Bt i j - B.B_ (max i j) (min i j)) / (pos (B.u_ i) * pos (B.u_ j))) ^ 2 = ∑ c ∈ range nPr, ∑ d ∈ range nPr, ∑ a ∈ range B.ns, ∑ b ∈ range B.ns, kd (psh c) a * (kd (psh d) b * B.er c d)
    sc p q; simp only [← mul_sum, sum_kd (mem_range.2 (B.sh p hp)), sum_kd (mem_range.2 (B.sh q hq)), er]) f) a
  --> this : QF nPr (fun p q => B.Bt p q - B.B_ (max p q) (min p q)) (GG a a) ≤ ∑ i ∈ range nPr, pos (B.u_ i) ^ 2 * ‖a i‖ ^ 2
  rw [QF_sub] at this; rw [QF_congr fun _ _ _ _ => B.B_eq .., QF_add, QF_kd]; simp only [GG, real_inner_self_eq_norm_sq]; /-> this : QF nPr B.Bt (GG a a) - QF nPr (fun p q => B.B_ (max p q) (min p q)) (GG a a) ≤ …  ⊢ QF nPr B.Bt (GG a a) ≤ QF nPr (fun x x_1 => B.B_ (max x x_1) (min x x_1)) (GG a a) + ∑ x ∈ range nPr, pos (B.u_ x) ^ 2 * ‖a x‖ ^ 2 -/ exact sub_le_iff_le_add'.1 this
end S2
theorem OneB.main {O tau nV fV nD fD} (X : OneB O tau nV fV nD fD) : BC (fun x => pv nV fV x - pv nD fD x) ∧ OB tau (fun x => pv nV fV x - pv nD fD x) X.M := by
  have bU := pv_bc X.B.ok.2; have bD : BC (pv nD fD) := pv_bc fun t a d b => X.ok t a d (by omega)
  --> bU : BC (pv X.U.n X.U.f)
  have eU (x) : pv nV fV x = pv X.U.n X.U.f x + X.W.w x := by rw [X.U.val, pv_sc X.fw_eq, Om.w]; /-> ⊢ pv nV fV x = pv nV fV x + -1 * pv 1 (fun t => X.W.lg) x + pv 1 (fun x => X.W.lg) x -/ ring
  have bV : BC fun x => pv nV fV x - pv nD fD x := by simpa only [eU] using (bU.add X.W.bc).sub bD
  refine ⟨bV, fun f sm cs => ?_⟩; have hf := smooth_C2 sm cs; have iV := bV.hi f.hi2.1
  --> f : DS;  sm : ContDiff ℝ (↑⊤) f.f;  cs : HasCompactSupport f.f;  hf : f ∈ C2
  --> iV : HI (fun x => (pv nV fV x - pv nD fD x) * ‖f.f x‖ ^ 2) (∫ (x : Space), (pv nV fV x - pv nD fD x) * ‖f.f x‖ ^ 2)
  --> ⊢ ∃ e, HI (fun x => tau * kden f.f x + (fun x => pv nV fV x - pv nD fD x) x * ‖f.f x‖ ^ 2) e ∧ 0 ≤ e + QF nPr X.M fun p q => ⟪inner ℂ (PrD p) f, inner ℂ (PrD q) f⟫
  refine ⟨_, ((TT_kin hf).mul tau).add iV, ?_⟩
  --> ⊢ 0 ≤ (tau * ⟪TT f, f⟫ + ∫ (x : Space), (pv nV fV x - pv nD fD x) * ‖f.f x‖ ^ 2) + …
  obtain ⟨t, ht⟩ : ∃ t, t = mv nPr X.kt fun p => inner ℂ (PrD p) f := ⟨_, rfl⟩
  rw [QF_congr fun _ _ _ _ => X.M_eq .., QF_sub, QF_mul, QF_congr X.LL.eq, QF_congr X.KK.eq, QF_gram, QF_gram, ← ht, show mv nPr X.lt (fun p => inner ℂ (PrD p) f) = X.A.L f by ext1; /-> ⊢ mv nPr X.lt (fun p => inner ℂ (PrD p) f) x✝ = X.A.L f x✝ -/ simp only [mv, X.lt_eq, S1.L]]
  --> ⊢ 0 ≤ … + (X.A.rs * ∑ l ∈ range X.A.n, ‖X.A.L f l‖ ^ 2 - ∑ l ∈ range nPr, ‖t l‖ ^ 2)
  have p := psd_vec X.pG t
  --> p : 0 ≤ QF nPr (fun r s => kd r s - (X.R.G r s + X.A.rs * X.ZZ.C r s)) fun p q => ⟪t p, t q⟫
  rw [QF_sub, QF_one, QF_add, QF_mul, X.R.eq, QF_congr X.ZZ.eq, QF_gram, QF_congr fun _ _ _ _ => X.B.A_eq .., QF_add, QF_mul] at p
  --> p : 0 ≤ ∑ p ∈ range nPr, ⟪t p, t p⟫ - (QF nPr X.B.B (GG (mv nPr X.c t) (mv nPr X.c t)) + (QF nPr X.W.So (GG (mv nPr X.d t) (mv nPr X.d t)) - 2 * (tau * QF nPr X.W.To (GG (mv nPr X.d t) (mv nPr X.c t)) + QF nPr X.B.Q.e (GG (mv nPr X.d t) (mv nPr X.c t)))) + X.A.rs * ∑ l ∈ range X.A.n, ‖mv nPr X.Z.C t l‖ ^ 2)
  have e : X.A.rs * ∑ r ∈ range X.A.n, ‖X.A.L (f - cb nPr PrD (mv nPr X.c t)) r‖ ^ 2 + 2 * ∑ r ∈ range nPr, ⟪t r, t r⟫ =
      X.A.rs * (∑ r ∈ range X.A.n, ‖X.A.L f r‖ ^ 2 + ∑ r ∈ range X.A.n, ‖mv nPr X.Z.C t r‖ ^ 2) + 2 * ⟪cb nPr PrD (mv nPr X.d t), f⟫ := by
    have a (r) (h : r ∈ range X.A.n) : X.A.L (f - cb nPr PrD (mv nPr X.c t)) r = X.A.L f r - mv nPr X.Z.C t r := by
      simp only [S1.L, inner_sub_right, smul_sub, sum_sub_distrib, cb, inner_sum, inner_smul_right, O.hS, mul_comm _ (O.S _ _ : ℂ), ← Complex.real_smul, mv, lin_lin]; congr 1; sc s; congr 1
      --> s : ℕ;  hs : s < nPr
      --> ⊢ ∑ i ∈ range nPr, X.A.el r i * ∑ i_1 ∈ range nPr, O.S i i_1 * X.c s i_1 = X.Z.C s r
      rw [X.Z.eq s hs r (mem_range.1 h)]; simp only [mul_sum]; rw [sum_comm]; sc q; rw [X.LS.eq r (mem_range.1 h) q hq, mul_sum]; sc u
      --> q : ℕ;  hq : q < nPr;  u : ℕ;  hu : u < nPr
      --> ⊢ X.A.el r u * (O.S u q * X.c s q) = X.c s q * (X.A.el r u * O.S q u)
      rw [Complex.ofReal_injective ((O.hS u q).symm.trans (DS.ipc (O.hS q u)))]; /-> ⊢ X.A.el r u * (O.S q u * X.c s q) = X.c s q * (X.A.el r u * O.S q u) -/ ring
    have b : ∑ r ∈ range nPr, ⟪t r, t r⟫ = ⟪cb nPr PrD (mv nPr X.d t), f⟫ + X.A.rs * ∑ r ∈ range X.A.n, ⟪mv nPr X.Z.C t r, X.A.L f r⟫ := by
      rw [cb_ip, mv_ip, mv_ip, mul_sum, ← sum_add_distrib]; sc r; rw [← real_inner_smul_right, ← inner_add_right]; congr 1
      --> r : ℕ;  hr : r < nPr
      --> ⊢ t r = ∑ p ∈ range nPr, X.d r p • inner ℂ (PrD p) f + X.A.rs • ∑ p ∈ range X.A.n, X.Z.C r p • X.A.L f p
      simp only [S1.L, lin_lin]; rw [ht, mv, smul_sum, ← sum_add_distrib]; sc q; /-> q : ℕ;  hq : q < nPr  ⊢ X.kt q r • inner ℂ (PrD q) f = X.d r q • inner ℂ (PrD q) f + X.A.rs • (∑ i ∈ range X.A.n, X.Z.C r i * X.A.el i q) • inner ℂ (PrD q) f -/ simp only [X.kt_eq, X.ZL.eq r hr q hq, X.lt_eq, add_smul, mul_smul]
    rw [b, sum_congr rfl fun r h => by rw [a r h, norm_sub_rev, norm_sub_sq_real]]; simp only [sum_add_distrib, sum_sub_distrib, ← mul_sum]; /-> ⊢ X.A.rs * (∑ x ∈ range X.A.n, ‖mv nPr X.Z.C t x‖ ^ 2 - 2 * ∑ i ∈ range X.A.n, ⟪mv nPr X.Z.C t i, X.A.L f i⟫ + ∑ x ∈ range X.A.n, ‖X.A.L f x‖ ^ 2) + 2 * (⟪cb nPr PrD (mv nPr X.d t), f⟫ + X.A.rs * ∑ r ∈ range X.A.n, ⟪mv nPr X.Z.C t r, X.A.L f r⟫) = … -/ ring
  generalize mv nPr X.c t = a at *; generalize mv nPr X.d t = b at *
  --> a b : ℕ → ℂ
  --> p : 0 ≤ ∑ p ∈ range nPr, ⟪t p, t p⟫ - (QF nPr X.B.B (GG a a) + (QF nPr X.W.So (GG b b) - 2 * (tau * QF nPr X.W.To (GG b a) + QF nPr X.B.Q.e (GG b a))) + …)
  --> e : X.A.rs * ∑ r ∈ range X.A.n, ‖X.A.L (f - cb nPr PrD a) r‖ ^ 2 + 2 * ∑ r ∈ range nPr, ⟪t r, t r⟫ = … + 2 * ⟪cb nPr PrD b, f⟫
  have hg : cb nPr PrD a ∈ C2 := cb_C2 _ id a
  have i1 := (bU.add (bD.smul (-5))).hi (f - cb nPr PrD a).hi2.1
  --> i1 : HI (fun x => (pv X.U.n X.U.f x + -5 * pv nD fD x) * ‖(f - cb nPr PrD a).f x‖ ^ 2) (∫ (x : Space), (pv X.U.n X.U.f x + -5 * pv nD fD x) * ‖(f - cb nPr PrD a).f x‖ ^ 2)
  have s := X.A.main (sub_mem hf hg) (i1.cg (fun x => by rw [X.U1.val, pv_sc X.d1_eq]) rfl)
  --> s : 0 ≤ (tau * ⟪TT (f - cb nPr PrD a), f - cb nPr PrD a⟫ + ∫ (x : Space), (pv X.U.n X.U.f x + -5 * pv nD fD x) * ‖(f - cb nPr PrD a).f x‖ ^ 2) + X.A.rs * ∑ r ∈ range X.A.n, ‖X.A.L (f - cb nPr PrD a) r‖ ^ 2
  rw [TT_sub hf hg, show TT (cb nPr PrD a) = cb nPr TPr a from cb_TT _ id a] at s
  --> s : 0 ≤ (tau * (⟪TT f, f⟫ - 2 * ⟪cb nPr TPr a, f⟫ + ⟪cb nPr TPr a, cb nPr PrD a⟫) + …) + …
  have l := X.B.le a; unfold S2.Bt at l; simp only [QF_add, QF_mul] at l
  --> l : tau ^ 2 * QF nPr X.W.TT (GG a a) + tau * QF nPr X.W.Te (GG a a) + QF nPr X.B.P.e (GG a a) + tau * (QF nPr X.B.Q.te (GG a a) + QF nPr (fun p q => X.B.Q.te q p) (GG a a)) ≤ QF nPr X.B.B (GG a a)
  have te := cb_cb (n := nPr) (u := TPr) (v := PrD) (fun p _ q _ => X.W.hTe p q) a a
  --> te : ⟪cb nPr TPr a, cb nPr PrD a⟫ = QF nPr X.W.Te (GG a a)
  have i := ((i1.sub ((DS.hir (cb nPr TPr a) f).mul (2 * tau))).add ((DS.hir (cb nPr PrD b) f).mul 2)).le
    (((((iV.add ((ME.qf (u := TPr) (v := TPr) X.W.hTT a a).mul (tau ^ 2))).add (ME.qf (fun _ a _ b => X.B.P.he (X.B.okP a b)) a a)).add
      (((ME.qf (fun _ a _ b => X.B.Q.hte (X.B.okQ a b)) a a).add (ME.qf (fun _ a _ b => (X.B.Q.hte (X.B.okQ b a)).symm) a a)).mul tau)).add (ME.qf (u := PrD) (v := PrD) X.W.hSo b b)).sub
      ((((ME.qf (u := PrD) (v := TPr) X.W.hTo b a).mul tau).add (ME.qf (fun _ a _ b => X.B.Q.he (X.B.okQ a b)) b a)).mul 2)) fun x => by
    --> x : Space  ⊢ (long)
    simp only [X.W.hV, X.B.PV, X.B.QV, X.U2.val, pv_sc X.d2_eq, eU, DS.f_sub]
    generalize (cb _ PrD b).f x = e; generalize (cb _ PrD a).f x = g; generalize (cb _ TPr a).f x = k
    --> e g k : ℂ  ⊢ (long)
    have u := ip_amgm (f.f x) (tau * k + pv X.U.n X.U.f x * g - e) (X.W.w0 x)
    --> u : -(X.W.w x * ‖f.f x‖ ^ 2) - ‖↑tau * k + ↑(pv X.U.n X.U.f x) * g - e‖ ^ 2 / X.W.w x ≤ 2 * ⟪f.f x, ↑tau * k + ↑(pv X.U.n X.U.f x) * g - e⟫
    --> ⊢ (long)
    have v := mul_nonneg (show 0 ≤ pv nD fD x from sum_nonneg fun t h => mul_nonneg (X.ok t (mem_range.1 h) 3 (by decide)) (Gs_pos ..).le) (sq_nonneg ‖4 * f.f x - 5 * g‖)
    --> v : 0 ≤ pv nD fD x * ‖4 * f.f x - 5 * g‖ ^ 2  ⊢ (long)
    simp only [Complex.sq_norm, Complex.normSq_apply, Complex.inner, Complex.mul_re, Complex.mul_im, Complex.sub_re, Complex.sub_im, Complex.add_re, Complex.add_im, Complex.conj_re, Complex.conj_im, Complex.ofReal_re, Complex.ofReal_im, Complex.re_ofNat, Complex.im_ofNat] at u v ⊢
    --> v : 0 ≤ pv nD fD x * ((4 * (f.f x).re - 0 * (f.f x).im - (5 * g.re - 0 * g.im)) * (4 * (f.f x).re - 0 * (f.f x).im - (5 * g.re - 0 * g.im)) + (4 * (f.f x).im + 0 * (f.f x).re - (5 * g.im + 0 * g.re)) * (4 * (f.f x).im + 0 * (f.f x).re - (5 * g.im + 0 * g.re)))
    --> ⊢ (long)
    linear_combination u + v / 4
  simp only [real_inner_self_eq_norm_sq] at p e; rw [te] at s; /-> s : 0 ≤ (tau * (⟪TT f, f⟫ - 2 * ⟪cb nPr TPr a, f⟫ + QF nPr X.W.Te (GG a a)) + …) + …;  p : 0 ≤ ∑ x ∈ range nPr, ‖t x‖ ^ 2 - …;  e : … + 2 * ∑ x ∈ range nPr, ‖t x‖ ^ 2 = … -/ linarith
end

end
/-! ## Cut -/
section
open MeasureTheory Finset Numerics
open scoped ComplexConjugate RealInnerProductSpace
noncomputable section
open Filter Topology
theorem HI.pair {n : ℕ} {g : Fin (n + 2) → Space → ℂ} {v : Fin (n + 2) → ℂ} {a b} (ab : a ≠ b) (h : ∀ i, HI (g i) (v i)) {w : Space × Space → ℂ} {c} (k : HI (fun z => g a z.1 * g b z.2 * w z) c) :
    HI (fun x : Fin (n + 2) → Space => (∏ i, g i (x i)) * w (x a, x b)) (c * ∏ i, if i = a ∨ i = b then 1 else v i) := by
  obtain ⟨p, rfl, rfl⟩ : ∃ p : Equiv.Perm (Fin (n + 2)), p 0 = a ∧ p 1 = b := ⟨Equiv.swap (Equiv.swap 0 a 1) b * Equiv.swap 0 a, by
    --> ⊢ (Equiv.swap ((Equiv.swap 0 a) 1) b * Equiv.swap 0 a) 0 = a
    rw [Equiv.Perm.mul_apply, Equiv.swap_apply_left, Equiv.swap_apply_of_ne_of_ne _ ab]; rw [ne_comm, Ne, Equiv.swap_apply_eq_iff]; simp, by simp⟩
  --> ⊢ HI (fun x => (∏ i, g i (x i)) * w (x (p 0), x (p 1))) (c * ∏ i, if i = p 0 ∨ i = p 1 then 1 else v i)
  have r := HI.pi fun i : Fin n => h (p i.succ.succ)
  --> r : HI (fun x => ∏ i, g (p i.succ.succ) (x i)) (∏ i, v (p i.succ.succ))
  have s : HI (fun z : (Space × Space) × (Fin n → Space) => g (p 0) z.1.1 * g (p 1) z.1.2 * w z.1 * ∏ i : Fin n, g (p i.succ.succ) (z.2 i)) _ :=
    ⟨k.1.mul_prod r.1, (integral_prod_mul (fun z : Space × Space => g (p 0) z.1 * g (p 1) z.2 * w z) fun x : Fin n → Space => ∏ i : Fin n, g (p i.succ.succ) (x i)).trans (congrArg₂ _ k.2 r.2)⟩
  --> s : HI (fun z => g (p 0) z.1.1 * g (p 1) z.1.2 * w z.1 * ∏ i, g (p i.succ.succ) (z.2 i)) (c * ∏ i, v (p i.succ.succ))
  let e : (Fin (n + 2) → Space) ≃ᵐ (Space × Space) × (Fin n → Space) :=
    ((MeasurableEquiv.piFinSuccAbove (fun _ => Space) 0).trans ((MeasurableEquiv.refl _).prodCongr (.piFinSuccAbove (fun _ => Space) 0))).trans MeasurableEquiv.prodAssoc.symm
  have me : MeasurePreserving e := ((volume_preserving_piFinSuccAbove _ 0).trans ((MeasurePreserving.id _).prod (volume_preserving_piFinSuccAbove (fun _ => Space) 0))).trans volume_preserving_prodAssoc.symm
  refine (((HI.equiv e me).2 s).perm p).cg (fun x => ?_) ?_
  --> x : Fin (n + 2) → Space
  --> ⊢ … = g (p 0) (e (x ∘ ⇑p)).1.1 * g (p 1) (e (x ∘ ⇑p)).1.2 * w (e (x ∘ ⇑p)).1 * ∏ i, g (p i.succ.succ) ((e (x ∘ ⇑p)).2 i)
  · rw [show e (x ∘ p) = ((x (p 0), x (p 1)), fun i : Fin n => x (p i.succ.succ)) from rfl, ← Equiv.prod_comp p]; simp [Fin.prod_univ_succ]; /-> ⊢ g (p 0) (x (p 0)) * (g (p 1) (x (p 1)) * ∏ i, g (p i.succ.succ) (x (p i.succ.succ))) * w (x (p 0), x (p 1)) = g (p 0) (x (p 0)) * g (p 1) (x (p 1)) * w (x (p 0), x (p 1)) * ∏ x_1, g (p x_1.succ.succ) (x (p x_1.succ.succ)) -/ ring
  --> ⊢ (c * ∏ i, if i = p 0 ∨ i = p 1 then 1 else v i) = c * ∏ i, v (p i.succ.succ)
  · rw [← Equiv.prod_comp p]; /-> ⊢ (c * ∏ i, if p i = p 0 ∨ p i = p 1 then 1 else v (p i)) = c * ∏ i, v (p i.succ.succ) -/ simp [Fin.prod_univ_succ, Fin.succ_succ_ne_one]
theorem fd_eq {f : Conf → ℂ} (h : Differentiable ℝ f) {v x c} (k : HasDerivAt (fun t : ℝ => f (x + t • v)) c 0) : fderiv ℝ f x v = c := (PD.fderiv h v x).unique k
theorem cutoff {ψ : Conf → ℂ} (sm : ContDiff ℝ (⊤ : ℕ∞) ψ) (d : Dec ψ) (dd : ∀ i k, Dec (DN i k ψ)) (an : ∀ i j : Fin 24, i ≠ j → (i.val < 7 ↔ j.val < 7) → ∀ x, ψ (x ∘ Equiv.swap i j) = -ψ x)
    {V} (b : BC V) {τ U : ℝ} (p : 0 < ∫ x, ‖ψ x‖ ^ 2) (l : τ * (∑ i, ∑ k, ∫ x, 2⁻¹ * ‖DN i k ψ x‖ ^ 2) + ∫ x, V x * ‖ψ x‖ ^ 2 < U * ∫ x, ‖ψ x‖ ^ 2) :
    ∃ φ, Adm 7 φ ∧ ∫ x, ‖φ x‖ ^ 2 = 1 ∧ τ * (∫ x, kinN φ x) + ∫ x, V x * ‖φ x‖ ^ 2 < U := by
  obtain ⟨χ, cs, cc, c0, cp⟩ : ∃ χ : Conf → ℂ, ContDiff ℝ (⊤ : ℕ∞) χ ∧ HasCompactSupport χ ∧ χ 0 = 1 ∧ ∀ (p : Equiv.Perm (Fin 24)) x, χ (x ∘ p) = χ x := by
    have B : ContDiffBump (0 : Space) := default
    refine ⟨fun x => ∏ i, (B (x i) : ℂ), contDiff_prod fun i _ => Complex.ofRealCLM.contDiff.comp (B.contDiff.comp (contDiff_apply ..)), .intro (isCompact_closedBall 0 B.rOut) fun x h => ?_,
      by simp [B.one_of_mem_closedBall (Metric.mem_closedBall_self B.rIn_pos.le)], fun p x => Equiv.prod_comp p fun i => (B (x i) : ℂ)⟩
    --> x : Conf;  h : x ∉ Metric.closedBall 0 B.rOut  ⊢ ∏ i, ↑(↑B (x i)) = 0
    rw [Metric.mem_closedBall, dist_pi_le_iff B.rOut_pos.le] at h; push Not at h; obtain ⟨i, h⟩ := h
    --> i : Fin 24;  h : B.rOut < dist (x i) (0 i)
    exact prod_eq_zero (mem_univ i) (by rw [B.zero_of_le_dist h.le]; /-> ⊢ ↑0 = 0 -/ rfl)
  have dc := Dec.compact cs.continuous cc
  --> dc : Dec χ
  have C {V} (b : BC V) {q A : Conf → ℂ} (dq : Dec q) (dA : Dec A) : Tendsto (fun ε : ℝ => ∫ x, V x * ‖χ (ε • x) * A x + ε * q (ε • x) * ψ x‖ ^ 2) (𝓝 0) (𝓝 (∫ x, V x * ‖A x‖ ^ 2)) := by
    obtain ⟨_, C0, b0⟩ := b; obtain ⟨C1, b1⟩ := dc.bdd; obtain ⟨C2, b2⟩ := dq.bdd; have := dc.1; have := dq.1; have := dA.1; have := d.1
    --> b : BC V✝;  left✝ : Continuous V;  C0 : ℝ;  b0 : ∀ (x : Conf), ‖V x‖ ≤ C0;  C1 : ℝ
    --> b1 : ∀ (x : Conf), ‖χ x‖ ≤ C1;  C2 : ℝ;  b2 : ∀ (x : Conf), ‖q x‖ ≤ C2;  this✝² : Continuous χ
    --> this✝¹ : Continuous q;  this✝ : Continuous A;  this : Continuous ψ
    refine tendsto_integral_filter_of_dominated_convergence _ (.of_forall fun ε => Continuous.aestronglyMeasurable (by fun_prop)) ?_ (((dA.norm.mul (.const C1)).add (d.norm.mul (.const (1 * C2)))).sq.mul (.const C0)).int
      (.of_forall fun x => Continuous.tendsto' (by fun_prop) _ _ (by simp [c0]))
    --> ⊢ ∀ᶠ (n : ℝ) in 𝓝 0, ∀ᵐ (a : Conf), ‖V a * ‖χ (n • a) * A a + ↑n * q (n • a) * ψ a‖ ^ 2‖ ≤ C0 * ‖C1 * ‖A a‖ + 1 * C2 * ‖ψ a‖‖ ^ 2
    filter_upwards [Metric.closedBall_mem_nhds 0 one_pos] with ε h; refine .of_forall fun x => norm_mul_le_of_le (b0 x) ?_
    --> ε : ℝ;  h : ε ∈ Metric.closedBall 0 1;  x : Conf
    --> ⊢ ‖‖χ (ε • x) * A x + ↑ε * q (ε • x) * ψ x‖ ^ 2‖ ≤ ‖C1 * ‖A x‖ + 1 * C2 * ‖ψ x‖‖ ^ 2
    rw [norm_pow, norm_norm]; gcongr
    --> ⊢ ‖χ (ε • x) * A x + ↑ε * q (ε • x) * ψ x‖ ≤ ‖C1 * ‖A x‖ + 1 * C2 * ‖ψ x‖‖
    exact (norm_add_le_of_le (norm_mul_le_of_le (b1 _) le_rfl) (norm_mul_le_of_le (norm_mul_le_of_le (by simpa using h) (b2 _)) le_rfl)).trans (Real.le_norm_self _)
  have n := C (.const 1) .zero d; have v := C b .zero d; simp only [one_mul, mul_zero, zero_mul, add_zero] at n v
  --> n : Tendsto (fun ε => ∫ (x : Conf), ‖χ (ε • x) * ψ x‖ ^ 2) (𝓝 0) (𝓝 (∫ (x : Conf), ‖ψ x‖ ^ 2))
  --> v : Tendsto (fun ε => ∫ (x : Conf), V x * ‖χ (ε • x) * ψ x‖ ^ 2) (𝓝 0) (𝓝 (∫ (x : Conf), V x * ‖ψ x‖ ^ 2))
  have k := tendsto_finset_sum univ fun i _ => tendsto_finset_sum univ fun k _ =>
    C (.const 2⁻¹) (Dec.compact ((cs.continuous_fderiv (by simp)).clm_apply continuous_const) (cc.fderiv_apply ℝ (Pi.single i (ek k)))) (dd i k)
  --> k : Tendsto (fun b => ∑ c, ∑ c_1, ∫ (x : Conf), 2⁻¹ * ‖χ (b • x) * DN c c_1 ψ x + ↑b * (fderiv ℝ χ (b • x)) (Pi.single c (ek c_1)) * ψ x‖ ^ 2) (𝓝 0) (𝓝 (∑ c, ∑ c_1, ∫ (x : Conf), 2⁻¹ * ‖DN c c_1 ψ x‖ ^ 2))
  obtain ⟨ε, e0, p, l⟩ := ((n.eventually_const_lt p).and (((k.const_mul τ).add v).eventually_lt (n.const_mul U) l)).exists_gt
  --> ε : ℝ;  e0 : 0 < ε;  p : 0 < ∫ (x : Conf), ‖χ (ε • x) * ψ x‖ ^ 2
  --> l : (τ * ∑ c, ∑ c_1, ∫ (x : Conf), 2⁻¹ * ‖χ (ε • x) * DN c c_1 ψ x + ↑ε * (fderiv ℝ χ (ε • x)) (Pi.single c (ek c_1)) * ψ x‖ ^ 2) + ∫ (x : Conf), V x * ‖χ (ε • x) * ψ x‖ ^ 2 < U * ∫ (x : Conf), ‖χ (ε • x) * ψ x‖ ^ 2
  obtain ⟨c, hc⟩ : ∃ c : ℂ, ‖c‖ ^ 2 = (∫ x, ‖χ (ε • x) * ψ x‖ ^ 2)⁻¹ := ⟨√_, by rw [Complex.norm_real, Real.norm_eq_abs, sq_abs]; /-> ⊢ √?m.1671 ^ 2 = (∫ (x : Conf), ‖χ (ε • x) * ψ x‖ ^ 2)⁻¹ -/ exact Real.sq_sqrt (inv_pos.2 p).le⟩
  have A : Adm 7 fun x => c * (χ (ε • x) * ψ x) := ⟨by fun_prop, ((cc.comp_smul e0.ne').mul_right).mul_left, fun i j a b x => by rw [an i j a b, ← cp (Equiv.swap i j) (ε • x)]; simp; left; left; /-> i j : Fin 24;  a : i ≠ j;  b : ↑i < 7 ↔ ↑j < 7;  x : Fin 24 → Space  ⊢ χ (ε • x ∘ ⇑(Equiv.swap i j)) = χ ((ε • x) ∘ ⇑(Equiv.swap i j)) -/ rfl⟩
  have D (i k x) : DN i k (fun x => c * (χ (ε • x) * ψ x)) x = c * (χ (ε • x) * DN i k ψ x + ε * fderiv ℝ χ (ε • x) (Pi.single i (ek k)) * ψ x) := by
    rw [DN, DN, fd_eq A.diff (((PD.fderiv (f := fun x => χ (ε • x)) ((cs.differentiable (by simp)).comp (by fun_prop)) _).mul (PD.fderiv (sm.differentiable (by simp)) _)).smul c x)]
    --> ⊢ (fun x => c * ((fderiv ℝ (fun x => χ (ε • x)) x) (Pi.single i (ek k)) * ψ x + χ (ε • x) * (fderiv ℝ ψ x) (Pi.single i (ek k)))) x + Complex.I * ↑(Av k (x i)) * (c * (χ (ε • x) * ψ x)) = c * (χ (ε • x) * ((fderiv ℝ ψ x) (Pi.single i (ek k)) + Complex.I * ↑(Av k (x i)) * ψ x) + …)
    simp [fderiv_comp_smul]; /-> ⊢ c * (… + χ (ε • x) * (fderiv ℝ ψ x) (Pi.single i (ek k))) + Complex.I * ↑(Av k (x i)) * (c * (χ (ε • x) * ψ x)) = c * (χ (ε • x) * ((fderiv ℝ ψ x) (Pi.single i (ek k)) + Complex.I * ↑(Av k (x i)) * ψ x) + ↑ε * (fderiv ℝ χ (ε • x)) (Pi.single i (ek k)) * ψ x) -/ ring
  refine ⟨_, A, by simp only [norm_mul c, mul_pow, integral_const_mul, hc, inv_mul_cancel₀ p.ne'], ?_⟩
  --> ⊢ (τ * ∫ (x : Conf), kinN (fun x => c * (χ (ε • x) * ψ x)) x) + ∫ (x : Conf), V x * ‖c * (χ (ε • x) * ψ x)‖ ^ 2 < U
  rw [A.kinN.eq (HI.sum univ fun i _ => HI.sum univ fun k _ => (A.decD i k).sq.int.hi.mul 2⁻¹) fun x => by simp only [kinN, div_eq_inv_mul]]
  --> ⊢ (τ * ∑ i, ∑ i_1, 2⁻¹ * ∫ (x : Conf), ‖DN i i_1 (fun x => c * (χ (ε • x) * ψ x)) x‖ ^ 2) + … < U
  rw [← div_lt_iff₀ p] at l; refine lt_of_eq_of_lt ?_ l
  --> l : (… + …) / ∫ (x : Conf), ‖χ (ε • x) * ψ x‖ ^ 2 < U
  --> ⊢ … = ((τ * ∑ c, ∑ c_1, ∫ (x : Conf), 2⁻¹ * ‖χ (ε • x) * DN c c_1 ψ x + ↑ε * (fderiv ℝ χ (ε • x)) (Pi.single c (ek c_1)) * ψ x‖ ^ 2) + ∫ (x : Conf), V x * ‖χ (ε • x) * ψ x‖ ^ 2) / ∫ (x : Conf), ‖χ (ε • x) * ψ x‖ ^ 2
  simp only [D, norm_mul c, mul_pow, mul_left_comm (V _), integral_const_mul, hc, ← mul_sum]; ring
end

end
/-! ## Vac -/
section
open Finset Numerics Function
open scoped RealInnerProductSpace
noncomputable section
variable {V : Type*} [SeminormedAddCommGroup V] [InnerProductSpace ℝ V]
/-- Finitely many fermionic modes with spins, and a vacuum. -/
structure Vac (V : Type*) [SeminormedAddCommGroup V] [InnerProductSpace ℝ V] where
  n : ℕ
  sp : ℕ → ℕ
  a : ℕ → V →ₗ[ℝ] V
  c : ℕ → V →ₗ[ℝ] V
  Ω : V
  h : CAR (range n) a c
  z : ∀ p, a p Ω = 0
  o : ⟪Ω, Ω⟫ = 1
theorem self_neg {v : V} (h : v = -v) : v = 0 := by linear_combination (norm := module) (2⁻¹ : ℝ) • h
namespace Vac
inductive Gd (F : Vac V) : (ℕ → ℝ) → V → Prop
  | vac : Gd F 0 F.Ω
  | zero (k) : Gd F k 0
  | add {k u v} : Gd F k u → Gd F k v → Gd F k (u + v)
  | smul {k v} (r : ℝ) : Gd F k v → Gd F k (r • v)
  | cr {p k v} : p ∈ range F.n → Gd F k v → Gd F (k + kd (F.sp p)) (F.c p v)
variable {F : Vac V} {m p q r s : ℕ} {k : ℕ → ℝ} {v : V}
theorem Gd.sum {t : Finset ℕ} {f : ℕ → V} (h : ∀ i ∈ t, F.Gd k (f i)) : F.Gd k (∑ i ∈ t, f i) := sum_induction _ _ (fun _ _ => Gd.add) (.zero _) h
theorem Gd.an (g : F.Gd k v) (hp : p ∈ range F.n) : F.Gd (k - kd (F.sp p)) (F.a p v) := by
  induction g with
  --> ⊢ F.Gd (0 - kd (F.sp p)) ((F.a p) F.Ω)
  | vac => rw [F.z]; /-> ⊢ F.Gd (0 - kd (F.sp p)) 0 -/ exact .zero _
  --> ⊢ F.Gd (k✝ - kd (F.sp p)) ((F.a p) 0)
  | zero => rw [map_zero]; /-> ⊢ F.Gd (k✝ - kd (F.sp p)) 0 -/ exact .zero _
  --> a✝¹ : F.Gd k✝ u✝;  a✝ : F.Gd k✝ v✝;  x : F.Gd (k✝ - kd (F.sp p)) ((F.a p) u✝)
  --> y : F.Gd (k✝ - kd (F.sp p)) ((F.a p) v✝)  ⊢ F.Gd (k✝ - kd (F.sp p)) ((F.a p) (u✝ + v✝))
  | add _ _ x y => rw [map_add]; /-> ⊢ F.Gd (k✝ - kd (F.sp p)) ((F.a p) u✝ + (F.a p) v✝) -/ exact x.add y
  --> r : ℝ;  a✝ : F.Gd k✝ v✝;  x : F.Gd (k✝ - kd (F.sp p)) ((F.a p) v✝)
  --> ⊢ F.Gd (k✝ - kd (F.sp p)) ((F.a p) (r • v✝))
  | smul r _ x => rw [map_smul]; /-> ⊢ F.Gd (k✝ - kd (F.sp p)) (r • (F.a p) v✝) -/ exact x.smul r
  | @cr q k v hq g x =>
    --> q : ℕ;  hq : q ∈ range F.n;  x : F.Gd (k - kd (F.sp p)) ((F.a p) v)
    --> ⊢ F.Gd (k + kd (F.sp q) - kd (F.sp p)) ((F.a p) ((F.c q) v))
    rw [F.h.ac p hp q hq, sub_eq_add_neg (_ • _), ← neg_one_smul ℝ (F.c q _)]
    --> ⊢ F.Gd (k + kd (F.sp q) - kd (F.sp p)) (kd p q • v + -1 • (F.c q) ((F.a p) v))
    refine .add ?_ (.smul _ (by rw [add_sub_right_comm]; /-> ⊢ F.Gd (k - kd (F.sp p) + kd (F.sp q)) ((F.c q) ((F.a p) v)) -/ exact x.cr hq))
    --> ⊢ F.Gd (k + kd (F.sp q) - kd (F.sp p)) (kd p q • v)
    by_cases e : p = q
    --> e : p = q
    · rw [e, add_sub_cancel_right]; /-> ⊢ F.Gd k (kd q q • v) -/ exact g.smul _
    --> e : ¬p = q
    · rw [kd_ne e, zero_smul]; /-> ⊢ F.Gd (k + kd (F.sp q) - kd (F.sp p)) 0 -/ exact .zero _
theorem Gd.base (g : F.Gd k v) (l : k ≤ 0) : ⟪F.Ω, v⟫ • F.Ω = v ∧ (k ≠ 0 → v = 0) := by
  induction g with
  --> l : 0 ≤ 0  ⊢ ⟪F.Ω, F.Ω⟫ • F.Ω = F.Ω ∧ (0 ≠ 0 → F.Ω = 0)
  | vac => rw [F.o]; /-> ⊢ 1 • F.Ω = F.Ω ∧ (0 ≠ 0 → F.Ω = 0) -/ simp
  --> l : k✝ ≤ 0  ⊢ ⟪F.Ω, 0⟫ • F.Ω = 0 ∧ (k✝ ≠ 0 → 0 = 0)
  | zero => simp
  --> a✝¹ : F.Gd k✝ u✝;  a✝ : F.Gd k✝ v✝;  x : k✝ ≤ 0 → ⟪F.Ω, u✝⟫ • F.Ω = u✝ ∧ (k✝ ≠ 0 → u✝ = 0)
  --> y : k✝ ≤ 0 → ⟪F.Ω, v✝⟫ • F.Ω = v✝ ∧ (k✝ ≠ 0 → v✝ = 0);  l : k✝ ≤ 0
  --> ⊢ ⟪F.Ω, u✝ + v✝⟫ • F.Ω = u✝ + v✝ ∧ (k✝ ≠ 0 → u✝ + v✝ = 0)
  | add _ _ x y => exact ⟨by rw [inner_add_right, add_smul, (x l).1, (y l).1], fun h => by simp [(x l).2 h, (y l).2 h]⟩
  --> r : ℝ;  a✝ : F.Gd k✝ v✝;  x : k✝ ≤ 0 → ⟪F.Ω, v✝⟫ • F.Ω = v✝ ∧ (k✝ ≠ 0 → v✝ = 0);  l : k✝ ≤ 0
  --> ⊢ ⟪F.Ω, r • v✝⟫ • F.Ω = r • v✝ ∧ (k✝ ≠ 0 → r • v✝ = 0)
  | smul r _ x => exact ⟨by rw [real_inner_smul_right, mul_smul, (x l).1], fun h => by simp [(x l).2 h]⟩
  | @cr q k v hq g x =>
    --> q : ℕ;  hq : q ∈ range F.n;  x : k ≤ 0 → ⟪F.Ω, v⟫ • F.Ω = v ∧ (k ≠ 0 → v = 0)
    --> l : k + kd (F.sp q) ≤ 0  ⊢ ⟪F.Ω, (F.c q) v⟫ • F.Ω = (F.c q) v ∧ (k + kd (F.sp q) ≠ 0 → (F.c q) v = 0)
    have e (s) : k s + kd (F.sp q) s ≤ 0 := l s
    rw [(x fun s => show k s ≤ 0 by have := e s; unfold kd at this; split_ifs at this <;> linarith).2 fun h => by have := e (F.sp q); norm_num [h, kd_self] at this]; /-> ⊢ ⟪F.Ω, (F.c q) 0⟫ • F.Ω = (F.c q) 0 ∧ (k + kd (F.sp q) ≠ 0 → (F.c q) 0 = 0) -/ simp
variable (F)
def S (s : ℕ) : Finset ℕ := (range F.n).filter (F.sp · = s)
theorem num (g : F.Gd k v) (s) : ∑ p ∈ F.S s, F.c p (F.a p v) = k s • v := by
  induction g with
  --> ⊢ ∑ p ∈ F.S s, (F.c p) ((F.a p) F.Ω) = 0 s • F.Ω
  | vac => simp [F.z]
  --> ⊢ ∑ p ∈ F.S s, (F.c p) ((F.a p) 0) = k✝ s • 0
  | zero => simp
  --> a✝¹ : F.Gd k✝ u✝;  a✝ : F.Gd k✝ v✝;  x : ∑ p ∈ F.S s, (F.c p) ((F.a p) u✝) = k✝ s • u✝
  --> y : ∑ p ∈ F.S s, (F.c p) ((F.a p) v✝) = k✝ s • v✝
  --> ⊢ ∑ p ∈ F.S s, (F.c p) ((F.a p) (u✝ + v✝)) = k✝ s • (u✝ + v✝)
  | add _ _ x y => simp [sum_add_distrib, x, y]
  --> r : ℝ;  a✝ : F.Gd k✝ v✝;  x : ∑ p ∈ F.S s, (F.c p) ((F.a p) v✝) = k✝ s • v✝
  --> ⊢ ∑ p ∈ F.S s, (F.c p) ((F.a p) (r • v✝)) = k✝ s • r • v✝
  | smul r _ x => simp only [map_smul, ← smul_sum, x]; /-> ⊢ r • k✝ s • v✝ = k✝ s • r • v✝ -/ exact smul_comm ..
  | @cr q k v hq g x =>
    --> q : ℕ;  hq : q ∈ range F.n;  x : ∑ p ∈ F.S s, (F.c p) ((F.a p) v) = k s • v
    --> ⊢ ∑ p ∈ F.S s, (F.c p) ((F.a p) ((F.c q) v)) = (k + kd (F.sp q)) s • (F.c q) v
    trans ∑ p ∈ F.S s, (F.c q (F.c p (F.a p v)) + kd p q • F.c p v)
    --> ⊢ ∑ p ∈ F.S s, (F.c p) ((F.a p) ((F.c q) v)) = ∑ p ∈ F.S s, ((F.c q) ((F.c p) ((F.a p) v)) + kd p q • (F.c p) v)
    · sc p; rw [F.h.ac p (mem_filter.1 hp).1 q hq, map_sub, F.h.cc p q, map_smul]; /-> p : ℕ;  hp : p ∈ F.S s  ⊢ kd p q • (F.c p) v - -(F.c q) ((F.c p) ((F.a p) v)) = (F.c q) ((F.c p) ((F.a p) v)) + kd p q • (F.c p) v -/ abel
    --> ⊢ ∑ p ∈ F.S s, ((F.c q) ((F.c p) ((F.a p) v)) + kd p q • (F.c p) v) = (k + kd (F.sp q)) s • (F.c q) v
    rw [sum_add_distrib, ← map_sum, x]; /-> ⊢ (F.c q) (k s • v) + ∑ x ∈ F.S s, kd x q • (F.c x) v = (k + kd (F.sp q)) s • (F.c q) v -/ simp [add_smul, kd, S, mem_range.1 hq]
def cs : {m : ℕ} → (Fin m → ℕ) → V
  | 0, _ => F.Ω
  | _ + 1, I => F.c (I 0) (cs (Fin.tail I))
theorem cs_cons (p) (I : Fin m → ℕ) : F.cs (Fin.cons p I) = F.c p (F.cs I) := by simp [cs]
def P (σ : Fin m → ℕ) : Finset (Fin m → ℕ) := Fintype.piFinset fun i => F.S (σ i)
theorem mem_P {σ I : Fin m → ℕ} : I ∈ F.P σ ↔ ∀ i, I i ∈ F.S (σ i) := Fintype.mem_piFinset
theorem of_P {σ I : Fin m → ℕ} (h : I ∈ F.P σ) (i) : I i ∈ range F.n ∧ F.sp (I i) = σ i := mem_filter.1 (F.mem_P.1 h i)
theorem complete (σ : Fin m → ℕ) : ∃ κ : ℝ, 0 < κ ∧ ∀ v, F.Gd (∑ i, kd (σ i)) v → ∑ I ∈ F.P σ, ⟪F.cs I, v⟫ • F.cs I = κ • v := by
  induction m with
  --> σ : Fin 0 → ℕ
  | zero => exact ⟨1, one_pos, fun v g => by simpa [cs, P] using (g.base (by simp)).1⟩
  | succ m ih =>
    --> ih : ∀ (σ : Fin m → ℕ), ∃ κ, 0 < κ ∧ ∀ (v : V), F.Gd (∑ i, kd (σ i)) v → ∑ I ∈ F.P σ, ⟪F.cs I, v⟫ • F.cs I = κ • v
    --> σ : Fin (m + 1) → ℕ
    obtain ⟨κ, k0, h⟩ := ih fun i => σ i.succ
    --> κ : ℝ;  k0 : 0 < κ
    --> h : ∀ (v : V), F.Gd (∑ i, kd (σ i.succ)) v → ∑ I ∈ F.P fun i => σ i.succ, ⟪F.cs I, v⟫ • F.cs I = κ • v
    refine ⟨κ * (∑ i, kd (σ i)) (σ 0), mul_pos k0 ?_, fun v g => ?_⟩
    --> ⊢ 0 < (∑ i, kd (σ i)) (σ 0)
    · rw [Finset.sum_apply]; /-> ⊢ 0 < ∑ c, kd (σ c) (σ 0) -/ exact sum_pos' (fun _ _ => by unfold kd; positivity) ⟨0, mem_univ _, by simp [kd_self]⟩
    --> v : V;  g : F.Gd (∑ i, kd (σ i)) v
    --> ⊢ ∑ I ∈ F.P σ, ⟪F.cs I, v⟫ • F.cs I = (κ * (∑ i, kd (σ i)) (σ 0)) • v
    rw [← sum_equiv (Fin.consEquiv fun _ => ℕ) (s := F.S (σ 0) ×ˢ F.P fun i => σ i.succ) (t := F.P σ) (by simp [mem_P, Fin.forall_fin_succ]) fun _ _ => rfl, sum_product, mul_smul, ← F.num g, smul_sum]; sc p
    --> p : ℕ;  hp : p ∈ F.S (σ 0)
    --> ⊢ ∑ y ∈ F.P fun i => σ i.succ, ⟪F.cs ((Fin.consEquiv fun x => ℕ) (p, y)), v⟫ • F.cs ((Fin.consEquiv fun x => ℕ) (p, y)) = κ • (F.c p) ((F.a p) v)
    have := g.an (mem_filter.1 hp).1; rw [(mem_filter.1 hp).2, Fin.sum_univ_succ, add_sub_cancel_left] at this
    --> this : F.Gd (∑ i, kd (σ i.succ)) ((F.a p) v)
    rw [← map_smul, ← h _ this]; /-> ⊢ … = (F.c p) (∑ I ∈ F.P fun i => σ i.succ, ⟪F.cs I, (F.a p) v⟫ • F.cs I) -/ simp [Fin.consEquiv, cs_cons, F.h.adj]
attribute [irreducible] P
theorem ex (I : Fin m → ℕ) (i p q) : F.c q (F.cs (update I i p)) = -F.c p (F.cs (update I i q)) := by
  induction I using Fin.consInduction
  --> i : Fin 0  ⊢ (F.c q) (F.cs (update Fin.elim0 i p)) = -(F.c p) (F.cs (update Fin.elim0 i q))
  · exact i.elim0
  --> x✝ : Fin n✝ → ℕ
  --> a✝ : ∀ (i : Fin n✝), (F.c q) (F.cs (update x✝ i p)) = -(F.c p) (F.cs (update x✝ i q))
  --> i : Fin (n✝ + 1)
  --> ⊢ (F.c q) (F.cs (update (Fin.cons x₀✝ x✝) i p)) = -(F.c p) (F.cs (update (Fin.cons x₀✝ x✝) i q))
  rename_i r I ih; cases i using Fin.cases
  --> r : ℕ;  I : Fin n✝ → ℕ
  --> ih : ∀ (i : Fin n✝), (F.c q) (F.cs (update I i p)) = -(F.c p) (F.cs (update I i q))
  --> ⊢ (F.c q) (F.cs (update (Fin.cons r I) 0 p)) = -(F.c p) (F.cs (update (Fin.cons r I) 0 q))
  · simp only [Fin.update_cons_zero, cs_cons]; /-> ⊢ (F.c q) ((F.c p) (F.cs I)) = -(F.c p) ((F.c q) (F.cs I)) -/ exact F.h.cc ..
  --> r : ℕ;  I : Fin n✝ → ℕ
  --> ih : ∀ (i : Fin n✝), (F.c q) (F.cs (update I i p)) = -(F.c p) (F.cs (update I i q));  i✝ : Fin n✝
  --> ⊢ (F.c q) (F.cs (update (Fin.cons r I) i✝.succ p)) = -(F.c p) (F.cs (update (Fin.cons r I) i✝.succ q))
  · simp only [← Fin.cons_update, cs_cons]; /-> ⊢ (F.c q) ((F.c r) (F.cs (update I i✝ p))) = -(F.c p) ((F.c r) (F.cs (update I i✝ q))) -/ rw [F.h.cc q, ih, F.h.cc p, map_neg]
theorem cs_swap (I : Fin m → ℕ) {i j} (h : i ≠ j) : F.cs (I ∘ Equiv.swap i j) = -F.cs I := by
  suffices ∀ p q, F.cs (update (update I j p) i q) = -F.cs (update (update I j q) i p) by rw [Equiv.comp_swap_eq_update, this]; /-> this : ∀ (p q : ℕ), F.cs (update (update I j p) i q) = -F.cs (update (update I j q) i p)  ⊢ -F.cs (update (update I j (I j)) i (I i)) = -F.cs I -/ simp
  intro p q; induction I using Fin.consInduction
  --> p q : ℕ;  i j : Fin 0
  --> ⊢ F.cs (update (update Fin.elim0 j p) i q) = -F.cs (update (update Fin.elim0 j q) i p)
  · exact i.elim0
  --> p q : ℕ;  x✝ : Fin n✝ → ℕ
  --> a✝ : ∀ {i j : Fin n✝}, i ≠ j → F.cs (update (update x✝ j p) i q) = -F.cs (update (update x✝ j q) i p)
  --> i j : Fin (n✝ + 1)
  --> ⊢ F.cs (update (update (Fin.cons x₀✝ x✝) j p) i q) = -F.cs (update (update (Fin.cons x₀✝ x✝) j q) i p)
  rename_i r I ih; cases i using Fin.cases <;> cases j using Fin.cases <;> simp only [Fin.update_cons_zero, ← Fin.cons_update, cs_cons]
  --> r : ℕ;  I : Fin n✝ → ℕ
  --> ih : ∀ {i j : Fin n✝}, i ≠ j → F.cs (update (update I j p) i q) = -F.cs (update (update I j q) i p)
  --> h : 0 ≠ 0  ⊢ (F.c q) (F.cs I) = -(F.c p) (F.cs I)
  · exact (h rfl).elim
  --> r : ℕ;  I : Fin n✝ → ℕ
  --> ih : ∀ {i j : Fin n✝}, i ≠ j → F.cs (update (update I j p) i q) = -F.cs (update (update I j q) i p)
  --> i✝ : Fin n✝;  h : 0 ≠ i✝.succ  ⊢ (F.c q) (F.cs (update I i✝ p)) = -(F.c p) (F.cs (update I i✝ q))
  · exact F.ex ..
  --> r : ℕ;  I : Fin n✝ → ℕ
  --> ih : ∀ {i j : Fin n✝}, i ≠ j → F.cs (update (update I j p) i q) = -F.cs (update (update I j q) i p)
  --> i✝ : Fin n✝;  h : i✝.succ ≠ 0  ⊢ (F.c p) (F.cs (update I i✝ q)) = -(F.c q) (F.cs (update I i✝ p))
  · exact F.ex ..
  --> r : ℕ;  I : Fin n✝ → ℕ
  --> ih : ∀ {i j : Fin n✝}, i ≠ j → F.cs (update (update I j p) i q) = -F.cs (update (update I j q) i p)
  --> i✝¹ i✝ : Fin n✝;  h : i✝¹.succ ≠ i✝.succ
  --> ⊢ (F.c r) (F.cs (update (update I i✝ p) i✝¹ q)) = -(F.c r) (F.cs (update (update I i✝ q) i✝¹ p))
  · rw [ih fun e => h (congrArg _ e), map_neg]
theorem K1 (I : Fin m → ℕ) (h : ∀ i, I i ∈ range F.n) (hp : p ∈ range F.n) (q) : F.c q (F.a p (F.cs I)) = ∑ i, kd (I i) p • F.cs (update I i q) := by
  induction I using Fin.consInduction
  --> h : ∀ (i : Fin 0), i.elim0 ∈ range F.n
  --> ⊢ (F.c q) ((F.a p) (F.cs Fin.elim0)) = ∑ i, kd i.elim0 p • F.cs (update Fin.elim0 i q)
  · simp [cs, F.z]
  --> x✝ : Fin n✝ → ℕ
  --> a✝ : (∀ (i : Fin n✝), x✝ i ∈ range F.n) → (F.c q) ((F.a p) (F.cs x✝)) = ∑ i, kd (x✝ i) p • F.cs (update x✝ i q)
  --> h : ∀ (i : Fin (n✝ + 1)), Fin.cons x₀✝ x✝ i ∈ range F.n
  --> ⊢ (F.c q) ((F.a p) (F.cs (Fin.cons x₀✝ x✝))) = ∑ i, kd (Fin.cons x₀✝ x✝ i) p • F.cs (update (Fin.cons x₀✝ x✝) i q)
  rename_i r I ih; rw [cs_cons, F.h.ac p hp r (h 0), map_sub, F.h.cc q r, ih fun i => h i.succ]
  --> r : ℕ;  I : Fin n✝ → ℕ
  --> ih : (∀ (i : Fin n✝), I i ∈ range F.n) → (F.c q) ((F.a p) (F.cs I)) = ∑ i, kd (I i) p • F.cs (update I i q)
  --> h : ∀ (i : Fin (n✝ + 1)), Fin.cons r I i ∈ range F.n
  --> ⊢ (F.c q) (kd p r • F.cs I) - -(F.c r) (∑ i, kd (I i) p • F.cs (update I i q)) = ∑ i, kd (Fin.cons r I i) p • F.cs (update (Fin.cons r I) i q)
  simp [Fin.sum_univ_succ, Fin.update_cons_zero, ← Fin.cons_update, cs_cons, kd_comm p]
theorem K2 (I : Fin m → ℕ) (h : ∀ i, I i ∈ range F.n) (hp : p ∈ range F.n) (hq : q ∈ range F.n) (hr : r ∈ range F.n) (s) : F.c q (F.c s (F.a r (F.a p (F.cs I)))) =
    ∑ i, ∑ j ∈ univ.erase i, kd (I i) p • kd (I j) r • F.cs (update (update I i q) j s) := by
  trans F.c s (F.a r (F.c q (F.a p (F.cs I)))) - kd q r • F.c s (F.a p (F.cs I))
  --> ⊢ … = (F.c s) ((F.a r) ((F.c q) ((F.a p) (F.cs I)))) - kd q r • (F.c s) ((F.a p) (F.cs I))
  · rw [F.h.ac r hr q hq, F.h.cc q s, kd_comm]; /-> ⊢ -(F.c s) ((F.c q) ((F.a r) ((F.a p) (F.cs I)))) = (F.c s) (kd q r • (F.a p) (F.cs I) - (F.c q) ((F.a r) ((F.a p) (F.cs I)))) - kd q r • (F.c s) ((F.a p) (F.cs I)) -/ simp
  --> ⊢ (F.c s) ((F.a r) ((F.c q) ((F.a p) (F.cs I)))) - kd q r • (F.c s) ((F.a p) (F.cs I)) = …
  simp only [F.K1 I h hp, map_sum, map_smul, smul_sum, ← sum_sub_distrib]; sc i
  --> i : Fin m;  hi : i ∈ univ
  --> ⊢ kd (I i) p • (F.c s) ((F.a r) (F.cs (update I i q))) - kd q r • kd (I i) p • F.cs (update I i s) = …
  rw [F.K1 _ (fun j => by rw [update_apply]; split_ifs; exacts [hq, h j]) hr, ← add_sum_erase _ _ hi, update_self, update_idem, smul_add, smul_comm, add_sub_cancel_left, smul_sum]
  --> ⊢ ∑ x ∈ univ.erase i, kd (I i) p • kd (update I i q x) r • F.cs (update (update I i q) x s) = …
  sc j; /-> j : Fin m;  hj : j ∈ univ.erase i  ⊢ kd (I i) p • kd (update I i q j) r • F.cs (update (update I i q) j s) = … -/ rw [update_of_ne (ne_of_mem_erase hj)]
theorem a_cs (I : Fin m → ℕ) (h : ∀ i, I i ∈ range F.n) (hp : p ∈ range F.n) (k : ∀ i, p ≠ I i) : F.a p (F.cs I) = 0 := by
  induction m with
  --> I : Fin 0 → ℕ;  h : ∀ (i : Fin 0), I i ∈ range F.n;  k : ∀ (i : Fin 0), p ≠ I i
  | zero => exact F.z p
  --> ih : ∀ (I : Fin m → ℕ), (∀ (i : Fin m), I i ∈ range F.n) → (∀ (i : Fin m), p ≠ I i) → (F.a p) (F.cs I) = 0
  --> I : Fin (m + 1) → ℕ;  h : ∀ (i : Fin (m + 1)), I i ∈ range F.n;  k : ∀ (i : Fin (m + 1)), p ≠ I i
  | succ m ih => rw [cs, F.h.ne hp (h 0) (k 0), ih (Fin.tail I) (fun _ => h _) fun _ => k _]; /-> ⊢ -(F.c (I 0)) 0 = 0 -/ simp
theorem ref (I : Fin m → ℕ) (h : ∀ i, I i ∈ range F.n) (k : Injective I) : ⟪F.cs I, F.cs I⟫ = 1 ∧ F.Gd (∑ i, kd (F.sp (I i))) (F.cs I) := by
  induction m with
  --> I : Fin 0 → ℕ;  h : ∀ (i : Fin 0), I i ∈ range F.n
  | zero => exact ⟨F.o, .vac⟩
  | succ m ih =>
    --> ih : ∀ (I : Fin m → ℕ), (∀ (i : Fin m), I i ∈ range F.n) → Injective I → ⟪F.cs I, F.cs I⟫ = 1 ∧ F.Gd (∑ i, kd (F.sp (I i))) (F.cs I)
    --> I : Fin (m + 1) → ℕ;  h : ∀ (i : Fin (m + 1)), I i ∈ range F.n
    obtain ⟨x, y⟩ := ih (Fin.tail I) (fun _ => h _) (k.comp (Fin.succ_injective _))
    --> x : ⟪F.cs (Fin.tail I), F.cs (Fin.tail I)⟫ = 1
    --> y : F.Gd (∑ i, kd (F.sp (Fin.tail I i))) (F.cs (Fin.tail I))
    rw [cs, F.h.one (h 0) (h 0), x, F.a_cs (Fin.tail I) (fun _ => h _) (h 0) fun i => k.ne (Fin.succ_ne_zero i).symm, Fin.sum_univ_succ, add_comm (kd _)]
    --> ⊢ kd (I 0) (I 0) * 1 - ⟪0, 0⟫ = 1 ∧ F.Gd (∑ i, kd (F.sp (I i.succ)) + kd (F.sp (I 0))) ((F.c (I 0)) (F.cs (Fin.tail I)))
    exact ⟨by simp [kd_self], y.cr (h 0)⟩
variable {σ I : Fin m → ℕ}
theorem upd {i} (h : I ∈ F.P σ) (k : q ∈ F.S (σ i)) : update I i q ∈ F.P σ := F.mem_P.2 fun j => by
  --> ⊢ update I i q j ∈ F.S (σ j)
  rw [update_apply]; split_ifs with e; /-> e : j = i  ⊢ q ∈ F.S (σ j) -/ exacts [e ▸ k, F.mem_P.1 h j]
theorem red (f : (Fin m → ℕ) → ℝ) (A : Fin m → Prop) [DecidablePred A] (a) (n : ¬A a) : ∑ J ∈ F.P σ, (f J * ∏ i, if i = a ∨ A i then 1 else kd (I i) (J i)) =
    ∑ q ∈ F.S (σ a), ∑ J ∈ F.P σ, f J * ∏ i, if A i then 1 else kd (update I a q i) (J i) := by
  rw [sum_comm]; sc J; rw [sum_eq_single_of_mem (J a) (F.mem_P.1 hJ a) fun q _ e => by rw [prod_eq_zero (mem_univ a) (by simp [n, kd_ne e]), mul_zero]]
  --> J : Fin m → ℕ;  hJ : J ∈ F.P σ
  --> ⊢ (f J * …) = f J * ∏ i, if A i then 1 else kd (update I a (J a) i) (J i)
  congr 1; refine prod_congr rfl fun i _ => ?_; /-> i : Fin m;  x✝ : i ∈ univ  ⊢ (if i = a ∨ A i then 1 else kd (I i) (J i)) = if A i then 1 else kd (update I a (J a) i) (J i) -/ by_cases e : i = a <;> simp [e, kd_self]
theorem red1 (h : I ∈ F.P σ) (f : (Fin m → ℕ) → ℝ) (a) : ∑ J ∈ F.P σ, (f J * ∏ i, if i = a then 1 else kd (I i) (J i)) = ∑ q ∈ F.S (σ a), f (update I a q) := by
  have := F.red (σ := σ) (I := I) f (fun _ => False) a id; simp only [or_false, if_false] at this; rw [this]; sc q
  --> this : (∑ x ∈ F.P σ, f x * ∏ x_1, if x_1 = a then 1 else kd (I x_1) (x x_1)) = ∑ x ∈ F.S (σ a), ∑ x_1 ∈ F.P σ, f x_1 * ∏ x_2, kd (update I a x x_2) (x_1 x_2)
  --> q : ℕ;  hq : q ∈ F.S (σ a)
  --> ⊢ ∑ x ∈ F.P σ, f x * ∏ x_1, kd (update I a q x_1) (x x_1) = f (update I a q)
  simp [kd, prod_boole, ← funext_iff, F.upd h hq]
theorem ins (h : I ∈ F.P σ) (a) (g : ℕ → ℝ) : ∑ q ∈ F.S (σ a), g q = ∑ q ∈ range F.n, kd (F.sp (I a)) (F.sp q) * g q := by
  rw [S, sum_filter, (F.of_P h a).2]; /-> ⊢ (∑ a_1 ∈ range F.n, if F.sp a_1 = σ a then g a_1 else 0) = ∑ q ∈ range F.n, kd (σ a) (F.sp q) * g q -/ simp [kd, eq_comm]
variable {Ψ : V} {κ : ℝ} (hC : ∑ I ∈ F.P σ, ⟪F.cs I, Ψ⟫ • F.cs I = κ • Ψ)
include hC
theorem one (h : ℕ → ℕ → ℝ) : ∑ a, ∑ I ∈ F.P σ, ∑ J ∈ F.P σ, (⟪F.cs I, Ψ⟫ * ⟪F.cs J, Ψ⟫ * h (I a) (J a) * ∏ i, if i = a then 1 else kd (I i) (J i)) =
    κ * ∑ p ∈ range F.n, ∑ q ∈ range F.n, kd (F.sp p) (F.sp q) * h p q * G1 F.a Ψ p q := by
  trans ∑ a, ∑ I ∈ F.P σ, ∑ p ∈ range F.n, ∑ q ∈ range F.n, kd (I a) p * (kd (F.sp p) (F.sp q) * (⟪F.cs I, Ψ⟫ * ⟪F.cs (update I a q), Ψ⟫ * h p q))
  --> ⊢ … = ∑ a, ∑ I ∈ F.P σ, ∑ p ∈ range F.n, ∑ q ∈ range F.n, kd (I a) p * (kd (F.sp p) (F.sp q) * (⟪F.cs I, Ψ⟫ * ⟪F.cs (update I a q), Ψ⟫ * h p q))
  · sc a I; /-> a : Fin m;  ha : a ∈ univ;  I : Fin m → ℕ;  hI : I ∈ F.P σ  ⊢ (∑ J ∈ F.P σ, …) = … -/ simp only [F.red1 hI, F.ins hI, ← mul_sum, sum_kd (F.of_P hI a).1, update_self]
  --> ⊢ ∑ a, ∑ I ∈ F.P σ, ∑ p ∈ range F.n, ∑ q ∈ range F.n, kd (I a) p * (kd (F.sp p) (F.sp q) * (⟪F.cs I, Ψ⟫ * ⟪F.cs (update I a q), Ψ⟫ * h p q)) = …
  rw [sum_22]; simp only [mul_sum]; sc p q
  --> p : ℕ;  hp : p < F.n;  q : ℕ;  hq : q < F.n
  --> ⊢ ∑ a, ∑ b ∈ F.P σ, kd (b a) p * (kd (F.sp p) (F.sp q) * (⟪F.cs b, Ψ⟫ * ⟪F.cs (update b a q), Ψ⟫ * h p q)) = κ * (kd (F.sp p) (F.sp q) * h p q * G1 F.a Ψ p q)
  rw [mul_left_comm κ, G1, ← F.h.adj, ← real_inner_smul_left, ← map_smul, ← map_smul, ← hC, sum_comm]; simp only [map_sum, map_smul, sum_inner, mul_sum]; sc I
  --> I : Fin m → ℕ;  hI : I ∈ F.P σ
  --> ⊢ ∑ x, kd (I x) p * (kd (F.sp p) (F.sp q) * (⟪F.cs I, Ψ⟫ * ⟪F.cs (update I x q), Ψ⟫ * h p q)) = kd (F.sp p) (F.sp q) * h p q * ⟪⟪F.cs I, Ψ⟫ • (F.c q) ((F.a p) (F.cs I)), Ψ⟫
  simp only [F.K1 I (fun i => (F.of_P hI i).1) (mem_range.2 hp), sum_inner, real_inner_smul_left, mul_sum]; /-> ⊢ … = ∑ i, kd (F.sp p) (F.sp q) * h p q * (⟪F.cs I, Ψ⟫ * (kd (I i) p * ⟪F.cs (update I i q), Ψ⟫)) -/ sring
theorem two (h : ℕ → ℕ → ℕ → ℕ → ℝ) : ∑ a, ∑ b ∈ univ.erase a, ∑ I ∈ F.P σ, ∑ J ∈ F.P σ, (⟪F.cs I, Ψ⟫ * ⟪F.cs J, Ψ⟫ * h (I a) (J a) (I b) (J b) * ∏ i, if i = a ∨ i = b then 1 else kd (I i) (J i)) =
    κ * ∑ p ∈ range F.n, ∑ q ∈ range F.n, ∑ r ∈ range F.n, ∑ s ∈ range F.n, kd (F.sp p) (F.sp q) * kd (F.sp r) (F.sp s) * h p q r s * G2 F.a Ψ r p s q := by
  trans ∑ a, ∑ b ∈ univ.erase a, ∑ I ∈ F.P σ, ∑ p ∈ range F.n, ∑ q ∈ range F.n, ∑ r ∈ range F.n, ∑ s ∈ range F.n,
    kd (I a) p * (kd (F.sp p) (F.sp q) * (kd (I b) r * (kd (F.sp r) (F.sp s) * (⟪F.cs I, Ψ⟫ * ⟪F.cs (update (update I a q) b s), Ψ⟫ * h p q r s))))
  --> ⊢ … = ∑ a, ∑ b ∈ univ.erase a, ∑ I ∈ F.P σ, ∑ p ∈ range F.n, ∑ q ∈ range F.n, ∑ r ∈ range F.n, ∑ s ∈ range F.n, kd (I a) p * (kd (F.sp p) (F.sp q) * (kd (I b) r * (kd (F.sp r) (F.sp s) * (⟪F.cs I, Ψ⟫ * ⟪F.cs (update (update I a q) b s), Ψ⟫ * h p q r s))))
  · sc a b I; have ab := (ne_of_mem_erase hb).symm
    --> a : Fin m;  ha : a ∈ univ;  b : Fin m;  hb : b ∈ univ.erase a;  I : Fin m → ℕ;  hI : I ∈ F.P σ
    --> ab : a ≠ b  ⊢ (∑ J ∈ F.P σ, …) = …
    rw [F.red _ (· = b) a ab, sum_congr rfl fun q hq => F.red1 (F.upd hI hq) _ b]
    --> ⊢ ∑ q ∈ F.S (σ a), ∑ q_1 ∈ F.S (σ b), ⟪F.cs I, Ψ⟫ * ⟪F.cs (update (update I a q) b q_1), Ψ⟫ * h (I a) (update (update I a q) b q_1 a) (I b) (update (update I a q) b q_1 b) = …
    simp only [F.ins hI, ← mul_sum, sum_kd (F.of_P hI _).1, update_self, update_of_ne ab]
  --> ⊢ ∑ a, ∑ b ∈ univ.erase a, ∑ I ∈ F.P σ, ∑ p ∈ range F.n, ∑ q ∈ range F.n, ∑ r ∈ range F.n, ∑ s ∈ range F.n, kd (I a) p * (kd (F.sp p) (F.sp q) * (kd (I b) r * (kd (F.sp r) (F.sp s) * (⟪F.cs I, Ψ⟫ * ⟪F.cs (update (update I a q) b s), Ψ⟫ * h p q r s)))) = …
  simp only [sum_comm (s := F.P σ) (t := range F.n), fun s : Finset (Fin m) => fun f : _ → _ → ℝ => sum_comm (s := s) (t := range F.n) (f := f), mul_sum]; sc p q r s
  --> p : ℕ;  hp : p < F.n;  q : ℕ;  hq : q < F.n;  r : ℕ;  hr : r < F.n;  s : ℕ;  hs : s < F.n
  --> ⊢ ∑ x, ∑ x_1 ∈ univ.erase x, ∑ x_2 ∈ F.P σ, kd (x_2 x) p * (kd (F.sp p) (F.sp q) * (kd (x_2 x_1) r * (kd (F.sp r) (F.sp s) * (⟪F.cs x_2, Ψ⟫ * ⟪F.cs (update (update x_2 x q) x_1 s), Ψ⟫ * h p q r s)))) = κ * (… * G2 F.a Ψ r p s q)
  rw [mul_left_comm κ, G2, ← F.h.adj, ← F.h.adj, ← real_inner_smul_left]; simp only [← map_smul]; rw [← hC]
  --> ⊢ … = … * ⟪(F.c q) ((F.c s) ((F.a r) ((F.a p) (∑ I ∈ F.P σ, ⟪F.cs I, Ψ⟫ • F.cs I)))), Ψ⟫
  simp only [map_sum, map_smul, sum_inner, mul_sum, sum_comm (t := F.P σ)]; sc I
  --> I : Fin m → ℕ;  hI : I ∈ F.P σ
  --> ⊢ ∑ x, ∑ x_1 ∈ univ.erase x, kd (I x) p * (kd (F.sp p) (F.sp q) * (kd (I x_1) r * (kd (F.sp r) (F.sp s) * (⟪F.cs I, Ψ⟫ * ⟪F.cs (update (update I x q) x_1 s), Ψ⟫ * h p q r s)))) = … * ⟪⟪F.cs I, Ψ⟫ • (F.c q) ((F.c s) ((F.a r) ((F.a p) (F.cs I)))), Ψ⟫
  simp only [F.K2 I (fun i => (F.of_P hI i).1) (mem_range.2 hp) (mem_range.2 hq) (mem_range.2 hr), sum_inner, real_inner_smul_left, mul_sum]; /-> ⊢ … = ∑ x, ∑ i ∈ univ.erase x, … * (⟪F.cs I, Ψ⟫ * (kd (I x) p * (kd (I i) r * ⟪F.cs (update (update I x q) i s), Ψ⟫))) -/ sring
end Vac
end

end
/-! ## Wick -/
section
open Finset Numerics
open scoped RealInnerProductSpace
noncomputable section
variable {V : Type*} [SeminormedAddCommGroup V] [InnerProductSpace ℝ V]
theorem CAR.up {t : Finset ℕ} {b d : ℕ → V →ₗ[ℝ] V} (h : CAR t b d) {q} (hq : q ∈ t) (v w : ℕ → V) (k l : ℝ) (e : ∀ p ∈ t, b q (v p) = -w p) (f : ∑ p ∈ t, d p (w p) = k • v q) (g : l * (1 + k) = 1) :
    b q (l • ∑ p ∈ t, d p (v p)) = v q := by
  rw [map_smul, map_sum, sum_congr rfl fun p hp => by rw [h.ac q hq p hp, e p hp, map_neg, sub_neg_eq_add], sum_add_distrib, f]
  --> ⊢ l • (∑ x ∈ t, kd q x • v x + k • v q) = v q
  simp only [kd, ite_smul, one_smul, zero_smul, sum_ite_eq, hq, if_true]; /-> ⊢ l • (v q + k • v q) = v q -/ linear_combination (norm := module) g • v q
set_option maxHeartbeats 2000000 in
/-- The density matrices of a quasi-particle vacuum plus a four-particle excitation. -/
theorem CAR.wick {t : Finset ℕ} {b d : ℕ → V →ₗ[ℝ] V} (h : CAR t b d) {Φ : V} (z : ∀ p ∈ t, b p Φ = 0) (o : ⟪Φ, Φ⟫ = 1) {W B2 : ℕ → ℕ → ℕ → ℕ → ℝ} {B1 : ℕ → ℕ → ℝ} {N : ℝ}
    (w1 : ∀ x y u v, W x y u v = -W y x u v) (w2 : ∀ x y u v, W u x y v = -W u y x v) (w3 : ∀ x y u v, W u v x y = -W u v y x)
    (h2 : ∀ p q r s, B2 p q r s = (∑ u ∈ t, ∑ v ∈ t, W p q u v * W r s u v) / 2) (h1 : ∀ p q, B1 p q = (∑ r ∈ t, B2 p r q r) / 3) (h0 : N = 1 + (∑ p ∈ t, B1 p p) / 4)
    {Ψ} (hΨ : Ψ = Φ + (4⁻¹ : ℝ) • ∑ p ∈ t, d p ((3⁻¹ : ℝ) • ∑ q ∈ t, d q ((2⁻¹ : ℝ) • ∑ r ∈ t, d r (∑ s ∈ t, d s (W p q r s • Φ)))))
    (oc : ℕ → ℕ) (a : ℕ → V →ₗ[ℝ] V) (ha : ∀ p ∈ t, (oc p = 0 ∧ a p = b p) ∨ (oc p = 1 ∧ a p = d p)) {g D : ℕ → ℕ → ℝ}
    (hg : ∀ p q, g p q = if oc p = 1 ∧ oc q = 1 then kd p q else 0) (hD : ∀ p q, D p q = if oc p = oc q then if oc p = 0 then B1 p q else -B1 p q else 0) :
    ⟪Ψ, Ψ⟫ = N ∧ (∀ p ∈ t, ∀ q ∈ t, G1 a Ψ p q = N * g p q + D p q) ∧ ∀ p ∈ t, ∀ q ∈ t, ∀ r ∈ t, ∀ s ∈ t, G2 a Ψ r p s q =
      g p q * (N * g r s + D r s) + D p q * g r s - g p s * (N * g r q + D r q) - D p s * g r q +
      if oc p = oc q then if oc r = oc s then if oc p = oc r then B2 p r q s else -B2 p s q r else 0 else if oc r = oc s then 0 else if oc p = oc r then W p q r s else -B2 p q r s := by
  obtain ⟨P1, e1⟩ : ∃ P : ℕ → ℕ → ℕ → V, ∀ p q r, P p q r = ∑ s ∈ t, d s (W p q r s • Φ) := ⟨_, fun _ _ _ => rfl⟩
  obtain ⟨P2, e2⟩ : ∃ P : ℕ → ℕ → V, ∀ p q, P p q = (2⁻¹ : ℝ) • ∑ r ∈ t, d r (P1 p q r) := ⟨_, fun _ _ => rfl⟩
  obtain ⟨P3, e3⟩ : ∃ P : ℕ → V, ∀ p, P p = (3⁻¹ : ℝ) • ∑ q ∈ t, d q (P2 p q) := ⟨_, fun _ => rfl⟩
  simp only [← e1, ← e2, ← e3] at hΨ
  --> hΨ : Ψ = Φ + 4⁻¹ • ∑ x ∈ t, (d x) (P3 x)
  have b1 (s) (hs : s ∈ t) (p q r) : b s (P1 p q r) = W p q r s • Φ := by simp +contextual [e1, h.ac s hs, z s hs, kd, hs]
  have b2 (r) (hr : r ∈ t) (p q) : b r (P2 p q) = P1 p q r := by
    rw [e2]; /-> ⊢ (b r) (2⁻¹ • ∑ r ∈ t, (d r) (P1 p q r)) = P1 p q r -/ exact h.up hr _ (fun s => W p q r s • Φ) 1 _ (fun s _ => by rw [b1 r hr, w3, neg_smul]) (by rw [one_smul, e1]) (by norm_num)
  have b3 (q) (hq : q ∈ t) (p) : b q (P3 p) = P2 p q := by
    rw [e3]; /-> ⊢ (b q) (3⁻¹ • ∑ q ∈ t, (d q) (P2 p q)) = P2 p q -/ exact h.up hq _ (P1 p q) 2 _ (fun s _ => by simp [b2 q hq, e1, w2 s q]) (by simp [e2]) (by norm_num)
  have b4 (p) (hp : p ∈ t) : b p Ψ = P3 p := by
    rw [hΨ, map_add, z p hp, zero_add]; /-> ⊢ (b p) (4⁻¹ • ∑ x ∈ t, (d x) (P3 x)) = P3 p -/ exact h.up hp _ (P2 p) 3 _ (fun s _ => by simp [b3 p hp, e2, e1, w1 s p]) (by simp [e3]) (by norm_num)
  have ad (p u v) : ⟪u, d p v⟫ = ⟪b p u, v⟫ := (h.adj' ..).symm
  have i2 (p q r s) : ⟪P2 p q, P2 r s⟫ = B2 p q r s := by
    rw [e2 p q, h2]; simp +contextual only [e1 p q, real_inner_smul_left, real_inner_smul_right, sum_inner, h.adj, b2, b1, o, div_eq_inv_mul]; congr 1; /-> ⊢ ∑ x ∈ t, ∑ x_1 ∈ t, W r s x x_1 * (W p q x x_1 * 1) = ∑ u ∈ t, ∑ v ∈ t, W p q u v * W r s u v -/ sring
  have i3 (p q) : ⟪P3 p, P3 q⟫ = B1 p q := by rw [e3 p, h1]; /-> ⊢ ⟪3⁻¹ • ∑ q ∈ t, (d q) (P2 p q), P3 q⟫ = (∑ r ∈ t, B2 p r q r) / 3 -/ simp +contextual only [real_inner_smul_left, sum_inner, h.adj, b3, i2, div_eq_inv_mul]
  have i0 : ⟪Ψ, Φ⟫ = 1 := by rw [hΨ, inner_add_left, o]; /-> ⊢ 1 + ⟪4⁻¹ • ∑ x ∈ t, (d x) (P3 x), Φ⟫ = 1 -/ simp +contextual [real_inner_smul_left, sum_inner, h.adj, z]
  have j0 := (real_inner_comm ..).trans i0
  --> j0 : ⟪Φ, Ψ⟫ = 1
  have i4 : ⟪Ψ, Ψ⟫ = N := by nth_rw 1 [hΨ]; /-> ⊢ ⟪Φ + 4⁻¹ • ∑ x ∈ t, (d x) (P3 x), Ψ⟫ = N -/ simp +contextual only [h0, inner_add_left, j0, real_inner_smul_left, sum_inner, h.adj, b4, i3, div_eq_inv_mul]
  have i5 (p q) : ⟪Φ, P2 p q⟫ = 0 := by simp +contextual [e2, real_inner_smul_right, inner_sum, ad, z]
  have i6 (p q r s) : ⟪P1 p q r, P3 s⟫ = 0 := by simp +contextual [e1, real_inner_smul_left, sum_inner, h.adj, b3, i5]
  have i7 (p q) : ⟪P2 p q, Ψ⟫ = 0 := by simp +contextual [e2, real_inner_smul_left, sum_inner, h.adj, b4, i6]
  have j6 (p q r s) := (real_inner_comm ..).trans (i6 p q r s)
  --> j6 : ∀ (p q r s : ℕ), ⟪P3 s, P1 p q r⟫ = 0
  have j7 (p q) := (real_inner_comm ..).trans (i7 p q)
  --> j7 : ∀ (p q : ℕ), ⟪Ψ, P2 p q⟫ = 0
  have s1 (x y u v) : B2 x y u v = -B2 y x u v := by simp [h2, w1 x y, neg_div]
  have s4 (x u y v) : B2 x y u v = B2 u v x y := by rw [← i2, ← i2, real_inner_comm]
  have s2 (x y u v) : B2 u v x y = -B2 u v y x := by rw [s4, s1, s4]
  have s3 (x y) : B1 x y = B1 y x := by rw [← i3, ← i3, real_inner_comm]
  have kz (x y) (h : ¬oc x = oc y) : kd x y = 0 := kd_ne fun e => h (congrArg _ e)
  refine ⟨i4, fun p hp q hq => ?_, fun p hp q hq r hr s hs => ?_⟩
  --> p : ℕ;  hp : p ∈ t;  q : ℕ;  hq : q ∈ t  ⊢ G1 a Ψ p q = N * g p q + D p q
  · rcases ha p hp with A | A <;> rcases ha q hq with B | B <;> simp only [G1, hg, hD, A, B, h.one hp hq, i4, i3] <;> simp [h.adj, ad, b4, b3, hp, hq, i7, j7, i3, s3 q p, sub_eq_add_neg, mul_comm]
  --> p : ℕ;  hp : p ∈ t;  q : ℕ;  hq : q ∈ t;  r : ℕ;  hr : r ∈ t;  s : ℕ;  hs : s ∈ t
  rcases ha p hp with A | A <;> rcases ha q hq with B | B <;> rcases ha r hr with C | C <;> rcases ha s hs with E | E <;>
    simp only [G2, hg, hD, A, B, C, E, h.adj, ad, h.ac, b4, b3, b2, b1, hp, hq, hr, hs, map_sub, map_smul, inner_sub_left, inner_sub_right, real_inner_smul_left, real_inner_smul_right,
      kz, not_false_eq_true, i2, i3, i0, j0, i4, i6, i7, j6, j7, zero_ne_one, one_ne_zero, and_false, false_and, and_self, if_true, if_false,
      w1 q p, w2 q p, w3 q p, s1 q p, s2 q p, s3 q p, kd_comm q p, w1 r p, w2 r p, w3 r p, s1 r p, s2 r p, s3 r p, kd_comm r p, w1 s p, w2 s p, w3 s p, s1 s p, s2 s p, s3 s p, kd_comm s p, w1 r q, w2 r q, w3 r q, s1 r q, s2 r q, s3 r q, kd_comm r q, w1 s q, w2 s q, w3 s q, s1 s q, s2 s q, s3 s q, kd_comm s q, w1 s r, w2 s r, w3 s r, s1 s r, s2 s r, s3 s r, kd_comm s r, s4 q p, s4 r p] <;> ring
end

end
/-! ## CI -/
section
open MeasureTheory Finset Numerics
open scoped ComplexConjugate RealInnerProductSpace
noncomputable section
def vacr : Raw := fun n _ => if n = 0 then 1 else 0
theorem vacr0 (x) : rpt x vacr = 0 := rfl
theorem vacr1 (n) (h : 1 ≤ n) (v) : vacr n v = 0 := if_neg (by omega)
def vacu : Fk := ⟨vacr, fun k => by cases k <;> simp [Anti, vacr0], fun n => by
  --> ⊢ Dom envs (vacr n)
  cases n; exacts [⟨measurable_const, 1, zero_le_one, by simp [vacr, envs]⟩, .zero], 1, vacr1⟩
@[reducible] def Modes.F {O} (m : Modes O) : Vac Fk := ⟨m.B.nv, m.B.sp, m.a, m.c, vacu, m.car, fun p => Fk.ext <| by
  --> ⊢ ((m.a p) vacu).r = Fk.r 0
  ext n v; show rann _ vacr n v = 0; simp [rann, vacr0], by
  --> ⊢ ⟪vacu, vacu⟫ = 1
  rw [Fk.re_eq, Fk.inner_eq (b := vacu) vacr1, sum_range_one]; /-> ⊢ ((↑(Nat.factorial 0))⁻¹ * ∫ (v : Fin 0 → Sp), (starRingEnd ℂ) (vacu.r 0 v) * vacu.r 0 v).re = 1 -/ simp [show vacu.r = vacr from rfl, vacr, Measure.real, volume_pi]⟩
def sp7 (k : Fin 24) : ℕ := if k.val < 7 then 0 else 1
theorem Vac.quasi {V : Type*} [SeminormedAddCommGroup V] [InnerProductSpace ℝ V] (F : Vac V) (oc : ℕ → ℕ) :
    ∃ b d, CAR (range F.n) b d ∧ ∀ p ∈ range F.n, b p = (if oc p = 0 then F.a p else F.c p) ∧ d p = if oc p = 0 then F.c p else F.a p := by
  refine ⟨fun p => if p ∈ range F.n then if oc p = 0 then F.a p else F.c p else 0, fun p => if p ∈ range F.n then if oc p = 0 then F.c p else F.a p else 0,
    ⟨fun p u v => ?_, fun p q v => ?_, fun p q v => ?_, fun p hp q hq v => ?_⟩, fun p h => ⟨if_pos h, if_pos h⟩⟩
  --> p : ℕ;  u v : V
  --> ⊢ ⟪(if p ∈ range F.n then if oc p = 0 then F.c p else F.a p else 0) u, v⟫ = ⟪u, (if p ∈ range F.n then if oc p = 0 then F.a p else F.c p else 0) v⟫
  · split_ifs; /-> h✝¹ : p ∈ range F.n;  h✝ : oc p = 0  ⊢ ⟪(F.c p) u, v⟫ = ⟪u, (F.a p) v⟫ -/ exacts [F.h.adj .., F.h.adj' .., by simp]
  --> p q : ℕ;  v : V
  --> ⊢ (if p ∈ range F.n then if oc p = 0 then F.a p else F.c p else 0) ((if q ∈ range F.n then if oc q = 0 then F.a q else F.c q else 0) v) = -(if q ∈ range F.n then if oc q = 0 then F.a q else F.c q else 0) ((if p ∈ range F.n then if oc p = 0 then F.a p else F.c p else 0) v)
  iterate 2
    by_cases hp : p ∈ range F.n; swap; · simp only [if_neg hp]; simp
    by_cases hq : q ∈ range F.n; swap; · simp only [if_neg hq]; simp
    simp only [if_pos hp, if_pos hq]; split_ifs <;> first | exact F.h.aa .. | exact F.h.cc .. | exact F.h.ne hp hq (by rintro rfl; contradiction) _ | exact F.h.swap.ne hp hq (by rintro rfl; contradiction) _
  --> p : ℕ;  hp : p ∈ range F.n;  q : ℕ;  hq : q ∈ range F.n;  v : V
  --> ⊢ (if p ∈ range F.n then if oc p = 0 then F.a p else F.c p else 0) ((if q ∈ range F.n then if oc q = 0 then F.c q else F.a q else 0) v) = kd p q • v - (if q ∈ range F.n then if oc q = 0 then F.c q else F.a q else 0) ((if p ∈ range F.n then if oc p = 0 then F.a p else F.c p else 0) v)
  simp only [if_pos hp, if_pos hq]; split_ifs
  --> h✝¹ : oc p = 0;  h✝ : oc q = 0  ⊢ (F.a p) ((F.c q) v) = kd p q • v - (F.c q) ((F.a p) v)
  · exact F.h.ac p hp q hq v
  --> h✝¹ : oc p = 0;  h✝ : ¬oc q = 0  ⊢ (F.a p) ((F.a q) v) = kd p q • v - (F.a q) ((F.a p) v)
  · rw [kd_ne (by rintro rfl; contradiction), F.h.aa p]; /-> ⊢ -(F.a q) ((F.a p) v) = 0 • v - (F.a q) ((F.a p) v) -/ simp
  --> h✝¹ : ¬oc p = 0;  h✝ : oc q = 0  ⊢ (F.c p) ((F.c q) v) = kd p q • v - (F.c q) ((F.c p) v)
  · rw [kd_ne (by rintro rfl; contradiction), F.h.cc p]; /-> ⊢ -(F.c q) ((F.c p) v) = 0 • v - (F.c q) ((F.c p) v) -/ simp
  --> h✝¹ : ¬oc p = 0;  h✝ : ¬oc q = 0  ⊢ (F.c p) ((F.a q) v) = kd p q • v - (F.a q) ((F.c p) v)
  · exact F.h.swap.ac p hp q hq v
namespace CI
variable {O : Ovl} {m : Modes O} (C : CI O m)
theorem W_of {p q r s} (h : C.W p q r s ≠ 0) : p < C.nA ∧ q < C.nA ∧ r < C.nA ∧ s < C.nA ∧ C.W0 p q r s ≠ 0 := by simpa [C.W_eq] using h
theorem hW {p q u v} (h : C.W p q u v ≠ 0) : C.pc p q 0 = C.pc u v 1 ∧ C.vg (C.pc p q 0) u 0 ≤ v ∧ v < C.vg (C.pc p q 0) u 1 ∧ ∀ s < 2, C.ch p s + C.ch q s + C.ch u s + C.ch v s = 0 := by
  obtain ⟨a, b, c, d, e⟩ := C.W_of h; /-> a : p < C.nA;  b : q < C.nA;  c : u < C.nA;  d : v < C.nA;  e : C.W0 p q u v ≠ 0 -/ exact (C.wz p a q b u c v d).resolve_left e
theorem hB2 (p q r s) : C.B2 p q r s = (∑ u ∈ range m.B.nv, ∑ v ∈ range m.B.nv, C.W p q u v * C.W r s u v) / 2 := by
  rw [C.B2_eq]; split_ifs with e
  --> e : C.pc p q 0 = C.pc r s 0
  --> ⊢ (∑ u ∈ range m.B.nv, ∑ v ∈ Ico (C.vg (C.pc p q 0) u 0) (min (C.vg (C.pc p q 0) u 1) m.B.nv), C.W p q u v * C.W r s u v) / 2 = …
  · congr 1; sc u; refine sum_rng (min_le_right ..) fun v hv k => ?_
    --> u : ℕ;  hu : u < m.B.nv;  v : ℕ;  hv : v < m.B.nv
    --> k : ¬(C.vg (C.pc p q 0) u 0 ≤ v ∧ v < min (C.vg (C.pc p q 0) u 1) m.B.nv)
    --> ⊢ C.W p q u v * C.W r s u v = 0
    by_contra z; have := C.hW (left_ne_zero_of_mul z); /-> z : ¬C.W p q u v * C.W r s u v = 0;  this : C.pc p q 0 = C.pc u v 1 ∧ C.vg (C.pc p q 0) u 0 ≤ v ∧ v < C.vg (C.pc p q 0) u 1 ∧ ∀ s < 2, C.ch p s + C.ch q s + C.ch u s + C.ch v s = 0  ⊢ False -/ exact k ⟨this.2.1, lt_min this.2.2.1 hv⟩
  --> e : ¬C.pc p q 0 = C.pc r s 0
  --> ⊢ 0 = (∑ u ∈ range m.B.nv, ∑ v ∈ range m.B.nv, C.W p q u v * C.W r s u v) / 2
  · rw [sum_eq_zero fun u _ => sum_eq_zero fun v _ => by_contra fun z => e ((C.hW (left_ne_zero_of_mul z)).1.trans (C.hW (right_ne_zero_of_mul z)).1.symm), zero_div]
theorem ex : ∃ Ψ : Fk, m.F.Gd (∑ i, kd (sp7 i)) Ψ ∧ ⟪Ψ, Ψ⟫ = C.N ∧ (∀ p ∈ range m.B.nv, ∀ q ∈ range m.B.nv, G1 m.a Ψ p q = C.N * C.gz p q + C.dl p q) ∧
    ∀ p ∈ range m.B.nv, ∀ q ∈ range m.B.nv, ∀ r ∈ range m.B.nv, ∀ s ∈ range m.B.nv, G2 m.a Ψ r p s q =
      C.gz p q * (C.N * C.gz r s + C.dl r s) + C.dl p q * C.gz r s - C.gz p s * (C.N * C.gz r q + C.dl r q) - C.dl p s * C.gz r q + C.L p q r s := by
  obtain ⟨b, d, h, e⟩ := m.F.quasi C.oc
  --> b d : ℕ → Fk →ₗ[ℝ] Fk;  h : CAR (range m.F.n) b d
  --> e : ∀ p ∈ range m.F.n, (b p = if C.oc p = 0 then m.F.a p else m.F.c p) ∧ d p = if C.oc p = 0 then m.F.c p else m.F.a p
  let H (i : Fin 24) := C.hl i
  have h1 (i : Fin 24) := C.h1 i i.2
  --> h1 : ∀ (i : Fin 24), C.hl ↑i < m.B.nv ∧ C.oc (C.hl ↑i) = 1 ∧ C.ih (C.hl ↑i) = ↑i ∧ m.B.sp (C.hl ↑i) = if ↑i < 7 then 0 else 1
  have lt (i) : H i ∈ range m.F.n := mem_range.2 (h1 i).1
  obtain ⟨o, g⟩ := m.F.ref H lt fun i j k => Fin.ext ((h1 i).2.2.1.symm.trans ((congrArg C.ih k).trans (h1 j).2.2.1))
  --> o : ⟪m.F.cs H, m.F.cs H⟫ = 1;  g : m.F.Gd (∑ i, kd (m.F.sp (H i))) (m.F.cs H)
  rw [sum_congr (g := fun i => kd (sp7 i)) rfl fun i _ => congrArg kd (h1 i).2.2.2] at g
  --> g : m.F.Gd (∑ i, kd (sp7 i)) (m.F.cs H)
  have z (p) (hp : p ∈ range m.F.n) : b p (m.F.cs H) = 0 := by
    rw [(e p hp).1]; split_ifs with k
    --> k : C.oc p = 0  ⊢ (m.F.a p) (m.F.cs H) = 0
    · exact m.F.a_cs H lt hp fun i j => by have := (h1 i).2.1; subst j; /-> i : Fin 24;  this : C.oc (C.hl ↑i) = 1;  hp : H i ∈ range m.F.n;  k : C.oc (H i) = 0  ⊢ False -/ exact zero_ne_one (k.symm.trans this)
    --> k : ¬C.oc p = 0  ⊢ (m.F.c p) (m.F.cs H) = 0
    obtain ⟨_, x, y⟩ := (C.h2 p (mem_range.1 hp)).resolve_left k
    --> left✝ : C.oc p = 1;  x : C.ih p < 24;  y : C.hl (C.ih p) = p
    obtain ⟨i, rfl⟩ : ∃ i, H i = p := ⟨⟨_, x⟩, y⟩
    --> ⊢ (m.F.c (H i)) (m.F.cs H) = 0
    have := self_neg (m.F.ex H i (H i) (H i)); /-> this : (m.F.c (H i)) (m.F.cs (Function.update H i (H i))) = 0 -/ rwa [Function.update_eq_self] at this
  generalize m.F.cs H = Φ at *
  --> Φ : Fk;  o : ⟪Φ, Φ⟫ = 1;  g : m.F.Gd (∑ i, kd (sp7 i)) Φ;  z : ∀ p ∈ range m.F.n, (b p) Φ = 0
  have w (p q r s) : C.W p q r s = -C.W q p r s ∧ C.W p q r s = -C.W p r q s ∧ C.W p q r s = -C.W p q s r := by
    have := fun a b c d => C.wa p a q b r c s d
    --> this : p < C.nA → q < C.nA → r < C.nA → s < C.nA → C.W0 p q r s = -C.W0 q p r s ∧ C.W0 p q r s = -C.W0 p r q s ∧ C.W0 p q r s = -C.W0 p q s r
    by_cases a : p < C.nA <;> by_cases b : q < C.nA <;> by_cases c : r < C.nA <;> by_cases d : s < C.nA <;> simp only [C.W_eq, a, b, c, d, and_false, false_and, and_self, if_true, if_false, neg_zero]
    --> h : CAR (range m.F.n) b✝ d✝;  e : ∀ p ∈ range m.F.n, (b✝ p = …) ∧ d✝ p = …
    --> z : ∀ p ∈ range m.F.n, (b✝ p) Φ = 0;  a : p < C.nA;  b : q < C.nA;  c : r < C.nA;  d : s < C.nA
    --> ⊢ C.W0 p q r s = -C.W0 q p r s ∧ C.W0 p q r s = -C.W0 p r q s ∧ C.W0 p q r s = -C.W0 p q s r
    exact this a b c d
  simp only [C.L_eq]
  --> ⊢ ∃ Ψ, m.F.Gd (∑ i, kd (sp7 i)) Ψ ∧ ⟪Ψ, Ψ⟫ = C.N ∧ … ∧ ∀ p ∈ range m.B.nv, ∀ q ∈ range m.B.nv, ∀ r ∈ range m.B.nv, ∀ s ∈ range m.B.nv, G2 m.a Ψ r p s q = … + if C.oc p = C.oc q then if C.oc r = C.oc s then if C.oc p = C.oc r then C.B2 p r q s else -C.B2 p s q r else 0 else if C.oc r = C.oc s then 0 else if C.oc p = C.oc r then C.W p q r s else -C.B2 p q r s
  refine ⟨_, ?_, h.wick (W := C.W) z o (fun p q r s => (w p q r s).1) (fun p q r s => (w r p q s).2.1) (fun p q r s => (w r s p q).2.2) C.hB2 C.B1_eq C.N_eq rfl C.oc m.a (fun p hp => ?_) C.gz_eq C.dl_eq⟩
  swap; /-> p : ℕ;  hp : p ∈ range m.F.n  ⊢ C.oc p = 0 ∧ m.a p = b p ∨ C.oc p = 1 ∧ m.a p = d p -/ · rcases C.h2 p (mem_range.1 hp) with k | ⟨k, _⟩ <;> simp [e p hp, k]
  --> ⊢ m.F.Gd (∑ i, kd (sp7 i)) (Φ + 4⁻¹ • ∑ p ∈ range m.F.n, (d p) (3⁻¹ • ∑ q ∈ range m.F.n, (d q) (2⁻¹ • ∑ r ∈ range m.F.n, (d r) (∑ s ∈ range m.F.n, (d s) (C.W p q r s • Φ)))))
  have D {p k v} (hp : p ∈ range m.F.n) (g : m.F.Gd k v) : m.F.Gd (k + C.ch p) (d p v) := by
    rw [(e p hp).2, funext (C.ch_eq p)]; split_ifs; /-> h✝ : C.oc p = 0  ⊢ m.F.Gd (k + fun x => kd (m.B.sp p) x) ((m.F.c p) v) -/ exacts [g.cr hp, (sub_eq_add_neg k _) ▸ g.an hp]
  simp only [map_smul, map_sum]
  --> ⊢ m.F.Gd (∑ i, kd (sp7 i)) (Φ + 4⁻¹ • ∑ x ∈ range m.B.nv, 3⁻¹ • ∑ x_1 ∈ range m.B.nv, 2⁻¹ • ∑ x_2 ∈ range m.B.nv, ∑ x_3 ∈ range m.B.nv, C.W x x_1 x_2 x_3 • (d x) ((d x_1) ((d x_2) ((d x_3) Φ))))
  refine g.add (.smul _ (.sum fun p hp => .smul _ (.sum fun q hq => .smul _ (.sum fun r hr => .sum fun s hs => ?_))))
  --> p : ℕ;  hp : p ∈ range m.B.nv;  q : ℕ;  hq : q ∈ range m.B.nv;  r : ℕ;  hr : r ∈ range m.B.nv;  s : ℕ
  --> hs : s ∈ range m.B.nv  ⊢ m.F.Gd (∑ i, kd (sp7 i)) (C.W p q r s • (d p) ((d q) ((d r) ((d s) Φ))))
  by_cases k : C.W p q r s = 0; /-> k : C.W p q r s = 0 -/ · rw [k, zero_smul]; /-> ⊢ m.F.Gd (∑ i, kd (sp7 i)) 0 -/ exact .zero _
  --> k : ¬C.W p q r s = 0
  refine .smul _ ?_; convert D hp (D hq (D hr (D hs g))) using 1; ext t; simp only [Pi.add_apply]
  --> t : ℕ  ⊢ (∑ i, kd (sp7 i)) t = (∑ i, kd (sp7 i)) t + C.ch s t + C.ch r t + C.ch q t + C.ch p t
  by_cases t2 : t < 2; /-> t2 : t < 2 -/ · linarith [(C.hW k).2.2.2 t t2]
  --> t2 : ¬t < 2
  have (p) (hp : p ∈ range m.F.n) : C.ch p t = 0 := by rw [C.ch_eq, kd_ne (by have := m.B.sp2 (mem_range.1 hp); omega)]; /-> ⊢ (if C.oc p = 0 then 0 else -0) = 0 -/ simp
  simp only [this, hp, hq, hr, hs, add_zero]
def Ψ : Fk := C.ex.choose
theorem hD (e s a b) : C.D e s a b = ∑ p ∈ range m.B.nv, ∑ q ∈ range m.B.nv, (1 - kd (m.B.sp p) s) * m.B.O p a * (kd (m.B.sp p) (m.B.sp q) * C.g e p q * m.B.O q b) := by simp only [C.D_eq, C.DO_eq, mul_sum]
theorem hD2 (a b) : C.D 2 2 a b = ∑ p ∈ range m.B.nv, ∑ q ∈ range m.B.nv, kd (m.B.sp p) (m.B.sp q) * (m.B.O p a * m.B.O q b) * G1 m.a C.Ψ p q := by
  rw [hD]; sc p q; rw [Ψ, C.ex.choose_spec.2.2.1 p (mem_range.2 hp) q (mem_range.2 hq), kd_ne (m.B.sp2 hp).ne, C.g_eq]; norm_num; /-> p : ℕ;  hp : p < m.B.nv;  q : ℕ;  hq : q < m.B.nv  ⊢ m.B.O p a * (kd (m.B.sp p) (m.B.sp q) * (C.N * C.gz p q + C.dl p q) * m.B.O q b) = … * (C.N * C.gz p q + C.dl p q) -/ ring
theorem L_of {p q r s} (h : C.L p q r s ≠ 0) : p < C.nA ∧ q < C.nA ∧ r < C.nA ∧ s < C.nA := by
  refine ⟨?_, ?_, ?_, ?_⟩ <;> by_contra k <;> apply h <;> simp only [C.L_eq, C.hB2, C.W_eq, k, and_false, false_and, if_false, zero_mul, mul_zero, sum_const_zero, zero_div, neg_zero, ite_self]
theorem sparse {a b x} (ha : a < m.np) (hb : b < m.np) (f : ℕ → ℕ → ℝ) (h : ∀ p q, f p q ≠ 0 → m.B.sp p = m.B.sp q → p < C.nA ∧ q < C.nA ∧ C.xo (C.cm p) (C.cm q) = x) :
    (if C.xo (C.ca a) (C.ca b) = x then ∑ p ∈ Ico (C.mo a 0) (C.mo a 1), m.B.O p a * ∑ q ∈ Ico (C.mo b 0) (C.mo b 1), if m.B.sp p = m.B.sp q then m.B.O q b * f p q else 0 else 0) =
    ∑ p ∈ range m.B.nv, ∑ q ∈ range m.B.nv, m.B.O p a * if m.B.sp p = m.B.sp q then m.B.O q b * f p q else 0 := by
  obtain ⟨a1, a2, a3⟩ := C.oz a ha; obtain ⟨b1, b2, b3⟩ := C.oz b hb
  --> a1 : C.mo a 1 ≤ m.B.nv;  a2 : ∀ p ∈ Ico (C.mo a 0) (C.mo a 1), p < C.nA ∧ C.cm p = C.ca a
  --> a3 : ∀ p < C.nA, C.mo a 0 ≤ p ∧ p < C.mo a 1 ∨ m.B.O p a = 0;  b1 : C.mo b 1 ≤ m.B.nv
  --> b2 : ∀ p ∈ Ico (C.mo b 0) (C.mo b 1), p < C.nA ∧ C.cm p = C.ca b
  --> b3 : ∀ p < C.nA, C.mo b 0 ≤ p ∧ p < C.mo b 1 ∨ m.B.O p b = 0
  trans ∑ p ∈ Ico (C.mo a 0) (C.mo a 1), ∑ q ∈ Ico (C.mo b 0) (C.mo b 1), m.B.O p a * if m.B.sp p = m.B.sp q then m.B.O q b * f p q else 0
  --> ⊢ … = ∑ p ∈ Ico (C.mo a 0) (C.mo a 1), ∑ q ∈ Ico (C.mo b 0) (C.mo b 1), …
  · split_ifs with e; /-> e : C.xo (C.ca a) (C.ca b) = x  ⊢ (∑ p ∈ Ico (C.mo a 0) (C.mo a 1), …) = … -/ · simp only [mul_sum]
    --> e : ¬C.xo (C.ca a) (C.ca b) = x
    --> ⊢ 0 = ∑ p ∈ Ico (C.mo a 0) (C.mo a 1), ∑ q ∈ Ico (C.mo b 0) (C.mo b 1), m.B.O p a * if m.B.sp p = m.B.sp q then m.B.O q b * f p q else 0
    refine (sum_eq_zero fun p hp => sum_eq_zero fun q hq => ?_).symm
    --> p : ℕ;  hp : p ∈ Ico (C.mo a 0) (C.mo a 1);  q : ℕ;  hq : q ∈ Ico (C.mo b 0) (C.mo b 1)
    --> ⊢ (m.B.O p a * if m.B.sp p = m.B.sp q then m.B.O q b * f p q else 0) = 0
    by_contra z; simp at z; have := (h p q z.2.2.2 z.1).2.2; rw [(a2 p hp).2, (b2 q hq).2] at this; /-> z : m.B.sp p = m.B.sp q ∧ ¬m.B.O p a = 0 ∧ ¬m.B.O q b = 0 ∧ ¬f p q = 0;  this : C.xo (C.ca a) (C.ca b) = x  ⊢ False -/ exact e this
  --> ⊢ (∑ p ∈ Ico (C.mo a 0) (C.mo a 1), ∑ q ∈ Ico (C.mo b 0) (C.mo b 1), …) = ∑ p ∈ range m.B.nv, ∑ q ∈ range m.B.nv, m.B.O p a * if m.B.sp p = m.B.sp q then m.B.O q b * f p q else 0
  refine (sum_congr rfl fun p _ => sum_rng b1 fun q _ k => ?_).trans (sum_rng a1 fun p _ k => sum_eq_zero fun q _ => ?_) <;> by_contra z <;> simp at z <;> have := h p q z.2.2.2 z.1
  --> p : ℕ;  x✝¹ : p ∈ Ico (C.mo a 0) (C.mo a 1);  q : ℕ;  x✝ : q < m.B.nv
  --> k : ¬(C.mo b 0 ≤ q ∧ q < C.mo b 1)
  --> z : m.B.sp p = m.B.sp q ∧ ¬m.B.O p a = 0 ∧ ¬m.B.O q b = 0 ∧ ¬f p q = 0
  --> this : p < C.nA ∧ q < C.nA ∧ C.xo (C.cm p) (C.cm q) = x  ⊢ False
  exacts [(b3 q this.2.1).elim k z.2.2.1, (a3 p this.1).elim k z.2.1]
theorem hZ {a b c d} (ha : a < m.np) (hb : b < m.np) (hc : c < m.np) (hd : d < m.np) : C.Z a b c d = ∑ p ∈ range m.B.nv, ∑ q ∈ range m.B.nv, ∑ r ∈ range m.B.nv, ∑ s ∈ range m.B.nv,
    kd (m.B.sp p) (m.B.sp q) * kd (m.B.sp r) (m.B.sp s) * (m.B.O p a * m.B.O q b * (m.B.O r c * m.B.O s d)) * C.L p q r s := by
  have l {p q r s} (h : C.L p q r s ≠ 0) (x : m.B.sp p = m.B.sp q) (y : m.B.sp r = m.B.sp s) : C.xo (C.cm r) (C.cm s) = C.xo (C.cm p) (C.cm q) := by
    obtain ⟨a, b, c, d⟩ := C.L_of h; /-> ha : a✝ < m.np;  hb : b✝ < m.np;  hc : c✝ < m.np;  hd : d✝ < m.np;  a : p < C.nA;  b : q < C.nA;  c : r < C.nA;  d : s < C.nA -/ exact ((((C.lz p a q b).neg_resolve_left x r c s d).neg_resolve_left y).resolve_right h).symm
  have y {p q} (x : m.B.sp p = m.B.sp q) := (C.Y_eq p q c d).trans ((if_congr eq_comm rfl rfl).trans (C.sparse hc hd (C.L p q) fun r s h y => ⟨(C.L_of h).2.2.1, (C.L_of h).2.2.2, l h x y⟩))
  --> y : ∀ {p q : ℕ}, m.B.sp p = m.B.sp q → C.Y p q c d = ∑ p_1 ∈ range m.B.nv, ∑ q_1 ∈ range m.B.nv, m.B.O p_1 c * if m.B.sp p_1 = m.B.sp q_1 then m.B.O q_1 d * C.L p q p_1 q_1 else 0
  rw [C.Z_eq, C.sparse ha hb (C.Y · · c d) fun p q h x => ?_]
  --> ⊢ (∑ p ∈ range m.B.nv, ∑ q ∈ range m.B.nv, m.B.O p a * if m.B.sp p = m.B.sp q then m.B.O q b * C.Y p q c d else 0) = …
  · sc p q; split_ifs with x; swap; /-> p : ℕ;  hp : p < m.B.nv;  q : ℕ;  hq : q < m.B.nv;  x : ¬m.B.sp p = m.B.sp q  ⊢ m.B.O p a * 0 = … -/ · simp [kd_ne x]
    --> p : ℕ;  hp : p < m.B.nv;  q : ℕ;  hq : q < m.B.nv;  x : m.B.sp p = m.B.sp q
    --> ⊢ m.B.O p a * (m.B.O q b * C.Y p q c d) = …
    simp only [y x, mul_sum, x, kd, if_true]; sc r s; /-> r : ℕ;  hr : r < m.B.nv;  s : ℕ;  hs : s < m.B.nv  ⊢ m.B.O p a * (m.B.O q b * (m.B.O r c * if m.B.sp r = m.B.sp s then m.B.O s d * C.L p q r s else 0)) = (1 * if m.B.sp r = m.B.sp s then 1 else 0) * … * C.L p q r s -/ split_ifs <;> ring
  --> p q : ℕ;  h : C.Y p q c d ≠ 0;  x : m.B.sp p = m.B.sp q
  --> ⊢ p < C.nA ∧ q < C.nA ∧ C.xo (C.cm p) (C.cm q) = C.xo (C.ca c) (C.ca d)
  obtain ⟨r, _, k⟩ := exists_ne_zero_of_sum_ne_zero (y x ▸ h); obtain ⟨s, _, k⟩ := exists_ne_zero_of_sum_ne_zero k; simp at k
  --> r : ℕ;  left✝¹ : r ∈ range m.B.nv
  --> k✝ : (∑ q_1 ∈ range m.B.nv, m.B.O r c * if m.B.sp r = m.B.sp q_1 then m.B.O q_1 d * C.L p q r q_1 else 0) ≠ 0
  --> s : ℕ;  left✝ : s ∈ range m.B.nv
  --> k : m.B.sp r = m.B.sp s ∧ ¬m.B.O r c = 0 ∧ ¬m.B.O s d = 0 ∧ ¬C.L p q r s = 0
  exact ⟨(C.L_of k.2.2.2).1, (C.L_of k.2.2.2).2.1, by_contra fun e => h (by rw [C.Y_eq, if_neg e])⟩
theorem hG {a b c d} (ha : a < m.np) (hb : b < m.np) (hc : c < m.np) (hd : d < m.np) : C.G a b c d = ∑ p ∈ range m.B.nv, ∑ q ∈ range m.B.nv, ∑ r ∈ range m.B.nv, ∑ s ∈ range m.B.nv,
    kd (m.B.sp p) (m.B.sp q) * kd (m.B.sp r) (m.B.sp s) * (m.B.O p a * m.B.O q b * (m.B.O r c * m.B.O s d)) * G2 m.a C.Ψ r p s q := by
  have di {t : Finset ℕ} {f g : ℕ → ℕ → ℝ} {x y} (h : x = ∑ p ∈ t, ∑ q ∈ t, f p q) (k : y = ∑ p ∈ t, ∑ q ∈ t, g p q) : x * y = ∑ p ∈ t, ∑ q ∈ t, ∑ r ∈ t, ∑ s ∈ t, f p q * g r s := by
    simp only [← mul_sum]; /-> ⊢ x * y = ∑ x ∈ t, ∑ x_1 ∈ t, f x x_1 * ∑ i ∈ t, ∑ i_1 ∈ t, g i i_1 -/ simp only [← sum_mul, h, k]
  have ex {t : Finset ℕ} {f g : ℕ → ℕ → ℝ} {x y} (h : x = ∑ p ∈ t, ∑ q ∈ t, f p q) (k : y = ∑ p ∈ t, ∑ q ∈ t, g p q) : x * y = ∑ p ∈ t, ∑ q ∈ t, ∑ r ∈ t, ∑ s ∈ t, f p s * g r q := by
    rw [di h k]; sc p; rw [sum_rot]; sc q; /-> p : ℕ;  hp : p ∈ t;  q : ℕ;  hq : q ∈ t  ⊢ ∑ a ∈ t, ∑ b ∈ t, f p a * g b q = ∑ r ∈ t, ∑ s ∈ t, f p s * g r q -/ exact sum_comm
  rw [C.G_eq, C.hZ ha hb hc hd, di (C.hD ..) (C.hD ..), di (C.hD ..) (C.hD ..)]; iterate 4 rw [ex (C.hD ..) (C.hD ..)]
  simp only [← sum_add_distrib, ← sum_sub_distrib]; sc p q r s
  --> p : ℕ;  hp : p < m.B.nv;  q : ℕ;  hq : q < m.B.nv;  r : ℕ;  hr : r < m.B.nv;  s : ℕ;  hs : s < m.B.nv
  --> ⊢ (long)
  rw [Ψ, C.ex.choose_spec.2.2.2 p (mem_range.2 hp) q (mem_range.2 hq) r (mem_range.2 hr) s (mem_range.2 hs)]
  have z (p q) (h : ¬m.B.sp p = m.B.sp q) : C.gz p q = 0 := by rw [C.gz_eq, kd_ne fun e => h (congrArg _ e), ite_self]
  have t {p} (h : p < m.B.nv) : m.B.sp p = 0 ∨ m.B.sp p = 1 := by have := m.B.sp2 h; /-> this : m.B.sp p < 2 -/ omega
  rcases t hp with A | A <;> rcases t hq with B | B <;> rcases t hr with D | D <;> rcases t hs with E | E <;>
    simp only [A, B, D, E, kd, C.g_eq, z, Nat.reduceEqDiff, zero_ne_one, one_ne_zero, not_false_eq_true, if_true, if_false] <;> ring
end CI
end

end
/-! ## UB -/
section
open MeasureTheory Finset Numerics
open scoped ComplexConjugate RealInnerProductSpace
noncomputable section
def Row (e : ℕ → DS) (a : Fin 24) (L : DS → DS) (i : Fin 24) (r : ℕ) : DS := if i = a then L (e r) else e r
theorem Row_id (e a) : Row e a id = fun _ => e := by ext1; ext1; /-> x✝ : ℕ  ⊢ Row e a id x✝¹ x✝ = e x✝ -/ simp [Row]
namespace UB
variable {O : Ovl} (U : UB O)
def co (I : Fin 24 → ℕ) : ℝ := ⟪U.m.F.cs I, U.C.Ψ⟫
theorem co_eq (I) : U.co I = ⟪U.m.F.cs I, U.C.Ψ⟫ := rfl
attribute [irreducible] co
def Det (F : Fin 24 → ℕ → DS) (x : Conf) : ℂ := ∑ p ∈ U.m.F.P sp7, U.co p * ∏ i, (F i (p i)).f (x i)
theorem Det_dec (F) : Dec (U.Det F) := Dec.sum _ fun p _ => (Dec.prod (fun i (x : Conf) => x i) (fun i => (F i (p i)).dec) continuous_apply fun x =>
  (pi_norm_le_iff_of_nonneg (by positivity)).2 fun i => single_le_sum (f := fun i => ‖x i‖) (by simp) (mem_univ i)).mul (.const _)
theorem Det_mul (F G x) : conj (U.Det F x) * U.Det G x = ∑ p ∈ U.m.F.P sp7, ∑ q ∈ U.m.F.P sp7, (U.co p * U.co q : ℝ) * ∏ i, conj ((F i (p i)).f (x i)) * (G i (q i)).f (x i) := by
  simp only [Det, map_sum, sum_mul_sum, map_mul, map_prod, Complex.conj_ofReal, prod_mul_distrib, Complex.ofReal_mul]; /-> ⊢ ∑ i ∈ U.m.F.P sp7, ∑ j ∈ U.m.F.P sp7, (↑(U.co i) * ∏ x_1, (starRingEnd ℂ) ((F x_1 (i x_1)).f (x x_1))) * (↑(U.co j) * ∏ i, (G i (j i)).f (x i)) = ∑ x_1 ∈ U.m.F.P sp7, ∑ x_2 ∈ U.m.F.P sp7, ↑(U.co x_1) * ↑(U.co x_2) * ((∏ x_3, (starRingEnd ℂ) ((F x_3 (x_1 x_3)).f (x x_3))) * ∏ x_3, (G x_3 (x_2 x_3)).f (x x_3)) -/ sring
theorem Det_row (e a L x) : U.Det (Row e a L) x = ∑ p ∈ U.m.F.P sp7, U.co p * ((L (e (p a))).f (x a) * ∏ i ∈ univ.erase a, (e (p i)).f (x i)) := by
  unfold Det; sc p; rw [← mul_prod_erase _ _ (mem_univ a), Row, if_pos rfl]; congr 2; /-> p : Fin 24 → ℕ;  hp : p ∈ U.m.F.P sp7  ⊢ ∏ x_1 ∈ univ.erase a, (Row e a L x_1 (p x_1)).f (x x_1) = ∏ i ∈ univ.erase a, (e (p i)).f (x i) -/ exact prod_congr rfl fun i h => by rw [Row, if_neg (ne_of_mem_erase h)]
theorem on {p q} (a : p ∈ U.m.F.P sp7) (b : q ∈ U.m.F.P sp7) (i) : inner ℂ (U.m.e (p i)) (U.m.e (q i)) = kd (p i) (q i) :=
  (if_pos ((U.m.F.of_P a i).2.trans (U.m.F.of_P b i).2.symm)).symm.trans (U.m.on (mem_range.1 (U.m.F.of_P a i).1) (mem_range.1 (U.m.F.of_P b i).1))
def ψ : Conf → ℂ := U.Det fun _ => U.m.e
def κ : ℝ := (U.m.F.complete sp7).choose
theorem hC : ∑ I ∈ U.m.F.P sp7, ⟪U.m.F.cs I, U.C.Ψ⟫ • U.m.F.cs I = U.κ • U.C.Ψ := (U.m.F.complete sp7).choose_spec.2 _ U.C.ex.choose_spec.1
theorem ipD (F G) : HI (fun x => (conj (U.Det F x) * U.Det G x).re) (∑ p ∈ U.m.F.P sp7, ∑ q ∈ U.m.F.P sp7, U.co p * U.co q * (∏ i, inner ℂ (F i (p i)) (G i (q i))).re) := by
  simp only [← Complex.re_ofReal_mul, ← Complex.re_sum]
  --> ⊢ HI … (∑ i ∈ U.m.F.P sp7, ∑ i_1 ∈ U.m.F.P sp7, ↑(U.co i * U.co i_1) * ∏ i_2, inner ℂ (F i_2 (i i_2)) (G i_2 (i_1 i_2))).re
  exact ((HI.sum (U.m.F.P sp7) fun p _ => HI.sum (U.m.F.P sp7) fun q _ => (HI.pi fun i => (F i (p i)).hi (G i (q i))).mul (U.co p * U.co q : ℝ)).cg (U.Det_mul _ _) rfl).re
theorem nrm : HI (fun x => (conj (U.ψ x) * U.ψ x).re) (U.κ * U.C.N) := (U.ipD _ _).cg (fun _ => rfl) <| by
  --> ⊢ U.κ * U.C.N = ∑ p ∈ U.m.F.P sp7, ∑ q ∈ U.m.F.P sp7, U.co p * U.co q * (∏ i, inner ℂ (U.m.e (p i)) (U.m.e (q i))).re
  rw [← show ⟪U.C.Ψ, U.C.Ψ⟫ = _ from U.C.ex.choose_spec.2.1, ← real_inner_smul_left, ← U.hC, sum_inner]; sc p
  --> p : Fin 24 → ℕ;  hp : p ∈ U.m.F.P sp7  ⊢ ⟪⟪U.m.F.cs p, U.C.Ψ⟫ • U.m.F.cs p, U.C.Ψ⟫ = …
  rw [sum_congr rfl fun q hq => by rw [prod_congr rfl fun i _ => U.on hp hq i, ← Complex.ofReal_prod, Complex.ofReal_re]]
  --> ⊢ ⟪⟪U.m.F.cs p, U.C.Ψ⟫ • U.m.F.cs p, U.C.Ψ⟫ = ∑ q ∈ U.m.F.P sp7, U.co p * U.co q * ∏ i, kd (p i) (q i)
  simp [kd, prod_boole, ← funext_iff, hp, real_inner_smul_left, co_eq]
theorem one' (L M) : HI (fun x => ∑ a, (conj (U.Det (Row U.m.e a L) x) * U.Det (Row U.m.e a M) x).re)
    (U.κ * ∑ p ∈ range U.m.B.nv, ∑ q ∈ range U.m.B.nv, kd (U.m.B.sp p) (U.m.B.sp q) * ⟪L (U.m.e p), M (U.m.e q)⟫ * G1 U.m.a U.C.Ψ p q) := by
  refine (HI.sum univ fun a _ => U.ipD _ _).cg (fun _ => rfl) ((U.m.F.one U.hC fun p q => ⟪L (U.m.e p), M (U.m.e q)⟫).symm.trans ?_); sc a p q
  --> a : Fin 24;  ha : a ∈ univ;  p : Fin 24 → ℕ;  hp : p ∈ U.m.F.P sp7;  q : Fin 24 → ℕ
  --> hq : q ∈ U.m.F.P sp7
  --> ⊢ (⟪U.m.F.cs p, U.C.Ψ⟫ * ⟪U.m.F.cs q, U.C.Ψ⟫ * ⟪L (U.m.e (p a)), M (U.m.e (q a))⟫ * ∏ i, if i = a then 1 else kd (p i) (q i)) = U.co p * U.co q * (∏ i, inner ℂ (Row U.m.e a L i (p i)) (Row U.m.e a M i (q i))).re
  rw [← prod_erase_mul _ _ ha, ← prod_erase_mul _ _ ha, prod_congr (M := ℂ) rfl fun i h => by rw [Row, Row, if_neg (ne_of_mem_erase h), if_neg (ne_of_mem_erase h), U.on hp hq],
    ← Complex.ofReal_prod, Complex.re_ofReal_mul, prod_congr rfl fun i h => if_neg (ne_of_mem_erase h)]
  --> ⊢ … * ((∏ x ∈ univ.erase a, kd (p x) (q x)) * if a = a then 1 else kd (p a) (q a)) = U.co p * U.co q * ((∏ i ∈ univ.erase a, kd (p i) (q i)) * (inner ℂ (Row U.m.e a L a (p a)) (Row U.m.e a M a (q a))).re)
  simp only [Row, if_true, co_eq, DS.re_eq]; /-> ⊢ … * (inner ℂ (L (U.m.e (p a))) (M (U.m.e (q a)))).re * (… * 1) = ⟪U.m.F.cs p, U.C.Ψ⟫ * ⟪U.m.F.cs q, U.C.Ψ⟫ * ((∏ x ∈ univ.erase a, kd (p x) (q x)) * (inner ℂ (L (U.m.e (p a))) (M (U.m.e (q a)))).re) -/ ring
theorem eC2 (r) : U.m.e r ∈ C2 := sum_mem fun _ _ => C2.smul_mem _ (Pr_C2 _)
theorem sm : ContDiff ℝ (⊤ : ℕ∞) U.ψ := ContDiff.sum fun p _ => contDiff_const.mul <| contDiff_prod fun i _ => by
  --> ⊢ ContDiff ℝ ↑⊤ fun x => ((fun x => U.m.e) i (p i)).f (x i)
  simp only [Modes.e, Blk.vec, DS.f_sum, DS.f_rsmul, PrD_f, Pr, Pm, At]; /-> ⊢ ContDiff ℝ ↑⊤ fun x => ∑ i_1 ∈ Ico (U.m.B.lo (p i)) (U.m.B.hi (p i)), ↑(U.m.B.O (p i) i_1) * (g1 0 (shX (psh (U.m.gp i_1))) (ex (psh (U.m.gp i_1)) 0) (ph (psh (U.m.gp i_1)) 0) (pw (U.m.gp i_1) 0) ((x i).ofLp 0) * g1 1 0 (ex (psh (U.m.gp i_1)) 1) (ph (psh (U.m.gp i_1)) 1) (pw (U.m.gp i_1) 1) ((x i).ofLp 1) * g1 2 0 (ex (psh (U.m.gp i_1)) 2) (ph (psh (U.m.gp i_1)) 2) (pw (U.m.gp i_1) 2) ((x i).ofLp 2)) -/ fun_prop
theorem hD (a k) : DN a k U.ψ = U.Det (Row U.m.e a (DD k)) := by
  ext x; rw [DN, fd_eq (U.sm.differentiable (by simp)) ((HasDerivAt.fun_sum (u := U.m.F.P sp7) fun p _ =>
    (((U.eC2 (p a)).2.1 k (x a)).mul_const (∏ i ∈ univ.erase a, (U.m.e (p i)).f (x i))).const_mul (U.co p : ℂ)).congr_of_eventuallyEq (.of_forall fun t => ?_))]
  --> x : Conf
  --> ⊢ ∑ i ∈ U.m.F.P sp7, ↑(U.co i) * ((fun x => ((DD k) (U.m.e (i a))).f x - Complex.I * ↑(Av k x) * (U.m.e (i a)).f x) (x a) * ∏ i_1 ∈ univ.erase a, (U.m.e (i i_1)).f (x i_1)) + Complex.I * ↑(Av k (x a)) * U.ψ x = U.Det (Row U.m.e a ⇑(DD k)) x
  · rw [ψ, ← Row_id _ a, Det_row, Det_row, mul_sum, ← sum_add_distrib]; simp only [id]; /-> ⊢ ∑ x_1 ∈ U.m.F.P sp7, (↑(U.co x_1) * ((((DD k) (U.m.e (x_1 a))).f (x a) - Complex.I * ↑(Av k (x a)) * (U.m.e (x_1 a)).f (x a)) * ∏ i ∈ univ.erase a, (U.m.e (x_1 i)).f (x i)) + Complex.I * ↑(Av k (x a)) * (↑(U.co x_1) * ((U.m.e (x_1 a)).f (x a) * ∏ i ∈ univ.erase a, (U.m.e (x_1 i)).f (x i)))) = ∑ p ∈ U.m.F.P sp7, ↑(U.co p) * (((DD k) (U.m.e (p a))).f (x a) * ∏ i ∈ univ.erase a, (U.m.e (p i)).f (x i)) -/ sring
  --> x : Conf;  t : ℝ
  --> ⊢ (fun t => U.ψ (x + t • Pi.single a (ek k))) t = (fun y => ∑ i ∈ U.m.F.P sp7, ↑(U.co i) * ((U.m.e (i a)).f (x a + y • ek k) * ∏ i_1 ∈ univ.erase a, (U.m.e (i i_1)).f (x i_1))) t
  · dsimp only; rw [ψ, ← Row_id _ a, Det_row]; sc p; congr 2; /-> p : Fin 24 → ℕ;  hp : p ∈ U.m.F.P sp7  ⊢ (id (U.m.e (p a))).f ((x + t • Pi.single a (ek k)) a) = (U.m.e (p a)).f (x a + t • ek k) -/ · simp
    --> p : Fin 24 → ℕ;  hp : p ∈ U.m.F.P sp7
    --> ⊢ ∏ i ∈ univ.erase a, (U.m.e (p i)).f ((x + t • Pi.single a (ek k)) i) = ∏ i ∈ univ.erase a, (U.m.e (p i)).f (x i)
    exact prod_congr rfl fun i h => by simp [ne_of_mem_erase h]
theorem ef {r} (h : r < U.m.B.nv) : U.m.e r = ∑ p ∈ range U.m.np, U.m.B.O r p • PrD (U.m.gp p) := U.m.B.full _ h
theorem tr (L : DS →ₗ[ℂ] DS) (M : ℕ → ℕ → ℝ) (h : ∀ p q, inner ℂ (L (PrD p)) (PrD q) = M p q) :
    ∑ p ∈ range U.m.B.nv, ∑ q ∈ range U.m.B.nv, kd (U.m.B.sp p) (U.m.B.sp q) * ⟪L (U.m.e p), U.m.e q⟫ * G1 U.m.a U.C.Ψ p q = ∑ p ∈ range U.m.np, ∑ q ∈ range U.m.np, U.C.D 2 2 p q * M (U.m.gp p) (U.m.gp q) := by
  simp only [U.C.hD2, sum_mul]; rw [sum_22]; sc r s; rw [U.ef hr, U.ef hs, map_sum]
  --> r : ℕ;  hr : r < U.m.B.nv;  s : ℕ;  hs : s < U.m.B.nv
  --> ⊢ kd (U.m.B.sp r) (U.m.B.sp s) * ⟪∑ x ∈ range U.m.np, L (U.m.B.O r x • PrD (U.m.gp x)), ∑ p ∈ range U.m.np, U.m.B.O s p • PrD (U.m.gp p)⟫ * G1 U.m.a U.C.Ψ r s = ∑ a ∈ range U.m.np, ∑ b ∈ range U.m.np, kd (U.m.B.sp r) (U.m.B.sp s) * (U.m.B.O r a * U.m.B.O s b) * G1 U.m.a U.C.Ψ r s * M (U.m.gp a) (U.m.gp b)
  simp only [show ∀ (c : ℝ) f, L (c • f) = c • L f from fun c f => map_smul L (c : ℂ) f, ip_sum]; simp only [DS.re_eq, h, Complex.ofReal_re, mul_sum, sum_mul]; /-> ⊢ ∑ x ∈ range U.m.np, ∑ i ∈ range U.m.np, kd (U.m.B.sp r) (U.m.B.sp s) * (U.m.B.O r x * U.m.B.O s i * M (U.m.gp x) (U.m.gp i)) * G1 U.m.a U.C.Ψ r s = … -/ sring
def w (z : Space × Space) : ℝ := ∑ k ∈ range U.K.n, U.K.c k * Ker (U.K.a k) 0 0 z.1 z.2
def I (p q r s : ℕ) : ℝ := ∑ k ∈ range U.K.n, U.K.c k * O.eri (U.m.gp p) (U.m.gp q) (U.m.gp r) (U.m.gp s) 0 (U.K.a k) 0 0
def W (a b c d : DS) (v : ℝ) : Prop := HI (fun z : Space × Space => conj (a.f z.1) * b.f z.1 * (conj (c.f z.2) * d.f z.2) * U.w z) (v : ℂ)
theorem hI (p q r s) : U.W (PrD (U.m.gp p)) (PrD (U.m.gp q)) (PrD (U.m.gp r)) (PrD (U.m.gp s)) (U.I p q r s) :=
  (HI.sum (range U.K.n) fun k _ => (O.heri (p := U.m.gp p) (q := U.m.gp q) (r := U.m.gp r) (s := U.m.gp s) (w := 0) (al := U.K.a k) (be := 0) (fun d _ => by
    --> ⊢ Conv (pa (psh (U.m.gp p)) (psh (U.m.gp q)) d + 0) (pa (psh (U.m.gp r)) (psh (U.m.gp s)) d + 0) (U.K.a k) 0
    have := pa_pos (psh (U.m.gp p)) (psh (U.m.gp q)) d; have := pa_pos (psh (U.m.gp r)) (psh (U.m.gp s)) d; have := U.K.a_pos k; constructor <;> positivity) 0).mul (U.K.c k)).cg
    (fun z => by simp [w, Gs, mul_sum]; sring) (by simp [I])
def J (i j k l : ℕ) : ℝ := ∑ p ∈ range U.m.np, ∑ q ∈ range U.m.np, ∑ r ∈ range U.m.np, ∑ s ∈ range U.m.np, U.m.B.O i p * U.m.B.O j q * (U.m.B.O k r * U.m.B.O l s) * U.I p q r s
theorem hJ (i j k l : Fin U.m.B.nv) : U.W (U.m.e i) (U.m.e j) (U.m.e k) (U.m.e l) (U.J i j k l) := by
  have e (i j : Fin U.m.B.nv) (x) : conj ((U.m.e i).f x) * (U.m.e j).f x = ∑ p ∈ range U.m.np, ∑ q ∈ range U.m.np, U.m.B.O i p * U.m.B.O j q * (conj (Pr (U.m.gp p) x) * Pr (U.m.gp q) x) := by
    rw [U.ef i.2, U.ef j.2]; simp [sum_mul_sum]; /-> ⊢ ∑ i_1 ∈ range U.m.np, ∑ j_1 ∈ range U.m.np, ↑(U.m.B.O (↑i) i_1) * (starRingEnd ℂ) (Pr (U.m.gp i_1) x) * (↑(U.m.B.O (↑j) j_1) * Pr (U.m.gp j_1) x) = … -/ sring
  simp only [W, e i j, sum_mul, J, Complex.ofReal_sum]; simp only [e, mul_sum, sum_mul]
  exact HI.sum _ fun p _ => HI.sum _ fun q _ => HI.sum _ fun r _ => HI.sum _ fun s _ => (HI.mul (U.hI p q r s) (U.m.B.O i p * U.m.B.O j q * (U.m.B.O k r * U.m.B.O l s))).cg (fun z => by simp; ring) (by simp)
theorem hE2 : U.E2 = ∑ p ∈ range U.m.B.nv, ∑ q ∈ range U.m.B.nv, ∑ r ∈ range U.m.B.nv, ∑ s ∈ range U.m.B.nv, kd (U.m.B.sp p) (U.m.B.sp q) * kd (U.m.B.sp r) (U.m.B.sp s) * U.J p q r s * G2 U.m.a U.C.Ψ r p s q := by
  obtain ⟨G, hG⟩ : ∃ G : ℕ → ℕ → ℕ → ℕ → ℝ, ∀ a b c d, G a b c d = ∑ p ∈ range U.m.B.nv, ∑ q ∈ range U.m.B.nv, ∑ r ∈ range U.m.B.nv, ∑ s ∈ range U.m.B.nv,
    kd (U.m.B.sp p) (U.m.B.sp q) * kd (U.m.B.sp r) (U.m.B.sp s) * (U.m.B.O p a * U.m.B.O q b * (U.m.B.O r c * U.m.B.O s d)) * G2 U.m.a U.C.Ψ r p s q := ⟨_, fun _ _ _ _ => rfl⟩
  obtain ⟨F, hF⟩ : ∃ F : ℕ → ℕ → ℕ → ℕ → ℝ, ∀ a b c d, F a b c d = G a b c d * U.I a b c d := ⟨_, fun _ _ _ _ => rfl⟩
  have lt {s a} (hs : s < U.ns) (ha : a ∈ Ico (U.o s) (U.o (s + 1))) : a < U.m.np := (mem_Ico.1 ha).2.trans_le (U.ol s hs)
  have Q (s t u v) (hs : s < U.ns) (ht : t < U.ns) (hu : u < U.ns) (hv : v < U.ns) : U.Q s t u v = ∑ a ∈ Ico (U.o s) (U.o (s + 1)), ∑ b ∈ Ico (U.o t) (U.o (t + 1)), ∑ c ∈ Ico (U.o u) (U.o (u + 1)), ∑ d ∈ Ico (U.o v) (U.o (v + 1)), F a b c d := by
    rw [U.Q_eq]; dsimp only; sc a b c d; rw [U.C.hG (lt hs ha) (lt ht hb) (lt hu hc) (lt hv hd), ← hG]
    --> a : ℕ;  ha : a ∈ Ico (U.o s) (U.o (s + 1));  b : ℕ;  hb : b ∈ Ico (U.o t) (U.o (t + 1));  c : ℕ
    --> hc : c ∈ Ico (U.o u) (U.o (u + 1));  d : ℕ;  hd : d ∈ Ico (U.o v) (U.o (v + 1))  ⊢ (long)
    simp only [hF, I, O.eri_eq, (U.os.2.2 s hs).2 a ha, (U.os.2.2 t ht).2 b hb, (U.os.2.2 u hu).2 c hc, (U.os.2.2 v hv).2 d hd, U.n_eq, O.e2x_eq, O.e2_eq]; split_ifs with o
    --> o : (pw (U.m.gp a) 2 + pw (U.m.gp b) 2 + (pw (U.m.gp c) 2 + pw (U.m.gp d) 2)) % 2 = 1  ⊢ (long)
    · have this (x y p q al : ℝ) := (by simp [k2, cen] : k2 2 x p 0 y q 0 al 0 0 (pw (U.m.gp a) 2 + pw (U.m.gp b) 2) (pw (U.m.gp c) 2 + pw (U.m.gp d) 2) = k2 2 0 p 0 0 q 0 al 0 0 (pw (U.m.gp a) 2 + pw (U.m.gp b) 2) (pw (U.m.gp c) 2 + pw (U.m.gp d) 2)).trans (k2_odd o (.inr rfl) ..)
      --> this : ∀ (x y p q al : ℝ), k2 2 x p 0 y q 0 al 0 0 (pw (U.m.gp a) 2 + pw (U.m.gp b) 2) (pw (U.m.gp c) 2 + pw (U.m.gp d) 2) = 0
      --> ⊢ (long)
      simp [pb, this, sn_eq]
    --> o : ¬(pw (U.m.gp a) 2 + pw (U.m.gp b) 2 + (pw (U.m.gp c) 2 + pw (U.m.gp d) 2)) % 2 = 1  ⊢ (long)
    · congr 1; simp only [k2_kp, sn_eq, Numerics.hs]; rw [mul_sum]; sring
  have g1 (a b c d) : G a b c d = G c d a b := by rw [hG, hG, sum_22]; sc p q r s; rw [U.m.car.l _ r p, U.m.car.r _ r p s q]; /-> p : ℕ;  hp : p < U.m.B.nv;  q : ℕ;  hq : q < U.m.B.nv;  r : ℕ;  hr : r < U.m.B.nv;  s : ℕ;  hs : s < U.m.B.nv  ⊢ kd (U.m.B.sp r) (U.m.B.sp s) * kd (U.m.B.sp p) (U.m.B.sp q) * (U.m.B.O r a * U.m.B.O s b * (U.m.B.O p c * U.m.B.O q d)) * - -G2 U.m.a U.C.Ψ r p s q = kd (U.m.B.sp p) (U.m.B.sp q) * kd (U.m.B.sp r) (U.m.B.sp s) * (U.m.B.O p c * U.m.B.O q d * (U.m.B.O r a * U.m.B.O s b)) * G2 U.m.a U.C.Ψ r p s q -/ ring
  have g2 (a b c d) : G a b c d = G b a d c := by
    rw [hG, hG, sum_comm]; sc p q; rw [sum_comm]; sc r s; rw [G2, real_inner_comm, ← G2, kd_comm (U.m.B.sp q), kd_comm (U.m.B.sp s)]; /-> p : ℕ;  hp : p < U.m.B.nv;  q : ℕ;  hq : q < U.m.B.nv;  r : ℕ;  hr : r < U.m.B.nv;  s : ℕ;  hs : s < U.m.B.nv  ⊢ kd (U.m.B.sp p) (U.m.B.sp q) * kd (U.m.B.sp r) (U.m.B.sp s) * (U.m.B.O q a * U.m.B.O p b * (U.m.B.O s c * U.m.B.O r d)) * G2 U.m.a U.C.Ψ r p s q = kd (U.m.B.sp p) (U.m.B.sp q) * kd (U.m.B.sp r) (U.m.B.sp s) * (U.m.B.O p b * U.m.B.O q a * (U.m.B.O r d * U.m.B.O s c)) * G2 U.m.a U.C.Ψ r p s q -/ ring
  have f1 (a b c d) : F a b c d = F c d a b := by
    rw [hF, hF, g1 a, Complex.ofReal_injective (HI.eq (U.hI a b c d) (HI.swap (U.hI c d a b)) fun z => by simp only [w, Ker_symm _ _ _ z.2]; /-> z : Space × Space  ⊢ (starRingEnd ℂ) ((PrD (U.m.gp a)).f z.1) * (PrD (U.m.gp b)).f z.1 * ((starRingEnd ℂ) ((PrD (U.m.gp c)).f z.2) * (PrD (U.m.gp d)).f z.2) * ↑(∑ k ∈ range U.K.n, U.K.c k * Ker (U.K.a k) 0 0 z.1 z.2) = (starRingEnd ℂ) ((PrD (U.m.gp c)).f z.2) * (PrD (U.m.gp d)).f z.2 * ((starRingEnd ℂ) ((PrD (U.m.gp a)).f z.1) * (PrD (U.m.gp b)).f z.1) * ↑(∑ k ∈ range U.K.n, U.K.c k * Ker (U.K.a k) 0 0 z.1 z.2) -/ ring)]
  have f2 (a b c d) : F a b c d = F b a d c := by
    rw [hF, hF, g2 a, Complex.ofReal_injective ((HI.eq (U.hI a b c d) (HI.cj (U.hI b a d c)) fun z => by simp only [map_mul, Complex.conj_conj, Complex.conj_ofReal]; ring).trans (Complex.conj_ofReal _))]
  let S (f : ℕ → ℕ → ℕ → ℕ → ℕ) := ∑ s ∈ range U.ns, ∑ t ∈ range U.ns, ∑ u ∈ range U.ns, ∑ v ∈ range U.ns, f s t u v * U.Q s t u v
  have s1 (f) : S (fun s t u v => f u v s t) = S f := sum_22.trans (by sc s t u v; rw [Q, Q, sum_22] <;> try assumption
                                                                       --> f : ℕ → ℕ → ℕ → ℕ → ℕ;  s : ℕ;  hs : s < U.ns;  t : ℕ;  ht : t < U.ns;  u : ℕ;  hu : u < U.ns;  v : ℕ
                                                                       --> hv : v < U.ns
                                                                       --> ⊢ ↑((fun s t u v => f u v s t) u v s t) * ∑ c ∈ Ico (U.o s) (U.o (s + 1)), ∑ d ∈ Ico (U.o t) (U.o (t + 1)), ∑ a ∈ Ico (U.o u) (U.o (u + 1)), ∑ b ∈ Ico (U.o v) (U.o (v + 1)), F a b c d = ↑(f s t u v) * ∑ a ∈ Ico (U.o s) (U.o (s + 1)), ∑ b ∈ Ico (U.o t) (U.o (t + 1)), ∑ c ∈ Ico (U.o u) (U.o (u + 1)), ∑ d ∈ Ico (U.o v) (U.o (v + 1)), F a b c d
                                                                       congr 1; sc a b c d; /-> a : ℕ;  ha : a ∈ Ico (U.o s) (U.o (s + 1));  b : ℕ;  hb : b ∈ Ico (U.o t) (U.o (t + 1));  c : ℕ;  hc : c ∈ Ico (U.o u) (U.o (u + 1));  d : ℕ;  hd : d ∈ Ico (U.o v) (U.o (v + 1))  ⊢ F c d a b = F a b c d -/ exact f1 ..)
  have s2 (f) : S (fun s t u v => f t s v u) = S f := sum_comm.trans (by
    --> f : ℕ → ℕ → ℕ → ℕ → ℕ
    --> ⊢ ∑ y ∈ range U.ns, ∑ x ∈ range U.ns, ∑ u ∈ range U.ns, ∑ v ∈ range U.ns, ↑((fun s t u v => f t s v u) x y u v) * U.Q x y u v = S f
    sc s t; rw [sum_comm]; sc u v; rw [Q, Q, sum_comm] <;> try assumption
    --> s : ℕ;  hs : s < U.ns;  t : ℕ;  ht : t < U.ns;  u : ℕ;  hu : u < U.ns;  v : ℕ;  hv : v < U.ns
    --> ⊢ ↑((fun s t u v => f t s v u) t s v u) * ∑ y ∈ Ico (U.o s) (U.o (s + 1)), ∑ x ∈ Ico (U.o t) (U.o (t + 1)), ∑ c ∈ Ico (U.o v) (U.o (v + 1)), ∑ d ∈ Ico (U.o u) (U.o (u + 1)), F x y c d = ↑(f s t u v) * ∑ a ∈ Ico (U.o s) (U.o (s + 1)), ∑ b ∈ Ico (U.o t) (U.o (t + 1)), ∑ c ∈ Ico (U.o u) (U.o (u + 1)), ∑ d ∈ Ico (U.o v) (U.o (v + 1)), F a b c d
    congr 1; sc a b; rw [sum_comm]; sc c d; /-> a : ℕ;  ha : a ∈ Ico (U.o s) (U.o (s + 1));  b : ℕ;  hb : b ∈ Ico (U.o t) (U.o (t + 1));  c : ℕ;  hc : c ∈ Ico (U.o u) (U.o (u + 1));  d : ℕ;  hd : d ∈ Ico (U.o v) (U.o (v + 1))  ⊢ F b a d c = F a b c d -/ exact f2 ..)
  have sa (f g) : S (fun s t u v => f s t u v + g s t u v) = S f + S g := by simp only [S, Nat.cast_add, add_mul, sum_add_distrib]
  have s4 : S (fun s t u v => U.wt s t u v + U.wt u v s t + (U.wt t s v u + U.wt v u t s)) = 4 * S fun _ _ _ _ => 1 := by simp only [S, mul_sum]; sc s t u v; /-> s : ℕ;  hs : s < U.ns;  t : ℕ;  ht : t < U.ns;  u : ℕ;  hu : u < U.ns;  v : ℕ;  hv : v < U.ns  ⊢ ↑(U.wt s t u v + U.wt u v s t + (U.wt t s v u + U.wt v u t s)) * U.Q s t u v = 4 * (↑1 * U.Q s t u v) -/ simp [U.w4 s hs t ht u hu v hv]
  --> s4 : (S fun s t u v => U.wt s t u v + U.wt u v s t + (U.wt t s v u + U.wt v u t s)) = 4 * S fun x x_1 x_2 x_3 => 1
  rw [sa, sa, sa, s2 fun s t u v => U.wt u v s t, s1 U.wt, s2 U.wt] at s4
  --> s4 : S U.wt + S U.wt + (S U.wt + S U.wt) = 4 * S fun x x_1 x_2 x_3 => 1
  have sh (f : ℕ → ℝ) : ∑ p ∈ range U.m.np, f p = ∑ s ∈ range U.ns, ∑ p ∈ Ico (U.o s) (U.o (s + 1)), f p := by
    rw [sum_congr rfl fun s h => sum_Ico_eq_sub f (U.os.2.2 s (mem_range.1 h)).1, sum_range_sub fun s => ∑ p ∈ range (U.o s), f p]; /-> ⊢ ∑ p ∈ range U.m.np, f p = ∑ p ∈ range (U.o U.ns), f p - ∑ p ∈ range (U.o 0), f p -/ simp [U.os.1, U.os.2.1]
  calc _ = S U.wt := by rw [U.E2_eq]; refine .trans ?_ (sum_div_mod ..); sc z u v; /-> z : ℕ;  hz : z < U.ns * U.ns;  u : ℕ;  hu : u < U.ns;  v : ℕ;  hv : v < U.ns  ⊢ (if U.wt (z / U.ns) (z % U.ns) u v = 0 then 0 else ↑(U.wt (z / U.ns) (z % U.ns) u v) * U.Q (z / U.ns) (z % U.ns) u v) = ↑(U.wt (z / U.ns) (z % U.ns) u v) * U.Q (z / U.ns) (z % U.ns) u v -/ simp +contextual
    _ = S fun _ _ _ _ => 1 := by linarith
    _ = ∑ a ∈ range U.m.np, ∑ b ∈ range U.m.np, ∑ c ∈ range U.m.np, ∑ d ∈ range U.m.np, F a b c d := by
      simp only [sh, S]; symm; sc s; rw [sum_comm]; sc t; rw [sum_rot]; sc u; simp only [sum_comm (t := range U.ns)]; sc v; /-> s : ℕ;  hs : s < U.ns;  t : ℕ;  ht : t < U.ns;  u : ℕ;  hu : u < U.ns;  v : ℕ;  hv : v < U.ns  ⊢ ∑ x ∈ Ico (U.o s) (U.o (s + 1)), ∑ x_1 ∈ Ico (U.o t) (U.o (t + 1)), ∑ x_2 ∈ Ico (U.o u) (U.o (u + 1)), ∑ d ∈ Ico (U.o v) (U.o (v + 1)), F x x_1 x_2 d = ↑1 * U.Q s t u v -/ simp [Q s t u v hs ht hu hv]
    _ = _ := by simp only [J, hF, hG, mul_sum, sum_mul]; simp only [sum_comm (s := range U.m.np) (t := range U.m.B.nv)]; sring
theorem two : HI (fun x => (∑ a, ∑ b ∈ univ.erase a, U.w (x a, x b)) * ‖U.ψ x‖ ^ 2) (U.κ * U.E2) := by
  rw [hE2, U.m.F.two U.hC U.J |>.symm]; simp only [sum_mul, ← co_eq]; refine HI.sum _ fun a _ => HI.sum _ fun b ab => ?_
  --> a : Fin 24;  x✝ : a ∈ univ;  b : Fin 24;  ab : b ∈ univ.erase a
  --> ⊢ HI (fun x => U.w (x a, x b) * ‖U.ψ x‖ ^ 2) (∑ I ∈ U.m.F.P sp7, ∑ J ∈ U.m.F.P sp7, U.co I * U.co J * U.J (I a) (J a) (I b) (J b) * ∏ i, if i = a ∨ i = b then 1 else kd (I i) (J i))
  let f {p} (h : p ∈ U.m.F.P sp7) (i) : Fin U.m.B.nv := ⟨p i, mem_range.1 (U.m.F.of_P h i).1⟩
  refine (HI.sum (U.m.F.P sp7) fun p hp => HI.sum (U.m.F.P sp7) fun q hq => (HI.pair (n := 22) (c := U.J (p a) (q a) (p b) (q b)) (ne_of_mem_erase ab).symm (fun i => (U.m.e (p i)).hi (U.m.e (q i))) (U.hJ (f hp a) (f hq a) (f hp b) (f hq b))).mul (U.co p * U.co q : ℝ)).re.cg (fun x => ?_) ?_
  --> x : Fin (22 + 2) → Space
  --> ⊢ U.w (x a, x b) * ‖U.ψ x‖ ^ 2 = (∑ i ∈ U.m.F.P sp7, ∑ i_1 ∈ U.m.F.P sp7, ↑(U.co i * U.co i_1) * ((∏ i_2, (starRingEnd ℂ) ((U.m.e (i i_2)).f (x i_2)) * (U.m.e (i_1 i_2)).f (x i_2)) * ↑(U.w (x a, x b)))).re
  · simp only [← mul_assoc, ← sum_mul]; rw [← U.Det_mul (fun _ => U.m.e) fun _ => U.m.e, Complex.conj_mul', mul_comm]; /-> ⊢ ‖U.ψ x‖ ^ 2 * U.w (x a, x b) = (↑‖U.Det (fun x => U.m.e) x‖ ^ 2 * ↑(U.w (x a, x b))).re -/ norm_cast
  --> ⊢ … = (∑ i ∈ U.m.F.P sp7, ∑ i_1 ∈ U.m.F.P sp7, ↑(U.co i * U.co i_1) * (↑(U.J (i a) (i_1 a) (i b) (i_1 b)) * ∏ i_2, if i_2 = a ∨ i_2 = b then 1 else inner ℂ (U.m.e (i i_2)) (U.m.e (i_1 i_2)))).re
  simp only [Complex.re_sum]; sc p q
  --> p : Fin 24 → ℕ;  hp : p ∈ U.m.F.P sp7;  q : Fin 24 → ℕ;  hq : q ∈ U.m.F.P sp7
  --> ⊢ (U.co p * U.co q * U.J (p a) (q a) (p b) (q b) * ∏ i, if i = a ∨ i = b then 1 else kd (p i) (q i)) = (↑(U.co p * U.co q) * (↑(U.J (p a) (q a) (p b) (q b)) * ∏ i, if i = a ∨ i = b then 1 else inner ℂ (U.m.e (p i)) (U.m.e (q i)))).re
  simp only [U.on hp hq, ← Complex.ofReal_one, ← apply_ite Complex.ofReal, ← Complex.ofReal_prod, ← Complex.ofReal_mul, Complex.ofReal_re]; /-> ⊢ … = U.co p * U.co q * (U.J (p a) (q a) (p b) (q b) * ∏ i, if i = a ∨ i = b then 1 else kd (p i) (q i)) -/ ring
theorem main {E} (l : U.E < E) : ∃ ψ, Adm 7 ψ ∧ ∫ x, ‖ψ x‖ ^ 2 = 1 ∧ En ψ < E := by
  have sq (z : ℂ) : (conj z * z).re = ‖z‖ ^ 2 := by rw [Complex.conj_mul']; /-> ⊢ (↑‖z‖ ^ 2).re = ‖z‖ ^ 2 -/ norm_cast
  have n := U.nrm; simp only [sq] at n
  --> n : HI (fun x => ‖U.ψ x‖ ^ 2) (U.κ * U.C.N)
  have p : 0 < U.κ * U.C.N := mul_pos (U.m.F.complete sp7).choose_spec.1 U.C.np0
  have ev (x) : pv U.V.U.n U.V.U.f x = Vn U.N U.N U.N x - U.V.c0 := by rw [U.V.val, U.ok]; /-> ⊢ pv U.V.U.n U.V.U.f x = U.V.c0 + pv U.V.U.n U.V.U.f x - pv 0 U.V.D.f x - U.V.c0 -/ simp [pv]
  have t : Tame fun x => (pv U.V.U.n U.V.U.f x : ℂ) := by simp only [ev]; /-> ⊢ Tame fun x => ↑(Vn U.N U.N U.N x - U.V.c0) -/ exact ((Vn_bc ..).sub (.const _)).tame.ofReal
  have v := U.one' (DS.mul t) id
  --> v : HI (fun x => ∑ a, ((starRingEnd ℂ) (U.Det (Row U.m.e a ⇑(DS.mul t)) x) * U.Det (Row U.m.e a id) x).re) (U.κ * ∑ p ∈ range U.m.B.nv, ∑ q ∈ range U.m.B.nv, kd (U.m.B.sp p) (U.m.B.sp q) * ⟪(DS.mul t) (U.m.e p), id (U.m.e q)⟫ * G1 U.m.a U.C.Ψ p q)
  simp only [id] at v
  --> v : HI … (U.κ * ∑ x ∈ range U.m.B.nv, ∑ x_1 ∈ range U.m.B.nv, kd (U.m.B.sp x) (U.m.B.sp x_1) * ⟪(DS.mul t) (U.m.e x), U.m.e x_1⟫ * G1 U.m.a U.C.Ψ x x_1)
  rw [U.tr (DS.mul t) U.P.e fun p q => (U.P.he fun u _ d h => by
    --> p q u : ℕ;  x✝ : u < U.V.U.n;  d : ℕ;  h : d < 3
    --> ⊢ 0 < ex (psh p) d + ex (psh q) d + U.V.U.f u d + one u d + one u d
    have : 0 < U.V.U.f u d := by simp only [U.V.U.f_eq, U.V.U1.f_eq, Nuc.f_eq, if_pos h]; /-> ⊢ 0 < if u < U.V.U1.n then if u < U.V.A.n then U.N.a u else U.N.a (u - U.V.A.n) else U.N.a (u - U.V.U1.n) -/ split_ifs <;> apply U.N.a_pos
    rw [Numerics.one, if_neg h.ne]; linarith [ex_pos (psh p) d, ex_pos (psh q) d]).ip _ _ fun x => by simp [NPot.V, pv_gv]; ring, ← U.EV_eq] at v
  --> v : HI … (U.κ * U.EV)
  have k : ∑ i, ∑ k, ∫ x, 2⁻¹ * ‖DN i k U.ψ x‖ ^ 2 = U.κ * U.ET := by
    simp only [hD]
    --> ⊢ ∑ x, ∑ x_1, ∫ (x_2 : Conf), 2⁻¹ * ‖U.Det (Row U.m.e x ⇑(DD x_1)) x_2‖ ^ 2 = U.κ * U.ET
    rw [(HI.sum univ fun i _ => HI.sum univ fun k _ => ((U.Det_dec (Row U.m.e i (DD k))).sq.int.const_mul 2⁻¹).hi).eq ((HI.sum univ fun k _ => U.one' (DD k) (DD k)).mul 2⁻¹) fun x => by simp only [sq, mul_sum]; /-> x : Conf  ⊢ ∑ i, ∑ i_1, 2⁻¹ * ‖U.Det (Row U.m.e i ⇑(DD i_1)) x‖ ^ 2 = ∑ x_1, ∑ i, 2⁻¹ * ‖U.Det (Row U.m.e i ⇑(DD x_1)) x‖ ^ 2 -/ exact sum_comm,
      U.ET_eq, ← U.tr TT O.P.te fun p q => TT_Pr p ▸ O.hT p q, ← mul_sum, sum_comm, mul_left_comm, mul_sum]
    --> ⊢ U.κ * ∑ i ∈ range U.m.B.nv, 2⁻¹ * ∑ x, ∑ q ∈ range U.m.B.nv, kd (U.m.B.sp i) (U.m.B.sp q) * ⟪(DD x) (U.m.e i), (DD x) (U.m.e q)⟫ * G1 U.m.a U.C.Ψ i q = U.κ * ∑ p ∈ range U.m.B.nv, ∑ q ∈ range U.m.B.nv, kd (U.m.B.sp p) (U.m.B.sp q) * ⟪TT (U.m.e p), U.m.e q⟫ * G1 U.m.a U.C.Ψ p q
    congr 1; sc r; rw [sum_comm, mul_sum]; sc s; rw [← sum_mul, ← mul_sum, ← mul_assoc, mul_left_comm]; congr 2
    --> r : ℕ;  hr : r < U.m.B.nv;  s : ℕ;  hs : s < U.m.B.nv
    --> ⊢ 2⁻¹ * ∑ i, ⟪(DD i) (U.m.e r), (DD i) (U.m.e s)⟫ = ⟪TT (U.m.e r), U.m.e s⟫
    simp only [DS.re_eq, TT_ip (U.eC2 r) (U.eC2 s), ← Complex.re_sum, ← Complex.re_ofReal_mul]; push_cast; /-> ⊢ (2⁻¹ * ∑ i, inner ℂ ((DD i) (U.m.e r)) ((DD i) (U.m.e s))).re = (2⁻¹ * ∑ i, inner ℂ ((DD i) (U.m.e r)) ((DD i) (U.m.e s))).re -/ rfl
  obtain ⟨φ, a, b, c⟩ := cutoff U.sm (U.Det_dec _) (fun i k => U.hD i k ▸ U.Det_dec _) (fun i j a b x => by
    --> i j : Fin 24;  a : i ≠ j;  b : ↑i < 7 ↔ ↑j < 7;  x : Fin 24 → Space
    --> ⊢ U.ψ (x ∘ ⇑(Equiv.swap i j)) = -U.ψ x
    simp only [ψ, Det, ← sum_neg_distrib]
    --> ⊢ ∑ x_1 ∈ U.m.F.P sp7, ↑(U.co x_1) * ∏ x_2, (U.m.e (x_1 x_2)).f ((x ∘ ⇑(Equiv.swap i j)) x_2) = ∑ x_1 ∈ U.m.F.P sp7, -(↑(U.co x_1) * ∏ x_2, (U.m.e (x_1 x_2)).f (x x_2))
    have e (k) : sp7 (Equiv.swap i j k) = sp7 k := by rw [Equiv.swap_apply_def]; /-> ⊢ sp7 (if k = i then j else if k = j then i else k) = sp7 k -/ split_ifs with h h <;> simp only [sp7, h, b]
    have m (p) (h : p ∈ U.m.F.P sp7) : p ∘ Equiv.swap i j ∈ U.m.F.P sp7 := U.m.F.mem_P.2 fun k => e k ▸ U.m.F.mem_P.1 h _
    refine sum_nbij' (· ∘ Equiv.swap i j) (· ∘ Equiv.swap i j) m m (fun _ _ => by ext; simp) (fun _ _ => by ext; simp) fun p _ => ?_
    --> p : Fin 24 → ℕ;  x✝ : p ∈ U.m.F.P sp7
    --> ⊢ ↑(U.co p) * ∏ x_1, (U.m.e (p x_1)).f ((x ∘ ⇑(Equiv.swap i j)) x_1) = -(↑(U.co (p ∘ ⇑(Equiv.swap i j))) * ∏ x_1, (U.m.e ((p ∘ ⇑(Equiv.swap i j)) x_1)).f (x x_1))
    rw [← Equiv.prod_comp (Equiv.swap i j)]; simp [co_eq, U.m.F.cs_swap p a]) (potN_bc (w := fun x y => U.K.val ‖x - y‖) (Vn_bc U.N U.N U.N) U.K.bc2) (τ := 1 + 192 * U.KH.eps) (U := E) (n.2 ▸ p) (by
    --> ⊢ ((1 + 192 * U.KH.eps) * ∑ i, ∑ k, ∫ (x : Conf), 2⁻¹ * ‖DN i k U.ψ x‖ ^ 2) + ∫ (x : Conf), potN (Vn U.N U.N U.N) (fun x y => U.K.val ‖x - y‖) x * ‖U.ψ x‖ ^ 2 < E * ∫ (x : Conf), ‖U.ψ x‖ ^ 2
    rw [k, n.2, (((v.add (U.two.mul 2⁻¹)).add (n.mul (24 * U.V.c0 + 276 * U.K.c0))).cg (fun x => ?_) rfl).2]
    --> ⊢ (1 + 192 * U.KH.eps) * (U.κ * U.ET) + (U.κ * U.EV + 2⁻¹ * (U.κ * U.E2) + (24 * U.V.c0 + 276 * U.K.c0) * (U.κ * U.C.N)) < E * (U.κ * U.C.N)
    · refine lt_of_eq_of_lt ?_ (mul_lt_mul_of_pos_right l p); have := U.C.np0; rw [U.E_eq]; field_simp; /-> this : 0 < U.C.N  ⊢ U.κ * ((1 + 192 * U.KH.eps) * U.ET * 2 + (U.EV * 2 + U.E2 + 2 * (24 * U.V.c0 + 276 * U.K.c0) * U.C.N)) = U.κ * (2 * ((1 + 192 * U.KH.eps) * U.ET + U.EV) + U.E2 + 2 * 24 * U.V.c0 * U.C.N + 2 * 276 * U.K.c0 * U.C.N) -/ ring
    --> x : Conf
    --> ⊢ … = ∑ a, ((starRingEnd ℂ) (U.Det (Row U.m.e a ⇑(DS.mul t)) x) * U.Det (Row U.m.e a id) x).re + 2⁻¹ * ((∑ a, ∑ b ∈ univ.erase a, U.w (x a, x b)) * ‖U.ψ x‖ ^ 2) + (24 * U.V.c0 + 276 * U.K.c0) * ‖U.ψ x‖ ^ 2
    have e (a) : U.Det (Row U.m.e a (DS.mul t)) x = pv U.V.U.n U.V.U.f (x a) * U.Det (Row U.m.e a id) x := by simp only [Det_row, mul_sum, DS.f_mul, id]; /-> ⊢ ∑ p ∈ U.m.F.P sp7, ↑(U.co p) * (↑(pv U.V.U.n U.V.U.f (x a)) * (U.m.e (p a)).f (x a) * ∏ i ∈ univ.erase a, (U.m.e (p i)).f (x i)) = ∑ i ∈ U.m.F.P sp7, ↑(pv U.V.U.n U.V.U.f (x a)) * (↑(U.co i) * ((U.m.e (i a)).f (x a) * ∏ i_1 ∈ univ.erase a, (U.m.e (i i_1)).f (x i_1))) -/ sring
    have f (x y) : U.K.val ‖x - y‖ = U.K.c0 + U.w (x, y) := by simp only [U.K.val_eq, w, Ker_zero]
    have g (a b : Fin 24) (r : ℝ) : (if a = b then 0 else r) = r - if a = b then r else 0 := by split_ifs <;> simp
    rw [potN, sum_add_distrib, sum_Iio _ fun i j => by rw [norm_sub_rev]]
    --> ⊢ ((∑ i, ∑ j, U.K.val ‖x i - x j‖ - ∑ i, U.K.val ‖x i - x i‖) / 2 + ∑ x_1, Vn U.N U.N U.N (x x_1)) * ‖U.ψ x‖ ^ 2 = …
    rw [sum_congr (f := fun a => (conj (U.Det (Row U.m.e a (DS.mul t)) x) * _).re) rfl fun a _ => by rw [e]]
    --> ⊢ … = ∑ a, ((starRingEnd ℂ) (↑(pv U.V.U.n U.V.U.f (x a)) * U.Det (Row U.m.e a id) x) * U.Det (Row U.m.e a id) x).re + … + …
    simp only [map_mul, Complex.conj_ofReal, mul_assoc, Complex.re_ofReal_mul, Row_id, sq, ← sum_mul, ev, f, g, ψ]; simp [sum_add_distrib]; /-> ⊢ ((24 * (24 * U.K.c0) + ∑ x_1, ∑ x_2, U.w (x x_1, x x_2) - (24 * U.K.c0 + ∑ x_1, U.w (x x_1, x x_1))) / 2 + ∑ x_1, Vn U.N U.N U.N (x x_1)) * ‖U.Det (fun x => U.m.e) x‖ ^ 2 = (∑ x_1, Vn U.N U.N U.N (x x_1) - 24 * U.V.c0) * ‖U.Det (fun x => U.m.e) x‖ ^ 2 + 2⁻¹ * ((∑ x_1, ∑ b, U.w (x x_1, x b) - ∑ x_1, U.w (x x_1, x x_1)) * ‖U.Det (fun x => U.m.e) x‖ ^ 2) + (24 * U.V.c0 + 276 * U.K.c0) * ‖U.Det (fun x => U.m.e) x‖ ^ 2 -/ ring)
  --> φ : Conf → ℂ;  a : Adm 7 φ;  b : ∫ (x : Conf), ‖φ x‖ ^ 2 = 1
  --> c : ((1 + 192 * U.KH.eps) * ∫ (x : Conf), kinN φ x) + ∫ (x : Conf), potN (Vn U.N U.N U.N) (fun x y => U.K.val ‖x - y‖) x * ‖φ x‖ ^ 2 < E
  exact ⟨φ, a, b, (a.hi U.NL U.KH).trans_lt c⟩
end UB
end

end
/-! ## Whole -/
section
open MeasureTheory Finset Numerics
open scoped ComplexConjugate RealInnerProductSpace
noncomputable section
theorem Low.main {O n f M} (L : Low O n f M) {Ψ} (S : St Ψ) (b : BC (pv n f)) {T : ℝ}
    (ob : ∀ τ V (M : ℕ → ℕ → ℕ → ℝ), BC V → (∀ σ < 2, OB τ V (M σ)) → 0 ≤ τ * T + E1 Ψ V + ∑ σ ∈ range 2, QF nPr (M σ) (gm Ψ σ)) :
    L.cst ≤ L.tau * T + E1 Ψ (Vn L.K0 L.K1 L.K2) + E1 Ψ (pv n f) + ∑ σ ∈ range 2, QF nPr (M σ) (gm Ψ σ) := by
  have h := ob _ _ (fun _ => L.X.M) L.X.main.1 fun _ _ => L.X.main.2
  --> h : 0 ≤ (L.tau * T + E1 Ψ fun x => pv L.V.n L.V.f x - pv L.N.D.n L.N.D.f x) + ∑ σ ∈ range 2, QF nPr L.X.M (gm Ψ σ)
  have e : (fun x => pv L.V.n L.V.f x - pv L.N.D.n L.N.D.f x) = fun x => Vn L.K0 L.K1 L.K2 x + pv n f x + (L.cV - L.N.c0) := by
    ext x; rw [L.V.val, L.V1.val, L.N.val, pv_sc L.fc_eq, pv_one]; /-> x : Space  ⊢ pv L.N.U.n L.N.U.f x + pv n f x + L.cV * 1 - pv L.N.D.n L.N.D.f x = L.N.c0 + pv L.N.U.n L.N.U.f x - pv L.N.D.n L.N.D.f x + pv n f x + (L.cV - L.N.c0) -/ ring
  rw [e, S.E1_add ((Vn_bc ..).add b) (.const _), S.E1_add (Vn_bc ..) b, S.E1_const] at h
  --> h : 0 ≤ L.tau * T + (E1 Ψ (Vn L.K0 L.K1 L.K2) + E1 Ψ (pv n f) + 24 * (L.cV - L.N.c0)) + …
  have p : ∑ σ ∈ range 2, QF nPr L.X.M (gm Ψ σ) ≤ ∑ σ ∈ range 2, (QF nPr (M σ) (gm Ψ σ) + ∑ r ∈ range (L.nz σ), ∑ p ∈ range nPr, L.ze σ p r * ∑ q ∈ range nPr, L.ze σ q r * O.S p q) := by
    sc σ; have p : 0 ≤ QF nPr _ (gm Ψ σ) := psd_vec (L.pz σ hσ) fun p => an σ (PrD p) Ψ
    --> σ : ℕ;  hσ : σ < 2
    --> p : 0 ≤ QF nPr (fun p q => M σ p q - L.X.M p q + ∑ r ∈ range (L.nz σ), L.ze σ p r * L.ze σ q r) (gm Ψ σ)
    --> ⊢ QF nPr L.X.M (gm Ψ σ) ≤ QF nPr (M σ) (gm Ψ σ) + …
    rw [QF_add, QF_sub, QF_sum, sub_add_eq_add_sub, sub_nonneg] at p; refine p.trans (add_le_add le_rfl ?_); sc r
    --> p : QF nPr L.X.M (gm Ψ σ) ≤ QF nPr (M σ) (gm Ψ σ) + ∑ i ∈ range (L.nz σ), QF nPr (fun p q => L.ze σ p i * L.ze σ q i) (gm Ψ σ)
    --> r : ℕ;  hr : r < L.nz σ  ⊢ QF nPr (fun p q => L.ze σ p r * L.ze σ q r) (gm Ψ σ) ≤ …
    have i := DS.ipl (range nPr) (L.ze σ · r) PrD _ _ fun p _ => DS.ipr (range nPr) (L.ze σ · r) PrD _ _ fun q _ => O.hS p q
    --> i : inner ℂ (∑ i ∈ range nPr, L.ze σ i r • PrD i) (∑ i ∈ range nPr, L.ze σ i r • PrD i) = ↑(∑ i ∈ range nPr, L.ze σ i r * ∑ i_1 ∈ range nPr, L.ze σ i_1 r * O.S i i_1)
    refine le_of_eq_of_le (b := ⟪an σ (∑ p ∈ range nPr, L.ze σ p r • PrD p) Ψ, an σ (∑ p ∈ range nPr, L.ze σ p r • PrD p) Ψ⟫) (by simp only [map_sum, map_smul, LinearMap.sum_apply, LinearMap.smul_apply, ip_sum]; rfl) ?_
    --> ⊢ ⟪((an σ) (∑ p ∈ range nPr, L.ze σ p r • PrD p)) Ψ, ((an σ) (∑ p ∈ range nPr, L.ze σ p r • PrD p)) Ψ⟫ ≤ …
    generalize ∑ p ∈ range nPr, L.ze σ p r • PrD p = g at *
    --> g : DS
    --> i : inner ℂ g g = ↑(∑ i ∈ range nPr, L.ze σ i r * ∑ i_1 ∈ range nPr, L.ze σ i_1 r * O.S i i_1)
    --> ⊢ ⟪((an σ) g) Ψ, ((an σ) g) Ψ⟫ ≤ ∑ p ∈ range nPr, L.ze σ p r * ∑ q ∈ range nPr, L.ze σ q r * O.S p q
    have := real_inner_self_nonneg (x := cr σ g Ψ)
    --> this : 0 ≤ ⟪(cr σ g) Ψ, (cr σ g) Ψ⟫
    rw [cr_adj, an_cr hσ hσ ((if_pos rfl).trans i), inner_sub_right, real_inner_smul_right, real_inner_self_eq_norm_sq, S.norm, real_inner_comm, cr_adj] at this; /-> this : 0 ≤ (∑ i ∈ range nPr, L.ze σ i r * ∑ i_1 ∈ range nPr, L.ze σ i_1 r * O.S i i_1) * 1 ^ 2 - ⟪((an σ) g) Ψ, ((an σ) g) Ψ⟫ -/ linarith
  rw [sum_add_distrib] at p; rw [L.cst_eq]; /-> p : … ≤ ∑ x ∈ range 2, QF nPr (M x) (gm Ψ x) + ∑ x ∈ range 2, ∑ r ∈ range (L.nz x), ∑ p ∈ range nPr, L.ze x p r * ∑ q ∈ range nPr, L.ze x q r * O.S p q  ⊢ 24 * (L.N.c0 - L.cV) - ∑ s ∈ range 2, ∑ r ∈ range (L.nz s), ∑ p ∈ range nPr, L.ze s p r * ∑ q ∈ range nPr, L.ze s q r * O.S p q ≤ … -/ linarith
theorem Whole.main (W : Whole) {L U : ℝ} (L0 : L ≤ -16) (hl : L ≤ W.lo) (hu : W.hi < U) : Claim L ∧ ¬Claim U := by
  refine bounds (U' := U - ENN + 6.5) (fun up l ψ h nm => ?_) L0 (W.U.main (by rw [W.hi_eq] at hu; unfold ENN; linarith)) (by linarith)
  --> up : ℕ;  l : up ≤ 24;  ψ : Conf → ℂ;  h : Adm up ψ;  nm : ∫ (x : Conf), ‖ψ x‖ ^ 2 = 1
  --> ⊢ L ≤ En ψ + ENN + 1.3 * (↑up - 12)
  obtain ⟨Ψ, S, n, e, ob⟩ := h.state l nm; obtain ⟨b, m⟩ := W.M.main S
  --> Ψ : Fk;  S : St Ψ;  n : (N1 Ψ 0 fun x => 1) = ↑up
  --> e : ∀ (V : Space → ℝ) (w : Space × Space → ℝ), BC V → BC w → (∀ (x y : Space), w (x, y) = w (y, x)) → ∫ (x : Conf), potN V (fun x y => w (x, y)) x * ‖ψ x‖ ^ 2 = E1 Ψ V + E2 Ψ w
  --> ob : ∀ (τ : ℝ) (V : Space → ℝ) (M : ℕ → ℕ → ℕ → ℝ), BC V → (∀ σ < 2, OB τ V (M σ)) → 0 ≤ (τ * ∫ (x : Conf), kinN ψ x) + E1 Ψ V + ∑ σ ∈ range 2, QF nPr (M σ) (gm Ψ σ)
  --> b : BC (pv W.M.nD W.M.fD)
  --> m : W.M.cD + 276 * W.M.K.c0 + E1 Ψ (pv W.M.nD W.M.fD) + ∑ σ ∈ range 2, QF nPr (W.M.MD σ) (gm Ψ σ) ≤ (E2 Ψ fun z => W.M.K.val ‖z.1 - z.2‖) + 1.3 * N1 Ψ 0 fun x => 1
  have a := h.lo W.M.KL W.L.H0 W.L.H1 W.L.H2; have c := W.L.main S b ob
  --> a : ((1 - 8 * (4 * W.L.H0.eps + 5 * W.L.H1.eps + 16 * W.L.H2.eps)) * ∫ (x : Conf), kinN ψ x) + ∫ (x : Conf), potN (Vn W.L.K0 W.L.K1 W.L.K2) (fun x y => W.M.K.val ‖x - y‖) x * ‖ψ x‖ ^ 2 ≤ En ψ
  --> c : W.L.cst ≤ (W.L.tau * ∫ (x : Conf), kinN ψ x) + E1 Ψ (Vn W.L.K0 W.L.K1 W.L.K2) + E1 Ψ (pv W.M.nD W.M.fD) + ∑ σ ∈ range 2, QF nPr (W.M.MD σ) (gm Ψ σ)
  have d := e _ _ (Vn_bc W.L.K0 W.L.K1 W.L.K2) W.M.K.bc2 fun x y => congrArg _ (norm_sub_rev x y); dsimp only at d
  --> d : ∫ (x : Conf), potN (Vn W.L.K0 W.L.K1 W.L.K2) (fun x y => W.M.K.val ‖x - y‖) x * ‖ψ x‖ ^ 2 = E1 Ψ (Vn W.L.K0 W.L.K1 W.L.K2) + E2 Ψ fun x => W.M.K.val ‖x.1 - x.2‖
  rw [← W.L.tau_eq, d] at a; rw [n] at m; rw [W.lo_eq] at hl; unfold ENN; /-> hl : L ≤ W.L.cst + W.M.cD + 276 * W.M.K.c0 + (20 / 3.369 + 64 / 6.399 + 80 / 3.03) - 15.6;  m : … ≤ … + 1.3 * ↑up;  a : (W.L.tau * ∫ (x : Conf), kinN ψ x) + (E1 Ψ (Vn W.L.K0 W.L.K1 W.L.K2) + E2 Ψ fun x => W.M.K.val ‖x.1 - x.2‖) ≤ En ψ  ⊢ L ≤ En ψ + (20 / 3.369 + 64 / 6.399 + 80 / 3.03) + 1.3 * (↑up - 12) -/ linarith

-- Left out here: 33 repetitive declarations (w_O_P_a_eq, w_O_P_b_eq, w_O_P_c_eq, …, fact3).
end
end
section
noncomputable def I_w_U_NL [Fact Facts] : KLo I_w_U_N := ⟨fact2, fact3⟩

-- Left out here: 25 repetitive declarations (fact4, w_U_V_A_f_eq, w_U_V_A_fd_eq, …, w_U_V_c0_eq).
noncomputable def I_w_U_V [Fact Facts] : Nuc3 I_w_U_N I_w_U_N I_w_U_N := ⟨I_w_U_V_A, I_w_U_V_B, I_w_U_V_C, I_w_U_V_U1, I_w_U_V_U, I_w_U_V_D1, I_w_U_V_D, Numerics.«w_U_V_c0», w_U_V_c0_eq⟩

-- Left out here: 39 repetitive declarations (w_U_P_a_eq, w_U_P_b_eq, w_U_P_c_eq, …, w_U_C_N_eq).
theorem fact15 [h : Fact Facts] : ((0 : ℝ) < Numerics.«w_U_C_N») := by exact h.out.2.2.2.2.2.2.2.2.2.2.2.2.2.2.2.1

-- Left out here: 12 repetitive declarations (w_U_C_gz_eq, w_U_C_dl_eq, w_U_C_g_eq, …, I_w_U_C).
theorem fact18 [h : Fact Facts] : (Numerics.«w_U_V_D_n» = (0 : ℕ)) := by exact h.out.2.2.2.2.2.2.2.2.2.2.2.2.2.2.2.2.2.2.1

-- Left out here: 17 repetitive declarations (fact19, fact20, fact21, …, fact23).
noncomputable def I_w_M_KL [Fact Facts] : KLo I_w_M_K := ⟨fact22, fact23⟩

-- Left out here: 14 repetitive declarations (w_M_Q_w_eq, fact24, w_M_Q_ka_eq, …, w_M_M0_eq).
theorem w_M_z0_eq : Numerics.«w_M_z0» = ((0 : ℝ)) := by rfl

-- Left out here: 103 repetitive declarations (w_M_A_m_S_eq, w_M_A_m_B_xs_eq, w_M_A_m_B_G_eq, …, w_M_A_C_fh_eq).
theorem w_M_A_C_n5_eq : Numerics.«w_M_A_C_n5» = (Numerics.«w_M_A_C_nkw» * (5 : ℕ)) := by rfl

-- Left out here: 7 repetitive declarations (w_M_A_C_f5_eq, w_M_A_C_fs_eq, w_M_A_C_u0_eq, …, I_w_M_A_C_U).
theorem w_M_A_C_W_n_eq : Numerics.«w_M_A_C_W_n» = (Numerics.«w_M_A_C_n5» + (1 : ℕ)) := by rfl

-- Left out here: 55 repetitive declarations (w_M_A_C_W_f_eq, I_w_M_A_C_W, w_M_A_C_cst_eq, …, w_M_A_D1_gp_eq).
theorem w_M_A_D1_d0_eq : Numerics.«w_M_A_D1_d0» = (if (Numerics.«w_M_A_W1_X» = (Numerics.«w_M_Q_X» (0 : ℕ))) then (0 : ℕ) else (1 : ℕ)) := by rfl

-- Left out here: 201 repetitive declarations (fact61, fact62, fact63, …, w_M_B_C_fh_eq).
theorem w_M_B_C_n5_eq : Numerics.«w_M_B_C_n5» = (Numerics.«w_M_B_C_nkw» * (5 : ℕ)) := by rfl

-- Left out here: 7 repetitive declarations (w_M_B_C_f5_eq, w_M_B_C_fs_eq, w_M_B_C_u0_eq, …, I_w_M_B_C_U).
theorem w_M_B_C_W_n_eq : Numerics.«w_M_B_C_W_n» = (Numerics.«w_M_B_C_n5» + (1 : ℕ)) := by rfl

-- Left out here: 55 repetitive declarations (w_M_B_C_W_f_eq, I_w_M_B_C_W, w_M_B_C_cst_eq, …, w_M_B_D1_gp_eq).
theorem w_M_B_D1_d0_eq : Numerics.«w_M_B_D1_d0» = (if (Numerics.«w_M_B_W1_X» = (Numerics.«w_M_Q_X» (0 : ℕ))) then (0 : ℕ) else (1 : ℕ)) := by rfl

-- Left out here: 201 repetitive declarations (fact116, fact117, fact118, …, w_M_C_C_fh_eq).
theorem w_M_C_C_n5_eq : Numerics.«w_M_C_C_n5» = (Numerics.«w_M_C_C_nkw» * (5 : ℕ)) := by rfl

-- Left out here: 7 repetitive declarations (w_M_C_C_f5_eq, w_M_C_C_fs_eq, w_M_C_C_u0_eq, …, I_w_M_C_C_U).
theorem w_M_C_C_W_n_eq : Numerics.«w_M_C_C_W_n» = (Numerics.«w_M_C_C_n5» + (1 : ℕ)) := by rfl

-- Left out here: 55 repetitive declarations (w_M_C_C_W_f_eq, I_w_M_C_C_W, w_M_C_C_cst_eq, …, w_M_C_D1_gp_eq).
theorem w_M_C_D1_d0_eq : Numerics.«w_M_C_D1_d0» = (if (Numerics.«w_M_C_W1_X» = (Numerics.«w_M_Q_X» (0 : ℕ))) then (0 : ℕ) else (1 : ℕ)) := by rfl

-- Left out here: 201 repetitive declarations (fact171, fact172, fact173, …, w_M_D_C_fh_eq).
theorem w_M_D_C_n5_eq : Numerics.«w_M_D_C_n5» = (Numerics.«w_M_D_C_nkw» * (5 : ℕ)) := by rfl

-- Left out here: 7 repetitive declarations (w_M_D_C_f5_eq, w_M_D_C_fs_eq, w_M_D_C_u0_eq, …, I_w_M_D_C_U).
theorem w_M_D_C_W_n_eq : Numerics.«w_M_D_C_W_n» = (Numerics.«w_M_D_C_n5» + (1 : ℕ)) := by rfl

-- Left out here: 55 repetitive declarations (w_M_D_C_W_f_eq, I_w_M_D_C_W, w_M_D_C_cst_eq, …, w_M_D_D1_gp_eq).
theorem w_M_D_D1_d0_eq : Numerics.«w_M_D_D1_d0» = (if (Numerics.«w_M_D_W1_X» = (Numerics.«w_M_Q_X» (0 : ℕ))) then (0 : ℕ) else (1 : ℕ)) := by rfl

-- Left out here: 98 repetitive declarations (fact226, fact227, fact228, …, w_M_MD_eq).
theorem fact246 [h : Fact Facts] : ((Numerics.«w_M_kD» = (10 : ℕ)) ∧ ((Numerics.«w_M_iD» = Numerics.«w_M_R_n») ∧ (Numerics.«w_M_zD» ≤ (1.3 : ℝ)))) := by exact h.out.2.2.2.2.2.2.2.2.2.2.2.2.2.2.2.2.2.2.2.2.2.2.2.2.2.2.2.2.2.2.2.2.2.2.2.2.2.2.2.2.2.2.2.2.2.2.2.2.2.2.2.2.2.2.2.2.2.2.2.2.2.2.2.2.2.2.2.2.2.2.2.2.2.2.2.2.2.2.2.2.2.2.2.2.2.2.2.2.2.2.2.2.2.2.2.2.2.2.2.2.2.2.2.2.2.2.2.2.2.2.2.2.2.2.2.2.2.2.2.2.2.2.2.2.2.2.2.2.2.2.2.2.2.2.2.2.2.2.2.2.2.2.2.2.2.2.2.2.2.2.2.2.2.2.2.2.2.2.2.2.2.2.2.2.2.2.2.2.2.2.2.2.2.2.2.2.2.2.2.2.2.2.2.2.2.2.2.2.2.2.2.2.2.2.2.2.2.2.2.2.2.2.2.2.2.2.2.2.2.2.2.2.2.2.2.2.2.2.2.2.2.2.2.2.2.2.2.2.2.2.2.2.2.2.2.2.2.2.2.2.2.2.2.2.2.2.1

-- Left out here: 16 repetitive declarations (I_w_M, w_L_K0_c_eq, w_L_K0_a_eq, …, I_w_L_K2).
theorem fact247 [h : Fact Facts] : (((Numerics.«w_L_K0_rr» (0 : ℕ)) ≤ Numerics.«w_L_H0_eps») ∧ (((1 : ℝ) / (Numerics.«w_L_K0_rr» Numerics.«w_L_K0_N»)) ≤ Numerics.«w_L_K0_c0»)) := by exact h.out.2.2.2.2.2.2.2.2.2.2.2.2.2.2.2.2.2.2.2.2.2.2.2.2.2.2.2.2.2.2.2.2.2.2.2.2.2.2.2.2.2.2.2.2.2.2.2.2.2.2.2.2.2.2.2.2.2.2.2.2.2.2.2.2.2.2.2.2.2.2.2.2.2.2.2.2.2.2.2.2.2.2.2.2.2.2.2.2.2.2.2.2.2.2.2.2.2.2.2.2.2.2.2.2.2.2.2.2.2.2.2.2.2.2.2.2.2.2.2.2.2.2.2.2.2.2.2.2.2.2.2.2.2.2.2.2.2.2.2.2.2.2.2.2.2.2.2.2.2.2.2.2.2.2.2.2.2.2.2.2.2.2.2.2.2.2.2.2.2.2.2.2.2.2.2.2.2.2.2.2.2.2.2.2.2.2.2.2.2.2.2.2.2.2.2.2.2.2.2.2.2.2.2.2.2.2.2.2.2.2.2.2.2.2.2.2.2.2.2.2.2.2.2.2.2.2.2.2.2.2.2.2.2.2.2.2.2.2.2.2.2.2.2.2.2.2.2.1

-- Left out here: 11 repetitive declarations (w_L_H0_tan_eq, fact248, I_w_L_H0, …, I_w_L_H2).
theorem fact253 [h : Fact Facts] : (Numerics.«w_L_K0_n» = (Numerics.«w_L_N_A_n» + Numerics.«w_L_N_A_nd»)) := by exact h.out.2.2.2.2.2.2.2.2.2.2.2.2.2.2.2.2.2.2.2.2.2.2.2.2.2.2.2.2.2.2.2.2.2.2.2.2.2.2.2.2.2.2.2.2.2.2.2.2.2.2.2.2.2.2.2.2.2.2.2.2.2.2.2.2.2.2.2.2.2.2.2.2.2.2.2.2.2.2.2.2.2.2.2.2.2.2.2.2.2.2.2.2.2.2.2.2.2.2.2.2.2.2.2.2.2.2.2.2.2.2.2.2.2.2.2.2.2.2.2.2.2.2.2.2.2.2.2.2.2.2.2.2.2.2.2.2.2.2.2.2.2.2.2.2.2.2.2.2.2.2.2.2.2.2.2.2.2.2.2.2.2.2.2.2.2.2.2.2.2.2.2.2.2.2.2.2.2.2.2.2.2.2.2.2.2.2.2.2.2.2.2.2.2.2.2.2.2.2.2.2.2.2.2.2.2.2.2.2.2.2.2.2.2.2.2.2.2.2.2.2.2.2.2.2.2.2.2.2.2.2.2.2.2.2.2.2.2.2.2.2.2.2.2.2.2.2.2.2.2.2.2.2.2.1
theorem w_L_N_A_f_eq : ∀ («t» : ℕ) («j» : ℕ), Numerics.«w_L_N_A_f» «t» «j» = ((if («j» < (3 : ℕ)) then (Numerics.«w_L_K0_a» «t») else (if («j» = (3 : ℕ)) then ((-(Numerics.«ZN» (0 : ℕ))) * (Numerics.«w_L_K0_c» «t»)) else (Numerics.«XN» (0 : ℕ))))) := by intro «t» «j»; unfold Numerics.«w_L_N_A_f»; rfl
theorem w_L_N_A_fd_eq : ∀ («t» : ℕ) («j» : ℕ), Numerics.«w_L_N_A_fd» «t» «j» = ((if («j» < (3 : ℕ)) then (Numerics.«w_L_K0_a» (Numerics.«w_L_N_A_n» + «t»)) else (if («j» = (3 : ℕ)) then ((Numerics.«ZN» (0 : ℕ)) * (Numerics.«w_L_K0_c» (Numerics.«w_L_N_A_n» + «t»))) else (Numerics.«XN» (0 : ℕ))))) := by intro «t» «j»; unfold Numerics.«w_L_N_A_fd»; rfl
noncomputable def I_w_L_N_A [Fact Facts] : Nuc I_w_L_K0 0 := ⟨Numerics.«w_L_N_A_n», Numerics.«w_L_N_A_nd», fact253, Numerics.«w_L_N_A_f», w_L_N_A_f_eq, Numerics.«w_L_N_A_fd», w_L_N_A_fd_eq⟩
theorem fact254 [h : Fact Facts] : (Numerics.«w_L_K1_n» = (Numerics.«w_L_N_B_n» + Numerics.«w_L_N_B_nd»)) := by exact h.out.2.2.2.2.2.2.2.2.2.2.2.2.2.2.2.2.2.2.2.2.2.2.2.2.2.2.2.2.2.2.2.2.2.2.2.2.2.2.2.2.2.2.2.2.2.2.2.2.2.2.2.2.2.2.2.2.2.2.2.2.2.2.2.2.2.2.2.2.2.2.2.2.2.2.2.2.2.2.2.2.2.2.2.2.2.2.2.2.2.2.2.2.2.2.2.2.2.2.2.2.2.2.2.2.2.2.2.2.2.2.2.2.2.2.2.2.2.2.2.2.2.2.2.2.2.2.2.2.2.2.2.2.2.2.2.2.2.2.2.2.2.2.2.2.2.2.2.2.2.2.2.2.2.2.2.2.2.2.2.2.2.2.2.2.2.2.2.2.2.2.2.2.2.2.2.2.2.2.2.2.2.2.2.2.2.2.2.2.2.2.2.2.2.2.2.2.2.2.2.2.2.2.2.2.2.2.2.2.2.2.2.2.2.2.2.2.2.2.2.2.2.2.2.2.2.2.2.2.2.2.2.2.2.2.2.2.2.2.2.2.2.2.2.2.2.2.2.2.2.2.2.2.2.2.1
theorem w_L_N_B_f_eq : ∀ («t» : ℕ) («j» : ℕ), Numerics.«w_L_N_B_f» «t» «j» = ((if («j» < (3 : ℕ)) then (Numerics.«w_L_K1_a» «t») else (if («j» = (3 : ℕ)) then ((-(Numerics.«ZN» (1 : ℕ))) * (Numerics.«w_L_K1_c» «t»)) else (Numerics.«XN» (1 : ℕ))))) := by intro «t» «j»; unfold Numerics.«w_L_N_B_f»; rfl
theorem w_L_N_B_fd_eq : ∀ («t» : ℕ) («j» : ℕ), Numerics.«w_L_N_B_fd» «t» «j» = ((if («j» < (3 : ℕ)) then (Numerics.«w_L_K1_a» (Numerics.«w_L_N_B_n» + «t»)) else (if («j» = (3 : ℕ)) then ((Numerics.«ZN» (1 : ℕ)) * (Numerics.«w_L_K1_c» (Numerics.«w_L_N_B_n» + «t»))) else (Numerics.«XN» (1 : ℕ))))) := by intro «t» «j»; unfold Numerics.«w_L_N_B_fd»; rfl
noncomputable def I_w_L_N_B [Fact Facts] : Nuc I_w_L_K1 1 := ⟨Numerics.«w_L_N_B_n», Numerics.«w_L_N_B_nd», fact254, Numerics.«w_L_N_B_f», w_L_N_B_f_eq, Numerics.«w_L_N_B_fd», w_L_N_B_fd_eq⟩
theorem fact255 [h : Fact Facts] : (Numerics.«w_L_K2_n» = (Numerics.«w_L_N_C_n» + Numerics.«w_L_N_C_nd»)) := by exact h.out.2.2.2.2.2.2.2.2.2.2.2.2.2.2.2.2.2.2.2.2.2.2.2.2.2.2.2.2.2.2.2.2.2.2.2.2.2.2.2.2.2.2.2.2.2.2.2.2.2.2.2.2.2.2.2.2.2.2.2.2.2.2.2.2.2.2.2.2.2.2.2.2.2.2.2.2.2.2.2.2.2.2.2.2.2.2.2.2.2.2.2.2.2.2.2.2.2.2.2.2.2.2.2.2.2.2.2.2.2.2.2.2.2.2.2.2.2.2.2.2.2.2.2.2.2.2.2.2.2.2.2.2.2.2.2.2.2.2.2.2.2.2.2.2.2.2.2.2.2.2.2.2.2.2.2.2.2.2.2.2.2.2.2.2.2.2.2.2.2.2.2.2.2.2.2.2.2.2.2.2.2.2.2.2.2.2.2.2.2.2.2.2.2.2.2.2.2.2.2.2.2.2.2.2.2.2.2.2.2.2.2.2.2.2.2.2.2.2.2.2.2.2.2.2.2.2.2.2.2.2.2.2.2.2.2.2.2.2.2.2.2.2.2.2.2.2.2.2.2.2.2.2.2.2.2.1

-- Left out here: 16 repetitive declarations (w_L_N_C_f_eq, w_L_N_C_fd_eq, I_w_L_N_C, …, w_L_N_c0_eq).
noncomputable def I_w_L_N [Fact Facts] : Nuc3 I_w_L_K0 I_w_L_K1 I_w_L_K2 := ⟨I_w_L_N_A, I_w_L_N_B, I_w_L_N_C, I_w_L_N_U1, I_w_L_N_U, I_w_L_N_D1, I_w_L_N_D, Numerics.«w_L_N_c0», w_L_N_c0_eq⟩

-- Left out here: 86 repetitive declarations (w_L_tau_eq, w_L_fc_eq, w_L_V1_n_eq, …, fact260).
theorem w_L_X_A_E_eq : Numerics.«w_L_X_A_E» = (Numerics.«w_L_X_A_C_E» - (0.0001 : ℝ)) := by rfl

-- Left out here: 31 repetitive declarations (w_L_X_A_x_eq, w_L_X_A_B_eq, fact261, …, w_L_X_A_c1_eq).
theorem w_L_X_A_K1_n_eq : Numerics.«w_L_X_A_K1_n» = (Numerics.«w_L_X_A_C_n» + (0 : ℕ)) := by rfl

-- Left out here: 11 repetitive declarations (w_L_X_A_K1_co_eq, w_L_X_A_K1_a_eq, w_L_X_A_K1_cc_eq, …, w_L_X_A_f2_eq).
theorem w_L_X_A_U_n_eq : Numerics.«w_L_X_A_U_n» = (Numerics.«w_L_X_U1_n» + (1 : ℕ)) := by rfl

-- Left out here: 49 repetitive declarations (w_L_X_A_U_f_eq, I_w_L_X_A_U, w_L_X_A_e2_eq, …, w_L_X_B_blk_eq).
theorem fact285 [h : Fact Facts] : (∀ «p» : ℕ, «p» < Numerics.«nPr» → ((Numerics.«psh» «p») < Numerics.«w_L_X_B_ns»)) := by exact h.out.2.2.2.2.2.2.2.2.2.2.2.2.2.2.2.2.2.2.2.2.2.2.2.2.2.2.2.2.2.2.2.2.2.2.2.2.2.2.2.2.2.2.2.2.2.2.2.2.2.2.2.2.2.2.2.2.2.2.2.2.2.2.2.2.2.2.2.2.2.2.2.2.2.2.2.2.2.2.2.2.2.2.2.2.2.2.2.2.2.2.2.2.2.2.2.2.2.2.2.2.2.2.2.2.2.2.2.2.2.2.2.2.2.2.2.2.2.2.2.2.2.2.2.2.2.2.2.2.2.2.2.2.2.2.2.2.2.2.2.2.2.2.2.2.2.2.2.2.2.2.2.2.2.2.2.2.2.2.2.2.2.2.2.2.2.2.2.2.2.2.2.2.2.2.2.2.2.2.2.2.2.2.2.2.2.2.2.2.2.2.2.2.2.2.2.2.2.2.2.2.2.2.2.2.2.2.2.2.2.2.2.2.2.2.2.2.2.2.2.2.2.2.2.2.2.2.2.2.2.2.2.2.2.2.2.2.2.2.2.2.2.2.2.2.2.2.2.2.2.2.2.2.2.2.2.2.2.2.2.2.2.2.2.2.2.2.2.2.2.2.2.2.2.2.2.2.2.2.2.2.2.2.2.2.2.1

-- Left out here: 66 repetitive declarations (fact286, w_L_X_B_B_eq, I_w_L_X_B, …, I_w).
end
set_option maxRecDepth 10000 in
theorem last_fact (h : Facts) : (-448.3991 : ℝ) ≤ Numerics.w_lo ∧ Numerics.w_hi < (-440.6797 : ℝ) := h.2.2.2.2.2.2.2.2.2.2.2.2.2.2.2.2.2.2.2.2.2.2.2.2.2.2.2.2.2.2.2.2.2.2.2.2.2.2.2.2.2.2.2.2.2.2.2.2.2.2.2.2.2.2.2.2.2.2.2.2.2.2.2.2.2.2.2.2.2.2.2.2.2.2.2.2.2.2.2.2.2.2.2.2.2.2.2.2.2.2.2.2.2.2.2.2.2.2.2.2.2.2.2.2.2.2.2.2.2.2.2.2.2.2.2.2.2.2.2.2.2.2.2.2.2.2.2.2.2.2.2.2.2.2.2.2.2.2.2.2.2.2.2.2.2.2.2.2.2.2.2.2.2.2.2.2.2.2.2.2.2.2.2.2.2.2.2.2.2.2.2.2.2.2.2.2.2.2.2.2.2.2.2.2.2.2.2.2.2.2.2.2.2.2.2.2.2.2.2.2.2.2.2.2.2.2.2.2.2.2.2.2.2.2.2.2.2.2.2.2.2.2.2.2.2.2.2.2.2.2.2.2.2.2.2.2.2.2.2.2.2.2.2.2.2.2.2.2.2.2.2.2.2.2.2.2.2.2.2.2.2.2.2.2.2.2.2.2.2.2.2.2.2.2.2.2.2.2.2.2.2.2.2.2.2.2.2.2.2.2.2.2.2.2.2.2.2.2.2.2.2.2.2.2.2.2.2.2.2.2.2.1
theorem main : Facts → Claim (-448.3991) ∧ ¬Claim (-440.6797) :=
  fun h => (@I_w ⟨h⟩).main (by norm_num) (last_fact h).1 (last_fact h).2
```
